# Interface tension of the Ising model in three dimensions: bounds proved in Lean

## Problem

Spins ±1 in the cube [−n, n]³ of the cubic lattice have weight exp((3/5) Σ σ(x) σ(y)), summed over the bonds that touch the cube. Let Z₊(n) be the partition function when all spins outside the cube are plus. Let Z±(n) be the partition function when those outside are plus where their third coordinate is at least 0, and minus elsewhere. The number is the interface tension in units of the temperature: the limit of log(Z₊(n) / Z±(n)) / (2n + 1)².

## Result

The exact value is between 1.18121494022563584319892792245553835594 and 1.18121494022563584319892799437277322643. The bounds differ by 6.1e-26 of the upper one. This result is probabilistic: some of the numerical facts use random numbers, and the proof shows that the chance of a false bound passing is at most 10⁻⁹.

## The claim in Lean 4

```lean
import Mathlib

namespace Problem

noncomputable section

abbrev Site := Fin 3 → ℤ

def box (n : ℕ) : Finset Site := Fintype.piFinset fun _ => Finset.Icc (-(n : ℤ)) n

/-- In `box n` the minus spins are those in `S`. Outside it the spins are given by `outside`. -/
def spin (outside : Site → ℝ) (n : ℕ) (S : Finset Site) (x : Site) : ℝ :=
  if x ∈ box n then (if x ∈ S then -1 else 1) else outside x

/-- The sum of `σ x * σ y` over the bonds that touch `box n`. -/
def agreement (n : ℕ) (σ : Site → ℝ) : ℝ :=
  ∑ x ∈ box (n + 1), ∑ i : Fin 3,
    if x ∈ box n ∨ x + Pi.single i 1 ∈ box n then σ x * σ (x + Pi.single i 1) else 0

def partition (outside : Site → ℝ) (n : ℕ) : ℝ :=
  ∑ S ∈ (box n).powerset, Real.exp (3 / 5 * agreement n (spin outside n S))

def interfaceCost (n : ℕ) : ℝ :=
  Real.log (partition (fun _ => 1) n / partition (fun x => if 0 ≤ x 2 then 1 else -1) n)

end

end Problem

noncomputable def value : ℝ :=
  Filter.limsup (fun n : ℕ => Problem.interfaceCost n / (2 * (n : ℝ) + 1) ^ 2) Filter.atTop

def Lower (b : ℝ) : Prop := b ≤ value

def Upper (b : ℝ) : Prop := value ≤ b
```

## Numerical facts

The proof assumes some finite numerical facts, as the proposition `Facts`, with their definitions in the namespace `Numerics`. They were checked in ball arithmetic by a generated program, which isn't shown.

Some assertions are random. `Passes d` says that those hold for a draw `d` of independent uniform numbers, whose law is `Chance.law`. Of them, `Facts` says only that they hold with probability above 10⁻⁹.

## Proof

These are the proof's source modules, each compiled separately. Generated modules, and some other modules and declarations, are left out, often including the final theorem. Some of these lemmas weren't needed in the end, and some belong to baselines or tests with numerical facts of their own. Only the facts behind the result above were checked. Comments that start with `-->` or `/->` are Lean's own output: what is new in the first goal and its hypotheses before the next tactic, apart from very long entries. In them, … is a subterm that hasn't changed since that goal or hypothesis was last shown.

```lean
section -- C.Runs
/-! The meaning of `erf` and `run` in num/. -/
namespace Check

noncomputable def erf (x : ℝ) : ℝ := … (left out)

def Runs {α β : Type} (ok : α → Prop) (result : α → β) (fallback value : β) : Prop :=
  value = fallback ∨ ∃ x, ok x ∧ value = result x

variable {α β : Type} {ok : α → Prop} {result : α → β} {fallback value : β}

@[elab_as_elim] theorem Runs.elim {P : β → Prop} (h : Runs ok result fallback value) (failed : P fallback)
    (passed : ∀ x, ok x → P (result x)) : P value := by
  rcases h with rfl | ⟨x, hx, rfl⟩
  exacts [failed, passed x hx]

theorem Runs.of_eq {y : β} (h : Runs ok result fallback value) (e : value = y) (ne : y ≠ fallback) : ∃ x, ok x ∧ result x = y :=
  (h.resolve_left (e ▸ ne)).imp fun _ hx => ⟨hx.1, hx.2.symm.trans e⟩

end Check
end

section -- C.Link
/-! Proves that the translation of a generated program satisfies the structures that describe its source.

Both sides are brought to head normal form and compared, with an explicit proof of each step. The kernel is only asked for
beta and zeta reduction, since unfolding arithmetic on large literals would never end. -/
namespace Check.Link
open Lean Meta

section
variable {α β : Type} {p q : Prop} {a b c d : α} {m n : ℕ}

theorem refl (a : α) : a = a := rfl
theorem chain (h : a = b) (c) (k : b = c) : a = c := h.trans k
theorem meet (h : a = b) (c) (k : c = b) : c = a := k.trans h.symm
theorem app_eq {f g : α → β} (h : f = g) (k : a = b) : f a = g b := congr h k
theorem fun_eq {f g : α → β} (h : ∀ x, f x = g x) : f = g := funext h
theorem all_eq {f g : ℕ → Prop} (h : f = g) : (∀ i, f i) = ∀ i, g i := h ▸ rfl
theorem ite_eq [Decidable p] [Decidable q] (h : p = q) (k : a = c) (l : b = d) : ite p a b = ite q c d := by subst h k l; congr
theorem ite_pos [Decidable p] (a b : α) (h : p) : ite p a b = a := if_pos h
theorem ite_neg [Decidable p] (a b : α) (h : ¬p) : ite p a b = b := if_neg h
theorem ite_ge [Decidable p] (a b : α) (h : p = (m ≥ n)) : ite p a b = ite (m < n) b a := by grind
theorem dite_eq [Decidable p] (f : p → α) (g : ¬p → α) (h : ∀ x, f x = a) (k : ∀ x, g x = b) : dite p f g = ite p a b := by simp [h, k]
theorem unfold_fix (f : ℕ → α) (F) (h : f = WellFounded.Nat.fix (fun x => x) F) (x) : f x = F x fun y _ => f y := h ▸ WellFounded.Nat.fix_eq ..
theorem lt_zero (n : ℕ) : (n < 0) = False := by simp
theorem flag_ite [Decidable p] : (1 > ite p 0 1) = p := by simp
theorem flag_sum (f : ℕ → ℕ) : (1 > (Finset.range n).sum f) = ∀ i < n, 1 > f i := by simp
theorem sum_Ico [AddCommMonoid α] (f : ℕ → α) : (Finset.Ico m n).sum f = ∑ i ∈ Finset.range (n - m), f (m + i) := Finset.sum_Ico_eq_sum_range ..
theorem sum_fin [AddCommMonoid α] (f : ℕ → α) : ∑ i : Fin n, f i = (Finset.range n).sum f := (Finset.sum_range f).symm
theorem all_range (f : ℕ → Prop) : (∀ i ∈ Finset.range n, f i) = ∀ i < n, f i := by simp
theorem all_Ico (f : ℕ → Prop) : (∀ i ∈ Finset.Ico m n, f i) = ∀ i < n - m, f (m + i) :=
  propext ⟨fun h i hi => h _ (by grind), fun h i hi => Nat.add_sub_cancel' (Finset.mem_Ico.1 hi).1 ▸ h _ (by grind)⟩
theorem flags_head (h : 1 > m + n) (e : (1 > n) = p) : p := e ▸ by omega
theorem flags_tail (h : 1 > m + n) : 1 > m := by omega

theorem runs_intro {ok : β → Prop} {result : β → α} (x : β) (failed : ¬p → b = a) (holds : p → ok x) (passed : p → b = result x) :
    Runs ok result a b := (em' p).imp failed fun h => ⟨x, holds h, passed h⟩
theorem runs_cast {ok : β → Prop} {result : β → α} (e : b = c) (h : Runs ok result a c) : Runs ok result a b := e ▸ h
end

/-- Functions that prove an equation, and its `chain` and `meet`. They are shared, which keeps the proof small. -/
structure Schema where
  (proof chain meet : Expr)

/-- The sides in the type of the proof may differ by reductions at the head. `isBeta` says that the two sides differ only by those. -/
structure Equation where
  (type lhs rhs proof : Expr)
  isBeta := false
  origin : Option (Schema × Array Expr) := none
  deriving Inhabited

def arrow (a b : Expr) : Expr := .forallE `x a b .default

namespace Equation
def of (type lhs rhs proof : Expr) : Equation := { type, lhs, rhs, proof }
def byKernel (type lhs rhs : Expr) (isBeta := false) : Equation := { type, lhs, rhs, isBeta, proof := mkApp2 (mkConst ``refl) type lhs }
def same (type e : Expr) : Equation := byKernel type e e true
def isTrivial (h : Equation) : Bool := h.lhs == h.rhs
def statement (h : Equation) : Expr := mkApp3 (mkConst ``Eq [1]) h.type h.lhs h.rhs
def parts (h : Equation) : Array Expr := if h.isTrivial then #[h.lhs] else #[h.lhs, h.rhs, h.proof]

def continued (h : Equation) (rule : Name) (shared : Schema → Expr) : Expr → Expr → Expr :=
  mkApp2 (if let some (schema, arguments) := h.origin then mkAppN (shared schema) arguments else mkApp4 (mkConst rule) h.type h.lhs h.rhs h.proof)

def trans (h k : Equation) : Equation :=
  if k.isBeta then { h with rhs := k.rhs } else if h.isBeta then { k with lhs := h.lhs } else of h.type h.lhs k.rhs (h.continued ``chain (·.chain) k.rhs k.proof)

def transSymm (h k : Equation) : Equation := if k.isBeta then { h with rhs := k.lhs } else of h.type h.lhs k.lhs (k.continued ``meet (·.meet) h.lhs h.proof)

def app (f x : Equation) : Equation :=
  of f.type.bindingBody! (.app f.lhs x.lhs) (.app f.rhs x.rhs) (mkApp8 (mkConst ``app_eq) x.type f.type.bindingBody! x.lhs x.rhs f.lhs f.rhs f.proof x.proof)

def andThen (h : Equation) (rhs proof : Expr) : Equation := h.trans (of h.type h.rhs rhs proof)
def rewrite (h : Equation) (proof : Expr) : MetaM Equation := return h.andThen (← inferType proof).appArg! proof

def schema (h : Equation) (xs : Array Expr) : MetaM Schema := do
  let continued rule := mkLambdaFVars xs (mkApp4 (mkConst rule) h.type h.lhs h.rhs h.proof)
  return ⟨← mkLambdaFVars xs (mkApp2 (mkConst ``id [0]) h.statement h.proof), ← continued ``chain, ← continued ``meet⟩
end Equation

def withEquation (type : Expr) (isTrivial : Bool) (body : Equation → MetaM Schema) : MetaM Schema :=
  withLocalDeclD `x type fun a => if isTrivial then body (.same type a) else
    withLocalDeclD `x type fun b => withLocalDeclD `x (Equation.byKernel type a b).statement (body ∘ .of type a b)

def congruence (xs : Array Expr) : List Bool → Equation → MetaM Schema
  | [], f => f.schema xs
  | isTrivial :: rest, f => withEquation f.type.bindingDomain! isTrivial fun x => congruence (xs ++ x.parts) rest (f.app x)

def assume {σ : Type} (type : Expr) (body : Expr → StateRefT σ MetaM Expr) : StateRefT σ MetaM Expr :=
  withLocalDeclD `x type fun x => return .lam `x type ((← body x).abstract #[x]) .default

/-- `names` maps the path of a field to its variable, and `kinds` says how that is defined. `rules` are applied wherever they
fit, and `values` only to prove a variable's own equation. `bound` has the new variables of `context`, with their values.
`helpers` are local functions, which are compared only once if they have the same name in `origins`. -/
structure State where
  names : Std.HashMap String Name := {}
  kinds : Std.HashMap Name String := {}
  origins : Std.HashMap Name Name := {}
  helpers : ExprMap Name := {}
  locals : Std.HashMap Name Expr := {}
  (rules values normal : ExprMap Equation := {})
  proved : Std.HashMap (Expr × Expr) Equation := {}
  schemas : Std.HashMap (Expr × List Bool) Schema := {}
  indices : Std.HashMap Name (Option ℕ) := {}
  context : LocalContext := {}
  bound : Array (Expr × Expr) := #[]

abbrev M := StateRefT State MetaM

def instantiate (key : Expr × List Bool) (build : MetaM Schema) (type lhs rhs : Expr) (arguments : Array Expr) : M Equation := do
  let schema ← (← get).schemas[key]?.getDM do
    let schema ← build
    modifyGet fun s => (schema, { s with schemas := s.schemas.insert key schema })
  return { type, lhs, rhs, proof := mkAppN schema.proof arguments, origin := (schema, arguments) }

def Equation.apps (f : Equation) (xs : List Equation) : M Equation := do
  let (type, lhs, rhs) := (f.type.getForallBodyMaxDepth xs.length, xs.foldl (·.app ·.lhs) f.lhs, xs.foldl (·.app ·.rhs) f.rhs)
  let shape := xs.map isTrivial
  if f.isBeta && shape.all id then return byKernel type lhs rhs true
  instantiate (f.type, f.isTrivial :: shape) (withEquation f.type f.isTrivial fun f => congruence f.parts shape f) type lhs rhs (xs.foldl (· ++ ·.parts) f.parts)

def unchanged (type : Expr) : List Expr → List Equation
  | [] => []
  | x :: rest => .same type.bindingDomain! x :: unchanged type.bindingBody! rest

def Equation.applied (f : Equation) (xs : List Expr) : M Equation := f.apps (unchanged f.type xs)

def Equation.inside (x : Equation) (type f : Expr) (rest : List Expr := []) : M Equation := (same (arrow x.type type) f).apps (x :: unchanged type rest)

def pointwise (type f g : Expr) (prove : Expr → M Equation) : M Equation :=
  return .of type f g (mkApp5 (mkConst ``fun_eq) type.bindingDomain! type.bindingBody! f g (← assume type.bindingDomain! fun x => return (← prove x).proof))

partial def onArguments (type f g : Expr) (prove : Expr → Array Expr → M Expr) (xs : Array Expr := #[]) : M Equation := do
  unless type.isForall do return .of type f g (← prove type xs)
  pointwise type f g fun x => onArguments type.bindingBody! (.app f x) (.app g x) prove (xs.push x)

def binders : Expr → List (Name × Expr)
  | .forallE name type rest _ => (name, type) :: binders rest
  | _ => []

def constructorOf (type : Expr) : MetaM (Expr × List (Name × Expr)) := do
  let name := type.getAppFn.constName ++ `mk
  return (mkAppN (mkConst name) type.getAppArgs, binders (((← getConstInfo name).type.getForallBodyMaxDepth type.getAppNumArgs).instantiateRev type.getAppArgs))

/-- An unpacked structure is only known to the kernel. -/
def fieldsOf (name : Name) : MetaM (List Name) := return ((← getEnv).find? (name ++ `mk)).elim [] fun info => (binders info.type).map (·.1)

def fieldIndex (field : Name) : M (Option ℕ) := do
  (← get).indices[field]?.getDM do
    let index := (← fieldsOf field.getPrefix).idxOf? (field.updatePrefix .anonymous)
    modifyGet fun s => (index, { s with indices := s.indices.insert field index })

/-- The right side of the equation must be a constructor. -/
def project (type : Expr) (field : Name) (h : Equation) : M Equation := do
  let (constructor, projection, i) := (h.rhs.getAppFn, mkConst field, (← fieldIndex field).get!)
  let build := do forallTelescope (← inferType constructor) fun xs _ => withLocalDeclD `x h.type fun x =>
    let k := Equation.byKernel h.type x (mkAppN constructor xs)
    withLocalDeclD `x k.statement fun proof =>
      (((Equation.same (arrow h.type type) projection).app { k with proof }).trans (.byKernel type (.app projection k.rhs) xs[i]!)).schema (xs ++ #[x, proof])
  instantiate (projection, []) build type (.app projection h.lhs) (h.rhs.getArg! i) (h.rhs.getAppArgs ++ #[h.lhs, h.proof])

def recordHelper (name : Name) (value : Expr) : M Unit := do
  if let some origin := (← get).origins[name]?.filter fun _ => value.isLambda then modify fun s => { s with helpers := s.helpers.insert value origin }

def helperOf (e : Expr) : M (Option Name) := return (← get).helpers[e.getAppFn]?

def beta (type e : Expr) : Equation := .byKernel type e (e.getAppFn.betaRev e.getAppRevArgs) true

partial def substituteLets (name : Name → Expr → Expr → M Expr) (e : Expr) (values : Array Expr := #[]) : M Expr := do
  let .letE n type value body _ := e.consumeMData | return e.consumeMData.instantiateRev values
  let value := value.instantiateRev values
  recordHelper n value
  substituteLets name body (values.push (← name n type value))

-- Left out here: 8 repetitive declarations (addTheorem, isInProgram, definition, …, fold).

mutual
partial def normalise (type e : Expr) : M Equation := do
  if let some h := (← get).normal[e]? then return h
  let h ← match ← step type e with
    | some h => h.trans <$> normalise type h.rhs
    | none => pure (.same type e)
  modifyGet fun s => (h, { s with normal := s.normal.insert e h })

partial def step (type e : Expr) : M (Option Equation) := do
  if let some h := (← get).rules[e]? then return h
  match e with
  | .mdata .. | .letE .. => return some (.byKernel type e (← substituteLets (fun _ _ => pure) e) true)
  | .const (.str `Numerics name) _ =>
    if (← get).kinds.getD (.mkSimple name) "copy" != "copy" then return none
    let h ← definition e.constName
    recordHelper (.mkSimple name) h.rhs
    return h
  | .const name@(.str `Check _) _ => if (← get).kinds.contains name then return none else definition name
  | .app .. =>
    if e.isHeadBetaTarget false then return if (← helperOf e).isSome then none else beta type e
    let name := e.getAppFn.constName
    unless name.getRoot ∈ [`Check, `Numerics, .anonymous] do return ← stepBuiltIn type e
    let n := e.getAppNumArgs - (← fieldIndex name).isSome.toNat
    if n == 0 then return ← stepProjection type name e.appArg!
    let h ← normalise (← inferType (e.stripArgsN n)) (e.stripArgsN n)
    if h.isTrivial then return none else h.applied (e.getBoundedAppArgs n).toList
  | .forallE i domain (.forallE _ (.app (.app mem s) (.bvar 0)) p _) _ =>
    unless mem.isAppOf ``Membership.mem do return none
    let all s := Expr.forallE i domain (arrow (mkApp2 mem s (.bvar 0)) p) .default
    let h ← (← normalise finset s).inside prop (.lam `s finset (all (.bvar 1)) .default)
    let f := Expr.lam i domain (p.lowerLooseBVars 1 1) .default
    onRange { h with lhs := e } h.rhs.appArg! ``all_range ``all_Ico #[f]
  | _ => return none

partial def stepProjection (type : Expr) (field : Name) (record : Expr) : M (Option Equation) := do
  let h ← normalise (mkConst field.getPrefix) record
  if h.rhs.isAppOf (field.getPrefix ++ `mk) then project type field h else if h.isTrivial then return none else h.inside type (mkConst field)

partial def stepConnective (f p q neutral : Expr) (ifTrue ifFalse : Name) : M (Option Equation) := do
  let h ← normalise prop p
  unless h.rhs.isConst do return none
  return (← h.inside (arrow prop prop) f [q]).andThen (if h.rhs == neutral then q else h.rhs) (.app (mkConst (if h.rhs.isTrue then ifTrue else ifFalse)) q)

partial def stepSecondConjunct (e : Expr) : M (Option Equation) := do
  let h ← normalise prop e.appArg!
  unless h.rhs.isConst do return none
  (← h.inside prop e.appFn!).rewrite (.app (mkConst (if h.rhs.isTrue then ``and_true else ``and_false)) e.appFn!.appArg!)

partial def stepFlag (e : Expr) : M (Option Equation) := do
  let h ← (← normalise Nat.mkType e.appArg!).inside prop e.appFn!
  match h.rhs.appArg!.getAppFnArgs with
  | (``ite, #[_, p, decider, _, _]) => return h.andThen p (mkApp2 (mkConst ``flag_ite) p decider)
  | (``Finset.sum, #[_, _, _, .app _ n, f]) =>
    h.rewrite (mkApp2 (mkConst ``flag_sum) n f)
  | _ => return (h.rhs.appArg!.nat? >>= fold h.rhs 1).map h.trans

/-- Only recursive calls use the condition of a branch, and they ignore it. -/
partial def stepBranch (type f : Expr) : M (Expr × Expr) := do
  let body := f.bindingBody!.replace fun e => if f.bindingBody!.hasLooseBVars && e.isHeadBetaTarget false then e.headBeta else none
  return (body, ← assume f.bindingDomain! fun h => return (← equate type (.app f h) body).proof)

partial def stepBuiltIn (type e : Expr) : M (Option Equation) := do
  match e.getAppFnArgs with
  | (``And, #[p, q]) => stepConnective e.getAppFn p q (mkConst ``True) ``true_and ``false_and >>= (·.elim (stepSecondConjunct e) (pure ∘ some))
  | (``Or, #[p, q]) => stepConnective e.getAppFn p q (mkConst ``False) ``true_or ``false_or
  | (``GT.gt, _) => stepFlag e
  | (``ite, #[_, p, decider, a, b]) =>
    let h ← normalise prop p
    if let (``GE.ge, #[_, _, m, n]) := h.rhs.getAppFnArgs then return ← (Equation.same type e).rewrite (mkApp8 (mkConst ``ite_ge) type p m n decider a b h.proof)
    let choose x rule reason := some (.of type e x (mkApp6 (mkConst rule) type p decider a b (mkApp2 (mkConst reason) p h.proof)))
    return if h.rhs.isTrue then choose a ``ite_pos ``of_eq_true else if h.rhs.isFalse then choose b ``ite_neg ``of_eq_false else none
  | (``dite, #[_, p, decider, f, g]) =>
    let ((a, h), (b, k)) := (← stepBranch type f, ← stepBranch type g)
    (Equation.same type e).rewrite (mkApp9 (mkConst ``dite_eq) type p a b decider f g h k)
  | (``Finset.card, #[_, s]) =>
    let h ← normalise finset s
    onRange (← h.inside type e.appFn!) h.rhs ``Finset.card_range ``Nat.card_Ico
  | (``Finset.sum, #[.app _ n, _, monoid, _, f]) =>
    let g ← assume Nat.mkType fun i => pure <| (f.beta #[i]).replace fun x => if x.isAppOfArity ``Fin.val 2 && x.appArg! == i then i else none
    (Equation.same type e).rewrite (mkApp4 (mkConst ``sum_fin) type n monoid g)
  | (``Finset.sum, #[_, _, monoid, s, f]) =>
    let h ← normalise finset s
    let (``Finset.Ico, #[_, _, _, m, n]) := h.rhs.getAppFnArgs | return none
    (← h.inside (arrow (arrow Nat.mkType type) type) e.appFn!.appFn! [f]).rewrite (mkApp5 (mkConst ``sum_Ico) type m n monoid f)
  | (``OfNat.ofNat, _) | (.str `Finset _, _) => return none
  | (name, arguments) =>
    unless arguments[0]! == Nat.mkType do return none
    if name == ``LT.lt then
      let y ← normalise Nat.mkType e.appArg!
      if y.rhs.nat? == some 0 then return ← (← y.inside type e.appFn!).rewrite (.app (mkConst ``lt_zero) arguments[2]!)
    let x ← normalise Nat.mkType e.appFn!.appArg!
    let some a := x.rhs.nat? | return none
    let y ← normalise Nat.mkType e.appArg!
    let some b := y.rhs.nat? | return none
    let h ← (Equation.same (arrow x.type (arrow y.type type)) e.appFn!.appFn!).apps [x, y]
    return (fold h.rhs a b).map h.trans

partial def equate (type a b : Expr) : M Equation := do
  if a == b then return .same type a
  if let some h := (← get).proved[(a, b)]? then return h
  let x ← normalise type a
  let y ← normalise type b
  let h := (x.trans (← equateNormal type x.rhs y.rhs)).transSymm y
  modifyGet fun s => (h, { s with proved := s.proved.insert (a, b) h })

partial def equateBodies (type a b : Expr) : M Equation := do
  let (x, y) := (beta type a, beta type b)
  return (x.trans (← equate type x.rhs y.rhs)).transSymm y

partial def equateNormal (type a b : Expr) : M Equation := do
  if a == b then return .same type a
  if a.nat?.isSome && a.nat? == b.nat? then return .byKernel type a b
  if a.isLambda && (← helperOf a).isSome then return ← onArguments type a b fun type xs => return (← equateBodies type (mkAppN a xs) (mkAppN b xs)).proof
  if type.isForall then return ← pointwise type a b fun x => equate type.bindingBody! (.app a x) (.app b x)
  if (← helperOf a) != (← helperOf b) then return ← equateBodies type a b
  if let (.forallE _ s p _, .forallE _ t q _) := (a, b) then
    if s != Nat.mkType then return .of type a b (mkApp6 (mkConst ``implies_congr [0, 0]) s t p q (← equate prop s t).proof (← equate prop p q).proof)
    let h ← equate (arrow s prop) (.lam `i s p .default) (.lam `i s q .default)
    return .of type a b (mkApp3 (mkConst ``all_eq) h.lhs h.rhs h.proof)
  if let ((``ite, #[_, p, i, x, y]), (``ite, #[_, q, j, z, w])) := (a.getAppFnArgs, b.getAppFnArgs) then
    let parts := #[← equate prop p q, ← equate type x z, ← equate type y w]
    return .of type a b (mkAppN (mkConst ``ite_eq) (#[type, p, q, x, y, z, w, i, j] ++ parts.map (·.proof)))
  unless a.getAppFn == b.getAppFn || (← helperOf a).isSome do throwError "The program has{indentExpr a}\nbut its source has{indentExpr b}"
  let n := (List.range a.getAppNumArgs).findIdx fun n => a.stripArgsN n == b.stripArgsN n
  let f ← equate (← inferType (a.stripArgsN n)) (a.stripArgsN n) (b.stripArgsN n)
  f.apps (← (unchanged f.type (a.getBoundedAppArgs n).toList).zipWithM (fun x => equate x.type x.lhs) (b.getBoundedAppArgs n).toList)
end

def bind (name : Name) (type value : Expr) : M Expr := do
  let id ← mkFreshFVarId
  modifyGet fun s => (.fvar id, { s with context := s.context.mkLocalDecl id name type, bound := s.bound.push (.fvar id, value) })

def bindEquation (h : Equation) : M Equation := .of h.type h.lhs h.rhs <$> bind `h h.statement h.proof

def bindVariable (name : Name) (type value : Expr) : M Expr := do
  let h ← bindEquation (.byKernel type (← bind name type value) value)
  modify fun s => { s with locals := s.locals.insert name h.lhs, values := s.values.insert h.lhs h }
  unless (← get).kinds[name]? == some "stored" do modify fun s => { s with rules := s.rules.insert h.lhs h }
  return h.lhs

/-- The proof that `body` makes can't see the values of the variables that `setup` binds. -/
def withBindings {α : Type} (setup : M α) (body : α → M Expr) : M Expr := do
  let context ← getLCtx
  modify fun s => { s with context, bound := #[] }
  let result ← setup
  let { context, bound, .. } ← get
  let xs := bound.map (·.1)
  let proof := mkAppN (context.mkLambda xs (← withLCtx' context (body result))) xs
  return bound.zipIdx.foldr (init := proof.abstract xs) fun ((x, value), i) e =>
    .letE `x ((context.getFVar! x).type.abstractRange i xs) (value.abstractRange i xs) e false

def lambdaOf (body : Expr → Expr) : Expr → Expr
  | .forallE name type rest _ => .lam name type (lambdaOf body rest) .default
  | e => body e

def placeholder : Expr := mkConst `placeholder

/-- A recursive function inside another is a constant, applied to the variables that it captures. -/
def lookUp (name : Name) (type : Expr) : M Expr := do
  if let some x := (← get).locals[name]? then return x
  let calls := (← get).values.valuesArray.filterMap (·.rhs.find? (·.getAppFn.constName?.any name.isSuffixOf))
  return ((calls.map (·.stripArgsN (binders type).length)).find? (!·.hasLooseBVars)).getD (mkConst (`Numerics ++ name))

/-- The data of a component, given the claim that `placeholder` is correct. A field that the program doesn't store is read off its equation. -/
partial def witness (path : String) (claim : Expr) : M Expr := do
  let name := claim.getAppFn.constName.getPrefix
  let (_, facts) ← constructorOf claim
  let (constructor, fields) ← constructorOf (mkConst name)
  let mut values : Std.HashMap Name Expr := {}
  for (field, type) in fields do
    let path := s!"{path}.{field}"
    let known := values
    let fact := (facts.lookup field).map (·.replace fun | .app (.const f _) (.const `placeholder _) => known.getD f placeholder | _ => none)
    let value ← match (← get).names[path]?, fact with
      | some name, _ => lookUp name type
      | none, none => mkAppOptM ``Inhabited.default #[type, none]
      | none, some fact => if fact.getForallBody.isEq then pure (lambdaOf (·.appArg!) fact) else witness path fact
    values := values.insert (name ++ field) value
  let record := fields.foldl (fun f (field, _) => .app f values[name ++ field]!) constructor
  let self ← bindEquation (.byKernel (mkConst name) (← bind `self (mkConst name) record) record)
  for (field, type) in fields do
    let h ← bindEquation (← project type (name ++ field) self)
    modify fun s => { s with rules := s.rules.insert h.lhs h }
  return self.lhs

partial def unfoldStored (type e : Expr) (isRecursive : Bool) : M Equation := do
  match e with
  | .app f x =>
    let h ← unfoldStored (arrow (← inferType x) type) f false
    let (``WellFounded.Nat.fix, #[_, _, _, body]) := h.rhs.headBeta.getAppFnArgs | (← unfoldStored h.type f isRecursive).applied [x]
    (Equation.same type e).rewrite (mkApp5 (mkConst ``unfold_fix) type f body h.proof x)
  | .const name _ =>
    unless isRecursive do return ← definition name
    let rule := mkConst (← getUnfoldEqnFor? name true).get!
    onArguments type e (lambdaOf (·.appArg!) (← inferType rule)) fun _ xs => return mkAppN rule xs
  | _ => return (← get).values[e]!

/-- Binds the variables of a function's body that don't depend on its remaining parameters. -/
partial def bindLets (e : Expr) (late : Array FVarId := #[]) : M Expr := do
  if let .lam name type body _ := e then
    let x ← mkFreshFVarId
    return .lam name type ((← bindLets (body.instantiate1 (.fvar x)) (late.push x)).abstract #[.fvar x]) .default
  substituteLets (fun name type value => if (value.find? fun x => x.isFVar && late.contains x.fvarId!).isSome then pure value else bindVariable name type value) e

mutual
partial def proveComponent (path : String) (claim : Expr) : StateRefT (Expr × Expr) M Expr := do
  let (constructor, facts) ← constructorOf claim
  let fields ← fieldsOf claim.getAppFn.constName.getPrefix
  facts.foldlM (init := constructor) fun f (field, fact) => Expr.app f <$> do
    if field ∈ fields then
      if let .str _ "Ok" := fact.getAppFn.constName then proveComponent s!"{path}.{field}" fact else proveField s!"{path}.{field}" fact
    else
      let (.app (.app _ m) n, h) ← get | throwError "{path}.{field} isn't checked"
      set (m, mkApp3 (mkConst ``flags_tail) m n h)
      return mkApp5 (mkConst ``flags_head) fact m n h (← equate prop (← mkAppM ``GT.gt #[mkNatLit 1, n]) fact).proof

partial def proveField (path : String) (fact : Expr) : M Expr := do
  if let .forallE _ type body _ := fact then return ← assume type fun x => proveField path (body.instantiate1 x)
  let unfold (type e : Expr) : M Equation := do
    let h ← normalise type e
    let some name := (← get).names[path]? | return h
    return h.trans (← unfoldStored type h.rhs ((← get).kinds[name]! == "recursive"))
  match fact.getAppArgs with
  | #[type, a, b] =>
    let h ← unfold type a
    return (h.trans (← equate type h.rhs b)).proof
  | #[data, type, ok, result, fallback, value] =>
    let h ← unfold type value
    let proof ← withBindings (bindLets h.rhs.headBeta) fun value =>
      withBindings (witness path (ok.beta #[placeholder])) (proveRun path data type ok result fallback value)
    return mkApp9 (mkConst ``runs_cast) type data fallback value h.rhs ok result h.proof proof
  | _ => throwError "{path} has the unknown fact {fact}"

partial def proveRun (path : String) (data type ok result fallback value self : Expr) : M Expr := do
  let test := value.getLambdaBody.getArg! 1
  let branch (rule : Name) (target h : Expr) : M Expr := Equation.proof <$> onArguments type value target fun type xs => do
    let e := value.beta xs
    let chosen := e.getArg! (if rule == ``ite_pos then 3 else 4)
    let first := Equation.of type e chosen (.app (mkAppN (mkConst rule) e.getAppArgs) h)
    return (first.trans (← equate type chosen (mkAppN target xs))).proof
  return mkAppN (mkConst ``runs_intro) #[type, data, test, fallback, value, ok, result, self, ← assume (mkNot test) (branch ``ite_neg fallback),
    ← assume test fun h => (proveComponent path (ok.beta #[self])).run' (test.appArg!, h), ← assume test (branch ``ite_pos (.app result self))]
end

def linkGlobal (program source : Name) : M Unit := do
  let x ← definition program
  let y ← definition source
  let h := (x.trans (← equate x.type x.rhs y.rhs)).transSymm y
  addTheorem (program ++ `linked) h.statement (← generalise h.proof)
  modify fun s => { s with kinds := s.kinds.insert source "stored", rules := s.rules.insert h.lhs { h with proof := mkConst (program ++ `linked) } }

def link (name : Name) (table : String) : M Unit := do
  for line in table.splitOn "\n" do
    if let [origin, name] := line.splitOn.map String.toName then modify fun s => { s with origins := s.origins.insertMany [(name, origin), (origin, origin)] }
    let [path, name, kind] := line.splitOn | continue
    modify fun s => { s with names := s.names.insert path name.toName, kinds := s.kinds.insert name.toName kind }
    if kind == "global" then linkGlobal (.str `Numerics name) (.str `Check path)
  let program := mkConst (`Numerics ++ (← get).names["main.result"]!)
  let type ← inferType program
  let ok := Expr.app (mkConst `Check.Main.Ok)
  let result self := Equation.byKernel type (.app (mkConst `Check.Main.result) self) program
  let claim := #[mkConst `Check.Main, .lam `self (mkConst `Check.Main) (mkAnd (ok (.bvar 0)) (result (.bvar 0)).statement) .default]
  let checks := (← getConstInfo `Facts).value!.getArg! 0
  let proof ← assume checks fun h => withBindings (witness "main" (ok placeholder)) fun self => do
    let isOk ← (proveComponent "main" (ok self)).run' (checks.appArg!, h)
    let both := mkApp4 (mkConst ``And.intro) (ok self) (result self).statement isOk (← equate type (result self).lhs program).proof
    return mkAppN (mkConst ``Exists.intro [1]) (claim ++ #[self, both])
  addTheorem name (arrow checks (mkAppN (mkConst ``Exists [1]) claim)) (← generalise proof)

/-- Proves `∃ self, Main.Ok self ∧ self.result = f` from the program's first assertion, where `f` is the function in the second. -/
elab "#link" name:ident table:str : command => Elab.Command.liftTermElabM do
  withTheReader Core.Context ({ · with maxHeartbeats := 0 }) ((link (`Check ++ name.getId) table.getString).run' {})

end Check.Link
end

section -- C.Unpack
/-! Adds declarations that tools/Pack.lean took from compiled modules, whose tactics would be too slow. The kernel checks them as usual.

The code is a list of numbers for a stack machine. 0 applies, 2 calls `finish` and 4 pushes the next literal. 1, 3 and 5 also save the result.
A larger number pushes a saved term, and saves it again if it is old. Each term that remains on the stack is a `declaration`. -/
namespace Unpack
open Lean

/-- Everything but an application or a literal is spelled as a number applied to its parts. A name is a constant, and a level is a sort. -/
def finish (e : Expr) : Expr :=
  match e.getAppFn.rawNatLit?.get!, e.getAppArgs.toList with
  | k, [n, type, value, body] => .letE n.constName type value body (k == 1)
  | k, [n, type, body] => (if k < 4 then Expr.lam else .forallE) n.constName type body [.default, .implicit, .strictImplicit, .instImplicit][k % 4]!
  | 0, [c, u] => .const c.constName (u.sortLevel! :: c.constLevels!)
  | 1, [n, x] => mkConst (if let .strVal s := x.litValue! then n.constName.str s else n.constName.num x.rawNatLit?.get!)
  | 2, [u, v] => .sort (.max u.sortLevel! v.sortLevel!)
  | 3, [u, v] => .sort (.imax u.sortLevel! v.sortLevel!)
  | k, [n, x] => .proj n.constName (k - 4) x
  | 0, [u] => .sort u.sortLevel!.succ
  | 1, [n] => .sort (.param n.constName)
  | _, [i] => .bvar i.rawNatLit?.get!
  | k, _ => if k == 0 then mkConst .anonymous else .sort .zero

def declaration (e : Expr) : Declaration :=
  let parts := e.getAppArgs
  let (name, levelParams) := (e.getAppFn.constName, (collectLevelParams {} e.getAppFn).params.toList)
  let (n, type) := (parts[1]!.rawNatLit?.get!, parts[2]!)
  match parts[0]!.rawNatLit?.get! with
  | 0 => .thmDecl { name, levelParams, type, value := parts[3]! }
  | 1 => .inductDecl levelParams n [⟨name, type, (parts.toList.drop 3).map fun c => ⟨c.appFn!.constName, c.appArg!⟩⟩] false
  | k => .defnDecl { name, levelParams, type, value := parts[3]!, safety := .safe, hints := [.opaque, .abbrev, .regular n.toUInt32][k - 2]! }

/-- The digits are the characters from `#` on, with `!` in place of the backslash. The first 40 end a number. -/
def run (literals : Array Expr) (code : ByteArray) : Array Expr := Id.run do
  let mut (stack, saved, used, n) := (#[], #[], 0, 0)
  for byte in code do
    let digit := if byte == 33 then 57 else byte.toNat - 35
    if 40 ≤ digit then
      n := 52 * n + digit - 39
    else if byte != 10 then
      let step := 40 * n + digit
      let (e, rest, next) := match step / 2 with
        | 0 => (Expr.app stack[stack.size - 2]! stack.back!, stack.size - 2, used)
        | 1 => (finish stack.back!, stack.size - 1, used)
        | 2 => (literals[used]!, stack.size, used + 1)
        | _ => (saved[saved.size + 5 - step]!, stack.size, used)
      (stack, saved, used, n) := ((stack.shrink rest).push e, if step < 6 && step % 2 == 1 || 52 < n then saved.push e else saved, next, 0)
  return stack

elab "#unpack" literals:str code:str : command => Elab.Command.liftCoreM do
  let literal (s : String) := if let some n := s.toNat? then mkRawNatLit n else mkStrLit (s.drop 1).copy
  for e in run ((literals.getString.splitOn "\n").toArray.map literal) code.getString.toUTF8 do addDecl (declaration e)

end Unpack
end

section -- N.Levels
/-! Upper bounds as logarithms. The level k stands for 2^((k - ONE) / BIT), and a product has the sum of the levels of its factors.

Generated from num/levels.py. -/
namespace Check
open scoped Classical
noncomputable section
set_option autoImplicit false
set_option genSizeOf false

scoped notation "BIT" => 128

scoped notation "ONE" => 32768

scoped notation "FLOOR" => 196608

scoped notation "CLIP" => 8796093022208

scoped notation "MAX" => 18446744073709551615

def power (k : ℕ) :=
  (((2 : ℕ) ^ k))

/-- Stops the program, as GCC can see. -/
def overflow (n : ℕ) :=
  (((18446744073709551615 : ℕ) + ((n % (2 : ℕ)) + (1 : ℕ))))

def bitOf (n : ℕ) (z : ℕ) :=
  (((n / (Check.power z)) % (2 : ℕ)))

/-- More than 2^(24 + k / BIT) by less than 512, for k below BIT. -/
def fraction (k : ℕ) :=
  (((16777380 : ℕ) + ((k * ((5952335937 : ℕ) + (k * ((16217670 : ℕ) + (k * ((27127 : ℕ) + (k * (56 : ℕ)))))))) / (65536 : ℕ))))

def mantissa (k : ℕ) :=
  (((16384 : ℕ) + (((Check.fraction k) - (16777728 : ℕ)) / (1024 : ℕ))))

def powerAbove (k : ℕ) :=
  ((((((Check.fraction (k % (128 : ℕ))) * ((2 : ℕ) ^ (min (k / (128 : ℕ)) (24 : ℕ)))) / (16777216 : ℕ)) + (1 : ℕ)) * ((2 : ℕ) ^ ((k / (128 : ℕ)) - (24 : ℕ)))))

def antilog (k : ℕ) :=
  ((Check.powerAbove (k - (196608 : ℕ))))

def clip (k : ℕ) :=
  ((if (k < (202112 : ℕ)) then (Check.antilog k) else (8796093022208 : ℕ)))

/-- At least BIT log2(n + 1). -/
def shortLog (n : ℕ) :=
  ((if (n < (16384 : ℕ)) then (∑ k ∈ (Finset.range (1793 : ℕ)), (if ((((Check.fraction (k % (128 : ℕ))) - (512 : ℕ)) * (Check.power (k / (128 : ℕ)))) < ((n + (1 : ℕ)) * (16777216 : ℕ))) then (1 : ℕ) else (0 : ℕ))) else ((128 : ℕ) * n)))

def shiftedLog (width : ℕ) (rest : ℕ → ℕ) (n : ℕ) :=
  (let isSmall : Prop := (n < ((2 : ℕ) ^ (width + (10 : ℕ)))); ((rest (if isSmall then n else (n / ((2 : ℕ) ^ width)))) + (if isSmall then (0 : ℕ) else (width * (128 : ℕ)))))

def logAbove (n : ℕ) :=
  ((Check.shiftedLog (32 : ℕ) (Check.shiftedLog (16 : ℕ) (Check.shiftedLog (8 : ℕ) (Check.shiftedLog (4 : ℕ) Check.shortLog))) n))

def levelOfSum (n : ℕ) (shift : ℕ) :=
  ((if (n = (0 : ℕ)) then (0 : ℕ) else (((Check.logAbove n) + (196608 : ℕ)) - shift)))

def increment (gap : ℕ) :=
  (((Check.logAbove ((2097152 : ℕ) + (Check.powerAbove ((2688 : ℕ) - gap)))) - (2688 : ℕ)))

def plus (a : ℕ) (b : ℕ) :=
  (((max a b) + (Check.increment (min ((max a b) - (min a b)) (1024 : ℕ)))))

/-- The level of a sum. It is computable if the sum is not above `top`, and tight if it is within 40 bits. -/
def totalBelow (top : ℕ) (terms : Finset ℕ) (term : ℕ → ℕ) :=
  (let shift : ℕ := ((204288 : ℕ) - top); (Check.levelOfSum (∑ t ∈ terms, (Check.antilog ((term t) + shift))) shift))

/-- The level of a sum whose terms have this many factors. The sum of their fourth roots gives its rough size. -/
def total (factors : ℕ) (terms : Finset ℕ) (term : ℕ → ℕ) :=
  (let attempt : ℕ → ℕ → ℕ := fun (top : ℕ) (quarters : ℕ) => ((Check.totalBelow top terms (fun (t : ℕ) => (((term t) * quarters) / (4 : ℕ))))); let rough : ℕ := (((4 : ℕ) * (attempt (((factors * (32768 : ℕ)) / (4 : ℕ)) + (2048 : ℕ)) (1 : ℕ))) + (4 : ℕ)); (attempt (if ((Finset.card terms) < (1024 : ℕ)) then rough else (attempt rough (4 : ℕ))) (4 : ℕ)))

def euclidean (terms : Finset ℕ) (term : ℕ → ℕ) :=
  ((((Check.total (2 : ℕ) terms (fun (t : ℕ) => ((2 : ℕ) * (term t)))) + (1 : ℕ)) / (2 : ℕ)))

end
end Check
end

section -- N.Constants
/-! Tables of real numbers. Their balls are kept short, so that arithmetic with them is fast.

Generated from num/constants.py. -/
namespace Check
open scoped Classical
noncomputable section
set_option autoImplicit false
set_option genSizeOf false

scoped notation "PERIOD" => 32768

def dyadic (k : ℕ) :=
  ((((2 : ℝ) ^ k) / ((2 : ℝ) ^ (512 : ℕ))))

def realLevel (k : ℕ) :=
  (((Nat.cast (Check.fraction (k % (128 : ℕ))) : ℝ) * (Check.dyadic ((k / (128 : ℕ)) + (232 : ℕ)))))

/-- The scale of a level, which is slightly below it. -/
def lowLevel (k : ℕ) :=
  (((Nat.cast (Check.mantissa (k % (128 : ℕ))) : ℝ) * (Check.dyadic ((k / (128 : ℕ)) + (242 : ℕ)))))

/-- The same number, whose ball has only 256 fractional bits. -/
def short (x : ℝ) :=
  (((x + ((2 : ℝ) ^ (12800 : ℕ))) - ((2 : ℝ) ^ (12800 : ℕ))))

def wave (k : ℕ) :=
  (let angle : ℝ := ((Real.pi * (Nat.cast ((k / (4 : ℕ)) * ((256 : ℕ) ^ ((k / (2 : ℕ)) % (2 : ℕ)))) : ℝ)) / (Nat.cast (16384 : ℕ) : ℝ)); (Check.short (if ((k % (2 : ℕ)) = (0 : ℕ)) then (Real.cos angle) else (Real.sin angle))))

def cosine (k : ℕ) :=
  ((Check.short (((Check.wave (((4 : ℕ) * (k / (256 : ℕ))) + (2 : ℕ))) * (Check.wave ((4 : ℕ) * (k % (256 : ℕ))))) - ((Check.wave (((4 : ℕ) * (k / (256 : ℕ))) + (3 : ℕ))) * (Check.wave (((4 : ℕ) * (k % (256 : ℕ))) + (1 : ℕ)))))))

def quarterPower (k : ℕ) :=
  ((Check.short ((Real.exp (-((3 : ℝ) / (10 : ℝ)))) ^ k)))

/-- The weight of k broken bonds. -/
def bondPower (k : ℕ) :=
  ((Check.quarterPower ((4 : ℕ) * k)))

end
end Check
end

section -- N.Spans
/-! Intervals of indices, searching, and lists of rows of given sizes.

Generated from num/spans.py. -/
namespace Check
open scoped Classical
noncomputable section
set_option autoImplicit false
set_option genSizeOf false

structure Span where
  first : ℕ
  last : ℕ

def indices (span : Span) :=
  ((Finset.Ico span.first span.last))

def lengthOf (span : Span) :=
  ((span.last - span.first))

def spanOf (start : ℕ → ℕ) (r : ℕ) :=
  ((Check.Span.mk (start r) (start (r + (1 : ℕ)))))

def members (start : ℕ → ℕ) (r : ℕ) :=
  ((Check.indices (Check.spanOf start r)))

def shifted (f : ℕ → ℕ) (first : ℕ) :=
  ((fun (j : ℕ) => (f (first + j))))

def composed (f : ℕ → ℕ) (g : ℕ → ℕ) :=
  ((fun (t : ℕ) => (f (g t))))

def isIncreasing (key : ℕ → ℕ) (t : ℕ) :=
  (((t = (0 : ℕ)) ∨ ((key (t - (1 : ℕ))) < (key t))))

def sevens (n : ℕ) :=
  (((n + (6 : ℕ)) / (7 : ℕ)))

def seven (n : ℕ) (k : ℕ) :=
  ((Finset.Ico ((7 : ℕ) * k) (min (((7 : ℕ) * k) + (7 : ℕ)) n)))

/-- For a recursive table, where a loop of more than seven steps would start threads. -/
def serialSum (span : Span) (term : ℕ → ℕ) :=
  (let n : ℕ := (Check.lengthOf span); (∑ i ∈ (Finset.range (Check.sevens (Check.sevens n))), (∑ j ∈ (Check.seven (Check.sevens n) i), (∑ k ∈ (Check.seven n j), (term (span.first + k))))))

def serialRealSum (span : Span) (term : ℕ → ℝ) :=
  (let n : ℕ := (Check.lengthOf span); (∑ i ∈ (Finset.range (Check.sevens (Check.sevens n))), (∑ j ∈ (Check.seven (Check.sevens n) i), (∑ k ∈ (Check.seven n j), (term (span.first + k))))))

/-- An index that is `low` or passes the test, while the next is above `high` or fails it. The range must be below 2^30. -/
def search (low : ℕ) (high : ℕ) (test : ℕ → Prop) :=
  (let step : ℕ → ℕ → ℕ := fun (p : ℕ) (width : ℕ) => ((if (high < (p + width)) then p else (p + (width * (if (test (p + width)) then (1 : ℕ) else (0 : ℕ)))))); let three : ℕ → ℕ → ℕ := fun (p : ℕ) (width : ℕ) => ((if (high < (p + width)) then p else (step (step (step p ((4 : ℕ) * width)) ((2 : ℕ) * width)) width))); let nine : ℕ → ℕ → ℕ := fun (p : ℕ) (width : ℕ) => ((if (high < (p + width)) then p else (three (three (three p ((64 : ℕ) * width)) ((8 : ℕ) * width)) width))); (three (three (if (high < (low + (64 : ℕ))) then low else (nine (nine (nine low (16777216 : ℕ)) (32768 : ℕ)) (64 : ℕ))) (8 : ℕ)) (1 : ℕ)))

set_option genInjectivity false in
structure Ragged where
  start : ℕ → ℕ
  count : ℕ
  ownerBetween : ℕ → ℕ → ℕ → ℕ
  guide : ℕ → ℕ
  owner : ℕ → ℕ

structure Ragged.Ok (it : Ragged) (rows : ℕ) (size : ℕ → ℕ) : Prop where
  start : ∀ (r : ℕ), it.start r = ((if (r = (0 : ℕ)) then (0 : ℕ) else ((it.start (r - (1 : ℕ))) + (if (r ≤ rows) then (size (r - (1 : ℕ))) else (0 : ℕ)))))
  count : it.count = (it.start rows)
  ownerBetween : ∀ (low : ℕ) (high : ℕ) (k : ℕ), it.ownerBetween low high k = ((Check.search low (if (k < (it.start (high + (1 : ℕ)))) then high else rows) (fun (r : ℕ) => ((it.start r) ≤ k))))
  guide : ∀ (j : ℕ), it.guide j = ((it.ownerBetween (0 : ℕ) rows ((16 : ℕ) * j)))
  owner : ∀ (k : ℕ), it.owner k = (let step : ℕ → ℕ → ℕ := fun (r : ℕ) (width : ℕ) => ((r + (width * (if ((it.start (r + width)) ≤ k) then (1 : ℕ) else (0 : ℕ))))); let low : ℕ := ((it.guide (k / (16 : ℕ))) % (1073741824 : ℕ)); (if ((it.start (low + (16 : ℕ))) ≤ k) then (it.ownerBetween low (it.guide ((k / (16 : ℕ)) + (1 : ℕ))) k) else (step (step (step (step low (8 : ℕ)) (4 : ℕ)) (2 : ℕ)) (1 : ℕ))))
  small : ((rows < (1073741824 : ℕ)) ∧ (it.count < (1073741824 : ℕ)))

end
end Check
end

section -- N.Lists
/-! Lists of the candidates that pass a test, and divisions of sorted lists.

Generated from num/lists.py. -/
namespace Check
open scoped Classical
noncomputable section
set_option autoImplicit false
set_option genSizeOf false

scoped notation "ROWS" => 1073741824

def shortOnes (mask : ℕ) :=
  ((∑ z ∈ (Finset.range (16 : ℕ)), (Check.bitOf mask z)))

def halfOnes (mask : ℕ) :=
  (((Check.shortOnes (mask % (65536 : ℕ))) + (Check.shortOnes ((mask / (65536 : ℕ)) % (65536 : ℕ)))))

def allOnes (mask : ℕ) :=
  (((Check.halfOnes mask) + (Check.halfOnes (mask / (4294967296 : ℕ)))))

def ones (mask : ℕ) :=
  ((Check.allOnes mask))

def shortNth (k : ℕ) :=
  ((∑ z ∈ (Finset.range (8 : ℕ)), (if ((Check.shortOnes ((k % (256 : ℕ)) % (Check.power z))) = (k / (256 : ℕ))) then (z * (Check.bitOf (k % (256 : ℕ)) z)) else (0 : ℕ))))

def doubledNth (width : ℕ) (count : ℕ → ℕ) (nth : ℕ → ℕ → ℕ) (mask : ℕ) (j : ℕ) :=
  (let below : ℕ := (count (mask % ((2 : ℕ) ^ width))); let isHigh : ℕ := (if (j < below) then (0 : ℕ) else (1 : ℕ)); ((nth ((if (j < below) then mask else (mask / ((2 : ℕ) ^ width))) % ((2 : ℕ) ^ width)) (j - (below * isHigh))) + (width * isHigh)))

def byteNth (mask : ℕ) (j : ℕ) :=
  ((Check.shortNth (((256 : ℕ) * j) + (mask % (256 : ℕ)))))

def nthOne (mask : ℕ) (j : ℕ) :=
  ((Check.doubledNth (32 : ℕ) Check.halfOnes (Check.doubledNth (16 : ℕ) Check.shortOnes (Check.doubledNth (8 : ℕ) Check.shortOnes Check.byteNth)) mask j))

def maskOf (test : ℕ → Prop) (first : ℕ) (last : ℕ) :=
  ((∑ j ∈ (Finset.range (last - first)), (if (test (first + j)) then (Check.power j) else (0 : ℕ))))

set_option genInjectivity false in
/-- Bit j of word c has the position 64 c + j, if j is below the width. -/
structure Bits where
  word : ℕ → ℕ
  mask : ℕ → ℕ
  kept : Ragged
  count : ℕ
  position : ℕ → ℕ
  find : ℕ → ℕ

structure Bits.Ok (it : Bits) (chunks : ℕ) (width : ℕ) (given : ℕ → ℕ) : Prop where
  word : ∀ (c : ℕ), it.word c = ((given c))
  mask : ∀ (c : ℕ), it.mask c = ((if (width = (64 : ℕ)) then (it.word c) else ((it.word c) % ((2 : ℕ) ^ width))))
  kept : Ragged.Ok it.kept chunks (fun (c : ℕ) => (Check.allOnes (it.mask c)))
  count : it.count = it.kept.count
  position : ∀ (k : ℕ), it.position k = (let c : ℕ := (it.kept.owner k); (((64 : ℕ) * c) + (Check.nthOne (it.mask c) (k - (it.kept.start c)))))
  find : ∀ (p : ℕ), it.find p = (let word : ℕ := (it.mask (p / (64 : ℕ))); (((2 : ℕ) * ((it.kept.start (p / (64 : ℕ))) + (Check.ones (word % (Check.power (p % (64 : ℕ))))))) + (Check.bitOf word (p % (64 : ℕ)))))

set_option genInjectivity false in
structure Where where
  bits : Bits

structure Where.Ok (it : Where) (n : ℕ) (test : ℕ → Prop) : Prop where
  bits : Bits.Ok it.bits ((n / (64 : ℕ)) + (1 : ℕ)) (64 : ℕ) (fun (c : ℕ) => (Check.maskOf test ((64 : ℕ) * c) (min (((64 : ℕ) * c) + (64 : ℕ)) n)))

structure Choice where
  row : ℕ
  candidate : ℕ

def choiceOf (word : ℕ) :=
  ((Check.Choice.mk (word % (1073741824 : ℕ)) (word / (1073741824 : ℕ))))

/-- Each row has some elements, and each of those stands for a candidate. `packed k` is the choice for element k, and `candidate r k` is quicker. -/
structure Lists where
  rows : ℕ
  start : ℕ → ℕ
  packed : ℕ → ℕ
  candidate : ℕ → ℕ → ℕ

def isEmpty (lists : Lists) (r : ℕ) :=
  (((lists.start (r + (1 : ℕ))) ≤ (lists.start r)))

set_option genInjectivity false in
structure Dense where
  kept : Ragged
  candidate : ℕ → ℕ → ℕ
  packed : ℕ → ℕ
  lists : Lists

structure Dense.Ok (it : Dense) (rows : ℕ) (candidates : ℕ → Span) : Prop where
  kept : Ragged.Ok it.kept rows (fun (r : ℕ) => (Check.lengthOf (candidates r)))
  candidate : ∀ (r : ℕ), it.candidate r = (let first : ℕ := (candidates r).first; let start : ℕ := (it.kept.start r); (fun (k : ℕ) => (first + (k - start))))
  packed : ∀ (k : ℕ), it.packed k = (let r : ℕ := (it.kept.owner k); (((it.candidate r k) * (1073741824 : ℕ)) + r))
  lists : it.lists = (Check.Lists.mk rows it.kept.start it.packed it.candidate)

set_option genInjectivity false in
structure Select where
  chunks : Ragged
  origin : ℕ → ℕ
  chunkWord : Choice → ℕ
  bits : Bits
  count : ℕ
  start : ℕ → ℕ
  packed : ℕ → ℕ
  lists : Lists
  find : ℕ → ℕ → ℕ

structure Select.Ok (it : Select) (rows : ℕ) (candidates : ℕ → Span) (width : ℕ) (word : ℕ → ℕ → ℕ → ℕ) : Prop where
  chunks : Ragged.Ok it.chunks rows (fun (r : ℕ) => (((Check.lengthOf (candidates r)) + (width - (1 : ℕ))) / width))
  origin : ∀ (c : ℕ), it.origin c = (let r : ℕ := (it.chunks.owner c); ((((candidates r).first + (width * (c - (it.chunks.start r)))) * (1073741824 : ℕ)) + r))
  chunkWord : ∀ (first : Choice), it.chunkWord first = ((word first.row first.candidate (min (first.candidate + width) (candidates first.row).last)))
  bits : Bits.Ok it.bits it.chunks.count width (fun (c : ℕ) => (it.chunkWord (Check.choiceOf (it.origin c))))
  count : it.count = it.bits.count
  start : ∀ (r : ℕ), it.start r = ((it.bits.kept.start (it.chunks.start r)))
  packed : ∀ (k : ℕ), it.packed k = (let p : ℕ := (it.bits.position k); ((it.origin (p / (64 : ℕ))) + ((p % (64 : ℕ)) * (1073741824 : ℕ))))
  lists : it.lists = (Check.Lists.mk rows it.start it.packed (fun (r : ℕ) (k : ℕ) => (Check.choiceOf (it.packed k)).candidate))
  find : ∀ (r : ℕ) (t : ℕ), it.find r t = (let offset : ℕ := (t - (candidates r).first); (it.bits.find (((64 : ℕ) * ((it.chunks.start r) + (offset / width))) + (offset % width))))

def isDivision (count : ℕ) (items : ℕ) (start : ℕ → ℕ) (key : ℕ → ℕ) (itemKey : ℕ → ℕ) :=
  (let isRow : ℕ → Prop := fun (r : ℕ) => (let wanted : ℕ := (key r); (((start r) ≤ (start (r + (1 : ℕ)))) ∧ ((Check.isIncreasing key r) ∧ (∀ t ∈ (Check.members start r), ((itemKey t) = wanted))))); (((start (0 : ℕ)) = (0 : ℕ)) ∧ (((start count) = items) ∧ (∀ r < count, (isRow r)))))

set_option genInjectivity false in
/-- Divides a list by the owners of its items, which must not decrease. -/
structure Blocks where
  start : ℕ → ℕ

structure Blocks.Ok (it : Blocks) (count : ℕ) (items : ℕ) (owner : ℕ → ℕ) : Prop where
  divided : (Check.isDivision count items it.start (fun (r : ℕ) => r) owner)

set_option genInjectivity false in
/-- Divides a sorted list into the runs with the same key. -/
structure Groups where
  count : ℕ
  start : ℕ → ℕ
  key : ℕ → ℕ

structure Groups.Ok (it : Groups) (items : ℕ) (itemKey : ℕ → ℕ) : Prop where
  divided : (Check.isDivision it.count items it.start it.key itemKey)

def isProper (groups : Groups) :=
  ((∀ g < groups.count, ((groups.start g) < (groups.start (g + (1 : ℕ))))))

end
end Check
end

section -- N.Wide
/-! Numbers between -1 and 1, with 95 fractional bits.

Generated from num/wide.py. -/
namespace Check
open scoped Classical
noncomputable section
set_option autoImplicit false
set_option genSizeOf false

scoped notation "LIMB" => 281474976710656

scoped notation "DIGIT" => 16777216

scoped notation "PRODUCT_OFFSET" => 140737488355334

/-- The number (high LIMB + low) / 2^95 - 1. -/
structure Wide where
  high : ℕ
  low : ℕ

def realOfLimbs (high : ℕ) (low : ℕ) :=
  ((((((Nat.cast high : ℝ) - (Nat.cast (140737488355328 : ℕ) : ℝ)) * (Nat.cast (281474976710656 : ℕ) : ℝ)) + (Nat.cast low : ℝ)) * (Check.dyadic (417 : ℕ))))

def realOf (a : Wide) :=
  ((Check.realOfLimbs a.high a.low))

def carried (high : ℕ) (low : ℕ) :=
  ((Check.Wide.mk (high + (low / (281474976710656 : ℕ))) (low % (281474976710656 : ℕ))))

def crossTerm (x : ℕ) (y : ℕ) :=
  ((((x / (16777216 : ℕ)) * (y % (16777216 : ℕ))) + ((x % (16777216 : ℕ)) * (y / (16777216 : ℕ)))))

/-- With `lowProduct`, the limbs of the product. Zero has the high limb PRODUCT_OFFSET. -/
def highProduct (a : Wide) (b : Wide) :=
  (((((2 : ℕ) * (((a.high / (16777216 : ℕ)) * (b.high / (16777216 : ℕ))) + ((Check.crossTerm a.high b.high) / (16777216 : ℕ)))) + ((281474976710660 : ℕ) - a.high)) - b.high))

def lowProduct (a : Wide) (b : Wide) :=
  (let middle : ℕ := ((((a.high / (16777216 : ℕ)) * (b.low / (16777216 : ℕ))) + ((a.high % (16777216 : ℕ)) * (b.high % (16777216 : ℕ)))) + ((a.low / (16777216 : ℕ)) * (b.high / (16777216 : ℕ)))); let bottom : ℕ := ((Check.crossTerm a.high b.low) + (Check.crossTerm a.low b.high)); (((2 : ℕ) * (((((Check.crossTerm a.high b.high) % (16777216 : ℕ)) * (16777216 : ℕ)) + middle) + (bottom / (16777216 : ℕ)))) + (((562949953421312 : ℕ) - a.low) - b.low)))

def wideProduct (a : Wide) (b : Wide) :=
  (let product : Wide := (Check.carried (Check.highProduct a b) (Check.lowProduct a b)); (Check.Wide.mk (product.high - (6 : ℕ)) product.low))

def signOf (a : Wide) :=
  (((1 : ℕ) - (a.high / (140737488355328 : ℕ))))

/-- The limbs of 2^95 times the absolute value. -/
def magnitude (a : Wide) :=
  ((Check.carried ((a.high - (140737488355328 : ℕ)) + ((140737488355327 : ℕ) - a.high)) (if (a.high < (140737488355328 : ℕ)) then ((281474976710656 : ℕ) - a.low) else a.low)))

def withSign (sign : ℕ) (size : Wide) :=
  ((Check.carried (if (sign = (0 : ℕ)) then ((140737488355328 : ℕ) + size.high) else ((140737488355327 : ℕ) - size.high)) (if (sign = (0 : ℕ)) then size.low else ((281474976710656 : ℕ) - size.low))))

def levelOfLimbs (high : ℕ) (low : ℕ) (tolerance : ℕ) :=
  (let size : Wide := (Check.magnitude (Check.Wide.mk high low)); let rest : ℕ := (size.low + tolerance); ((Check.logAbove (if (size.high = (0 : ℕ)) then rest else ((size.high * (65536 : ℕ)) + (rest / (4294967296 : ℕ))))) + (if (size.high = (0 : ℕ)) then (20608 : ℕ) else (24704 : ℕ))))

/-- A real number is within `error` of (-1)^sign `value`, and both are within `level` of 0. -/
structure Coefficient where
  value : Wide
  sign : ℕ
  level : ℕ
  error : ℕ

def negated (sign : ℕ) (c : Coefficient) :=
  ((Check.Coefficient.mk c.value (c.sign + sign) c.level c.error))

set_option genInjectivity false in
structure Numbers where
  head : ℕ → ℕ
  number : ℕ → Coefficient

structure Numbers.Ok (it : Numbers) (count : ℕ) (high : ℕ → ℕ) (low : ℕ → ℕ) (lostBits : ℕ) : Prop where
  head : ∀ (k : ℕ), it.head k = (let top : ℕ := (min (high k) (281474976710655 : ℕ)); (((Check.levelOfLimbs top ((low k) % (281474976710656 : ℕ)) (Check.power lostBits)) * (281474976710656 : ℕ)) + top))
  number : ∀ (k : ℕ), it.number k = (let word : ℕ := (it.head k); (Check.Coefficient.mk (Check.Wide.mk (word % (281474976710656 : ℕ)) ((low k) % (281474976710656 : ℕ))) (0 : ℕ) (word / (281474976710656 : ℕ)) (((161 : ℕ) + lostBits) * (128 : ℕ))))

set_option genInjectivity false in
structure Rounded where
  high : ℕ → ℕ
  low : ℕ → ℕ
  numbers : Numbers

structure Rounded.Ok (it : Rounded) (count : ℕ) (exact : ℕ → ℝ) : Prop where
  numbers : Numbers.Ok it.numbers count it.high it.low (1 : ℕ)
  close : (∀ k < count, ((abs ((Check.realOf (it.numbers.number k).value) - (exact k))) ≤ (Check.dyadic (418 : ℕ))))

structure Dot where
  terms : Finset ℕ
  left : ℕ → Coefficient
  right : ℕ → Coefficient

set_option genInjectivity false in
structure Dots where
  low : ℕ → ℕ
  high : ℕ → ℕ
  numbers : Numbers

structure Dots.Ok (it : Dots) (count : ℕ) (dots : ℕ → Dot) (lostBits : ℕ) : Prop where
  low : ∀ (k : ℕ), it.low k = (let dot : Dot := (dots k); (∑ t ∈ dot.terms, (Check.lowProduct (dot.left t).value (dot.right t).value)))
  high : ∀ (k : ℕ), it.high k = (let dot : Dot := (dots k); ((((∑ t ∈ dot.terms, (Check.highProduct (dot.left t).value (dot.right t).value)) + ((it.low k) / (281474976710656 : ℕ))) + (140737488355328 : ℕ)) - ((Finset.card dot.terms) * (140737488355334 : ℕ))))
  numbers : Numbers.Ok it.numbers count it.high it.low lostBits
  fits : (∀ k < count, (((0 : ℕ) < (it.numbers.number k).value.high) ∧ ((it.numbers.number k).value.high < (281474976710655 : ℕ))))

end
end Check
end

section -- N.Rotations
/-! The factors of the gates: a Cholesky factor of the bond weights, and orthogonal matrices that commute with the mirror.

Gates 0 and 1 are the near gates of the two certificates, and gate 2 is their far gate. Block 2 g + p is the part of gate g with parity p.

Generated from num/rotations.py. -/
namespace Check
open scoped Classical
noncomputable section
set_option autoImplicit false
set_option genSizeOf false

scoped notation "NEAR_BITS" => 8

scoped notation "NODES" => 256

scoped notation "FAR" => 2

scoped notation "BLOCKS" => 6

def flip (code : ℕ) (half : ℕ) :=
  ((((code / (2 : ℕ)) * (2 : ℕ)) + ((code + half) % (2 : ℕ))))

def distance (r : ℕ) (s : ℕ) :=
  ((∑ z ∈ (Finset.range (18 : ℕ)), (((Check.bitOf r z) + (Check.bitOf s z)) % (2 : ℕ))))

def bondRoot (k : ℕ) :=
  ((if (k = (0 : ℕ)) then (1 : ℝ) else (if (k = (1 : ℕ)) then (0 : ℝ) else (if (k = (2 : ℕ)) then (Check.bondPower (1 : ℕ)) else (Check.short (Real.sqrt ((1 : ℝ) - (Check.bondPower (2 : ℕ)))))))))

set_option genInjectivity false in
/-- Bits 2 m and 2 m + 1 of an index are the spins of two layers that the mirror exchanges. -/
structure Layers where
  height : ℕ
  leaves : ℕ
  size : ℕ
  partner : ℕ → ℕ
  images : ℕ → ℕ
  mirror : ℕ → ℕ → ℕ
  isMirrored : ℕ → Prop
  cholesky : ℕ → ℕ → ℝ
  gateSize : ℕ → ℕ

structure Layers.Ok (it : Layers) (farBits : ℕ) : Prop where
  height : it.height = ((8 : ℕ) + farBits)
  leaves : it.leaves = (Check.power farBits)
  size : it.size = ((256 : ℕ) * it.leaves)
  partner : ∀ (z : ℕ), it.partner z = ((if ((Check.flip z (1 : ℕ)) < farBits) then (Check.flip z (1 : ℕ)) else z))
  mirror : ∀ (j : ℕ) (half : ℕ), it.mirror j half = ((it.images (((2 : ℕ) * j) + half)))
  isMirrored : ∀ (j : ℕ), it.isMirrored j = (let image : ℕ := (it.mirror j (1 : ℕ)); ((image < (if (j < (256 : ℕ)) then (256 : ℕ) else it.leaves)) ∧ (∀ z < farBits, ((Check.bitOf image z) = (Check.bitOf j (it.partner z))))))
  small : (((8 : ℕ) ≤ farBits) ∧ (farBits ≤ (10 : ℕ)))
  involutive : (∀ j < (it.leaves + (1 : ℕ)), (((it.mirror j (0 : ℕ)) = j) ∧ ((it.mirror (it.mirror j (1 : ℕ)) (1 : ℕ)) = j)))
  mirrored : (((it.mirror it.leaves (1 : ℕ)) = it.leaves) ∧ (∀ j < it.leaves, (it.isMirrored j)))
  cholesky : ∀ (i : ℕ) (j : ℕ), it.cholesky i j = (let product : ℝ := (∏ z ∈ (Finset.range farBits), (Check.bondRoot (((2 : ℕ) * (Check.bitOf i z)) + (Check.bitOf j z)))); (if (product = (0 : ℝ)) then (0 : ℝ) else (Check.short product)))
  triangular : (∀ j < it.leaves, (∀ i < j, ((it.cholesky i j) = (0 : ℝ))))
  gateSize : ∀ (g : ℕ), it.gateSize g = ((if (g = (2 : ℕ)) then it.leaves else (256 : ℕ)))

def mirrorSlice (layers : Layers) (s : ℕ) (half : ℕ) :=
  ((((layers.mirror (s / (256 : ℕ)) half) * (256 : ℕ)) + (layers.mirror (s % (256 : ℕ)) half)))

def mirrorColumn (layers : Layers) (r : ℕ) (half : ℕ) :=
  ((((layers.mirror (r / layers.leaves) half) * layers.leaves) + (layers.mirror (r % layers.leaves) half)))

set_option genInjectivity false in
/-- Block g is minus the product of the reflections in the rows of a lower triangular matrix. -/
structure Reflections where
  normal : ℕ → ℕ → ℕ → ℝ
  gram : ℕ → ℕ → ℕ → ℝ
  factor : ℕ → ℕ → ℝ
  step : ℕ → ℕ → ℕ → ℝ
  entry : ℕ → ℕ → ℕ → ℝ

structure Reflections.Ok (it : Reflections) (side : ℕ) (size : ℕ → ℕ) (given : ℕ → ℕ → ℕ → ℝ) : Prop where
  gram : ∀ (g : ℕ) (l : ℕ) (k : ℕ), it.gram g l k = ((if ((k ≤ l) ∧ (l < (size g))) then (∑ i ∈ (Finset.range (k + (1 : ℕ))), ((it.normal g l i) * (it.normal g k i))) else (1 : ℝ)))
  factor : ∀ (g : ℕ) (l : ℕ), it.factor g l = (((Check.short ((Nat.cast (9223372036854775808 : ℕ) : ℝ) / (it.gram g l l))) * (Check.dyadic (450 : ℕ))))
  step : ∀ (g : ℕ) (i : ℕ) (l : ℕ), it.step g i l = (let earlier : ℕ → ℝ := fun (k : ℕ) => ((if (k < l) then ((it.step g i k) * (it.gram g l k)) else (0 : ℝ))); (if ((i ≤ l) ∧ (l < (size g))) then (Check.short (((it.normal g l i) - (Check.serialRealSum (Check.Span.mk i l) earlier)) * (it.factor g l))) else (0 : ℝ)))
  entry : ∀ (g : ℕ) (i : ℕ) (j : ℕ), it.entry g i j = (((∑ l ∈ (Finset.Ico (max i j) (size g)), ((it.step g i l) * (it.normal g l j))) - (Nat.cast (if (i = j) then (1 : ℕ) else (0 : ℕ)) : ℝ)))

set_option genInjectivity false in
/-- In block g, an index and its mirror image share the basis vector `index g i`. -/
structure Rotations where
  size : ℕ → ℕ
  blocks : Reflections
  isUsed : ℕ → ℕ → Prop
  isShared : ℕ → ℕ → ℕ → Prop
  isIndexed : ℕ → ℕ → Prop
  weight : ℕ → ℕ → ℝ
  blockEntry : ℕ → ℕ → ℕ → ℕ → ℝ
  entry : ℕ → ℕ → ℕ → ℝ

structure Rotations.Ok (it : Rotations) (layers : Layers) (index : ℕ → ℕ → ℕ) (normal : ℕ → ℕ → ℕ → ℝ) : Prop where
  blocks : Reflections.Ok it.blocks (it.size (4 : ℕ)) it.size normal
  isUsed : ∀ (p : ℕ) (i : ℕ), it.isUsed p i = (((p = (0 : ℕ)) ∨ (i ≠ (layers.mirror i (1 : ℕ)))))
  isShared : ∀ (g : ℕ) (i : ℕ) (j : ℕ), it.isShared g i j = (((if ((index g i) = (index g j)) then (1 : ℕ) else (0 : ℕ)) = (if ((i = j) ∨ (i = (layers.mirror j (1 : ℕ)))) then (1 : ℕ) else (0 : ℕ))))
  isIndexed : ∀ (g : ℕ) (i : ℕ), it.isIndexed g i = ((((index g i) < (it.size g)) ∧ (∀ j < (layers.gateSize (g / (2 : ℕ))), ((¬(it.isUsed (g % (2 : ℕ)) j)) ∨ (it.isShared g i j)))))
  indexed : (∀ g < (6 : ℕ), (∀ i < (layers.gateSize (g / (2 : ℕ))), ((¬(it.isUsed (g % (2 : ℕ)) i)) ∨ (it.isIndexed g i))))
  complete : (∀ g < (3 : ℕ), (((it.size ((2 : ℕ) * g)) + (it.size (((2 : ℕ) * g) + (1 : ℕ)))) = (layers.gateSize g)))
  weight : ∀ (p : ℕ) (i : ℕ), it.weight p i = (let image : ℕ := (layers.mirror i (1 : ℕ)); (if (i = image) then (Nat.cast ((1 : ℕ) - p) : ℝ) else ((Check.short (Real.sqrt ((1 : ℝ) / (2 : ℝ)))) * (if ((p = (0 : ℕ)) ∨ (i < image)) then (1 : ℝ) else (-(1 : ℝ))))))
  blockEntry : ∀ (g : ℕ) (p : ℕ) (i : ℕ) (j : ℕ), it.blockEntry g p i j = (let block : ℕ := (((2 : ℕ) * g) + p); (if ((it.isUsed p i) ∧ (it.isUsed p j)) then (((it.weight p i) * (it.weight p j)) * (it.blocks.entry block (index block i) (index block j))) else (0 : ℝ)))
  entry : ∀ (g : ℕ) (i : ℕ) (j : ℕ), it.entry g i j = ((if ((max i j) < (layers.gateSize g)) then (Check.short (∑ p ∈ (Finset.range (2 : ℕ)), (it.blockEntry g p i j))) else (0 : ℝ)))

end
end Check
end

section -- N.Gates
/-! The square root of the bond weights, as a product of two gates: Q(i leaves + j, h NODES + l) = near(i, l) far(j, h).

Generated from num/gates.py. -/
namespace Check
open scoped Classical
noncomputable section
set_option autoImplicit false
set_option genSizeOf false

scoped notation "FACE" => 221

/-- A square matrix and a column of zeros. Entry (i, l) is at most `scale i * column l`, and at most `peak l / profile i`.

It is L O, with O orthogonal. The two factors are Lᵀ and O. -/
structure Gate where
  size : ℕ
  exact : ℕ → ℕ → ℝ
  number : ℕ → ℕ → Coefficient
  factor : ℕ → ℕ → ℕ → Coefficient
  scale : ℕ → ℕ
  column : ℕ → ℕ
  profile : ℕ → ℕ
  peak : ℕ → ℕ

/-- The near gate has the layers that are near the first bond. -/
def layerBit (layers : Layers) (z : ℕ) :=
  ((((min ((2 : ℕ) * z) (((2 : ℕ) * (layers.height - z)) - (1 : ℕ))) + (layers.height - (8 : ℕ))) % layers.height))

/-- Bond z of column r, as a number. The first bond is reversed if `twist` is 1. -/
def isBroken (layers : Layers) (twist : ℕ) (r : ℕ) (z : ℕ) :=
  (let spin : ℕ → ℕ := fun (y : ℕ) => ((Check.bitOf r (Check.layerBit layers y))); ((((spin (((layers.height - (1 : ℕ)) + z) % layers.height)) + (spin z)) + (if (z = (0 : ℕ)) then twist else (0 : ℕ))) % (2 : ℕ)))

set_option genInjectivity false in
structure Gates where
  rotations : Rotations
  faces : ℕ → ℕ → ℕ
  farFaces : ℕ → ℕ
  rows : ℕ
  width : ℕ
  gateOf : ℕ → ℕ
  exact : ℕ → ℕ → ℝ
  stacked : ℕ → ℕ → ℕ → ℝ
  rounded : Rounded
  numbers : ℕ → ℕ → Coefficient
  scale : ℕ → ℕ
  profile : ℕ → ℕ
  envelope : ℕ → ℕ
  gate : ℕ → Gate
  isBounded : Gate → ℕ → ℕ → Prop

structure Gates.Ok (it : Gates) (layers : Layers) (twist : ℕ → ℕ) (index : ℕ → ℕ → ℕ) (normal : ℕ → ℕ → ℕ → ℝ) (slope : ℕ) : Prop where
  rotations : Rotations.Ok it.rotations layers index normal
  faces : ∀ (c : ℕ) (r : ℕ), it.faces c r = ((((∑ z ∈ (Finset.range layers.height), (Check.isBroken layers (twist c) r z)) / (2 : ℕ)) * (2 : ℕ)))
  symmetric : (∀ c < (2 : ℕ), (∀ r < layers.size, ((it.faces c (Check.mirrorColumn layers r (1 : ℕ))) = (it.faces c r))))
  rows : it.rows = ((512 : ℕ) + layers.leaves)
  width : it.width = (layers.leaves + (1 : ℕ))
  gateOf : ∀ (row : ℕ), it.gateOf row = ((min (row / (256 : ℕ)) (2 : ℕ)))
  exact : ∀ (row : ℕ) (l : ℕ), it.exact row l = (let g : ℕ := (it.gateOf row); let i : ℕ := (row - (g * (256 : ℕ))); (if (l < (layers.gateSize g)) then (Check.short (∑ j ∈ (Finset.range (i + (1 : ℕ))), ((layers.cholesky i j) * (it.rotations.entry g l j)))) else (0 : ℝ)))
  stacked : ∀ (kind : ℕ) (row : ℕ) (l : ℕ), it.stacked kind row l = (let g : ℕ := (it.gateOf row); let i : ℕ := (row - (g * (256 : ℕ))); (if (kind = (0 : ℕ)) then (it.exact row l) else (if (l = layers.leaves) then (0 : ℝ) else (if (kind = (1 : ℕ)) then (layers.cholesky l i) else (it.rotations.entry g l i)))))
  rounded : Rounded.Ok it.rounded (((3 : ℕ) * it.rows) * it.width) (fun (k : ℕ) => (it.stacked ((k / it.width) / it.rows) ((k / it.width) % it.rows) (k % it.width)))
  numbers : ∀ (row : ℕ), it.numbers row = (let first : ℕ := (row * it.width); (fun (l : ℕ) => (it.rounded.numbers.number (first + l))))
  gate : ∀ (g : ℕ), it.gate g = (let first : ℕ := (g * (256 : ℕ)); (Check.Gate.mk (layers.gateSize g) (fun (i : ℕ) => (it.exact (first + i))) (fun (i : ℕ) => (it.numbers (first + i))) (fun (kind : ℕ) (i : ℕ) => (it.numbers (((kind + (1 : ℕ)) * it.rows) + (first + i)))) (Check.shifted it.scale first) (Check.shifted it.envelope (((2 : ℕ) * g) * it.width)) (Check.shifted it.profile first) (Check.shifted it.envelope ((((2 : ℕ) * g) + (1 : ℕ)) * it.width))))
  isBounded : ∀ (matrix : Gate) (i : ℕ) (l : ℕ), it.isBounded matrix i l = (let level : ℕ := (matrix.number i l).level; (((level + (32768 : ℕ)) ≤ ((matrix.scale i) + (matrix.column l))) ∧ ((level + (matrix.profile i)) ≤ ((matrix.peak l) + (32768 : ℕ)))))
  bounded : (∀ g < (3 : ℕ), (∀ i < (layers.gateSize g), (∀ l < it.width, (it.isBounded (it.gate g) i l))))
  scaled : (∀ g < (3 : ℕ), (∀ i < (layers.gateSize g), ((((it.gate g).scale (layers.mirror i (1 : ℕ))) = ((it.gate g).scale i)) ∧ (((it.gate g).scale i) ≤ (32896 : ℕ)))))

/-- The weight of column r is `bondPower (faces r)`. -/
structure Site where
  layers : Layers
  twist : ℕ
  near : Gate
  far : Gate
  faces : ℕ → ℕ
  farFaces : ℕ → ℕ

def siteOf (layers : Layers) (gates : Gates) (twist : ℕ → ℕ) (c : ℕ) :=
  ((Check.Site.mk layers (twist c) (gates.gate c) (gates.gate (2 : ℕ)) (gates.faces c) gates.farFaces))

end
end Check
end

section -- N.Codes
/-! The mirror exchanges the vectors with the codes 2 k and 2 k + 1, which form orbit k.

If the orbit has kind 0, they are two states. Otherwise the second is (-1)^(kind / 2) times the first. The codes of certificate c start at c CODES.
A pair a SLICES + b has four images: (a, b), its mirror image, and their transposes.

Generated from num/codes.py. -/
namespace Check
open scoped Classical
noncomputable section
set_option autoImplicit false
set_option genSizeOf false

scoped notation "ORBITS" => 131072

scoped notation "CODES" => 262144

scoped notation "SLICES" => 524288

scoped notation "WIDTH" => 2048

def stateOf (kind : ℕ → ℕ) (code : ℕ) :=
  ((code - (min (code % (2 : ℕ)) (kind (code / (2 : ℕ))))))

def parityOf (kind : ℕ → ℕ) (code : ℕ) :=
  (((code % (2 : ℕ)) * ((kind (code / (2 : ℕ))) / (2 : ℕ))))

def rowOf (pair : ℕ) (image : ℕ) :=
  ((Check.flip (if ((image % (4 : ℕ)) < (2 : ℕ)) then (pair / (524288 : ℕ)) else (pair % (524288 : ℕ))) image))

/-- Only the first row of each orbit is listed. -/
def isListed (kind : ℕ → ℕ) (pair : ℕ) (image : ℕ) :=
  ((((Check.stateOf kind (Check.rowOf pair image)) % (2 : ℕ)) = (0 : ℕ)))

def imageWord (kind : ℕ → ℕ) (pair : ℕ) (image : ℕ) :=
  (let column : ℕ := (Check.rowOf pair (image + (2 : ℕ))); (((((2 : ℕ) * image) + (((Check.parityOf kind (Check.rowOf pair image)) + (Check.parityOf kind column)) % (2 : ℕ))) * (262144 : ℕ)) + ((Check.stateOf kind column) % (262144 : ℕ))))

structure Image where
  source : ℕ
  half : ℕ
  sign : ℕ
  column : ℕ
  level : ℕ

def imageOf (word : ℕ) :=
  ((Check.Image.mk ((word % (281474976710656 : ℕ)) / (2097152 : ℕ)) ((word / (524288 : ℕ)) % (2 : ℕ)) ((word / (262144 : ℕ)) % (2 : ℕ)) (word % (262144 : ℕ)) (word / (281474976710656 : ℕ))))

end
end Check
end

section -- N.Tensor
/-! Sparse symmetric matrices for both certificates: B(s) for each slice s below the size of the site, and then the corner C.

Each is a sum of images of items. The mirror acts on the slice of an item as well as on its pair.

Generated from num/tensor.py. -/
namespace Check
open scoped Classical
noncomputable section
set_option autoImplicit false
set_option genSizeOf false

/-- The key of an item is its pair times SLICES, plus its slice. -/
structure Stored where
  orbits : ℕ → ℕ
  kind : ℕ → ℕ
  count : ℕ
  key : ℕ → ℕ
  high : ℕ → ℕ
  low : ℕ → ℕ

set_option genInjectivity false in
/-- The listed images of all sources, each once. -/
structure Listing where
  word : ℕ → ℕ
  image : ℕ → ℕ
  isImage : ℕ → Prop

structure Listing.Ok (it : Listing) (kind : ℕ → ℕ) (sources : ℕ) (pair : ℕ → ℕ) (level : ℕ → ℕ) (count : ℕ) (given : ℕ → ℕ) (order : ℕ → ℕ) : Prop where
  word : ∀ (t : ℕ), it.word t = (let image : ℕ := ((given t) % (536870912 : ℕ)); (((level (image / (4 : ℕ))) * (281474976710656 : ℕ)) + (Check.imageWord kind (pair (image / (4 : ℕ))) image)))
  image : ∀ (t : ℕ), it.image t = ((((it.word t) % (281474976710656 : ℕ)) / (524288 : ℕ)))
  isImage : ∀ (t : ℕ), it.isImage t = (let own : ℕ := (it.image t); (((own / (4 : ℕ)) < sources) ∧ ((Check.isListed kind (pair (own / (4 : ℕ))) own) ∧ ((t = (0 : ℕ)) ∨ ((order (it.image (t - (1 : ℕ)))) < (order own))))))
  listed : (∀ t < count, (it.isImage t))
  complete : ((∑ k ∈ (Finset.range ((4 : ℕ) * sources)), (if (Check.isListed kind (pair (k / (4 : ℕ))) k) then (1 : ℕ) else (0 : ℕ))) = count)

set_option genInjectivity false in
/-- An edge is an image of a pair, and an entry is an image of an item. A line is a row of a slice. -/
structure Tensor where
  stored : Stored
  items : Numbers
  pairs : Groups
  fibres : Groups
  isItem : ℕ → Prop
  certificates : Blocks
  fibreOwners : Blocks
  edgeRow : ℕ → ℕ
  edgeCount : ℕ
  edgeImage : ℕ → ℕ
  edges : Listing
  vertices : Blocks
  lineKey : ℕ → ℕ
  entryCount : ℕ
  entryImage : ℕ → ℕ
  entryOrder : ℕ → ℕ
  entries : Listing
  lines : Groups
  orbits : Blocks
  hasCorner : ℕ → Prop
  bySlice : ℕ → ℕ
  slicesEach : ℕ
  sliceKey : ℕ → ℕ
  slices : Blocks
  position : ℕ → ℕ
  find : ℕ → ℕ → ℕ

structure Tensor.Ok (it : Tensor) (layers : Layers) (data : Stored) : Prop where
  stored : it.stored = data
  items : Numbers.Ok it.items data.count data.high data.low (0 : ℕ)
  pairs : Groups.Ok it.pairs data.count (fun (u : ℕ) => ((data.key u) / (524288 : ℕ)))
  fibres : Groups.Ok it.fibres data.count (fun (u : ℕ) => ((data.key u) / (256 : ℕ)))
  isItem : ∀ (key : ℕ), it.isItem key = (let a : ℕ := ((key / (524288 : ℕ)) / (524288 : ℕ)); let b : ℕ := ((key / (524288 : ℕ)) % (524288 : ℕ)); (((a / (262144 : ℕ)) = (b / (262144 : ℕ))) ∧ (((b % (2 : ℕ)) = (0 : ℕ)) ∧ (((max (a % (262144 : ℕ)) (b % (262144 : ℕ))) < ((2 : ℕ) * (data.orbits (b / (262144 : ℕ))))) ∧ ((key % (524288 : ℕ)) ≤ layers.size)))))
  keyed : (∀ u < data.count, (it.isItem (data.key u)))
  small : (∀ c < (2 : ℕ), (((0 : ℕ) < (data.orbits c)) ∧ ((data.orbits c) ≤ (131072 : ℕ))))
  few : (data.count ≤ (134217728 : ℕ))
  certificates : Blocks.Ok it.certificates (2 : ℕ) it.pairs.count (fun (p : ℕ) => (((it.pairs.key p) / (524288 : ℕ)) / (262144 : ℕ)))
  fibreOwners : Blocks.Ok it.fibreOwners (2 : ℕ) it.fibres.count (fun (f : ℕ) => ((((it.fibres.key f) / (2048 : ℕ)) / (524288 : ℕ)) / (262144 : ℕ)))
  edgeRow : ∀ (image : ℕ), it.edgeRow image = (((Check.rowOf (it.pairs.key (image / (4 : ℕ))) image) / (2 : ℕ)))
  edges : Listing.Ok it.edges data.kind it.pairs.count it.pairs.key (fun (p : ℕ) => (0 : ℕ)) it.edgeCount it.edgeImage (fun (image : ℕ) => (((it.edgeRow image) * (4294967296 : ℕ)) + image))
  vertices : Blocks.Ok it.vertices (262144 : ℕ) it.edgeCount (fun (e : ℕ) => (it.edgeRow (it.edges.image e)))
  lineKey : ∀ (image : ℕ), it.lineKey image = (let key : ℕ := (data.key (image / (4 : ℕ))); ((((Check.rowOf (key / (524288 : ℕ)) image) / (2 : ℕ)) * (524288 : ℕ)) + (Check.mirrorSlice layers (key % (524288 : ℕ)) (image % (2 : ℕ)))))
  entries : Listing.Ok it.entries data.kind data.count (fun (u : ℕ) => ((data.key u) / (524288 : ℕ))) (fun (u : ℕ) => (it.items.number u).level) it.entryCount it.entryImage it.entryOrder
  lines : Groups.Ok it.lines it.entryCount (fun (t : ℕ) => (it.lineKey (it.entries.image t)))
  orbits : Blocks.Ok it.orbits (262144 : ℕ) it.lines.count (fun (r : ℕ) => ((it.lines.key r) / (524288 : ℕ)))
  nonempty : ((Check.isProper it.pairs) ∧ (Check.isProper it.lines))
  hasCorner : ∀ (k : ℕ), it.hasCorner k = ((((it.orbits.start k) < (it.orbits.start (k + (1 : ℕ)))) ∧ (((it.lines.key ((it.orbits.start (k + (1 : ℕ))) - (1 : ℕ))) % (524288 : ℕ)) = layers.size)))
  cornered : (∀ c < (2 : ℕ), (∀ k < (data.orbits c), (it.hasCorner ((c * (131072 : ℕ)) + k))))
  slicesEach : it.slicesEach = (layers.size + (1 : ℕ))
  sliceKey : ∀ (r : ℕ), it.sliceKey r = ((((((it.lines.key r) / (524288 : ℕ)) / (131072 : ℕ)) * it.slicesEach) + ((it.lines.key r) % (524288 : ℕ))))
  slices : Blocks.Ok it.slices ((2 : ℕ) * it.slicesEach) it.lines.count (fun (t : ℕ) => (it.sliceKey (it.bySlice t)))
  permuted : (∀ t < it.lines.count, (((it.bySlice t) < it.lines.count) ∧ ((it.position (it.bySlice t)) = t)))
  aligned : ((it.slices.start it.slicesEach) = (it.orbits.start (131072 : ℕ)))
  found : (∀ r < it.lines.count, ((it.find ((it.lines.key r) / (524288 : ℕ)) ((it.lines.key r) % (524288 : ℕ))) = r))

/-- One certificate, whose orbits, lines, pairs and items are numbered from 0. The positions of the lines are sorted by slice. -/
structure View where
  orbits : ℕ
  kind : ℕ → ℕ
  items : ℕ
  key : ℕ → ℕ
  item : ℕ → Coefficient
  pairs : ℕ
  firstItem : ℕ → ℕ
  firstEdge : ℕ → ℕ
  edge : ℕ → Image
  lines : ℕ
  firstLine : ℕ → ℕ
  orbit : ℕ → ℕ
  slice : ℕ → ℕ
  firstEntry : ℕ → ℕ
  entry : ℕ → Image
  firstPosition : ℕ → ℕ
  bySlice : ℕ → ℕ
  position : ℕ → ℕ
  find : ℕ → ℕ → ℕ

def viewOf (tensor : Tensor) (c : ℕ) :=
  (let orbit : ℕ := (c * (131072 : ℕ)); let line : ℕ := (if (c = (0 : ℕ)) then (0 : ℕ) else (tensor.orbits.start orbit)); let lines : ℕ := ((tensor.orbits.start (orbit + (131072 : ℕ))) - line); let pair : ℕ := (if (c = (0 : ℕ)) then (0 : ℕ) else (tensor.certificates.start c)); let item : ℕ := (if (c = (0 : ℕ)) then (0 : ℕ) else (tensor.pairs.start pair)); let renumbered : ℕ → Image → Image := fun (first : ℕ) (image : Image) => ((Check.Image.mk (image.source - first) image.half image.sign image.column image.level)); (Check.View.mk (tensor.stored.orbits c) (Check.shifted tensor.stored.kind orbit) ((tensor.pairs.start (tensor.certificates.start (c + (1 : ℕ)))) - item) (Check.shifted tensor.stored.key item) (fun (u : ℕ) => (tensor.items.number (item + u))) ((tensor.certificates.start (c + (1 : ℕ))) - pair) (fun (p : ℕ) => ((tensor.pairs.start (pair + p)) - item)) (Check.shifted tensor.vertices.start orbit) (fun (e : ℕ) => (renumbered pair (Check.imageOf (tensor.edges.word e)))) lines (fun (k : ℕ) => ((tensor.orbits.start (orbit + k)) - line)) (fun (r : ℕ) => (((tensor.lines.key (line + r)) / (524288 : ℕ)) % (131072 : ℕ))) (fun (r : ℕ) => ((tensor.lines.key (line + r)) % (524288 : ℕ))) (Check.shifted tensor.lines.start line) (fun (t : ℕ) => (renumbered item (Check.imageOf (tensor.entries.word t)))) (fun (s : ℕ) => ((tensor.slices.start ((c * tensor.slicesEach) + s)) - line)) (fun (t : ℕ) => ((tensor.bySlice (line + t)) - line)) (fun (r : ℕ) => ((tensor.position (line + r)) - line)) (fun (k : ℕ) (s : ℕ) => (min ((tensor.find (orbit + k) s) - line) (lines - (1 : ℕ))))))

/-- One more than the line of orbit k and slice s, or 0 if there is none. -/
def lineOf (view : View) (k : ℕ) (s : ℕ) :=
  (let line : ℕ := (view.find k s); (if (((view.slice line) = s) ∧ ((view.orbit line) = k)) then (line + (1 : ℕ)) else (0 : ℕ)))

def cornerLine (view : View) (k : ℕ) :=
  (((view.firstLine (k + (1 : ℕ))) - (1 : ℕ)))

def cornerEntries (view : View) (k : ℕ) :=
  ((Check.spanOf view.firstEntry (Check.cornerLine view k)))

def coefficientOf (view : View) (entry : Image) :=
  ((Check.Coefficient.mk (view.item entry.source).value entry.sign entry.level (0 : ℕ)))

def valueOf (view : View) (entry : Image) :=
  (((Check.realOf (view.item entry.source).value) * ((1 : ℝ) - (Nat.cast ((2 : ℕ) * entry.sign) : ℝ))))

def lineTotal (view : View) (r : ℕ) (level : ℕ → ℕ → ℕ) :=
  (let term : Image → ℕ := fun (entry : Image) => ((level entry.level (entry.column / (2 : ℕ)))); (Check.total (2 : ℕ) (Check.members view.firstEntry r) (fun (t : ℕ) => (term (view.entry t)))))

def columnSum (view : View) (entries : Span) (column : ℕ) :=
  ((∑ t ∈ (Check.indices entries), (if ((view.entry t).column = column) then (Check.valueOf view (view.entry t)) else (0 : ℝ))))

end
end Check
end

section -- N.Corner
/-! Bounds on the inverse of the corner C, which is diagonally dominant.

Generated from num/corner.py. -/
namespace Check
open scoped Classical
noncomputable section
set_option autoImplicit false
set_option genSizeOf false

scoped notation "SWEEPS" => 10

scoped notation "TRACE_BITS" => 51

scoped notation "SMOOTH" => 5904138240

set_option genInjectivity false in
structure Corner where
  orbits : ℕ
  diagonal : ℕ → ℕ → ℝ
  inverse : ℕ → ℕ → ℝ
  inverseLevel : ℕ → ℕ → ℕ

structure Corner.Ok (it : Corner) (views : ℕ → View) : Prop where
  orbits : it.orbits = (max (views (0 : ℕ)).orbits (views (1 : ℕ)).orbits)
  diagonal : ∀ (c : ℕ) (k : ℕ), it.diagonal c k = (let view : View := (views c); (if (k < view.orbits) then (Check.columnSum view (Check.cornerEntries view k) ((2 : ℕ) * k)) else (1 : ℝ)))
  positive : (∀ c < (2 : ℕ), (∀ k < it.orbits, ((0 : ℝ) < (it.diagonal c k))))
  inverse : ∀ (c : ℕ) (k : ℕ), it.inverse c k = ((Check.short ((1 : ℝ) / (it.diagonal c k))))

def offDiagonal (view : View) (k : ℕ) (level : ℕ → ℕ) (t : ℕ) :=
  (let entry : Image := (view.entry t); (if (entry.column = ((2 : ℕ) * k)) then (0 : ℕ) else (entry.level + (level (entry.column / (2 : ℕ))))))

set_option genInjectivity false in
/-- If |C z| is at most `factor c m` times the `level` of the step before, then |z| is at most `bound c m`, which is below `level c m`. -/
structure Inverses where
  level : ℕ → ℕ → ℕ → ℕ
  spill : ℕ → ℕ → ℕ → ℕ
  bound : ℕ → ℕ → ℕ → ℝ

structure Inverses.Ok (it : Inverses) (count : ℕ) (views : ℕ → View) (corner : Corner) (steps : ℕ) (factor : ℕ → ℕ → ℕ → ℕ) : Prop where
  spill : ∀ (c : ℕ) (m : ℕ) (k : ℕ), it.spill c m k = (let view : View := (views c); (Check.totalBelow (((it.level c m k) + (65536 : ℕ)) - (corner.inverseLevel c k)) (Check.indices (Check.cornerEntries view k)) (Check.offDiagonal view k (it.level c m))))
  bound : ∀ (c : ℕ) (m : ℕ) (k : ℕ), it.bound c m k = ((((Check.realLevel (((factor c m k) + (if (m = (0 : ℕ)) then (32768 : ℕ) else (it.level c (m - (1 : ℕ)) k))) - (32768 : ℕ))) + (Check.realLevel ((it.spill c m k) - (32768 : ℕ)))) * (corner.inverse c k)))
  dominant : (∀ c < count, (∀ k < (views c).orbits, (∀ m < steps, (((it.bound c m k) ≤ (Check.lowLevel (it.level c m k))) ∧ ((it.level c m k) < (65536 : ℕ))))))

/-- Δ₀ is about C⁻¹ + target C⁻². Each metric dominates C⁻¹ + cross C⁻² + defect C⁻² Δ₀⁻¹ C⁻². -/
structure Inflation where
  target : ℝ
  cross : ℕ → ℝ
  defect : ℕ → ℝ

set_option genInjectivity false in
/-- Diagonal matrices Δ₀ = (divisor / 2^17)² and Δ₁, which is slightly below the square of `level`. -/
structure Metric where
  corner : Corner
  target : ℕ → ℕ → ℕ
  root : ℕ → ℕ → ℕ
  inverses : Inverses
  needed : ℕ → ℕ → ℕ → ℝ
  divisor : ℕ → ℕ → ℕ
  level : ℕ → ℕ
  weights : ℕ → ℕ
  weight : ℕ → ℕ → ℕ
  isHeavy : ℕ → ℕ → Prop
  isLarge : ℕ → ℕ → Prop
  floor : ℕ → ℕ → ℝ

structure Metric.Ok (it : Metric) (views : ℕ → View) (inflation : ℕ → Inflation) : Prop where
  corner : Corner.Ok it.corner views
  inverses : Inverses.Ok it.inverses (2 : ℕ) views it.corner (4 : ℕ) (fun (c : ℕ) (m : ℕ) (k : ℕ) => (if (m = (0 : ℕ)) then (it.root c k) else (if (m = (2 : ℕ)) then ((65536 : ℕ) - (it.target c k)) else (32768 : ℕ))))
  needed : ∀ (c : ℕ) (test : ℕ) (k : ℕ), it.needed c test k = (let bound : ℕ → ℕ → ℝ := (it.inverses.bound c); ((((bound (0 : ℕ) k) + (((inflation c).cross test) * (bound (1 : ℕ) k))) + (((inflation c).defect test) * (bound (3 : ℕ) k))) * (Check.realLevel ((65536 : ℕ) - (it.root c k)))))
  weight : ∀ (c : ℕ), it.weight c = ((Check.shifted it.weights (c * it.corner.orbits)))
  isHeavy : ∀ (c : ℕ) (k : ℕ), it.isHeavy c k = ((((Nat.cast (it.divisor c k) : ℝ) ≤ ((Check.lowLevel (it.weight c k)) * (Nat.cast (131072 : ℕ) : ℝ))) ∧ (((it.corner.diagonal c k) * (Nat.cast (2251799813685248 : ℕ) : ℝ)) ≤ ((Check.lowLevel (it.weight c k)) ^ (2 : ℕ)))))
  isLarge : ∀ (c : ℕ) (k : ℕ), it.isLarge c k = ((((max (it.needed c (0 : ℕ) k) (Check.realLevel (it.target c k))) * (Nat.cast (17179869184 : ℕ) : ℝ)) ≤ ((Nat.cast (it.divisor c k) : ℝ) ^ (2 : ℕ))))
  first : (∀ c < (2 : ℕ), (∀ k < (views c).orbits, ((it.isLarge c k) ∧ (it.isHeavy c k))))
  second : (∀ k < (views (0 : ℕ)).orbits, (((it.needed (0 : ℕ) (1 : ℕ) k) ≤ (Check.lowLevel ((((2 : ℕ) * (it.level k)) - (32768 : ℕ)) - (1 : ℕ)))) ∧ (((32640 : ℕ) < (it.level k)) ∧ ((it.level k) < (65536 : ℕ)))))
  floor : ∀ (c : ℕ) (k : ℕ), it.floor c k = (((it.corner.diagonal c k) - (Check.realLevel ((it.inverses.spill c (0 : ℕ) k) - (it.inverses.level c (0 : ℕ) k)))))

end
end Check
end

section -- N.Kronecker
/-! Upper bounds on products of nonnegative matrices, whose entries are multiples of 1 / SCALE.

Generated from num/kronecker.py. -/
namespace Check
open scoped Classical
noncomputable section
set_option autoImplicit false
set_option genSizeOf false

scoped notation "SCALE" => 1073741824

def sizeAbove (c : Coefficient) :=
  ((((Check.magnitude c.value).high / (131072 : ℕ)) + (2 : ℕ)))

def dotAbove (n : ℕ) (x : ℕ → ℕ) (y : ℕ → ℕ) :=
  ((((∑ k ∈ (Finset.range n), ((x k) * (y k))) / (1073741824 : ℕ)) + (1 : ℕ)))

set_option genInjectivity false in
/-- Entry (c rows + i) columns + j is above the sum of `left c i l * right c j h * x c l h`. -/
structure Kronecker where
  half : ℕ → ℕ
  entry : ℕ → ℕ

structure Kronecker.Ok (it : Kronecker) (count : ℕ) (rows : ℕ) (columns : ℕ) (left : ℕ → ℕ → ℕ → ℕ) (right : ℕ → ℕ → ℕ → ℕ) (x : ℕ → ℕ → ℕ → ℕ) : Prop where
  half : ∀ (t : ℕ), it.half t = (let c : ℕ := ((t / rows) / columns); (Check.dotAbove columns (right c ((t / rows) % columns)) (x c (t % rows))))
  entry : ∀ (t : ℕ), it.entry t = (let c : ℕ := ((t / columns) / rows); (Check.dotAbove rows (left c ((t / columns) % rows)) (Check.shifted it.half (((c * columns) + (t % columns)) * rows))))

end
end Check
end

section -- N.Gap
/-! The gaps of the transfer matrices of the strips of width 0 and 2, by Schur's test.

With a diagonal matrix d below C, each ± B(s) is below d times a template, which depends only on the kind of a state.
Class j > 0 of the columns is one special column, and class 0 has all the others. Numbers are rounded up to multiples of 1 / SCALE.

Generated from num/gap.py. -/
namespace Check
open scoped Classical
noncomputable section
set_option autoImplicit false
set_option genSizeOf false

structure Lumping where
  kinds : ℕ
  classes : ℕ
  balance : ℕ → ℕ
  kind : ℕ → ℕ
  special : ℕ → ℕ
  test : ℕ → ℕ

set_option genInjectivity false in
structure Bonds where
  above : ℕ → ℕ

structure Bonds.Ok (it : Bonds) : Prop where
  bounded : (∀ k < (19 : ℕ), (((Check.bondPower k) * (Nat.cast (1073741824 : ℕ) : ℝ)) ≤ (Nat.cast (it.above k) : ℝ)))

set_option genInjectivity false in
structure Templates where
  kind : ℕ → ℕ
  inverse : ℕ → ℕ
  balance : ℕ → ℕ
  line : ℕ → ℕ
  entry : ℕ → ℕ
  isCovered : ℕ → ℕ → Prop
  mass : ℕ

structure Templates.Ok (it : Templates) (q : Site) (view : View) (floor : ℕ → ℝ) (lumping : Lumping) : Prop where
  kind : ∀ (code : ℕ), it.kind code = ((if (code < (2 : ℕ)) then (0 : ℕ) else ((lumping.kind code) + (1 : ℕ))))
  balanced : (∀ k < view.orbits, ((1 : ℝ) ≤ ((Check.lowLevel (it.inverse k)) * (floor k))))
  classified : (∀ code < ((2 : ℕ) * view.orbits), ((it.kind code) < lumping.kinds))
  even : ((view.kind (0 : ℕ)) = (1 : ℕ))
  line : ∀ (r : ℕ), it.line r = (let side : ℕ := (min (view.slice r) (1 : ℕ)); let shift : ℕ := (((134912 : ℕ) + (it.inverse (view.orbit r))) - (it.balance (((2 : ℕ) * (view.orbit r)) + side))); let term : Image → ℕ := fun (entry : Image) => ((Check.antilog ((entry.level + (it.balance (((entry.column / (2 : ℕ)) * (2 : ℕ)) + side))) + shift))); (if ((view.slice r) < q.layers.size) then (∑ t ∈ (Check.members view.firstEntry r), (term (view.entry t))) else (0 : ℕ)))
  isCovered : ∀ (r : ℕ) (half : ℕ), it.isCovered r half = (((q.layers.size ≤ (view.slice r)) ∨ ((it.line r) ≤ (it.entry (((it.kind (((2 : ℕ) * (view.orbit r)) + half)) * q.layers.size) + (Check.mirrorSlice q.layers (view.slice r) half))))))
  covered : (∀ t < ((2 : ℕ) * view.lines), (it.isCovered (t / (2 : ℕ)) (t % (2 : ℕ))))
  mass : it.mass = ((2 : ℕ) * (∑ r ∈ (Finset.range view.lines), ((((it.line r) * (it.line r)) / (1073741824 : ℕ)) + (1 : ℕ))))

set_option genInjectivity false in
/-- Half the first entries of the slices. Those of G are nearly as large as for a boundary of plus spins. -/
structure Vacuum where
  entry : ℕ → ℝ
  rounded : Rounded
  gateDot : Gate → ℕ → (ℕ → Coefficient) → ℕ → Dot
  near : Dots
  far : Dots

structure Vacuum.Ok (it : Vacuum) (q : Site) (view : View) (corner : ℝ) : Prop where
  entry : ∀ (s : ℕ), it.entry s = (let found : ℕ := (Check.lineOf view (0 : ℕ) s); (if (found = (0 : ℕ)) then (0 : ℝ) else ((Check.columnSum view (Check.spanOf view.firstEntry (found - (1 : ℕ))) (0 : ℕ)) * (Check.dyadic (511 : ℕ)))))
  rounded : Rounded.Ok it.rounded q.layers.size it.entry
  gateDot : ∀ (gate : Gate) (i : ℕ) (number : ℕ → Coefficient) (first : ℕ), it.gateDot gate i number first = ((Check.Dot.mk (Finset.range gate.size) (gate.number i) (fun (l : ℕ) => (number (first + l)))))
  near : Dots.Ok it.near q.layers.size (fun (t : ℕ) => (it.gateDot q.near (t / q.layers.leaves) it.rounded.numbers.number ((t % q.layers.leaves) * (256 : ℕ)))) (13 : ℕ)
  far : Dots.Ok it.far q.layers.size (fun (r : ℕ) => (it.gateDot q.far (r % q.layers.leaves) it.near.numbers.number ((r / q.layers.leaves) * q.layers.leaves))) (24 : ℕ)
  aligned : (∀ r < q.layers.size, (((((0.4955 : ℝ) * (Check.bondPower (Check.distance r (0 : ℕ)))) * corner) + (Check.dyadic (441 : ℕ))) ≤ (Check.realOf (it.far.numbers.number r).value)))

set_option genInjectivity false in
/-- The transfer matrix between classes for one column, next to a state of each kind. -/
structure Lumped where
  powers : Bonds
  sizes : ℕ → ℕ
  fields : Kronecker
  plain : ℕ → ℕ
  weight : ℕ → ℕ → ℕ
  classOf : ℕ → ℕ
  ordinary : ℕ → ℕ
  bond : ℕ → ℕ
  bonds : ℕ → ℕ → ℕ → ℕ
  spread : Kronecker
  rest : ℕ → ℕ
  coupling : ℕ → ℕ
  entry : ℕ → ℕ → ℕ → ℕ

structure Lumped.Ok (it : Lumped) (q : Site) (lumping : Lumping) (templates : Templates) : Prop where
  powers : Bonds.Ok it.powers
  sizes : ∀ (t : ℕ), it.sizes t = (let i : ℕ := (t / q.layers.leaves); let l : ℕ := (t % q.layers.leaves); (if (i < (256 : ℕ)) then (Check.sizeAbove (q.near.number i l)) else (Check.sizeAbove (q.far.number (i - (256 : ℕ)) l))))
  fields : Kronecker.Ok it.fields lumping.kinds (256 : ℕ) q.layers.leaves (fun (c : ℕ) (i : ℕ) => (Check.shifted it.sizes (i * q.layers.leaves))) (fun (c : ℕ) (j : ℕ) => (Check.shifted it.sizes (((256 : ℕ) + j) * q.layers.leaves))) (fun (c : ℕ) (l : ℕ) (h : ℕ) => (templates.entry ((c * q.layers.size) + ((h * (256 : ℕ)) + l))))
  plain : ∀ (r : ℕ), it.plain r = ((it.powers.above (min (q.faces r) (18 : ℕ))))
  weight : ∀ (c : ℕ) (r : ℕ), it.weight c r = (((((it.plain r) * (it.fields.entry ((c * q.layers.size) + r))) / (1073741824 : ℕ)) + (1 : ℕ)))
  classified : (∀ r < q.layers.size, (((it.classOf r) < lumping.classes) ∧ (((it.classOf r) = (0 : ℕ)) ∨ ((lumping.special (it.classOf r)) = r))))
  ordinary : ∀ (t : ℕ), it.ordinary t = (let c : ℕ := (t / q.layers.size); let r : ℕ := (t % q.layers.size); (if (c = lumping.kinds) then (it.plain r) else (if ((it.classOf r) = (0 : ℕ)) then (it.weight c r) else (0 : ℕ))))
  bond : ∀ (t : ℕ), it.bond t = ((it.powers.above (Check.distance (t / q.layers.leaves) (t % q.layers.leaves))))
  bonds : ∀ (c : ℕ) (i : ℕ), it.bonds c i = ((Check.shifted it.bond (i * q.layers.leaves)))
  spread : Kronecker.Ok it.spread (lumping.kinds + (1 : ℕ)) (256 : ℕ) q.layers.leaves it.bonds it.bonds (fun (c : ℕ) (i : ℕ) => (Check.shifted it.ordinary ((c * q.layers.size) + (i * q.layers.leaves))))
  contracts : (∀ r < q.layers.size, (((5 : ℕ) * (it.spread.entry ((lumping.kinds * q.layers.size) + r))) ≤ (17179869184 : ℕ)))
  covered : (∀ t < (lumping.kinds * q.layers.size), ((it.spread.entry t) ≤ (it.rest (((t / q.layers.size) * lumping.classes) + (it.classOf (t % q.layers.size))))))
  coupling : ∀ (t : ℕ), it.coupling t = (let i : ℕ := (t / lumping.classes); let j : ℕ := (t % lumping.classes); (it.powers.above (if (i = j) then (0 : ℕ) else (if ((i = (0 : ℕ)) ∨ (j = (0 : ℕ))) then (1 : ℕ) else (Check.distance (lumping.special i) (lumping.special j))))))
  entry : ∀ (c : ℕ) (i : ℕ) (j : ℕ), it.entry c i j = ((if (j = (0 : ℕ)) then (it.rest ((c * lumping.classes) + i)) else ((((it.coupling ((i * lumping.classes) + j)) * (it.weight c (lumping.special j))) / (1073741824 : ℕ)) + (1 : ℕ))))

set_option genInjectivity false in
/-- Pair p has the kinds p / kinds and p % kinds. Its term for the columns of plus spins is left out if p is 0. -/
structure Gap where
  templates : Templates
  vacuum : Vacuum
  lumped : Lumped
  pairs : ℕ
  top : ℝ
  factor : ℝ
  isNarrow : ℕ → Prop
  test : ℕ → ℕ
  coupled : ℕ → ℕ → ℕ → ℕ
  image : Kronecker
  isWide : ℕ → Prop
  result : ℕ

structure Gap.Ok (it : Gap) (q : Site) (view : View) (corner : ℝ) (floor : ℕ → ℝ) (lumping : Lumping) (narrow : ℝ) (wide : ℝ) (mass : ℝ) : Prop where
  templates : Templates.Ok it.templates q view floor lumping
  vacuum : Vacuum.Ok it.vacuum q view corner
  lumped : Lumped.Ok it.lumped q lumping it.templates
  pairs : it.pairs = (lumping.kinds * lumping.kinds)
  top : it.top = (((2 : ℝ) * (it.vacuum.entry (0 : ℕ))) / (floor (0 : ℕ)))
  factor : it.factor = ((q.near.exact (0 : ℕ) (0 : ℕ)) * (q.far.exact (0 : ℕ) (0 : ℕ)))
  positive : (((0.75 : ℝ) ≤ it.top) ∧ (((0 : ℝ) ≤ it.factor) ∧ (((Nat.cast (it.lumped.weight (0 : ℕ) (0 : ℕ)) : ℝ) ≤ ((((1.4 : ℝ) * it.factor) * it.top) * (Nat.cast (1073741824 : ℕ) : ℝ))) ∧ ((it.lumped.classOf (0 : ℕ)) = (1 : ℕ)))))
  signs : (((0 : ℝ) ≤ narrow) ∧ ((0 : ℝ) < wide))
  light : ((Nat.cast it.templates.mass : ℝ) ≤ (mass * (Nat.cast (1073741824 : ℕ) : ℝ)))
  isNarrow : ∀ (p : ℕ), it.isNarrow p = (let overlap : ℕ := (Check.dotAbove q.layers.size (Check.shifted it.templates.entry ((p / lumping.kinds) * q.layers.size)) (Check.shifted it.templates.entry ((p % lumping.kinds) * q.layers.size))); ((Nat.cast overlap : ℝ) ≤ ((narrow + (Nat.cast (if (p = (0 : ℕ)) then (1 : ℕ) else (0 : ℕ)) : ℝ)) * (Nat.cast (1073741824 : ℕ) : ℝ))))
  narrowGap : (∀ p < it.pairs, (it.isNarrow p))
  coupled : ∀ (p : ℕ) (i : ℕ) (j : ℕ), it.coupled p i j = (let product : ℕ := ((it.lumped.coupling ((i * lumping.classes) + j)) * (it.test ((((p * lumping.classes) + i) * lumping.classes) + j))); (if ((p = (0 : ℕ)) ∧ ((i = (1 : ℕ)) ∧ (j = (1 : ℕ)))) then (0 : ℕ) else ((product / (1073741824 : ℕ)) + (1 : ℕ))))
  image : Kronecker.Ok it.image it.pairs lumping.classes lumping.classes (fun (p : ℕ) => (it.lumped.entry (p / lumping.kinds))) (fun (p : ℕ) => (it.lumped.entry (p % lumping.kinds))) it.coupled
  isWide : ∀ (t : ℕ), it.isWide t = (((Nat.cast (it.image.entry t) : ℝ) < (wide * (Nat.cast (it.test t) : ℝ))))
  wideGap : (∀ t < ((it.pairs * lumping.classes) * lumping.classes), (it.isWide t))
  result : it.result = (0 : ℕ)

end
end Check
end

section -- N.Modular
/-! Tests identities between integer polynomials at a random point, modulo a random prime.

The basis is that of the polynomials with Cₙ(2 cos θ) = 2 cos(n θ). A claim has the digits of each coefficient in base 2^32, plus 2^31.

Generated from num/modular.py. -/
namespace Check
open scoped Classical
noncomputable section
set_option autoImplicit false
set_option genSizeOf false

scoped notation "CANDIDATES" => 150

scoped notation "DEGREE" => 32768

scoped notation "CLAIM_DIGITS" => 36

/-- `wrap` is congruent to 2^48. -/
structure Modulus where
  p : ℕ
  wrap : ℕ

def folded (m : Modulus) (x : ℕ) :=
  (((x % (281474976710656 : ℕ)) + ((x / (281474976710656 : ℕ)) * (m.wrap % (4294967296 : ℕ)))))

def modularDot (m : Modulus) (terms : Finset ℕ) (x : ℕ → ℕ) (y : ℕ → ℕ) :=
  ((∑ t ∈ terms, (Check.folded m ((x t) * (y t)))))

/-- A term is 2^32 times its index, plus its coefficient. -/
def packedDot (m : Modulus) (terms : Finset ℕ) (packed : ℕ → ℕ) (x : ℕ → ℕ) :=
  (let term : ℕ → ℕ := fun (word : ℕ) => ((Check.folded m ((word % (4294967296 : ℕ)) * (x (word / (4294967296 : ℕ)))))); ((∑ t ∈ terms, (term (packed t))) % m.p))

/-- The residue of 2^95 times a Wide. -/
def residueOf (p : ℕ) (wrap : ℕ) (high : ℕ) (low : ℕ) :=
  (((((((high + (p - ((140737488355328 : ℕ) % p))) % p) * wrap) % p) + low) % p))

def candidateOf (d : Chance.Draw) (i : ℕ) :=
  (((2147483649 : ℕ) + ((2 : ℕ) * (Chance.randint d i (1073741824 : ℕ)))))

def smallDivisors (n : ℕ) :=
  ((∑ k ∈ (Finset.Ico (2 : ℕ) (65536 : ℕ)), (if ((n % k) = (0 : ℕ)) then (1 : ℕ) else (0 : ℕ))))

structure Point where
  modulus : Modulus
  basis : ℕ → ℕ
  powers : ℕ → ℕ

set_option genInjectivity false in
/-- Two independent points. -/
structure Points where
  choice : ℕ → ℕ
  p : ℕ → ℕ
  wrap : ℕ → ℕ
  basis : ℕ → ℕ → ℕ
  powers : ℕ → ℕ → ℕ
  point : ℕ → Point

structure Points.Ok (it : Points) (d : Chance.Draw) : Prop where
  p : ∀ (j : ℕ), it.p j = ((Check.candidateOf (Chance.part d j) (it.choice j)))
  first : (∀ j < (2 : ℕ), (((it.choice j) < (150 : ℕ)) ∧ (((Check.smallDivisors (it.p j)) = (0 : ℕ)) ∧ (∀ i < (it.choice j), ((Check.smallDivisors (Check.candidateOf (Chance.part d j) i)) ≠ (0 : ℕ))))))
  wrap : ∀ (j : ℕ), it.wrap j = (((281474976710656 : ℕ) % (it.p j)))
  basis : ∀ (j : ℕ) (n : ℕ), it.basis j n = (let y : ℕ := (Chance.randint (Chance.part d j) (150 : ℕ) (2147483648 : ℕ)); (if (n = (0 : ℕ)) then (2 : ℕ) else (if (n = (1 : ℕ)) then y else (((y * (it.basis j (n - (1 : ℕ)))) + ((it.p j) - ((it.basis j (n - (2 : ℕ))) % (it.p j)))) % (it.p j)))))
  powers : ∀ (j : ℕ) (n : ℕ), it.powers j n = ((if (n = (0 : ℕ)) then (1 : ℕ) else (((2 : ℕ) * (it.powers j (n - (1 : ℕ)))) % (it.p j))))
  point : ∀ (j : ℕ), it.point j = ((Check.Point.mk (Check.Modulus.mk (it.p j) (it.wrap j)) (it.basis j) (it.powers j)))

def claimedResidue (point : Point) (claim : ℕ → ℕ → ℕ) :=
  (let p : ℕ := point.modulus.p; let residue : ℕ → ℕ := fun (n : ℕ) => (((Check.modularDot point.modulus (Finset.range (36 : ℕ)) (fun (k : ℕ) => ((((claim n k) % (4294967296 : ℕ)) + (p - (2147483648 : ℕ))) % p)) (fun (k : ℕ) => (point.powers ((32 : ℕ) * k)))) % p)); ((Check.modularDot point.modulus (Finset.range (32768 : ℕ)) residue point.basis) % p))

def claimed (claim : ℕ → ℕ → ℕ) (n : ℕ) :=
  ((∑ k ∈ (Finset.range (36 : ℕ)), (((Nat.cast ((claim n k) % (4294967296 : ℕ)) : ℝ) - (Nat.cast (2147483648 : ℕ) : ℝ)) * ((2 : ℝ) ^ ((32 : ℕ) * k)))))

end
end Check
end

section -- N.Sieve
/-! Words for a `Select` that keeps the candidates whose level reaches a limit. Their high bits sum the others.

Generated from num/sieve.py. -/
namespace Check
open scoped Classical
noncomputable section
set_option autoImplicit false
set_option genSizeOf false

scoped notation "CHUNK" => 44

scoped notation "FINEST" => 1792

def loss (gap : ℕ) :=
  (((Check.powerAbove ((1792 : ℕ) - gap)) * (17592186044416 : ℕ)))

def sieve (limit : ℕ) (level : ℕ → ℕ) (first : ℕ) (last : ℕ) :=
  (let part : ℕ → ℕ → ℕ := fun (j : ℕ) (own : ℕ) => ((if (own < limit) then (Check.loss (min (limit - own) (1792 : ℕ))) else (Check.power j))); (∑ j ∈ (Finset.range (last - first)), (part j (level (first + j)))))

def droppedBy (kept : Select) (limit : ℕ) (chunks : Finset ℕ) :=
  ((((Check.levelOfSum (∑ c ∈ chunks, ((kept.bits.word c) / (17592186044416 : ℕ))) (196608 : ℕ)) + limit) - (1792 : ℕ)))

set_option genInjectivity false in
structure Prune where
  kept : Select
  lost : ℕ

structure Prune.Ok (it : Prune) (rows : ℕ) (candidates : ℕ → Span) (mass : ℕ → ℕ → ℕ) (limit : ℕ) : Prop where
  kept : Select.Ok it.kept rows candidates (44 : ℕ) (fun (r : ℕ) => (Check.sieve limit (mass r)))
  lost : it.lost = (Check.droppedBy it.kept limit (Finset.range it.kept.chunks.count))

/-- If the masses have this many factors besides the first. -/
def lostBy (prune : Prune) (factors : ℕ) :=
  ((Check.realLevel (prune.lost - (factors * (32768 : ℕ)))))

end
end Check
end

section -- N.Quadratic
/-! Verifies Tr(C (2 E₀ + C³)), and a bound on the norm of D E₀ D, where E₀ = Σ B C B - C³.

Lane 2 j + p is a vector of parity p, in which the orbit k = n lanes + j has the polynomial of degree n + 1. Each claim is a sum over the lanes.
The claims leave out the entries of the middle factor C that hardly matter in a slice.

Generated from num/quadratic.py. -/
namespace Check
open scoped Classical
noncomputable section
set_option autoImplicit false
set_option genSizeOf false

scoped notation "COMMON" => 2377320061112156160

/-- The `weight` of an orbit is above D, and above the square root of 2^TRACE_BITS C. With these, the dropped entries of E₀ add up to less than the `loss`. -/
structure Scales where
  divisor : ℕ → ℕ
  weight : ℕ → ℕ
  lanes : ℕ
  cutoff : ℕ
  loss : ℝ

set_option genInjectivity false in
/-- Finds the position of a line from its key, which is its slice times the stride, plus its orbit. -/
structure Locator where
  groups : ℕ
  orbit : ℕ → ℕ
  base : ℕ → ℕ
  key : ℕ → ℕ → ℕ
  presence : ℕ → ℕ
  guess : ℕ → ℕ

structure Locator.Ok (it : Locator) (layers : Layers) (view : View) : Prop where
  groups : it.groups = ((view.orbits / (32 : ℕ)) + (1 : ℕ))
  orbit : ∀ (t : ℕ), it.orbit t = ((view.orbit (view.bySlice t)))
  base : ∀ (k : ℕ), it.base k = (((Check.mirrorSlice layers (view.slice (view.bySlice (k / (2 : ℕ)))) (k % (2 : ℕ))) * ((32 : ℕ) * it.groups)))
  key : ∀ (t : ℕ), it.key t = (let own : ℕ := (it.base ((2 : ℕ) * t)); let image : ℕ := (it.base (((2 : ℕ) * t) + (1 : ℕ))); (fun (code : ℕ) => ((if ((code % (2 : ℕ)) = (0 : ℕ)) then own else image) + (code / (2 : ℕ)))))

set_option genInjectivity false in
/-- Row t has the positions in the same slice that B links to position t, and row lines + t has those that C links to it. -/
structure Links where
  lines : Locator
  norm : ℕ → ℕ
  normAt : ℕ → ℕ
  isFound : ℕ → ℕ → Prop
  candidates : ℕ → Span
  limit : ℕ
  mass : ℕ → ℕ → ℕ
  large : Prune
  link : ℕ → ℕ
  start : ℕ → ℕ

structure Links.Ok (it : Links) (layers : Layers) (view : View) (scales : Scales) : Prop where
  lines : Locator.Ok it.lines layers view
  norm : ∀ (t : ℕ), it.norm t = (((Check.lineTotal view (view.bySlice t) (fun (level : ℕ) (k : ℕ) => (level + (scales.weight k)))) - (32768 : ℕ)))
  normAt : ∀ (wanted : ℕ), it.normAt wanted = ((if ((it.lines.presence wanted) = (0 : ℕ)) then (0 : ℕ) else (it.norm (it.lines.guess wanted))))
  isFound : ∀ (t : ℕ) (half : ℕ), it.isFound t half = (((it.normAt (it.lines.key t (((2 : ℕ) * (it.lines.orbit t)) + (min half (view.kind (it.lines.orbit t)))))) = (it.norm t)))
  found : (∀ k < ((2 : ℕ) * view.lines), (it.isFound (k / (2 : ℕ)) (k % (2 : ℕ))))
  candidates : ∀ (row : ℕ), it.candidates row = ((Check.spanOf view.firstEntry (if (row < view.lines) then (view.bySlice row) else (Check.cornerLine view (it.lines.orbit (row - view.lines))))))
  limit : it.limit = (scales.cutoff + (65536 : ℕ))
  mass : ∀ (row : ℕ), it.mass row = (let key : ℕ → ℕ := (it.lines.key (row % view.lines)); let own : ℕ := (if (row < view.lines) then it.limit else (it.norm (row - view.lines))); let of : Image → ℕ := fun (entry : Image) => (((entry.level + (it.normAt (key entry.column))) + own)); (fun (e : ℕ) => (of (view.entry e))))
  large : Prune.Ok it.large ((2 : ℕ) * view.lines) it.candidates it.mass it.limit
  light : (((2 : ℝ) * (Check.lostBy it.large (2 : ℕ))) ≤ scales.loss)
  link : ∀ (k : ℕ), it.link k = (let choice : Choice := (Check.choiceOf (it.large.kept.packed k)); let entry : Image := (view.entry choice.candidate); let wanted : ℕ := (it.lines.key (choice.row % view.lines) entry.column); let t : ℕ := (min (it.lines.guess wanted) (view.lines - (1 : ℕ))); (if (((it.lines.base ((2 : ℕ) * t)) + (it.lines.orbit t)) = wanted) then (((entry.source * (4294967296 : ℕ)) + ((8 : ℕ) * t)) + (((4 : ℕ) + ((2 : ℕ) * (entry.column % (2 : ℕ)))) + entry.sign)) else (0 : ℕ)))
  transposed : (∀ k < it.large.kept.count, ((it.link k) ≠ (0 : ℕ)))
  start : ∀ (row : ℕ), it.start row = ((it.large.kept.start row))

def probeScale (view : View) (divisor : ℕ → ℕ) (k : ℕ) :=
  (((divisor k) * ((2 : ℕ) + (min (view.kind k) (1 : ℕ)))))

set_option genInjectivity false in
structure Residuals where
  p : ℕ
  width : ℕ
  residue : ℕ → ℕ
  applied : ℕ → (ℕ → ℕ → ℕ) → ℕ → ℕ
  basis : ℕ → ℕ → ℕ
  probe : ℕ → ℕ
  first : ℕ → ℕ
  second : ℕ → ℕ
  third : ℕ → ℕ
  cube : ℕ → ℕ → ℕ
  residual : ℕ → ℕ → ℕ
  traceTerm : ℕ → ℕ → ℕ
  normTerm : ℕ → ℕ → ℕ
  isTrue : ℕ → Prop
  result : ℕ

structure Residuals.Ok (it : Residuals) (view : View) (links : Links) (divisor : ℕ → ℕ) (lanes : ℕ) (claims : ℕ → ℕ → ℕ → ℕ) (point : Point) : Prop where
  p : it.p = point.modulus.p
  width : it.width = ((2 : ℕ) * lanes)
  residue : ∀ (u : ℕ), it.residue u = (let value : Wide := (view.item u).value; (Check.residueOf it.p point.modulus.wrap value.high value.low))
  applied : ∀ (first : ℕ) (x : ℕ → ℕ → ℕ) (i : ℕ), it.applied first x i = (let lane : ℕ := (i % it.width); let parity : ℕ := (lane % (2 : ℕ)); let term : ℕ → ℕ := fun (word : ℕ) => (let own : ℕ := (it.residue (word / (4294967296 : ℕ))); (Check.folded point.modulus ((if ((((word % (2 : ℕ)) + (((word / (2 : ℕ)) % (2 : ℕ)) * parity)) % (2 : ℕ)) = (0 : ℕ)) then own else (it.p - own)) * (x ((word % (4294967296 : ℕ)) / (8 : ℕ)) lane)))); ((∑ k ∈ (Check.members links.start (first + (i / it.width))), (term (links.link k))) % it.p))
  basis : ∀ (k : ℕ) (lane : ℕ), it.basis k lane = ((if (((k % lanes) = (lane / (2 : ℕ))) ∧ (((view.kind k) = (0 : ℕ)) ∨ ((((view.kind k) / (2 : ℕ)) % (2 : ℕ)) = (lane % (2 : ℕ))))) then (point.basis ((k / lanes) + (1 : ℕ))) else (0 : ℕ)))
  probe : ∀ (i : ℕ), it.probe i = (((((Check.probeScale view divisor (i / it.width)) % it.p) * (it.basis (i / it.width) (i % it.width))) % it.p))
  first : ∀ (i : ℕ), it.first i = ((it.applied (0 : ℕ) (fun (t : ℕ) (lane : ℕ) => (it.probe (((links.lines.orbit t) * it.width) + lane))) i))
  second : ∀ (i : ℕ), it.second i = ((it.applied view.lines (fun (t : ℕ) (lane : ℕ) => (it.first ((t * it.width) + lane))) i))
  third : ∀ (i : ℕ), it.third i = ((it.applied (0 : ℕ) (fun (t : ℕ) (lane : ℕ) => (it.second ((t * it.width) + lane))) i))
  cube : ∀ (lane : ℕ) (r : ℕ), it.cube lane r = ((it.third (((view.position r) * it.width) + lane)))
  residual : ∀ (k : ℕ) (lane : ℕ), it.residual k lane = (let corner : ℕ := (Check.cornerLine view k); (((∑ r ∈ (Finset.Ico (view.firstLine k) corner), (it.cube lane r)) + (it.p - ((it.cube lane corner) % it.p))) % it.p))
  traceTerm : ∀ (k : ℕ) (lane : ℕ), it.traceTerm k lane = (let image : ℕ := (it.applied (0 : ℕ) (fun (t : ℕ) (own : ℕ) => ((((2 : ℕ) * (it.residual (links.lines.orbit t) own)) + (it.third ((t * it.width) + own))) % it.p)) (((view.position (Check.cornerLine view k)) * it.width) + lane)); (((((((2377320061112156160 : ℕ) / (Check.probeScale view divisor k)) % it.p) * (it.basis k lane)) % it.p) * image) % it.p))
  normTerm : ∀ (k : ℕ) (lane : ℕ), it.normTerm k lane = ((((((((divisor k) % it.p) * (it.residual k lane)) % it.p) ^ (2 : ℕ)) % it.p) * ((2 : ℕ) - (min (view.kind k) (1 : ℕ)))))
  isTrue : ∀ (j : ℕ), it.isTrue j = ((((∑ k ∈ (Finset.range view.orbits), (∑ lane ∈ (Finset.range it.width), (if (j = (0 : ℕ)) then (it.traceTerm k lane) else (it.normTerm k lane)))) % it.p) = (Check.claimedResidue point (claims j))))
  agrees : (∀ j < (2 : ℕ), (it.isTrue j))
  result : it.result = (0 : ℕ)

set_option genInjectivity false in
structure Quadratic where
  links : Links
  trial : ℕ → ℕ
  result : ℕ

structure Quadratic.Ok (it : Quadratic) (layers : Layers) (view : View) (scales : Scales) (claims : ℕ → ℕ → ℕ → ℕ) (point : ℕ → Point) : Prop where
  links : Links.Ok it.links layers view scales
  small : ((view.orbits ≤ ((16000 : ℕ) * scales.lanes)) ∧ (scales.lanes ≤ (1024 : ℕ)))
  divides : (∀ k < view.orbits, (((2377320061112156160 : ℕ) % (Check.probeScale view scales.divisor k)) = (0 : ℕ)))
  trial : ∀ (j : ℕ), Runs (fun that => Residuals.Ok that view it.links scales.divisor scales.lanes claims (point j)) Residuals.result ((1 : ℕ)) (it.trial j)
  result : it.result = (∑ j ∈ (Finset.range (2 : ℕ)), (it.trial j))

def claimedTrace (claims : ℕ → ℕ → ℕ → ℕ) :=
  ((((Check.claimed (claims (0 : ℕ)) (0 : ℕ)) * (Check.dyadic (132 : ℕ))) / (Nat.cast (2377320061112156160 : ℕ) : ℝ)))

end
end Check
end

section -- N.Graphs
/-! Sparse symmetric matrices with bounds on their entries, and the parts of them that matter for the trace of the fourth power.

Generated from num/graphs.py. -/
namespace Check
open scoped Classical
noncomputable section
set_option autoImplicit false
set_option genSizeOf false

structure Arc where
  column : ℕ
  source : ℕ
  level : ℕ

def arcOf (word : ℕ) :=
  ((Check.Arc.mk (word % (262144 : ℕ)) ((word / (262144 : ℕ)) % (1073741824 : ℕ)) ((word / (262144 : ℕ)) / (1073741824 : ℕ))))

/-- The level `top` is above the sum of a row. That isn't proved, since it only sets the scale of the arithmetic. -/
structure Graph where
  vertices : ℕ
  row : ℕ → Span
  arc : ℕ → ℕ → Arc
  top : ℕ → ℕ

def rowBeyond (graph : Graph) (low : ℕ) (a : ℕ) :=
  ((Check.Span.mk (graph.row a).first (if (a < low) then (0 : ℕ) else (graph.row a).last)))

def onArc (graph : Graph) (a : ℕ) (f : ℕ → ℕ → ℕ) (e : ℕ) :=
  (let arc : Arc := (graph.arc a e); (f arc.column arc.level))

def rowLevel (graph : Graph) (low : ℕ) (scale : ℕ) (factor : ℕ → ℕ) (a : ℕ) :=
  (((Check.totalBelow ((graph.top a) + scale) (Check.indices (Check.rowBeyond graph low a)) (Check.onArc graph a (fun (b : ℕ) (level : ℕ) => (level + (factor b))))) - (32768 : ℕ)))

def isInhabited (start : ℕ → ℕ) (a : ℕ) :=
  (((start a) < (start (a + (1 : ℕ)))))

set_option genInjectivity false in
/-- Renumbers the vertices that keep an arc. -/
structure Subgraph where
  live : Where
  vertex : ℕ → ℕ
  index : ℕ → ℕ
  start : ℕ → ℕ
  word : ℕ → ℕ
  graph : Graph

structure Subgraph.Ok (it : Subgraph) (parent : Graph) (kept : Select) (top : ℕ → ℕ) : Prop where
  live : Where.Ok it.live parent.vertices (Check.isInhabited kept.start)
  vertex : ∀ (i : ℕ), it.vertex i = ((it.live.bits.position i))
  index : ∀ (a : ℕ), it.index a = (((it.live.bits.find a) / (2 : ℕ)))
  start : ∀ (t : ℕ), it.start t = ((kept.start ((it.vertex (t / (2 : ℕ))) + (t % (2 : ℕ)))))
  word : ∀ (k : ℕ), it.word k = (let choice : Choice := (Check.choiceOf (kept.packed k)); let arc : Arc := (parent.arc choice.row choice.candidate); ((((arc.level * (1073741824 : ℕ)) + arc.source) * (262144 : ℕ)) + (min (it.index arc.column) (it.live.bits.count - (1 : ℕ)))))
  graph : it.graph = (Check.Graph.mk it.live.bits.count (fun (i : ℕ) => (Check.spanOf it.start (i * (2 : ℕ)))) (fun (i : ℕ) (k : ℕ) => (Check.arcOf (it.word k))) (Check.composed top it.vertex))

set_option genInjectivity false in
/-- Keeps the vertices from `low` on, and the arcs whose cycles may add up to more than the cutoff.

`first` and `second` bound the sums of the paths from a vertex with one and two steps. -/
structure Thin where
  first : ℕ → ℕ
  scale : ℕ
  second : ℕ → ℕ
  effect : ℕ → ℕ → ℕ → ℕ
  arcs : Prune
  subgraph : Subgraph

structure Thin.Ok (it : Thin) (graph : Graph) (low : ℕ) (cutoff : ℕ) : Prop where
  first : ∀ (a : ℕ), it.first a = ((Check.rowLevel graph low (32768 : ℕ) (fun (b : ℕ) => (if (b < low) then (0 : ℕ) else (32768 : ℕ))) a))
  scale : it.scale = (Check.total (1 : ℕ) (Finset.range graph.vertices) it.first)
  second : ∀ (a : ℕ), it.second a = ((Check.rowLevel graph low it.scale it.first a))
  effect : ∀ (a : ℕ), it.effect a = (let ownFirst : ℕ := (it.first a); let ownSecond : ℕ := (it.second a); (fun (b : ℕ) (level : ℕ) => (if (b < low) then (0 : ℕ) else (level + (min (ownFirst + (it.second b)) ((it.first b) + ownSecond))))))
  arcs : Prune.Ok it.arcs graph.vertices (Check.rowBeyond graph low) (fun (a : ℕ) => (Check.onArc graph a (it.effect a))) (cutoff + (65536 : ℕ))
  subgraph : Subgraph.Ok it.subgraph graph it.arcs.kept it.first

set_option genInjectivity false in
structure Sublists where
  start : ℕ → ℕ
  candidate : ℕ → ℕ

structure Sublists.Ok (it : Sublists) (rows : ℕ) (kept : Select) : Prop where
  start : ∀ (r : ℕ), it.start r = ((kept.start r))
  candidate : ∀ (k : ℕ), it.candidate k = ((Check.choiceOf (kept.packed k)).candidate)

def weightOf (anchors : Span) (b : ℕ) :=
  ((if (b < anchors.last) then (1 : ℕ) else (2 : ℕ)))

set_option genInjectivity false in
/-- The paths that reach an anchor by an outer arc and then an inner one, and avoid the earlier vertices. The middle vertex has a weight. -/
structure Wedges where
  anchored : Select
  inner : Sublists
  scale : ℕ
  first : ℕ → ℕ
  second : ℕ → ℕ
  effect : ℕ → ℕ → ℕ → ℕ
  large : Prune
  outer : Sublists

structure Wedges.Ok (it : Wedges) (graph : Graph) (anchors : Span) (cutoff : ℕ) : Prop where
  anchored : Select.Ok it.anchored graph.vertices (Check.rowBeyond graph anchors.first) (64 : ℕ) (fun (b : ℕ) => (Check.maskOf (fun (e : ℕ) => ((anchors.first ≤ (graph.arc b e).column) ∧ ((graph.arc b e).column < anchors.last)))))
  inner : Sublists.Ok it.inner graph.vertices it.anchored
  scale : it.scale = ((Check.total (1 : ℕ) (Check.indices anchors) graph.top) + (128 : ℕ))
  first : ∀ (b : ℕ), it.first b = (((Check.totalBelow (min (graph.top b) it.scale) (Check.members it.inner.start b) (fun (k : ℕ) => (graph.arc b (it.inner.candidate k)).level)) + ((128 : ℕ) * ((Check.weightOf anchors b) - (1 : ℕ)))))
  second : ∀ (c : ℕ), it.second c = ((Check.rowLevel graph anchors.first it.scale it.first c))
  effect : ∀ (c : ℕ), it.effect c = (let ownSecond : ℕ := (it.second c); (fun (b : ℕ) (level : ℕ) => ((level + (it.first b)) + ownSecond)))
  large : Prune.Ok it.large graph.vertices (Check.rowBeyond graph anchors.first) (fun (c : ℕ) => (Check.onArc graph c (it.effect c))) (cutoff + (65536 : ℕ))
  outer : Sublists.Ok it.outer graph.vertices it.large.kept

end
end Check
end

section -- N.Ladder
/-! Integer polynomials that nearly interpolate the weighted rows of Q.

A ladder for x has 13 rungs, and rung m is near 4096^m x. To multiply it by a real number, convolve it with that number's digits.

Generated from num/ladder.py. -/
namespace Check
open scoped Classical
noncomputable section
set_option autoImplicit false
set_option genSizeOf false

scoped notation "RUNGS" => 13

scoped notation "CLASSES" => 4

scoped notation "RUN" => 32

scoped notation "RUNS" => 8

scoped notation "KINDS_OF_RUN" => 32

/-- Slot u stands for `share u` halves of the columns (i, leaf u) and of their mirror images. Run u RUNS + k has those with i = node (k RUN + j).

Group g has `run (g positions + m)` at the points m RUN + j. There is a cutoff for the root, for bands and for batches, and losses are counted in the `unit`.
The audits estimate the losses times `scale`, and sample less if there are more `blanks`. -/
structure Cover where
  groups : ℕ
  positions : ℕ
  slots : ℕ
  leaf : ℕ → ℕ
  share : ℕ → ℕ
  node : ℕ → ℕ
  run : ℕ → ℕ
  cutoff : ℕ → ℕ
  unit : ℕ
  scale : ℝ
  blanks : ℕ

def isPermutation (n : ℕ) (f : ℕ → ℕ) :=
  ((∀ i < n, (∀ j < n, (((f i) < n) ∧ (((f i) ≠ (f j)) ∨ (i = j))))))

def angleOf (points : ℕ) (k : ℕ) :=
  (let step : ℕ := ((((2 : ℕ) * k) + (1 : ℕ)) * ((8192 : ℕ) / points)); (fun (n : ℕ) => ((n * step) % (32768 : ℕ))))

set_option genInjectivity false in
/-- Comparisons are slow, so a number copies the digits of its twin. -/
structure Digits where
  digit : ℕ → ℕ
  isClose : ℕ → Prop

structure Digits.Ok (it : Digits) (n : ℕ) (x : ℕ → ℝ) (twin : ℕ → ℕ) : Prop where
  isClose : ∀ (i : ℕ), it.isClose i = (((abs ((∑ k ∈ (Finset.range (13 : ℕ)), (((Nat.cast (it.digit ((i * (13 : ℕ)) + k)) : ℝ) - (2048 : ℝ)) * (Check.dyadic ((512 : ℕ) - ((12 : ℕ) * k))))) - (x i))) ≤ (Check.dyadic (368 : ℕ))))
  small : (∀ t < (n * (13 : ℕ)), ((it.digit t) ≤ (4096 : ℕ)))
  close : (∀ i < n, (it.isClose i))

set_option genInjectivity false in
/-- The weight of a column is a product of two factors. The near one sees the class of the leaf, which is its two lowest bits. -/
structure Interpolation where
  leaves : ℕ
  points : ℕ
  runs : ℕ
  leaf : ℕ → ℕ
  nearFaces : ℕ → ℕ → ℕ
  coverage : ℕ → ℕ
  slot : ℕ → ℕ
  kind : ℕ → ℕ
  node : ℕ → ℕ → ℕ
  factor : ℕ → ℝ
  nearEntry : ℕ → ℕ → ℕ → ℝ
  farEntry : ℕ → ℕ → ℝ
  firstFar : ℕ
  farIndex : ℕ → ℕ → ℕ
  entry : ℕ → ℝ
  twin : ℕ → ℕ
  digits : Digits
  scale : ℝ
  nearPower : ℕ → ℕ
  reach : ℕ → ℕ → ℕ
  fourthPower : ℕ → ℕ → ℕ
  gain : ℕ → ℕ → ℕ

structure Interpolation.Ok (it : Interpolation) (q : Site) (cover : Cover) : Prop where
  leaves : it.leaves = q.layers.leaves
  points : it.points = (cover.positions * (32 : ℕ))
  runs : it.runs = (cover.groups * cover.positions)
  leaf : ∀ (u : ℕ), it.leaf u = (((cover.leaf u) % it.leaves))
  coverage : ∀ (j : ℕ), it.coverage j = ((∑ u ∈ (Finset.range cover.slots), (∑ half ∈ (Finset.range (2 : ℕ)), (if ((q.layers.mirror (it.leaf u) half) = j) then (cover.share u) else (0 : ℕ)))))
  split : (∀ j < it.leaves, (∀ i < (256 : ℕ), (((it.nearFaces (j % (4 : ℕ)) i) + (q.farFaces j)) = ((q.faces ((i * it.leaves) + j)) + q.twist))))
  covered : (∀ j < it.leaves, ((it.coverage j) = (2 : ℕ)))
  permuted : ((it.runs = (cover.slots * (8 : ℕ))) ∧ ((Check.isPermutation it.runs cover.run) ∧ (Check.isPermutation (256 : ℕ) cover.node)))
  small : ((((8192 : ℕ) % it.points) = (0 : ℕ)) ∧ (((cover.positions % (2 : ℕ)) = (0 : ℕ)) ∧ ((cover.slots ≤ (1024 : ℕ)) ∧ (∀ u < cover.slots, ((cover.share u) ≤ (2 : ℕ))))))
  slot : ∀ (t : ℕ), it.slot t = (((cover.run t) / (8 : ℕ)))
  kind : ∀ (t : ℕ), it.kind t = (((((it.leaf (it.slot t)) % (4 : ℕ)) * (8 : ℕ)) + ((cover.run t) % (8 : ℕ))))
  node : ∀ (k : ℕ) (j : ℕ), it.node k j = ((cover.node (((k % (8 : ℕ)) * (32 : ℕ)) + j)))
  factor : ∀ (u : ℕ), it.factor u = ((Check.short ((Real.sqrt (Real.sqrt ((Nat.cast (cover.share u) : ℝ) / (2 : ℝ)))) * (Check.quarterPower (q.farFaces (it.leaf u))))))
  nearEntry : ∀ (k : ℕ) (l : ℕ) (j : ℕ), it.nearEntry k l j = (((Check.quarterPower (it.nearFaces (k / (8 : ℕ)) (it.node k j))) * (q.near.exact (it.node k j) l)))
  farEntry : ∀ (u : ℕ) (h : ℕ), it.farEntry u h = (((it.factor u) * (q.far.exact (it.leaf u) h)))
  firstFar : it.firstFar = (262144 : ℕ)
  farIndex : ∀ (h : ℕ) (t : ℕ), it.farIndex h t = (((32768 : ℕ) + (it.firstFar + ((h * cover.slots) + (it.slot t)))))
  entry : ∀ (t : ℕ), it.entry t = ((if (t < it.firstFar) then (it.nearEntry ((t / (32 : ℕ)) / (256 : ℕ)) ((t / (32 : ℕ)) % (256 : ℕ)) (t % (32 : ℕ))) else (it.farEntry ((t - it.firstFar) % cover.slots) ((t - it.firstFar) / cover.slots))))
  digits : Digits.Ok it.digits (((32768 : ℕ) + it.firstFar) + ((it.leaves + (1 : ℕ)) * cover.slots)) (fun (t : ℕ) => (if (t < (32768 : ℕ)) then (Check.cosine t) else ((2047 : ℝ) * (it.entry (t - (32768 : ℕ)))))) it.twin
  scale : it.scale = ((Nat.cast (it.points * (4190209 : ℕ)) : ℝ) * (Check.dyadic (656 : ℕ)))
  nearPower : ∀ (t : ℕ), it.nearPower t = (let term : ℕ → ℕ := fun (i : ℕ) => ((((4 : ℕ) * (q.near.number i (t % (256 : ℕ))).level) - ((221 : ℕ) * (it.nearFaces ((t / (256 : ℕ)) / (8 : ℕ)) i)))); (Check.total (4 : ℕ) (Finset.range (32 : ℕ)) (Check.composed term (it.node (t / (256 : ℕ))))))
  reach : ∀ (s : ℕ) (t : ℕ), it.reach s t = (((((((it.nearPower (((it.kind t) * (256 : ℕ)) + (s % (256 : ℕ)))) + ((4 : ℕ) * (q.far.number (it.leaf (it.slot t)) (s / (256 : ℕ))).level)) - ((221 : ℕ) * (q.farFaces (it.leaf (it.slot t))))) - (131072 : ℕ)) / (4 : ℕ)) + (1 : ℕ)))
  fourthPower : ∀ (g : ℕ) (s : ℕ), it.fourthPower g s = ((Check.total (4 : ℕ) (Finset.range cover.positions) (fun (p : ℕ) => ((4 : ℕ) * (it.reach s ((g * cover.positions) + p))))))
  gain : ∀ (g : ℕ) (s : ℕ), it.gain g s = ((Check.plus (((it.fourthPower g s) / (4 : ℕ)) + (1 : ℕ)) (23040 : ℕ)))

set_option genInjectivity false in
structure Mirrored where
  own : ℕ → ℕ
  image : ℕ → ℕ

structure Mirrored.Ok (it : Mirrored) (layers : Layers) (given : ℕ → ℕ) : Prop where
  own : ∀ (s : ℕ), it.own s = ((given s))
  image : ∀ (t : ℕ), it.image t = ((it.own (Check.mirrorSlice layers (t / (2 : ℕ)) (t % (2 : ℕ)))))

def convolve (m : Modulus) (digits : Digits) (i : ℕ) (ladder : ℕ → ℕ) (rung : ℕ) :=
  (let offset : ℕ := (m.p - (2048 : ℕ)); (Check.modularDot m (Finset.range (rung + (1 : ℕ))) (Check.shifted (fun (t : ℕ) => ((digits.digit t) + offset)) (i * (13 : ℕ))) (fun (k : ℕ) => (ladder (rung - k)))))

set_option genInjectivity false in
/-- Ladder 2 k + j belongs to point j. -/
structure Ladders where
  cosines : ℕ → ℕ
  lagrange : ℕ → ℕ
  nearSum : ℕ → ℕ → ℕ → ℕ → ℕ
  uses : ℕ → ℕ
  near : ℕ → ℕ
  term : ℕ → ℕ

structure Ladders.Ok (it : Ladders) (view : View) (cover : Cover) (plan : Interpolation) (point : ℕ → Point) : Prop where
  cosines : ∀ (t : ℕ), it.cosines t = (let own : Point := (point ((t / (32768 : ℕ)) / (13 : ℕ))); ((Check.convolve own.modulus plan.digits (t % (32768 : ℕ)) (fun (rung : ℕ) => (own.powers ((12 : ℕ) * rung))) ((t / (32768 : ℕ)) % (13 : ℕ))) % own.modulus.p))
  lagrange : ∀ (t : ℕ), it.lagrange t = (let own : Point := (point ((t / (13 : ℕ)) % (2 : ℕ))); let angle : ℕ → ℕ := (Check.angleOf plan.points ((t / (13 : ℕ)) / (2 : ℕ))); let rung : ℕ → ℕ := (Check.shifted it.cosines ((t % (26 : ℕ)) * (32768 : ℕ))); (((own.powers ((12 : ℕ) * (t % (13 : ℕ)))) + (Check.modularDot own.modulus (Finset.Ico (1 : ℕ) plan.points) (fun (n : ℕ) => (rung (angle n))) own.basis)) % own.modulus.p))
  nearSum : ∀ (position : ℕ) (column : ℕ) (j : ℕ) (rung : ℕ), it.nearSum position column j rung = (let m : Modulus := (point j).modulus; ((∑ i ∈ (Finset.range (32 : ℕ)), (Check.convolve m plan.digits ((32768 : ℕ) + ((column * (32 : ℕ)) + i)) (Check.shifted it.lagrange (((((position * (32 : ℕ)) + i) * (2 : ℕ)) + j) * (13 : ℕ))) rung)) % m.p))
  uses : ∀ (k : ℕ), it.uses k = ((∑ g ∈ (Finset.range cover.groups), (if ((plan.kind ((g * cover.positions) + (k / (32 : ℕ)))) = (k % (32 : ℕ))) then (1 : ℕ) else (0 : ℕ))))
  near : ∀ (t : ℕ), it.near t = (let k : ℕ := ((t / (13 : ℕ)) / (2 : ℕ)); (if ((it.uses (k / (256 : ℕ))) = (0 : ℕ)) then (0 : ℕ) else (it.nearSum (k / (8192 : ℕ)) (k % (8192 : ℕ)) ((t / (13 : ℕ)) % (2 : ℕ)) (t % (13 : ℕ)))))
  term : ∀ (t : ℕ), it.term t = (let m : Modulus := (point (t % (2 : ℕ))).modulus; let item : Wide := (view.item (t / (2 : ℕ))).value; (((((view.key (t / (2 : ℕ))) % (524288 : ℕ)) * (2 : ℕ)) * (4294967296 : ℕ)) + (Check.residueOf m.p m.wrap item.high item.low)))

def bothOf (residue : ℕ → ℕ) :=
  ((((residue (1 : ℕ)) * (4294967296 : ℕ)) + (residue (0 : ℕ))))

def eitherOf (word : ℕ) (j : ℕ) :=
  ((if (j = (0 : ℕ)) then (word % (4294967296 : ℕ)) else (word / (4294967296 : ℕ))))

set_option genInjectivity false in
/-- The last rung for each slice, as a product of matrices. Term m RUNGS + k has digit k for position m, and a word holds two terms. -/
structure Interpolants where
  words : ℕ
  digit : ℕ → ℕ → ℕ
  rung : ℕ → ℕ → ℕ
  digits : ℕ → ℕ
  rungs : ℕ → ℕ
  offset : ℕ → ℕ
  value : ℕ → ℕ → ℕ

structure Interpolants.Ok (it : Interpolants) (cover : Cover) (plan : Interpolation) (point : ℕ → Point) (ladders : Ladders) (g : ℕ) : Prop where
  words : it.words = ((cover.positions / (2 : ℕ)) * (13 : ℕ))
  digit : ∀ (h : ℕ) (t : ℕ), it.digit h t = ((plan.digits.digit (((plan.farIndex h ((g * cover.positions) + (t / (13 : ℕ)))) * (13 : ℕ)) + (t % (13 : ℕ)))))
  rung : ∀ (k : ℕ) (t : ℕ), it.rung k t = (let column : ℕ := (((t / (13 : ℕ)) * (8192 : ℕ)) + (((plan.kind ((g * cover.positions) + (t / (13 : ℕ)))) * (256 : ℕ)) + (k / (2 : ℕ)))); (ladders.near ((((column * (2 : ℕ)) + (k % (2 : ℕ))) * (13 : ℕ)) + ((12 : ℕ) - (t % (13 : ℕ))))))
  digits : ∀ (i : ℕ), it.digits i = ((((it.digit (i / it.words) (((i % it.words) * (2 : ℕ)) + (1 : ℕ))) * (281474976710656 : ℕ)) + (it.digit (i / it.words) ((i % it.words) * (2 : ℕ)))))
  rungs : ∀ (i : ℕ), it.rungs i = ((Check.bothOf (Check.shifted (it.rung (i / it.words)) ((i % it.words) * (2 : ℕ)))))
  offset : ∀ (k : ℕ), it.offset k = ((∑ t ∈ (Finset.range (it.words * (2 : ℕ))), ((2048 : ℕ) * ((point (k % (2 : ℕ))).modulus.p - (it.rung k t)))))
  value : ∀ (s : ℕ) (j : ℕ), it.value s j = (let products : ℕ → ℕ → ℕ := fun (x : ℕ) (y : ℕ) => ((((x % (65536 : ℕ)) * (Check.eitherOf y (0 : ℕ))) + ((x / (281474976710656 : ℕ)) * (Check.eitherOf y (1 : ℕ))))); let k : ℕ := (((s % (256 : ℕ)) * (2 : ℕ)) + j); let left : ℕ → ℕ := (Check.shifted it.digits ((s / (256 : ℕ)) * it.words)); let right : ℕ → ℕ := (Check.shifted it.rungs (k * it.words)); (((∑ i ∈ (Finset.range it.words), (products (left i) (right i))) + (it.offset k)) % (point j).modulus.p))

set_option genInjectivity false in
/-- Source (2 pair + half) 2 + sign is the sum of an image of the pair's items, times the interpolants of their slices. -/
structure Values where
  interpolants : Mirrored
  residue : ℕ → ℕ → ℕ
  residues : ℕ → ℕ
  needed : Where
  cache : ℕ → ℕ
  signed : ℕ → ℕ → ℕ

structure Values.Ok (it : Values) (q : Site) (view : View) (point : ℕ → Point) (ladders : Ladders) (interpolant : ℕ → ℕ → ℕ) (isNeeded : ℕ → Prop) : Prop where
  interpolants : Mirrored.Ok it.interpolants q.layers (fun (s : ℕ) => (Check.bothOf (interpolant s)))
  residue : ∀ (t : ℕ) (j : ℕ), it.residue t j = ((Check.packedDot (point j).modulus (Check.members view.firstItem (t / (2 : ℕ))) (fun (u : ℕ) => (ladders.term ((u * (2 : ℕ)) + j))) (fun (k : ℕ) => (Check.eitherOf (it.interpolants.image (k + (t % (2 : ℕ)))) j))))
  residues : ∀ (t : ℕ), it.residues t = ((Check.bothOf (it.residue t)))
  needed : Where.Ok it.needed (view.pairs * (2 : ℕ)) isNeeded
  cache : ∀ (k : ℕ), it.cache k = ((it.residues (it.needed.bits.position k)))
  signed : ∀ (j : ℕ) (source : ℕ), it.signed j source = (let found : ℕ := (it.needed.bits.find (source / (2 : ℕ))); let unsigned : ℕ := (Check.eitherOf (if ((found % (2 : ℕ)) = (1 : ℕ)) then (it.cache (found / (2 : ℕ))) else (it.residues (source / (2 : ℕ)))) j); (if ((source % (2 : ℕ)) = (0 : ℕ)) then unsigned else ((point j).modulus.p - unsigned)))

end
end Check
end

section -- N.Cycles
/-! Twice the sum of the cycles of length four in a graph, by the first batch of vertices that they meet.

For an anchor a in the batch, split G (G a) into γ + δ, by whether the first step stays in the batch.
The cycles add up to the sum of (γ + 2 δ) (γ + δ) in the batch, and of (γ + 2 δ)² after it.

Generated from num/cycles.py. -/
namespace Check
open scoped Classical
noncomputable section
set_option autoImplicit false
set_option genSizeOf false

scoped notation "ANCHORS" => 8

scoped notation "BUDGET" => 134217728

/-- Sums of these hold the residues of the kept cycles at both points, and a bound on the others in units. -/
def account (residue : ℕ → ℕ) (lost : ℕ) :=
  ((((((Nat.cast lost : ℝ) * (Nat.cast (1152921504606846976 : ℕ) : ℝ)) + (Nat.cast (residue (1 : ℕ)) : ℝ)) * (Nat.cast (1152921504606846976 : ℕ) : ℝ)) + (Nat.cast (residue (0 : ℕ)) : ℝ)))

def charge (lost : ℕ) :=
  ((Check.account (fun (j : ℕ) => (0 : ℕ)) lost))

/-- The scores of the audits add up in the fractional part. -/
def scored (score : ℝ) :=
  ((score * (Check.dyadic (448 : ℕ))))

def unitsOf (cover : Cover) (prune : Prune) (doublings : ℕ) :=
  ((Check.antilog ((prune.lost + ((131072 : ℕ) + ((128 : ℕ) * doublings))) - cover.unit)))

set_option genInjectivity false in
/-- The index of an arc's term for point j is (2 column + j) ANCHORS. -/
structure Batch where
  wedges : Wedges
  applied : Sublists → ℕ → ℕ → (ℕ → ℕ) → ℕ
  first : ℕ → ℕ
  form : ℕ → ℕ → ℕ → ℕ
  cycles : ℕ → ℕ
  residue : ℕ → ℕ
  result : ℝ

structure Batch.Ok (it : Batch) (graph : Graph) (anchors : Span) (cover : Cover) (point : ℕ → Point) (term : ℕ → ℕ → ℕ) (auditor : Auditor) (d : Chance.Draw) : Prop where
  wedges : Wedges.Ok it.wedges graph anchors (cover.cutoff (2 : ℕ))
  applied : ∀ (arcs : Sublists) (j : ℕ) (b : ℕ) (x : ℕ → ℕ), it.applied arcs j b x = ((Check.packedDot (point j).modulus (Check.members arcs.start b) (Check.composed (term j) arcs.candidate) x))
  first : ∀ (t : ℕ), it.first t = (let b : ℕ := ((t / (8 : ℕ)) / (2 : ℕ)); let j : ℕ := ((t / (8 : ℕ)) % (2 : ℕ)); let wanted : ℕ := ((((anchors.first + (t % (8 : ℕ))) * (2 : ℕ)) + j) * (8 : ℕ)); (if (Check.isInhabited it.wedges.inner.start b) then (it.applied it.wedges.inner j b (fun (k : ℕ) => (if (k = wanted) then (Check.weightOf anchors b) else (0 : ℕ)))) else (0 : ℕ)))
  form : ∀ (j : ℕ) (c : ℕ) (i : ℕ), it.form j c i = (let x : ℕ → ℕ := fun (k : ℕ) => ((it.first (k + (i % (8 : ℕ))))); let m : Modulus := (point j).modulus; let second : ℕ := (it.applied it.wedges.outer j c x); ((Check.folded m (second * second)) + (Check.folded m (second * (if (c < anchors.last) then (it.applied it.wedges.inner j c x) else second)))))
  cycles : ∀ (t : ℕ), it.cycles t = ((if (Check.isInhabited it.wedges.outer.start (t / (2 : ℕ))) then ((∑ i ∈ (Finset.range (Check.lengthOf anchors)), (it.form (t % (2 : ℕ)) (t / (2 : ℕ)) i)) % (point (t % (2 : ℕ))).modulus.p) else (0 : ℕ)))
  residue : ∀ (j : ℕ), it.residue j = (((∑ c ∈ (Finset.Ico anchors.first graph.vertices), (it.cycles ((c * (2 : ℕ)) + j))) % (point j).modulus.p))
  result : it.result = ((Check.account it.residue (Check.unitsOf cover it.wedges.large (2 : ℕ))) + (Check.scored (Check.auditWedges graph anchors (cover.cutoff (2 : ℕ)) it.wedges auditor d)))

set_option genInjectivity false in
structure Band where
  thin : Thin
  inside : ℕ
  term : ℕ → ℕ
  batch : ℕ → ℝ
  result : ℝ

structure Band.Ok (it : Band) (graph : Graph) (anchors : Span) (cover : Cover) (point : ℕ → Point) (value : ℕ → ℕ → ℕ) (auditor : Auditor) (d : Chance.Draw) : Prop where
  thin : Thin.Ok it.thin graph anchors.first (cover.cutoff (1 : ℕ))
  inside : it.inside = (it.thin.subgraph.index anchors.last)
  term : ∀ (t : ℕ), it.term t = (let arc : Arc := (Check.arcOf (it.thin.subgraph.word (t / (2 : ℕ)))); (((((arc.column * (2 : ℕ)) + (t % (2 : ℕ))) * (8 : ℕ)) * (4294967296 : ℕ)) + (value (t % (2 : ℕ)) arc.source)))
  batch : ∀ (i : ℕ), Runs (fun that => Batch.Ok that it.thin.subgraph.graph (Check.spanOf (fun (k : ℕ) => (min (k * (8 : ℕ)) it.inside)) i) cover point (fun (j : ℕ) (e : ℕ) => (it.term ((e * (2 : ℕ)) + j))) auditor (Chance.part d (i + (1 : ℕ)))) Batch.result ((Check.charge (134217728 : ℕ))) (it.batch i)
  result : it.result = (((Check.charge (Check.unitsOf cover it.thin.arcs (3 : ℕ))) + (Check.scored (Check.auditThin graph anchors (cover.cutoff (1 : ℕ)) it.thin auditor (Chance.part d (0 : ℕ))))) + (∑ i ∈ (Finset.range ((it.inside + (7 : ℕ)) / (8 : ℕ))), (it.batch i)))

end
end Check
end

section -- N.Quartic
/-! Verifies Σ w Tr G⁴. The claim is the sum of the cycles that are kept, in the graphs of all groups.

Generated from num/quartic.py. -/
namespace Check
open scoped Classical
noncomputable section
set_option autoImplicit false
set_option genSizeOf false

scoped notation "BANDS" => 7

set_option genInjectivity false in
/-- What the graphs of all groups share. Their vertices are the codes of the states. -/
structure Skeleton where
  pair : ℕ → ℕ
  top : ℕ → ℕ
  item : ℕ → ℕ
  arc : ℕ → ℕ
  last : ℕ → ℕ

structure Skeleton.Ok (it : Skeleton) (view : View) : Prop where
  item : ∀ (u : ℕ), it.item u = ((((view.item u).level * (524288 : ℕ)) + ((view.key u) % (524288 : ℕ))))
  arc : ∀ (t : ℕ), it.arc t = (let edge : Image := (view.edge (t / (2 : ℕ))); let code : ℕ := (Check.flip edge.column (t % (2 : ℕ))); ((((((edge.source * (2 : ℕ)) + ((edge.half + (t % (2 : ℕ))) % (2 : ℕ))) * (2 : ℕ)) + ((edge.sign + (Check.parityOf view.kind code)) % (2 : ℕ))) * (262144 : ℕ)) + (Check.stateOf view.kind code)))
  last : ∀ (a : ℕ), it.last a = ((if ((Check.stateOf view.kind a) = a) then (view.firstEdge ((a / (2 : ℕ)) + (1 : ℕ))) else (0 : ℕ)))
  few : ((view.pairs < (134217728 : ℕ)) ∧ (∀ a < ((2 : ℕ) * view.orbits), ((it.last a) < (1073741824 : ℕ))))

set_option genInjectivity false in
structure Quartic where
  plan : Interpolation
  skeleton : Skeleton
  quadrature : ℕ → ℝ
  estimate : ℝ
  size : ℝ
  margin : ℝ
  offset : ℝ

structure Quartic.Ok (it : Quartic) (q : Site) (view : View) (cover : Cover) (claim : ℕ → ℕ → ℕ) (value : ℝ) (error : ℝ) : Prop where
  plan : Interpolation.Ok it.plan q cover
  skeleton : Skeleton.Ok it.skeleton view
  quadrature : ∀ (n : ℕ), it.quadrature n = ((((-(1 : ℝ)) ^ n) * (Check.claimed claim (((2 : ℕ) * it.plan.points) * n))))
  estimate : it.estimate = ((((∑ n ∈ (Finset.range ((32768 : ℕ) / ((2 : ℕ) * it.plan.points))), (it.quadrature n)) * (Nat.cast ((2 : ℕ) * it.plan.points) : ℝ)) / ((it.plan.scale * (Check.dyadic (607 : ℕ))) ^ (4 : ℕ))) / (Check.bondPower q.twist))
  size : it.size = (Check.realLevel (Check.totalBelow (34816 : ℕ) (Finset.range view.items) (fun (u : ℕ) => (view.item u).level)))
  margin : it.margin = ((abs cover.scale) * (((Check.bondPower q.twist) * error) - ((it.size * (Nat.cast it.plan.points : ℝ)) * (Check.dyadic (386 : ℕ)))))
  offset : it.offset = ((cover.scale * (Check.bondPower q.twist)) * (value - it.estimate))
  close : ((((abs cover.scale) * ((Nat.cast (134217728 : ℕ) : ℝ) * (Check.realLevel cover.unit))) < (it.margin - it.offset)) ∧ ((error ≤ (0.001 : ℝ)) ∧ (value ≤ (1.09 : ℝ))))
  gentle : (∀ k < (3 : ℕ), ((((abs cover.scale) * (Check.realLevel (cover.cutoff k))) * (Nat.cast (cover.blanks + (730000 : ℕ)) : ℝ)) ≤ (1000 : ℝ)))

set_option genInjectivity false in
structure Root where
  gains : Mirrored
  term : ℕ → ℕ → ℕ
  mass : ℕ → ℕ
  arc : ℕ → ℕ → Arc
  graph : Graph

structure Root.Ok (it : Root) (layers : Layers) (view : View) (skeleton : Skeleton) (gain : ℕ → ℕ) : Prop where
  gains : Mirrored.Ok it.gains layers gain
  term : ∀ (t : ℕ), it.term t = (let of : ℕ → ℕ := fun (word : ℕ) => (((word / (524288 : ℕ)) + (it.gains.image (((word % (524288 : ℕ)) * (2 : ℕ)) + (t % (2 : ℕ)))))); (Check.composed of skeleton.item))
  mass : ∀ (t : ℕ), it.mass t = (((Check.totalBelow (((skeleton.pair (t / (2 : ℕ))) / (281474976710656 : ℕ)) + (32768 : ℕ)) (Check.members view.firstItem (t / (2 : ℕ))) (it.term t)) - (32768 : ℕ)))
  arc : ∀ (a : ℕ) (e : ℕ), it.arc a e = (let word : ℕ := (skeleton.arc ((e * (2 : ℕ)) + (a % (2 : ℕ)))); (Check.Arc.mk (word % (262144 : ℕ)) (word / (262144 : ℕ)) (it.mass ((word / (262144 : ℕ)) / (2 : ℕ)))))
  graph : it.graph = (Check.Graph.mk ((2 : ℕ) * view.orbits) (fun (a : ℕ) => (Check.Span.mk (view.firstEdge (a / (2 : ℕ))) (skeleton.last a))) it.arc (fun (a : ℕ) => (skeleton.top (a / (2 : ℕ)))))

def runProduct (cover : Cover) (plan : Interpolation) (slice : ℕ → ℕ) (t : ℕ) :=
  (let far : ℝ := (∏ i ∈ (Finset.range (4 : ℕ)), (plan.farEntry (plan.slot t) ((slice i) / (256 : ℕ)))); (cover.scale * (far * (∑ j ∈ (Finset.range (32 : ℕ)), (∏ i ∈ (Finset.range (4 : ℕ)), (plan.nearEntry (plan.kind t) ((slice i) % (256 : ℕ)) j))))))

def groupProduct (cover : Cover) (plan : Interpolation) (gain : ℕ → ℕ) (g : ℕ) (slice : ℕ → ℕ) (d : Chance.Draw) :=
  (let share : ℕ → ℕ := (Check.allotted (∑ i ∈ (Finset.range (4 : ℕ)), (gain (slice i)))); let first : ℕ := (g * cover.positions); let position : ℕ → ℕ → (ℕ → Chance.Draw → ℝ) → Chance.Draw → ℝ := (Check.sampler (fun (unused : ℕ) => (Check.Span.mk (0 : ℕ) cover.positions)) (fun (unused : ℕ) (p : ℕ) => (share (∑ i ∈ (Finset.range (4 : ℕ)), (plan.reach (slice i) (first + p)))))); let exact : ℕ → Chance.Draw → ℝ := fun (p : ℕ) (unused : Chance.Draw) => ((Check.runProduct cover plan slice (first + p))); (position (1126999418470400 : ℕ) (0 : ℕ) exact d))

def auditorOf (layers : Layers) (view : View) (cover : Cover) (plan : Interpolation) (root : Root) (g : ℕ) :=
  (let item : ℕ → (ℕ → Chance.Draw → ℝ) → Chance.Draw → ℝ := (Check.sampler (fun (t : ℕ) => (Check.spanOf view.firstItem (t / (2 : ℕ)))) (fun (t : ℕ) => (Check.composed (Check.allotted ((root.mass t) + (32768 : ℕ))) (root.term t))) (1126999418470400 : ℕ)); let times : ℕ → ℕ → ℝ → ℝ := fun (source : ℕ) (u : ℕ) (x : ℝ) => (((((-(1 : ℝ)) ^ (source % (2 : ℕ))) * (Check.realOf (view.item u).value)) * x)); let sliceOf : ℕ → ℕ → ℕ := fun (source : ℕ) (u : ℕ) => ((Check.mirrorSlice layers ((view.key u) % (524288 : ℕ)) ((source / (2 : ℕ)) % (2 : ℕ)))); let expanded : ℕ → (ℕ → Chance.Draw → ℝ) → Chance.Draw → ℝ := fun (source : ℕ) (rest : ℕ → Chance.Draw → ℝ) => (let term : ℕ → Chance.Draw → ℝ := fun (u : ℕ) (d : Chance.Draw) => ((times source u (rest (sliceOf source u) d))); (item (source / (2 : ℕ)) term)); let product : ℕ → ℕ → ℕ → ℕ → Chance.Draw → ℝ := fun (a : ℕ) (b : ℕ) (c : ℕ) (e : ℕ) (d : Chance.Draw) => (let slice : ℕ → ℕ := fun (i : ℕ) => ((if (i = (0 : ℕ)) then a else (if (i = (1 : ℕ)) then b else (if (i = (2 : ℕ)) then c else e)))); (Check.groupProduct cover plan root.gains.own g slice d)); let square : ℕ → ℕ → ℕ → ℕ → Chance.Draw → ℝ := fun (k : ℕ) (l : ℕ) (m : ℕ) (n : ℕ) (d : Chance.Draw) => ((expanded k (fun (a : ℕ) => (expanded l (fun (b : ℕ) => (expanded m (fun (c : ℕ) => (expanded n (product a b c))))))) d)); (Check.Auditor.mk square cover.blanks))

def isNeeded (view : View) (skeleton : Skeleton) (root : Root) (thin : Thin) (cutoff : ℕ) (t : ℕ) :=
  (let vertex : ℕ → ℕ := fun (image : ℕ) => ((Check.stateOf view.kind ((Check.rowOf ((skeleton.pair (t / (2 : ℕ))) % (281474976710656 : ℕ)) image) % (262144 : ℕ)))); ((cutoff + (65536 : ℕ)) ≤ (thin.effect (vertex (t % (2 : ℕ))) (vertex ((t % (2 : ℕ)) + (2 : ℕ))) (root.mass t))))

def bandOf (graph : Graph) (b : ℕ) :=
  ((Check.spanOf (fun (k : ℕ) => (min ((21 : ℕ) * (((4 : ℕ) ^ k) - (1 : ℕ))) graph.vertices)) b))

set_option genInjectivity false in
structure Group where
  root : Root
  thin : Thin
  interpolants : Interpolants
  values : Values
  auditor : Auditor
  band : ℕ → ℝ
  result : ℝ

structure Group.Ok (it : Group) (q : Site) (view : View) (cover : Cover) (quartic : Quartic) (point : ℕ → Point) (ladders : Ladders) (g : ℕ) (d : Chance.Draw) : Prop where
  root : Root.Ok it.root q.layers view quartic.skeleton (quartic.plan.gain g)
  thin : Thin.Ok it.thin it.root.graph (0 : ℕ) (cover.cutoff (0 : ℕ))
  interpolants : Interpolants.Ok it.interpolants cover quartic.plan point ladders g
  values : Values.Ok it.values q view point ladders it.interpolants.value (Check.isNeeded view quartic.skeleton it.root it.thin (cover.cutoff (0 : ℕ)))
  auditor : it.auditor = (Check.auditorOf q.layers view cover quartic.plan it.root g)
  band : ∀ (b : ℕ), Runs (fun that => Band.Ok that it.thin.subgraph.graph (Check.bandOf it.thin.subgraph.graph b) cover point it.values.signed it.auditor (Chance.part d (b + (1 : ℕ)))) Band.result ((Check.charge (134217728 : ℕ))) (it.band b)
  result : it.result = (((Check.charge (Check.unitsOf cover it.thin.arcs (3 : ℕ))) + (Check.scored (Check.auditThin it.root.graph (Check.Span.mk (0 : ℕ) it.root.graph.vertices) (cover.cutoff (0 : ℕ)) it.thin it.auditor (Chance.part d (0 : ℕ))))) + (∑ b ∈ (Finset.range (7 : ℕ)), (it.band b)))

set_option genInjectivity false in
structure Cycles where
  ladders : Ladders
  group : ℕ → ℝ
  balance : ℝ
  lost : ℕ
  residue : ℕ → ℕ
  score : ℝ
  result : ℕ

structure Cycles.Ok (it : Cycles) (q : Site) (view : View) (cover : Cover) (quartic : Quartic) (claim : ℕ → ℕ → ℕ) (point : ℕ → Point) (d : Chance.Draw) : Prop where
  ladders : Ladders.Ok it.ladders view cover quartic.plan point
  group : ∀ (g : ℕ), Runs (fun that => Group.Ok that q view cover quartic point it.ladders g (Chance.part d g)) Group.result ((Check.charge (134217728 : ℕ))) (it.group g)
  balance : it.balance = (∑ g ∈ (Finset.range cover.groups), (it.group g))
  score : it.score = ((it.balance - (Check.account it.residue it.lost)) * (Check.dyadic (576 : ℕ)))
  balanced : (((abs it.score) < (Nat.cast (1152921504606846976 : ℕ) : ℝ)) ∧ (it.lost < (134217728 : ℕ)))
  audited : ((it.score + (21 : ℝ)) ≤ (quartic.margin + quartic.offset))
  agrees : (∀ j < (2 : ℕ), (((it.residue j) < (1152921504606846976 : ℕ)) ∧ (((it.residue j) % (point j).modulus.p) = (Check.claimedResidue (point j) claim))))
  result : it.result = (0 : ℕ)

end
end Check
end

section -- N.Certificate
/-! Bounds the free energy of a ring, from an approximate fixed point B, C of its corner transfer matrix equations.

Generated from num/certificate.py. -/
namespace Check
open scoped Classical
noncomputable section
set_option autoImplicit false
set_option genSizeOf false

/-- What is claimed about a fixed point. `quartic` is within `error` of Σ w Tr G⁴, `defect` bounds E₀, and `gap` holds for the narrow strips. -/
structure Bounds where
  quartic : ℝ
  error : ℝ
  defect : ℝ
  mass : ℝ
  gap : ℝ
  loss : ℝ

structure Witness where
  bounds : Bounds
  claims : ℕ → ℕ → ℕ → ℕ
  lanes : ℕ
  cutoff : ℕ
  cover : Cover
  lumping : Lumping

set_option genInjectivity false in
structure Evaluations where
  points : Points
  quadratic : ℕ → ℕ
  cycles : ℕ → ℕ
  result : ℕ

structure Evaluations.Ok (it : Evaluations) (q : Site) (view : View) (scales : Scales) (witness : Witness) (quartic : Quartic) (d : Chance.Draw) : Prop where
  points : Points.Ok it.points d
  quadratic : ∀ (unused : ℕ), Runs (fun that => Quadratic.Ok that q.layers view scales witness.claims it.points.point) Quadratic.result ((1 : ℕ)) (it.quadratic unused)
  cycles : ∀ (unused : ℕ), Runs (fun that => Cycles.Ok that q view witness.cover quartic (witness.claims (2 : ℕ)) it.points.point (Chance.part d (2 : ℕ))) Cycles.result ((1 : ℕ)) (it.cycles unused)
  result : it.result = ((it.quadratic (0 : ℕ)) + (it.cycles (0 : ℕ)))

set_option genInjectivity false in
structure Identities where
  quartic : Quartic
  result : Chance.Draw → ℕ

structure Identities.Ok (it : Identities) (q : Site) (view : View) (scales : Scales) (witness : Witness) : Prop where
  quartic : Quartic.Ok it.quartic q view witness.cover (witness.claims (2 : ℕ)) witness.bounds.quartic witness.bounds.error
  result : ∀ (d : Chance.Draw), Runs (fun that => Evaluations.Ok that q view scales witness it.quartic d) Evaluations.result ((1 : ℕ)) (it.result d)

set_option genInjectivity false in
structure Certificates where
  trace2 : ℕ → ℕ → ℝ
  kappa : ℕ → ℕ → ℝ
  isNormalised : ℕ → Prop
  gap : ℕ → ℕ
  scales : ℕ → Scales
  identities : ℕ → Chance.Draw → ℕ

structure Certificates.Ok (it : Certificates) (sites : ℕ → Site) (views : ℕ → View) (metric : Metric) (witness : ℕ → Witness) : Prop where
  trace2 : ∀ (c : ℕ) (isUpper : ℕ), it.trace2 c isUpper = (((Check.claimedTrace (witness c).claims) + ((((2 : ℝ) * (Nat.cast isUpper : ℝ)) - (1 : ℝ)) * ((witness c).bounds.loss * (Check.dyadic (462 : ℕ))))))
  kappa : ∀ (c : ℕ) (isUpper : ℕ), it.kappa c isUpper = ((Check.short (((witness c).bounds.quartic + ((((2 : ℝ) * (Nat.cast isUpper : ℝ)) - (1 : ℝ)) * (witness c).bounds.error)) / (it.trace2 c ((1 : ℕ) - isUpper)))))
  isNormalised : ∀ (c : ℕ), it.isNormalised c = (let bounds : Bounds := (witness c).bounds; let defect : ℝ := ((Real.sqrt (((Check.claimed ((witness c).claims (1 : ℕ)) (0 : ℕ)) * (Check.dyadic (0 : ℕ))) * (Check.dyadic (383 : ℕ)))) + bounds.loss); ((((abs defect) ≤ bounds.defect) ∧ (bounds.defect ≤ (0.0000000001 : ℝ))) ∧ (((1 : ℝ) ≤ (it.trace2 c (0 : ℕ))) ∧ (((1.001 : ℝ) ≤ (it.kappa c (0 : ℕ))) ∧ (((0 : ℝ) < bounds.gap) ∧ (bounds.gap ≤ (0.5 : ℝ)))))))
  normalised : (∀ c < (2 : ℕ), (it.isNormalised c))
  gap : ∀ (c : ℕ), Runs (fun that => Gap.Ok that (sites c) (views c) (metric.corner.diagonal c (0 : ℕ)) (metric.floor c) (witness c).lumping ((0.999 : ℝ) * (witness c).bounds.gap) (((0.999 : ℝ) * (witness c).bounds.gap) * ((it.kappa c (0 : ℕ)) ^ (2 : ℕ))) (witness c).bounds.mass) Gap.result ((1 : ℕ)) (it.gap c)
  gapped : (∀ c < (2 : ℕ), ((it.gap c) = (0 : ℕ)))
  scales : ∀ (c : ℕ), it.scales c = ((Check.Scales.mk (metric.divisor c) (metric.weight c) (witness c).lanes (witness c).cutoff (witness c).bounds.loss))
  identities : ∀ (c : ℕ), Runs (fun that => Identities.Ok that (sites c) (views c) (it.scales c) (witness c)) Identities.result (fun _ => (1 : ℕ)) (it.identities c)

end
end Check
end

section -- N.Excess
/-! How far the free energy can exceed log κ. See `Rates` in lean/T/Cyl.lean.

Generated from num/excess.py. -/
namespace Check
open scoped Classical
noncomputable section
set_option autoImplicit false
set_option genSizeOf false

/-- The cylinder of circumference n shows that the strips up to this width have the gap `rate`. -/
structure Cylinders where
  n : ℕ
  width : ℕ
  rate : ℝ

set_option genInjectivity false in
structure Excess where
  n : ℕ
  width : ℕ
  rate : ℝ
  variance : ℝ
  spread : ℝ
  result : ℝ

structure Excess.Ok (it : Excess) (bounds : Bounds) (residual : ℕ → ℝ) (cylinders : Cylinders) : Prop where
  n : it.n = cylinders.n
  width : it.width = cylinders.width
  rate : it.rate = cylinders.rate
  variance : it.variance = (((1.0001 : ℝ) * (((((residual (1 : ℕ)) ^ (2 : ℕ)) + ((2 : ℝ) * (residual (0 : ℕ)))) + bounds.defect) ^ (2 : ℕ))) + ((0.2 : ℝ) * (bounds.defect ^ (2 : ℕ))))
  spread : it.spread = (((280 : ℝ) * it.variance) + ((bounds.gap ^ (it.n - (2 : ℕ))) * ((29 : ℝ) * (bounds.mass ^ (2 : ℕ)))))
  sized : (((it.n % (2 : ℕ)) = (0 : ℕ)) ∧ ((((80 : ℕ) ≤ it.n) ∧ (it.n ≤ (116 : ℕ))) ∧ (((it.width % (2 : ℕ)) = (0 : ℕ)) ∧ (((400 : ℕ) ≤ it.width) ∧ (it.width ≤ (4096 : ℕ))))))
  small : ((((0.5 : ℝ) ≤ it.rate) ∧ (it.rate ≤ (0.685 : ℝ))) ∧ ((((0.000000000000000000000000000000000000000000001 : ℝ) ≤ it.variance) ∧ (it.variance ≤ (0.00000000000000000001 : ℝ))) ∧ (((7.1 : ℝ) * (bounds.defect ^ (2 : ℕ))) ≤ it.variance)))
  gapped : (((((Nat.cast it.width : ℝ) + (2 : ℝ)) ^ (2 : ℕ)) * it.spread) ≤ (it.rate ^ it.n))
  pinned : ((((Nat.cast (22000000000 : ℕ) : ℝ) * it.spread) ≤ ((0.73 : ℝ) ^ it.n)) ∧ (((7000 : ℝ) * (((1.02 : ℝ) * it.rate) ^ it.width)) ≤ (((0.73 : ℝ) ^ it.width) * (it.variance ^ (2 : ℕ)))))
  result : it.result = (((((1.0001 : ℝ) * it.variance) / ((1 : ℝ) - bounds.gap)) / ((1 : ℝ) - it.rate)) + (((4 : ℝ) * (((2.4 : ℝ) * it.variance) / (((1 : ℝ) - ((1.02 : ℝ) * it.rate)) ^ (2 : ℕ)))) / (Nat.cast it.width : ℝ)))

end
end Check
end

section -- N.Sections
/-! The sections of the data. Those from SIZES on are doubled, with one for each certificate.

Generated from num/sections.py. -/
namespace Check
open scoped Classical
noncomputable section
set_option autoImplicit false
set_option genSizeOf false

scoped notation "TUNING" => 0

scoped notation "SHARED_SIZES" => 1

scoped notation "SHARED_REALS" => 2

scoped notation "LIMITS" => 3

scoped notation "INDICES" => 4

scoped notation "NORMALS" => 5

scoped notation "SHAPES" => 6

scoped notation "PROFILE_CODES" => 7

scoped notation "SIZES" => 8

scoped notation "REALS" => 10

scoped notation "LEAVES" => 12

scoped notation "NODE_ORDER" => 14

scoped notation "RUN_ORDER" => 16

scoped notation "BALANCES" => 18

scoped notation "KINDS" => 20

scoped notation "SPECIALS" => 22

scoped notation "TESTS" => 24

end
end Check
end

section -- N.Fractions
/-! Numbers between 0 and 1, with three limbs of 32 bits. A fraction f often stands for 2 f - 1.

A pair is a word whose halves are the top limbs of two fractions.

Generated from num/fractions.py. -/
namespace Check
open scoped Classical
noncomputable section
set_option autoImplicit false
set_option genSizeOf false

scoped notation "TOP" => 4294967296

scoped notation "BAD" => 18446744073709551615

structure Fraction where
  top : ℕ
  middle : ℕ
  bottom : ℕ

def fractionOf (top : ℕ) (low : ℕ) :=
  ((Check.Fraction.mk (top % (4294967296 : ℕ)) (low / (4294967296 : ℕ)) (low % (4294967296 : ℕ))))

structure Limbs where
  low : ℕ
  high : ℕ

def limbsOf (half : ℕ) (pair : ℕ) :=
  (let low : ℕ := (pair % (4294967296 : ℕ)); let high : ℕ := (pair / (4294967296 : ℕ)); let first : ℕ := (if ((half % (2 : ℕ)) = (0 : ℕ)) then low else high); (Check.Limbs.mk first ((((low + high) + (4294967296 : ℕ)) - first) % (4294967296 : ℕ))))

def halfOf (pair : ℕ) (half : ℕ) :=
  ((if ((half % (2 : ℕ)) = (0 : ℕ)) then (pair % (4294967296 : ℕ)) else (pair / (4294967296 : ℕ))))

def signedPair (word : ℕ) (pair : ℕ) :=
  ((if (word < (9223372036854775808 : ℕ)) then pair else ((18446744073709551615 : ℕ) - pair)))

def pairOf (sums : Limbs) :=
  ((((sums.high / (4294967296 : ℕ)) * (4294967296 : ℕ)) + (sums.low / (4294967296 : ℕ))))

def limbProduct (x : ℕ) (y : ℕ) :=
  ((((((x * y) / (2147483648 : ℕ)) + (8589934591 : ℕ)) - (x + y)) % (4294967296 : ℕ)))

def productLimbs (pair : ℕ) (other : Limbs) :=
  ((Check.Limbs.mk (Check.limbProduct (pair % (4294967296 : ℕ)) other.low) (Check.limbProduct (pair / (4294967296 : ℕ)) other.high)))

def signedFraction (sign : ℕ) (a : Fraction) :=
  (let limb : ℕ → ℕ := fun (x : ℕ) => ((if ((sign % (2 : ℕ)) = (0 : ℕ)) then x else ((4294967295 : ℕ) - x))); (Check.Fraction.mk (limb a.top) (limb a.middle) (limb a.bottom)))

/-- The upper part of a b is in units of 2^-64, and the lower part in units of 2^-96. -/
def partialProduct (isUpper : Prop) (a : Fraction) (b : Fraction) :=
  (let first : ℕ := (a.top * b.middle); let second : ℕ := (a.middle * b.top); (if isUpper then ((a.top * b.top) + ((first / (4294967296 : ℕ)) + (second / (4294967296 : ℕ)))) else (((((first % (4294967296 : ℕ)) + (second % (4294967296 : ℕ))) + ((a.top * b.bottom) / (4294967296 : ℕ))) + ((a.middle * b.middle) / (4294967296 : ℕ))) + ((a.bottom * b.top) / (4294967296 : ℕ)))))

def signedProduct (a : Fraction) (b : Fraction) :=
  (let part : Prop → ℕ := fun (isUpper : Prop) => (((Check.partialProduct isUpper a b) + (Check.partialProduct isUpper (Check.signedFraction (1 : ℕ) a) (Check.signedFraction (1 : ℕ) b)))); let lower : ℕ := (part ((0 : ℕ) = (1 : ℕ))); let upper : ℕ := ((part ((0 : ℕ) = (0 : ℕ))) + (lower / (4294967296 : ℕ))); (Check.Fraction.mk (upper / (4294967296 : ℕ)) (upper % (4294967296 : ℕ)) (lower % (4294967296 : ℕ))))

/-- What a sum of products of limbs needs, to stand for the sum of their signed values. Each term uses one more than its coefficient. -/
def narrowBase (count : ℕ) (used : ℕ) :=
  (let rest : ℕ := ((4294967296 : ℕ) - used); (if ((min rest count) = (0 : ℕ)) then (18446744073709551615 : ℕ) else (((rest / (2 : ℕ)) + count) * (4294967297 : ℕ))))

/-- A coefficient is its upper usage minus its lower one. -/
def usage (isLower : ℕ) (c : Fraction) :=
  ((if (isLower = (0 : ℕ)) then (((c.top * (4294967296 : ℕ)) + c.middle) + (1 : ℕ)) else ((4294967296 : ℕ) - c.bottom)))

def wideBase (isUpper : Prop) (used : ℕ → ℕ) :=
  (let rest : ℕ := ((18446744073709551615 : ℕ) - (used (0 : ℕ))); (if (rest = (0 : ℕ)) then (18446744073709551615 : ℕ) else (if isUpper then (rest / (2 : ℕ)) else (((((rest % (2 : ℕ)) + (1 : ℕ)) * (4294967296 : ℕ)) + (used (1 : ℕ))) / (2 : ℕ)))))

/-- Two limbs of size 2^1056 / 2^shift. -/
def shiftedDown (size : Wide) (shift : ℕ) :=
  (let down : ℕ := (Check.power (shift % (48 : ℕ))); let up : ℕ := (Check.power ((48 : ℕ) - (shift % (48 : ℕ)))); let high : ℕ := (size.high / down); let middle : ℕ := (((size.high % down) * up) + (size.low / down)); let low : ℕ := ((size.low % down) * up); let limb : ℕ → ℕ := fun (k : ℕ) => ((if (k = (23 : ℕ)) then high else (if (k = (22 : ℕ)) then middle else (if (k = (21 : ℕ)) then low else (0 : ℕ))))); (Check.Wide.mk (limb ((shift / (48 : ℕ)) + (1 : ℕ))) (limb (shift / (48 : ℕ)))))

def ratioOf (size : Wide) (numerator : ℕ) (denominator : ℕ) :=
  (let high : ℕ := (size.high * numerator); (Check.carried (high / denominator) ((((high % denominator) * (281474976710656 : ℕ)) + (size.low * numerator)) / denominator)))

/-- Multiplies by the scales `left` and `right`, and divides by the scale `own`. -/
def rescaled (size : Wide) (left : ℕ) (right : ℕ) (own : ℕ) :=
  (let aligned : Wide := (Check.shiftedDown size (((own / (128 : ℕ)) + (1312 : ℕ)) - ((left / (128 : ℕ)) + (right / (128 : ℕ))))); (Check.ratioOf (Check.ratioOf aligned (Check.mantissa (left % (128 : ℕ))) (Check.mantissa (own % (128 : ℕ)))) (Check.mantissa (right % (128 : ℕ))) (16384 : ℕ)))

/-- Nearly the top limb of the rescaled magnitude. -/
def narrowCoefficient (value : Wide) (left : ℕ) (right : ℕ) (own : ℕ) :=
  (let size : Wide := (Check.magnitude value); let exponent : ℕ := ((((left / (128 : ℕ)) + (right / (128 : ℕ))) + (512 : ℕ)) - (own / (128 : ℕ))); let part : ℕ → ℕ → ℕ := fun (limb : ℕ) (unit : ℕ) => (((limb * (Check.power ((min limb (1 : ℕ)) * (exponent - unit)))) / (Check.power (min (unit - exponent) (48 : ℕ))))); (((((((part size.high (768 : ℕ)) + (part size.low (816 : ℕ))) * (Check.mantissa (left % (128 : ℕ)))) / (Check.mantissa (own % (128 : ℕ)))) * (Check.mantissa (right % (128 : ℕ)))) + (268435456 : ℕ)) / (536870912 : ℕ)))

end
end Check
end

section -- N.Signals
/-! The precision of the rows of a circuit. A row is a sum of terms, and is computed as a multiple of its range, between -1 and 1.

The `info` of a row has the levels of its error and range. A row of depth 0 has no terms, and one of depth 1 sums them with 32 bits.
A deeper row does that, in its narrow range, for the terms below its split. It adds the wide ones with 32 bits times its depth.

Generated from num/signals.py. -/
namespace Check
open scoped Classical
noncomputable section
set_option autoImplicit false
set_option genSizeOf false

scoped notation "PLAIN" => 0

scoped notation "PRODUCT" => 1

scoped notation "CROSSED" => 2

scoped notation "LEVELS" => 65536

scoped notation "TIER" => 4611686018427387904

scoped notation "LONGEST" => 33554432

scoped notation "NARROW_WORD" => 0

scoped notation "TOP_WORD" => 1

scoped notation "LOW_WORD" => 2

scoped notation "ERROR_STEP" => 5

/-- The value of a row, at the mirror images of the probes if `half` is 1. -/
structure Signal where
  info : ℕ
  id : ℕ
  half : ℕ

/-- In a PLAIN row, the left factor is equal to its range. Otherwise it is in the earlier lane, and in a CROSSED row the right factor is in the later. -/
structure Term where
  coefficient : Coefficient
  left : Signal
  right : Signal

def widthOf (style : ℕ) :=
  (((1 : ℕ) + (min style (1 : ℕ))))

def errorOf (info : ℕ) :=
  ((info % (65536 : ℕ)))

def rangeOf (info : ℕ) :=
  (((info / (65536 : ℕ)) % (65536 : ℕ)))

def narrowOf (info : ℕ) :=
  (((info / (4294967296 : ℕ)) % (65536 : ℕ)))

def splitOf (info : ℕ) :=
  ((((info / (281474976710656 : ℕ)) % (16384 : ℕ)) * (4 : ℕ)))

def isWide (info : ℕ) (size : ℕ) :=
  ((((9223372036854775808 : ℕ) ≤ info) ∧ ((Check.splitOf info) ≤ size)))

def scaleOf (info : ℕ) (wide : Prop) :=
  ((if wide then (Check.rangeOf info) else (if ((9223372036854775808 : ℕ) ≤ info) then (Check.narrowOf info) else (Check.rangeOf info))))

def viewed (half : ℕ) (signal : Signal) :=
  ((Check.Signal.mk signal.info signal.id half))

def exact (range : ℕ) (id : ℕ) :=
  ((Check.Signal.mk ((range % (65536 : ℕ)) * (65536 : ℕ)) id (0 : ℕ)))

def linear (coefficient : Coefficient) (signal : Signal) :=
  ((Check.Term.mk coefficient (Check.exact (32768 : ℕ) (0 : ℕ)) signal))

def gateTerm (coefficient : ℕ → Coefficient) (signal : ℕ → Signal) (t : ℕ) :=
  ((Check.linear (coefficient t) (signal t)))

def sizeBound (info : ℕ) :=
  ((Check.plus (Check.rangeOf info) (Check.errorOf info)))

def termSize (level : ℕ) (left : ℕ) (right : ℕ) :=
  ((((level + left) + right) - (65536 : ℕ)))

/-- The levels of the error and size of a term. -/
def termInfo (style : ℕ) (level : ℕ) (error : ℕ) (left : ℕ) (right : ℕ) :=
  (let size : ℕ := (Check.termSize level (Check.rangeOf left) (Check.rangeOf right)); let ofRight : ℕ := ((Check.plus (error + (Check.rangeOf right)) (level + (Check.errorOf right))) + (Check.rangeOf left)); let passed : ℕ := ((if (style = (0 : ℕ)) then ofRight else (Check.plus ofRight ((level + (Check.errorOf left)) + (Check.sizeBound right)))) - (65536 : ℕ)); (if ((max size passed) < (65536 : ℕ)) then ((size * (65536 : ℕ)) + passed) else (4294967295 : ℕ)))

def infoOf (style : ℕ) (term : Term) :=
  ((Check.termInfo style term.coefficient.level term.coefficient.error term.left.info term.right.info))

def shiftOf (step : ℕ) (info : ℕ) :=
  (((((196608 : ℕ) + ((if (step = (0 : ℕ)) then (23 : ℕ) else (if (step < (5 : ℕ)) then (28 : ℕ) else (145 : ℕ))) * (128 : ℕ))) - ((2560 : ℕ) * step)) - (Check.splitOf info)))

/-- An info is found in steps, from sums over the terms. Step 0 finds the narrow range. Then four steps try to find the range, and four the error. -/
def shareOf (step : ℕ) (info : ℕ) (shift : ℕ) (term : ℕ) :=
  (let size : ℕ := (Check.rangeOf term); let wide : Prop := (Check.isWide info size); (if (step < (5 : ℕ)) then (Check.clip (if (step = (0 : ℕ)) then ((size + shift) + (if wide then (2560 : ℕ) else (0 : ℕ))) else (if wide then (size + shift) else (0 : ℕ)))) else (if (size < (Check.scaleOf info wide)) then (Check.clip ((Check.errorOf term) + shift)) else (8796093022208 : ℕ))))

/-- Each narrow term adds to the rounding errors of all the others. -/
def firstInfo (cutoff : ℕ) (length : ℕ) :=
  (((((min length (1 : ℕ)) * (2 : ℕ)) * (4611686018427387904 : ℕ)) + ((((cutoff + (3968 : ℕ)) - (Check.logAbove (length + (2 : ℕ)))) / (4 : ℕ)) * (281474976710656 : ℕ))))

def isPending (step : ℕ) (info : ℕ) :=
  ((((step % (5 : ℕ)) = (0 : ℕ)) ∨ ((if (step < (5 : ℕ)) then (Check.rangeOf info) else (Check.errorOf info)) = (0 : ℕ))))

def withNarrow (info : ℕ) (shift : ℕ) (n : ℕ) :=
  (let narrow : ℕ := ((Check.levelOfSum (n % (8796093022208 : ℕ)) shift) + (2 : ℕ)); (if (n < (8796093022208 : ℕ)) then ((info - ((4611686018427387904 : ℕ) * (info / (9223372036854775808 : ℕ)))) + (narrow * (65536 : ℕ))) else (info + (narrow * (4294967296 : ℕ)))))

/-- The rounding error of a term. -/
def rounding (info : ℕ) (shift : ℕ) :=
  (let depth : ℕ := (info / (4611686018427387904 : ℕ)); ((Check.clip (((Check.scaleOf info ((0 : ℕ) = (1 : ℕ))) + shift) - (4021 : ℕ))) + (if (depth = (1 : ℕ)) then (0 : ℕ) else (Check.clip (((Check.rangeOf info) + shift) - ((3840 : ℕ) * depth))))))

/-- Reading the operands and storing the result count as two more terms, or six in a sum of products. -/
def rowError (style : ℕ) (length : ℕ) (lost : ℕ) (info : ℕ) (shift : ℕ) :=
  ((if (length < (33554432 : ℕ)) then ((Check.clip (lost + shift)) + (Check.rounding info (shift + (Check.logAbove ((length + ((4 : ℕ) * (min style (1 : ℕ)))) + (1 : ℕ)))))) else (8796093022208 : ℕ)))

def unclipped (shift : ℕ) (n : ℕ) :=
  ((if (n < (8796093022208 : ℕ)) then ((Check.levelOfSum n shift) + (2 : ℕ)) else (0 : ℕ)))

def withRange (info : ℕ) (range : ℕ) :=
  ((if (range = (0 : ℕ)) then info else (((info % (4611686018427387904 : ℕ)) + (range * (65536 : ℕ))) + ((4611686018427387904 : ℕ) * (if (range < ((Check.splitOf info) + (384 : ℕ))) then (1 : ℕ) else (if (range < ((Check.splitOf info) + (3968 : ℕ))) then (2 : ℕ) else (3 : ℕ)))))))

def withError (info : ℕ) (error : ℕ) :=
  ((((info / (65536 : ℕ)) * (65536 : ℕ)) + (if (error < (65536 : ℕ)) then error else (0 : ℕ))))

def refined (style : ℕ) (length : ℕ) (lost : ℕ) (step : ℕ) (info : ℕ) (n : ℕ) :=
  (let shift : ℕ := (Check.shiftOf step info); (if (step = (0 : ℕ)) then (Check.withNarrow info shift n) else (if (step < (5 : ℕ)) then (Check.withRange info (Check.unclipped shift (n + (Check.clip ((Check.narrowOf info) + shift))))) else (Check.withError info (Check.unclipped shift (n + (Check.rowError style length lost info shift)))))))

def rowInfo (style : ℕ) (length : ℕ) (lost : ℕ) (cutoff : ℕ) (shares : ℕ → ℕ → ℕ → ℕ) :=
  (let refine : ℕ → ℕ → ℕ := fun (step : ℕ) (known : ℕ) => ((Check.refined style length lost step known (shares step known (Check.shiftOf step known)))); let next : ℕ → ℕ → ℕ := fun (step : ℕ) (known : ℕ) => ((if (Check.isPending step known) then (refine step known) else known)); let three : ℕ → ℕ → ℕ := fun (step : ℕ) (known : ℕ) => ((if (Check.isPending step known) then (next (step + (2 : ℕ)) (next (step + (1 : ℕ)) (refine step known))) else known)); (three (6 : ℕ) (refine (5 : ℕ) (three (2 : ℕ) (next (1 : ℕ) (refine (0 : ℕ) (Check.firstInfo cutoff length)))))))

def wideCoefficient (field : ℕ) (high : ℕ) (low : ℕ) (left : ℕ) (right : ℕ) (own : ℕ) :=
  (let size : Wide := (Check.rescaled (Check.magnitude (Check.Wide.mk high low)) left right own); (if (field = (1 : ℕ)) then (size.high / (32768 : ℕ)) else (((size.high % (32768 : ℕ)) * (562949953421312 : ℕ)) + ((2 : ℕ) * size.low))))

/-- A term has the coefficient 0 in the tier that it doesn't belong to. -/
def termWord (field : ℕ) (info : ℕ) (high : ℕ) (low : ℕ) (level : ℕ) (left : ℕ) (right : ℕ) (operand : ℕ) :=
  (let wide : Prop := (Check.isWide info (Check.termSize level left right)); let value : Wide := (Check.Wide.mk (high % (281474976710656 : ℕ)) (low % (281474976710656 : ℕ))); (if (field = (0 : ℕ)) then (((operand % (4294967296 : ℕ)) * (4294967296 : ℕ)) + (if wide then (0 : ℕ) else (Check.narrowCoefficient value (left % (65536 : ℕ)) (right % (65536 : ℕ)) (Check.scaleOf info ((0 : ℕ) = (1 : ℕ)))))) else (if wide then (Check.wideCoefficient field high low left right (Check.rangeOf info)) else (0 : ℕ))))

def wordOf (field : ℕ) (info : ℕ) (term : Term) :=
  (let c : Coefficient := term.coefficient; let flags : ℕ := ((((c.sign + (Check.signOf c.value)) % (2 : ℕ)) * (2 : ℕ)) + (term.right.half % (2 : ℕ))); (Check.termWord field info c.value.high c.value.low c.level (Check.rangeOf term.left.info) (Check.rangeOf term.right.info) ((flags * (1073741824 : ℕ)) + (term.right.id % (1073741824 : ℕ)))))

def leftWord (term : Term) :=
  ((((term.left.id % (1073741824 : ℕ)) * (4294967296 : ℕ)) + (1 : ℕ)))

end
end Check
end

section -- N.Stages
/-! A circuit is built in stages, whose rows only use earlier rows. Each term takes one word, and a product takes a second for its left factor.

Generated from num/stages.py. -/
namespace Check
open scoped Classical
noncomputable section
set_option autoImplicit false
set_option genSizeOf false

scoped notation "INFO" => 3

scoped notation "SHAPE" => 4

/-- `lost` bounds what the terms leave out, and `cutoff` is the error that a term can afford. -/
structure Rows where
  lists : Lists
  term : ℕ → ℕ → Term
  lost : ℕ → ℕ
  cutoff : ℕ → ℕ
  style : ℕ

/-- The circuit so far, and the signals of its last stage. The fields below INFO describe a word, and the others a row. -/
structure Segment where
  rows : ℕ
  words : ℕ
  describe : ℕ → ℕ → ℕ
  signal : ℕ → Signal

def shapeOf (style : ℕ) (first : ℕ) (count : ℕ) :=
  (((((style * (67108864 : ℕ)) + count) * (1073741824 : ℕ)) + first))

set_option genInjectivity false in
structure Stage where
  lists : Lists
  width : ℕ
  count : ℕ
  info : ℕ → ℕ
  word : ℕ → ℕ → ℕ
  shape : Span → ℕ
  own : ℕ → ℕ → ℕ
  describe : ℕ → ℕ → ℕ
  segment : Segment

structure Stage.Ok (it : Stage) (previous : Segment) (rows : Rows) : Prop where
  lists : it.lists = rows.lists
  width : it.width = (Check.widthOf rows.style)
  count : it.count = (it.lists.start it.lists.rows)
  info : ∀ (r : ℕ), it.info r = (let first : ℕ := (it.lists.start r); let length : ℕ := ((it.lists.start (r + (1 : ℕ))) - first); let term : ℕ → Term := (rows.term r); let candidate : ℕ → ℕ := (it.lists.candidate r); let summary : ℕ → ℕ := fun (j : ℕ) => ((Check.infoOf rows.style (term (candidate (first + j))))); (Check.rowInfo rows.style length (rows.lost r) (rows.cutoff r) (fun (step : ℕ) (known : ℕ) (shift : ℕ) => (∑ j ∈ (Finset.range length), (Check.shareOf step known shift (summary j))))))
  word : ∀ (field : ℕ) (k : ℕ), it.word field k = (let choice : Choice := (Check.choiceOf (it.lists.packed (k / it.width))); let term : Term := (rows.term choice.row choice.candidate); (if ((k % it.width) = (1 : ℕ)) then (Check.leftWord term) else (Check.wordOf field (it.info choice.row) term)))
  shape : ∀ (span : Span), it.shape span = ((Check.shapeOf rows.style (previous.words + (it.width * span.first)) (Check.lengthOf span)))
  own : ∀ (field : ℕ) (x : ℕ), it.own field x = ((if (field < (3 : ℕ)) then (it.word field x) else (if (field = (3 : ℕ)) then (it.info x) else (it.shape (Check.spanOf it.lists.start x)))))
  describe : ∀ (field : ℕ) (x : ℕ), it.describe field x = (let first : ℕ := (if (field < (3 : ℕ)) then previous.words else previous.rows); (if (x < first) then (previous.describe field x) else (it.own field (x - first))))
  segment : it.segment = (Check.Segment.mk (previous.rows + it.lists.rows) (previous.words + (it.width * it.count)) it.describe (fun (r : ℕ) => (Check.Signal.mk (it.info r) (previous.rows + r) (0 : ℕ))))

def lossless (lists : Lists) (term : ℕ → ℕ → Term) (cutoff : ℕ → ℕ) (style : ℕ) :=
  ((Check.Rows.mk lists term (fun (r : ℕ) => (0 : ℕ)) cutoff style))

set_option genInjectivity false in
/-- Row r has the terms `gate r t` times `source (first r + t)`. Those below the cutoff are left out, and count as errors. -/
structure Sparse where
  size : ℕ → ℕ
  level : ℕ → ℕ → ℕ
  kept : Select
  lost : ℕ → ℕ
  stage : Stage
  segment : Segment

structure Sparse.Ok (it : Sparse) (previous : Segment) (count : ℕ) (width : ℕ → ℕ) (gate : ℕ → ℕ → Coefficient) (sources : ℕ) (source : ℕ → Signal) (first : ℕ → ℕ) (cutoff : ℕ → ℕ) : Prop where
  size : ∀ (t : ℕ), it.size t = ((Check.sizeBound (source t).info))
  level : ∀ (r : ℕ), it.level r = (let row : ℕ → Coefficient := (gate r); let sizes : ℕ → ℕ := (Check.shifted it.size (first r)); (fun (t : ℕ) => ((row t).level + (sizes t))))
  kept : Select.Ok it.kept count (fun (r : ℕ) => (Check.Span.mk (0 : ℕ) (width r))) (44 : ℕ) (fun (r : ℕ) => (Check.sieve ((cutoff r) + (32768 : ℕ)) (it.level r)))
  lost : ∀ (r : ℕ), it.lost r = (((Check.droppedBy it.kept ((cutoff r) + (32768 : ℕ)) (Check.members it.kept.chunks.start r)) - (32768 : ℕ)))
  stage : Stage.Ok it.stage previous (Check.Rows.mk it.kept.lists (fun (r : ℕ) => (Check.gateTerm (gate r) (fun (t : ℕ) => (source ((first r) + t))))) it.lost (fun (r : ℕ) => ((cutoff r) + (512 : ℕ))) (0 : ℕ))
  segment : it.segment = it.stage.segment

end
end Check
end

section -- N.Program
/-! Compiles a circuit. A slot has a cell for each lane, or for each couple of lanes if it belongs to one of the last rows.

The first slot of a row sums its narrow terms. A deep row then has two lower slots if its depth is 3, two upper slots, and a slot for their pair.

Generated from num/program.py. -/
namespace Check
open scoped Classical
noncomputable section
set_option autoImplicit false
set_option genSizeOf false

scoped notation "LANES" => 8

scoped notation "COUPLES" => 28

scoped notation "INPUT_SLOTS" => 5

scoped notation "FIRST_CELL" => 6

def slotsOf (info : ℕ) :=
  (((info / (4611686018427387904 : ℕ)) * ((1 : ℕ) + (info / (9223372036854775808 : ℕ)))))

/-- The terms of a slot, and the numbers of slots of its row on either side. -/
structure Head where
  first : ℕ
  count : ℕ
  style : ℕ
  before : ℕ
  after : ℕ

def headOf (word : ℕ) :=
  ((Check.Head.mk ((word / (8 : ℕ)) % (1073741824 : ℕ)) ((word / (8589934592 : ℕ)) % (67108864 : ℕ)) ((word / (576460752303423488 : ℕ)) % (4 : ℕ)) (word / (2305843009213693952 : ℕ)) (word % (8 : ℕ))))

def addressOf (word : ℕ) :=
  (((word / (4294967296 : ℕ)) % (1073741824 : ℕ)))

set_option genInjectivity false in
/-- The last slot of a deep row has no terms. Its head and base hold the coefficient of the narrow sum. -/
structure Program where
  describe : ℕ → ℕ → ℕ
  isSummarised : ℕ → Prop
  slots : Ragged
  firstSlot : ℕ
  uncoupled : ℕ
  firstCell : ℕ → ℕ
  address : ℕ → ℕ
  word : ℕ → ℕ
  wide : Where
  widePosition : ℕ → ℕ
  wideWord : ℕ → ℕ
  link : ℕ → ℕ → ℕ
  widened : Head → ℕ
  rowHead : ℕ → ℕ
  head : ℕ → ℕ
  firstBase : ℕ → Head → ℕ
  laterBase : ℕ → Head → ℕ
  base : ℕ → ℕ

structure Program.Ok (it : Program) (inputs : ℕ) (firstCoupled : ℕ) (circuit : Segment) : Prop where
  describe : ∀ (field : ℕ) (x : ℕ), it.describe field x = ((circuit.describe field x))
  isSummarised : ∀ (info : ℕ), it.isSummarised info = ((((Check.errorOf info) ≠ (0 : ℕ)) ∧ (((Check.narrowOf info) < (Check.rangeOf info)) ∧ (info ≤ (18446744073709551615 : ℕ)))))
  summarised : (∀ r ∈ (Finset.Ico inputs circuit.rows), (it.isSummarised (it.describe (3 : ℕ) r)))
  slots : Ragged.Ok it.slots circuit.rows (fun (r : ℕ) => (if (r < inputs) then (5 : ℕ) else (Check.slotsOf (it.describe (3 : ℕ) r))))
  firstSlot : it.firstSlot = ((5 : ℕ) * inputs)
  uncoupled : it.uncoupled = (it.slots.start firstCoupled)
  firstCell : ∀ (slot : ℕ), it.firstCell slot = ((((6 : ℕ) + ((8 : ℕ) * slot)) + ((20 : ℕ) * (slot - it.uncoupled))))
  small : (((it.firstCell it.slots.count) ≤ (1073741824 : ℕ)) ∧ (circuit.words < (1073741824 : ℕ)))
  address : ∀ (id : ℕ), it.address id = ((it.firstCell ((it.slots.start (min ((id % (1073741824 : ℕ)) + (1 : ℕ)) circuit.rows)) - (1 : ℕ))))
  word : ∀ (k : ℕ), it.word k = (let given : ℕ := (if (k < circuit.words) then (it.describe (0 : ℕ) k) else (1 : ℕ)); (((((given / (4611686018427387904 : ℕ)) * (1073741824 : ℕ)) + (it.address (given / (4294967296 : ℕ)))) * (4294967296 : ℕ)) + (given % (4294967296 : ℕ))))
  wide : Where.Ok it.wide circuit.words (fun (k : ℕ) => (((it.word k) % (4294967296 : ℕ)) = (0 : ℕ)))
  widePosition : ∀ (t : ℕ), it.widePosition t = ((it.wide.bits.position t))
  wideWord : ∀ (t : ℕ), it.wideWord t = (let k : ℕ := (it.widePosition (t / (3 : ℕ))); (if ((t % (3 : ℕ)) = (2 : ℕ)) then (it.word (k + (1 : ℕ))) else ((it.describe ((1 : ℕ) + (t % (3 : ℕ))) k) + (if ((t % (3 : ℕ)) = (0 : ℕ)) then (it.word k) else (0 : ℕ)))))
  link : ∀ (field : ℕ) (slot : ℕ), it.link field slot = (let info : ℕ := (it.describe (3 : ℕ) (it.slots.owner slot)); (Check.wideCoefficient field (0 : ℕ) (0 : ℕ) (32768 : ℕ) (Check.narrowOf info) (Check.rangeOf info)))
  widened : ∀ (own : Head), it.widened own = (let rank : ℕ := ((it.wide.bits.find own.first) / (2 : ℕ)); (Check.shapeOf own.style rank (((it.wide.bits.find (own.first + (own.count * (Check.widthOf own.style)))) / (2 : ℕ)) - rank)))
  rowHead : ∀ (slot : ℕ), it.rowHead slot = (let r : ℕ := (it.slots.owner slot); let before : ℕ := (slot - (it.slots.start r)); let after : ℕ := (((it.slots.start (r + (1 : ℕ))) - (1 : ℕ)) - slot); let shape : ℕ := (it.describe (4 : ℕ) r); (((before * (2305843009213693952 : ℕ)) + ((8 : ℕ) * (if (before = (0 : ℕ)) then shape else (if (after = (0 : ℕ)) then (it.link (1 : ℕ) slot) else (it.widened (Check.headOf ((8 : ℕ) * shape))))))) + after))
  head : ∀ (slot : ℕ), it.head slot = ((if (slot < it.firstSlot) then (18446744073709551615 : ℕ) else (it.rowHead slot)))
  firstBase : ∀ (limit : ℕ) (own : Head), it.firstBase limit own = (let weight : ℕ → ℕ := fun (k : ℕ) => ((if ((max (Check.addressOf (it.word k)) (Check.addressOf (it.word (k + (min own.style (1 : ℕ)))))) < limit) then (((it.word k) % (4294967296 : ℕ)) + (1 : ℕ)) else (4294967296 : ℕ))); (Check.narrowBase own.count (∑ k ∈ (Finset.range own.count), (weight (own.first + (k * (Check.widthOf own.style)))))))
  laterBase : ∀ (slot : ℕ) (own : Head), it.laterBase slot own = (let used : ℕ → ℕ := fun (isLower : ℕ) => (let terms : ℕ := (∑ k ∈ (Finset.range own.count), (Check.usage isLower (Check.fractionOf (it.wideWord ((3 : ℕ) * (own.first + k))) (it.wideWord (((3 : ℕ) * (own.first + k)) + (1 : ℕ)))))); ((Check.usage isLower (Check.fractionOf (it.link (1 : ℕ) slot) (it.link (2 : ℕ) slot))) + terms)); (Check.wideBase (own.after ≤ (2 : ℕ)) used))
  base : ∀ (slot : ℕ), it.base slot = (let own : Head := (Check.headOf (it.head slot)); (if (slot < it.firstSlot) then (0 : ℕ) else (if (own.before = (0 : ℕ)) then (it.firstBase (it.firstCell slot) own) else (if (own.after = (0 : ℕ)) then (it.link (2 : ℕ) slot) else (it.laterBase slot own)))))
  convex : (∀ slot < it.slots.count, ((it.base slot) ≠ (18446744073709551615 : ℕ)))

end
end Check
end

section -- N.Tuning
/-! The indices of the tuned numbers. A MASS is the least mass that is kept, and a CUTOFF is the effect that the rounding of a term may have.

Generated from num/tuning.py. -/
namespace Check
open scoped Classical
noncomputable section
set_option autoImplicit false
set_option genSizeOf false

scoped notation "TRIALS" => 0

scoped notation "SOLVE_SWEEPS" => 1

scoped notation "COLUMN_SLOPE" => 2

scoped notation "SLICE_SLOPE" => 3

scoped notation "TEST_SLOPE" => 4

scoped notation "BACK_SLOPES" => 5

scoped notation "SQUARE_WEIGHT" => 7

scoped notation "ENTRY_MASS" => 8

scoped notation "BLOCK_MASS" => 9

scoped notation "NODE_MASS" => 10

scoped notation "NEAR_MASS" => 11

scoped notation "LEAF_MASS" => 12

scoped notation "FAR_MASS" => 13

scoped notation "SQUARE_MASS" => 14

scoped notation "BUNDLE_MASS" => 15

scoped notation "STRAND_MASS" => 16

scoped notation "SHEAF_MASS" => 17

scoped notation "MIDDLE_MASS" => 18

scoped notation "CORNER_CUTOFF" => 19

scoped notation "LINE_CUTOFF" => 20

scoped notation "NODE_CUTOFF" => 21

scoped notation "LEAF_CUTOFF" => 22

scoped notation "ANCHOR_CUTOFF" => 23

scoped notation "SOLVE_CUTOFF" => 24

scoped notation "FIELD_CUTOFFS" => 25

scoped notation "EDGE_CUTOFFS" => 27

scoped notation "PRODUCT_CUTOFFS" => 29

scoped notation "SLICE_CUTOFFS" => 31

scoped notation "BACK_CUTOFFS" => 33

scoped notation "SOLVE_SLOPE" => 39

scoped notation "TUNED" => 40

end
end Check
end

section -- N.Masses
/-! Bounds on what is lost by leaving out terms of x' G(σ)³ x (test 0) and x' G(σ)² x (test 1).

By Schur's test, the linear forms B(s, a, b) x(b) act as if they were orthogonal, with squared norms that are called masses.
So the squared error is at most a sum over the dropped terms, of their masses times their effects. All these are levels.

Generated from num/masses.py. -/
namespace Check
open scoped Classical
noncomputable section
set_option autoImplicit false
set_option genSizeOf false

scoped notation "SQUARED" => 0

scoped notation "SCALED" => 1

scoped notation "INFLATED" => 2

/-- The level of a sum, if it is below the limit. -/
def capped (limit : ℕ) (terms : Finset ℕ) (term : ℕ → ℕ) :=
  (let shift : ℕ := ((199168 : ℕ) - limit); let n : ℕ := (∑ t ∈ terms, (Check.clip ((term t) + shift))); (if (n < (8796093022208 : ℕ)) then (Check.levelOfSum n shift) else limit))

def ofBothTests (level : ℕ → ℕ) :=
  ((Check.plus (level (0 : ℕ)) (level (1 : ℕ))))

set_option genInjectivity false in
/-- An error in column r counts with the `weight`, when output r counts with the level ONE + `emphasis r`. -/
structure Columns where
  leaves : ℕ
  size : ℕ
  nodes : ℕ
  vector : ℕ → ℕ
  factor : Gate → ℕ → ℕ → ℕ
  image : Kronecker
  stressed : ℕ → ℕ
  back : Kronecker
  weight : ℕ → ℕ
  leafWeights : ℕ → ℕ
  leaf : ℕ → ℕ → ℕ
  balance : ℕ → ℕ
  spread : ℕ → ℕ
  overLeaves : ℕ → ℕ → ℕ → ℕ → ℕ
  nodeWeights : ℕ → ℕ
  node : ℕ → ℕ → ℕ → ℕ
  block : ℕ → ℕ → ℕ
  slice : ℕ → ℕ → ℕ

structure Columns.Ok (it : Columns) (q : Site) (emphasis : ℕ → ℕ) (tuning : ℕ → ℕ) : Prop where
  leaves : it.leaves = q.layers.leaves
  size : it.size = q.layers.size
  nodes : it.nodes = (it.size + (256 : ℕ))
  factor : ∀ (gate : Gate) (l : ℕ) (i : ℕ), it.factor gate l i = ((Check.sizeAbove (gate.factor (0 : ℕ) l i)))
  image : Kronecker.Ok it.image (1 : ℕ) (256 : ℕ) it.leaves (fun (c : ℕ) => (it.factor q.near)) (fun (c : ℕ) => (it.factor q.far)) (fun (c : ℕ) (i : ℕ) (j : ℕ) => ((it.vector ((i * it.leaves) + j)) + (1 : ℕ)))
  stressed : ∀ (r : ℕ), it.stressed r = (((((it.image.entry r) * (Check.antilog ((198656 : ℕ) + (emphasis r)))) / (65536 : ℕ)) + (1 : ℕ)))
  back : Kronecker.Ok it.back (1 : ℕ) (256 : ℕ) it.leaves (fun (c : ℕ) (i : ℕ) (l : ℕ) => (it.factor q.near l i)) (fun (c : ℕ) (j : ℕ) (h : ℕ) => (it.factor q.far h j)) (fun (c : ℕ) (l : ℕ) => (Check.shifted it.stressed (l * it.leaves)))
  weight : ∀ (r : ℕ), it.weight r = ((((Check.logAbove (((it.back.entry r) * (65536 : ℕ)) / ((it.vector r) + (1 : ℕ)))) + (30720 : ℕ)) - ((442 : ℕ) * (q.faces r))))
  leafWeights : ∀ (t : ℕ), it.leafWeights t = (let scale : ℕ := (q.far.scale ((t / (2 : ℕ)) % it.leaves)); ((((max (it.weight (t / (2 : ℕ))) (it.weight (Check.mirrorColumn q.layers (t / (2 : ℕ)) (1 : ℕ)))) + ((2 : ℕ) * scale)) + (if ((t % (2 : ℕ)) = (0 : ℕ)) then ((2 : ℕ) * scale) else ((tuning (7 : ℕ)) + (32768 : ℕ)))) - (131072 : ℕ)))
  leaf : ∀ (r : ℕ) (test : ℕ), it.leaf r test = ((it.leafWeights (((2 : ℕ) * r) + test)))
  spread : ∀ (j : ℕ), it.spread j = ((Check.total (3 : ℕ) (Finset.range (it.leaves + (1 : ℕ))) (fun (h : ℕ) => (((q.far.number j h).level + (it.balance h)) + (32768 : ℕ)))))
  overLeaves : ∀ (test : ℕ) (kind : ℕ) (i : ℕ) (h : ℕ), it.overLeaves test kind i h = (let square : ℕ → ℕ → ℕ := fun (j : ℕ) (level : ℕ) => ((if (kind = (0 : ℕ)) then ((2 : ℕ) * level) else (if (kind = (1 : ℕ)) then ((2 : ℕ) * (q.far.scale j)) else ((level + (it.spread j)) - ((it.balance h) + (32768 : ℕ)))))); ((Check.total (3 : ℕ) (Finset.range it.leaves) (fun (j : ℕ) => ((it.leaf ((i * it.leaves) + j) test) + (square j (q.far.number j h).level)))) - (65536 : ℕ)))
  nodeWeights : ∀ (t : ℕ), it.nodeWeights t = ((it.overLeaves ((t % (3 : ℕ)) % (2 : ℕ)) (((t % (3 : ℕ)) / (2 : ℕ)) * (2 : ℕ)) ((t / (3 : ℕ)) / (it.leaves + (1 : ℕ))) ((t / (3 : ℕ)) % (it.leaves + (1 : ℕ)))))
  node : ∀ (i : ℕ), it.node i = (let first : ℕ := (i * (it.leaves + (1 : ℕ))); (fun (h : ℕ) (test : ℕ) => (it.nodeWeights (((3 : ℕ) * (first + h)) + test))))
  block : ∀ (i : ℕ) (test : ℕ), it.block i test = ((it.overLeaves test (1 : ℕ) i (0 : ℕ)))
  slice : ∀ (s : ℕ) (test : ℕ), it.slice s test = (let term : ℕ → ℕ := fun (i : ℕ) => ((((((2 : ℕ) * (q.near.number i (s % (256 : ℕ))).level) + (it.node i (s / (256 : ℕ)) test)) + (((4 : ℕ) - ((2 : ℕ) * test)) * (q.near.scale i))) - (((4 : ℕ) - ((2 : ℕ) * test)) * (32768 : ℕ)))); ((Check.total (3 : ℕ) (Finset.range (256 : ℕ)) term) - (65536 : ℕ)))

set_option genInjectivity false in
/-- Sums over the lines of an orbit, of their sizes times a power of Q(i, j) over the scale of j. `rough` also leaves out the scale of i. -/
structure Spread where
  line : ℕ → ℕ
  weighted : (ℕ → ℕ) → ℕ → ℕ
  rough : ℕ → ℕ
  bound : ℕ → ℕ → ℕ

structure Spread.Ok (it : Spread) (q : Site) (view : View) (exponent : ℕ) (size : ℕ → ℕ) : Prop where
  line : ∀ (r : ℕ), it.line r = (let s : ℕ := (view.slice r); (((((size r) + (exponent * (q.far.column (s / (256 : ℕ))))) - (exponent * (32768 : ℕ))) * (256 : ℕ)) + (s % (256 : ℕ))))
  weighted : ∀ (factor : ℕ → ℕ) (r : ℕ), it.weighted factor r = (let word : ℕ := (it.line r); ((word / (256 : ℕ)) + (exponent * (factor (word % (256 : ℕ))))))
  rough : ∀ (k : ℕ), it.rough k = (((Check.total ((1 : ℕ) + exponent) (Check.members view.firstLine k) (it.weighted q.near.column)) - (exponent * (32768 : ℕ))))
  bound : ∀ (i : ℕ) (k : ℕ), it.bound i k = (let row : ℕ → Coefficient := (q.near.number i); ((Check.totalBelow ((it.rough k) + (exponent * (q.near.scale i))) (Check.members view.firstLine k) (it.weighted (fun (l : ℕ) => (row l).level))) - (exponent * (32768 : ℕ))))

set_option genInjectivity false in
/-- `first` is for the masses of G x, and `second` for the square roots of those of G² x. -/
structure Effects where
  mass : ℕ → ℕ
  first : Spread
  second : Spread
  line : ℕ → ℕ

structure Effects.Ok (it : Effects) (q : Site) (view : View) (columns : Columns) (given : ℕ → ℕ) : Prop where
  mass : ∀ (r : ℕ), it.mass r = ((given r))
  first : Spread.Ok it.first q view (2 : ℕ) it.mass
  second : Spread.Ok it.second q view (1 : ℕ) (fun (r : ℕ) => ((Check.lineTotal view r (fun (level : ℕ) (k : ℕ) => (level + ((((it.first.rough k) + (32768 : ℕ)) + (1 : ℕ)) / (2 : ℕ))))) - (32768 : ℕ)))
  line : ∀ (r : ℕ), it.line r = (let k : ℕ := (view.orbit r); ((Check.ofBothTests (fun (test : ℕ) => ((columns.slice (view.slice r) test) + (if (test = (0 : ℕ)) then ((2 : ℕ) * (it.second.rough k)) else ((it.first.rough k) + (32768 : ℕ)))))) - (65536 : ℕ)))

set_option genInjectivity false in
/-- The mass of an entry is its size, times the `load` of its column, over the `share` of its line. -/
structure Masses where
  columns : Columns
  chosen : ℕ → ℕ → ℕ
  share : ℕ → ℕ → ℕ → ℕ
  lineLoad : ℕ → ℕ
  load : ℕ → ℕ
  lineShare : ℕ → ℕ
  effects : Effects
  norms : ℕ → ℕ
  norm : ℕ → ℕ → ℕ
  squares : ℕ → ℕ
  partner : ℕ → ℕ → ℕ → ℕ

structure Masses.Ok (it : Masses) (q : Site) (view : View) (probe : ℕ → ℕ) (emphasis : ℕ → ℕ) (tuning : ℕ → ℕ) : Prop where
  columns : Columns.Ok it.columns q emphasis tuning
  share : ∀ (code : ℕ) (s : ℕ) (image : ℕ), it.share code s image = ((it.chosen (code / (2 : ℕ)) (if ((view.kind (code / (2 : ℕ))) ≠ (0 : ℕ)) then (min s image) else (if ((code % (2 : ℕ)) = (0 : ℕ)) then s else image))))
  lineLoad : ∀ (r : ℕ), it.lineLoad r = (let s : ℕ := (view.slice r); let image : ℕ := (Check.mirrorSlice q.layers s (1 : ℕ)); let term : Image → ℕ := fun (entry : Image) => ((entry.level + (it.share entry.column s image))); (Check.totalBelow ((100352 : ℕ) - (probe (view.orbit r))) (Check.members view.firstEntry r) (fun (t : ℕ) => (term (view.entry t)))))
  load : ∀ (k : ℕ), it.load k = ((((Check.total (2 : ℕ) (Check.members view.firstLine k) it.lineLoad) + ((2 : ℕ) * (probe k))) - (98304 : ℕ)))
  lineShare : ∀ (r : ℕ), it.lineShare r = ((it.share ((2 : ℕ) * (view.orbit r)) (view.slice r) (Check.mirrorSlice q.layers (view.slice r) (1 : ℕ))))
  effects : Effects.Ok it.effects q view it.columns (fun (r : ℕ) => ((Check.lineTotal view r (fun (level : ℕ) (k : ℕ) => (level + (it.load k)))) - (it.lineShare r)))
  norms : ∀ (t : ℕ), it.norms t = ((it.effects.first.bound (t / view.orbits) (t % view.orbits)))
  norm : ∀ (i : ℕ) (k : ℕ), it.norm i k = ((it.norms ((i * view.orbits) + k)))
  squares : ∀ (t : ℕ), it.squares t = (let i : ℕ := (t / view.orbits); (((2 : ℕ) * ((it.effects.second.bound i (t % view.orbits)) + (q.near.scale i))) - (98304 : ℕ)))
  partner : ∀ (i : ℕ) (k : ℕ) (test : ℕ), it.partner i k test = ((if (test = (0 : ℕ)) then (it.squares ((i * view.orbits) + k)) else (it.norm i k)))

end
end Check
end

section -- N.Tree
/-! The entries of G(σ) x that matter. A block is an orbit and a row of the near gate, a node adds a column of the far gate, and a leaf adds a row of it.

An orbit with only one state has no leaves in a column that comes after its mirror image.

Generated from num/tree.py. -/
namespace Check
open scoped Classical
noncomputable section
set_option autoImplicit false
set_option genSizeOf false

def lineTerm (view : View) (signal : ℕ → Signal) (t : ℕ) :=
  (let entry : Image := (view.entry t); (Check.linear (Check.coefficientOf view entry) (Check.viewed (entry.column % (2 : ℕ)) (signal (entry.column / (2 : ℕ))))))

/-- Whether the leaf of a state is in the mirror image of a column. -/
def halfFor (view : View) (code : ℕ) (own : ℕ) (image : ℕ) :=
  ((if ((view.kind (code / (2 : ℕ))) = (0 : ℕ)) then (code % (2 : ℕ)) else (min (own - image) (1 : ℕ))))

set_option genInjectivity false in
structure Nodes where
  groups : Groups
  orbits : Blocks
  blockMass : ℕ → ℕ → ℕ
  blocks : Prune
  block : ℕ → ℕ
  row : ℕ → ℕ
  orbit : ℕ → ℕ
  effect : ℕ → ℕ → ℕ
  lineMass : ℕ → ℕ → ℕ → ℕ
  limit : ℕ
  nodes : Prune
  node : ℕ → ℕ
  lines : ℕ → Span
  nodeEffect : ℕ → ℕ
  terms : Prune
  word : ℕ → ℕ

structure Nodes.Ok (it : Nodes) (q : Site) (view : View) (masses : Masses) (tuning : ℕ → ℕ) : Prop where
  groups : Groups.Ok it.groups view.lines (fun (r : ℕ) => (((view.orbit r) * (2048 : ℕ)) + ((view.slice r) / (256 : ℕ))))
  orbits : Blocks.Ok it.orbits view.orbits it.groups.count (fun (g : ℕ) => ((it.groups.key g) / (2048 : ℕ)))
  blockMass : ∀ (i : ℕ) (k : ℕ), it.blockMass i k = ((if ((Check.halfFor view ((2 : ℕ) * k) i (q.layers.mirror i (1 : ℕ))) = (1 : ℕ)) then (0 : ℕ) else ((masses.norm i k) + (Check.ofBothTests (fun (test : ℕ) => ((masses.partner i k test) + (masses.columns.block i test)))))))
  blocks : Prune.Ok it.blocks (256 : ℕ) (fun (i : ℕ) => (Check.Span.mk (0 : ℕ) view.orbits)) it.blockMass ((tuning (9 : ℕ)) + (65536 : ℕ))
  block : ∀ (b : ℕ), it.block b = ((it.blocks.kept.packed b))
  row : ∀ (b : ℕ), it.row b = ((Check.choiceOf (it.block b)).row)
  orbit : ∀ (b : ℕ), it.orbit b = ((Check.choiceOf (it.block b)).candidate)
  effect : ∀ (b : ℕ) (g : ℕ), it.effect b g = (let i : ℕ := (it.row b); (Check.ofBothTests (fun (test : ℕ) => ((masses.partner i (it.orbit b) test) + (masses.columns.node i ((it.groups.key g) % (2048 : ℕ)) test)))))
  lineMass : ∀ (b : ℕ) (offset : ℕ), it.lineMass b offset = (let gate : ℕ → Coefficient := (q.near.number (it.row b)); (fun (r : ℕ) => ((((2 : ℕ) * (gate ((view.slice r) % (256 : ℕ))).level) + (masses.effects.mass r)) + offset)))
  limit : it.limit = ((tuning (10 : ℕ)) + (131072 : ℕ))
  nodes : Prune.Ok it.nodes it.blocks.kept.count (fun (b : ℕ) => (Check.spanOf it.orbits.start (it.orbit b))) (fun (b : ℕ) (g : ℕ) => (Check.capped it.limit (Check.members it.groups.start g) (it.lineMass b (it.effect b g)))) it.limit
  node : ∀ (t : ℕ), it.node t = ((it.nodes.kept.packed t))
  lines : ∀ (t : ℕ), it.lines t = ((Check.spanOf it.groups.start (Check.choiceOf (it.node t)).candidate))
  nodeEffect : ∀ (t : ℕ), it.nodeEffect t = ((it.effect (Check.choiceOf (it.node t)).row (Check.choiceOf (it.node t)).candidate))
  terms : Prune.Ok it.terms it.nodes.kept.count it.lines (fun (t : ℕ) => (it.lineMass (Check.choiceOf (it.node t)).row (it.nodeEffect t))) ((tuning (11 : ℕ)) + (131072 : ℕ))
  word : ∀ (t : ℕ), it.word t = (let choice : Choice := (Check.choiceOf (it.node t)); ((((Check.total (3 : ℕ) (Check.indices (it.lines t)) (it.lineMass choice.row (0 : ℕ))) - (65536 : ℕ)) * (2048 : ℕ)) + ((it.groups.key choice.candidate) % (2048 : ℕ))))

set_option genInjectivity false in
structure Leaves where
  product : ℕ → ℕ
  weight : ℕ → ℕ → ℕ
  leafMass : ℕ → ℕ → ℕ
  leaves : Prune
  count : ℕ
  leaf : ℕ → ℕ
  column : ℕ → ℕ
  block : ℕ → ℕ
  orbit : ℕ → ℕ
  effect : ℕ → ℕ
  gate : ℕ → ℕ → Coefficient
  nodeMass : ℕ → ℕ → ℕ
  terms : Prune

structure Leaves.Ok (it : Leaves) (q : Site) (view : View) (masses : Masses) (near : Nodes) (tuning : ℕ → ℕ) : Prop where
  product : ∀ (t : ℕ), it.product t = (let i : ℕ := (near.row (t / (2 : ℕ))); let k : ℕ := (near.orbit (t / (2 : ℕ))); ((masses.norm i k) + (masses.partner i k (t % (2 : ℕ)))))
  weight : ∀ (r : ℕ) (test : ℕ), it.weight r test = (((masses.columns.leaf r test) + ((2 : ℕ) * (q.far.scale (r % q.layers.leaves)))))
  leafMass : ∀ (r : ℕ), it.leafMass r = (let image : ℕ := (Check.mirrorColumn q.layers r (1 : ℕ)); let cube : ℕ := ((it.weight r (0 : ℕ)) + (128 : ℕ)); let square : ℕ := ((it.weight r (1 : ℕ)) + (128 : ℕ)); (fun (b : ℕ) => (if ((image < r) ∧ ((view.kind (near.orbit b)) ≠ (0 : ℕ))) then (0 : ℕ) else (max ((it.product ((2 : ℕ) * b)) + cube) ((it.product (((2 : ℕ) * b) + (1 : ℕ))) + square)))))
  leaves : Prune.Ok it.leaves q.layers.size (fun (r : ℕ) => (Check.spanOf near.blocks.kept.start (r / q.layers.leaves))) it.leafMass ((tuning (12 : ℕ)) + (131072 : ℕ))
  count : it.count = it.leaves.kept.count
  leaf : ∀ (t : ℕ), it.leaf t = ((it.leaves.kept.packed t))
  column : ∀ (t : ℕ), it.column t = ((Check.choiceOf (it.leaf t)).row)
  block : ∀ (t : ℕ), it.block t = ((Check.choiceOf (it.leaf t)).candidate)
  orbit : ∀ (t : ℕ), it.orbit t = ((near.orbit (it.block t)))
  effect : ∀ (t : ℕ), it.effect t = (let r : ℕ := (it.column t); let own : Choice := (Check.choiceOf (near.block (it.block t))); (Check.ofBothTests (fun (test : ℕ) => ((masses.partner own.row own.candidate test) + (masses.columns.leaf r test)))))
  gate : ∀ (t : ℕ), it.gate t = ((q.far.number ((it.column t) % q.layers.leaves)))
  nodeMass : ∀ (t : ℕ), it.nodeMass t = (let row : ℕ → Coefficient := (it.gate t); let own : ℕ := (it.effect t); (Check.composed (fun (word : ℕ) => ((((2 : ℕ) * (row (word % (2048 : ℕ))).level) + (word / (2048 : ℕ))) + own)) near.word))
  terms : Prune.Ok it.terms it.count (fun (t : ℕ) => (Check.spanOf near.nodes.kept.start (it.block t))) it.nodeMass ((tuning (13 : ℕ)) + (131072 : ℕ))

set_option genInjectivity false in
structure Tree where
  entryMass : ℕ → ℕ → ℕ
  entries : Prune
  near : Nodes
  far : Leaves
  cutoff : ℕ → ℕ → ℕ
  nearTerm : ℕ → ℕ → Coefficient
  farTerm : ℕ → ℕ → Coefficient
  lines : Stage
  nodes : Stage
  leaves : Stage
  segment : Segment
  lost : ℝ

structure Tree.Ok (it : Tree) (previous : Segment) (q : Site) (view : View) (masses : Masses) (probe : ℕ → Signal) (tuning : ℕ → ℕ) : Prop where
  entryMass : ∀ (r : ℕ), it.entryMass r = (let effect : ℕ := (((masses.effects.line r) + (65536 : ℕ)) - (masses.lineShare r)); let of : Image → ℕ := fun (entry : Image) => (((entry.level + (masses.load (entry.column / (2 : ℕ)))) + effect)); (fun (t : ℕ) => (of (view.entry t))))
  entries : Prune.Ok it.entries view.lines (Check.spanOf view.firstEntry) it.entryMass ((tuning (8 : ℕ)) + (98304 : ℕ))
  near : Nodes.Ok it.near q view masses tuning
  far : Leaves.Ok it.far q view masses it.near tuning
  nearTerm : ∀ (t : ℕ), it.nearTerm t = (let gate : ℕ → Coefficient := (q.near.number (it.near.row (Check.choiceOf (it.near.node t)).row)); (fun (r : ℕ) => (gate ((view.slice r) % (256 : ℕ)))))
  farTerm : ∀ (t : ℕ), it.farTerm t = (let gate : ℕ → Coefficient := (it.far.gate t); (fun (node : ℕ) => (gate ((it.near.word node) % (2048 : ℕ)))))
  lines : Stage.Ok it.lines previous (Check.lossless it.entries.kept.lists (fun (r : ℕ) => (Check.lineTerm view probe)) (it.cutoff (20 : ℕ)) (0 : ℕ))
  nodes : Stage.Ok it.nodes it.lines.segment (Check.lossless it.near.terms.kept.lists (fun (t : ℕ) => (Check.gateTerm (it.nearTerm t) it.lines.segment.signal)) (it.cutoff (21 : ℕ)) (0 : ℕ))
  leaves : Stage.Ok it.leaves it.nodes.segment (Check.lossless it.far.terms.kept.lists (fun (t : ℕ) => (Check.gateTerm (it.farTerm t) it.nodes.segment.signal)) (it.cutoff (22 : ℕ)) (0 : ℕ))
  segment : it.segment = it.leaves.segment
  lost : it.lost = ((((((Check.lostBy it.entries (3 : ℕ)) + (Check.lostBy it.near.blocks (2 : ℕ))) + (Check.lostBy it.near.nodes (4 : ℕ))) + (Check.lostBy it.near.terms (4 : ℕ))) + (Check.lostBy it.far.leaves (4 : ℕ))) + (Check.lostBy it.far.terms (4 : ℕ)))

end
end Check
end

section -- N.Middle
/-! The entries of G(σ) that matter between two vectors G(σ) x. The anchor of a leaf is its row of the upper triangle, times G(σ) x.

A bundle is a block and an edge of its orbit. Its strands are the products of the near gate with the fibres. A sheaf is a bundle with heavy strands.

Generated from num/middle.py. -/
namespace Check
open scoped Classical
noncomputable section
set_option autoImplicit false
set_option genSizeOf false

/-- Each entry of a vector has a column of a gate, and a number. -/
structure Vectors where
  start : ℕ → ℕ
  column : ℕ → ℕ
  number : ℕ → Coefficient

/-- Times the scale of a row of the gate, it bounds their product. -/
def vectorSize (gate : Gate) (vectors : Vectors) (v : ℕ) :=
  (((Check.total (2 : ℕ) (Check.members vectors.start v) (fun (t : ℕ) => ((gate.column (vectors.column t)) + (vectors.number t).level))) - (32768 : ℕ)))

def dotOf (gate : Gate) (vectors : Vectors) (i : ℕ) (v : ℕ) :=
  (let row : ℕ → Coefficient := (gate.number i); (Check.Dot.mk (Check.members vectors.start v) (fun (t : ℕ) => (row (vectors.column t))) vectors.number))

def dotMass (limit : ℕ) (weight : ℕ) (dot : Dot) :=
  ((((2 : ℕ) * (Check.capped (((limit + (1 : ℕ)) - weight) / (2 : ℕ)) dot.terms (fun (t : ℕ) => ((dot.left t).level + (dot.right t).level)))) + weight))

/-- The triangle has half of each entry within an orbit. -/
def diagonalBit (k : ℕ) (column : ℕ) :=
  ((if ((column / (2 : ℕ)) = k) then (1 : ℕ) else (0 : ℕ)))

set_option genInjectivity false in
/-- The edges from each orbit to itself and to later ones. At most 2^bits of them have the same column. -/
structure Triangle where
  first : ℕ → ℕ
  isFirst : ℕ → Prop
  edges : ℕ → Span
  bits : ℕ → ℕ → ℕ
  tag : ℕ → ℕ → ℕ
  rank : ℕ → ℕ → ℕ
  key : ℕ → ℕ → ℕ

structure Triangle.Ok (it : Triangle) (tensor : Tensor) (view : View) : Prop where
  isFirst : ∀ (k : ℕ), it.isFirst k = ((((view.firstEdge k) ≤ (it.first k)) ∧ (∀ e ∈ (Check.members view.firstEdge k), ((min ((it.first k) - e) (1 : ℕ)) = (min (k - ((view.edge e).column / (2 : ℕ))) (1 : ℕ))))))
  upper : (∀ k < view.orbits, (it.isFirst k))
  edges : ∀ (k : ℕ), it.edges k = ((Check.Span.mk (it.first k) (view.firstEdge (k + (1 : ℕ)))))
  key : ∀ (k : ℕ) (j : ℕ), it.key k j = (let e : ℕ := ((it.first k) + j); let column : ℕ := (view.edge e).column; (((4 : ℕ) * (it.rank k column)) + ((it.tag k e) % (Check.power (it.bits k column)))))
  distinct : (∀ k < view.orbits, (∀ j < (Check.lengthOf (it.edges k)), (Check.isIncreasing (it.key k) j)))

set_option genInjectivity false in
structure Fibres where
  vectors : Vectors
  first : ℕ → ℕ
  isFirst : ℕ → Prop
  column : ℕ → ℕ
  size : ℕ → ℕ
  pairSize : ℕ → ℕ

structure Fibres.Ok (it : Fibres) (q : Site) (tensor : Tensor) : Prop where
  vectors : it.vectors = (Check.Vectors.mk tensor.fibres.start (fun (u : ℕ) => ((tensor.stored.key u) % (256 : ℕ))) tensor.items.number)
  isFirst : ∀ (p : ℕ), it.isFirst p = ((((it.first p) ≤ tensor.fibres.count) ∧ (((it.first (p - (1 : ℕ))) ≤ (it.first p)) ∧ ((tensor.fibres.start (it.first p)) = (tensor.pairs.start p)))))
  nested : (∀ p < (tensor.pairs.count + (1 : ℕ)), (it.isFirst p))
  short : (∀ f < tensor.fibres.count, (((0 : ℕ) < (Check.lengthOf (Check.spanOf tensor.fibres.start f))) ∧ ((Check.lengthOf (Check.spanOf tensor.fibres.start f)) ≤ (256 : ℕ))))
  column : ∀ (f : ℕ), it.column f = (((tensor.fibres.key f) % (2048 : ℕ)))
  size : ∀ (f : ℕ), it.size f = ((Check.vectorSize q.near it.vectors f))
  pairSize : ∀ (p : ℕ), it.pairSize p = (((Check.total (2 : ℕ) (Check.members it.first p) (fun (f : ℕ) => ((q.far.column (it.column f)) + (it.size f)))) - (32768 : ℕ)))

set_option genInjectivity false in
structure Strands where
  fibres : Fibres
  triangle : Triangle
  ends : ℕ → ℕ → ℕ
  bundleMass : ℕ → ℕ → ℕ
  bundles : Prune
  bundle : ℕ → ℕ
  edge : ℕ → Image
  row : ℕ → ℕ
  weight : ℕ → ℕ
  limit : ℕ
  exactMass : ℕ → ℕ → ℕ → ℕ
  strandMass : ℕ → ℕ → ℕ
  strands : Prune
  strand : ℕ → ℕ
  dot : Choice → Dot
  values : Dots
  column : ℕ → ℕ
  vectors : Vectors
  mass : ℕ → ℕ

structure Strands.Ok (it : Strands) (q : Site) (tensor : Tensor) (view : View) (masses : Masses) (near : Nodes) (tuning : ℕ → ℕ) : Prop where
  fibres : Fibres.Ok it.fibres q tensor
  triangle : Triangle.Ok it.triangle tensor view
  ends : ∀ (b : ℕ), it.ends b = (let i : ℕ := (near.row b); let k : ℕ := (near.orbit b); let image : ℕ := (q.layers.mirror i (1 : ℕ)); let own : ℕ := (masses.norm i k); (fun (code : ℕ) => ((own + (masses.norm (if ((Check.halfFor view code i image) = (0 : ℕ)) then i else image) (code / (2 : ℕ)))) + ((128 : ℕ) * ((it.triangle.bits k code) - (Check.diagonalBit k code))))))
  bundleMass : ∀ (b : ℕ), it.bundleMass b = (let k : ℕ := (near.orbit b); let ofEnds : ℕ → ℕ := (it.ends b); let weight : ℕ := (((masses.columns.block (near.row b) (0 : ℕ)) + ((2 : ℕ) * (q.near.scale (near.row b)))) - (65536 : ℕ)); let of : Image → ℕ := fun (edge : Image) => (((((2 : ℕ) * (it.fibres.pairSize edge.source)) + (ofEnds edge.column)) + weight)); (fun (e : ℕ) => (of (view.edge e))))
  bundles : Prune.Ok it.bundles near.blocks.kept.count (fun (b : ℕ) => (it.triangle.edges (near.orbit b))) it.bundleMass ((tuning (15 : ℕ)) + (131072 : ℕ))
  bundle : ∀ (n : ℕ), it.bundle n = ((it.bundles.kept.packed n))
  edge : ∀ (n : ℕ), it.edge n = ((view.edge (Check.choiceOf (it.bundle n)).candidate))
  row : ∀ (n : ℕ), it.row n = ((near.row (Check.choiceOf (it.bundle n)).row))
  weight : ∀ (n : ℕ), it.weight n = ((it.ends (Check.choiceOf (it.bundle n)).row (it.edge n).column))
  limit : it.limit = ((tuning (16 : ℕ)) + (131072 : ℕ))
  exactMass : ∀ (i : ℕ) (f : ℕ) (own : ℕ), it.exactMass i f own = ((Check.dotMass it.limit own (Check.dotOf q.near it.fibres.vectors i f)))
  strandMass : ∀ (n : ℕ), it.strandMass n = (let half : ℕ := (it.edge n).half; let i : ℕ := (q.layers.mirror (it.row n) half); let scale : ℕ := (q.near.scale i); let ofColumn : ℕ → ℕ → ℕ := (masses.columns.node (it.row n)); let ofEnds : ℕ := (it.weight n); let of : ℕ → ℕ := fun (f : ℕ) => (let own : ℕ := ((ofEnds + (ofColumn (q.layers.mirror (it.fibres.column f) half) (2 : ℕ))) - (65536 : ℕ)); let rough : ℕ := (((2 : ℕ) * ((it.fibres.size f) + scale)) + own); (if (rough < it.limit) then rough else (it.exactMass i f own))); of)
  strands : Prune.Ok it.strands it.bundles.kept.count (fun (n : ℕ) => (Check.spanOf it.fibres.first (it.edge n).source)) it.strandMass it.limit
  strand : ∀ (t : ℕ), it.strand t = ((it.strands.kept.packed t))
  dot : ∀ (choice : Choice), it.dot choice = ((Check.dotOf q.near it.fibres.vectors (q.layers.mirror (it.row choice.row) (it.edge choice.row).half) choice.candidate))
  values : Dots.Ok it.values it.strands.kept.count (fun (t : ℕ) => (it.dot (Check.choiceOf (it.strand t)))) (12 : ℕ)
  column : ∀ (t : ℕ), it.column t = (let choice : Choice := (Check.choiceOf (it.strand t)); (q.layers.mirror (it.fibres.column choice.candidate) (it.edge choice.row).half))
  vectors : it.vectors = (Check.Vectors.mk it.strands.kept.start it.column it.values.numbers.number)
  mass : ∀ (n : ℕ), it.mass n = (((((2 : ℕ) * (Check.vectorSize q.far it.vectors n)) + (it.weight n)) - (65536 : ℕ)))

set_option genInjectivity false in
structure Middle where
  near : Strands
  sheafMass : ℕ → ℕ → ℕ
  sheaves : Prune
  sheaf : ℕ → ℕ
  limit : ℕ
  partner : ℕ → ℕ
  exactMass : ℕ → ℕ → ℕ
  candidates : ℕ → Span
  entryMass : ℕ → ℕ → ℕ
  entries : Prune
  entry : ℕ → ℕ
  dot : Choice → Dot
  values : Dots
  operand : ℕ → ℕ
  term : ℕ → Term
  cutoff : ℕ → ℕ
  lists : Lists
  anchors : Stage
  segment : Segment
  lost : ℝ

structure Middle.Ok (it : Middle) (q : Site) (tensor : Tensor) (view : View) (masses : Masses) (tree : Tree) (tuning : ℕ → ℕ) : Prop where
  near : Strands.Ok it.near q tensor view masses tree.near tuning
  sheafMass : ∀ (b : ℕ), it.sheafMass b = (let weight : ℕ := (masses.columns.block (tree.near.row b) (0 : ℕ)); (fun (n : ℕ) => ((it.near.mass n) + weight)))
  sheaves : Prune.Ok it.sheaves tree.near.blocks.kept.count (Check.spanOf it.near.bundles.kept.start) it.sheafMass ((tuning (17 : ℕ)) + (65536 : ℕ))
  sheaf : ∀ (m : ℕ), it.sheaf m = (let n : ℕ := (Check.choiceOf (it.sheaves.kept.packed m)).candidate; (((it.near.mass n) * (1073741824 : ℕ)) + n))
  limit : it.limit = ((tuning (18 : ℕ)) + (131072 : ℕ))
  partner : ∀ (m : ℕ), it.partner m = (let n : ℕ := ((it.sheaf m) % (1073741824 : ℕ)); let i : ℕ := (it.near.row n); let code : ℕ := (it.near.edge n).column; (((it.near.weight n) * (4294967296 : ℕ)) + (tree.near.blocks.kept.find (q.layers.mirror i (Check.halfFor view code i (q.layers.mirror i (1 : ℕ)))) (code / (2 : ℕ)))))
  exactMass : ∀ (r : ℕ) (m : ℕ), it.exactMass r m = ((Check.dotMass it.limit ((((it.partner m) / (4294967296 : ℕ)) + (masses.columns.leaf r (0 : ℕ))) - (65536 : ℕ)) (Check.dotOf q.far it.near.vectors (r % q.layers.leaves) ((it.sheaf m) % (1073741824 : ℕ)))))
  candidates : ∀ (t : ℕ), it.candidates t = (let span : Span := (Check.spanOf it.sheaves.kept.start (tree.far.block t)); (Check.Span.mk span.first (if (Check.isEmpty tree.far.terms.kept.lists t) then span.first else span.last)))
  entryMass : ∀ (t : ℕ), it.entryMass t = (let r : ℕ := (tree.far.column t); let weight : ℕ := (tree.far.weight r (0 : ℕ)); let of : ℕ → ℕ := fun (m : ℕ) => (let rough : ℕ := (((it.sheaf m) / (1073741824 : ℕ)) + weight); (if (rough < it.limit) then rough else (it.exactMass r m))); of)
  entries : Prune.Ok it.entries tree.far.count it.candidates it.entryMass it.limit
  entry : ∀ (k : ℕ), it.entry k = ((it.entries.kept.packed k))
  dot : ∀ (choice : Choice), it.dot choice = ((Check.dotOf q.far it.near.vectors ((tree.far.column choice.row) % q.layers.leaves) ((it.sheaf choice.candidate) % (1073741824 : ℕ))))
  values : Dots.Ok it.values it.entries.kept.count (fun (k : ℕ) => (it.dot (Check.choiceOf (it.entry k)))) (23 : ℕ)
  operand : ∀ (k : ℕ), it.operand k = (let choice : Choice := (Check.choiceOf (it.entry k)); let edge : Image := (it.near.edge ((it.sheaf choice.candidate) % (1073741824 : ℕ))); let r : ℕ := (tree.far.column choice.row); let image : ℕ := (Check.mirrorColumn q.layers r (1 : ℕ)); let half : ℕ := (Check.halfFor view edge.column r image); let block : ℕ := ((it.partner choice.candidate) % (4294967296 : ℕ)); let found : ℕ := (if ((block % (2 : ℕ)) = (0 : ℕ)) then (0 : ℕ) else (tree.far.leaves.kept.find (if (half = (0 : ℕ)) then r else image) (block / (2 : ℕ)))); (((((8 : ℕ) * found) + ((4 : ℕ) * half)) + (((edge.sign + (half * ((view.kind (edge.column / (2 : ℕ))) / (2 : ℕ)))) % (2 : ℕ)) * (2 : ℕ))) + (Check.diagonalBit (tree.far.orbit choice.row) edge.column)))
  term : ∀ (k : ℕ), it.term k = (let word : ℕ := (it.operand k); let leaf : Signal := (tree.segment.signal ((word / (16 : ℕ)) * ((word / (8 : ℕ)) % (2 : ℕ)))); (Check.Term.mk (Check.negated ((word / (2 : ℕ)) % (2 : ℕ)) (it.values.numbers.number k)) (Check.exact ((32768 : ℕ) - ((word % (2 : ℕ)) * (128 : ℕ))) (0 : ℕ)) (Check.Signal.mk (((word / (8 : ℕ)) % (2 : ℕ)) * leaf.info) leaf.id ((word / (4 : ℕ)) % (2 : ℕ)))))
  lists : it.lists = (Check.Lists.mk tree.far.count it.entries.kept.start (fun (k : ℕ) => ((k * (1073741824 : ℕ)) + (Check.choiceOf (it.entry k)).row)) (fun (t : ℕ) (k : ℕ) => k))
  anchors : Stage.Ok it.anchors tree.segment (Check.lossless it.lists (fun (t : ℕ) => it.term) it.cutoff (0 : ℕ))
  segment : it.segment = it.anchors.segment
  lost : it.lost = (((Check.lostBy it.near.bundles (4 : ℕ)) + ((5 : ℝ) * (Check.lostBy it.near.strands (4 : ℕ)))) + ((1.25 : ℝ) * ((Check.lostBy it.sheaves (2 : ℕ)) + (Check.lostBy it.entries (4 : ℕ)))))

end
end Check
end

section -- N.Solve
/-! Applies C⁻² to some signals, by the method of Gauss and Seidel. Row (solution sweeps + sweep) orbits + k is an estimate of entry 2 k.

Generated from num/solve.py. -/
namespace Check
open scoped Classical
noncomputable section
set_option autoImplicit false
set_option genSizeOf false

/-- The coefficient 1 / n, for n = 1 or 2. -/
def unitOver (n : ℕ) :=
  ((Check.Coefficient.mk (Check.Wide.mk ((n - (1 : ℕ)) * (70368744177664 : ℕ)) (0 : ℕ)) (1 : ℕ) ((32896 : ℕ) - ((128 : ℕ) * n)) (0 : ℕ)))

def eitherCoefficient (isFirst : Prop) (a : Coefficient) (b : Coefficient) :=
  (let of : ℕ → ℕ → ℕ := fun (x : ℕ) (y : ℕ) => ((if isFirst then x else y)); (Check.Coefficient.mk (Check.Wide.mk (of a.value.high b.value.high) (of a.value.low b.value.low)) (of a.sign b.sign) (of a.level b.level) (of a.error b.error)))

set_option genInjectivity false in
/-- The signals must be the last rows of the circuit so far. -/
structure Solve where
  source : ℕ → ℕ
  priors : Inverses
  remainders : Rounded
  size : ℕ
  bounds : ℕ → ℕ
  prior : ℕ → ℕ → ℕ
  rowCutoff : ℕ → ℕ
  limit : ℕ → ℕ
  slack : ℕ → ℕ
  candidates : ℕ → Span
  level : ℕ → ℕ → ℕ
  kept : Select
  lost : ℕ → ℕ
  term : (ℕ → ℕ) → ℕ → ℕ → Term
  candidate : ℕ → ℕ
  info : ℕ → ℕ
  stage : Stage
  segment : Segment
  result : ℕ → Signal

structure Solve.Ok (it : Solve) (previous : Segment) (view : View) (corner : Corner) (sweeps : ℕ) (cutoff : ℕ → ℕ → ℕ → ℕ) : Prop where
  source : ∀ (k : ℕ), it.source k = ((previous.signal k).info)
  priors : Inverses.Ok it.priors (1 : ℕ) (fun (c : ℕ) => view) corner (2 : ℕ) (fun (c : ℕ) (m : ℕ) (k : ℕ) => (if (m = (0 : ℕ)) then (Check.sizeBound (it.source k)) else (32768 : ℕ)))
  remainders : Rounded.Ok it.remainders view.orbits (fun (k : ℕ) => ((1 : ℝ) - ((Check.lowLevel ((corner.inverseLevel (0 : ℕ) k) % (65536 : ℕ))) * (corner.diagonal (0 : ℕ) k))))
  size : it.size = (sweeps * view.orbits)
  bounds : ∀ (j : ℕ), it.bounds j = (((it.priors.level (0 : ℕ) (j / view.orbits) (j % view.orbits)) + (128 : ℕ)))
  prior : ∀ (r : ℕ), it.prior r = ((Check.shifted it.bounds ((r / it.size) * view.orbits)))
  candidates : ∀ (r : ℕ), it.candidates r = (let entries : Span := (Check.cornerEntries view (r % view.orbits)); (Check.Span.mk entries.first (if ((it.slack r) = (0 : ℕ)) then (entries.last + (2 : ℕ)) else (0 : ℕ))))
  level : ∀ (r : ℕ), it.level r = (let last : ℕ := (Check.cornerEntries view (r % view.orbits)).last; let coupling : ℕ → ℕ := (Check.offDiagonal view (r % view.orbits) (it.prior r)); (fun (t : ℕ) => (if (t < last) then (coupling t) else (it.limit r))))
  kept : Select.Ok it.kept ((2 : ℕ) * it.size) it.candidates (44 : ℕ) (fun (r : ℕ) => (Check.sieve (it.limit r) (it.level r)))
  lost : ∀ (r : ℕ), it.lost r = (let k : ℕ := (r % view.orbits); (if ((it.slack r) = (0 : ℕ)) then (((Check.droppedBy it.kept (it.limit r) (Check.members it.kept.chunks.start r)) + (corner.inverseLevel (0 : ℕ) k)) - (65536 : ℕ)) else (it.prior r k)))
  term : ∀ (estimate : ℕ → ℕ) (r : ℕ), it.term estimate r = (let k : ℕ := (r % view.orbits); let last : ℕ := (Check.cornerEntries view k).last; let first : ℕ := ((r / it.size) * it.size); let factor : ℕ := (corner.inverseLevel (0 : ℕ) k); let unknown : ℕ → ℕ := (it.prior r); let of : ℕ → Term := fun (t : ℕ) => (let entry : Image := (view.entry (min t (last - (1 : ℕ)))); let coupling : Coefficient := (Check.eitherCoefficient (entry.column = ((2 : ℕ) * k)) (Check.Coefficient.mk (Check.Wide.mk (140737488355328 : ℕ) (0 : ℕ)) (0 : ℕ) (0 : ℕ) (0 : ℕ)) (Check.negated (1 : ℕ) (Check.coefficientOf view entry))); let coefficient : Coefficient := (Check.eitherCoefficient (t < last) coupling (Check.eitherCoefficient (t = last) (it.remainders.numbers.number k) (Check.unitOver (1 : ℕ)))); let code : ℕ := (if (t < last) then entry.column else ((2 : ℕ) * k)); let j : ℕ := ((code / (2 : ℕ)) + (if (last < t) then first else ((r - k) + (if ((code / (2 : ℕ)) < k) then view.orbits else (0 : ℕ))))); let info : ℕ := (if ((t ≤ last) ∧ (j < (first + view.orbits))) then (unknown (code / (2 : ℕ))) else (if (j < view.orbits) then (it.source j) else (estimate (j - view.orbits)))); (Check.Term.mk coefficient (Check.exact (if (t = last) then (32768 : ℕ) else factor) (0 : ℕ)) (Check.Signal.mk info ((previous.rows - view.orbits) + j) (code % (2 : ℕ))))); of)
  candidate : ∀ (n : ℕ), it.candidate n = ((Check.choiceOf (it.kept.packed n)).candidate)
  stage : Stage.Ok it.stage previous (Check.Rows.mk (Check.Lists.mk ((2 : ℕ) * it.size) it.kept.start it.kept.packed (fun (r : ℕ) => it.candidate)) (it.term it.info) it.lost it.rowCutoff (0 : ℕ))
  summarised : (∀ r < ((2 : ℕ) * it.size), (((it.info r) = (it.stage.info r)) ∧ ((it.prior r (r % view.orbits)) < (65536 : ℕ))))
  segment : it.segment = it.stage.segment
  result : ∀ (k : ℕ), it.result k = ((it.segment.signal ((((2 : ℕ) * it.size) - view.orbits) + k)))

end
end Check
end

section -- N.Circuit
/-! The circuit for x' E₁(s) x, and for the sum of x' E₂(s, t) x y(t) over t. The probes x and y belong to the earlier lane of a couple, and x' to the later.

Generated from num/circuit.py. -/
namespace Check
open scoped Classical
noncomputable section
set_option autoImplicit false
set_option genSizeOf false

/-- The inputs are a constant half, and eighths of the Gaussians for x and y. -/
def firstField (view : View) :=
  (((1 : ℕ) + view.orbits))

def inputSignal (range : ℕ) (id : ℕ) :=
  ((Check.Signal.mk ((range * (65536 : ℕ)) + (range - (12288 : ℕ))) id (0 : ℕ)))

def constant (level : ℕ) :=
  ((Check.inputSignal (level + (128 : ℕ)) (0 : ℕ)))

def probeSignal (level : ℕ → ℕ) (k : ℕ) :=
  ((Check.inputSignal ((level k) + (384 : ℕ)) ((1 : ℕ) + k)))

def fieldSignal (view : View) (s : ℕ) :=
  ((Check.inputSignal (33152 : ℕ) ((Check.firstField view) + s)))

def either (isFirst : Prop) (a : Signal) (b : Signal) :=
  ((Check.Signal.mk (if isFirst then a.info else b.info) (if isFirst then a.id else b.id) (if isFirst then a.half else b.half)))

/-- The rows whose near index is above its mirror image are left empty, since they would only have their halves exchanged. -/
def halved (layers : Layers) (width : ℕ) (i : ℕ) :=
  ((if (i ≤ (layers.mirror i (1 : ℕ))) then width else (0 : ℕ)))

def nearWidth (layers : Layers) (r : ℕ) :=
  ((Check.halved layers (256 : ℕ) (r % (256 : ℕ))))

def halvedSignal (layers : Layers) (signal : ℕ → ℕ → Signal) (i : ℕ) (j : ℕ) :=
  (let half : ℕ := (min (i - (layers.mirror i (1 : ℕ))) (1 : ℕ)); (Check.viewed half (signal (layers.mirror i half) (layers.mirror j half))))

set_option genInjectivity false in
/-- Q y. -/
structure Field where
  size : ℕ
  leaves : ℕ
  nearCutoff : ℕ → ℕ
  near : Sparse
  farCutoff : ℕ → ℕ
  node : ℕ → Signal
  far : Sparse
  segment : Segment

structure Field.Ok (it : Field) (previous : Segment) (q : Site) (view : View) (tuning : ℕ → ℕ) : Prop where
  size : it.size = q.layers.size
  leaves : it.leaves = q.layers.leaves
  near : Sparse.Ok it.near previous it.size (Check.nearWidth q.layers) (fun (r : ℕ) => (q.near.number (r % (256 : ℕ)))) it.size (Check.fieldSignal view) (fun (r : ℕ) => ((r / (256 : ℕ)) * (256 : ℕ))) it.nearCutoff
  node : ∀ (t : ℕ), it.node t = ((it.near.segment.signal (((t % it.leaves) * (256 : ℕ)) + (t / it.leaves))))
  far : Sparse.Ok it.far it.near.segment it.size (fun (r : ℕ) => (Check.halved q.layers it.leaves (r / it.leaves))) (fun (r : ℕ) => (q.far.number (r % it.leaves))) it.size it.node (fun (r : ℕ) => ((r / it.leaves) * it.leaves)) it.farCutoff
  segment : it.segment = it.far.segment

set_option genInjectivity false in
/-- C x, B C x, and C⁻² times the sum of y(t) B(t) C x. -/
structure Edges where
  cornerCutoff : ℕ → ℕ
  cornerLists : Dense
  corner : Stage
  lineCutoff : ℕ → ℕ
  lineLists : Dense
  lines : Stage
  solveCutoff : ℕ → ℕ → ℕ → ℕ
  sourceLists : Dense
  source : Stage
  solve : Solve
  segment : Segment

structure Edges.Ok (it : Edges) (previous : Segment) (size : ℕ) (view : View) (metric : Metric) (tuning : ℕ → ℕ) : Prop where
  cornerLists : Dense.Ok it.cornerLists view.orbits (Check.cornerEntries view)
  corner : Stage.Ok it.corner previous (Check.lossless it.cornerLists.lists (fun (k : ℕ) => (Check.lineTerm view (Check.probeSignal metric.level))) it.cornerCutoff (0 : ℕ))
  lineLists : Dense.Ok it.lineLists (view.firstPosition size) (fun (t : ℕ) => (Check.spanOf view.firstEntry (view.bySlice t)))
  lines : Stage.Ok it.lines it.corner.segment (Check.lossless it.lineLists.lists (fun (r : ℕ) => (Check.lineTerm view it.corner.segment.signal)) it.lineCutoff (0 : ℕ))
  sourceLists : Dense.Ok it.sourceLists view.orbits (fun (k : ℕ) => (Check.Span.mk (view.firstLine k) (Check.cornerLine view k)))
  source : Stage.Ok it.source it.lines.segment (Check.lossless it.sourceLists.lists (fun (k : ℕ) (r : ℕ) => (Check.Term.mk (Check.unitOver (1 : ℕ)) (Check.fieldSignal view (view.slice r)) (it.lines.segment.signal (view.position r)))) (it.solveCutoff (0 : ℕ) (0 : ℕ)) (1 : ℕ))
  solve : Solve.Ok it.solve it.source.segment view metric.corner ((tuning (1 : ℕ)) + (1 : ℕ)) it.solveCutoff
  segment : it.segment = it.solve.segment

/-- The mirror image of each sum is added to it, so a term that they share is counted half. -/
def product (isShared : Prop) (later : Signal) (earlier : Signal) :=
  ((Check.Term.mk (Check.unitOver (if isShared then (2 : ℕ) else (1 : ℕ))) earlier later))

set_option genInjectivity false in
/-- Sums over the first state of each orbit. -/
structure Products where
  size : ℕ
  columnCutoff : ℕ → ℕ → ℕ
  leaves : ℕ → Span
  isShared : ℕ → ℕ → Prop
  anchors : Select
  cubeTerm : ℕ → ℕ → Term
  cubes : Stage
  squareMass : ℕ → ℕ → ℕ
  squared : Prune
  squareTerm : ℕ → ℕ → Term
  squares : Stage
  sliceCutoff : ℕ → ℕ
  sliceTerm : ℕ → ℕ → Term
  sliceLists : Dense
  slices : Stage
  segment : Segment

structure Products.Ok (it : Products) (previous : Segment) (q : Site) (view : View) (edges : Edges) (tree : Tree) (middle : Middle) (tuning : ℕ → ℕ) : Prop where
  size : it.size = q.layers.size
  leaves : ∀ (r : ℕ), it.leaves r = ((Check.spanOf tree.far.leaves.kept.start r))
  isShared : ∀ (r : ℕ) (t : ℕ), it.isShared r t = ((((view.kind (tree.far.orbit t)) ≠ (0 : ℕ)) ∧ ((Check.mirrorColumn q.layers r (1 : ℕ)) = r)))
  anchors : Select.Ok it.anchors it.size (fun (r : ℕ) => (Check.Span.mk ((2 : ℕ) * (it.leaves r).first) ((2 : ℕ) * (it.leaves r).last))) (64 : ℕ) (fun (r : ℕ) => (Check.maskOf (fun (t : ℕ) => (¬(Check.isEmpty middle.lists (t / (2 : ℕ)))))))
  cubeTerm : ∀ (r : ℕ) (t : ℕ), it.cubeTerm r t = (let leaf : Signal := (tree.segment.signal (t / (2 : ℕ))); let anchor : Signal := (middle.segment.signal (t / (2 : ℕ))); (Check.product (it.isShared r (t / (2 : ℕ))) (Check.either ((t % (2 : ℕ)) = (0 : ℕ)) leaf anchor) (Check.either ((t % (2 : ℕ)) = (0 : ℕ)) anchor leaf)))
  cubes : Stage.Ok it.cubes previous (Check.lossless it.anchors.lists it.cubeTerm (it.columnCutoff (0 : ℕ)) (2 : ℕ))
  squareMass : ∀ (r : ℕ), it.squareMass r = (let weight : ℕ := (tree.far.weight r (1 : ℕ)); (fun (t : ℕ) => (if (Check.isEmpty tree.far.terms.kept.lists t) then (0 : ℕ) else ((tree.far.product (((2 : ℕ) * (tree.far.block t)) + (1 : ℕ))) + weight))))
  squared : Prune.Ok it.squared it.size it.leaves it.squareMass ((tuning (14 : ℕ)) + (131072 : ℕ))
  squareTerm : ∀ (r : ℕ) (t : ℕ), it.squareTerm r t = (let leaf : Signal := (tree.segment.signal t); (Check.product (it.isShared r t) leaf leaf))
  squares : Stage.Ok it.squares it.cubes.segment (Check.lossless it.squared.kept.lists it.squareTerm (it.columnCutoff (1 : ℕ)) (2 : ℕ))
  sliceTerm : ∀ (row : ℕ) (t : ℕ), it.sliceTerm row t = (let k : ℕ := (view.orbit (view.bySlice t)); (Check.product ((view.kind k) ≠ (0 : ℕ)) (edges.lines.segment.signal t) (Check.either ((row % (2 : ℕ)) = (0 : ℕ)) (edges.corner.segment.signal k) (edges.solve.result k))))
  sliceLists : Dense.Ok it.sliceLists ((2 : ℕ) * it.size) (fun (row : ℕ) => (Check.spanOf view.firstPosition (row / (2 : ℕ))))
  slices : Stage.Ok it.slices it.squares.segment (Check.lossless it.sliceLists.lists it.sliceTerm it.sliceCutoff (2 : ℕ))
  segment : it.segment = it.slices.segment

set_option genInjectivity false in
/-- O times the residuals. Block 2 test has the weighted sums over each column, which get Lᵀ, and the next has -κ times those over each slice, which get O. -/
structure Back where
  size : ℕ
  leaves : ℕ
  weights : Rounded
  cutoff : ℕ → ℕ → ℕ
  weightedTerm : ℕ → ℕ → Term
  halves : Dense
  weighted : Stage
  source : ℕ → Signal
  near : Sparse
  farGate : ℕ → ℕ → Coefficient
  node : ℕ → Signal
  far : Sparse
  segment : Segment
  output : ℕ → ℕ → Signal

structure Back.Ok (it : Back) (q : Site) (field : ℕ → Signal) (products : Products) (kappa : ℝ) (tuning : ℕ → ℕ) : Prop where
  size : it.size = q.layers.size
  leaves : it.leaves = q.layers.leaves
  weights : Rounded.Ok it.weights (32 : ℕ) (fun (k : ℕ) => (if (k = (1 : ℕ)) then ((-kappa) / (2 : ℝ)) else (Check.bondPower k)))
  weightedTerm : ∀ (row : ℕ) (half : ℕ), it.weightedTerm row half = (let block : ℕ := (row / it.size); let s : ℕ := (row % it.size); let r : ℕ := (((s % (256 : ℕ)) * it.leaves) + (s / (256 : ℕ))); let image : ℕ := (Check.mirrorColumn q.layers r half); let column : Signal := (Check.either (block = (0 : ℕ)) (products.cubes.segment.signal image) (products.squares.segment.signal image)); let slice : Signal := (products.segment.signal (((2 : ℕ) * (Check.mirrorSlice q.layers s half)) + (block / (2 : ℕ)))); let left : Signal := (Check.either (block = (2 : ℕ)) (field r) (Check.constant ((32768 : ℕ) + ((block % (2 : ℕ)) * (128 : ℕ))))); (Check.Term.mk (it.weights.numbers.number (if ((block % (2 : ℕ)) = (0 : ℕ)) then (q.faces r) else (1 : ℕ))) left (Check.viewed half (Check.either ((block % (2 : ℕ)) = (0 : ℕ)) column slice))))
  halves : Dense.Ok it.halves ((4 : ℕ) * it.size) (fun (r : ℕ) => (Check.Span.mk (0 : ℕ) (Check.halved q.layers (2 : ℕ) (r % (256 : ℕ)))))
  weighted : Stage.Ok it.weighted products.segment (Check.lossless it.halves.lists it.weightedTerm (it.cutoff (2 : ℕ)) (1 : ℕ))
  source : ∀ (t : ℕ), it.source t = ((Check.halvedSignal q.layers (fun (i : ℕ) (h : ℕ) => (it.weighted.segment.signal ((((t / it.size) * it.size) + (h * (256 : ℕ))) + i))) (t % (256 : ℕ)) ((t % it.size) / (256 : ℕ))))
  near : Sparse.Ok it.near it.weighted.segment ((4 : ℕ) * it.size) (Check.nearWidth q.layers) (fun (r : ℕ) => (q.near.factor ((r / it.size) % (2 : ℕ)) (r % (256 : ℕ)))) ((4 : ℕ) * it.size) it.source (fun (r : ℕ) => ((r / (256 : ℕ)) * (256 : ℕ))) (it.cutoff (1 : ℕ))
  farGate : ∀ (r : ℕ), it.farGate r = (let j : ℕ := (r % it.leaves); (fun (t : ℕ) => (q.far.factor (t % (2 : ℕ)) j (t / (2 : ℕ)))))
  node : ∀ (t : ℕ), it.node t = ((it.near.segment.signal (((((((t / (2 : ℕ)) / it.size) * (2 : ℕ)) + (t % (2 : ℕ))) * it.size) + (((t / (2 : ℕ)) % it.leaves) * (256 : ℕ))) + (((t / (2 : ℕ)) / it.leaves) % (256 : ℕ)))))
  far : Sparse.Ok it.far it.near.segment ((2 : ℕ) * it.size) (fun (r : ℕ) => (Check.halved q.layers ((2 : ℕ) * it.leaves) ((r / it.leaves) % (256 : ℕ)))) it.farGate ((4 : ℕ) * it.size) it.node (fun (r : ℕ) => ((r / it.leaves) * ((2 : ℕ) * it.leaves))) (it.cutoff (0 : ℕ))
  segment : it.segment = it.far.segment
  output : ∀ (test : ℕ) (r : ℕ), it.output test r = ((Check.halvedSignal q.layers (fun (i : ℕ) (j : ℕ) => (it.segment.signal (((test * it.size) + (i * it.leaves)) + j))) (r / it.leaves) (r % it.leaves)))

set_option genInjectivity false in
structure Circuit where
  inputs : ℕ
  masses : Masses
  field : Field
  edges : Edges
  tree : Tree
  middle : Middle
  products : Products
  back : Back
  program : Program
  lost : ℝ
  bias : ℕ → ℝ
  squared : ℕ → ℕ → ℕ → ℕ
  output : ℕ → ℕ → ℕ
  noise : ℕ → ℕ

structure Circuit.Ok (it : Circuit) (q : Site) (tensor : Tensor) (view : View) (metric : Metric) (kappa : ℝ) (emphasis : ℕ → ℕ) (tuning : ℕ → ℕ) : Prop where
  inputs : it.inputs = ((Check.firstField view) + q.layers.size)
  masses : Masses.Ok it.masses q view metric.level emphasis tuning
  field : Field.Ok it.field (Check.Segment.mk it.inputs (0 : ℕ) (fun (wanted : ℕ) (x : ℕ) => (0 : ℕ)) Check.constant) q view tuning
  edges : Edges.Ok it.edges it.field.segment q.layers.size view metric tuning
  tree : Tree.Ok it.tree it.edges.segment q view it.masses (Check.probeSignal metric.level) tuning
  middle : Middle.Ok it.middle q tensor view it.masses it.tree tuning
  products : Products.Ok it.products it.middle.segment q view it.edges it.tree it.middle tuning
  back : Back.Ok it.back q it.field.segment.signal it.products kappa tuning
  program : Program.Ok it.program it.inputs it.middle.segment.rows it.back.segment
  small : (∀ k < view.orbits, (((metric.level k) + (384 : ℕ)) < (65536 : ℕ)))
  lost : it.lost = (((4 : ℝ) * (it.tree.lost + it.middle.lost)) + ((2 : ℝ) * (Check.lostBy it.products.squared (4 : ℕ))))
  bias : ∀ (test : ℕ), it.bias test = ((Real.sqrt (if (test = (0 : ℕ)) then it.lost else (it.lost / (Check.lowLevel (tuning (7 : ℕ)))))))
  squared : ∀ (test : ℕ) (r : ℕ) (level : ℕ), it.squared test r level = ((((2 : ℕ) * level) + (if (test = (0 : ℕ)) then (emphasis r) else (0 : ℕ))))
  output : ∀ (test : ℕ) (r : ℕ), it.output test r = (let signal : Signal := (it.back.output test r); (((((2 : ℕ) * (it.squared test r (Check.rangeOf signal.info))) + signal.half) * (1073741824 : ℕ)) + (it.program.address signal.id)))
  noise : ∀ (test : ℕ), it.noise test = ((Check.total (2 : ℕ) (Finset.range q.layers.size) (fun (r : ℕ) => (it.squared test r (Check.errorOf (it.back.output test r).info)))))

end
end Check
end

section -- N.Chances
/-! Bounds the probability that no couple of probes finds the share step^STEPS of the squared norm of a tensor.

A share has the grade k if it is at least step^k, and any share has the grade LOST. The grades of the factors of a share add up.

Generated from num/chances.py. -/
namespace Check
open scoped Classical
noncomputable section
set_option autoImplicit false
set_option genSizeOf false

scoped notation "STEPS" => 48

scoped notation "LOST" => 49

scoped notation "GRADES" => 50

scoped notation "CERTAIN" => 268435456

def isNegligible (probability : ℝ) :=
  ((probability ≤ ((1 : ℝ) / (Nat.cast (1000000000 : ℕ) : ℝ))))

/-- A bound on the probability that a probe finds less than this share. -/
def shortfall (share : ℝ) :=
  ((if (((0 : ℝ) < share) ∧ (share < (0.994 : ℝ))) then (Check.erf (Real.sqrt ((share + (0.006 : ℝ)) / (2 : ℝ)))) else (1 : ℝ)))

/-- Bounds the mean of f at a grade that exceeds k with probability `tail k`, on an event of probability `limit`. -/
def expected (tail : ℕ → ℕ) (limit : ℕ) (f : ℕ → ℕ) :=
  (((((limit * (f (0 : ℕ))) + (Check.serialSum (Check.Span.mk (0 : ℕ) (49 : ℕ)) (fun (k : ℕ) => (((f (k + (1 : ℕ))) - (f k)) * (min limit (tail k)))))) / (268435456 : ℕ)) + (1 : ℕ)))

def following (tail : ℕ → ℕ) (isDouble : ℕ) (missed : ℕ → ℕ) (best : ℕ) :=
  (let given : ℕ → ℕ := fun (first : ℕ) => ((Check.expected tail (268435456 : ℕ) (fun (second : ℕ) => (missed (min best (first + (isDouble * second))))))); (Check.expected tail (if (best = (49 : ℕ)) then (268435456 : ℕ) else (tail ((48 : ℕ) - best))) given))

set_option genInjectivity false in
/-- In test 1, the earlier probe of a couple has two factors. `missed` is for n more probes, after one of grade `best`. -/
structure Odds where
  tail : ℕ → ℕ → ℕ
  missed : ℕ → ℕ → ℕ → ℕ

structure Odds.Ok (it : Odds) (step : ℕ → ℝ) (trials : ℕ) (factor : ℝ) : Prop where
  bounded : (∀ test < (2 : ℕ), (∀ k < (50 : ℕ), (((Check.shortfall ((step test) ^ k)) * (Nat.cast (268435456 : ℕ) : ℝ)) ≤ (Nat.cast (it.tail test k) : ℝ))))
  missed : ∀ (n : ℕ) (test : ℕ) (best : ℕ), it.missed n test best = (let earlier : ℕ → ℕ := fun (grade : ℕ) => ((if ((0 : ℕ) < n) then (it.missed (n - (1 : ℕ)) test grade) else (0 : ℕ))); (if (n = (0 : ℕ)) then (268435456 : ℕ) else (Check.following (it.tail test) test earlier best)))
  certain : (∀ test < (2 : ℕ), (((0 : ℝ) < (step test)) ∧ (Check.isNegligible ((factor * ((Nat.cast (it.missed (8 : ℕ) test (49 : ℕ)) : ℝ) / (Nat.cast (268435456 : ℕ) : ℝ))) ^ trials))))

end
end Check
end

section -- N.Probes
/-! Random numbers that are nearly Gaussians of variance 2. Bin 2 k + s has the numbers of sign (-1)^s whose size is from k / 2^17 to (k + 1) / 2^17.

Generated from num/probes.py. -/
namespace Check
open scoped Classical
noncomputable section
set_option autoImplicit false
set_option genSizeOf false

scoped notation "BINS" => 1048576

scoped notation "HEAVY" => 256

scoped notation "ENVELOPES" => 8

def centre (bin : ℕ) :=
  (((((1 : ℝ) - (Nat.cast ((2 : ℕ) * (bin % (2 : ℕ))) : ℝ)) * (Nat.cast (((bin / (2 : ℕ)) * (2 : ℕ)) + (1 : ℕ)) : ℝ)) * (Check.dyadic (494 : ℕ))))

/-- The fraction for an eighth of the centre. -/
def centreLimb (bin : ℕ) :=
  (let size : ℕ := ((((bin / (2 : ℕ)) * (2 : ℕ)) + (1 : ℕ)) * (1024 : ℕ)); (if ((bin % (2 : ℕ)) = (0 : ℕ)) then ((2147483648 : ℕ) + size) else ((2147483648 : ℕ) - size)))

/-- Bounds the ratio of the true probability of some bins to the Gaussian one. -/
def distortion (count : ℕ) :=
  (((1.0000000251 : ℝ) ^ count))

set_option genInjectivity false in
structure Gaussian where
  weight : ℕ → ℕ
  start : ℕ → ℕ
  quantile : ℕ → ℕ → ℕ → ℕ
  guide : ℕ → ℕ
  bin : ℕ → ℕ

structure Gaussian.Ok (it : Gaussian) : Prop where
  weight : ∀ (k : ℕ), it.weight k = (let previous : ℕ := (if ((0 : ℕ) < k) then (it.weight (k - (1 : ℕ))) else (0 : ℕ)); (if ((0 : ℕ) < k) then (previous - (((((2 : ℕ) * k) * previous) / ((68719476736 : ℕ) + k)) + (1 : ℕ))) else (19850656732453 : ℕ)))
  start : ∀ (k : ℕ), it.start k = ((if (k = (0 : ℕ)) then (0 : ℕ) else ((it.start (k - (1 : ℕ))) + (it.weight (k - (1 : ℕ))))))
  normalised : (((4611686018427387904 : ℕ) < (it.start (1048576 : ℕ))) ∧ (((Nat.cast (it.weight (0 : ℕ)) : ℝ) * (Real.sqrt Real.pi)) ≤ ((1.000000025 : ℝ) * (Nat.cast (35184372088832 : ℕ) : ℝ))))
  quantile : ∀ (u : ℕ) (low : ℕ) (high : ℕ), it.quantile u low high = ((Check.search low high (fun (k : ℕ) => ((it.start k) ≤ u))))
  guide : ∀ (j : ℕ), it.guide j = ((it.quantile (j * (35184372088832 : ℕ)) (0 : ℕ) (1048576 : ℕ)))
  bin : ∀ (u : ℕ), it.bin u = ((((2 : ℕ) * (it.quantile (u / (2 : ℕ)) (it.guide (u / (70368744177664 : ℕ))) (it.guide ((u / (70368744177664 : ℕ)) + (1 : ℕ))))) + (u % (2 : ℕ))))

/-- A constant, plus multiples of the squares of some entries of a probe. Its mean is twice the `budget`. -/
def envelope (weight : ℕ → ℝ) (intensity : ℕ → ℝ) :=
  ((((2 : ℝ) * (abs (weight (0 : ℕ)))) + (∑ a ∈ (Finset.range (256 : ℕ)), ((abs (weight (a + (1 : ℕ)))) * (intensity a)))))

def budget (weight : ℕ → ℝ) :=
  ((∑ a ∈ (Finset.range (257 : ℕ)), (abs (weight a))))

end
end Check
end

section -- N.Sketch
/-! Bounds the residuals E₁ and E₂ of the first certificate, by applying them to random probes.

Generated from num/sketch.py. -/
namespace Check
open scoped Classical
noncomputable section
set_option autoImplicit false
set_option genSizeOf false

/-- `weight test k isLater` belongs to one factor of term k of the limit on a statistic. -/
structure Limits where
  step : ℕ → ℝ
  weight : ℕ → ℕ → ℕ → ℕ → ℝ
  bound : ℕ → ℝ

set_option genInjectivity false in
structure Trial where
  bin : ℕ → ℕ → ℕ
  probe : ℕ → ℕ → ℕ
  input : ℕ → ℕ → ℕ → ℕ
  machine : Machine
  statistic : ℕ → ℕ → ℕ
  intensity : ℕ → ℕ → ℝ
  factor : ℕ → ℕ → ℕ → ℕ → ℝ
  isWithin : ℕ → ℕ → Prop
  result : ℕ

structure Trial.Ok (it : Trial) (gaussian : Gaussian) (q : Site) (view : View) (level : ℕ → ℕ) (circuit : Circuit) (weight : ℕ → ℕ → ℕ → ℕ → ℝ) (d : Chance.Draw) : Prop where
  bin : ∀ (lane : ℕ) (i : ℕ), it.bin lane i = ((gaussian.bin (Chance.randint (Chance.part d lane) i (9223372036854775808 : ℕ))))
  probe : ∀ (lane : ℕ) (code : ℕ), it.probe lane code = ((Check.flip (it.bin lane (Check.stateOf view.kind code)) (Check.parityOf view.kind code)))
  input : ∀ (id : ℕ) (lane : ℕ) (half : ℕ), it.input id lane half = ((if (id = (0 : ℕ)) then (3221225472 : ℕ) else (Check.centreLimb (if (id < (Check.firstField view)) then (it.probe lane (((2 : ℕ) * (id - (1 : ℕ))) + half)) else (it.bin lane (((2 : ℕ) * view.orbits) + (Check.mirrorSlice q.layers (id - (Check.firstField view)) half)))))))
  machine : Machine.Ok it.machine circuit.program it.input
  statistic : ∀ (test : ℕ) (couple : ℕ), it.statistic test couple = (let size : ℕ → ℕ := fun (word : ℕ) => (let value : Fraction := (Check.fractionAt (Check.Operands.mk (fun (i : ℕ) => (min (it.machine.cell i) (18446744073709551615 : ℕ))) couple (28 : ℕ)) (word % (1073741824 : ℕ)) (word / (1073741824 : ℕ))); (((2 : ℕ) * (Check.levelOfLimbs ((value.top * (65536 : ℕ)) + (value.middle / (65536 : ℕ))) (((value.middle % (65536 : ℕ)) * (4294967296 : ℕ)) + value.bottom) (1 : ℕ))) + (word / (2147483648 : ℕ)))); (Check.totalBelow (((circuit.noise test) + (65536 : ℕ)) + (4608 : ℕ)) (Finset.range q.layers.size) (fun (r : ℕ) => (size (circuit.output test r)))))
  intensity : ∀ (lane : ℕ) (code : ℕ), it.intensity lane code = (((Check.centre (it.bin lane (Check.stateOf view.kind code))) ^ (2 : ℕ)))
  factor : ∀ (test : ℕ) (k : ℕ) (isLater : ℕ) (lane : ℕ), it.factor test k isLater lane = ((Check.envelope (weight test k isLater) (it.intensity lane)))
  isWithin : ∀ (test : ℕ) (couple : ℕ), it.isWithin test couple = (let found : ℝ := (((Check.realLevel ((((it.statistic test couple) + (1 : ℕ)) / (2 : ℕ)) - (32768 : ℕ))) + (Check.realLevel (((circuit.noise test) + (1 : ℕ)) / (2 : ℕ)))) ^ (2 : ℕ)); let limit : ℝ := (∑ k ∈ (Finset.range (8 : ℕ)), ((it.factor test k (0 : ℕ) (Check.laneOf couple (0 : ℕ))) * (it.factor test k (1 : ℕ) (Check.laneOf couple (1 : ℕ))))); (found < limit))
  small : (∀ test < (2 : ℕ), (∀ couple < (28 : ℕ), (it.isWithin test couple)))
  result : it.result = (0 : ℕ)

set_option genInjectivity false in
structure Sketch where
  gaussian : Gaussian
  view : View
  circuit : Circuit
  odds : Odds
  weight : ℕ → ℕ → ℕ → ℕ → ℝ
  isCertain : ℕ → Prop
  trial : Chance.Draw → ℕ
  result : Chance.Draw → ℕ

structure Sketch.Ok (it : Sketch) (q : Site) (tensor : Tensor) (metric : Metric) (kappa : ℝ) (emphasis : ℕ → ℕ) (tuning : ℕ → ℕ) (limits : Limits) : Prop where
  gaussian : Gaussian.Ok it.gaussian
  view : it.view = (Check.viewOf tensor (0 : ℕ))
  circuit : Circuit.Ok it.circuit q tensor it.view metric kappa emphasis tuning
  odds : Odds.Ok it.odds limits.step (tuning (0 : ℕ)) ((Check.distortion (((2 : ℕ) * it.view.orbits) + q.layers.size)) ^ (8 : ℕ))
  large : ((256 : ℕ) ≤ ((2 : ℕ) * it.view.orbits))
  isCertain : ∀ (test : ℕ), it.isCertain test = (let rest : ℝ := ((kappa * (limits.bound test)) - (it.circuit.bias test)); (((0 : ℝ) ≤ rest) ∧ ((∑ k ∈ (Finset.range (8 : ℕ)), ((Check.budget (it.weight test k (0 : ℕ))) * (Check.budget (it.weight test k (1 : ℕ))))) ≤ (((Nat.cast ((1 : ℕ) + test) : ℝ) * ((limits.step test) ^ (48 : ℕ))) * (rest ^ (2 : ℕ))))))
  certain : (∀ test < (2 : ℕ), (it.isCertain test))
  trial : ∀ (d : Chance.Draw), Runs (fun that => Trial.Ok that it.gaussian q it.view metric.level it.circuit it.weight d) Trial.result ((1 : ℕ)) (it.trial d)
  result : ∀ (d : Chance.Draw), it.result d = ((∑ i ∈ (Finset.range (tuning (0 : ℕ))), (it.trial (Chance.part d i))))

end
end Check
end

section -- N.Census
/-! The cells of the listed polygons. The cell (x, y) has the index 64 (y + 32) + x + 32, modulo CELLS.

Generated from num/census.py. -/
namespace Check
open scoped Classical
noncomputable section
set_option autoImplicit false
set_option genSizeOf false

scoped notation "CELLS" => 4096

scoped notation "STAY" => 16

def edgesOf (shapes : Shapes) (i : ℕ) :=
  ((((shapes.entry i) % (16 : ℕ)) + (1 : ℕ)))

def smallSum (shapes : Shapes) (term : ℕ → ℕ) :=
  ((∑ i ∈ (Finset.range shapes.count), ((Check.bondPower (Check.edgesOf shapes i)) * (Nat.cast (term i) : ℝ))))

set_option genInjectivity false in
structure Survey where
  polygons : Polygons
  crossings : ℕ → ℕ → ℕ → ℕ → ℕ
  filled : ℕ → ℕ → ℕ
  pattern : ℕ → ℕ → ℕ
  cells : ℕ → ℕ → ℕ
  gram : ℕ → ℕ → ℝ
  moment : ℕ → ℝ
  users : ℕ → ℕ
  both : ℕ → ℕ → ℝ

structure Survey.Ok (it : Survey) (shapes : Shapes) (limits : ℕ → ℕ) (pillars : ℝ) : Prop where
  polygons : Polygons.Ok it.polygons shapes limits
  crossings : ∀ (steps : ℕ) (code : ℕ) (x : ℕ) (y : ℕ), it.crossings steps code x y = (let d : ℕ := (code % (4 : ℕ)); let before : ℕ := (if ((d % (2 : ℕ)) = (0 : ℕ)) then y else (Check.moved y (d - (1 : ℕ)))); (if (steps = (0 : ℕ)) then (0 : ℕ) else ((if (((y + before) = (127 : ℕ)) ∧ ((64 : ℕ) ≤ x)) then (1 : ℕ) else (0 : ℕ)) + (it.crossings (steps - (1 : ℕ)) (code / (4 : ℕ)) (if ((d % (2 : ℕ)) = (0 : ℕ)) then (Check.moved x d) else x) before))))
  filled : ∀ (i : ℕ) (k : ℕ), it.filled i k = (((it.crossings (Check.edgesOf shapes i) ((((shapes.entry i) / (16 : ℕ)) * (4 : ℕ)) + (3 : ℕ)) ((k % (64 : ℕ)) + (32 : ℕ)) ((k / (64 : ℕ)) + (32 : ℕ))) % (2 : ℕ)))
  pattern : ∀ (i : ℕ) (k : ℕ), it.pattern i k = ((∑ d ∈ (Finset.range (4 : ℕ)), (((2 : ℕ) ^ d) * (it.filled i ((Check.moved k d) % (4096 : ℕ))))))
  cells : ∀ (i : ℕ) (p : ℕ), it.cells i p = ((if (p = (16 : ℕ)) then (1 : ℕ) else (∑ k ∈ (Finset.range (4096 : ℕ)), (if (((it.filled i k) = (1 : ℕ)) ∧ ((it.pattern i k) = p)) then (1 : ℕ) else (0 : ℕ)))))
  gram : ∀ (p : ℕ) (q : ℕ), it.gram p q = ((Check.smallSum shapes (fun (i : ℕ) => ((it.cells i p) * (it.cells i q)))))
  moment : ∀ (k : ℕ), it.moment k = (((Check.smallSum shapes (fun (i : ℕ) => ((Check.edgesOf shapes i) ^ k))) + (it.polygons.moment k)))
  square : ((it.polygons.moment (0 : ℕ)) < (Check.bondPower (4 : ℕ)))
  areas : (((it.moment (0 : ℕ)) ≤ (0.0106 : ℝ)) ∧ ((((it.moment (2 : ℕ)) / (16 : ℝ)) ≤ (0.017 : ℝ)) ∧ (((it.moment (4 : ℕ)) / (256 : ℝ)) ≤ (0.08 : ℝ))))
  holes : ((((it.moment (1 : ℕ)) + ((it.polygons.moment (2 : ℕ)) / (16 : ℝ))) ≤ (0.0515 : ℝ)) ∧ ((((it.moment (2 : ℕ)) + ((it.polygons.moment (3 : ℕ)) / (8 : ℝ))) + ((it.polygons.moment (4 : ℕ)) / (256 : ℝ))) ≤ (0.34 : ℝ)))
  thin : (∀ i < shapes.count, ((it.cells i (15 : ℕ)) = (0 : ℕ)))
  users : ∀ (k : ℕ), it.users k = ((∑ i ∈ (Finset.range shapes.count), (it.filled i k)))
  both : ∀ (k : ℕ) (j : ℕ), it.both k j = ((if (((it.users k) * (it.users j)) = (0 : ℕ)) then (0 : ℝ) else (Check.smallSum shapes (fun (i : ℕ) => ((it.filled i k) * (it.filled i j))))))
  pairs : (∀ offset ∈ (Finset.Ico (1 : ℕ) (4096 : ℕ)), (((∑ k ∈ (Finset.range (4096 : ℕ)), (it.both k ((k + offset) % (4096 : ℕ)))) + ((it.polygons.moment (2 : ℕ)) / (16 : ℝ))) ≤ (pillars - ((0.017 : ℝ) ^ (2 : ℕ)))))

end
end Check
end

section -- N.Tube
/-! Bounds the cost of the routes through a ring of top + 1 layers, as in lean/T/Automaton.lean.

A profile has a value for each pattern, and then the fields from STAY on. Profile `flag` ends a route, and profile 2 + t starts it at slot t.

Generated from num/tube.py. -/
namespace Check
open scoped Classical
noncomputable section
set_option autoImplicit false
set_option genSizeOf false

scoped notation "BASE" => 17

scoped notation "SLOPE" => 18

scoped notation "PEAK" => 19

scoped notation "PRICES" => 20

scoped notation "FIELDS" => 24

scoped notation "PROFILES" => 1100

set_option genInjectivity false in
structure Profiles where
  field : ℕ → ℕ → ℝ
  price : ℕ → ℕ → ℝ
  square : ℕ → ℝ
  image : ℕ → ℕ → ℝ
  large : ℕ → ℕ → ℝ
  passage : ℕ → ℕ → ℝ

structure Profiles.Ok (it : Profiles) (survey : Survey) (given : ℕ → ℕ → ℝ) : Prop where
  field : ∀ (i : ℕ) (k : ℕ), it.field i k = ((abs (given i k)))
  price : ∀ (i : ℕ) (p : ℕ), it.price i p = (((it.field i (17 : ℕ)) + (∑ d ∈ (Finset.range (4 : ℕ)), (if ((Check.bitOf p d) ≠ (1 : ℕ)) then (it.field i ((20 : ℕ) + d)) else (0 : ℝ)))))
  priced : (∀ i < (1100 : ℕ), (∀ p ∈ (Finset.Ico (1 : ℕ) (16 : ℕ)), ((it.field i p) ≤ (min (it.field i (19 : ℕ)) (it.price i p)))))
  sloped : (∀ i < (1100 : ℕ), (∀ d < (2 : ℕ), (((it.field i ((20 : ℕ) + d)) + (it.field i ((20 : ℕ) + (d + (2 : ℕ))))) ≤ ((2 : ℝ) * (it.field i (18 : ℕ))))))
  square : ∀ (i : ℕ), it.square i = ((Check.short (((it.field i (17 : ℕ)) + ((it.field i (19 : ℕ)) * (0.0515 : ℝ))) / (16 : ℝ))))
  image : ∀ (i : ℕ) (q : ℕ), it.image i q = ((∑ p ∈ (Finset.range (16 : ℕ)), ((it.field i p) * (survey.gram p q))))
  large : ∀ (i : ℕ) (k : ℕ), it.large i k = ((((it.field i (18 : ℕ)) * (survey.polygons.moment (k + (1 : ℕ)))) + ((it.square i) * (survey.polygons.moment (k + (2 : ℕ))))))
  passage : ∀ (i : ℕ) (j : ℕ), it.passage i j = (let apart : ℝ := ((((it.field j (16 : ℕ)) * (it.large i (0 : ℕ))) + ((it.field j (18 : ℕ)) * (it.large i (1 : ℕ)))) + ((it.square j) * (it.large i (2 : ℕ)))); ((∑ q ∈ (Finset.range (17 : ℕ)), ((it.image i q) * (it.field j q))) + ((1.11 : ℝ) * (apart + ((((it.field i (19 : ℕ)) * (it.field j (19 : ℕ))) * (0.02125 : ℝ)) * (survey.polygons.moment (2 : ℕ)))))))

structure Prices where
  facet : ℝ
  pillars : ℝ
  total : ℝ

def isApart (k : ℕ) (p : ℕ) (q : ℕ) :=
  (((∑ d ∈ (Finset.Ico k (4 : ℕ)), ((Check.bitOf p d) * (Check.bitOf q d))) = (0 : ℕ)))

def isReached (z : ℕ) (t : ℕ) :=
  (((((4 : ℕ) * z) ≤ (t + (4 : ℕ))) ∧ ((t ≤ ((4 : ℕ) * z)) ∨ ((t % (4 : ℕ)) = (0 : ℕ)))))

set_option genInjectivity false in
structure Tube where
  survey : Survey
  profiles : Profiles
  kernel : ℕ → ℕ → ℕ → ℕ → ℕ → ℝ
  stopping : ℕ → ℕ → ℕ → ℕ → ℝ
  entrance : ℕ → ℕ → ℕ → ℕ → ℕ
  exit : ℕ → ℕ → ℕ → ℕ → ℕ
  enter : ℕ → ℕ → ℕ → ℕ → ℕ → ℝ
  isEntrance : ℕ → ℕ → ℕ → ℕ → Prop
  isExit : ℕ → ℕ → ℕ → ℕ → ℕ → Prop
  isStart : ℕ → ℕ → Prop

structure Tube.Ok (it : Tube) (top : ℕ) (twist : ℕ) (shapes : Shapes) (limits : ℕ → ℕ) (given : ℕ → ℕ → ℝ) (prices : Prices) : Prop where
  survey : Survey.Ok it.survey shapes limits prices.pillars
  profiles : Profiles.Ok it.profiles it.survey given
  small : ((((0 : ℕ) < top) ∧ (top ≤ (17 : ℕ))) ∧ (((0 : ℝ) < prices.pillars) ∧ (prices.pillars ≤ (1 : ℝ))))
  priced : (((twist = (0 : ℕ)) ∧ (((0.3012 : ℝ) ≤ prices.facet) ∧ ((1 : ℝ) ≤ prices.pillars))) ∨ ((twist = (1 : ℕ)) ∧ ((0.3314 : ℝ) ≤ prices.facet)))
  kernel : ∀ (z : ℕ) (t : ℕ) (last : ℕ) (p : ℕ) (q : ℕ), it.kernel z t last p q = (let visible : ℕ := (∑ j ∈ (Finset.Ico t last), (if ((Check.bitOf q (j % (4 : ℕ))) ≠ (Check.bitOf p (j % (4 : ℕ)))) then (1 : ℕ) else (0 : ℕ))); (if (Check.isApart (2 : ℕ) p q) then ((if ((t < ((4 : ℕ) * z)) ∧ (Check.isApart (0 : ℕ) p q)) then (0.86 : ℝ) else (1 : ℝ)) * (prices.facet ^ visible)) else (0 : ℝ)))
  stopping : ∀ (z : ℕ) (t : ℕ) (p : ℕ) (q : ℕ), it.stopping z t p q = (let stops : ℕ → Prop := fun (last : ℕ) => (((last = ((4 : ℕ) * top)) ∨ ((twist = (1 : ℕ)) ∧ ((last < ((4 : ℕ) * z)) ∧ ((Check.bitOf p (last % (4 : ℕ))) < (Check.bitOf q (last % (4 : ℕ)))))))); (∑ last ∈ (Finset.Ico t (((4 : ℕ) * z) + (1 : ℕ))), (if (stops last) then (it.kernel z t last p q) else (0 : ℝ))))
  entrance : ∀ (isLast : ℕ) (z : ℕ) (t : ℕ) (p : ℕ), it.entrance isLast z t p = ((((((128 : ℕ) + (((96 : ℕ) * isLast) * ((1 : ℕ) + (z / top)))) + ((16 : ℕ) * (min ((t + (4 : ℕ)) - ((4 : ℕ) * z)) (5 : ℕ)))) + p) % (1100 : ℕ)))
  exit : ∀ (z : ℕ) (fell : ℕ) (record : ℕ) (flag : ℕ), it.exit z fell record flag = (((((416 : ℕ) + ((2 : ℕ) * (((record * (record + (1 : ℕ))) + ((2 : ℕ) * z)) + fell))) + flag) % (1100 : ℕ)))
  enter : ∀ (z : ℕ) (fell : ℕ) (t : ℕ) (flag : ℕ) (p : ℕ), it.enter z fell t flag p = (let cleared : ℕ := (if ((t < ((4 : ℕ) * z)) ∧ (p = (0 : ℕ))) then (0 : ℕ) else flag); let proceeds : ℝ := (it.profiles.passage (it.entrance (0 : ℕ) z t p) (it.exit z fell (max (t / (4 : ℕ)) z) cleared)); (abs (proceeds + ((prices.pillars ^ (top - z)) * (it.profiles.passage (it.entrance (1 : ℕ) z t p) cleared)))))
  isEntrance : ∀ (z : ℕ) (t : ℕ) (p : ℕ) (q : ℕ), it.isEntrance z t p q = ((((it.kernel z t (max t ((4 : ℕ) * z)) p q) ≤ (it.profiles.field (it.entrance (0 : ℕ) z t p) q)) ∧ ((it.stopping z t p q) ≤ (it.profiles.field (it.entrance (1 : ℕ) z t p) q))))
  isExit : ∀ (z : ℕ) (fell : ℕ) (record : ℕ) (flag : ℕ) (p : ℕ), it.isExit z fell record flag p = (let moving : ℕ → ℝ := fun (y : ℕ) => ((if ((z < top) ∧ ((y = (z + (1 : ℕ))) ∨ (z = (y + (1 : ℕ))))) then ((it.enter y (z - y) ((4 : ℕ) * record) flag p) / (prices.pillars ^ (min fell (z - y)))) else (0 : ℝ))); ((∑ y ∈ (Finset.range (top + (1 : ℕ))), (moving y)) ≤ (it.profiles.field (it.exit z fell record flag) p)))
  isStart : ∀ (t : ℕ) (p : ℕ), it.isStart t p = (((¬((t = (0 : ℕ)) ∨ ((twist = (1 : ℕ)) ∧ ((Check.bitOf p ((t - (1 : ℕ)) % (4 : ℕ))) = (1 : ℕ))))) ∨ ((it.enter (((t - (1 : ℕ)) / (4 : ℕ)) + (1 : ℕ)) (0 : ℕ) t (1 : ℕ) p) ≤ (it.profiles.field ((2 : ℕ) + t) p))))
  entrances : (∀ z < (top + (1 : ℕ)), (∀ t < (((4 : ℕ) * top) + (1 : ℕ)), (∀ k < (256 : ℕ), ((¬(Check.isReached z t)) ∨ (it.isEntrance z t (k / (16 : ℕ)) (k % (16 : ℕ)))))))
  exits : (∀ record < (top + (1 : ℕ)), (∀ z < (record + (1 : ℕ)), (∀ k < (64 : ℕ), (it.isExit z (k / (32 : ℕ)) record ((k / (16 : ℕ)) % (2 : ℕ)) (k % (16 : ℕ))))))
  starts : (∀ t < (((4 : ℕ) * top) + (1 : ℕ)), (∀ p < (16 : ℕ), (it.isStart t p)))
  ends : (((1 : ℝ) ≤ (it.profiles.field (0 : ℕ) (16 : ℕ))) ∧ (∀ p < (16 : ℕ), ((1 : ℝ) ≤ (it.profiles.field (1 : ℕ) p))))
  cheap : ((∑ t ∈ (Finset.range (((4 : ℕ) * top) + (1 : ℕ))), ((prices.pillars ^ ((t - (1 : ℕ)) / (4 : ℕ))) * (it.profiles.passage ((2 : ℕ) + t) (0 : ℕ)))) ≤ prices.total)

end
end Check
end

section -- N.Bracket
/-! Checks two certificates. The first bounds the free energy of one ring from above, and the second that of the other from below.

Generated from num/bracket.py. -/
namespace Check
open scoped Classical
noncomputable section
set_option autoImplicit false
set_option genSizeOf false

set_option genInjectivity false in
structure Data where
  natural : ℕ → ℕ → ℕ
  number : ℕ → ℕ → ℝ
  normal : ℕ → ℕ → ℕ → ℝ
  claims : ℕ → ℕ → ℕ → ℕ → ℕ
  limit : ℕ → ℕ → ℕ → ℕ → ℝ
  profile : ℕ → ℕ → ℝ
  key : ℕ → ℕ
  high : ℕ → ℕ
  low : ℕ → ℕ
  tuning : ℕ → ℕ
  orbits : ℕ → ℕ
  kind : ℕ → ℕ
  count : ℕ
  stored : Stored

structure Data.Ok (it : Data) : Prop where
  stored : it.stored = (Check.Stored.mk it.orbits it.kind it.count it.key it.high it.low)

def witnessOf (data : Data) (c : ℕ) :=
  (let own : ℕ → ℕ → ℕ := fun (first : ℕ) => ((data.natural (first + c))); let size : ℕ → ℕ := (own (8 : ℕ)); let number : ℕ → ℝ := (data.number ((10 : ℕ) + c)); (Check.Witness.mk (Check.Bounds.mk (number (0 : ℕ)) (number (1 : ℕ)) (number (2 : ℕ)) (number (3 : ℕ)) (number (4 : ℕ)) (number (5 : ℕ))) (data.claims c) (size (2 : ℕ)) (size (12 : ℕ)) (Check.Cover.mk (size (3 : ℕ)) (size (4 : ℕ)) (size (5 : ℕ)) (fun (u : ℕ) => ((own (12 : ℕ) u) / (4 : ℕ))) (fun (u : ℕ) => ((own (12 : ℕ) u) % (4 : ℕ))) (own (14 : ℕ)) (own (16 : ℕ)) (Check.shifted size (9 : ℕ)) (size (8 : ℕ)) (((-(1 : ℝ)) ^ c) * (number (6 : ℕ))) (size (13 : ℕ))) (Check.Lumping.mk (size (6 : ℕ)) (size (7 : ℕ)) (own (18 : ℕ)) (own (20 : ℕ)) (own (22 : ℕ)) (own (24 : ℕ)))))

def inflationOf (target : ℝ) (defect : ℝ) (c : ℕ) :=
  ((Check.Inflation.mk ((Nat.cast ((1 : ℕ) - c) : ℝ) * target) (fun (test : ℕ) => (0 : ℝ)) (fun (test : ℕ) => (((Nat.cast ((1 : ℕ) - c) : ℝ) * defect) / (Nat.cast ((1 : ℕ) + test) : ℝ)))))

def heightError (twist : ℕ) (height : ℕ) (tube : ℝ) :=
  ((if (twist = (0 : ℕ)) then (((((2 : ℝ) * (2.88 : ℝ)) / (0.973 : ℝ)) * tube) + ((6 : ℝ) * ((0.081 : ℝ) ^ (height + height)))) else ((((2.88 : ℝ) * (11.3 : ℝ)) / (0.955 : ℝ)) * tube)))

set_option genInjectivity false in
/-- The first ring is twisted if `side` is 1. Its free energy, minus that of the second, plus the error of the finite height, is at most `difference 0`. -/
structure Bracket where
  data : Data
  twist : ℕ → ℕ
  size : ℕ → ℕ
  number : ℕ → ℝ
  layers : Layers
  tube : Tube
  gates : Gates
  sites : ℕ → Site
  tensor : Tensor
  metric : Metric
  certificates : Certificates
  limits : Limits
  sketch : Sketch
  excess : Excess
  error : ℝ
  result : Chance.Draw → ℕ

structure Bracket.Ok (it : Bracket) (side : ℕ) (difference : ℕ → ℝ) : Prop where
  data : Data.Ok it.data
  twist : ∀ (c : ℕ), it.twist c = (((side + c) % (2 : ℕ)))
  size : ∀ (k : ℕ), it.size k = ((it.data.natural (1 : ℕ) k))
  number : ∀ (k : ℕ), it.number k = ((it.data.number (2 : ℕ) k))
  layers : Layers.Ok it.layers (it.size (0 : ℕ))
  tube : Tube.Ok it.tube (it.layers.height - (1 : ℕ)) (it.twist (1 : ℕ)) (Check.Shapes.mk (it.size (1 : ℕ)) (it.data.natural (6 : ℕ))) (Check.shifted it.size (4 : ℕ)) it.data.profile (Check.Prices.mk (it.number (5 : ℕ)) (it.number (6 : ℕ)) (it.number (7 : ℕ)))
  gates : Gates.Ok it.gates it.layers it.twist (fun (g : ℕ) (i : ℕ) => (it.data.natural (4 : ℕ) (((6 : ℕ) * i) + g))) it.data.normal (it.data.tuning (2 : ℕ))
  sites : it.sites = (Check.siteOf it.layers it.gates it.twist)
  tensor : Tensor.Ok it.tensor it.layers it.data.stored
  metric : Metric.Ok it.metric (Check.viewOf it.tensor) (Check.inflationOf (it.number (4 : ℕ)) (Check.witnessOf it.data (0 : ℕ)).bounds.defect)
  certificates : Certificates.Ok it.certificates it.sites (Check.viewOf it.tensor) it.metric (Check.witnessOf it.data)
  limits : it.limits = (Check.Limits.mk it.number it.data.limit (fun (test : ℕ) => (it.number ((2 : ℕ) + test))))
  sketch : Sketch.Ok it.sketch (it.sites (0 : ℕ)) it.tensor it.metric (it.certificates.kappa (0 : ℕ) (1 : ℕ)) (fun (r : ℕ) => ((256 : ℕ) - ((128 : ℕ) * ((Check.ones r) + ((it.sites (0 : ℕ)).faces r))))) it.data.tuning it.limits
  excess : Excess.Ok it.excess (Check.witnessOf it.data (0 : ℕ)).bounds it.limits.bound (Check.Cylinders.mk (it.size (2 : ℕ)) (it.size (3 : ℕ)) (it.number (8 : ℕ)))
  error : it.error = ((it.excess.result + ((3.01 : ℝ) * ((Check.witnessOf it.data (1 : ℕ)).bounds.defect ^ (2 : ℕ)))) + (Check.heightError (it.twist (1 : ℕ)) it.layers.height (it.number (7 : ℕ))))
  sharp : ((it.certificates.kappa (0 : ℕ) (1 : ℕ)) ≤ ((1.000001 : ℝ) * (it.certificates.kappa (0 : ℕ) (0 : ℕ))))
  close : ((((Real.log (it.certificates.kappa (0 : ℕ) (1 : ℕ))) - (Real.log (it.certificates.kappa (1 : ℕ) (0 : ℕ)))) + it.error) ≤ (difference (0 : ℕ)))
  result : ∀ (d : Chance.Draw), it.result d = (((it.sketch.result d) + (∑ c ∈ (Finset.range (2 : ℕ)), (it.certificates.identities ((1 : ℕ) - c) d))))

end
end Check
end

section -- N.Lower
/-! The program for the lower bound.

Generated from num/lower.py. -/
namespace Check
open scoped Classical
noncomputable section
set_option autoImplicit false
set_option genSizeOf false

set_option genInjectivity false in
structure Main where
  bracket : Bracket
  result : Chance.Draw → ℕ

structure Main.Ok (it : Main) : Prop where
  bracket : Bracket.Ok it.bracket (1 : ℕ) (fun (unused : ℕ) => (0.01878505977436415680107207754446164406 : ℝ))
  result : ∀ (d : Chance.Draw), it.result d = ((it.bracket.result d))

end
end Check
end

section -- N.LowerLink
namespace Check

#link lower_program "… (59508 characters of data)"

end Check
end

section -- N.Upper
/-! The program for the upper bound.

Generated from num/upper.py. -/
namespace Check
open scoped Classical
noncomputable section
set_option autoImplicit false
set_option genSizeOf false

set_option genInjectivity false in
structure Main where
  bracket : Bracket
  result : Chance.Draw → ℕ

structure Main.Ok (it : Main) : Prop where
  bracket : Bracket.Ok it.bracket (0 : ℕ) (fun (unused : ℕ) => (-(0.01878505977436415680107200562722677357 : ℝ)))
  result : ∀ (d : Chance.Draw), it.result d = ((it.bracket.result d))

end
end Check
end

section -- P.Sums
/-! Sums over lists with keys, and Euclidean norms. -/
namespace Check
open Finset
noncomputable section
set_option maxHeartbeats 200000
set_option autoImplicit false

variable {ι κ M : Type} [AddCommMonoid M] {i j k m n w : ℕ}

@[elab_as_elim] lemma ite_cases {c : Prop} {_ : Decidable c} {P : ι → Prop} {a b : ι} (yes : c → P a) (no : ¬c → P b) : P (ite c a b) := iteInduction yes no

-- Left out here: 12 repetitive declarations (divmod, pair_lt, pair_eq, …, sum_only).

/-- `e` is a bijection from `s` to `t`. -/
structure Enumerates (s : Finset ι) (e : ι → κ) (t : Finset κ) : Prop where
  mem : ∀ i ∈ s, e i ∈ t
  inj : ∀ i ∈ s, ∀ j ∈ s, e i = e j → i = j
  surj : ∀ k ∈ t, ∃ i ∈ s, e i = k

variable {s : Finset ι} {t : Finset κ} {e : ι → κ}

lemma Enumerates.of_card (mem : ∀ i ∈ s, e i ∈ t) (inj : ∀ i ∈ s, ∀ j ∈ s, e i = e j → i = j) (h : #t ≤ #s) : Enumerates s e t :=
  ⟨mem, inj, fun _ hk => surjOn_of_injOn_of_card_le e mem inj h hk⟩

lemma Enumerates.sum (h : Enumerates s e t) (f : κ → M) : ∑ i ∈ s, f (e i) = ∑ k ∈ t, f k := sum_nbij e h.mem h.inj h.surj fun _ _ => rfl

-- Left out here: 32 repetitive declarations (Sorted, le, inj, …, l2_dot).
end
noncomputable section

abbrev Wave := ℝ → ℝ

/-- A quadrature rule, with Hölder's inequality. -/
structure Rule where
  sum : Wave →ₗ[ℝ] ℝ
  norm : Seminorm ℝ Wave
  holder (a b c d : Wave) : |sum (a * b * (c * d))| ≤ norm a * norm b * (norm c * norm d)

variable {n : ℕ} {s t u : Finset ℕ} {A K : ℕ → ℕ → Wave}

instance : Fact ((1 : ENNReal) ≤ 4) := ⟨by simp⟩

def l4 (n : ℕ) (f : ℕ → ℝ) : PiLp 4 fun _ : Fin n => ℝ := .toLp 4 (f ·)

lemma norm_l4 (f) : ‖l4 n f‖ ^ 4 = ∑ k ∈ range n, f k ^ 4 := by
  rw [PiLp.norm_eq_of_nat 4 (by simp), one_div, Real.rpow_inv_natCast_pow (by positivity) (by decide)]
  --> ⊢ ∑ i, ‖(l4 n f).ofLp i‖ ^ 4 = ∑ k ∈ range n, f k ^ 4
  simp [sum_range, l4, (by decide : Even 4).pow_abs]

lemma l4_dot (a b c d : ℕ → ℝ) : |∑ k ∈ range n, a k * b k * (c k * d k)| ≤ ‖l4 n a‖ * ‖l4 n b‖ * (‖l4 n c‖ * ‖l4 n d‖) := by
  have half (a b : ℕ → ℝ) : l2 (range n) (fun k => a k * b k) ≤ ‖l4 n a‖ * ‖l4 n b‖ := le_of_sq_le_sq (le_of_sq_le_sq (by
    --> ⊢ ((l2 (range n) fun k => a k * b k) ^ 2) ^ 2 ≤ ((‖l4 n a‖ * ‖l4 n b‖) ^ 2) ^ 2
    simpa only [l2_sq_real, mul_pow, ← pow_mul, Nat.reduceMul, norm_l4] using (sum_mul_sq_le_sq_mul_sq (range n) (a · ^ 2) (b · ^ 2) :)) (sq_nonneg _)) (by positivity)
  exact (l2_dot ..).trans (mul_le_mul (half a b) (half c d) l2_nn (by positivity))

def Rule.ofNodes (n : ℕ) (node : ℕ → ℝ) (scale : ℝ) : Rule :=
  letI sample (f : Wave) (k) := f (node k) / scale
  { sum := ⟨⟨fun f => (∑ k ∈ range n, f (node k)) / scale ^ 4, by simp [sum_add_distrib, add_div]⟩, by simp [← mul_sum, mul_div_assoc]⟩
    norm := (normSeminorm ℝ _).comp (σ₁₂ := .id ℝ) ⟨⟨fun f => l4 n (sample f), fun _ _ => PiLp.ext fun _ => add_div ..⟩, fun _ _ => PiLp.ext fun _ => mul_div_assoc ..⟩
    holder a b c d := (l4_dot (n := n) (sample a) (sample b) (sample c) (sample d)).trans_eq' (by
      --> ⊢ |∑ k ∈ range n, sample a k * sample b k * (sample c k * sample d k)| = |{ toFun := fun f => (∑ k ∈ range n, f (node k)) / scale ^ 4, map_add' := ⋯, map_smul' := ⋯ } (a * b * (c * d))|
      rw [LinearMap.coe_mk, AddHom.coe_mk, sum_div]
      --> ⊢ … = |∑ i ∈ range n, (a * b * (c * d)) (node i) / scale ^ 4|
      exact congrArg abs (sum_ext fun _ _ => by simp only [Pi.mul_apply]; ring)) }

lemma Rule.norm_sum (rule : Rule) {f : ℕ → Wave} {x : ℕ → ℝ} (h : ∀ k ∈ s, rule.norm (f k) ≤ x k) : rule.norm (∑ k ∈ s, f k) ≤ ∑ k ∈ s, x k :=
  (le_sum_of_subadditive _ (map_zero _).le (map_add_le_add _) ..).trans (sum_le_sum h)

lemma Rule.holder_sums (rule : Rule) (a b c d : ℕ → Wave) :
    |rule.sum ((∑ k ∈ s, a k * b k) * ∑ k ∈ s, c k * d k)| ≤ (∑ k ∈ s, rule.norm (a k) * rule.norm (b k)) * ∑ k ∈ s, rule.norm (c k) * rule.norm (d k) := by
  simp only [sum_mul_sum, map_sum]
  --> ⊢ |∑ x ∈ s, ∑ x_1 ∈ s, rule.sum (a x * b x * (c x_1 * d x_1))| ≤ ∑ i ∈ s, ∑ j ∈ s, rule.norm (a i) * rule.norm (b i) * (rule.norm (c j) * rule.norm (d j))
  exact norm_sum_le_of_le (E := ℝ) _ fun _ _ => norm_sum_le_of_le _ fun _ _ => rule.holder ..

def loops (s : Finset ℕ) (A : ℕ → ℕ → Wave) : Wave := ∑ a ∈ s, ∑ b ∈ s, ∑ c ∈ s, ∑ d ∈ s, A a b * A b c * (A c d * A d a)

def SymmOn (s : Finset ℕ) (A : ℕ → ℕ → Wave) : Prop := ∀ {a b}, a ∈ s → b ∈ s → A a b = A b a

lemma sum_turn {M : Type} [AddCommMonoid M] (F : ℕ → ℕ → ℕ → ℕ → M) (p q r s) : ∑ a ∈ p, ∑ b ∈ q, ∑ c ∈ r, ∑ d ∈ s, F a b c d = ∑ a ∈ q, ∑ b ∈ r, ∑ c ∈ s, ∑ d ∈ p, F d a b c :=
  ((sum_congr rfl fun _ _ => sum_comm_cycle).trans sum_comm).symm

lemma loops_eq : loops s A = ∑ x ∈ s ×ˢ s ×ˢ s ×ˢ s, A x.1 x.2.1 * A x.2.1 x.2.2.1 * (A x.2.2.1 x.2.2.2 * A x.2.2.2 x.1) := by simp only [loops, sum_product]

lemma loops_filter (P : ℕ → Prop) [DecidablePred P] (zero : ∀ a ∈ s, ¬P a → ∀ b, A a b = 0) : loops {a ∈ s | P a} A = loops s A := by
  rw [loops_eq, loops_eq]
  --> ⊢ ∑ x ∈ {a ∈ s | P a} ×ˢ {a ∈ s | P a} ×ˢ {a ∈ s | P a} ×ˢ {a ∈ s | P a}, A x.1 x.2.1 * A x.2.1 x.2.2.1 * (A x.2.2.1 x.2.2.2 * A x.2.2.2 x.1) = ∑ x ∈ s ×ˢ s ×ˢ s ×ˢ s, A x.1 x.2.1 * A x.2.1 x.2.2.1 * (A x.2.2.1 x.2.2.2 * A x.2.2.2 x.1)
  refine sum_subset (by gcongr <;> apply filter_subset) fun x mem => ?_
  --> x : ℕ × ℕ × ℕ × ℕ;  mem : x ∈ s ×ˢ s ×ˢ s ×ˢ s
  --> ⊢ x ∉ {a ∈ s | P a} ×ˢ {a ∈ s | P a} ×ˢ {a ∈ s | P a} ×ˢ {a ∈ s | P a} → A x.1 x.2.1 * A x.2.1 x.2.2.1 * (A x.2.2.1 x.2.2.2 * A x.2.2.2 x.1) = 0
  simp only [mem_product] at mem
  --> mem : x.1 ∈ s ∧ x.2.1 ∈ s ∧ x.2.2.1 ∈ s ∧ x.2.2.2 ∈ s
  simp only [mem_product, mem_filter, mem, true_and, not_and_or]
  --> ⊢ ¬P x.1 ∨ ¬P x.2.1 ∨ ¬P x.2.2.1 ∨ ¬P x.2.2.2 → …
  rintro (no | no | no | no) <;> simp [zero _ (by simp only [mem]) no]

lemma loops_split (symm : SymmOn u A) (hs : s ⊆ u) (ht : t ⊆ u) (split : ∀ f : ℕ → Wave, ∑ a ∈ u, f a = ∑ a ∈ s, f a + ∑ a ∈ t, f a) :
    letI path (s c a) := ∑ b ∈ s, A c b * A b a; letI both (c a) := path s c a + 2 * path t c a
    ∑ c ∈ s, ∑ a ∈ s, both c a * (both c a + path s c a) + ∑ c ∈ t, ∑ a ∈ s, both c a * (both c a + both c a) = 2 * (loops u A - loops t A) := by
  obtain ⟨T, hT⟩ : ∃ T : _ → _ → _ → _ → Wave, ∀ p q r s, ∑ a ∈ p, ∑ b ∈ q, ∑ c ∈ r, ∑ d ∈ s, A a b * A b c * (A c d * A d a) = T p q r s := ⟨_, fun _ _ _ _ => rfl⟩
  --> T : Finset ℕ → Finset ℕ → Finset ℕ → Finset ℕ → Wave
  --> hT : ∀ (p q r s : Finset ℕ), ∑ a ∈ p, ∑ b ∈ q, ∑ c ∈ r, ∑ d ∈ s, A a b * A b c * (A c d * A d a) = T p q r s
  have turn (p q r s) : T p q r s = T q r s p := by rw [← hT, ← hT, sum_turn]; congr! 4; /-> x✝³ : ℕ;  a✝³ : x✝³ ∈ q;  x✝² : ℕ;  a✝² : x✝² ∈ r;  x✝¹ : ℕ;  a✝¹ : x✝¹ ∈ s;  x✝ : ℕ;  a✝ : x✝ ∈ p  ⊢ A x✝ x✝³ * A x✝³ x✝² * (A x✝² x✝¹ * A x✝¹ x✝) = A x✝³ x✝² * A x✝² x✝¹ * (A x✝¹ x✝ * A x✝ x✝³) -/ ring
  have paths (p q r) (hp : p ⊆ u) (hr : r ⊆ u) : ∑ c ∈ p, ∑ a ∈ s, (∑ b ∈ q, A c b * A b a) * ∑ d ∈ r, A c d * A d a = T p q s r := by
    simp only [← hT, sum_mul_sum]
    --> ⊢ ∑ x ∈ p, ∑ x_1 ∈ s, ∑ i ∈ q, ∑ j ∈ r, A x i * A i x_1 * (A x j * A j x_1) = ∑ a ∈ p, ∑ b ∈ q, ∑ c ∈ s, ∑ d ∈ r, A a b * A b c * (A c d * A d a)
    refine sum_congr rfl fun c hc => sum_comm.trans ?_
    --> c : ℕ;  hc : c ∈ p
    --> ⊢ ∑ y ∈ q, ∑ x ∈ s, ∑ j ∈ r, A c y * A y x * (A c j * A j x) = ∑ b ∈ q, ∑ c_1 ∈ s, ∑ d ∈ r, A c b * A b c_1 * (A c_1 d * A d c)
    congr! 4 with b _ a ha d hd
    --> b : ℕ;  a✝ : b ∈ q;  a : ℕ;  ha : a ∈ s;  d : ℕ;  hd : d ∈ r  ⊢ A c d * A d a = A a d * A d c
    rw [mul_comm, symm (hs ha) (hr hd), symm (hp hc) (hr hd)]
  simp only [loops, split, two_mul, mul_add, add_mul, sum_add_distrib, hT, paths, hs, ht, turn s s s t, turn s s t s, turn s t s s, turn s s t t, turn s t t s, turn t t s s,
    turn s t s t, turn s t t t, turn t t t s, turn t t s t]
  ring

lemma Rule.product_near (rule : Rule) (a b c d a' b' c' d' : Wave) : letI m (x y) := max (rule.norm x) (rule.norm y); letI δ (x y) := rule.norm (x - y)
    |rule.sum (a * b * (c * d) - a' * b' * (c' * d'))| ≤
      δ a a' * m b b' * (m c c' * m d d') + δ d d' * m a a' * (m b b' * m c c') + δ c c' * m d d' * (m a a' * m b b') + δ b b' * m c c' * (m d d' * m a a') := by
  refine (congrArg abs ?_).trans_le ((norm_add_le_of_le (E := ℝ) (norm_add_le_of_le (norm_add_le_of_le (rule.holder (a - a') b c d) (rule.holder (d - d') a' b' c'))
    (rule.holder (c - c') d a' b')) (rule.holder (b - b') c d a')).trans (by gcongr <;> simp))
  --> ⊢ … = rule.sum ((a - a') * b * (c * d)) + rule.sum ((d - d') * a' * (b' * c')) + rule.sum ((c - c') * d * (a' * b')) + rule.sum ((b - b') * c * (d * a'))
  simp only [← map_add]
  --> ⊢ … = rule.sum ((a - a') * b * (c * d) + (d - d') * a' * (b' * c') + (c - c') * d * (a' * b') + (b - b') * c * (d * a'))
  exact congrArg _ (by ring)

theorem Rule.loops_near (rule : Rule) {M : ℕ → ℕ → ℝ} (F S : ℕ → ℝ) (le : t ⊆ s) (hA : SymmOn s A) (hK : SymmOn s K)
    (hM : ∀ a ∈ s, ∀ b, max (rule.norm (A a b)) (rule.norm (K a b)) ≤ M a b) (hF : ∀ a ∈ s, ∑ b ∈ s, M a b ≤ F a) (hS : ∀ a ∈ s, ∑ b ∈ s, M a b * F b ≤ S a) :
    |rule.sum (loops s A - loops t A - (loops s K - loops t K))| ≤ 4 * ∑ a ∈ s, ∑ b ∈ s, rule.norm (A a b - K a b) * min (F a * S b) (F b * S a) := by
  let m (a b) := max (rule.norm (A a b)) (rule.norm (K a b))
  have nn (a b) : 0 ≤ m a b := by positivity
  have symm {a b} (ha : a ∈ s) (hb : b ∈ s) : m a b = m b a := by simp only [m, hA ha hb, hK ha hb]
  have first (a ha) := (sum_le_sum fun b _ => hM a ha b).trans (hF a ha)
  --> first : ∀ a ∈ s, ∑ i ∈ s, max (rule.norm (A a i)) (rule.norm (K a i)) ≤ F a
  have cube (a) (ha : a ∈ s) (b) (hb : b ∈ s) : ∑ d ∈ s, ∑ c ∈ s, m b c * (m a d * m d c) ≤ F b * S a := by
    have F0 (a ha) := (sum_nonneg' (nn a)).trans (first a ha)
    --> F0 : ∀ a ∈ s, 0 ≤ F a
    refine (sum_le_sum fun d _ => sum_le_sum fun c hc => mul_le_mul_of_nonneg_right ((single_le_sum (fun c _ => nn b c) hc).trans (first b hb)) (by positivity)).trans ?_
    --> ⊢ ∑ i ∈ s, ∑ i_1 ∈ s, F b * (m a i * m i i_1) ≤ F b * S a
    simp only [← mul_sum]
    --> ⊢ F b * ∑ i ∈ s, m a i * ∑ i_1 ∈ s, m i i_1 ≤ F b * S a
    exact mul_le_mul_of_nonneg_left ((sum_le_sum fun d hd => mul_le_mul_of_nonneg (hM a ha d) (first d hd) (nn ..) (F0 d hd)).trans (hS a ha)) (F0 b hb)
  rw [sub_sub_sub_comm]
  --> ⊢ |rule.sum (loops s A - loops s K - (loops t A - loops t K))| ≤ …
  simp only [loops_eq, ← sum_sub_distrib]
  --> ⊢ |rule.sum (∑ x ∈ s ×ˢ s ×ˢ s ×ˢ s, (A x.1 x.2.1 * A x.2.1 x.2.2.1 * (A x.2.2.1 x.2.2.2 * A x.2.2.2 x.1) - K x.1 x.2.1 * K x.2.1 x.2.2.1 * (K x.2.2.1 x.2.2.2 * K x.2.2.2 x.1)) - ∑ x ∈ t ×ˢ t ×ˢ t ×ˢ t, (A x.1 x.2.1 * A x.2.1 x.2.2.1 * (A x.2.2.1 x.2.2.2 * A x.2.2.2 x.1) - K x.1 x.2.1 * K x.2.1 x.2.2.1 * (K x.2.2.1 x.2.2.2 * K x.2.2.2 x.1)))| ≤ …
  grw [← sum_sdiff_eq_sub (by gcongr), map_sum, abs_sum_le_sum_abs, sdiff_subset]
  --> ⊢ ∑ i ∈ s ×ˢ s ×ˢ s ×ˢ s, |rule.sum (A i.1 i.2.1 * A i.2.1 i.2.2.1 * (A i.2.2.1 i.2.2.2 * A i.2.2.2 i.1) - K i.1 i.2.1 * K i.2.1 i.2.2.1 * (K i.2.2.1 i.2.2.2 * K i.2.2.2 i.1))| ≤ …
  refine (sum_le_sum fun _ _ => rule.product_near ..).trans ?_
  have turn (F) := sum_turn (M := ℝ) F s s s s
  --> turn : ∀ (F : ℕ → ℕ → ℕ → ℕ → ℝ), ∑ a ∈ s, ∑ b ∈ s, ∑ c ∈ s, ∑ d ∈ s, F a b c d = ∑ a ∈ s, ∑ b ∈ s, ∑ c ∈ s, ∑ d ∈ s, F d a b c
  --> ⊢ (long)
  have once := turn fun a b c d => rule.norm (A a b - K a b) * m b c * (m c d * m d a)
  --> once : ∑ a ∈ s, ∑ b ∈ s, ∑ c ∈ s, ∑ d ∈ s, rule.norm (A a b - K a b) * m b c * (m c d * m d a) = ∑ a ∈ s, ∑ b ∈ s, ∑ c ∈ s, ∑ d ∈ s, rule.norm (A d a - K d a) * m a b * (m b c * m c d)
  --> ⊢ (long)
  simp only [sum_product, sum_add_distrib]
  rw [← once, ← once.trans (turn _), ← (once.trans (turn _)).trans (turn _), show ∀ x : ℝ, x + x + x + x = 4 * x by intro; /-> x✝ : ℝ  ⊢ x✝ + x✝ + x✝ + x✝ = 4 * x✝ -/ ring]
  --> ⊢ 4 * ∑ x ∈ s, ∑ x_1 ∈ s, ∑ x_2 ∈ s, ∑ x_3 ∈ s, rule.norm (A x x_1 - K x x_1) * max (rule.norm (A x_1 x_2)) (rule.norm (K x_1 x_2)) * (max (rule.norm (A x_2 x_3)) (rule.norm (K x_2 x_3)) * max (rule.norm (A x_3 x)) (rule.norm (K x_3 x))) ≤ …
  gcongr 3 with a ha b hb
  --> a : ℕ;  ha : a ∈ s;  b : ℕ;  hb : b ∈ s
  --> ⊢ ∑ x ∈ s, ∑ x_1 ∈ s, rule.norm (A a b - K a b) * max (rule.norm (A b x)) (rule.norm (K b x)) * (max (rule.norm (A x x_1)) (rule.norm (K x x_1)) * max (rule.norm (A x_1 a)) (rule.norm (K x_1 a))) ≤ …
  simp only [mul_assoc (rule.norm _), ← mul_sum _ _ (rule.norm _)]
  --> ⊢ rule.norm (A a b - K a b) * ∑ i ∈ s, ∑ i_1 ∈ s, max (rule.norm (A b i)) (rule.norm (K b i)) * (max (rule.norm (A i i_1)) (rule.norm (K i i_1)) * max (rule.norm (A i_1 a)) (rule.norm (K i_1 a))) ≤ …
  refine mul_le_mul_of_nonneg_left (le_min ((cube b hb a ha).trans_eq' ?_) ((cube a ha b hb).trans_eq' (sum_comm.trans ?_))) (apply_nonneg ..) <;> congr! 2 with c hc d hd
  --> c : ℕ;  hc : c ∈ s;  d : ℕ;  hd : d ∈ s
  --> ⊢ m a d * (m b c * m c d) = max (rule.norm (A b c)) (rule.norm (K b c)) * (max (rule.norm (A c d)) (rule.norm (K c d)) * max (rule.norm (A d a)) (rule.norm (K d a)))
  exacts [by rw [symm ha hd]; ring, by rw [symm ha hd, symm hd hc]; /-> ⊢ m b c * (m d a * m c d) = … -/ ring]

-- Left out here: 17 repetitive declarations (lv, lv_pos, lv_nn, …, le_shortLog).
end
noncomputable section
variable {a b k l m n : ℕ} {y z : ℤ}

lemma le_shiftedLog {rest : ℕ → ℕ} (h : ∀ n : ℕ, n + 1 ≤ lv (rest n)) (n : ℕ) : n + 1 ≤ lv (shiftedLog k rest n) := by
  simp only [shiftedLog]; split_ifs
  --> h✝ : n < 2 ^ (k + 10)  ⊢ ↑n + 1 ≤ lv ↑(rest n + 0)
  exacts [h n, (div_near n (b := 2 ^ k) (by simp)).2.trans (mul_le_lv (z := 128 * k) (h _) (by simp [two_pow_eq]) (by simp))]

lemma le_logAbove (n : ℕ) : n + 1 ≤ lv (logAbove n) := le_shiftedLog (le_shiftedLog (le_shiftedLog (le_shiftedLog le_shortLog))) n

lemma le_levelOfSum (n shift : ℕ) : n ≤ lv (levelOfSum n shift + shift - FLOOR) := …  -- left out, as it's much like another proof

lemma le_increment (k : ℕ) : 1 + lv (-k) ≤ lv (increment k) := …  -- left out, as it's much like another proof

/-- The number whose level, with `n` factors, is `k`. -/
def cap (n k : ℕ) : ℝ := lv (k - ONE * n)

@[simp] lemma cap_nn : 0 ≤ cap n k := lv_nn _

lemma cap_le (h : k + ONE * m ≤ l + ONE * n := by omega) : cap n k ≤ cap m l := lv_le

lemma cap_mul : cap n k * cap m l = cap (n + m) (k + l) := (lv_add ..).symm.trans (congrArg lv (by omega))

lemma cap_pos (n k : ℕ) : 0 < cap n k := lv_pos _

lemma cap_div_le (h : k + ONE * (1 + n) ≤ a + l + ONE * m := by omega) : cap m k / cap n l ≤ cap 1 a := by
  rw [div_le_iff₀ (cap_pos ..), cap_mul]
  --> ⊢ cap m k ≤ cap (1 + n) (a + l)
  exact cap_le

lemma cap_inv_le : (cap 1 k)⁻¹ ≤ cap 1 (65536 - k) := by simpa [show cap 0 0 = 1 by simp [cap, lv]] using cap_div_le (m := 0) (k := 0) (n := 1) (l := k) (a := 65536 - k)

lemma cap_double (j : ℕ) : cap n (k + 128 * j) = 2 ^ j * cap n k := by
  rw [two_pow_eq, cap, cap, ← lv_add]
  exact congrArg lv (by omega)

lemma cap_plus : cap n a + cap n b ≤ cap n (plus a b) := …  -- left out, as it's much like another proof

variable {s : Finset ℕ} {term : ℕ → ℕ}

lemma cap_levelOfSum : a * lv (FLOOR - k - ONE * n) ≤ cap n (levelOfSum a k) := mul_le_lv (le_levelOfSum a k) le_rfl (lv_nn _)

lemma cap_totalBelow : ∑ t ∈ s, cap n (term t) ≤ cap n (totalBelow a s term) := …  -- left out, as it's much like another proof

lemma dyadic_eq (k : ℕ) : dyadic k = cap 2 (128 * k) := …  -- left out, as it's much like another proof

lemma dyadic_pos (k : ℕ) : 0 < dyadic k := dyadic_eq k ▸ lv_pos _

@[simp] lemma dyadic_nn (k : ℕ) : 0 ≤ dyadic k := (dyadic_pos k).le

lemma dyadic_le (h : k ≤ l := by omega) : dyadic k ≤ dyadic l := by
  simp only [dyadic_eq]
  exact cap_le

lemma dyadic_shift (k l j : ℕ) (h : k = l + j := by omega) : dyadic k = 2 ^ j * dyadic l := by
  simp only [dyadic_eq, h, mul_add, cap_double]

lemma dyadic_mul (a b k : ℕ) (h : a + b = k + 512 := by omega) : dyadic a * dyadic b = dyadic k := by
  simp only [dyadic_eq, cap_mul]
  exact congrArg lv (by omega)

@[simp] lemma dyadic_one : dyadic 512 = 1 := div_self (by positivity)

lemma dyadic_inv (k j : ℕ) (h : 512 = k + j := by rfl) : dyadic k = 1 / 2 ^ j := eq_one_div_of_mul_eq_one_right ((dyadic_shift 512 k j h).symm.trans dyadic_one)

lemma le_realLevel (k : ℕ) : cap 1 k ≤ realLevel k := lv_le_mul (fraction_near k).1 (dyadic_eq _).ge

lemma mantissa_near (k : ℕ) : letI m := mantissa (k % 128); 16384 ≤ m ∧ m < 32768 ∧ m ^ 128 ≤ 2 ^ (1792 + k % 128) ∧ fraction (k % 128) ≤ 1024 * m + 1536 := by
  have lt : k % 128 < 128 := by omega
  generalize k % 128 = j at lt
  --> j : ℕ;  lt : j < 128
  --> ⊢ 16384 ≤ mantissa j ∧ mantissa j < 32768 ∧ mantissa j ^ 128 ≤ 2 ^ (1792 + j) ∧ fraction j ≤ 1024 * mantissa j + 1536
  revert j
  --> ⊢ ∀ j < 128, …
  decide +kernel

lemma lowLevel_le (k : ℕ) : lowLevel k ≤ cap 1 k := by
  refine mul_le_lv (y := (1792 + k % 128 : ℕ)) (le_of_pow_le_pow_left₀ (n := 128) (by decide) (lv_nn _) ?_) (dyadic_eq _).le (dyadic_nn _)
  --> ⊢ ↑(mantissa (k % 128)) ^ 128 ≤ lv ↑(1792 + k % 128) ^ 128
  erw [lv_pow, ← two_pow_eq]
  --> ⊢ ↑(mantissa (k % 128)) ^ 128 ≤ 2 ^ (1792 + k % 128)
  exact mod_cast (mantissa_near k).2.2.1

lemma le_lowLevel (k : ℕ) : cap 1 k ≤ 1.0001 * lowLevel k := by
  obtain ⟨large, -, -, near⟩ := mantissa_near k
  --> large : 16384 ≤ mantissa (k % 128);  near : fraction (k % 128) ≤ 1024 * mantissa (k % 128) + 1536
  rify at large near
  --> large : 16384 ≤ ↑(mantissa (k % 128))
  --> near : ↑(fraction (k % 128)) ≤ 1024 * ↑(mantissa (k % 128)) + 1536
  grw [le_realLevel, realLevel, lowLevel, dyadic_shift (k / 128 + 242) (k / 128 + 232) 10, ← mul_assoc, ← mul_assoc]
  --> ⊢ ↑(fraction (k % 128)) * dyadic (k / 128 + 232) ≤ 1.0001 * ↑(mantissa (k % 128)) * 2 ^ 10 * dyadic (k / 128 + 232)
  exact mul_le_mul_of_nonneg_right (by linarith) (dyadic_nn _)

lemma lowLevel_pos (k : ℕ) : 0 < lowLevel k := by linarith [(lv_pos _).trans_le (le_lowLevel k)]

lemma lowLevel_double (k j : ℕ) : lowLevel (k + 128 * j) = 2 ^ j * lowLevel k := by
  rw [lowLevel, lowLevel, dyadic_shift ((k + 128 * j) / 128 + 242) (k / 128 + 242) j, Nat.add_mul_mod_self_left, mul_left_comm]

@[simp] lemma lowLevel_one : lowLevel ONE = 1 := by norm_num [lowLevel, mantissa, fraction, dyadic_inv 498 14]

lemma realLevel_pos (k : ℕ) : 0 < realLevel k := (lv_pos _).trans_le (le_realLevel k)

variable {E F R : Type} [SeminormedAddCommGroup E] [SeminormedAddCommGroup F] [NormedField R]

structure Lev (n k : ℕ) (x : E) : Prop where
  le : ‖x‖ ≤ cap n k

namespace Lev
variable {x y : E} {f : ℕ → E} {c : ℝ}

@[simp] lemma zero : Lev n k (0 : E) := ⟨by simp⟩

lemma of_le (h0 : 0 ≤ c) (h : c ≤ cap n k) : Lev n k c := ⟨(Real.norm_of_nonneg h0).trans_le h⟩

lemma self : Lev n k (cap n k) := of_le cap_nn le_rfl

protected lemma abs_le (h : Lev n k c) : |c| ≤ cap n k := h.le

lemma real (h : Lev n k c) : c ≤ cap n k := (Real.le_norm_self c).trans h.le

lemma mono (h : Lev n k x) (le : k + ONE * m ≤ l + ONE * n := by omega) : Lev m l x := ⟨h.le.trans (cap_le le)⟩

lemma below {z : F} (h : Lev n k x) (le : ‖z‖ ≤ ‖x‖) : Lev n k z := ⟨le.trans h.le⟩

lemma bound (h : Lev n k c) (le : ‖x‖ ≤ c) : Lev n k x := ⟨le.trans h.real⟩

lemma norm (h : Lev n k x) : Lev n k ‖x‖ := h.below (norm_norm x).le

lemma abs (h : Lev n k c) : Lev n k |c| := h.norm

lemma neg (h : Lev n k x) : Lev n k (-x) := h.below (norm_neg x).le

lemma cast (h : Lev n k x) (e : x = y) : Lev n k y := e ▸ h

lemma mul {x y : R} (hx : Lev n k x) (hy : Lev m l y) : Lev (n + m) (k + l) (x * y) :=
  ⟨cap_mul ▸ norm_mul_le_of_le hx.le hy.le⟩

lemma pow (h : Lev n k c) (e : ℕ) : Lev (e * n) (e * k) (c ^ e) := by
  induction e with
  --> ⊢ Lev (0 * n) (0 * k) (c ^ 0)
  | zero => exact ⟨by simp [cap, lv]⟩
  --> ih : Lev (e * n) (e * k) (c ^ e)  ⊢ Lev ((e + 1) * n) ((e + 1) * k) (c ^ (e + 1))
  | succ e ih => simpa only [add_one_mul, pow_succ] using ih.mul h

lemma div (h : Lev (n + 1) k c) (l : ℕ) : Lev n (k - l) (c / cap 1 l) :=
  ⟨by rw [norm_div, Real.norm_of_nonneg cap_nn, div_le_iff₀ (cap_pos ..), cap_mul]; /-> ⊢ ‖c‖ ≤ cap (n + 1) (k - l + l) -/ exact h.le.trans cap_le⟩

lemma smul [NormedSpace ℝ E] (hc : Lev n k c) (hx : Lev m l x) : Lev (n + m) (k + l) (c • x) :=
  (hc.norm.mul hx.norm).bound (norm_smul_le c x)

lemma add (hx : Lev n a x) (hy : Lev n b y) : Lev n (plus a b) (x + y) := ⟨(norm_add_le_of_le hx.le hy.le).trans cap_plus⟩

lemma sum (h : ∀ t ∈ s, Lev n (term t) (f t)) : Lev n (totalBelow a s term) (∑ t ∈ s, f t) :=
  ⟨(norm_sum_le_of_le s fun t ht => (h t ht).le).trans cap_totalBelow⟩

lemma total (h : ∀ t ∈ s, Lev n (term t) (f t)) : Lev n (total m s term) (∑ t ∈ s, f t) := sum fun t ht => (h t ht).mono

lemma shift (h : Lev n k x) (m : ℕ) : Lev (n + m) (k + ONE * m) x := h.mono

/-- Subtracting `ONE` from a level removes a factor. -/
lemma reduce (m : ℕ) (h : Lev m k x) (le : l + ONE * n ≤ ONE * m := by omega) : Lev n (k - l) x := h.mono

lemma euclidean (h : ∀ t ∈ s, Lev n (term t) (f t)) : Lev n (euclidean s term) (l2 s f) := by
  refine of_le l2_nn (Real.sqrt_le_iff.2 ⟨cap_nn, ?_⟩)
  --> ⊢ ∑ i ∈ s, ‖f i‖ ^ 2 ≤ cap n (Check.euclidean s term) ^ 2
  simp only [sq, cap_mul, Check.euclidean]
  --> ⊢ ∑ x ∈ s, ‖f x‖ * ‖f x‖ ≤ cap (n + n) (((Check.total 2 s fun t => 2 * term t) + 1) / 2 + ((Check.total 2 s fun t => 2 * term t) + 1) / 2)
  exact (total (m := 2) (n := n + n) (term := fun t => 2 * term t) fun t ht => ((h t ht).norm.mul (h t ht).norm).mono).real.trans cap_le

lemma two_pow (k : ℕ) : Lev 0 (128 * k) ((2 : ℝ) ^ k) := of_le (by simp) ((two_pow_eq k).trans_le lv_le)

lemma two : Lev 0 128 (2 : ℝ) := by simpa using two_pow 1

lemma dyadic (k : ℕ) : Lev 2 (128 * k) (dyadic k) := of_le (dyadic_nn k) (dyadic_eq k).le

lemma succ (k : ℕ) : Lev 0 (logAbove k) (k + 1 : ℝ) := of_le (by positivity) ((le_logAbove k).trans lv_le)

lemma short (k : ℕ) : Lev 0 (shortLog k) (k + 1 : ℝ) := of_le (by positivity) ((le_shortLog k).trans lv_le)

lemma nat (k : ℕ) : Lev 0 (logAbove k) (k : ℝ) := (succ k).bound (by simp)

lemma number (c : ℝ) (k : ℕ) (h : |c| ^ 128 ≤ 2 ^ k := by norm_num) : Lev 0 k c :=
  ⟨(le_lv _ k h).trans lv_le⟩

lemma le_dyadic (h : Lev n k x) (j : ℕ) (le : k + ONE * 2 ≤ 128 * j + ONE * n := by omega) : ‖x‖ ≤ Check.dyadic j := dyadic_eq j ▸ (h.mono le).le

lemma realLevel (h : Lev 1 k x) : ‖x‖ ≤ realLevel k := h.le.trans (le_realLevel k)

end Lev

@[simp] lemma short_eq (x : ℝ) : short x = x := add_sub_cancel_right ..

end
end Check
end

section -- P.Spans
/-! Searching, and divisions of an interval into rows. -/
namespace Check
open Finset Classical
noncomputable section
set_option maxHeartbeats 200000
set_option autoImplicit false

variable {M : Type} [AddCommMonoid M] {i j k n p r t w low high count items : ℕ} {key size start : ℕ → ℕ} {test : ℕ → Prop} {span : Span}

lemma mem_indices : t ∈ indices span ↔ span.first ≤ t ∧ t < span.last := mem_Ico

lemma mem_members : t ∈ members start r ↔ start r ≤ t ∧ t < start (r + 1) := mem_Ico

lemma sum_indices (f : ℕ → M) : ∑ t ∈ indices span, f t = ∑ k ∈ range (lengthOf span), f (span.first + k) := sum_Ico_eq_sum_range ..

lemma sorted_of (h : ∀ t < n, isIncreasing key t) : Sorted n key := …  -- left out, as it's much like another proof

lemma sum_chunks (pos : 0 < w) (f : ℕ → M) : ∑ j ∈ range ((high - low + (w - 1)) / w), ∑ k ∈ Ico (low + w * j) (min (low + w * j + w) high), f k = ∑ k ∈ Ico low high, f k := by
  suffices ∀ n, ∑ j ∈ range n, ∑ k ∈ Ico (low + w * j) (min (low + w * j + w) high), f k = ∑ k ∈ Ico low (min (low + w * n) high), f k by
    --> this : ∀ (n : ℕ), ∑ j ∈ range n, ∑ k ∈ Ico (low + w * j) (min (low + w * j + w) high), f k = ∑ k ∈ Ico low (min (low + w * n) high), f k
    rw [this, min_eq_right (by have := Nat.lt_mul_div_self_add (x := high - low + (w - 1)) pos; /-> this : high - low + (w - 1) < w * ((high - low + (w - 1)) / w) + w  ⊢ high ≤ low + w * ((high - low + (w - 1)) / w) -/ omega)]
  intro n
  --> n : ℕ
  induction n with
  --> ⊢ ∑ j ∈ range 0, … = ∑ k ∈ Ico low (min (low + w * 0) high), f k
  | zero => simp
  | succ n ih =>
    --> ih : ∑ j ∈ range n, ∑ k ∈ Ico (low + w * j) (min (low + w * j + w) high), f k = ∑ k ∈ Ico low (min (low + w * n) high), f k
    --> ⊢ ∑ j ∈ range (n + 1), … = ∑ k ∈ Ico low (min (low + w * (n + 1)) high), f k
    rw [sum_range_succ, ih, ← sum_union (by grind [disjoint_left])]
    --> ⊢ ∑ x ∈ Ico low (min (low + w * n) high) ∪ Ico (low + w * n) (min (low + w * n + w) high), f x = …
    exact sum_congr (by grind) fun _ _ => rfl

lemma sum_sevens (f : ℕ → M) : ∑ j ∈ range (sevens n), ∑ k ∈ seven n j, f k = ∑ k ∈ range n, f k := by simpa [sevens, seven] using sum_chunks (w := 7) (low := 0) (by decide) f

lemma serialSum_eq (f) : serialSum span f = ∑ t ∈ indices span, f t := by simp only [serialSum, sum_sevens, sum_indices]

lemma serialRealSum_eq (f) : serialRealSum span f = ∑ t ∈ indices span, f t := by simp only [serialRealSum, sum_sevens, sum_indices]

structure Found (low high : ℕ) (test : ℕ → Prop) (w p : ℕ) : Prop where
  le : p ≤ max low high
  passes : test p
  fails : p + w ≤ high → ¬test (p + w)

lemma Found.step (h : Found low high test n p) (e : n = w + w := by omega) : Found low high test w (p + w * if test (p + w) then 1 else 0) ∨ high < p + w ∧ test (p + w) := by
  split_ifs with c
  --> c : test (p + w)  ⊢ Found low high test w (p + w * 1) ∨ high < p + w ∧ test (p + w)
  · rw [mul_one]
    --> ⊢ Found low high test w (p + w) ∨ high < p + w ∧ test (p + w)
    exact (le_or_gt ..).imp (fun le => ⟨le_max_of_le_right le, c, by rw [add_assoc, ← e]; exact h.fails⟩) (⟨·, c⟩)
  --> c : ¬test (p + w)  ⊢ Found low high test w (p + w * 0) ∨ high < p + w ∧ test (p + w)
  · exact .inl ⟨h.le, h.passes, fun _ => c⟩

lemma Found.skip (h : Found low high test n p) (rest : ¬high < p + w → Found low high test w k) : Found low high test w (if high < p + w then p else k) :=
  ite_cases (fun _ => ⟨h.le, h.passes, by omega⟩) rest

theorem search_found (passes : test low) (small : high < low + 1073741824) : Found low high test 1 (search low high test) := by
  unfold search
  extract_lets step three nine
  --> step three nine : ℕ → ℕ → ℕ
  --> ⊢ Found low high test 1 (three (three (if high < low + 64 then low else nine (nine (nine low 16777216) 32768) 64) 8) 1)
  have once {p n w} (h : Found low high test n p) (e : n = w + w) : Found low high test w (step p w) := h.skip fun c => (h.step e).resolve_right (c ·.1)
  have thrice {p n w} (h : Found low high test n p) (e : n = 8 * w) : Found low high test w (three p w) := h.skip fun _ => once (once (once h (by omega)) (by omega)) (by omega)
  have all {p n w} (h : Found low high test n p) (e : n = 512 * w) : Found low high test w (nine p w) := h.skip fun _ => thrice (thrice (thrice h (by omega)) (by omega)) rfl
  have first {w} (lt : high < low + w) : Found low high test w low := ⟨by omega, passes, by omega⟩
  exact thrice (thrice (ite_cases first fun _ => all (all (all (first (by omega)) rfl) rfl) rfl) rfl) rfl

structure Divides (count items : ℕ) (start : ℕ → ℕ) : Prop where
  zero : start 0 = 0
  last : start count = items
  step : ∀ r < count, start r ≤ start (r + 1)

namespace Divides
variable (h : Divides count items start)
include h

lemma mono (i j) (le : i ≤ j) (hj : j ≤ count) : start i ≤ start j := by
  induction le with
  --> hj : i ≤ count  ⊢ start i ≤ start i
  | refl => rfl
  --> a✝ : i.le m✝;  ih : m✝ ≤ count → start i ≤ start m✝;  hj : m✝.succ ≤ count  ⊢ start i ≤ start m✝.succ
  | step _ ih => exact (ih (by omega)).trans (h.step _ hj)

lemma le (hr : r ≤ count) : start r ≤ items := h.last ▸ h.mono _ _ hr le_rfl

lemma lt (hr : r < count) (ht : t ∈ members start r) : t < items := (mem_members.1 ht).2.trans_le (h.le hr)

lemma lt_iff (hr : r < count) (ht : t ∈ members start r) (hi : i ≤ count) : t < start i ↔ r < i := by
  have := h.mono i r
  --> this : i ≤ r → r ≤ count → start i ≤ start r
  have := h.mono (r + 1) i
  --> this : r + 1 ≤ i → i ≤ count → start (r + 1) ≤ start i
  have := mem_members.1 ht
  --> this : start r ≤ t ∧ t < start (r + 1)
  omega

lemma unique (hi : i < count) (hj : j < count) (first : t ∈ members start i) (second : t ∈ members start j) : i = j := by
  have := mem_members.1 second
  --> this : start j ≤ t ∧ t < start (j + 1)
  rw [← not_lt, h.lt_iff hi first hj, h.lt_iff hi first hj.le] at this
  --> this : ¬i < j ∧ i < j.succ
  omega

lemma sum_Ico (f : ℕ → M) (le : i ≤ j) (hj : j ≤ count) : ∑ r ∈ Ico i j, ∑ t ∈ members start r, f t = ∑ t ∈ Ico (start i) (start j), f t := by
  induction le with
  --> hj : i ≤ count  ⊢ ∑ r ∈ Ico i i, ∑ t ∈ members start r, f t = ∑ t ∈ Ico (start i) (start i), f t
  | refl => simp
  --> le : i.le m✝
  --> ih : m✝ ≤ count → ∑ r ∈ Ico i m✝, ∑ t ∈ members start r, f t = ∑ t ∈ Ico (start i) (start m✝), f t
  --> hj : m✝.succ ≤ count
  --> ⊢ ∑ r ∈ Ico i m✝.succ, ∑ t ∈ members start r, f t = ∑ t ∈ Ico (start i) (start m✝.succ), f t
  | step le ih => rw [sum_Ico_succ_top le, ih (by omega)]; /-> ⊢ ∑ t ∈ Ico (start i) (start m✝), f t + ∑ t ∈ members start m✝, f t = ∑ t ∈ Ico (start i) (start m✝.succ), f t -/ exact sum_Ico_consecutive f (h.mono _ _ le (by omega)) (h.step _ hj)

lemma sum (f : ℕ → M) : ∑ r ∈ range count, ∑ t ∈ members start r, f t = ∑ t ∈ range items, f t := by
  simp only [range_eq_Ico, h.sum_Ico f count.zero_le le_rfl, h.zero, h.last]

lemma owner (ht : t < items) : ∃ r < count, t ∈ members start r := by
  simpa [ht] using exists_ne_zero_of_sum_ne_zero ((h.sum (Pi.single t 1 : ℕ → ℕ)).trans_ne (by simpa))

end Divides

namespace Ragged.Ok
variable {it : Ragged} (h : it.Ok count size)
include h

lemma succ (r) : it.start (r + 1) = it.start r + if r < count then size r else 0 := h.start _

lemma divides : Divides count it.count it.start := ⟨h.start 0, h.count.symm, fun r _ => by simp [h.succ]⟩

lemma mono : Monotone it.start := monotone_nat_of_le_succ (by simp [h.succ])

lemma next (hr : r < count) : it.start (r + 1) = it.start r + size r := by rw [h.succ, if_pos hr]

lemma sum (hr : r < count) (f : ℕ → M) : ∑ t ∈ members it.start r, f t = ∑ j ∈ range (size r), f (it.start r + j) := by
  rw [members, sum_indices, lengthOf, spanOf, h.next hr, Nat.add_sub_cancel_left]

lemma mem (hr : r < count) : t ∈ members it.start r ↔ it.start r ≤ t ∧ t < it.start r + size r := by rw [mem_members, h.next hr]

lemma placed (hk : k < it.count) : it.owner k < count ∧ k ∈ members it.start (it.owner k) := by
  have lt {r} (le : it.start r ≤ k) : r < count := h.mono.reflect_lt (le.trans_lt (h.count ▸ hk))
  let Near w p := it.start p ≤ k ∧ k < it.start (p + w)
  have found {low high j} (le : it.start low ≤ j) (inside : high ≤ count) : Found low (if j < it.start (high + 1) then high else count) (it.start · ≤ j) 1 (it.ownerBetween low high j) :=
    h.ownerBetween .. ▸ search_found le (by have := h.small.1; /-> low high j : ℕ;  le : it.start low ≤ j;  inside : high ≤ count;  this : count < 1073741824  ⊢ (if j < it.start (high + 1) then high else count) < low + 1073741824 -/ split_ifs <;> omega)
  have guide (j) : it.start (it.guide j) ≤ 16 * j ∧ it.guide j ≤ count := by
    have := found (h.divides.zero.trans_le (16 * j).zero_le) le_rfl
    --> this : Found 0 (if 16 * j < it.start (count + 1) then count else count) (fun x => it.start x ≤ 16 * j) 1 (it.ownerBetween 0 count (16 * j))
    exact h.guide j ▸ ⟨this.passes, by simpa using this.le⟩
  suffices Near 1 (it.owner k) from ⟨lt this.1, mem_members.2 this⟩
  rw [h.owner]
  --> ⊢ Near 1 (let step := fun r width => r + width * if it.start (r + width) ≤ k then 1 else 0; let low := it.guide (k / 16) % 1073741824; if it.start (low + 16) ≤ k then it.ownerBetween low (it.guide (k / 16 + 1)) k else step (step (step (step low 8) 4) 2) 1)
  extract_lets step low
  --> step : ℕ → ℕ → ℕ;  low : ℕ  ⊢ Near 1 (if it.start (low + 16) ≤ k then … else …)
  have first : it.start low ≤ k := by
    simp only [low, Nat.mod_eq_of_lt ((guide _).2.trans_lt h.small.1)]
    --> ⊢ it.start (it.guide (k / 16)) ≤ k
    exact (guide _).1.trans (by omega)
  have once {p w} (near : Near (w + w) p) : Near w (step p w) := by
    simp only [Near, step, ← add_assoc] at near ⊢
    --> near : it.start p ≤ k ∧ k < it.start (p + w + w)
    --> ⊢ it.start (p + w * if it.start (p + w) ≤ k then 1 else 0) ≤ k ∧ k < it.start ((p + w * if it.start (p + w) ≤ k then 1 else 0) + w)
    split_ifs <;> simp only [mul_one, mul_zero, add_zero] <;> omega
  obtain ⟨le, passes, fails⟩ := found first (guide (k / 16 + 1)).2
  --> le : it.ownerBetween low (it.guide (k / 16 + 1)) k ≤ max low (if k < it.start (it.guide (k / 16 + 1) + 1) then it.guide (k / 16 + 1) else count)
  --> passes : it.start (it.ownerBetween low (it.guide (k / 16 + 1)) k) ≤ k
  --> fails : (it.ownerBetween low (it.guide (k / 16 + 1)) k + 1 ≤ if k < it.start (it.guide (k / 16 + 1) + 1) then it.guide (k / 16 + 1) else count) → ¬it.start (it.ownerBetween low (it.guide (k / 16 + 1)) k + 1) ≤ k
  refine ite_cases (fun _ => ⟨passes, lt_of_not_ge fun le => fails (ite_cases (fun c => ?_) fun _ => (lt le).le) le⟩) fun c => once (once (once (once ⟨first, not_le.1 c⟩)))
  --> x✝ : it.start (low + 16) ≤ k;  le : it.start (it.ownerBetween low (it.guide (k / 16 + 1)) k + 1) ≤ k
  --> c : k < it.start (it.guide (k / 16 + 1) + 1)
  --> ⊢ it.ownerBetween low (it.guide (k / 16 + 1)) k + 1 ≤ it.guide (k / 16 + 1)
  exact Nat.le_of_lt_succ (h.mono.reflect_lt (le.trans_lt c))

lemma owner_eq (hr : r < count) (ht : t ∈ members it.start r) : it.owner t = r := (h.placed (h.divides.lt hr ht)).elim (h.divides.unique · hr · ht)

end Ragged.Ok

end
end Check
end

section -- P.Lists
/-! The candidates that pass a test are listed by their ranks. -/
namespace Check
open Finset Classical
noncomputable section
set_option maxHeartbeats 200000
set_option autoImplicit false

variable {M : Type} [AddCommMonoid M] {c j k m n p r t w z count items first last : ℕ} {key itemKey start : ℕ → ℕ} {P Q : ℕ → Prop}

def rank (P : ℕ → Prop) (n : ℕ) : ℕ := ∑ j ∈ range n, if P j then 1 else 0

lemma rank_add : rank P (m + n) = rank P m + rank (fun j => P (m + j)) n := sum_range_add ..

lemma rank_succ : rank P (n + 1) = rank P n + if P n then 1 else 0 := sum_range_succ ..

lemma rank_congr (h : ∀ j < n, P j ↔ Q j) : rank P n = rank Q n := sum_ext fun j hj => if_congr (h j hj) rfl rfl

lemma rank_mono : Monotone (rank P) := monotone_nat_of_le_succ (by simp [rank_succ])

lemma rank_le : rank P n ≤ n := (sum_le_card_nsmul _ _ 1 fun _ _ => ite_le_one le_rfl zero_le_one).trans (by simp)

lemma rank_lt (h : P p) : rank P p < rank P n ↔ p < n := ⟨rank_mono.reflect_lt, fun lt => (rank_mono lt).trans_lt' (by simp [rank_succ, h])⟩

lemma rank_inj (hm : P m) (hn : P n) (e : rank P m = rank P n) : m = n := by
  have := And.intro (rank_lt hm (n := n)) (rank_lt hn (n := m))
  --> this : (rank P m < rank P n ↔ m < n) ∧ (rank P n < rank P m ↔ n < m)
  omega

lemma sum_rank (f : ℕ → M) : ∑ k ∈ range (rank P n), f k = ∑ p ∈ range n, if P p then f (rank P p) else 0 := by
  induction n with
  --> ⊢ ∑ k ∈ range (rank P 0), f k = ∑ p ∈ range 0, if P p then f (rank P p) else 0
  | zero => rfl
  --> ih : ∑ k ∈ range (rank P n), f k = ∑ p ∈ range n, if P p then f (rank P p) else 0
  --> ⊢ ∑ k ∈ range (rank P (n + 1)), f k = ∑ p ∈ range (n + 1), if P p then f (rank P p) else 0
  | succ n ih => by_cases h : P n <;> simp [rank_succ, sum_range_succ, ih, h]

lemma exists_rank (h : k < rank P n) : ∃ p < n, P p ∧ rank P p = k := by
  simpa [Pi.single_apply] using exists_ne_zero_of_sum_ne_zero ((sum_rank (P := P) (n := n) (Pi.single k 1 : ℕ → ℕ)).symm.trans_ne (by simpa))

lemma rank_trim (le : m ≤ n) (h : ∀ j, P j → j < m) : rank P n = rank P m := sum_trim le fun j _ le => if_neg fun c => le.not_gt (h j c)

lemma bitOf_eq (n z : ℕ) : bitOf n z = (n.testBit z).toNat := (Nat.toNat_testBit ..).symm

lemma rank_mod (le : z ≤ w) : rank ((m % 2 ^ w).testBit ·) z = rank (m.testBit ·) z := rank_congr fun j lt => by simp [lt.trans_le le]

lemma rank_div (w z : ℕ) : rank (m.testBit ·) (w + z) = rank (m.testBit ·) w + rank ((m / 2 ^ w).testBit ·) z := by
  simp only [rank_add (m := w), Nat.testBit_div_two_pow, add_comm _ w]

lemma shortOnes_eq (m : ℕ) : shortOnes m = rank (m.testBit ·) 16 := sum_ext fun z _ => by cases h : m.testBit z <;> simp [bitOf_eq, h]

lemma halfOnes_eq (m : ℕ) : halfOnes m = rank (m.testBit ·) 32 := by
  simp only [halfOnes, shortOnes_eq, rank_div 16 16, show 65536 = 2 ^ 16 from rfl, rank_mod le_rfl]

lemma allOnes_eq (m : ℕ) : allOnes m = rank (m.testBit ·) 64 := by rw [allOnes, halfOnes_eq, halfOnes_eq, rank_div 32 32]; /-> ⊢ rank (fun x => m.testBit x = true) 32 + rank (fun x => (m / 4294967296).testBit x = true) 32 = rank (fun x => m.testBit x = true) 32 + rank (fun x => (m / 2 ^ 32).testBit x = true) 32 -/ rfl

lemma ones_eq (m : ℕ) : ones m = rank (m.testBit ·) 64 := allOnes_eq m

lemma rank_short (le : z ≤ w) : rank ((m % 2 ^ z).testBit ·) w = rank (m.testBit ·) z :=
  (sum_trim le fun j _ le => by simp [le.not_gt]).trans (rank_mod le_rfl)

def IsNth (w : ℕ) (nth : ℕ → ℕ → ℕ) : Prop := ∀ m, ∀ z < w, m.testBit z → nth m (rank (m.testBit ·) z) = z

lemma IsNth.byte : IsNth 8 byteNth := fun m z lt bit => by
  --> ⊢ byteNth m (rank (fun x => m.testBit x = true) z) = z
  simp only [byteNth, shortNth, mul_comm 256, divmod (m.mod_lt (y := 256) (by decide))]
  --> ⊢ (∑ x ∈ range 8, if shortOnes (m % 256 % power x) = rank (fun x => m.testBit x = true) z then x * bitOf (m % 256) x else 0) = z
  simp only [shortOnes_eq, bitOf_eq, power, show 256 = 2 ^ 8 from rfl, Nat.testBit_mod_two_pow m 8 _ |> congrArg Bool.toNat]
  --> ⊢ (∑ x ∈ range 8, if rank (fun x_1 => (m % 2 ^ 8 % 2 ^ x).testBit x_1 = true) 16 = … then x * (decide (x < 8) && m.testBit x).toNat else 0) = z
  rw [sum_only lt fun y hy ne => ?_, rank_short (by omega), rank_mod lt.le]
  --> ⊢ (if … = rank (fun x => m.testBit x = true) z then z * (decide (z < 8) && m.testBit z).toNat else 0) = z
  · simp [lt, bit]
  --> y : ℕ;  hy : y < 8;  ne : y ≠ z
  --> ⊢ (if rank (fun x => (m % 2 ^ 8 % 2 ^ y).testBit x = true) 16 = … then y * (decide (y < 8) && m.testBit y).toNat else 0) = 0
  rw [rank_short (by omega), rank_mod hy.le]
  --> ⊢ (if rank (fun x => m.testBit x = true) y = … then … else 0) = 0
  cases other : m.testBit y
  --> other : m.testBit y = false  ⊢ (if … then y * (decide (y < 8) && false).toNat else 0) = 0
  · simp
  --> other : m.testBit y = true  ⊢ (if … then y * (decide (y < 8) && true).toNat else 0) = 0
  · exact if_neg fun e => ne (rank_inj other bit e)

lemma IsNth.doubled {nth count} (h : IsNth w nth) (e : ∀ m, count m = rank (m.testBit ·) n) (le : w ≤ n := by decide) : IsNth (w + w) (doubledNth w count nth) := by
  intro m z lt bit
  --> m z : ℕ;  lt : z < w + w;  bit : m.testBit z = true
  --> ⊢ doubledNth w count nth m (rank (fun x => m.testBit x = true) z) = z
  simp only [doubledNth, e, rank_short le, rank_lt (P := (m.testBit ·)) bit]
  --> ⊢ (nth ((if z < w then m else m / 2 ^ w) % 2 ^ w) (rank (fun x => m.testBit x = true) z - rank (fun x => m.testBit x = true) w * if z < w then 0 else 1) + w * if z < w then 0 else 1) = z
  split_ifs with low
  --> low : z < w
  --> ⊢ nth (m % 2 ^ w) (rank (fun x => m.testBit x = true) z - rank (fun x => m.testBit x = true) w * 0) + w * 0 = z
  · simpa [rank_mod low.le, -Nat.testBit_mod_two_pow] using h (m % 2 ^ w) z low (by simp [*])
  --> low : ¬z < w  ⊢ nth (m / 2 ^ w % 2 ^ w) (… - … * 1) + w * 1 = z
  · obtain ⟨y, rfl⟩ := Nat.exists_eq_add_of_le (not_lt.1 low)
    --> y : ℕ;  lt : w + y < w + w;  bit : m.testBit (w + y) = true;  low : ¬w + y < w
    --> ⊢ nth (m / 2 ^ w % 2 ^ w) (rank (fun x => m.testBit x = true) (w + y) - …) + w * 1 = w + y
    have hy : y < w := by omega
    simpa [rank_div, add_comm _ w, rank_mod hy.le, -Nat.testBit_mod_two_pow] using h (m / 2 ^ w % 2 ^ w) y hy (by simp [Nat.testBit_div_two_pow, add_comm y, hy, bit])

lemma IsNth.word : IsNth 64 nthOne := ((byte.doubled shortOnes_eq).doubled shortOnes_eq).doubled halfOnes_eq

lemma bit_maskOf : (maskOf P first last).testBit j ↔ first + j < last ∧ P (first + j) := by
  rw [maskOf, ← sum_filter, ← Nat.mem_bitIndices, ← List.mem_toFinset]
  --> ⊢ j ∈ (∑ a ∈ range (last - first) with P (first + a), power a).bitIndices.toFinset ↔ first + j < last ∧ P (first + j)
  simp [power, Nat.lt_sub_iff_add_lt']

/-- Position `p` is stored at index `k` if it passes the test. -/
structure Bits.At (it : Bits) (p k : ℕ) (passes : Prop) : Prop where
  find : it.find p = 2 * k + if passes then 1 else 0
  position : passes → it.position k = p

namespace Bits.Ok
variable {it : Bits} {given : ℕ → ℕ} (h : it.Ok count w given) (width : w ≤ 64) (le : m + n ≤ count) (e : ∀ c < n, ∀ j < w, (given (m + c)).testBit j ↔ P (w * c + j))
include h

lemma bit (lt : j < 64) : (it.mask c).testBit j ↔ j < w ∧ (given c).testBit j := by
  rw [h.mask, h.word]
  --> ⊢ (if w = 64 then given c else given c % 2 ^ w).testBit j = true ↔ j < w ∧ (given c).testBit j = true
  split_ifs <;> simp [*]

include width le e

lemma start_eq (hc : c ≤ n) : it.kept.start (m + c) = it.kept.start m + rank P (w * c) := by
  induction c with
  --> hc : 0 ≤ n  ⊢ it.kept.start (m + 0) = it.kept.start m + rank P (w * 0)
  | zero => rfl
  | succ c ih =>
    --> ih : c ≤ n → it.kept.start (m + c) = it.kept.start m + rank P (w * c);  hc : c + 1 ≤ n
    --> ⊢ it.kept.start (m + (c + 1)) = it.kept.start m + rank P (w * (c + 1))
    rw [← add_assoc, h.kept.next (by omega), ih (by omega), allOnes_eq, rank_congr fun _ => h.bit, rank_trim width fun _ => And.left, mul_add_one, rank_add, add_assoc]
    --> ⊢ it.kept.start m + (rank P (w * c) + rank (fun x => x < w ∧ (given (m + c)).testBit x = true) w) = it.kept.start m + (rank P (w * c) + rank (fun j => P (w * c + j)) w)
    congr 2
    --> ⊢ rank (fun x => x < w ∧ (given (m + c)).testBit x = true) w = rank (fun j => P (w * c + j)) w
    exact rank_congr fun j hj => (and_iff_right hj).trans (e c hc j hj)

lemma placed (hj : j < w * n) : it.At (64 * (m + j / w) + j % w) (it.kept.start m + rank P j) (P j) := by
  obtain ⟨c, hc, z, hz, rfl⟩ := unpair (mul_comm w n ▸ hj)
  --> c : ℕ;  hc : c < n;  z : ℕ;  hz : z < w;  hj : c * w + z < w * n
  --> ⊢ it.At (64 * (m + (c * w + z) / w) + (c * w + z) % w) (it.kept.start m + rank P (c * w + z)) (P (c * w + z))
  have bit (y) (hy : y ≤ z) : (it.mask (m + c)).testBit y ↔ P (w * c + y) := by rw [h.bit (by omega), e c hc y (by omega), and_iff_right (by omega)]
  have lt := hz.trans_le width
  --> lt : z < 64
  simp only [divmod hz]
  --> ⊢ it.At (64 * (m + c) + z) (it.kept.start m + rank P (c * w + z)) (P (c * w + z))
  rw [mul_comm c, rank_add, ← add_assoc, ← h.start_eq width le e hc.le, ← bit z le_rfl, ← rank_congr fun y hy => bit y hy.le]
  --> ⊢ it.At (64 * (m + c) + z) (it.kept.start (m + c) + rank (fun y => (it.mask (m + c)).testBit y = true) z) ((it.mask (m + c)).testBit z = true)
  refine ⟨?_, fun set => ?_⟩
  --> ⊢ it.find (64 * (m + c) + z) = 2 * … + if (it.mask (m + c)).testBit z = true then 1 else 0
  · simp only [h.find, mul_comm 64, divmod lt, ones_eq, power, rank_short lt.le, bitOf_eq]
    --> ⊢ 2 * (it.kept.start (m + c) + rank (fun x => (it.mask (m + c)).testBit x = true) z) + ((it.mask (m + c)).testBit z).toNat = 2 * (it.kept.start (m + c) + rank (fun x => (it.mask (m + c)).testBit x = true) z) + …
    cases (it.mask (m + c)).testBit z <;> simp
  --> set : (it.mask (m + c)).testBit z = true
  --> ⊢ it.position (it.kept.start (m + c) + rank (fun y => (it.mask (m + c)).testBit y = true) z) = 64 * (m + c) + z
  · rw [h.position, h.kept.owner_eq (r := m + c) (by omega) ((h.kept.mem (by omega)).2 (by simp [allOnes_eq, rank_lt (P := ((it.mask (m + c)).testBit ·)) set, lt]))]
    --> ⊢ (let c_1 := m + c; 64 * c_1 + nthOne (it.mask c_1) (it.kept.start (m + c) + … - it.kept.start c_1)) = 64 * (m + c) + z
    simp only [Nat.add_sub_cancel_left, IsNth.word _ _ lt set]

end Bits.Ok

namespace Where.Ok
variable {it : Where} (h : it.Ok n P)
include h

lemma count_eq : it.bits.count = rank P n := by
  have := h.bits.start_eq (P := fun j => j < n ∧ P j) le_rfl (zero_add _).le (by simp +contextual [bit_maskOf]) le_rfl
  --> this : it.bits.kept.start (0 + (n / 64 + 1)) = it.bits.kept.start 0 + rank (fun j => j < n ∧ P j) (64 * (n / 64 + 1))
  rw [rank_trim (m := n) (by omega) fun _ => And.left, rank_congr fun _ => and_iff_right] at this
  --> this : it.bits.kept.start (0 + (n / 64 + 1)) = it.bits.kept.start 0 + rank P n
  simpa [h.bits.count, h.bits.kept.count, h.bits.kept.divides.zero]

lemma placed (le : p ≤ n) : it.bits.At p (rank P p) (p < n ∧ P p) := by
  have := h.bits.placed (P := fun j => j < n ∧ P j) (j := p) le_rfl (zero_add _).le (by simp +contextual [bit_maskOf]) (by omega)
  --> this : it.bits.At (64 * (0 + p / 64) + p % 64) (it.bits.kept.start 0 + rank (fun j => j < n ∧ P j) p) (p < n ∧ P p)
  rw [rank_congr fun _ lt => and_iff_right (lt.trans_le le)] at this
  --> this : it.bits.At (64 * (0 + p / 64) + p % 64) (it.bits.kept.start 0 + rank P p) (p < n ∧ P p)
  simpa [h.bits.kept.divides.zero, Nat.div_add_mod]

lemma sum (le : first + m ≤ n) (f : ℕ → M) : ∑ k ∈ range (rank (fun j => P (first + j)) m), f (it.bits.position (rank P first + k)) = ∑ j ∈ range m, if P (first + j) then f (first + j) else 0 :=
  (sum_rank _).trans <| sum_ext fun j hj => ite_congr rfl (fun passes => by rw [← rank_add, (h.placed (by omega)).position ⟨by omega, passes⟩]) fun _ => rfl

end Where.Ok

lemma choiceOf_eq (lt : r < ROWS) : choiceOf (t * ROWS + r) = ⟨r, t⟩ := by simp only [choiceOf, divmod lt]

/-- Row `r` has the element `index r t` for each `t` in `kept r`. -/
structure Lists.Has (it : Lists) (count : ℕ) (kept : ℕ → Finset ℕ) (index : ℕ → ℕ → ℕ) : Prop where
  rows : it.rows = count
  divides : Divides count (it.start count) it.start
  choice {r t : ℕ} : r < count → t ∈ kept r → choiceOf (it.packed (index r t)) = ⟨r, t⟩ ∧ it.candidate r (index r t) = t
  members {r : ℕ} : r < count → members it.start r = (kept r).image (index r)

lemma Lists.Has.sum {it : Lists} {kept index} (h : it.Has count kept index) (hr : r < count) (f : ℕ → M) : ∑ k ∈ Check.members it.start r, f k = ∑ t ∈ kept r, f (index r t) := by
  rw [h.members hr, sum_image fun t ht u hu e => by rw [← (h.choice hr ht).2, e, (h.choice hr hu).2]]

variable {span : ℕ → Span} {test : ℕ → ℕ → Prop}

theorem Dense.Ok.has {it : Dense} (h : it.Ok count span) : it.lists.Has count (fun r => indices (span r)) fun r t => it.kept.start r + (t - (span r).first) := by
  have image {r} (hr : r < count) : members it.kept.start r = (indices (span r)).image fun t => it.kept.start r + (t - (span r).first) := by
    ext k
    --> k : ℕ
    --> ⊢ k ∈ members it.kept.start r ↔ k ∈ image (fun t => it.kept.start r + (t - (span r).first)) (indices (span r))
    simp only [h.kept.mem hr, mem_image, mem_indices, lengthOf]
    --> ⊢ it.kept.start r ≤ k ∧ k < it.kept.start r + ((span r).last - (span r).first) ↔ ∃ a, ((span r).first ≤ a ∧ a < (span r).last) ∧ it.kept.start r + (a - (span r).first) = k
    exact ⟨fun _ => ⟨(span r).first + k - it.kept.start r, by omega⟩, by omega⟩
  refine h.lists ▸ ⟨rfl, (h.kept.count ▸ h.kept.divides :), fun hr ht => ?_, image⟩
  --> hr : r✝ < count;  ht : t✝ ∈ indices (span r✝)
  --> ⊢ choiceOf ({ rows := count, start := it.kept.start, packed := it.packed, candidate := it.candidate }.packed (it.kept.start r✝ + (t✝ - (span r✝).first))) = { row := r✝, candidate := t✝ } ∧ { rows := count, start := it.kept.start, packed := it.packed, candidate := it.candidate }.candidate r✝ (it.kept.start r✝ + (t✝ - (span r✝).first)) = t✝
  simp only [h.packed, h.candidate, and_self, h.kept.owner_eq hr (image hr ▸ mem_image_of_mem _ ht), choiceOf_eq (hr.trans h.kept.small.1), Nat.add_sub_cancel_left, Nat.add_sub_cancel' (mem_indices.1 ht).1]

namespace Select

def index (it : Select) (r t : ℕ) : ℕ := it.find r t / 2

structure Keeps (it : Select) (rows : ℕ) (span : ℕ → Span) (test : ℕ → ℕ → Prop) : Prop where
  lists : it.lists = ⟨rows, it.start, it.packed, fun _ k => (choiceOf (it.packed k)).candidate⟩
  divides : Divides rows it.count it.start
  mem {r k : ℕ} : r < rows → (k ∈ members it.start r ↔ ∃ t ∈ indices (span r), test r t ∧ it.index r t = k)
  found {r t : ℕ} : r < rows → t ∈ indices (span r) → (it.find r t % 2 = 1 ↔ test r t)
  packed {r t : ℕ} : r < rows → t ∈ indices (span r) → test r t → choiceOf (it.packed (it.index r t)) = ⟨r, t⟩

variable {it : Select}

namespace Ok
variable {word : ℕ → ℕ → ℕ → ℕ} (h : it.Ok count span w word)
include h

lemma chunk (hr : r < count) (hc : c < (lengthOf (span r) + (w - 1)) / w) : letI first := (span r).first + w * c
    it.origin (it.chunks.start r + c) = first * ROWS + r ∧ it.bits.word (it.chunks.start r + c) = word r first (min (first + w) (span r).last) := by
  simp only [h.bits.word, h.chunkWord, h.origin, h.chunks.owner_eq (t := it.chunks.start r + c) hr ((h.chunks.mem hr).2 (by omega)), Nat.add_sub_cancel_left, choiceOf_eq (hr.trans h.chunks.small.1), and_self]

lemma sum_words (hr : r < count) (pos : 0 < w) (f g : ℕ → ℕ) (e : ∀ first last, last ≤ first + w → f (word r first last) = ∑ t ∈ Ico first last, g t) :
    ∑ c ∈ members it.chunks.start r, f (it.bits.word c) = ∑ t ∈ indices (span r), g t := by
  rw [h.chunks.sum hr, indices, ← sum_chunks pos]
  --> ⊢ ∑ j ∈ range ((lengthOf (span r) + (w - 1)) / w), f (it.bits.word (it.chunks.start r + j)) = ∑ j ∈ range (((span r).last - (span r).first + (w - 1)) / w), ∑ k ∈ Ico ((span r).first + w * j) (min ((span r).first + w * j + w) (span r).last), g k
  exact sum_ext fun c hc => by rw [(h.chunk hr hc).2, e _ _ (min_le_left ..)]

theorem keeps (e : ∀ r first last, last ≤ first + w → ∀ j < w, (word r first last).testBit j = (maskOf (test r) first last).testBit j) (width : 0 < w ∧ w ≤ 64 := by decide) :
    it.Keeps count span test := by
  let P r j := j < lengthOf (span r) ∧ test r ((span r).first + j)
  have le {r} (hr : r < count) := (h.chunks.next hr).ge.trans (h.chunks.divides.le hr)
  --> le : ∀ {r : ℕ}, r < count → it.chunks.start r + (lengthOf (span r) + (w - 1)) / w ≤ it.chunks.count
  have all (r) : lengthOf (span r) ≤ w * ((lengthOf (span r) + (w - 1)) / w) := by have := Nat.lt_mul_div_self_add (x := lengthOf (span r) + (w - 1)) width.1; /-> this : lengthOf (span r) + (w - 1) < w * ((lengthOf (span r) + (w - 1)) / w) + w -/ omega
  have bits {r} (hr : r < count) (c) (hc : c < (lengthOf (span r) + (w - 1)) / w) (j) (hj : j < w) : (it.bits.word (it.chunks.start r + c)).testBit j ↔ P r (w * c + j) := by
    rw [(h.chunk hr hc).2, e _ _ _ (min_le_left ..) j hj, bit_maskOf, add_assoc]
    --> ⊢ (span r).first + (w * c + j) < min ((span r).first + w * c + w) (span r).last ∧ test r ((span r).first + (w * c + j)) ↔ P r (w * c + j)
    exact and_congr_left' (by unfold lengthOf; /-> ⊢ … ↔ w * c + j < (span r).last - (span r).first -/ omega)
  simp only [h.bits.word] at bits
  --> bits : ∀ {r : ℕ}, r < count → ∀ c < (lengthOf (span r) + (w - 1)) / w, ∀ j < w, (it.chunkWord (choiceOf (it.origin (it.chunks.start r + c)))).testBit j = true ↔ P r (w * c + j)
  have next {r} (hr : r < count) : it.start (r + 1) = it.start r + rank (P r) (lengthOf (span r)) := by
    rw [h.start, h.start, h.chunks.next hr, h.bits.start_eq width.2 (le hr) (bits hr) le_rfl, rank_trim (all r) fun _ => And.left]
  have placed {r j} (hr : r < count) (hj : j < lengthOf (span r)) := h.start r ▸ h.bits.placed width.2 (le hr) (bits hr) (hj.trans_le (all r))
  --> placed : ∀ {r j : ℕ}, r < count → j < lengthOf (span r) → it.bits.At (64 * (it.chunks.start r + j / w) + j % w) (it.start r + rank (P r) j) (P r j)
  have find {r j} (hr : r < count) (hj : j < lengthOf (span r)) : it.index r ((span r).first + j) = it.start r + rank (P r) j ∧ it.find r ((span r).first + j) % 2 = if P r j then 1 else 0 := by
    rw [index, h.find, Nat.add_sub_cancel_left, (placed hr hj).find]
    --> ⊢ (2 * (it.start r + rank (P r) j) + if P r j then 1 else 0) / 2 = it.start r + rank (P r) j ∧ (2 * (it.start r + rank (P r) j) + if P r j then 1 else 0) % 2 = if P r j then 1 else 0
    split_ifs <;> omega
  have offset {r t} : t ∈ indices (span r) ↔ ∃ j < lengthOf (span r), (span r).first + j = t := by
    rw [mem_indices, lengthOf]
    --> ⊢ (span r).first ≤ t ∧ t < (span r).last ↔ ∃ j < (span r).last - (span r).first, (span r).first + j = t
    exact ⟨fun _ => ⟨t - (span r).first, by omega⟩, by omega⟩
  refine ⟨h.lists, ⟨?_, ?_, fun r hr => by simp [next hr]⟩, fun {r k} hr => ?_, fun hr ht => ?_, fun hr ht passes => ?_⟩
  --> ⊢ it.start 0 = 0
  · rw [h.start, h.chunks.divides.zero, h.bits.kept.divides.zero]
  --> ⊢ it.start count = it.count
  · rw [h.start, h.count, h.bits.count, h.bits.kept.count, h.chunks.count]
  --> r k : ℕ;  hr : r < count
  --> ⊢ k ∈ members it.start r ↔ ∃ t ∈ indices (span r), test r t ∧ it.index r t = k
  · simp only [mem_members, next hr, offset, exists_exists_and_eq_and]
    --> ⊢ it.start r ≤ k ∧ k < it.start r + rank (P r) (lengthOf (span r)) ↔ ∃ a < lengthOf (span r), test r ((span r).first + a) ∧ it.index r ((span r).first + a) = k
    refine ⟨fun hk => (exists_rank (Nat.sub_lt_left_of_lt_add hk.1 hk.2)).imp fun j ⟨hj, passes, e⟩ => ⟨hj, passes.2, ?_⟩, fun ⟨j, hj, passes, e⟩ => ?_⟩
    --> x✝ : ∃ a < lengthOf (span r), test r ((span r).first + a) ∧ it.index r ((span r).first + a) = k
    --> j : ℕ;  hj : j < lengthOf (span r);  passes : test r ((span r).first + j)
    --> e : it.index r ((span r).first + j) = k
    --> ⊢ it.start r ≤ k ∧ k < it.start r + rank (P r) (lengthOf (span r))
    · simp [← e, find hr hj, rank_lt (P := P r) ⟨hj, passes⟩, hj]
    --> hk : it.start r ≤ k ∧ k < it.start r + rank (P r) (lengthOf (span r));  j : ℕ
    --> x✝ : j < lengthOf (span r) ∧ P r j ∧ rank (P r) j = k - it.start r;  hj : j < lengthOf (span r)
    --> passes : P r j;  e : rank (P r) j = k - it.start r  ⊢ it.index r ((span r).first + j) = k
    · rw [(find hr hj).1, e, Nat.add_sub_cancel' hk.1]
  --> hr : r✝ < count;  ht : t✝ ∈ indices (span r✝)  ⊢ it.find r✝ t✝ % 2 = 1 ↔ test r✝ t✝
  all_goals obtain ⟨j, hj, rfl⟩ := offset.1 ht
  --> j : ℕ;  hj : j < lengthOf (span r✝);  ht : (span r✝).first + j ∈ indices (span r✝)
  --> ⊢ it.find r✝ ((span r✝).first + j) % 2 = 1 ↔ test r✝ ((span r✝).first + j)
  · simp [find hr hj, P, hj]
  --> j : ℕ;  hj : j < lengthOf (span r✝);  ht : (span r✝).first + j ∈ indices (span r✝)
  --> passes : test r✝ ((span r✝).first + j)
  --> ⊢ choiceOf (it.packed (it.index r✝ ((span r✝).first + j))) = { row := r✝, candidate := (span r✝).first + j }
  · simp only [find hr hj, h.packed, (placed hr hj).position ⟨hj, passes⟩, mul_comm 64, divmod ((j.mod_lt width.1).trans_le width.2), h.chunk hr (Nat.div_lt_of_lt_mul (hj.trans_le (all _)))]
    --> ⊢ choiceOf (((span r✝).first + w * (j / w)) * 1073741824 + r✝ + j % w * 1073741824) = …
    rw [add_right_comm, ← add_mul, add_assoc, Nat.div_add_mod, choiceOf_eq (hr.trans h.chunks.small.1)]

end Ok

lemma Ok.masks (h : it.Ok count span 64 fun r => maskOf (test r)) : it.Keeps count span test := h.keeps (by intros; /-> a✝¹ : last✝ ≤ first✝ + 64;  a✝ : j✝ < 64  ⊢ (maskOf (test r✝) first✝ last✝).testBit j✝ = (maskOf (test r✝) first✝ last✝).testBit j✝ -/ rfl)

namespace Keeps
variable (h : it.Keeps count span test)
include h

lemma has [DecidableRel test] : it.lists.Has count (fun r => {t ∈ indices (span r) | test r t}) it.index := by
  constructor <;> simp +contextual [h.lists, h.divides, h.divides.last, h.packed, Finset.ext_iff, h.mem, and_assoc]

lemma index_mem (hr : r < count) (ht : t ∈ indices (span r)) (passes : test r t) : it.index r t ∈ members it.start r := (h.mem hr).2 ⟨t, ht, passes, rfl⟩

lemma index_lt (hr : r < count) (ht : t ∈ indices (span r)) (passes : test r t) : it.index r t < it.count := h.divides.lt hr (h.index_mem hr ht passes)

lemma sum_index [DecidableRel test] (hr : r < count) (f : ℕ → M) : ∑ k ∈ members it.start r, f k = ∑ t ∈ indices (span r), if test r t then f (it.index r t) else 0 := by
  rw [← sum_filter, ← h.has.sum hr, h.lists]

lemma sum [DecidableRel test] (hr : r < count) (f : Choice → M) : ∑ k ∈ members it.start r, f (choiceOf (it.packed k)) = ∑ t ∈ indices (span r), if test r t then f ⟨r, t⟩ else 0 := by
  simp +contextual only [h.sum_index hr, h.packed hr]

lemma member (hr : r < count) (hk : k ∈ members it.start r) : ∃ t ∈ indices (span r), test r t ∧ choiceOf (it.packed k) = ⟨r, t⟩ :=
  ((h.mem hr).1 hk).imp fun _ ⟨ht, passes, e⟩ => ⟨ht, passes, e ▸ h.packed hr ht passes⟩

lemma cases (hk : k < it.count) : ∃ r < count, ∃ t ∈ indices (span r), test r t ∧ it.index r t = k := (h.divides.owner hk).imp fun _ hr => ⟨hr.1, (h.mem hr.1).1 hr.2⟩

end Keeps
end Select

namespace isDivision
variable (h : isDivision count items start key itemKey)
include h

lemma divides : Divides count items start := ⟨h.1, h.2.1, fun r hr => (h.2.2 r hr).1⟩

lemma sorted : Sorted count key := sorted_of fun r hr => (h.2.2 r hr).2.1

lemma key_eq (hr : r < count) (ht : t ∈ members start r) : itemKey t = key r := (h.2.2 r hr).2.2 t ht

lemma owner (ht : t < items) : ∃ r < count, itemKey t = key r := (h.divides.owner ht).imp fun _ hr => ⟨hr.1, h.key_eq hr.1 hr.2⟩

lemma mem (hr : r < count) : t ∈ members start r ↔ t < items ∧ itemKey t = key r := by
  refine ⟨fun ht => ⟨h.divides.lt hr ht, h.key_eq hr ht⟩, fun ⟨ht, e⟩ => ?_⟩
  --> x✝ : t < items ∧ itemKey t = key r;  ht : t < items;  e : itemKey t = key r  ⊢ t ∈ members start r
  obtain ⟨s, hs, mem⟩ := h.divides.owner ht
  --> s : ℕ;  hs : s < count;  mem : t ∈ members start s
  rwa [h.sorted.inj hr hs (e ▸ h.key_eq hs mem)]

lemma sum (hr : r < count) (f : ℕ → M) : ∑ t ∈ members start r, f t = lookup items itemKey f (key r) := sum_congr (by ext; simp [h.mem hr]) fun _ _ => rfl

lemma lookup (g : ℕ → ℕ) (f : ℕ → M) : lookup count (fun r => g (key r)) (fun r => ∑ t ∈ members start r, f t) k = lookup items (fun t => g (itemKey t)) f k := by
  simp only [Check.lookup, sum_filter, ← h.divides.sum]
  --> ⊢ (∑ a ∈ range count, if g (key a) = k then ∑ t ∈ members start a, f t else 0) = ∑ r ∈ range count, ∑ a ∈ members start r, if g (itemKey a) = k then f a else 0
  exact sum_ext fun r hr => by simp +contextual [h.key_eq hr]

end isDivision

end
end Check
end

section -- P.Wide
/-! Wide numbers, their levels and their products. -/
namespace Check
open Finset Classical
noncomputable section
set_option maxHeartbeats 200000
set_option maxRecDepth 512
set_option autoImplicit false

variable {a b : Wide} {c d : Coefficient} {k m n bits count : ℕ} {x y : ℝ}

def Wide.nat (a : Wide) : ℕ := a.high * LIMB + a.low

def Wide.Fits (a : Wide) : Prop := a.high < LIMB ∧ a.low < LIMB

lemma realOf_eq (a : Wide) : realOf a = (a.nat - 2 ^ 95) / 2 ^ 95 := by
  simp only [realOf, realOfLimbs, dyadic_inv 417 95, Wide.nat]
  --> ⊢ ((↑a.high - ↑140737488355328) * ↑281474976710656 + ↑a.low) * (1 / 2 ^ 95) = (↑(a.high * 281474976710656 + a.low) - 2 ^ 95) / 2 ^ 95
  push_cast
  --> ⊢ ((↑a.high - 140737488355328) * 281474976710656 + ↑a.low) * (1 / 2 ^ 95) = (↑a.high * 281474976710656 + ↑a.low - 2 ^ 95) / 2 ^ 95
  ring

lemma nat_carried (m n : ℕ) : (carried m n).nat = m * LIMB + n := by
  simp only [carried, Wide.nat]
  --> ⊢ (m + n / 281474976710656) * 281474976710656 + n % 281474976710656 = m * 281474976710656 + n
  omega

lemma magnitude_eq (h : a.Fits) : (magnitude a).nat = |realOf a| * 2 ^ 95 := by
  have : (magnitude a).nat + a.nat = 2 ^ 95 ∨ a.nat = (magnitude a).nat + 2 ^ 95 := by
    rw [magnitude, nat_carried, Wide.nat]
    --> ⊢ ((a.high - 140737488355328 + (140737488355327 - a.high)) * 281474976710656 + if a.high < 140737488355328 then 281474976710656 - a.low else a.low) + (a.high * 281474976710656 + a.low) = 2 ^ 95 ∨ a.high * 281474976710656 + a.low = ((a.high - 140737488355328 + (140737488355327 - a.high)) * 281474976710656 + if a.high < 140737488355328 then 281474976710656 - a.low else a.low) + 2 ^ 95
    have := h.2
    --> this : a.low < 281474976710656
    split_ifs <;> omega
  rify at this
  --> this : ↑(magnitude a).nat + ↑a.nat = 2 ^ 95 ∨ ↑a.nat = ↑(magnitude a).nat + 2 ^ 95
  rcases this with e | e <;> rcases abs_cases (realOf a) with c | c <;> linarith [realOf_eq a, (magnitude a).nat.cast_nonneg (α := ℝ)]

lemma lev_limbs (h : a.Fits) (n : ℕ) : Lev 1 (levelOfLimbs a.high a.low n) (|realOf a| + n / 2 ^ 95) := by
  have scaled (k j) (le : (magnitude a).nat + n ≤ (k + 1) * 2 ^ j) : Lev 1 (logAbove k + 128 * (161 + j)) (|realOf a| + n / 2 ^ 95) := by
    refine ((((Lev.succ k).mul (.two_pow j)).mul (.dyadic 417)).bound ?_).mono
    --> ⊢ ‖|realOf a| + ↑n / 2 ^ 95‖ ≤ (↑k + 1) * 2 ^ j * dyadic 417
    rify [magnitude_eq h] at le
    --> le : |realOf a| * 2 ^ 95 + ↑n ≤ (↑k + 1) * 2 ^ j
    rw [Real.norm_of_nonneg (by positivity), dyadic_inv 417 95]
    --> ⊢ |realOf a| + ↑n / 2 ^ 95 ≤ (↑k + 1) * 2 ^ j * (1 / 2 ^ 95)
    linarith
  cases a
  --> h : { high := high✝, low := low✝ }.Fits
  --> scaled : ∀ (k j : ℕ), (magnitude { high := high✝, low := low✝ }).nat + n ≤ (k + 1) * 2 ^ j → Lev 1 (logAbove k + 128 * (161 + j)) (|realOf { high := high✝, low := low✝ }| + ↑n / 2 ^ 95)
  --> ⊢ Lev 1 (levelOfLimbs { high := high✝, low := low✝ }.high { high := high✝, low := low✝ }.low n) (|realOf { high := high✝, low := low✝ }| + ↑n / 2 ^ 95)
  simp only [levelOfLimbs]
  --> ⊢ Lev 1 (logAbove (if (magnitude { high := high✝, low := low✝ }).high = 0 then (magnitude { high := high✝, low := low✝ }).low + n else (magnitude { high := high✝, low := low✝ }).high * 65536 + ((magnitude { high := high✝, low := low✝ }).low + n) / 4294967296) + if (magnitude { high := high✝, low := low✝ }).high = 0 then 20608 else 24704) …
  split_ifs
  --> h✝ : (magnitude { high := high✝, low := low✝ }).high = 0  ⊢ Lev 1 (logAbove … + 20608) …
  exacts [scaled _ 0 (by rw [Wide.nat]; omega), scaled _ 32 (by rw [Wide.nat]; /-> h✝ : ¬(magnitude { high := high✝, low := low✝ }).high = 0  ⊢ ….high * 281474976710656 + (magnitude { high := high✝, low := low✝ }).low + n ≤ ((magnitude { high := high✝, low := low✝ }).high * 65536 + ((magnitude { high := high✝, low := low✝ }).low + n) / 4294967296 + 1) * 2 ^ 32 -/ omega)]

lemma mul_digits (m n : ℕ) : m * n = m / DIGIT * (n / DIGIT) * LIMB + crossTerm m n * DIGIT + m % DIGIT * (n % DIGIT) ∧ m % DIGIT * (n % DIGIT) < DIGIT * DIGIT := by
  refine ⟨?_, Nat.mul_lt_mul'' (by omega) (by omega)⟩
  --> ⊢ m * n = m / 16777216 * (n / 16777216) * 281474976710656 + crossTerm m n * 16777216 + m % 16777216 * (n % 16777216)
  conv_lhs => rw [← m.div_add_mod DIGIT, ← n.div_add_mod DIGIT]
  --> ⊢ (16777216 * (m / 16777216) + m % 16777216) * (16777216 * (n / 16777216) + n % 16777216) = …
  rw [crossTerm]
  --> ⊢ … = … + (m / 16777216 * (n % 16777216) + m % 16777216 * (n / 16777216)) * 16777216 + m % 16777216 * (n % 16777216)
  ring

lemma product_near (ha : a.Fits) (hb : b.Fits) : |realOf a * realOf b - ((highProduct a b - PRODUCT_OFFSET) * LIMB + lowProduct a b) / 2 ^ 95| ≤ 8 / 2 ^ 95 := by
  obtain ⟨e, le, eq⟩ : ∃ e ≤ 2 ^ 98, a.nat * b.nat + 2 ^ 95 * (2 ^ 96 + 6 * LIMB) = 2 ^ 95 * (highProduct a b * LIMB + lowProduct a b + a.nat + b.nat) + e := by
    have := And.intro (mul_digits a.high b.high) (And.intro (mul_digits a.high b.low) (mul_digits a.low b.high))
    have := Nat.mul_lt_mul'' ha.2 hb.2
    --> this : a.low * b.low < 281474976710656 * 281474976710656
    have := mul_add_mul_le_mul_add_mul ha.1.le hb.1.le
    --> this : a.high * 281474976710656 + 281474976710656 * b.high ≤ a.high * b.high + 281474976710656 * 281474976710656
    rw [show a.nat * b.nat = a.high * b.high * 2 ^ 96 + (a.high * b.low + a.low * b.high) * LIMB + a.low * b.low by unfold Wide.nat; /-> ⊢ (a.high * 281474976710656 + a.low) * (b.high * 281474976710656 + b.low) = … -/ ring]
    --> ⊢ ∃ e ≤ 2 ^ 98, a.high * b.high * 2 ^ 96 + (a.high * b.low + a.low * b.high) * 281474976710656 + a.low * b.low + … = …
    simp only [highProduct, lowProduct, Wide.nat, Wide.Fits] at ha hb ⊢
    --> ha : a.high < 281474976710656 ∧ a.low < 281474976710656
    --> hb : b.high < 281474976710656 ∧ b.low < 281474976710656  ⊢ (long)
    exact ⟨_, by omega, (Nat.add_sub_cancel' (by omega)).symm⟩
  rify at le eq
  --> le : ↑e ≤ 2 ^ 98
  --> eq : ↑a.nat * ↑b.nat + … = 2 ^ 95 * (↑(highProduct a b) * 281474976710656 + ↑(lowProduct a b) + ↑a.nat + ↑b.nat) + ↑e
  rw [realOf_eq, realOf_eq, abs_le]
  --> ⊢ -(8 / 2 ^ 95) ≤ (↑a.nat - 2 ^ 95) / 2 ^ 95 * ((↑b.nat - 2 ^ 95) / 2 ^ 95) - … ∧ (↑a.nat - 2 ^ 95) / 2 ^ 95 * ((↑b.nat - 2 ^ 95) / 2 ^ 95) - ((↑(highProduct a b) - 140737488355334) * 281474976710656 + ↑(lowProduct a b)) / 2 ^ 95 ≤ 8 / 2 ^ 95
  constructor <;> linarith [e.cast_nonneg (α := ℝ)]

structure Coefficient.Means (c : Coefficient) (x : ℝ) : Prop where
  fits : c.value.Fits
  exact : Lev 1 c.level x
  rounded : Lev 1 c.level (realOf c.value)
  error : Lev 1 c.error (x - (-1) ^ c.sign * realOf c.value)

lemma Coefficient.Means.negated (h : c.Means x) (n : ℕ) : (negated n c).Means ((-1) ^ n * x) :=
  ⟨h.fits, h.exact.below (by simp), h.rounded, (h.error.below (z := (-1) ^ n * (x - (-1) ^ c.sign * realOf c.value)) (by simp)).cast (by unfold Check.negated; /-> ⊢ (-1) ^ n * (x - (-1) ^ c.sign * realOf c.value) = (-1) ^ n * x - (-1) ^ { value := c.value, sign := c.sign + n, level := c.level, error := c.error }.sign * realOf { value := c.value, sign := c.sign + n, level := c.level, error := c.error }.value -/ ring)⟩

structure Coefficient.Stores (c : Coefficient) (bits : ℕ) (x : ℝ) : Prop extends means : c.Means x where
  sign : c.sign = 0
  near : |x - realOf c.value| ≤ 2 ^ bits / 2 ^ 95

namespace Numbers.Ok
variable {it : Numbers} {high low : ℕ → ℕ} (h : it.Ok count high low bits)
include h

lemma number_eq (k) : it.number k = ⟨⟨min (high k) (LIMB - 1), low k % LIMB⟩, 0, levelOfLimbs (min (high k) (LIMB - 1)) (low k % LIMB) (2 ^ bits), (161 + bits) * BIT⟩ := by
  simp only [h.number, h.head, divmod (show min (high k) 281474976710655 < LIMB by omega), power]

lemma stores (near : |x - realOf (it.number k).value| ≤ 2 ^ bits / 2 ^ 95) : (it.number k).Stores bits x := by
  have fits : (it.number k).value.Fits := by simp only [h.number_eq, Wide.Fits]; /-> ⊢ min (high k) (281474976710656 - 1) < 281474976710656 ∧ low k % 281474976710656 < 281474976710656 -/ omega
  have level : Lev 1 (it.number k).level (|realOf (it.number k).value| + 2 ^ bits / 2 ^ 95) := by simpa [h.number_eq] using lev_limbs fits (2 ^ bits)
  refine ⟨⟨fits, level.bound (by grw [← near]; exact norm_le_insert' x _), level.bound (le_add_of_nonneg_right (by positivity)), ?_⟩, by rw [h.number_eq], near⟩
  --> ⊢ Lev 1 (it.number k).error (x - (-1) ^ (it.number k).sign * realOf (it.number k).value)
  simp only [h.number_eq, pow_zero, one_mul] at near ⊢
  --> near : |x - realOf { high := min (high k) (281474976710656 - 1), low := low k % 281474976710656 }| ≤ 2 ^ bits / 2 ^ 95
  --> ⊢ Lev 1 ((161 + bits) * 128) (x - realOf { high := min (high k) (281474976710656 - 1), low := low k % 281474976710656 })
  exact (((Lev.two_pow bits).mul (.dyadic 417)).bound (by rwa [dyadic_inv 417 95, mul_one_div])).mono

end Numbers.Ok

lemma Rounded.Ok.stores {it : Rounded} {exact} (h : it.Ok count exact) (hk : k < count) : (it.numbers.number k).Stores 1 (exact k) :=
  h.numbers.stores (by grw [abs_sub_comm, h.close k hk, dyadic_inv 418 94]; /-> ⊢ 1 / 2 ^ 94 ≤ 2 ^ 1 / 2 ^ 95 -/ norm_num)

lemma Wide.Fits.abs_le (h : a.Fits) : |realOf a| ≤ 1 := by
  have : (a.nat : ℝ) ≤ 2 ^ 96 := by norm_cast; unfold Fits nat at *; /-> h : a.high < 281474976710656 ∧ a.low < 281474976710656  ⊢ a.high * 281474976710656 + a.low ≤ 2 ^ 96 -/ omega
  rw [realOf_eq, _root_.abs_le]
  --> ⊢ -1 ≤ (↑a.nat - 2 ^ 95) / 2 ^ 95 ∧ (↑a.nat - 2 ^ 95) / 2 ^ 95 ≤ 1
  constructor <;> linarith [a.nat.cast_nonneg (α := ℝ)]

lemma mul_near (x y u v : ℝ) : |x * y - u * v| ≤ |x - u| * |y| + |u| * |y - v| := by
  simpa only [← abs_mul, sub_mul, mul_sub] using abs_sub_le (x * y) (u * y) (u * v)

lemma Dots.Ok.stores {it : Dots} {dots} {x y : ℕ → ℝ} (h : it.Ok count dots bits) (hk : k < count) (card : #(dots k).terms ≤ n)
    (terms : ∀ t ∈ (dots k).terms, ((dots k).left t).Stores 1 (x t) ∧ ((dots k).right t).Stores m (y t)) (small : m ≤ 95 ∧ n * (2 ^ m + 12) ≤ 2 ^ bits := by decide) :
    (it.numbers.number k).Stores bits (∑ t ∈ (dots k).terms, x t * y t) := by
  refine h.numbers.stores ?_
  --> ⊢ |∑ t ∈ (dots k).terms, x t * y t - realOf (it.numbers.number k).value| ≤ 2 ^ bits / 2 ^ 95
  have fits := h.fits k hk
  --> fits : 0 < (it.numbers.number k).value.high ∧ (it.numbers.number k).value.high < 281474976710655
  have eq : (it.numbers.number k).value.nat + #(dots k).terms * PRODUCT_OFFSET * LIMB =
      (∑ t ∈ (dots k).terms, highProduct ((dots k).left t).value ((dots k).right t).value) * LIMB + it.low k + 2 ^ 95 := by
    simp only [h.numbers.number_eq, h.high, Wide.nat] at fits ⊢
    --> fits : 0 < min (∑ t ∈ (dots k).terms, highProduct ((dots k).left t).value ((dots k).right t).value + it.low k / 281474976710656 + 140737488355328 - #(dots k).terms * 140737488355334) (281474976710656 - 1) ∧ min (∑ t ∈ (dots k).terms, highProduct ((dots k).left t).value ((dots k).right t).value + it.low k / 281474976710656 + 140737488355328 - #(dots k).terms * 140737488355334) (281474976710656 - 1) < 281474976710655
    --> ⊢ min (∑ t ∈ (dots k).terms, … + it.low k / 281474976710656 + 140737488355328 - #(dots k).terms * 140737488355334) (281474976710656 - 1) * 281474976710656 + it.low k % 281474976710656 + #(dots k).terms * 140737488355334 * 281474976710656 = (∑ t ∈ (dots k).terms, highProduct ((dots k).left t).value ((dots k).right t).value) * 281474976710656 + it.low k + 2 ^ 95
    omega
  rify [h.low] at eq card small
  --> eq : ↑(it.numbers.number k).value.nat + ↑(#(dots k).terms) * 140737488355334 * 281474976710656 = (∑ x ∈ (dots k).terms, ↑(highProduct ((dots k).left x).value ((dots k).right x).value)) * 281474976710656 + ∑ x ∈ (dots k).terms, ↑(lowProduct ((dots k).left x).value ((dots k).right x).value) + 2 ^ 95
  --> card : ↑(#(dots k).terms) ≤ ↑n;  small : ↑m ≤ 95 ∧ ↑n * (2 ^ m + 12) ≤ 2 ^ bits
  rw [realOf_eq, eq_sub_of_add_eq eq]
  --> ⊢ |∑ t ∈ (dots k).terms, x t * y t - ((∑ x ∈ (dots k).terms, ↑(highProduct ((dots k).left x).value ((dots k).right x).value)) * 281474976710656 + ∑ x ∈ (dots k).terms, ↑(lowProduct ((dots k).left x).value ((dots k).right x).value) + 2 ^ 95 - ↑(#(dots k).terms) * 140737488355334 * 281474976710656 - 2 ^ 95) / 2 ^ 95| ≤ 2 ^ bits / 2 ^ 95
  grw [← small.2, ← card, mul_div_assoc, ← nsmul_eq_mul _ (_ / _), ← sum_const]
  --> ⊢ … ≤ ∑ _x ∈ (dots k).terms, (2 ^ m + 12) / 2 ^ 95
  refine le_trans (le_of_eq (congrArg (norm : ℝ → ℝ) ?_)) (norm_sum_le_of_le _ fun t ht => (abs_sub_le (x t * y t) _ _).trans ((add_le_add (mul_near ..) (product_near (terms t ht).1.fits (terms t ht).2.fits)).trans ?_))
  --> ⊢ … = ∑ b ∈ (dots k).terms, (x b * y b - ((↑(highProduct ((dots k).left b).value ((dots k).right b).value) - 140737488355334) * 281474976710656 + ↑(lowProduct ((dots k).left b).value ((dots k).right b).value)) / 2 ^ 95)
  · simp only [sum_sub_distrib, ← sum_div, sum_add_distrib, ← sum_mul, sum_const, nsmul_eq_mul]
    --> ⊢ … = ∑ t ∈ (dots k).terms, x t * y t - ((∑ x ∈ (dots k).terms, ↑(highProduct ((dots k).left x).value ((dots k).right x).value) - ↑(#(dots k).terms) * 140737488355334) * 281474976710656 + ∑ x ∈ (dots k).terms, ↑(lowProduct ((dots k).left x).value ((dots k).right x).value)) / 2 ^ 95
    ring
  --> t : ℕ;  ht : t ∈ (dots k).terms
  --> ⊢ |x t - realOf ((dots k).left t).value| * |y t| + |realOf ((dots k).left t).value| * |y t - realOf ((dots k).right t).value| + 8 / 2 ^ 95 ≤ (2 ^ m + 12) / 2 ^ 95
  obtain ⟨left, right⟩ := terms t ht
  --> left : ((dots k).left t).Stores 1 (x t);  right : ((dots k).right t).Stores m (y t)
  have : |y t| ≤ 2 := by linarith [abs_sub_abs_le_abs_sub (y t) (realOf ((dots k).right t).value), right.near, right.fits.abs_le, pow_le_pow_right₀ (one_le_two (α := ℝ)) (mod_cast small.1 : m ≤ 95)]
  grw [left.near, right.near, left.fits.abs_le, this]
  --> ⊢ 2 ^ 1 / 2 ^ 95 * 2 + 1 * (2 ^ m / 2 ^ 95) + 8 / 2 ^ 95 ≤ (2 ^ m + 12) / 2 ^ 95
  linarith

-- Left out here: 54 repetitive declarations (Sp, cases, ne_zero, …, kk_twist).
end
end Check
namespace Ising
open Finset
noncomputable section
section
open Qq Mathlib.Meta.Positivity

@[positivity X] meta def evalX : PositivityExt where eval {u α} _ order e :=
  match order with | none => pure .none | some _ => do
  match u, α, e with
  | 0, ~q(ℝ), ~q(X) => assertInstancesCommute; pure (.positive q(X_pos))
  | _, _, _ => failure

@[positivity ind _, kk _] meta def evalInd : PositivityExt where eval {u α} _ order e :=
  match order with | none => pure .none | some _ => do
  match u, α, e with
  | 0, ~q(ℝ), ~q(ind $p) => assertInstancesCommute; pure (.nonnegative q(ind_nn $p))
  | 0, ~q(ℝ), ~q(@kk $ι $i $σ) => assertInstancesCommute; pure (.positive q(kk_pos $σ))
  | _, _, _ => failure
end

/-- Like `positivity`, which is slow because it tries to show that sets are nonempty. -/
macro "nonneg" : tactic => `(tactic| focus (repeat' with_reducible first
  | assumption | intro _ | apply Nat.cast_nonneg | apply sum_nonneg | apply prod_nonneg | apply mul_nonneg | apply add_nonneg) <;> positivity)

-- Left out here: 65 repetitive declarations (_aux_T_Basic___macroRules_Mathlib_Tactic_GCongr_tacticGcongr_discharger_1, Pr, E, …, top_eigenvalue).
end
end Ising
namespace Check
open Real Set Function MeasureTheory ProbabilityTheory Matrix
noncomputable section
variable {ι : Type} [Fintype ι] {a b : ℝ}

abbrev normal : Measure ℝ := gaussianReal 0 2

abbrev gauss (ι : Type) [Fintype ι] : Measure (ι → ℝ) := .pi fun _ => normal

instance : normal.IsOpenPosMeasure := (gaussianReal_absolutelyContinuous' 0 two_ne_zero).isOpenPosMeasure

def bell (x : ℝ) : ℝ := exp (-(x / 2) ^ 2) / (2 * √π)

lemma bell_nn (x : ℝ) : 0 ≤ bell x := by unfold bell; /-> ⊢ 0 ≤ rexp (-(x / 2) ^ 2) / (2 * √π) -/ positivity

lemma pdf_eq : gaussianPDFReal 0 2 = bell := by
  ext x
  --> x : ℝ  ⊢ gaussianPDFReal 0 2 x = bell x
  rw [gaussianPDFReal, bell, NNReal.coe_two, mul_right_comm 2, sqrt_mul (by simp), sqrt_mul_self zero_le_two]
  --> ⊢ (2 * √π)⁻¹ * rexp (-(x - 0) ^ 2 / (2 * 2)) = rexp (-(x / 2) ^ 2) / (2 * √π)
  ring_nf

lemma normal_apply (s : Set ℝ) : normal s = .ofReal (∫ x in s, bell x) := by rw [gaussianReal_apply_eq_integral _ two_ne_zero, pdf_eq]

lemma normal_Ioo (le : a ≤ b) : normal.real (Ioo (2 * a) (2 * b)) = (∫ t in a..b, exp (-t ^ 2)) / √π := by
  rw [measureReal_def, normal_apply, ENNReal.toReal_ofReal (integral_nonneg bell_nn), ← integral_Ioc_eq_integral_Ioo, ← intervalIntegral.integral_of_le (by linarith)]
  --> ⊢ ∫ (x : ℝ) in 2 * a..2 * b, bell x = (∫ (t : ℝ) in a..b, rexp (-t ^ 2)) / √π
  simp [bell, intervalIntegral.integral_comp_div (fun t => exp (-t ^ 2)), mul_div_mul_left]

lemma integrable_normal {f : ℝ → ℝ} : Integrable f normal ↔ Integrable fun x => f x * bell x := by
  rw [normal, gaussianReal_of_var_ne_zero _ two_ne_zero, integrable_withDensity_iff (measurable_gaussianPDF ..) (ae_of_all _ fun _ => gaussianPDF_lt_top)]
  --> ⊢ Integrable (fun x => f x * (gaussianPDF 0 2 x).toReal) ℙ ↔ Integrable (fun x => f x * bell x) ℙ
  simp only [toReal_gaussianPDF, pdf_eq]

lemma stein_line {f f' : ℝ → ℝ} (hf : Integrable f normal) (deriv : ∀ x, HasDerivAt f (f' x) x) : ∫ x, 2 * f' x - x * f x ∂normal = 0 := by
  by_cases h : Integrable (fun x => 2 * f' x - x * f x) normal
  swap
  --> h : ¬Integrable (fun x => 2 * f' x - x * f x) normal
  · exact integral_undef h
  --> h : Integrable (fun x => 2 * f' x - x * f x) normal
  simp only [integral_gaussianReal_eq_integral_smul two_ne_zero, pdf_eq, smul_eq_mul, mul_comm (bell _)]
  --> ⊢ ∫ (x : ℝ), (2 * f' x - x * f x) * bell x = 0
  refine integral_eq_zero_of_hasDerivAt_of_integrable (fun x => ?_) (integrable_normal.1 h) (integrable_normal.1 (hf.const_mul 2))
  --> x : ℝ  ⊢ HasDerivAt (fun x => 2 * f x * bell x) ((2 * f' x - x * f x) * bell x) x
  exact (((deriv x).const_mul 2).fun_mul ((((hasDerivAt_id' x).div_const 2).fun_pow 2).fun_neg.exp.div_const _)).congr_deriv (by unfold bell; /-> ⊢ 2 * f' x * (rexp (-(x / 2) ^ 2) / (2 * √π)) + 2 * f x * (rexp (-(x / 2) ^ 2) * -(↑2 * (x / 2) ^ (2 - 1) * (1 / 2)) / (2 * √π)) = (2 * f' x - x * f x) * (rexp (-(x / 2) ^ 2) / (2 * √π)) -/ ring)

/-- All the moments are finite. -/
structure Tame (f : (ι → ℝ) → ℝ) : Prop where
  continuous : Continuous f
  moment : ∀ n : ℕ, Integrable (f · ^ n) (gauss ι)

namespace Tame
variable {f g : (ι → ℝ) → ℝ}

lemma integrable (h : Tame f) : Integrable f (gauss ι) := by simpa using h.moment 1

lemma of_bounded (h : Continuous f) (le : ∀ x, ‖f x‖ ≤ a) : Tame f :=
  ⟨h, fun n => .of_bound (h.pow n).aestronglyMeasurable (a ^ n) (ae_of_all _ fun x => by grw [norm_pow, le])⟩

lemma const (a : ℝ) : Tame fun _ : ι → ℝ => a := of_bounded continuous_const fun _ => le_rfl

lemma entry (i : ι) : Tame (· i) := ⟨continuous_apply i, fun n => integrable_comp_eval (f := (· ^ n)) <| integrable_normal.2 <|
  ((integrable_rpow_mul_exp_neg_mul_sq (b := 1 / 4) (by simp) (neg_one_lt_zero.trans_le n.cast_nonneg)).div_const (2 * √π)).congr
    (ae_of_all _ fun x => by simp only [bell, rpow_natCast]; /-> ⊢ x ^ n * rexp (-(1 / 4) * x ^ 2) / (2 * √π) = x ^ n * (rexp (-(x / 2) ^ 2) / (2 * √π)) -/ ring_nf)⟩

lemma product {m n : ℕ} (hf : Tame f) (hg : Tame g) : Integrable (fun x => f x ^ m * g x ^ n) (gauss ι) :=
  ((hf.moment (m * 2)).add (hg.moment (n * 2))).mono' ((hf.1.pow m).mul (hg.1.pow n)).aestronglyMeasurable <| ae_of_all _ fun x => by
    --> ⊢ ‖f x ^ m * g x ^ n‖ ≤ ((fun x => f x ^ (m * 2)) + fun x => g x ^ (n * 2)) x
    simp only [Pi.add_apply, pow_mul, norm_eq_abs, abs_le]
    --> ⊢ -((f x ^ m) ^ 2 + (g x ^ n) ^ 2) ≤ f x ^ m * g x ^ n ∧ f x ^ m * g x ^ n ≤ (f x ^ m) ^ 2 + (g x ^ n) ^ 2
    constructor <;> linarith [sq_nonneg (f x ^ m - g x ^ n), sq_nonneg (f x ^ m + g x ^ n)]

lemma mul (hf : Tame f) (hg : Tame g) : Tame fun x => f x * g x := ⟨hf.1.mul hg.1, fun n => by simpa only [mul_pow] using hf.product hg⟩

lemma pow (h : Tame f) (m : ℕ) : Tame (f · ^ m) := ⟨h.1.pow m, fun n => by simpa only [pow_mul] using h.moment (m * n)⟩

lemma add (hf : Tame f) (hg : Tame g) : Tame fun x => f x + g x :=
  ⟨hf.1.add hg.1, fun n => by simp only [add_pow]; /-> ⊢ Integrable (fun x => ∑ m ∈ Finset.range (n + 1), f x ^ m * g x ^ (n - m) * ↑(n.choose m)) (gauss ι) -/ exact integrable_finsetSum _ fun _ _ => (hf.product hg).mul_const _⟩

lemma sub (hf : Tame f) (hg : Tame g) : Tame fun x => f x - g x := by simpa only [neg_one_mul, sub_eq_add_neg] using hf.add ((const (-1)).mul hg)

lemma sum {κ : Type} {s : Finset κ} {f : κ → (ι → ℝ) → ℝ} (h : ∀ k, Tame (f k)) : Tame (∑ k ∈ s, f k ·) :=
  s.sum_fn f ▸ s.sum_induction f Tame (fun _ _ => add) (const 0) fun k _ => h k

end Tame

lemma gauss_eq : gauss ι = volume.withDensity fun x => .ofReal (∏ i, bell (x i)) := Measure.pi_eq fun s hs => by
  --> ⊢ (ℙ.withDensity fun x => ENNReal.ofReal (∏ i, bell (x i))) (univ.pi s) = ∏ i, normal (s i)
  rw [withDensity_apply _ (.univ_pi hs), volume_pi, Measure.restrict_pi_pi,
    ← ofReal_integral_eq_lintegral_ofReal (.fintype_prod fun _ => pdf_eq ▸ (integrable_gaussianPDFReal 0 2).restrict) (ae_of_all _ fun _ => Finset.prod_nonneg fun _ _ => bell_nn _),
    integral_fintype_prod_eq_prod fun _ => bell, ENNReal.ofReal_prod_of_nonneg fun _ _ => integral_nonneg bell_nn]
  --> ⊢ ∏ i, ENNReal.ofReal (∫ (x : ℝ) in s i, bell x ∂ℙ) = ∏ i, normal (s i)
  simp only [normal_apply]

variable [DecidableEq ι] {f f' : (ι → ℝ) → ℝ}

theorem gauss_rotate {U : Matrix ι ι ℝ} (h : Uᵀ * U = 1) : MeasurePreserving (U *ᵥ ·) (gauss ι) (gauss ι) := by
  have det : |U.det| = 1 := (abs_eq zero_le_one).2 (mul_self_eq_one_iff.1 (by simpa using congr(det $h)))
  have flat : MeasurePreserving (U *ᵥ ·) := ⟨(continuous_const.matrix_mulVec continuous_id).measurable,
    (map_matrix_volume_pi_eq_smul_volume_pi (abs_pos.1 (det ▸ one_pos))).trans (by simp [det])⟩
  have same (x) : ∏ i, bell ((U *ᵥ x) i) = ∏ i, bell (x i) := by
    have : (U *ᵥ x) ⬝ᵥ U *ᵥ x = x ⬝ᵥ x := by rw [dotProduct_mulVec, vecMul_mulVec, h, vecMul_one]
    simp only [dotProduct, ← sq] at this
    --> this : ∑ x_1, (U *ᵥ x) x_1 ^ 2 = ∑ x_1, x x_1 ^ 2
    simp only [bell, Finset.prod_div_distrib, ← exp_sum, Finset.sum_neg_distrib, div_pow, ← Finset.sum_div, this]
  refine ⟨flat.1, Measure.ext fun s hs => ?_⟩
  --> s : Set (ι → ℝ);  hs : MeasurableSet s  ⊢ (Measure.map (fun x => U *ᵥ x) (gauss ι)) s = (gauss ι) s
  rw [Measure.map_apply flat.1 hs, gauss_eq, withDensity_apply _ hs, withDensity_apply _ (flat.1 hs), ← flat.setLIntegral_comp_preimage hs (by unfold bell; /-> ⊢ Measurable fun a => ENNReal.ofReal (∏ i, rexp (-(a i / 2) ^ 2) / (2 * √π)) -/ fun_prop)]
  --> ⊢ ∫⁻ (a : ι → ℝ) in (fun x => U *ᵥ x) ⁻¹' s, ENNReal.ofReal (∏ i, bell (a i)) ∂ℙ = ∫⁻ (a : ι → ℝ) in (fun x => U *ᵥ x) ⁻¹' s, ENNReal.ofReal (∏ i, bell ((U *ᵥ a) i)) ∂ℙ
  simp only [same]

lemma resample (i : ι) : MeasurePreserving (fun p : (ι → ℝ) × ℝ => update p.1 i p.2) ((gauss ι).prod normal) (gauss ι) := by
  refine ⟨measurable_update', (Measure.pi_eq fun s hs => ?_).symm⟩
  --> s : ι → Set ℝ;  hs : ∀ (i : ι), MeasurableSet (s i)
  --> ⊢ (Measure.map (fun p => update p.1 i p.2) ((gauss ι).prod normal)) (univ.pi s) = ∏ i, normal (s i)
  have : (fun p : (ι → ℝ) × ℝ => update p.1 i p.2) ⁻¹' univ.pi s = univ.pi (update s i univ) ×ˢ s i := by
    ext p
    --> p : (ι → ℝ) × ℝ
    --> ⊢ p ∈ (fun p => update p.1 i p.2) ⁻¹' univ.pi s ↔ p ∈ univ.pi (update s i univ) ×ˢ s i
    simp [forall_update_iff p.1 fun j y => y ∈ s j, forall_update_iff s fun j t => p.1 j ∈ t, and_comm]
  rw [Measure.map_apply measurable_update' (.univ_pi hs), this, Measure.prod_prod, Measure.pi_pi]
  --> ⊢ (∏ i_1, normal (update s i univ i_1)) * normal (s i) = ∏ i, normal (s i)
  simp only [apply_update fun _ => normal, Finset.prod_update_of_mem (Finset.mem_univ i), measure_univ, one_mul, Finset.sdiff_singleton_eq_erase]
  --> ⊢ (∏ k ∈ Finset.univ.erase i, normal (s k)) * normal (s i) = ∏ k, normal (s k)
  exact Finset.prod_erase_mul _ _ (Finset.mem_univ i)

lemma integral_update (h : Tame f) (i : ι) : ∫ x, f x ∂gauss ι = ∫ x, ∫ y, f (update x i y) ∂normal ∂gauss ι := by
  nth_rw 1 [← (resample i).map_eq]
  --> ⊢ ∫ (x : ι → ℝ), f x ∂Measure.map (fun p => update p.1 i p.2) ((gauss ι).prod normal) = …
  exact (integral_map (resample i).aemeasurable h.1.aestronglyMeasurable).trans (integral_prod _ ((resample i).integrable_comp_of_integrable h.integrable))

theorem stein (hf : Tame f) (hf' : Tame f') (i : ι) (deriv : ∀ x y, HasDerivAt (fun y => f (update x i y)) (f' (update x i y)) y) :
    2 * ∫ x, f' x ∂gauss ι = ∫ x, x i * f x ∂gauss ι := by
  have ⟨left, right⟩ := And.intro ((Tame.const 2).mul hf') ((Tame.entry i).mul hf)
  --> left : Tame fun x => 2 * f' x;  right : Tame fun x => x i * f x
  rw [← integral_const_mul, ← sub_eq_zero, ← integral_sub left.integrable right.integrable, integral_update (left.sub right) i]
  --> ⊢ ∫ (x : ι → ℝ), ∫ (y : ℝ), 2 * f' (update x i y) - update x i y i * f (update x i y) ∂normal ∂gauss ι = 0
  refine integral_eq_zero_of_ae (((resample i).integrable_comp_of_integrable hf.integrable).prod_right_ae.mono fun x h => ?_)
  --> x : ι → ℝ;  h : Integrable (fun y => (f ∘ fun p => update p.1 i p.2) (x, y)) normal
  --> ⊢ (fun x => ∫ (y : ℝ), 2 * f' (update x i y) - update x i y i * f (update x i y) ∂normal) x = 0 x
  simpa using stein_line h (deriv x)

lemma normal_tangent (pos : 0 < a) : ∃ slope ≥ 0, ∀ y ≥ 0, normal.real {x | x ^ 2 < y} ≤ erf a + slope * (y - 4 * a ^ 2) := by
  refine ⟨exp (-a ^ 2) / (4 * a * √π), by positivity, fun y hy => ?_⟩
  --> y : ℝ;  hy : y ≥ 0
  --> ⊢ normal.real {x | x ^ 2 < y} ≤ erf a + rexp (-a ^ 2) / (4 * a * √π) * (y - 4 * a ^ 2)
  obtain ⟨b, nn, rfl⟩ : ∃ b ≥ 0, (2 * b) ^ 2 = y := ⟨√y / 2, by positivity, by linear_combination sq_sqrt hy⟩
  --> ⊢ normal.real {x | x ^ 2 < (2 * b) ^ 2} ≤ erf a + rexp (-a ^ 2) / (4 * a * √π) * ((2 * b) ^ 2 - 4 * a ^ 2)
  have ok (a b : ℝ) : IntervalIntegrable (fun t => exp (-t ^ 2)) volume a b := Continuous.intervalIntegrable (by fun_prop) a b
  have tangent : ∫ t in a..b, exp (-t ^ 2) ≤ ∫ _ in a..b, exp (-a ^ 2) := by
    rcases le_total a b with le | le
    --> le : a ≤ b
    · exact intervalIntegral.integral_mono_on le (ok ..) (by simp) fun t ht => by grw [← ht.1]
    --> le : b ≤ a
    simp only [intervalIntegral.integral_symm b a, neg_le_neg_iff]
    --> ⊢ ∫ (x : ℝ) in b..a, rexp (-a ^ 2) ≤ ∫ (t : ℝ) in b..a, rexp (-t ^ 2)
    exact intervalIntegral.integral_mono_on le (by simp) (ok ..) fun t ht => exp_le_exp.2 (by nlinarith [ht.1, ht.2])
  --> tangent : ∫ (t : ℝ) in a..b, rexp (-t ^ 2) ≤ ∫ (x : ℝ) in a..b, rexp (-a ^ 2)
  have even : ∫ t in -b..0, exp (-t ^ 2) = ∫ t in 0..b, exp (-t ^ 2) := by rw [← neg_zero, ← intervalIntegral.integral_comp_neg]; /-> ⊢ ∫ (x : ℝ) in 0..b, rexp (-(-x) ^ 2) = ∫ (t : ℝ) in -0..b, rexp (-t ^ 2) -/ simp only [neg_sq, neg_zero]
  rw [show {x | x ^ 2 < (2 * b) ^ 2} = Ioo (2 * -b) (2 * b) by ext; simp [sq_lt_sq, abs_of_nonneg nn, abs_lt], normal_Ioo (by linarith),
    ← intervalIntegral.integral_add_adjacent_intervals (ok _ 0) (ok ..), even, ← intervalIntegral.integral_add_adjacent_intervals (ok _ a) (ok ..), erf]
  grw [tangent, intervalIntegral.integral_const, smul_eq_mul]
  --> ⊢ ((∫ (x : ℝ) in 0..a, rexp (-x ^ 2)) + (b - a) * rexp (-a ^ 2) + ((∫ (x : ℝ) in 0..a, rexp (-x ^ 2)) + (b - a) * rexp (-a ^ 2))) / √π ≤ …
  field_simp
  --> ⊢ a * … * (1 + 1) * 4 ≤ (∫ (x : ℝ) in 0..a, rexp (-x ^ 2)) * a * 2 * 4 + rexp (-a ^ 2) * (b ^ 2 * 2 ^ 2 - a ^ 2 * 4)
  nlinarith [mul_nonneg (sq_nonneg (a - b)) (exp_nonneg (-a ^ 2))]

lemma le_normal_Ioo (pos : 0 < b) : 2 * b * exp (-a ^ 2) * (1 - b ^ 2) / √π ≤ normal.real (Ioo (2 * (a - b)) (2 * (a + b))) := by
  have le : a - b ≤ a + b := by linarith
  have line (t) := (((hasDerivAt_id' t).const_mul (1 - b ^ 2)).fun_sub ((((hasDerivAt_id' t).sub_const a).fun_pow 2).const_mul a)).const_mul (exp (-a ^ 2))
  --> line : ∀ (t : ℝ), HasDerivAt (fun y => rexp (-a ^ 2) * ((1 - b ^ 2) * y - a * (y - a) ^ 2)) (rexp (-a ^ 2) * ((1 - b ^ 2) * 1 - a * (↑2 * (t - a) ^ (2 - 1) * 1))) t
  rw [normal_Ioo le]
  --> ⊢ 2 * b * rexp (-a ^ 2) * (1 - b ^ 2) / √π ≤ (∫ (t : ℝ) in a - b..a + b, rexp (-t ^ 2)) / √π
  gcongr
  --> ⊢ 2 * b * rexp (-a ^ 2) * (1 - b ^ 2) ≤ ∫ (t : ℝ) in a - b..a + b, rexp (-t ^ 2)
  refine le_trans (le_of_eq (by ring)) ((intervalIntegral.integral_eq_sub_of_hasDerivAt (fun t _ => line t) ?ok).ge.trans (intervalIntegral.integral_mono_on le ?ok ?_ fun t ht => ?_))
  --> ⊢ IntervalIntegrable (fun t => rexp (-a ^ 2) * ((1 - b ^ 2) * 1 - a * (↑2 * (t - a) ^ (2 - 1) * 1))) ℙ (a - b) (a + b)
  any_goals exact Continuous.intervalIntegrable (by fun_prop) ..
  --> t : ℝ;  ht : t ∈ Icc (a - b) (a + b)
  --> ⊢ rexp (-a ^ 2) * ((1 - b ^ 2) * 1 - a * (↑2 * (t - a) ^ (2 - 1) * 1)) ≤ rexp (-t ^ 2)
  grw [show -t ^ 2 = -a ^ 2 + (a ^ 2 - t ^ 2) by ring, exp_add, ← add_one_le_exp (_ - _)]
  --> ⊢ rexp (-a ^ 2) * ((1 - b ^ 2) * 1 - a * (↑2 * (t - a) ^ (2 - 1) * 1)) ≤ rexp (-a ^ 2) * (a ^ 2 - t ^ 2 + 1)
  gcongr _ * ?_
  --> ⊢ (1 - b ^ 2) * 1 - a * (↑2 * (t - a) ^ (2 - 1) * 1) ≤ a ^ 2 - t ^ 2 + 1
  norm_num
  --> ⊢ 1 ≤ a ^ 2 - t ^ 2 + 1 + a * (2 * (t - a)) + b ^ 2
  nlinarith [ht.1, ht.2]

-- Left out here: 124 repetitive declarations (Pt, Word, dv, …, push_mem).
end
end Check
namespace Ising
open Finset
noncomputable section
variable {V : Type} [AddCommGroup V] [HasE V] {m n : ℕ}
variable [DecidableEq V]
variable {η : V → Sp}
variable [Fintype V]

lemma grad_push_apply (v : V) {w : Word} (hw : pos w = 0) (u i) : grad (push v w) (u, i) = (((edges w).map (trn v)).map fun b => if b = (u, i) then 1 else 0).sum := by
  simpa [grad, push, sum_add_distrib, esum, trn, Function.comp_def, ← ite_and, and_comm, ← add_sub_assoc, sub_eq_iff_eq_add]
    using stokes_sum hw (fun c => if v + proj c = u then 1 else 0) i

lemma card_grad_push (v : V) {w : Word} (hw : pos w = 0) : #(ones (grad (push v w))) ≤ #(tedges v w) ∧ #(tedges v w) ≤ w.length := by
  refine ⟨card_le_card fun b hb => by_contra fun e => Sp.ne_zero.2 (mem_ones.1 hb) ?_, (List.toFinset_card_le _).trans (by simp)⟩
  --> b : V × Fin 2;  hb : b ∈ ones (grad (push v w));  e : b ∉ tedges v w  ⊢ grad (push v w) b = 0
  exact (grad_push_apply v hw ..).trans (List.sum_eq_zero (List.forall_mem_map.2 fun c hc => if_neg fun same : c = b => e (List.mem_toFinset.2 (same ▸ hc))))

lemma grad_push (v : V) {w : Word} (hw : pos w = 0) (hc : #(tedges v w) = w.length) : ones (grad (push v w)) = tedges v w := …  -- left out, as it's much like another proof

variable (V)
open Classical in
@[irreducible] def contours : Finset (V → Sp) := {γ | ∃ v w, Shape w ∧ γ = push v (3 :: w) ∧ #(ones (grad γ)) = w.length + 1}
open Classical in
@[irreducible] def longs (m : ℕ) : Finset (Finset (V × Fin 2)) := {Γ | ∃ v w, Long m w ∧ Γ = tedges v w ∧ #Γ = w.length}

-- Left out here: 16 repetitive declarations (IsDec, Good, good, …, dec).
end
noncomputable section
variable {V : Type} [Fintype V] {m : ℕ}
variable [AddCommGroup V] [HasE V] [DecidableEq V]

def Calm {ι : Type} (η : ι → V → Sp) : Prop := ∀ z, Good (η z) ∧ sea (η z) = 0

-- Left out here: 41 repetitive declarations (isDec, good_of_mem, dec_sub, …, Gap).
end
noncomputable section
namespace Spectrum
variable (R : Spectrum) {i : R.I} {r a : ℝ} {n : ℕ}
def Variance (δ : ℝ) : Prop := ∃ θ, R.Z 2 - 2 * θ * R.Z 1 + θ ^ 2 * R.Z 0 ≤ δ

lemma quad (a b : ℝ) (j : ℕ) : ∑ i, R.c i * (R.t i ^ j * ((R.t i - a) * (R.t i - b))) = R.Z (j + 2) - (a + b) * R.Z (j + 1) + a * b * R.Z j := by
  simp only [Z, mul_sum, ← sum_sub_distrib, ← sum_add_distrib]; congr! 1; ring

lemma var_nn (a : ℝ) : 0 ≤ R.Z 2 - (a + a) * R.Z 1 + a * a * R.Z 0 :=
  R.quad a a 0 ▸ sum_nonneg fun i _ => mul_nonneg (R.nn i) (by simp [mul_self_nonneg])

lemma exists_ge (h0 : 0 < R.Z 0) (h : a * R.Z 0 ≤ R.Z 1) : ∃ i, a ≤ R.t i := …  -- left out, as it's much like another proof

lemma le_Y (hn : Even n) (i) : R.t i ^ n ≤ R.Y n := le_sum (R.t · ^ n) (fun _ => hn.pow_nonneg _) i

lemma one_le_Z (h0 : R.Z 0 = 1) (h1 : R.Z 1 = 1) (h : ∀ i, Even n ∨ -1 ≤ R.t i) : 1 ≤ R.Z n := …  -- left out, as it's much like another proof

lemma gap_of (hn : Even n) (n0 : n ≠ 0) (hr : 0 ≤ r) (h : R.Y n ≤ R.t i ^ n + r ^ n) : R.Gap i r := …  -- left out, as it's much like another proof

variable {R}

lemma Variance.mono {δ δ'} (h : R.Variance δ) (le : δ ≤ δ') : R.Variance δ' := h.imp fun _ => le.trans'

lemma Variance.scale {R' : Spectrum} {b δ δ'} (h : R.Variance δ) (e : ∀ k, R'.Z k = a * b ^ k * R.Z k) (nn : 0 ≤ a) (le : a * b ^ 2 * δ ≤ δ') : R'.Variance δ' :=
  have ⟨θ, h⟩ := h
  ⟨b * θ, by simp only [e]; /-> ⊢ a * b ^ 2 * R.Z 2 - 2 * (b * θ) * (a * b ^ 1 * R.Z 1) + (b * θ) ^ 2 * (a * b ^ 0 * R.Z 0) ≤ δ' -/ linear_combination a * b ^ 2 * h + le⟩

lemma Variance.eq {δ} (h : R.Variance δ) (h0 : R.Z 0 = 1) (h1 : R.Z 1 = 1) : ∃ ρ, 0 ≤ ρ ∧ ρ ≤ δ ∧ R.Z 2 = 1 + ρ := by
  obtain ⟨θ, h⟩ := h
  --> θ : ℝ;  h : R.Z 2 - 2 * θ * R.Z 1 + θ ^ 2 * R.Z 0 ≤ δ
  rw [h0, h1] at h
  --> h : R.Z 2 - 2 * θ * 1 + θ ^ 2 * 1 ≤ δ
  exact ⟨R.Z 2 - 1, by linarith [R.var_nn 1], by linarith [sq_nonneg (θ - 1)], by ring⟩

-- Left out here: 10 repetitive declarations (Y_le, Z_near, temple, …, Z_le_quad).
end Spectrum

/-- `R L` is the spectrum of the strip of width `L`. Its gap will be `r` up to the width `W`, and `r'` up to `2 W`. -/
structure Strips (R : ℕ → Spectrum) (n W : ℕ) (ε σ e0 e2 v r r' : ℝ) : Prop where
  symm : ∀ a b, (R a).Z b = (R b).Z a
  z00 : (R 0).Z 0 = 1
  z01 : (R 0).Z 1 = 1
  z11 : (R 1).Z 1 = 1
  z12 : (R 1).Z 2 ≤ 1 + ε / 8
  e_mem : 0 ≤ e0 ∧ 0 ≤ e2 ∧ e0 + e2 ≤ ε
  ε_mem : 0 < ε ∧ ε ≤ 1e-18
  σ_mem : ε ≤ (1 - r') ^ 2 * σ ∧ 4 * ε ≤ σ ∧ σ ≤ 12 * ε
  r_mem : 0 ≤ r ∧ r ≤ r' ∧ r' ≤ 0.7
  n_mem : Even n ∧ 80 ≤ n ∧ n ≤ W
  W_mem : Even W ∧ (W : ℝ) ≤ 4096
  Z0 : ∀ k, (R 0).Z k ≤ (1 + e0) ^ k
  Z2 : ∀ k, (R 2).Z k ≤ (1 + ε / 8) * (1 + e2) ^ k
  Y0 : (R 0).Y n ≤ 1 + v
  Y2 : (R 0).Y n + (R 2).Y n ≤ 2 + v
  v_ge : n * ε ≤ v
  v_le : (W + 2) ^ 2 * v ≤ r ^ n ∧ ((W + W : ℕ) + 2) ^ 2 * v ≤ r' ^ n
  cyl : ∃ (P : Spectrum) (q : ℝ), (∀ L, P.Z L = (R L).Y n) ∧ P.Pinned q (1 / 16384) ∧ 5.4e8 * v ≤ q ∧ q ≤ 1

namespace Strips
variable {R : ℕ → Spectrum} {n W L M : ℕ} {ε σ e0 e2 v r r' s : ℝ} (S : Strips R n W ε σ e0 e2 v r r')
include S

lemma v_nn : 0 ≤ v := (mul_nonneg n.cast_nonneg S.ε_mem.1.le).trans S.v_ge

lemma narrow (hL : L ≤ W + W) : (L : ℝ) ≤ 8192 := by grw [hL]; push_cast; /-> ⊢ ↑W + ↑W ≤ 8192 -/ linarith [S.W_mem.2]

lemma z10 : (R 1).Z 0 = 1 := (S.symm _ _).trans S.z01

lemma Y_le (hL : (L : ℝ) ≤ 8192) : (R L).Y n ≤ 1 + (1 + L + L ^ 2) * v := by
  obtain ⟨P, q, e, hP, hq⟩ := S.cyl
  --> P : Spectrum;  q : ℝ;  e : ∀ (L : ℕ), P.Z L = (R L).Y n;  hP : P.Pinned q (1 / 16384)
  --> hq : 54e7 * v ≤ q ∧ q ≤ 1
  have one (R : Spectrum) (h0 : R.Z 0 = 1) (h1 : R.Z 1 = 1) : 1 ≤ R.Y n := by
    obtain ⟨i, hi⟩ := R.exists_ge (a := 1) (by simp [h0]) (by simp [h0, h1])
    --> i : R.I;  hi : 1 ≤ R.t i
    exact (one_le_pow₀ hi).trans (R.le_Y S.n_mem.1 i)
  have h := And.intro (one _ S.z00 S.z01) (And.intro (one _ S.z10 S.z11) (And.intro S.Y0 S.Y2))
  --> h : 1 ≤ (R 0).Y n ∧ 1 ≤ (R 1).Y n ∧ (R 0).Y n ≤ 1 + v ∧ (R 0).Y n + (R 2).Y n ≤ 2 + v
  have v0 := S.v_nn
  --> v0 : 0 ≤ v
  simp only [← e] at h ⊢
  --> h : 1 ≤ P.Z 0 ∧ 1 ≤ P.Z 1 ∧ P.Z 0 ≤ 1 + v ∧ P.Z 0 + P.Z 2 ≤ 2 + v
  --> ⊢ P.Z L ≤ 1 + (1 + ↑L + ↑L ^ 2) * v
  have top := hP.top_le (θ := 1) (by norm_num) (by linarith) le_rfl le_rfl (by norm_num) 0 (by simp) (by linarith)
  --> top : ∀ (i : P.I), P.t i ≤ 1 + 2 * (1 / 16384)
  grw [P.Z_le_quad fun i => ⟨hP.nn i, by grw [top i]; linarith⟩, show P.Z 1 - P.Z 0 ≤ v by linarith [P.var_nn 1],
    show P.Z 2 - 2 * P.Z 1 + P.Z 0 ≤ v by linarith]
  --> ⊢ P.Z 0 + ↑L * v + ↑L ^ 2 * v ≤ 1 + (1 + ↑L + ↑L ^ 2) * v
  linarith

lemma Z0_le (hL : (L : ℝ) ≤ 8192) : (R L).Z 0 ≤ 1 + L * e0 + 0.1 * ε := by
  grw [S.symm, S.Z0, pow_le_lin S.e_mem.1 (by linarith [S.e_mem]) S.ε_mem.2 hL]

lemma Z0_le' (hL : (L : ℝ) ≤ 8192) : (R L).Z 0 ≤ 1 + (L + 1) * ε := by
  grw [S.Z0_le hL, show e0 ≤ ε by linarith [S.e_mem]]; /-> ⊢ 1 + ↑L * ε + 0.1 * ε ≤ 1 + (↑L + 1) * ε -/ linarith [S.ε_mem]

lemma Z2_le (hL : (L : ℝ) ≤ 8192) : (R L).Z 2 ≤ 1 + L * e2 + 0.23 * ε ∧ L * e2 ≤ 8192 * ε ∧ (L + 1) * ε ≤ 8193 * ε := by
  obtain ⟨ε0, ε1⟩ := S.ε_mem
  --> ε0 : 0 < ε;  ε1 : ε ≤ 1e-18
  obtain ⟨_, nn, _⟩ := S.e_mem
  --> left✝ : 0 ≤ e0;  nn : 0 ≤ e2;  right✝ : e0 + e2 ≤ ε
  have l2 : L * e2 ≤ 8192 * ε := by gcongr; /-> ⊢ e2 ≤ ε -/ linarith
  refine ⟨?_, l2, by gcongr; /-> ⊢ ↑L + 1 ≤ 8193 -/ linarith⟩
  --> ⊢ (R L).Z 2 ≤ 1 + ↑L * e2 + 0.23 * ε
  grw [S.symm, S.Z2, pow_le_lin nn (by linarith) ε1 hL]; /-> ⊢ (1 + ε / 8) * (1 + ↑L * e2 + 0.1 * ε) ≤ 1 + ↑L * e2 + 0.23 * ε -/ nlinarith only [l2, ε0, ε1]

lemma gap (hL : L ≤ M) (hM : M ≤ W + W) (s0 : 0 ≤ s) (le : (M + 2) ^ 2 * v ≤ s ^ n) {i} (hi : 1 - (L + 1) * ε ≤ (R L).t i) :
    (R L).Gap i s ∧ (R L).Y n - (R L).t i ^ n ≤ s ^ n ∧ (R L).Y n ≤ 1 + s ^ n := by
  have v0 := S.v_nn
  --> v0 : 0 ≤ v
  have narrow := S.narrow (hL.trans hM)
  --> narrow : ↑L ≤ 8192
  have := And.intro (S.Y_le narrow) (mul_nonneg L.cast_nonneg v0)
  --> this : (R L).Y n ≤ 1 + (1 + ↑L + ↑L ^ 2) * v ∧ 0 ≤ ↑L * v
  grw [← hL] at le
  --> le : (↑L + 2) ^ 2 * v ≤ s ^ n
  have : (R L).Y n ≤ (R L).t i ^ n + s ^ n := by
    grw [← one_add_mul_sub_le_pow (a := (R L).t i) (by linarith [S.ε_mem, S.Z2_le narrow]), ← hi]
    --> ⊢ (R L).Y n ≤ 1 + ↑n * (1 - (↑L + 1) * ε - 1) + s ^ n
    linarith [mul_le_mul_of_nonneg_left S.v_ge L.cast_add_one_pos.le]
  exact ⟨(R L).gap_of S.n_mem.1 (by have := S.n_mem; omega) s0 this, by linarith, by linarith⟩

lemma Z1_ge : ∃ e1, 0 ≤ e1 ∧ (R 1).Z 2 = 1 + (1 + r) * e1 ∧ ∀ L : ℕ, (L : ℝ) ≤ 8192 → 1 ≤ (R L).Z 1 ∧ 1 + L * e1 - σ / 8 ≤ (R L).Z 1 := by
  obtain ⟨i, hi⟩ := (R 1).exists_ge (a := 1) (by simp [S.z10]) (by simp [S.z10, S.z11])
  --> i : (R 1).I;  hi : 1 ≤ (R 1).t i
  obtain ⟨r0, rr, r2⟩ := S.r_mem
  --> r0 : 0 ≤ r;  rr : r ≤ r';  r2 : r' ≤ 0.7
  have r1 := rr.trans r2
  --> r1 : r ≤ 0.7
  obtain ⟨ε0, ε1⟩ := S.ε_mem
  --> ε0 : 0 < ε;  ε1 : ε ≤ 1e-18
  have g := (S.gap (L := 1) (by have := S.n_mem; omega) le_add_self r0 S.v_le.1 (i := i) (by push_cast; linarith)).1
  --> g : (R 1).Gap i r
  obtain ⟨K, rfl⟩ : ∃ K, K * ε = σ := ⟨_, div_mul_cancel₀ _ ε0.ne'⟩
  --> ⊢ ∃ e1, 0 ≤ e1 ∧ (R 1).Z 2 = 1 + (1 + r) * e1 ∧ ∀ (L : ℕ), ↑L ≤ 8192 → 1 ≤ (R L).Z 1 ∧ 1 + ↑L * e1 - K * ε / 8 ≤ (R L).Z 1
  have K4 : 4 ≤ K := le_of_mul_le_mul_right S.σ_mem.2.1 ε0
  have K1 : 1 ≤ K * (1 - r') ^ 2 := le_of_mul_le_mul_right (by linarith [S.σ_mem.1]) ε0
  obtain ⟨e1, e⟩ : ∃ e1, (R 1).Z 2 = 1 + (1 + r) * e1 := ⟨((R 1).Z 2 - 1) / (1 + r), by field_simp; /-> ⊢ (R 1).Z 2 = 1 + ((R 1).Z 2 - 1) -/ ring⟩
  have h1 := (R 1).var_nn 1; have h2 := S.z12
  --> h1 : 0 ≤ (R 1).Z 2 - (1 + 1) * (R 1).Z 1 + 1 * 1 * (R 1).Z 0;  h2 : (R 1).Z 2 ≤ 1 + ε / 8
  simp only [S.z10, S.z11, e] at h1 h2
  --> h1 : 0 ≤ 1 + (1 + r) * e1 - (1 + 1) * 1 + 1 * 1 * 1;  h2 : 1 + (1 + r) * e1 ≤ 1 + ε / 8
  have c (j) : 1 ≤ (R 1).t j ∨ |(R 1).t j| ≤ r := (eq_or_ne j i).imp (fun e : j = i => e ▸ hi) (g j)
  refine ⟨e1, by nlinarith only [h1, r0], e, fun L hL => S.symm 1 L ▸ ⟨(R 1).one_le_Z S.z10 S.z11 fun j => .inr ?_, ?_⟩⟩
  --> L : ℕ;  hL : ↑L ≤ 8192;  j : (R 1).I  ⊢ -1 ≤ (R 1).t j
  · rcases c j with h | h <;> linarith [neg_abs_le ((R 1).t j)]
  --> L : ℕ;  hL : ↑L ≤ 8192  ⊢ 1 + ↑L * e1 - K * ε / 8 ≤ (R 1).Z L
  have key (t : ℝ) (h : 1 ≤ t ∨ |t| ≤ r) : 1 + L * (t - 1) + (L / (1 + r) - K) * (t - 1) ^ 2 ≤ t ^ L := by
    rcases h with h | h
    --> h : 1 ≤ t
    · grw [div_le_self (by simp) (by linarith)]
      --> ⊢ 1 + ↑L * (t - 1) + (↑L - K) * (t - 1) ^ 2 ≤ t ^ L
      obtain _ | L := L
      --> hL : ↑0 ≤ 8192  ⊢ 1 + ↑0 * (t - 1) + (↑0 - K) * (t - 1) ^ 2 ≤ t ^ 0
      · simp; /-> ⊢ 0 ≤ K * (t - 1) ^ 2 -/ positivity
      --> hL : ↑(L + 1) ≤ 8192  ⊢ 1 + ↑(L + 1) * (t - 1) + (↑(L + 1) - K) * (t - 1) ^ 2 ≤ t ^ (L + 1)
      · grw [pow_succ t, ← one_add_mul_sub_le_pow (a := t) (by linarith)]; push_cast; /-> ⊢ 1 + (↑L + 1) * (t - 1) + (↑L + 1 - K) * (t - 1) ^ 2 ≤ (1 + ↑L * (t - 1)) * t -/ nlinarith only [sq_nonneg (t - 1), K4]
    --> h : |t| ≤ r
    have h1 := abs_le.1 h
    --> h1 : -r ≤ t ∧ t ≤ r
    have h2 : (t - 1) ^ 2 / (1 + r) ≤ 1 - t := by rw [div_le_iff₀ (by linarith)]; /-> ⊢ (t - 1) ^ 2 ≤ (1 - t) * (1 + r) -/ nlinarith only [h1.1, h1.2.trans r1]
    suffices 1 - K * (1 - t) ^ 2 ≤ t ^ L by linear_combination this + (L : ℝ) * h2
    rcases le_total 0 t with h0 | h0
    --> h0 : 0 ≤ t
    · grw [← pow_le_pow_left₀ (a := 1 - r') (b := 1 - t) (by linarith) (by linarith), ← K1]; /-> ⊢ 1 - 1 ≤ t ^ L -/ simp [h0]
    --> h0 : t ≤ 0
    · grw [← neg_abs_le (t ^ L), abs_pow, pow_le_one₀ (abs_nonneg t) (by linarith), ← K4]; /-> ⊢ 1 - 4 * (1 - t) ^ 2 ≤ -1 -/ nlinarith only [h0]
  have : (R 1).Z 0 + L * ((R 1).Z 1 - (R 1).Z 0) + (L / (1 + r) - K) * ((R 1).Z 2 - 2 * (R 1).Z 1 + (R 1).Z 0) ≤ (R 1).Z L := by
    simp only [Spectrum.Z, mul_sum, ← sum_sub_distrib, ← sum_add_distrib]
    --> ⊢ ∑ x, ((R 1).c x * (R 1).t x ^ 0 + ↑L * ((R 1).c x * (R 1).t x ^ 1 - (R 1).c x * (R 1).t x ^ 0) + (↑L / (1 + r) - K) * ((R 1).c x * (R 1).t x ^ 2 - 2 * ((R 1).c x * (R 1).t x ^ 1) + (R 1).c x * (R 1).t x ^ 0)) ≤ ∑ i, (R 1).c i * (R 1).t i ^ L
    exact sum_le_sum fun j _ => le_of_eq_of_le (by ring) (mul_le_mul_of_nonneg_left (key _ (c j)) ((R 1).nn j))
  rw [S.z10, S.z11, e] at this
  --> this : 1 + ↑L * (1 - 1) + (↑L / (1 + r) - K) * (1 + (1 + r) * e1 - 2 * 1 + 1) ≤ (R 1).Z L
  linear_combination this + K * h2 - e1 * div_mul_cancel₀ (L : ℝ) (b := 1 + r) (by linarith)

lemma Z_pos (hL : (L : ℝ) ≤ 8192) : 1 ≤ (R L).Z 1 ∧ 0 < (R L).Z 0 :=
  have ⟨_, _, _, h⟩ := S.Z1_ge
  ⟨(h L hL).1, by linarith [h L hL, (R L).var_nn 1, S.Z2_le hL, S.ε_mem]⟩

lemma overlap (hL : (L : ℝ) ≤ 8192) {i} (g : (R L).Gap i r') : 1 - (L + 1) * σ ≤ (R L).c i ∧ (R L).c i ≤ 1 + (L + 1) * ε := by
  obtain ⟨r0, rr, r2⟩ := S.r_mem
  --> r0 : 0 ≤ r;  rr : r ≤ r';  r2 : r' ≤ 0.7
  obtain ⟨le, ge⟩ := g.overlap r2
  --> le : (R L).c i ≤ (R L).Z 0
  --> ge : (1 - r') ^ 2 * ((R L).Z 0 - (R L).c i) ≤ (R L).Z 2 - (1 + 1) * (R L).Z 1 + 1 * 1 * (R L).Z 0
  obtain ⟨nn, -, sum⟩ := S.e_mem
  --> nn : 0 ≤ e0;  sum : e0 + e2 ≤ ε
  have ε0 := S.ε_mem.1
  --> ε0 : 0 < ε
  have k0 : 0 < (1 - r') ^ 2 := pow_pos (by linarith) _
  have k1 : 0 ≤ 1 - (1 - r') ^ 2 := by nlinarith only [r0.trans rr, r2]
  refine ⟨le_of_mul_le_mul_left ?_ k0, le.trans (S.Z0_le' hL)⟩
  --> ⊢ (1 - r') ^ 2 * (1 - (↑L + 1) * σ) ≤ (1 - r') ^ 2 * (R L).c i
  linarith [S.Z_pos hL, S.Z2_le hL, mul_le_mul_of_nonneg_left (S.Z0_le hL) k1, mul_le_mul_of_nonneg_left S.σ_mem.1 L.cast_add_one_pos.le,
    mul_le_mul_of_nonneg_left sum L.cast_nonneg, show 0 ≤ (1 - r') ^ 2 * (L * e0 + 0.1 * ε) by positivity]

lemma near (L : ℕ) (le : L ≤ W + W) : ∃ i, (R L).Gap i r' ∧ 1 - (L + 1) * ε ≤ (R L).t i ∧ (∀ k : ℕ, (k : ℝ) ≤ 8192 → (R L).t i ^ k ∈ Set.Icc 0.9 1.1) ∧
    (∀ k ≥ W, |(R k).Z L - (R L).c i * (R L).t i ^ k| ≤ 2 * r' ^ W) ∧ |(R L).Y W - (R L).t i ^ W| ≤ r' ^ W := by
  have r0 := S.r_mem.1.trans S.r_mem.2.1
  --> r0 : 0 ≤ r'
  have r1 := S.r_mem.2.2
  --> r1 : r' ≤ 0.7
  obtain ⟨ε0, ε1⟩ := S.ε_mem
  --> ε0 : 0 < ε;  ε1 : ε ≤ 1e-18
  obtain ⟨en, n0, n1⟩ := S.n_mem
  --> en : Even n;  n0 : 80 ≤ n;  n1 : n ≤ W
  have hL := S.narrow le
  --> hL : ↑L ≤ 8192
  have small := (S.Z2_le hL).2.2
  --> small : (↑L + 1) * ε ≤ 8193 * ε
  have h2 := S.Z0_le' hL
  --> h2 : (R L).Z 0 ≤ 1 + (↑L + 1) * ε
  obtain ⟨i, hi⟩ := (R L).exists_ge (a := 1 - (L + 1) * ε) (S.Z_pos hL).2 (by
    --> ⊢ (1 - (↑L + 1) * ε) * (R L).Z 0 ≤ (R L).Z 1
    grw [h2] <;> linarith [S.Z_pos hL, sq_nonneg ((L + 1) * ε)])
  --> i : (R L).I;  hi : 1 - (↑L + 1) * ε ≤ (R L).t i
  obtain ⟨g, hY, this⟩ := S.gap le le_rfl r0 S.v_le.2 hi
  --> g : (R L).Gap i r';  hY : (R L).Y n - (R L).t i ^ n ≤ r' ^ n;  this : (R L).Y n ≤ 1 + r' ^ n
  have up : (R L).t i ≤ 1 + 1e-6 := by
    by_contra! e
    --> e : 1 + 1e-6 < (R L).t i  ⊢ False
    grw [← (R L).le_Y en i, ← le_self_pow₀ (by linarith) (by omega), r1, pow_le_pow_of_le_one (by norm_num) (by norm_num) n0] at this
    --> this : (R L).t i ≤ 1 + 0.7 ^ 80
    linarith
  refine ⟨i, g, hi, fun k hk => ⟨?_, ?_⟩, fun k hk => ?_, ?_⟩
  --> k : ℕ;  hk : ↑k ≤ 8192  ⊢ 0.9 ≤ (R L).t i ^ k
  · grw [← one_add_mul_sub_le_pow (by linarith), ← hi, small]; /-> ⊢ 0.9 ≤ 1 + ↑k * (1 - 8193 * ε - 1) -/ nlinarith only [hk, ε0, ε1]
  --> k : ℕ;  hk : ↑k ≤ 8192  ⊢ (R L).t i ^ k ≤ 1.1
  · grw [pow_le_pow_left₀ (by linarith) up, pow_le_quad (by norm_num) (by linarith), hk]; /-> ⊢ 1 + 8192 * (1 + 1e-6 - 1) + (8192 * (1 + 1e-6 - 1)) ^ 2 ≤ 1.1 -/ norm_num
  --> k : ℕ;  hk : k ≥ W  ⊢ |(R k).Z L - (R L).c i * (R L).t i ^ k| ≤ 2 * r' ^ W
  · grw [S.symm, g.Z_near r0, pow_le_pow_of_le_one r0 (by linarith) hk, show (R L).Z 0 ≤ 2 by linarith]
    --> ⊢ 0 ≤ (R L).Z 0
    exact (S.Z_pos hL).2.le
  --> ⊢ |(R L).Y W - (R L).t i ^ W| ≤ r' ^ W
  · have := g.Y_le en (W - n)
    --> this : (R L).Y (W - n + n) - (R L).t i ^ (W - n + n) ≤ r' ^ (W - n) * ((R L).Y n - (R L).t i ^ n)
    grw [hY, ← pow_add, Nat.sub_add_cancel n1] at this
    --> this : (R L).Y W - (R L).t i ^ W ≤ r' ^ W
    rwa [abs_of_nonneg (sub_nonneg.2 ((R L).le_Y S.W_mem.1 i))]

lemma top_near {E : ℝ} (E0 : 0 ≤ E) (E1 : E ≤ 9 * ε) (hE : e2 - ((R 1).Z 2 - 1) + r * e0 ≤ (1 - r) * E) (hL : (L : ℝ) ≤ 8192)
    {i} (g : (R L).Gap i r) : (R L).t i ≤ 1 + L * E + σ := by
  obtain ⟨-, σ0, σ1⟩ := S.σ_mem
  --> σ0 : 4 * ε ≤ σ;  σ1 : σ ≤ 12 * ε
  obtain ⟨r0, rr, r2⟩ := S.r_mem
  --> r0 : 0 ≤ r;  rr : r ≤ r';  r2 : r' ≤ 0.7
  have r1 := rr.trans r2
  --> r1 : r ≤ 0.7
  obtain ⟨ε0, ε1⟩ := S.ε_mem
  --> ε0 : 0 < ε;  ε1 : ε ≤ 1e-18
  obtain ⟨e1, p1, e, h⟩ := S.Z1_ge
  --> e1 : ℝ;  p1 : 0 ≤ e1;  e : (R 1).Z 2 = 1 + (1 + r) * e1
  --> h : ∀ (L : ℕ), ↑L ≤ 8192 → 1 ≤ (R L).Z 1 ∧ 1 + ↑L * e1 - σ / 8 ≤ (R L).Z 1
  replace h := h L hL
  --> h : 1 ≤ (R L).Z 1 ∧ 1 + ↑L * e1 - σ / 8 ≤ (R L).Z 1
  have h0 := S.Z0_le hL; have h0' := S.Z0_le' hL
  --> h0 : (R L).Z 0 ≤ 1 + ↑L * e0 + 0.1 * ε;  h0' : (R L).Z 0 ≤ 1 + (↑L + 1) * ε
  obtain ⟨h2, -, small⟩ := S.Z2_le hL
  --> h2 : (R L).Z 2 ≤ 1 + ↑L * e2 + 0.23 * ε;  small : (↑L + 1) * ε ≤ 8193 * ε
  grw [small] at h0'
  --> h0' : (R L).Z 0 ≤ 1 + 8193 * ε
  have : 0 ≤ σ := by linarith
  refine (g.top_le (S.Z_pos hL).2 (by nlinarith only [r1, h0', h.1, ε1, (S.Z_pos hL).2]) ?_).2
  --> ⊢ (R L).Z 2 - r * (R L).Z 1 ≤ (1 + ↑L * E + σ) * ((R L).Z 1 - r * (R L).Z 0)
  have h3 : 1 - r - 9000 * ε ≤ (R L).Z 1 - r * (R L).Z 0 := by grw [h0', ← h.1]; /-> ⊢ 1 - r - 9000 * ε ≤ 1 - r * (1 + 8193 * ε) -/ nlinarith only [r1, ε0]
  have h4 : L * E ≤ 1e-13 := by grw [E1, hL]; /-> ⊢ 8192 * (9 * ε) ≤ 1e-13 -/ linarith
  grw [add_assoc 1, one_add_mul, ← mul_le_mul_of_nonneg_left h3 (by positivity)]
  --> ⊢ (R L).Z 2 - r * (R L).Z 1 ≤ (R L).Z 1 - r * (R L).Z 0 + (↑L * E + σ) * (1 - r - 9000 * ε)
  rw [e] at hE
  --> hE : e2 - (1 + (1 + r) * e1 - 1) + r * e0 ≤ (1 - r) * E
  linear_combination (norm := nlinarith only [σ0, σ1, ε0, ε1]) h2 + (1 + r) * h.2 + r * h0 + (L : ℝ) * hE + 9000 * ε * h4 + (9 / 8 * σ + ε / 10) * r1

theorem wide {E q : ℝ} (E0 : 0 ≤ E) (E1 : E ≤ 9 * ε) (hE : e2 - ((R 1).Z 2 - 1) + r * e0 ≤ (1 - r) * E) {P : Spectrum}
    (e : ∀ L, P.Z L = (R L).Y W) (hP : P.Pinned q ε) (hq : 1000 * r' ^ W ≤ q * (ε * ε)) (q1 : q ≤ 1) (m) : P.t m ≤ 1 + W * E + 4 * σ := by
  obtain ⟨ε0, ε1⟩ := S.ε_mem
  --> ε0 : 0 < ε;  ε1 : ε ≤ 1e-18
  obtain ⟨-, σ0, σ1⟩ := S.σ_mem
  --> σ0 : 4 * ε ≤ σ;  σ1 : σ ≤ 12 * ε
  have large := S.n_mem.2.1.trans S.n_mem.2.2
  --> large : 80 ≤ W
  have w0 : (80 : ℝ) ≤ W := mod_cast large
  have w := S.W_mem.2
  --> w : ↑W ≤ 4096
  have w1 := S.narrow le_add_self
  --> w1 : ↑W ≤ 8192
  have WE : 0 ≤ W * E ∧ W * E ≤ 4096 * (9 * ε) := ⟨by positivity, by gcongr⟩
  have Wσ : 80 * σ ≤ W * σ ∧ W * (4 * ε) ≤ W * σ ∧ W * σ ≤ 4096 * σ := by refine ⟨?_, ?_, ?_⟩ <;> gcongr <;> linarith
  obtain ⟨i, gi, ta, pa, za, -⟩ := S.near W le_add_self
  --> i : (R W).I;  gi : (R W).Gap i r';  ta : 1 - (↑W + 1) * ε ≤ (R W).t i
  --> pa : ∀ (k : ℕ), ↑k ≤ 8192 → (R W).t i ^ k ∈ Set.Icc 0.9 1.1
  --> za : ∀ k ≥ W, |(R k).Z W - (R W).c i * (R W).t i ^ k| ≤ 2 * r' ^ W
  obtain ⟨j, gj, -, pb, zb, -⟩ := S.near _ le_rfl
  --> j : (R (W + W)).I;  gj : (R (W + W)).Gap j r'
  --> pb : ∀ (k : ℕ), ↑k ≤ 8192 → (R (W + W)).t j ^ k ∈ Set.Icc 0.9 1.1
  --> zb : ∀ k ≥ W, |(R k).Z (W + W) - (R (W + W)).c j * (R (W + W)).t j ^ k| ≤ 2 * r' ^ W
  have a1 := S.top_near E0 E1 hE w1 (S.gap le_rfl le_add_self S.r_mem.1 S.v_le.1 ta).1
  --> a1 : (R W).t i ≤ 1 + ↑W * E + σ
  obtain ⟨c0, c1⟩ := S.overlap w1 gi
  --> c0 : 1 - (↑W + 1) * σ ≤ (R W).c i;  c1 : (R W).c i ≤ 1 + (↑W + 1) * ε
  have d0 := (S.overlap (S.narrow le_rfl) gj).1
  --> d0 : 1 - (↑(W + W) + 1) * σ ≤ (R (W + W)).c j
  push_cast at d0
  --> d0 : 1 - (↑W + ↑W + 1) * σ ≤ (R (W + W)).c j
  generalize (R W).t i = a, (R W).c i = c, (R (W + W)).t j = b, (R (W + W)).c j = d at *
  --> a c b d : ℝ;  ta : 1 - (↑W + 1) * ε ≤ a;  pa : ∀ (k : ℕ), ↑k ≤ 8192 → a ^ k ∈ Set.Icc 0.9 1.1
  --> za : ∀ k ≥ W, |(R k).Z W - c * a ^ k| ≤ 2 * r' ^ W
  --> pb : ∀ (k : ℕ), ↑k ≤ 8192 → b ^ k ∈ Set.Icc 0.9 1.1
  --> zb : ∀ k ≥ W, |(R k).Z (W + W) - d * b ^ k| ≤ 2 * r' ^ W;  a1 : a ≤ 1 + ↑W * E + σ
  --> c0 : 1 - (↑W + 1) * σ ≤ c;  c1 : c ≤ 1 + (↑W + 1) * ε;  d0 : 1 - (↑W + ↑W + 1) * σ ≤ d
  have a2 := pa 1 (by norm_num); have b2 := pb 1 (by norm_num)
  --> a2 : a ^ 1 ∈ Set.Icc 0.9 1.1;  b2 : b ^ 1 ∈ Set.Icc 0.9 1.1
  rw [pow_one, Set.mem_Icc] at a2 b2
  --> a2 : 0.9 ≤ a ∧ a ≤ 1.1;  b2 : 0.9 ≤ b ∧ b ≤ 1.1
  obtain ⟨θ, rfl⟩ : ∃ θ, θ * a = b := ⟨_, div_mul_cancel₀ _ (by linarith)⟩
  have θ0 : 0 ≤ θ ∧ θ ≤ 2 := by constructor <;> nlinarith only [a2.1, b2.1, b2.2]
  have τ0 := pow_nonneg (S.r_mem.1.trans S.r_mem.2.1) W
  --> τ0 : 0 ≤ r' ^ W
  have τ1 : 1000 * r' ^ W ≤ ε := by grw [hq, q1]; /-> ⊢ 1 * (ε * ε) ≤ ε -/ nlinarith only [ε0, ε1]
  have near := S.near
  --> near : ∀ L ≤ W + W, ∃ i, (R L).Gap i r' ∧ 1 - (↑L + 1) * ε ≤ (R L).t i ∧ (∀ (k : ℕ), ↑k ≤ 8192 → (R L).t i ^ k ∈ Set.Icc 0.9 1.1) ∧ (∀ k ≥ W, |(R k).Z L - (R L).c i * (R L).t i ^ k| ≤ 2 * r' ^ W) ∧ |(R L).Y W - (R L).t i ^ W| ≤ r' ^ W
  generalize r' ^ W = τ at *
  --> τ : ℝ;  hq : 1000 * τ ≤ q * (ε * ε);  za : ∀ k ≥ W, |(R k).Z W - c * a ^ k| ≤ 2 * τ
  --> zb : ∀ k ≥ W, |(R k).Z (W + W) - d * (θ * a) ^ k| ≤ 2 * τ;  τ0 : 0 ≤ τ;  τ1 : 1000 * τ ≤ ε
  --> near : ∀ L ≤ W + W, ∃ i, (R L).Gap i r' ∧ 1 - (↑L + 1) * ε ≤ (R L).t i ∧ … ∧ (∀ k ≥ W, … ≤ 2 * τ) ∧ |(R L).Y W - (R L).t i ^ W| ≤ τ
  have cp : 0.9 ≤ c := by linarith
  have geo (L : ℕ) (l0 : W ≤ L) (l1 : (L : ℝ) ≤ 8192) (A k : ℝ) (hA : A ∈ Set.Icc 0.9 1.1) (h1 : |(R W).Z L - k * A| ≤ 2 * τ)
      (h2 : |(R (W + W)).Z L - k * (A * A)| ≤ 2 * τ) : |A - d / c * θ ^ L| ≤ 20 * τ := by
    have h3 := za L l0; have h4 := zb L l0
    --> h3 : |(R L).Z W - c * a ^ L| ≤ 2 * τ;  h4 : |(R L).Z (W + W) - d * (θ * a) ^ L| ≤ 2 * τ
    rw [S.symm] at h3 h4
    --> h3 : |(R W).Z L - c * a ^ L| ≤ 2 * τ;  h4 : |(R (W + W)).Z L - d * (θ * a) ^ L| ≤ 2 * τ
    have : c * a ^ L * (A - d / c * θ ^ L) = A * (((R W).Z L - k * A) - ((R W).Z L - c * a ^ L)) -
        (((R (W + W)).Z L - k * (A * A)) - ((R (W + W)).Z L - d * (θ * a) ^ L)) := by field_simp; /-> ⊢ a ^ L * (c * A - d * θ ^ L) = A * ((R W).Z L - A * k - ((R W).Z L - c * a ^ L)) - ((R (W + W)).Z L - A ^ 2 * k - ((R (W + W)).Z L - d * (θ * a) ^ L)) -/ ring
    have := (congrArg abs this).le.trans (abs_sub _ _)
    --> this : |c * a ^ L * (A - d / c * θ ^ L)| ≤ |…| + |(R (W + W)).Z L - k * (A * A) - ((R (W + W)).Z L - d * (θ * a) ^ L)|
    grw [abs_mul, abs_mul A, abs_sub (_ - _), abs_sub (_ - _), h1, h2, h3, h4, ← le_abs_self (c * _), ← (pa L l1).1,
      abs_of_nonneg (a := A) (by linarith [hA.1]), mul_le_mul_of_nonneg_right hA.2 (by positivity)] at this
    --> this : c * 0.9 * |A - d / c * θ ^ L| ≤ 1.1 * (2 * τ + 2 * τ) + (2 * τ + 2 * τ)
    nlinarith only [this, cp, τ0]
  have Y (k : ℕ) (hk : k ≤ 2) : |P.Z (W + k) - d / c * θ ^ (W + k)| ≤ 21 * τ := by
    obtain ⟨i, -, -, p, z, y⟩ := near (W + k) (by omega)
    --> gi : (R W).Gap i✝ r';  i : (R (W + k)).I
    --> p : ∀ (k_1 : ℕ), ↑k_1 ≤ 8192 → (R (W + k)).t i ^ k_1 ∈ Set.Icc 0.9 1.1
    --> z : ∀ k_1 ≥ W, |(R k_1).Z (W + k) - (R (W + k)).c i * (R (W + k)).t i ^ k_1| ≤ 2 * τ
    --> y : |(R (W + k)).Y W - (R (W + k)).t i ^ W| ≤ τ
    grw [abs_sub_le, geo _ (by omega) (S.narrow (by omega)) _ _ (p W w1) (z W le_rfl) (by rw [← pow_add]; exact z _ (by omega)), e, y]
    --> ⊢ τ + 20 * τ ≤ 21 * τ
    linarith
  refine (hP.top_le (θ := θ) (Θ := 1 + W * E + 3.5 * σ) ε0 ?_ ?_ (by linarith) (by linarith) W (mod_cast w) ?_ m).trans (by linarith)
  --> ⊢ P.Z 0 ≤ 2
  · obtain ⟨i, -, -, p, -, y⟩ := near 0 (by simp)
    --> gi : (R W).Gap i✝ r';  i : (R 0).I;  p : ∀ (k : ℕ), ↑k ≤ 8192 → (R 0).t i ^ k ∈ Set.Icc 0.9 1.1
    --> y : |(R 0).Y W - (R 0).t i ^ W| ≤ τ
    linarith [e 0, abs_le.1 y, (p W w1).2]
  --> ⊢ θ ≤ 1 + ↑W * E + 3.5 * σ
  · have h1 := (abs_le.1 (geo W le_rfl w1 _ _ (pa W w1) (za W le_rfl) (by rw [← pow_add]; exact za _ (by omega)))).1
    --> h1 : -(20 * τ) ≤ a ^ W - d / c * θ ^ W
    have p := (pa W w1).1
    --> p : 0.9 ≤ a ^ W
    have h2 : 1 - 2.3 * (W * σ) ≤ d / c := by
      grw [le_div_iff₀ (by linarith), c1] <;> linarith [mul_nonneg (show 0 ≤ W * σ by linarith) (show 0 ≤ (W + 1) * ε by positivity)]
    have : 0 ≤ σ := by linarith
    suffices θ ≤ (1 + 2.4 * σ) * a by grw [this, a1]; /-> this : θ ≤ (1 + 2.4 * σ) * a  ⊢ (1 + 2.4 * σ) * (1 + ↑W * E + σ) ≤ 1 + ↑W * E + 3.5 * σ -/ nlinarith only [WE.2, ε1, σ1, ‹0 ≤ σ›]
    refine le_of_pow_le_pow_left₀ (n := W) (by omega) (mul_nonneg (by linarith) (by linarith)) ?_
    --> ⊢ θ ^ W ≤ ((1 + 2.4 * σ) * a) ^ W
    have := θ0.1
    --> this : 0 ≤ θ
    grw [← h2] at h1
    --> h1 : -(20 * τ) ≤ a ^ W - (1 - 2.3 * (↑W * σ)) * θ ^ W
    grw [mul_pow, ← one_add_mul_le_pow (by linarith)]
    --> ⊢ θ ^ W ≤ (1 + ↑W * (2.4 * σ)) * a ^ W
    refine le_of_mul_le_mul_left ?_ (show 0 < 1 - 2.3 * (W * σ) by linarith)
    --> ⊢ (1 - 2.3 * (↑W * σ)) * θ ^ W ≤ (1 - 2.3 * (↑W * σ)) * ((1 + ↑W * (2.4 * σ)) * a ^ W)
    grw [← mul_assoc _ _ (a ^ W), ← show 1 + ε ≤ (1 - 2.3 * (W * σ)) * (1 + W * (2.4 * σ)) by
      linarith [mul_nonneg (a := W * σ) (b := 1e-9 - W * σ) (by linarith) (by linarith)]]
    --> ⊢ (1 - 2.3 * (↑W * σ)) * θ ^ W ≤ (1 + ε) * a ^ W
    nlinarith only [h1, p, τ1, ε0]
  --> ⊢ P.Z (W + 2) - (θ + θ) * P.Z (W + 1) + θ * θ * P.Z W ≤ q / 2 * (ε * ε)
  · have y0 := (abs_le.1 (Y 0 (by simp))).2
    --> y0 : P.Z (W + 0) - d / c * θ ^ (W + 0) ≤ 21 * τ
    have y1 := (abs_le.1 (Y 1 (by simp))).1
    --> y1 : -(21 * τ) ≤ P.Z (W + 1) - d / c * θ ^ (W + 1)
    have y2 := (abs_le.1 (Y 2 (by simp))).2
    --> y2 : P.Z (W + 2) - d / c * θ ^ (W + 2) ≤ 21 * τ
    have := θ0.1
    --> this : 0 ≤ θ
    have h : (1 + θ) ^ 2 ≤ 9 := by nlinarith only [θ0.1, θ0.2]
    linear_combination θ ^ 2 * y0 + 2 * θ * y1 + y2 + 21 * τ * h + hq / 2 + 311 * τ0

-- Left out here: 77 repetitive declarations (TT, TT_symm, mps, …, wide_gap).
end Strips
end
end Ising
namespace Check
open Real Finset Function MeasureTheory Filter Topology Matrix Ising
noncomputable section
variable {ι κ κ' : Type} [Fintype ι] [Fintype κ] [Fintype κ'] {φ : ℕ → ℝ → ℝ} {c m t ε total margin : ℝ}

/-- `φ n` is the derivative of order `n`. -/
structure Sigmoid (φ : ℕ → ℝ → ℝ) : Prop where
  deriv : ∀ n z, HasDerivAt (φ n) (φ (n + 1) z) z
  bounded : ∀ n, ∃ c, ∀ z, ‖φ n z‖ ≤ c
  inflects : ∀ z ≠ 0, z * φ 2 z < 0

def ramp (a b : ℝ) : ℕ → ℝ → ℝ → ℝ
  | 0, r, z => sigmoid (a * z + b) ^ r
  | n + 1, r, z => a * r * (ramp a b n r z - ramp a b n (r + 1) z)

lemma sigmoid_ramp {a r : ℝ} (a0 : 0 < a) (r0 : 0 < r) : Sigmoid (ramp a (log r) · r) where
  deriv n z := by
    --> ⊢ HasDerivAt (ramp a (log r) n r) (ramp a (log r) (n + 1) r z) z
    generalize log r = b
    --> b : ℝ  ⊢ HasDerivAt (ramp a b n r) (ramp a b (n + 1) r z) z
    induction n generalizing r with
    | zero =>
      --> ⊢ HasDerivAt (ramp a b 0 r) (ramp a b (0 + 1) r z) z
      have ne := (sigmoid_pos (a * z + b)).ne'
      --> ne : (a * z + b).sigmoid ≠ 0
      refine (((hasDerivAt_sigmoid _).comp z ((hasDerivAt_const_mul a).add_const b)).rpow_const (.inl ne)).congr_deriv ?_
      --> ⊢ (a * z + b).sigmoid * (1 - (a * z + b).sigmoid) * a * r * (sigmoid ∘ fun x => a * x + b) z ^ (r - 1) = ramp a b (0 + 1) r z
      simp only [ramp, Function.comp, rpow_sub_one ne, rpow_add_one ne]
      --> ⊢ … * ((a * z + b).sigmoid ^ r / (a * z + b).sigmoid) = a * r * ((a * z + b).sigmoid ^ r - (a * z + b).sigmoid ^ r * (a * z + b).sigmoid)
      field_simp
    --> ih : ∀ {r : ℝ}, 0 < r → HasDerivAt (ramp a b n r) (ramp a b (n + 1) r z) z
    --> ⊢ HasDerivAt (ramp a b (n + 1) r) (ramp a b (n + 1 + 1) r z) z
    | succ n ih => exact ((ih r0).sub (ih (add_pos r0 one_pos))).const_mul _
  bounded n := by
    --> ⊢ ∃ c, ∀ (z : ℝ), ‖ramp a (log r) n r z‖ ≤ c
    generalize log r = b
    --> b : ℝ  ⊢ ∃ c, ∀ (z : ℝ), ‖ramp a b n r z‖ ≤ c
    induction n generalizing r with
    --> ⊢ ∃ c, ∀ (z : ℝ), ‖ramp a b 0 r z‖ ≤ c
    | zero => exact ⟨1, fun z => (norm_of_nonneg (rpow_nonneg (sigmoid_nonneg _) r)).trans_le (rpow_le_one (sigmoid_nonneg _) (sigmoid_le_one _) r0.le)⟩
    | succ n ih =>
      --> ih : ∀ {r : ℝ}, 0 < r → ∃ c, ∀ (z : ℝ), ‖ramp a b n r z‖ ≤ c
      --> ⊢ ∃ c, ∀ (z : ℝ), ‖ramp a b (n + 1) r z‖ ≤ c
      have ⟨⟨_, first⟩, _, second⟩ := And.intro (ih r0) (ih (add_pos r0 one_pos))
      --> first : ∀ (z : ℝ), ‖ramp a b n r z‖ ≤ w✝¹;  second : ∀ (z : ℝ), ‖ramp a b n (r + 1) z‖ ≤ w✝
      exact ⟨_, fun z => norm_mul_le_of_le le_rfl (norm_sub_le_of_le (first z) (second z))⟩
  inflects z ne := by
    --> ⊢ z * ramp a (log r) 2 r z < 0
    have pos := sigmoid_pos (a * z + log r)
    --> pos : 0 < (a * z + log r).sigmoid
    have sign : z * (sigmoid (log r) - sigmoid (a * z + log r)) < 0 := by simpa [mul_neg_iff, sigmoid_lt_iff, a0, a0.not_gt] using ne.symm
    refine lt_of_eq_of_lt ?_ (mul_neg_of_pos_of_neg (mul_pos (by positivity : 0 < a ^ 2 * r * (r + 1) * sigmoid (a * z + log r) ^ r) (sub_pos.2 (sigmoid_lt_one (a * z + log r)))) sign)
    --> ⊢ z * ramp a (log r) 2 r z = a ^ 2 * r * (r + 1) * (a * z + log r).sigmoid ^ r * (1 - (a * z + log r).sigmoid) * (z * ((log r).sigmoid - (a * z + log r).sigmoid))
    simp only [ramp, rpow_add_one pos.ne', sigmoid_def (log r), Real.exp_neg, exp_log r0]
    --> ⊢ z * (a * r * (a * r * ((a * z + log r).sigmoid ^ r - (a * z + log r).sigmoid ^ r * (a * z + log r).sigmoid) - a * (r + 1) * ((a * z + log r).sigmoid ^ r * (a * z + log r).sigmoid - (a * z + log r).sigmoid ^ r * (a * z + log r).sigmoid * (a * z + log r).sigmoid))) = … * (z * ((1 + r⁻¹)⁻¹ - (a * z + log r).sigmoid))
    field_simp

lemma exists_sigmoid (ε0 : 0 < ε) (pos : 0 < margin) : ∃ φ, Sigmoid φ ∧ ∀ z, 1 - ε - ind (z < 0) ≤ φ 0 z ∧ ind (z ≤ -margin) ≤ 1 + ε - φ 0 z := by
  obtain ⟨r, r0, eq⟩ : ∃ r > 0, 2 * r = ε ^ 2 := ⟨ε ^ 2 / 2, by positivity, by ring⟩
  have limit := (tendsto_sigmoid_atBot.comp ((tendsto_id.atTop_mul_const_of_neg (neg_neg_of_pos pos)).atBot_add (tendsto_const_nhds (x := log r)))).rpow_const (.inr r0.le)
  --> limit : Tendsto (fun a => (sigmoid ∘ fun x => id x * -margin + log r) a ^ r) atTop (𝓝 (0 ^ r))
  obtain ⟨a, a0, left⟩ := ((eventually_gt_atTop 0).and (limit.eventually_le_const ((zero_rpow r0.ne').trans_lt ε0))).exists
  --> a : ℝ;  a0 : 0 < a;  left : (sigmoid ∘ fun x => id x * -margin + log r) a ^ r ≤ ε
  have mono {y z} (le : y ≤ z) : ramp a (log r) 0 r y ≤ ramp a (log r) 0 r z := rpow_le_rpow (sigmoid_nonneg _) (by gcongr) r0.le
  have right : 1 - ε ≤ ramp a (log r) 0 r 0 := by
    have : 1 + r⁻¹ ≤ exp (ε / r) := le_trans (by field_simp; nlinarith) (quadratic_le_exp_of_nonneg (by positivity))
    grw [ramp, mul_zero, zero_add, sigmoid_def, Real.exp_neg, exp_log r0, this, ← Real.exp_neg, ← exp_mul, neg_mul, div_mul_cancel₀ _ r0.ne', one_sub_le_exp_neg]
  refine ⟨_, sigmoid_ramp a0 r0, fun z => ?_⟩
  --> z : ℝ
  --> ⊢ 1 - ε - ind (z < 0) ≤ ramp a (log r) 0 r z ∧ ind (z ≤ -margin) ≤ 1 + ε - ramp a (log r) 0 r z
  have : ramp a (log r) 0 r z ∈ Set.Icc 0 1 := ⟨rpow_nonneg (sigmoid_nonneg _) r, rpow_le_one (sigmoid_nonneg _) (sigmoid_le_one _) r0.le⟩
  constructor <;> rw [ind_eq] <;> split_ifs with h
  --> h : z < 0  ⊢ 1 - ε - 1 ≤ ramp a (log r) 0 r z
  exacts [by linarith [this.1], by linarith [mono (not_lt.1 h)], by linarith [(mono h).trans left], by linarith [this.2]]

lemma second_order {g : ℕ → ℝ → ℝ} (deriv : ∀ n z, HasDerivAt (g n) (g (n + 1) z) z) (least : ∀ᶠ z in 𝓝[>] 0, g 0 0 ≤ g 0 z) : 0 ≤ g 1 0 ∧ (g 1 0 = 0 → 0 ≤ g 2 0) := by
  have rises : ∃ᶠ z in 𝓝[>] 0, 0 < z ∧ 0 ≤ g 1 z := (nhdsGT_basis 0).frequently_iff.2 fun b pos => by
    --> b : ℝ;  pos : 0 < b  ⊢ ∃ x ∈ Set.Ioo 0 b, 0 < x ∧ 0 ≤ g 1 x
    obtain ⟨z, le, z0, lt⟩ := (least.and (Ioo_mem_nhdsGT pos)).exists
    --> z : ℝ;  le : g 0 0 ≤ g 0 z;  z0 : 0 < z;  lt : z < b
    obtain ⟨y, hy, eq⟩ := exists_hasDerivAt_eq_slope _ _ z0 (HasDerivAt.continuousOn fun z _ => deriv 0 z) fun z _ => deriv 0 z
    --> y : ℝ;  hy : y ∈ Set.Ioo 0 z;  eq : g (0 + 1) y = (g 0 z - g 0 0) / (z - 0)
    exact ⟨y, ⟨hy.1, hy.2.trans lt⟩, hy.1, eq ▸ div_nonneg (by linarith) (by linarith)⟩
  exact ⟨ge_of_tendsto_of_frequently (deriv 1 0).continuousAt.continuousWithinAt (rises.mono fun _ => And.right),
    fun zero => ge_of_tendsto_of_frequently (deriv 1 0).tendsto_slope_zero_right (rises.mono fun z h => by simp [zero, h])⟩

/-- The index `none` is for the constant term. -/
def square : Option ι → (ι → ℝ) → ℝ
  | none, _ => 2
  | some i, x => x i ^ 2

def form (l : Option ι → ℝ) (x : ι → ℝ) : ℝ := ∑ k, l k * square k x

lemma tame_square : ∀ k : Option ι, Tame (square k)
  | none => .const 2
  | some i => (Tame.entry i).pow 2

lemma tame_form (l : Option ι → ℝ) : Tame (form l) := .sum fun k => .mul (.const _) (tame_square k)

def mixed (φ : ℕ → ℝ → ℝ) (l : Option ι → ℝ) (i k : Option ι) (a b n : ℕ) : ℝ := ∫ x, square i x ^ a * square k x ^ b * φ n (form l x) ∂gauss ι

def feasible (m total : ℝ) : Set (Option ι → ℝ) := {l | ∑ k, l k = m ∧ ∑ k, max (l k) 0 ≤ total ∧ l none ≤ 0}

variable {l : Option ι → ℝ} {i k : Option ι}

lemma feasible_le (h : l ∈ feasible m total) (k) : l k ∈ Set.Icc (m - total) total := by
  have := le_sum (fun k => max (l k) 0 - l k) (by simp) k
  --> this : max (l k) 0 - l k ≤ ∑ j, (max (l j) 0 - l j)
  rw [sum_sub_distrib, h.1] at this
  --> this : max (l k) 0 - l k ≤ ∑ x, max (l x) 0 - m
  constructor <;> linarith [le_sum (fun k => max (l k) 0) (by simp) k, h.2.1, le_max_left (l k) 0, le_max_right (l k) 0]

lemma Sigmoid.continuous (h : Sigmoid φ) (n) : Continuous (φ n) := continuous_iff_continuousAt.2 fun z => (h.deriv n z).continuousAt

lemma Sigmoid.tame (h : Sigmoid φ) (n) (l : Option ι → ℝ) : Tame fun x => φ n (form l x) :=
  (h.bounded n).elim fun _ le => .of_bounded ((h.continuous n).comp (tame_form l).1) fun _ => le _

structure Extremal (φ : ℕ → ℝ → ℝ) (m total : ℝ) (l : Option ι → ℝ) : Prop extends Sigmoid φ where
  mem : l ∈ feasible m total
  least : ∀ l' ∈ feasible m total, ∫ x, φ 0 (form l x) ∂gauss ι ≤ ∫ x, φ 0 (form l' x) ∂gauss ι

lemma Sigmoid.exists_extremal (h : Sigmoid φ) (mem : l ∈ feasible m total) : ∃ l : Option ι → ℝ, Extremal φ m total l := by
  have compact : IsCompact (feasible (ι := ι) m total) := (isCompact_pi_infinite fun _ => isCompact_Icc).of_isClosed_subset
    ((isClosed_eq (by fun_prop) continuous_const).and ((isClosed_le (by fun_prop) continuous_const).and (isClosed_le (by fun_prop) continuous_const))) fun _ => feasible_le
  obtain ⟨c, le⟩ := h.bounded 0
  --> c : ℝ;  le : ∀ (z : ℝ), ‖φ 0 z‖ ≤ c
  refine (compact.exists_isMinOn ⟨l, mem⟩ (continuous_of_dominated (μ := gauss ι) (fun l => (h.tame 0 l).1.aestronglyMeasurable) (fun _ => ae_of_all _ fun _ => le _)
    (integrable_const c) (ae_of_all _ fun x => (h.continuous 0).comp ?_)).continuousOn).imp fun l hl => ⟨h, hl.1, hl.2⟩
  --> x : ι → ℝ  ⊢ Continuous fun x_1 => form x_1 x
  unfold form; /-> ⊢ Continuous fun x_1 => ∑ k, x_1 k * square k x -/ fun_prop

lemma form_add (v : Option ι → ℝ) (x) : form (l + t • v) x = form l x + t * form v x := by simp only [form, Pi.add_apply, Pi.smul_apply, smul_eq_mul, add_mul, sum_add_distrib, mul_sum, mul_assoc]

lemma Sigmoid.vary (h : Sigmoid φ) (l v : Option ι → ℝ) (n : ℕ) (t : ℝ) : HasDerivAt (fun t : ℝ => ∫ x, form v x ^ n * φ n (form (l + t • v) x) ∂gauss ι)
    (∫ x, form v x ^ (n + 1) * φ (n + 1) (form (l + t • v) x) ∂gauss ι) t := by
  have ok (n) (t : ℝ) := (((tame_form v).pow n).mul (h.tame n (l + t • v))).integrable
  --> ok : ∀ (n : ℕ) (t : ℝ), Integrable (fun x => form v x ^ n * φ n (form (l + t • v) x)) (gauss ι)
  obtain ⟨c, le⟩ := h.bounded (n + 1)
  --> c : ℝ;  le : ∀ (z : ℝ), ‖φ (n + 1) z‖ ≤ c
  refine (hasDerivAt_integral_of_dominated_loc_of_deriv_le (F' := fun t x => form v x ^ (n + 1) * φ (n + 1) (form (l + t • v) x)) univ_mem (.of_forall fun t => (ok n t).1) (ok n t) (ok _ t).1
    (ae_of_all _ fun x t _ => norm_mul_le_of_le le_rfl (le _)) (((tame_form v).moment (n + 1)).norm.mul_const c) (ae_of_all _ fun x t _ => ?_)).2
  --> x : ι → ℝ;  x✝ : t ∈ Set.univ
  --> ⊢ HasDerivAt (fun x_1 => form v x ^ n * φ n (form (l + x_1 • v) x)) (form v x ^ (n + 1) * φ (n + 1) (form (l + t • v) x)) t
  simp only [form_add]
  --> ⊢ HasDerivAt (fun x_1 => form v x ^ n * φ n (form l x + x_1 * form v x)) (form v x ^ (n + 1) * φ (n + 1) (form l x + t * form v x)) t
  exact (((h.deriv n _).comp t ((hasDerivAt_mul_const _).const_add _)).const_mul _).congr_deriv (by ring)

lemma mixed_comm (a b n) : mixed φ l i k a b n = mixed φ l k i b a n := by simp only [mixed, mul_comm (square i _ ^ a)]

lemma integral_ind {X : Type} [MeasurableSpace X] (μ : Measure X) [IsFiniteMeasure μ] {p : X → Prop} (h : MeasurableSet {x | p x}) :
    Integrable (fun x => ind (p x)) μ ∧ ∫ x, ind (p x) ∂μ = μ.real {x | p x} := ⟨(integrable_const 1).indicator h, integral_indicator_one h⟩

section
variable [DecidableEq ι]

lemma square_update {i : ι} (ne : k ≠ i) (x y) : square k (update x i y) = square k x := by cases k <;> simp_all [square]

lemma form_update (i : ι) (x y) : form l (update x i y) = l i * y ^ 2 + ∑ k ∈ univ.erase (some i), l k * square k x := by
  rw [form, ← add_sum_erase _ _ (mem_univ (some i)), square, update_self]
  --> ⊢ l (some i) * y ^ 2 + ∑ x_1 ∈ univ.erase (some i), l x_1 * square x_1 (update x i y) = …
  exact congrArg _ (sum_congr rfl fun k hk => by rw [square_update (ne_of_mem_erase hk)])

lemma Sigmoid.by_parts (h : Sigmoid φ) (l) {i : ι} (ne : k ≠ i) (a b n) : mixed φ l i k (a + 1) b n = (4 * a + 2) * mixed φ l i k a b n + 4 * l i * mixed φ l i k (a + 1) b (n + 1) := by
  have ok (a n) := (((Tame.entry i).pow a).mul ((tame_square k).pow b)).mul (h.tame n l)
  --> ok : ∀ (a n : ℕ), Tame fun x => x i ^ a * square k x ^ b * φ n (form l x)
  have ⟨first, second⟩ := And.intro ((Tame.const (2 * a + 1)).mul (ok (2 * a) n)) ((Tame.const (2 * l i)).mul (ok (2 * (a + 1)) (n + 1)))
  --> first : Tame fun x => (2 * ↑a + 1) * (x i ^ (2 * a) * square k x ^ b * φ n (form l x))
  --> second : Tame fun x => 2 * l (some i) * (x i ^ (2 * (a + 1)) * square k x ^ b * φ (n + 1) (form l x))
  have := stein (ok (2 * a + 1) n) (first.add second) i fun x y => by
    --> x : ι → ℝ;  y : ℝ
    --> ⊢ HasDerivAt (fun y => update x i y i ^ (2 * a + 1) * square k (update x i y) ^ b * φ n (form l (update x i y))) ((2 * ↑a + 1) * (update x i y i ^ (2 * a) * square k (update x i y) ^ b * φ n (form l (update x i y))) + 2 * l (some i) * (update x i y i ^ (2 * (a + 1)) * square k (update x i y) ^ b * φ (n + 1) (form l (update x i y)))) y
    simp only [update_self, square_update ne, form_update]
    --> ⊢ HasDerivAt (fun y => y ^ (2 * a + 1) * square k x ^ b * φ n (l (some i) * y ^ 2 + ∑ k ∈ univ.erase (some i), l k * square k x)) ((2 * ↑a + 1) * (y ^ (2 * a) * square k x ^ b * φ n (l (some i) * y ^ 2 + ∑ k ∈ univ.erase (some i), l k * square k x)) + 2 * l (some i) * (y ^ (2 * (a + 1)) * square k x ^ b * φ (n + 1) (l (some i) * y ^ 2 + ∑ k ∈ univ.erase (some i), l k * square k x))) y
    exact (((hasDerivAt_pow _ y).mul_const _).fun_mul ((h.deriv n _).comp y (((hasDerivAt_pow 2 y).const_mul _).add_const _))).congr_deriv (by simp; ring)
  --> this : 2 * ∫ (x : ι → ℝ), (2 * ↑a + 1) * (x i ^ (2 * a) * square k x ^ b * φ n (form l x)) + 2 * l (some i) * (x i ^ (2 * (a + 1)) * square k x ^ b * φ (n + 1) (form l x)) ∂gauss ι = ∫ (x : ι → ℝ), x i * (x i ^ (2 * a + 1) * square k x ^ b * φ n (form l x)) ∂gauss ι
  rw [integral_add first.integrable second.integrable, integral_const_mul, integral_const_mul] at this
  --> this : 2 * ((2 * ↑a + 1) * ∫ (a_1 : ι → ℝ), a_1 i ^ (2 * a) * square k a_1 ^ b * φ n (form l a_1) ∂gauss ι + 2 * l (some i) * ∫ (a_1 : ι → ℝ), a_1 i ^ (2 * (a + 1)) * square k a_1 ^ b * φ (n + 1) (form l a_1) ∂gauss ι) = …
  simp only [mixed, square.eq_2, ← pow_mul]
  --> ⊢ ∫ (x : ι → ℝ), x i ^ (2 * (a + 1)) * square k x ^ b * φ n (form l x) ∂gauss ι = (4 * ↑a + 2) * ∫ (x : ι → ℝ), x i ^ (2 * a) * square k x ^ b * φ n (form l x) ∂gauss ι + 4 * l (some i) * ∫ (x : ι → ℝ), x i ^ (2 * (a + 1)) * square k x ^ b * φ (n + 1) (form l x) ∂gauss ι
  exact .trans (by congr! 2; ring) (this.symm.trans (by ring))

lemma Sigmoid.exchange (h : Sigmoid φ) (l) {i : ι} (ne : k ≠ i) : 2 * (l i - k.elim 0 (l ·)) * mixed φ l i k 1 1 2 = mixed φ l i k 1 0 1 - mixed φ l i k 0 1 1 := by
  have first := h.by_parts l ne 0 1 1
  --> first : mixed φ l (some i) k (0 + 1) 1 1 = (4 * ↑0 + 2) * mixed φ l (some i) k 0 1 1 + 4 * l (some i) * mixed φ l (some i) k (0 + 1) 1 (1 + 1)
  obtain _ | k := k <;> simp only [Option.elim] <;> push_cast at first
  --> ne : none ≠ some i
  --> first : mixed φ l (some i) none 1 1 1 = (4 * 0 + 2) * mixed φ l (some i) none 0 1 1 + 4 * l (some i) * mixed φ l (some i) none 1 1 2
  --> ⊢ 2 * (l (some i) - 0) * mixed φ l (some i) none 1 1 2 = mixed φ l (some i) none 1 0 1 - mixed φ l (some i) none 0 1 1
  · linarith [show mixed φ l i none 1 1 1 = 2 * mixed φ l i none 1 0 1 by simp only [mixed, square, ← integral_const_mul]; congr! 2; /-> x✝ : ι → ℝ  ⊢ (x✝ i ^ 2) ^ 1 * 2 ^ 1 * φ 1 (form l x✝) = 2 * ((x✝ i ^ 2) ^ 1 * 2 ^ 0 * φ 1 (form l x✝)) -/ ring]
  --> k : ι;  ne : some k ≠ some i
  --> first : mixed φ l (some i) (some k) 1 1 1 = (4 * 0 + 2) * mixed φ l (some i) (some k) 0 1 1 + 4 * l (some i) * mixed φ l (some i) (some k) 1 1 2
  --> ⊢ 2 * (l (some i) - l (some k)) * mixed φ l (some i) (some k) 1 1 2 = mixed φ l (some i) (some k) 1 0 1 - mixed φ l (some i) (some k) 0 1 1
  · have second := h.by_parts l ne.symm 0 1 1
    --> second : mixed φ l (some k) (some i) (0 + 1) 1 1 = (4 * ↑0 + 2) * mixed φ l (some k) (some i) 0 1 1 + 4 * l (some k) * mixed φ l (some k) (some i) (0 + 1) 1 (1 + 1)
    simp only [mixed_comm (i := some k), Nat.cast_zero] at second
    --> second : mixed φ l (some i) (some k) 1 (0 + 1) 1 = (4 * 0 + 2) * mixed φ l (some i) (some k) 1 0 1 + 4 * l (some k) * mixed φ l (some i) (some k) 1 (0 + 1) (1 + 1)
    linarith

lemma Extremal.shift (h : Extremal φ m total l) (pos : 0 < l i) (ne : l k ≠ 0) :
    mixed φ l i k 1 0 1 ≤ mixed φ l i k 0 1 1 ∧ (mixed φ l i k 0 1 1 = mixed φ l i k 1 0 1 → 2 * mixed φ l i k 1 1 2 ≤ mixed φ l i k 2 0 2 + mixed φ l i k 0 2 2) := by
  have := second_order (h.vary l (Pi.single k 1 - Pi.single i 1)) <| by
    --> ⊢ ∀ᶠ (z : ℝ) in 𝓝[>] 0, ∫ (x : ι → ℝ), form (Pi.single k 1 - Pi.single i 1) x ^ 0 * φ 0 (form (l + 0 • (Pi.single k 1 - Pi.single i 1)) x) ∂gauss ι ≤ ∫ (x : ι → ℝ), form (Pi.single k 1 - Pi.single i 1) x ^ 0 * φ 0 (form (l + z • (Pi.single k 1 - Pi.single i 1)) x) ∂gauss ι
    filter_upwards [Ioo_mem_nhdsGT pos, Ioo_mem_nhdsGT (abs_pos.2 ne)] with t ⟨t0, first⟩ ⟨_, second⟩
    --> t : ℝ;  t0 : 0 < t;  first : t < l i;  left✝ : 0 < t;  second : t < |l k|
    --> ⊢ … ≤ ∫ (x : ι → ℝ), … * φ 0 (form (l + t • (Pi.single k 1 - Pi.single i 1)) x) ∂gauss ι
    have same (f : Option ι → ℝ) : ∑ j, (f + t • (Pi.single k 1 - Pi.single i 1) : _ → ℝ) j = ∑ j, f j := by simp [-Fintype.sum_option, sum_add_distrib, ← mul_sum]
    --> same : ∀ (f : Option ι → ℝ), ∑ j, (f + t • (Pi.single k 1 - Pi.single i 1)) j = ∑ j, f j
    have ⟨mean, le, sign⟩ := h.mem
    --> mean : ∑ k, l k = m;  le : ∑ k, max (l k) 0 ≤ total;  sign : l none ≤ 0
    simp only [zero_smul, add_zero, pow_zero, one_mul]
    --> ⊢ ∫ (x : ι → ℝ), φ 0 (form l x) ∂gauss ι ≤ ∫ (x : ι → ℝ), … ∂gauss ι
    refine h.least _ ⟨(same l).trans mean, (sum_le_sum fun j _ => ?_).trans ((same _).trans_le le), ?_⟩ <;> clear same mean le <;>
      simp only [Pi.add_apply, Pi.smul_apply, Pi.sub_apply, Pi.single_apply, smul_eq_mul, mul_sub, mul_boole] <;> grind
  --> this : 0 ≤ ∫ (x : ι → ℝ), form (Pi.single k 1 - Pi.single i 1) x ^ 1 * φ 1 (form (l + 0 • (Pi.single k 1 - Pi.single i 1)) x) ∂gauss ι ∧ (∫ (x : ι → ℝ), form (Pi.single k 1 - Pi.single i 1) x ^ 1 * φ 1 (form (l + 0 • (Pi.single k 1 - Pi.single i 1)) x) ∂gauss ι = 0 → 0 ≤ ∫ (x : ι → ℝ), form (Pi.single k 1 - Pi.single i 1) x ^ 2 * φ 2 (form (l + 0 • (Pi.single k 1 - Pi.single i 1)) x) ∂gauss ι)
  have ok (a b n) := ((((tame_square i).pow a).mul ((tame_square k).pow b)).mul (h.tame n l)).integrable
  --> ok : ∀ (a b n : ℕ), Integrable (fun x => square i x ^ a * square k x ^ b * φ n (form l x)) (gauss ι)
  rw [← sub_nonneg, ← sub_eq_zero, ← sub_nonneg (b := 2 * _)]
  --> ⊢ 0 ≤ mixed φ l i k 0 1 1 - mixed φ l i k 1 0 1 ∧ (mixed φ l i k 0 1 1 - mixed φ l i k 1 0 1 = 0 → 0 ≤ … - 2 * mixed φ l i k 1 1 2)
  unfold mixed
  rw [← integral_sub (ok ..) (ok ..), ← integral_add (ok ..) (ok ..), ← integral_const_mul, ← integral_sub ((ok ..).fun_add (ok ..)) ((ok ..).const_mul _)]
  have eq (x) : form (Pi.single k 1 - Pi.single i 1) x = square k x - square i x := by simp [-Fintype.sum_option, form, sub_mul, Pi.single_apply]
  convert this using 4 <;> simp only [eq, zero_smul, add_zero] <;> (try ext) <;> ring

lemma Extremal.cross (h : Extremal φ m total l) (pos : 0 < l i) (ne : k ≠ i) :
    0 ≤ l k * mixed φ l i k 1 1 2 ∧ (0 < l k → 0 ≤ mixed φ l i k 2 0 2 + mixed φ l i k 0 2 2) := by
  obtain _ | i := i
  --> pos : 0 < l none;  ne : k ≠ none
  --> ⊢ 0 ≤ l k * mixed φ l none k 1 1 2 ∧ (0 < l k → 0 ≤ mixed φ l none k 2 0 2 + mixed φ l none k 0 2 2)
  · exact (pos.not_ge h.mem.2.2).elim
  --> i : ι;  pos : 0 < l (some i);  ne : k ≠ some i
  --> ⊢ 0 ≤ l k * mixed φ l (some i) k 1 1 2 ∧ (0 < l k → 0 ≤ mixed φ l (some i) k 2 0 2 + mixed φ l (some i) k 0 2 2)
  have exchange := h.exchange l ne
  --> exchange : 2 * (l (some i) - k.elim 0 fun x => l (some x)) * mixed φ l (some i) k 1 1 2 = mixed φ l (some i) k 1 0 1 - mixed φ l (some i) k 0 1 1
  obtain sign | sign | sign := lt_trichotomy (l k) 0
  --> sign : l k < 0
  · have : k.elim 0 (l ·) ≤ 0 := by cases k <;> simp [sign.le]
    exact ⟨mul_nonneg_of_nonpos_of_nonpos sign.le (by nlinarith [(h.shift pos sign.ne).1]), fun _ => by linarith⟩
  --> sign : l k = 0
  · simp [sign]
  --> sign : 0 < l k
  obtain _ | k := k
  --> ne : none ≠ some i
  --> exchange : 2 * (l (some i) - none.elim 0 fun x => l (some x)) * mixed φ l (some i) none 1 1 2 = mixed φ l (some i) none 1 0 1 - mixed φ l (some i) none 0 1 1
  --> sign : 0 < l none
  --> ⊢ 0 ≤ l none * mixed φ l (some i) none 1 1 2 ∧ (0 < l none → 0 ≤ mixed φ l (some i) none 2 0 2 + mixed φ l (some i) none 0 2 2)
  · exact (sign.not_ge h.mem.2.2).elim
  --> k : ι;  ne : some k ≠ some i
  --> exchange : 2 * (l (some i) - (some k).elim 0 fun x => l (some x)) * mixed φ l (some i) (some k) 1 1 2 = mixed φ l (some i) (some k) 1 0 1 - mixed φ l (some i) (some k) 0 1 1
  --> sign : 0 < l (some k)
  --> ⊢ 0 ≤ l (some k) * mixed φ l (some i) (some k) 1 1 2 ∧ (0 < l (some k) → 0 ≤ mixed φ l (some i) (some k) 2 0 2 + mixed φ l (some i) (some k) 0 2 2)
  obtain ⟨le, convex⟩ := h.shift pos sign.ne'
  --> le : mixed φ l (some i) (some k) 1 0 1 ≤ mixed φ l (some i) (some k) 0 1 1
  --> convex : mixed φ l (some i) (some k) 0 1 1 = mixed φ l (some i) (some k) 1 0 1 → 2 * mixed φ l (some i) (some k) 1 1 2 ≤ mixed φ l (some i) (some k) 2 0 2 + mixed φ l (some i) (some k) 0 2 2
  have flat := le.antisymm' (by simpa only [mixed_comm (i := some k)] using (h.shift sign pos.ne').1)
  --> flat : mixed φ l (some i) (some k) 0 1 1 = mixed φ l (some i) (some k) 1 0 1
  specialize convex flat
  --> convex : 2 * mixed φ l (some i) (some k) 1 1 2 ≤ mixed φ l (some i) (some k) 2 0 2 + mixed φ l (some i) (some k) 0 2 2
  suffices 0 ≤ mixed φ l i k 1 1 2 from ⟨by positivity, fun _ => by linarith⟩
  --> ⊢ 0 ≤ mixed φ l (some i) (some k) 1 1 2
  obtain same | zero : l i = l k ∨ mixed φ l i k 1 1 2 = 0 := by simpa [flat, sub_eq_zero] using exchange
  · have rules := And.intro (And.intro (h.by_parts l ne 1 1 2) (h.by_parts l ne 0 2 2)) (And.intro (h.by_parts l ne.symm 1 1 2) (h.by_parts l ne.symm 0 2 2))
    norm_num only [mixed_comm (i := some k), same] at rules
    linarith
  · exact zero.ge

lemma Extremal.diagonal (h : Extremal φ m total l) (pos : 0 < l i) : mixed φ l i k 2 0 2 < 0 := by
  obtain _ | i := i
  --> pos : 0 < l none  ⊢ mixed φ l none k 2 0 2 < 0
  · exact (pos.not_ge h.mem.2.2).elim
  --> i : ι;  pos : 0 < l (some i)  ⊢ mixed φ l (some i) k 2 0 2 < 0
  obtain ⟨x, x0, ne⟩ : ∃ x, x i ≠ 0 ∧ form l x ≠ 0 := by
    by_contra! zero
    --> zero : ∀ (x : ι → ℝ), x i ≠ 0 → form l x = 0  ⊢ False
    have (y) (ne : y ≠ 0) := (form_update ..).symm.trans (zero (update 0 i y) (by simpa))
    --> this : ∀ (y : ℝ), y ≠ 0 → l (some i) * y ^ 2 + ∑ k ∈ univ.erase (some i), l k * square k 0 = 0
    linarith [this 1 one_ne_zero, this 2 two_ne_zero]
  have ok := (tame_square (some i)).mul ((Tame.const 0).sub ((tame_form l).mul (h.tame 2 l)))
  --> ok : Tame fun x => square (some i) x * (0 - form l x * φ 2 (form l x))
  have sign (z) : z * φ 2 z ≤ 0 := (eq_or_ne z 0).elim (by simp [·]) (h.inflects z · |>.le)
  have row := integral_pos_of_integrable_nonneg_nonzero ok.1 ok.integrable (fun x => mul_nonneg (sq_nonneg _) (sub_nonneg.2 (sign _)))
    (mul_ne_zero (pow_ne_zero 2 x0) (sub_pos.2 (h.inflects _ ne)).ne')
  --> row : 0 < ∫ (x : ι → ℝ), square (some i) x * (0 - form l x * φ 2 (form l x)) ∂gauss ι
  contrapose! row
  --> row : 0 ≤ mixed φ l (some i) k 2 0 2
  --> ⊢ ∫ (x : ι → ℝ), square (some i) x * (0 - form l x * φ 2 (form l x)) ∂gauss ι ≤ 0
  have nn (j) : 0 ≤ l j * mixed φ l i j 1 1 2 := by
    obtain rfl | ne := eq_or_ne j i
    --> ⊢ 0 ≤ l (some i) * mixed φ l (some i) (some i) 1 1 2
    exacts [mul_nonneg pos.le (by simpa [mixed, sq] using row), (h.cross pos ne).1]
  refine le_of_eq_of_le ?_ (neg_nonpos.2 (sum_nonneg' (s := univ) nn))
  --> ⊢ … = -∑ i_1, l i_1 * mixed φ l (some i) i_1 1 1 2
  simp only [mixed, ← integral_const_mul, pow_one]
  --> ⊢ … = -∑ x, ∫ (a : ι → ℝ), l x * (square (some i) a * square x a * φ 2 (form l a)) ∂gauss ι
  rw [← integral_finsetSum _ fun j _ => (((tame_square _).mul (tame_square j)).mul (h.tame 2 l)).integrable.const_mul _, ← integral_neg]
  --> ⊢ … = ∫ (a : ι → ℝ), -∑ i_1, l i_1 * (square (some i) a * square i_1 a * φ 2 (form l a)) ∂gauss ι
  simp only [mul_assoc, mul_left_comm (l _) (square (some i) _), ← mul_sum]
  --> ⊢ … = ∫ (a : ι → ℝ), -(square (some i) a * ∑ i, l i * (square i a * φ 2 (form l a))) ∂gauss ι
  simp only [← mul_assoc (l _), ← sum_mul, zero_sub, mul_neg, form]

theorem Extremal.rank_one (h : Extremal φ m total l) (pos : 0 < l i) (ne : k ≠ i) : l k ≤ 0 :=
  le_of_not_gt fun sign => ((h.cross pos ne).2 sign).not_gt (add_neg (h.diagonal pos) ((mixed_comm ..).trans_lt (h.diagonal sign)))

lemma integral_square : ∀ k, ∫ x, square k x ∂gauss ι = 2
  | none => by simp [square]
  | some i => by simpa [square, sq] using (stein (.entry i) (.const 1) i (by simp [hasDerivAt_id'])).symm

lemma Extremal.le (h : Extremal φ m total l) (m0 : 0 < m) (t0 : 0 < t) (t1 : t ≤ 1) (le : (1 - t) * total ≤ m) (step : ∀ z, c - ind (z < 0) ≤ φ 0 z) :
    c - erf √(t / 2) ≤ ∫ x, φ 0 (form l x) ∂gauss ι := by
  obtain ⟨_ | i, -, pos⟩ := exists_lt_of_sum_lt (sum_const_zero.trans_lt (h.mem.1.ge.trans_lt' m0))
  --> pos : 0 < l none
  · exact (pos.not_ge h.mem.2.2).elim
  --> i : ι;  pos : 0 < l (some i)
  obtain ⟨slope, nn, tangent⟩ := normal_tangent (a := √(t / 2)) (by positivity)
  --> slope : ℝ;  nn : slope ≥ 0
  --> tangent : ∀ y ≥ 0, normal.real {x | x ^ 2 < y} ≤ erf √(t / 2) + slope * (y - 4 * √(t / 2) ^ 2)
  have part := (Tame.const (l i)⁻¹).mul (tame_form l)
  --> part : Tame fun x => (l (some i))⁻¹ * form l x
  have rest := (Tame.const slope).mul ((tame_square (some i)).sub part)
  --> rest : Tame fun x => slope * (square (some i) x - (l (some i))⁻¹ * form l x)
  have both := (h.tame 0 l).add rest
  --> both : Tame fun x => φ 0 (form l x) + slope * (square (some i) x - (l (some i))⁻¹ * form l x)
  have := (integral_update (both.sub (.const (c - erf √(t / 2) + slope * (2 * t)))) i).ge.trans' <| integral_nonneg fun x => by
    --> x : ι → ℝ
    --> ⊢ 0 x ≤ ∫ (y : ℝ), φ 0 (form l (update x i y)) + slope * (square (some i) (update x i y) - (l (some i))⁻¹ * form l (update x i y)) - (c - erf √(t / 2) + slope * (2 * t)) ∂normal
    obtain ⟨Y, Y0, eq⟩ : ∃ Y ≥ 0, ∀ y, form l (update x i y) = l i * (y ^ 2 - Y) := ⟨-(∑ k ∈ univ.erase (some i), l k * square k x) / l i,
      div_nonneg (neg_nonneg.2 (sum_nonpos fun k hk => mul_nonpos_of_nonpos_of_nonneg (h.rank_one pos (ne_of_mem_erase hk)) (by cases k <;> simp [square, sq_nonneg]))) pos.le,
      fun y => by rw [form_update]; field_simp; /-> y : ℝ  ⊢ l (some i) * y ^ 2 + ∑ x_1 ∈ univ.erase (some i), l x_1 * square x_1 x = l (some i) * y ^ 2 - -∑ x_1 ∈ univ.erase (some i), l x_1 * square x_1 x -/ ring⟩
    have ⟨ok, mean⟩ := integral_ind normal (p := (· ^ 2 < Y)) (measurableSet_lt (by fun_prop) measurable_const)
    --> ok : Integrable (fun x => ind (x ^ 2 < Y)) normal
    --> mean : ∫ (x : ℝ), ind (x ^ 2 < Y) ∂normal = normal.real {x | x ^ 2 < Y}
    simp only [eq, square, update_self, inv_mul_cancel_left₀ pos.ne', sub_sub_cancel]
    --> ⊢ 0 x ≤ ∫ (y : ℝ), φ 0 (l (some i) * (y ^ 2 - Y)) + slope * Y - (c - erf √(t / 2) + slope * (2 * t)) ∂normal
    refine le_of_not_gt fun lt => lt.not_ge (le_trans ?_ (integral_mono ((integrable_const (erf √(t / 2) + slope * (Y - 2 * t))).sub ok) (.of_integral_ne_zero lt.ne) fun y => ?_))
    --> lt : ∫ (y : ℝ), φ 0 (l (some i) * (y ^ 2 - Y)) + slope * Y - (c - erf √(t / 2) + slope * (2 * t)) ∂normal < 0 x
    --> ⊢ 0 x ≤ ∫ (x : ℝ), ((fun x => erf √(t / 2) + slope * (Y - 2 * t)) - fun x => ind (x ^ 2 < Y)) x ∂normal
    · grw [integral_sub' (integrable_const _) ok, mean, tangent Y Y0, sq_sqrt (by positivity), integral_const, probReal_univ, one_smul, Pi.zero_apply]
      --> ⊢ 0 ≤ erf √(t / 2) + slope * (Y - 2 * t) - (erf √(t / 2) + slope * (Y - 4 * (t / 2)))
      linarith
    --> lt : ∫ (y : ℝ), φ 0 (l (some i) * (y ^ 2 - Y)) + slope * Y - (c - erf √(t / 2) + slope * (2 * t)) ∂normal < 0 x
    --> y : ℝ  ⊢ ((fun x => erf √(t / 2) + slope * (Y - 2 * t)) - fun x => ind (x ^ 2 < Y)) y ≤ …
    · grw [Pi.sub_apply, ← step, ← ind_mono (p := l i * (y ^ 2 - Y) < 0) (q := y ^ 2 < Y) fun _ => by nlinarith]
      --> ⊢ erf √(t / 2) + slope * (Y - 2 * t) - ind (l (some i) * (y ^ 2 - Y) < 0) ≤ c - ind (l (some i) * (y ^ 2 - Y) < 0) + slope * Y - …
      linarith
  --> this : 0 ≤ ∫ (x : ι → ℝ), φ 0 (form l x) + slope * (square (some i) x - (l (some i))⁻¹ * form l x) - (c - erf √(t / 2) + slope * (2 * t)) ∂gauss ι
  rw [integral_sub both.integrable (integrable_const _), integral_add (h.tame ..).integrable rest.integrable, integral_const_mul, integral_sub (tame_square _).integrable part.integrable,
    integral_const_mul, show ∫ x, form l x ∂gauss ι = _ from integral_finsetSum _ fun k _ => (tame_square k).integrable.const_mul _] at this
  --> this : 0 ≤ ∫ (a : ι → ℝ), φ 0 (form l a) ∂gauss ι + slope * (∫ (a : ι → ℝ), square (some i) a ∂gauss ι - (l (some i))⁻¹ * ∑ i, ∫ (a : ι → ℝ), l i * square i a ∂gauss ι) - ∫ (a : ι → ℝ), c - erf √(t / 2) + slope * (2 * t) ∂gauss ι
  simp only [integral_const_mul, integral_square, ← sum_mul, h.mem.1, integral_const, probReal_univ, one_smul] at this
  --> this : 0 ≤ … + slope * (2 - (l (some i))⁻¹ * (m * 2)) - (c - erf √(t / 2) + slope * (2 * t))
  have share : 1 - t ≤ (l i)⁻¹ * m := (le_inv_mul_iff₀' pos).2 (by nlinarith [(feasible_le h.mem i).2])
  linarith [mul_le_mul_of_nonneg_left share nn]

theorem form_tail (mem : l ∈ feasible m total) (m0 : 0 < m) (t0 : 0 < t) (t1 : t ≤ 1) (le : (1 - t) * total ≤ m) (pos : 0 < margin) :
    (gauss ι).real {x | form l x ≤ -margin} ≤ erf √(t / 2) := le_of_forall_pos_le_add fun ε ε0 => by
  --> ⊢ (gauss ι).real {x | form l x ≤ -margin} ≤ erf √(t / 2) + ε
  obtain ⟨φ, smooth, step⟩ := exists_sigmoid (half_pos ε0) pos
  --> φ : ℕ → ℝ → ℝ;  smooth : Sigmoid φ
  --> step : ∀ (z : ℝ), 1 - ε / 2 - ind (z < 0) ≤ φ 0 z ∧ ind (z ≤ -margin) ≤ 1 + ε / 2 - φ 0 z
  obtain ⟨_, best⟩ := smooth.exists_extremal mem
  --> best : Extremal φ m total w✝
  have ⟨ok, mean⟩ := integral_ind (gauss ι) (p := (form l · ≤ -margin)) (measurableSet_le (tame_form l).1.measurable measurable_const)
  --> ok : Integrable (fun x => ind (form l x ≤ -margin)) (gauss ι)
  --> mean : ∫ (x : ι → ℝ), ind (form l x ≤ -margin) ∂gauss ι = (gauss ι).real {x | form l x ≤ -margin}
  grw [← mean, integral_mono ok ((Tame.const _).sub (smooth.tame 0 l)).integrable fun _ => (step _).2, integral_sub (integrable_const _) (smooth.tame ..).integrable,
    ← best.least l mem, ← best.le m0 t0 t1 le fun z => (step z).1, integral_const, probReal_univ, one_smul]
  --> ⊢ 1 + ε / 2 - (1 - ε / 2 - erf √(t / 2)) ≤ erf √(t / 2) + ε
  linarith
end

def energy (A : Matrix κ ι ℝ) (x : ι → ℝ) : ℝ := ∑ k, (A *ᵥ x) k ^ 2

def mass (A : Matrix κ ι ℝ) : ℝ := ∑ k, ∑ i, A k i ^ 2

lemma energy_nn (A : Matrix κ ι ℝ) (x) : 0 ≤ energy A x := by unfold energy; /-> ⊢ 0 ≤ ∑ k, (A *ᵥ x) k ^ 2 -/ nonneg

lemma mass_nn (A : Matrix κ ι ℝ) : 0 ≤ mass A := by unfold mass; /-> ⊢ 0 ≤ ∑ k, ∑ i, A k i ^ 2 -/ nonneg

lemma energy_near (A : Matrix κ ι ℝ) {x y : ι → ℝ} (near : ∑ i, (x - y) i ^ 2 ≤ 1 / 2 ^ 18) : energy A x ≤ 1.001 * energy A y + 0.00382 * mass A := by
  rw [energy, energy, mass, mul_sum, mul_sum, ← sum_add_distrib]
  --> ⊢ ∑ k, (A *ᵥ x) k ^ 2 ≤ ∑ x, (1.001 * (A *ᵥ y) x ^ 2 + 382e-5 * ∑ i, A x i ^ 2)
  refine sum_le_sum fun k _ => ?_
  --> k : κ;  x✝ : k ∈ univ  ⊢ (A *ᵥ x) k ^ 2 ≤ 1.001 * (A *ᵥ y) k ^ 2 + 382e-5 * ∑ i, A k i ^ 2
  have : (A *ᵥ (x - y)) k ^ 2 ≤ _ := sum_mul_sq_le_sq_mul_sq ..
  --> this : (A *ᵥ (x - y)) k ^ 2 ≤ (∑ i, A k i ^ 2) * ∑ i, (x - y) i ^ 2
  grw [near, mulVec_sub, Pi.sub_apply] at this
  --> this : ((A *ᵥ x) k - (A *ᵥ y) k) ^ 2 ≤ (∑ i, A k i ^ 2) * (1 / 2 ^ 18)
  linarith [sq_nonneg ((A *ᵥ x) k - 1.001 * (A *ᵥ y) k), sq_nonneg ((A *ᵥ x) k - (A *ᵥ y) k)]

lemma real_le_of_map {X Y : Type} [MeasurableSpace X] [MeasurableSpace Y] {μ : Measure X} {ν : Measure Y} [IsFiniteMeasure μ] {f : Y → X} (h : MeasurePreserving f ν μ)
    {s : Set Y} {t : Set X} (le : μ.real t ≤ c) (maps : ∀ y ∈ s, f y ∈ t) : ν.real s ≤ c :=
  (ENNReal.toReal_mono (by simp) ((measure_mono maps).trans (h.measure_preimage_le t))).trans le

theorem gauss_tail (A : Matrix κ ι ℝ) (B : Matrix κ' ι ℝ) (c0 : 0 ≤ c) (t0 : 0 < t) (t1 : t < 0.994) (pos : 0 < mass A) (le : c + mass B ≤ t * mass A) :
    (gauss ι).real {x | ∃ y, ∑ i, (x - y : ι → ℝ) i ^ 2 ≤ 1 / 2 ^ 18 ∧ energy A y < 2 * c + energy B y} ≤ erf √((t + 0.006) / 2) := by
  classical
  obtain ⟨E⟩ := eig_nonempty (A := Aᵀ * A - (1.001 ^ 2 : ℝ) • (Bᵀ * B)) (by simp)
  --> E : Eig (Aᵀ * A - 1.001 ^ 2 • (Bᵀ * B))
  have ev (i) : E.ev i = energy A (E.U i) - 1.001 ^ 2 * energy B (E.U i) := by simpa [qf_sub, qf_smul, qf_gram] using! (E.qf_row i 1).symm
  have total {κ : Type} [Fintype κ] (A : Matrix κ ι ℝ) : ∑ i, energy A (E.U i) = mass A := sum_comm.trans <| sum_congr rfl fun k _ => by
    --> A✝ : Matrix κ✝ ι ℝ;  pos : 0 < mass A✝;  le : c + mass B ≤ t * mass A✝
    --> E : Eig (A✝ᵀ * A✝ - 1.001 ^ 2 • (Bᵀ * B))
    --> ev : ∀ (i : ι), E.ev i = energy A✝ (E.U i) - 1.001 ^ 2 * energy B (E.U i);  k : κ;  x✝ : k ∈ univ
    --> ⊢ ∑ x, (A *ᵥ E.U x) k ^ 2 = ∑ i, A k i ^ 2
    have := qf_gram E.U (A k)
    --> this : qf (E.Uᵀ * E.U) (A k) = ∑ a, (E.U *ᵥ A k) a ^ 2
    rw [E.orth', qf, one_mulVec, dot_self] at this
    --> this : ∑ a, A k a ^ 2 = ∑ a, (E.U *ᵥ A k) a ^ 2
    simp only [this, mulVec, dotProduct_comm (A k)]
  have bounds := And.intro (mass_nn B) (mul_lt_mul_of_pos_right t1 pos)
  --> bounds : 0 ≤ mass B ∧ t * mass A < 0.994 * mass A
  refine real_le_of_map (gauss_rotate E.orth') (form_tail (l := (·.elim (1.001 ^ 2 * mass B - (t + 0.006) * mass A) E.ev)) (total := mass A) (margin := 1e-5 * mass A)
    ⟨?_, ?_, ?_⟩ (by linarith) (by linarith) (by linarith) le_rfl (by positivity)) fun x ⟨y, near, lt⟩ => Set.mem_ofPred.2 ?_
  --> ⊢ ∑ k, (fun x => x.elim (1.001 ^ 2 * mass B - (t + 6e-3) * mass A) E.ev) k = (1 - (t + 6e-3)) * mass A
  all_goals simp only [form, Fintype.sum_option, Option.elim, square]
  --> ⊢ 1.001 ^ 2 * mass B - (t + 6e-3) * mass A + ∑ x, E.ev x = (1 - (t + 6e-3)) * mass A
  · simp only [ev, sum_sub_distrib, ← mul_sum, total]
    --> ⊢ 1.001 ^ 2 * mass B - (t + 6e-3) * mass A + (mass A - 1.001 ^ 2 * mass B) = (1 - (t + 6e-3)) * mass A
    ring
  --> ⊢ max (1.001 ^ 2 * mass B - (t + 6e-3) * mass A) 0 + ∑ x, max (E.ev x) 0 ≤ mass A
  · rw [max_eq_right (by linarith), zero_add, ← total]
    --> ⊢ ∑ x, max (E.ev x) 0 ≤ ∑ i, energy A (E.U i)
    exact sum_le_sum fun i _ => max_le (by linarith [ev i, energy_nn B (E.U i)]) (energy_nn ..)
  --> ⊢ 1.001 ^ 2 * mass B - (t + 6e-3) * mass A ≤ 0
  · linarith
  --> x : ι → ℝ;  x✝ : x ∈ {x | ∃ y, ∑ i, (x - y) i ^ 2 ≤ 1 / 2 ^ 18 ∧ energy A y < 2 * c + energy B y}
  --> y : ι → ℝ;  near : ∑ i, (x - y) i ^ 2 ≤ 1 / 2 ^ 18;  lt : energy A y < 2 * c + energy B y
  --> ⊢ (1.001 ^ 2 * mass B - (t + 6e-3) * mass A) * 2 + ∑ x_1, E.ev x_1 * (E.U *ᵥ x) x_1 ^ 2 ≤ -(1e-5 * mass A)
  · have := E.qf_pow x 1
    --> this : qf ((Aᵀ * A - 1.001 ^ 2 • (Bᵀ * B)) ^ 1) x = ∑ i, (E.U *ᵥ x) i ^ 2 * E.ev i ^ 1
    simp only [pow_one, qf_sub, qf_smul, qf_gram, mul_comm _ (E.ev _), ← energy.eq_1] at this
    --> this : energy A x - 1.001 ^ 2 * energy B x = ∑ x_1, E.ev x_1 * (E.U *ᵥ x) x_1 ^ 2
    linarith [energy_near A near, energy_near B (x := y) (y := x) (by simpa only [Pi.sub_apply, sub_sq_comm (y _)] using near)]

end
end Check
end

section -- P.Chances
/-! Repeated trials, and the probability that all the couples of probes miss. -/
namespace Check
open Finset MeasureTheory ProbabilityTheory Chance Classical
noncomputable section
set_option maxHeartbeats 200000
set_option autoImplicit false

variable {f g : Draw → ℕ} {n : ℕ} {p ρ : ℝ}

/-- A test passes if its result is 0. -/
def Likely (f : Draw → ℕ) : Prop := 1 / 10 ^ 9 < law.real {d | f d = 0}

lemma Likely.of_passes {P : Draw → Prop} (h : 1 / 10 ^ 9 < law.real {d | P d}) (imp : ∀ d, P d → f d = 0) : Likely f := h.trans_le (measureReal_mono imp)

lemma Likely.mono (h : Likely f) (imp : ∀ d, f d = 0 → g d = 0) : Likely g := .of_passes h imp

lemma Likely.exists (h : Likely f) : ∃ d, f d = 0 := nonempty_of_measureReal_ne_zero (lt_trans (by simp) h).ne'

lemma Runs.likely {α : Type} {ok : α → Prop} {result} (h : Runs ok result (fun _ => 1) f) (likely : Likely f) : ∃ x, ok x ∧ Likely (result x) := by
  rcases h with rfl | ⟨x, ok, rfl⟩
  --> likely : Likely fun x => 1
  exacts [by simpa using likely.exists, ⟨x, ok, likely⟩]

lemma Likely.not_negligible (h : Likely f) (le : law.real {d | f d = 0} ≤ p) : ¬isNegligible p := by
  rw [isNegligible, Nat.cast_ofNat]
  --> ⊢ ¬p ≤ 1 / 1000000000
  linarith [h.trans_le le]

variable {X Y ι : Type} [MeasurableSpace X] [MeasurableSpace Y] [Fintype ι] {μ : Measure X} {ν : Measure Y}

lemma real_le [IsFiniteMeasure μ] {s t : Set X} (le : μ.real t ≤ p) (h : ∀ x ∈ s, x ∈ t) : μ.real s ≤ p := (measureReal_mono h).trans le

lemma prod_real [IsFiniteMeasure ν] {s : Set (X × Y)} (hs : MeasurableSet s) : (μ.prod ν).real s = ∫ x, ν.real (Prod.mk x ⁻¹' s) ∂μ := by
  rw [measureReal_def, Measure.prod_apply hs]
  --> ⊢ (∫⁻ (x : X), ν (Prod.mk x ⁻¹' s) ∂μ).toReal = ∫ (x : X), ν.real (Prod.mk x ⁻¹' s) ∂μ
  exact (integral_toReal (measurable_measure_prodMk_left hs).aemeasurable (by simp)).symm

/-- The law of `u` is at most `ρ` times `μ`. It needn't be measurable. -/
structure Dominated (u : Draw → X) (μ : Measure X) (ρ : ℝ) : Prop where
  nn : 0 ≤ ρ
  le : ∀ s, law.real (u ⁻¹' s) ≤ ρ * μ.real s

variable {u : Draw → X}

lemma Dominated.bound (h : Dominated u μ ρ) {s : Set X} (le : μ.real s ≤ p) : law.real (u ⁻¹' s) ≤ ρ * p := (h.le s).trans (mul_le_mul_of_nonneg_left le h.nn)

lemma Dominated.map [IsFiniteMeasure ν] (h : Dominated u μ ρ) {f : X → Y} (hf : MeasurePreserving f μ ν) : Dominated (f ∘ u) ν ρ :=
  ⟨h.nn, fun _ => h.bound (real_le_of_map hf le_rfl fun _ => id)⟩

lemma law_randint_le {α : Type} (j : ℕ) {f : ℕ → α} {s : Finset α} {k : ℕ} (inj : Set.InjOn f (.Iio n)) (card : #s ≤ k) (pos : 0 < n := by decide) :
    law.real {d | f (randint d j n) ∈ s} ≤ k / n := …  -- left out, as it's much like another proof

lemma shortfall_nn (p : ℝ) : 0 ≤ shortfall p :=
  ite_nonneg (mul_nonneg (by positivity) (intervalIntegral.integral_nonneg (Real.sqrt_nonneg _) fun _ _ => Real.exp_nonneg _)) zero_le_one

variable [IsProbabilityMeasure μ] [IsProbabilityMeasure ν] [DiscreteMeasurableSpace X]

lemma le_expected {tail f : ℕ → ℕ} {φ : X → ℝ} {s : Set X} (low : ℕ → Set X) (hs : μ.real s ≤ n / CERTAIN) (hlow : ∀ k < LOST, μ.real (low k) ≤ tail k / CERTAIN)
    (nn : 0 ≤ φ) (outside : ∀ x ∉ s, φ x = 0) (h : ∀ x ∈ s, ∀ k, (k < LOST → x ∉ low k) → φ x ≤ f k / CERTAIN) : ∫ x, φ x ∂μ ≤ expected tail n f / CERTAIN := by
  have integrable (s : Set X) (c : ℕ) : Integrable (s.indicator fun _ => (c : ℝ)) μ := (integrable_const _).indicator .of_discrete
  --> integrable : ∀ (s : Set X) (c : ℕ), Integrable (s.indicator fun x => ↑c) μ
  have steps := integrable_finsetSum (range LOST) fun k _ => integrable (s ∩ low k) (f (k + 1) - f k)
  --> steps : Integrable (fun a => ∑ i ∈ range 49, (s ∩ low i).indicator (fun x => ↑(f (i + 1) - f i)) a) μ
  refine (integral_mono_of_nonneg (ae_of_all _ nn) (((integrable s (f 0)).add steps).div_const CERTAIN) (ae_of_all _ fun x => ?_)).trans ?_
  --> x : X
  --> ⊢ φ x ≤ (fun x => ((s.indicator fun x => ↑(f 0)) + fun a => ∑ i ∈ range 49, (s ∩ low i).indicator (fun x => ↑(f (i + 1) - f i)) a) x / 268435456) x
  · by_cases mem : x ∈ s
    swap
    --> mem : x ∉ s
    · simp [mem, outside]
    --> mem : x ∈ s
    have grade : ∃ k, k < LOST → x ∉ low k := ⟨LOST, by simp⟩
    refine (h x mem _ (Nat.find_spec grade)).trans (div_le_div_of_nonneg_right ?_ (by simp))
    --> ⊢ ↑(f (Nat.find grade)) ≤ …
    rw [Pi.add_apply, Set.indicator_of_mem mem, ← sub_le_iff_le_add', ← sum_range_sub fun k => (f k : ℝ)]
    --> ⊢ ∑ i ∈ range (Nat.find grade), (↑(f (i + 1)) - ↑(f i)) ≤ ∑ i ∈ range 49, (s ∩ low i).indicator (fun x => ↑(f (i + 1) - f i)) x
    refine (sum_mono fun k hk => ?_).trans (sum_le_sum_of_subset_of_nonneg (range_mono (Nat.find_le (by simp))) fun _ _ _ => Set.indicator_nonneg (by simp) x)
    --> k : ℕ;  hk : k < Nat.find grade
    --> ⊢ ↑(f (k + 1)) - ↑(f k) ≤ (s ∩ low k).indicator (fun x => ↑(f (k + 1) - f k)) x
    rw [Set.indicator_of_mem (Set.mem_inter mem (not_not.1 (Classical.not_imp.1 (Nat.find_min grade hk)).2)), sub_le_iff_le_add]
    --> ⊢ ↑(f (k + 1)) ≤ ↑(f (k + 1) - f k) + ↑(f k)
    exact_mod_cast le_tsub_add
  --> ⊢ ∫ (a : X), ((s.indicator fun x => ↑(f 0)) + fun a => ∑ i ∈ range 49, (s ∩ low i).indicator (fun x => ↑(f (i + 1) - f i)) a) a / 268435456 ∂μ ≤ ↑(expected tail n f) / 268435456
  · rw [integral_div, integral_add' (integrable ..) steps, integral_finsetSum _ fun _ _ => integrable ..]
    --> ⊢ (∫ (a : X), s.indicator (fun x => ↑(f 0)) a ∂μ + ∑ i ∈ range 49, ∫ (a : X), … ∂μ) / 268435456 ≤ ↑(expected tail n f) / 268435456
    refine div_le_div_of_nonneg_right (le_of_mul_le_mul_right (a := ((CERTAIN : ℕ) : ℝ)) ?_ (by simp)) (by simp)
    --> ⊢ … * ↑268435456 ≤ ↑(expected tail n f) * ↑268435456
    grw [expected, Nat.cast_succ (_ / _), ← (div_near _ (by decide)).2, ← le_add_of_nonneg_right (zero_le_one' ℝ), serialSum_eq, indices, ← range_eq_Ico]
    --> ⊢ … ≤ ↑(n * f 0 + ∑ t ∈ range { first := 0, last := 49 }.last, (f (t + 1) - f t) * min n (tail t))
    push_cast [integral_indicator_const _ MeasurableSet.of_discrete, smul_eq_mul, add_mul, sum_mul, mul_right_comm (μ.real _) _ CERTAIN, mul_comm _ (min (n : ℝ) _)]
    --> ⊢ μ.real s * 268435456 * ↑(f 0) + ∑ x ∈ range 49, μ.real (s ∩ low x) * 268435456 * ↑(f (x + 1) - f x) ≤ ↑n * ↑(f 0) + ∑ x ∈ range 49, min ↑n ↑(tail x) * ↑(f (x + 1) - f x)
    simp only [le_div_iff₀ (Nat.ofNat_pos (α := ℝ))] at hs hlow
    --> hs : μ.real s * 268435456 ≤ ↑n;  hlow : ∀ k < 49, μ.real (low k) * 268435456 ≤ ↑(tail k)
    gcongr with k hk
    --> k : ℕ;  hk : k ∈ range 49  ⊢ μ.real (s ∩ low k) * 268435456 ≤ min ↑n ↑(tail k)
    exact le_min (by grw [← hs, Set.inter_subset_left]; simp) (by grw [← hlow k (mem_range.1 hk), Set.inter_subset_right]; /-> ⊢ autoParam (μ (low k) ≠ ⊤) measureReal_mono._auto_1 -/ simp)

variable [Countable X]

lemma Dominated.pi {v : ι → Draw → Y} {g : Y → X} (indep : iIndepFun v law) (measurable : ∀ i, Measurable (v i)) (nn : 0 ≤ ρ)
    (le : ∀ i x, (law.map (v i)).real (g ⁻¹' {x}) ≤ ρ * μ.real {x}) : Dominated (fun d i => g (v i d)) (.pi fun _ => μ) (ρ ^ Fintype.card ι) := by
  have point (x : ι → X) : law.real {d | ∀ i, g (v i d) = x i} ≤ ρ ^ Fintype.card ι * (Measure.pi fun _ => μ).real {x} := by
    refine real_le_of_map ⟨measurable_pi_lambda _ measurable, indep.map_fun_eq_pi_map fun i => (measurable i).aemeasurable⟩ (t := Set.univ.pi fun i => g ⁻¹' {x i}) ?_ fun d hd i _ => hd i
    --> ⊢ (Measure.pi fun i => Measure.map (v i) law).real (Set.univ.pi fun i => g ⁻¹' {x i}) ≤ …
    simpa [measureReal_def, prod_mul_distrib] using prod_le_prod (s := univ) (fun _ _ => measureReal_nonneg) fun i _ => le i (x i)
  --> point : ∀ (x : ι → X), law.real {d | ∀ (i : ι), g (v i d) = x i} ≤ ρ ^ Fintype.card ι * (Measure.pi fun x => μ).real {x}
  have real (s t) : law.real s ≤ ρ ^ Fintype.card ι * (Measure.pi fun _ : ι => μ).real t ↔ law s ≤ .ofReal (ρ ^ Fintype.card ι) * (Measure.pi fun _ => μ) t := by
    rw [← ENNReal.ofReal_le_ofReal_iff (by positivity), ENNReal.ofReal_mul (by positivity), ofReal_measureReal, ofReal_measureReal]
  --> real : ∀ (s : Set Draw) (t : Set (ι → X)), law.real s ≤ ρ ^ Fintype.card ι * (Measure.pi fun x => μ).real t ↔ law s ≤ ENNReal.ofReal (ρ ^ Fintype.card ι) * (Measure.pi fun x => μ) t
  refine ⟨pow_nonneg nn _, fun s => (real ..).2 ?_⟩
  --> s : Set (ι → X)
  --> ⊢ law ((fun d i => g (v i d)) ⁻¹' s) ≤ ENNReal.ofReal (ρ ^ Fintype.card ι) * (Measure.pi fun x => μ) s
  rw [← (tsum_measure_preimage_singleton (f := id) s.to_countable fun _ _ => .of_discrete).trans (congrArg _ s.preimage_id), ← ENNReal.tsum_mul_left]
  --> ⊢ law ((fun d i => g (v i d)) ⁻¹' s) ≤ ∑' (i : ↑s), ENNReal.ofReal (ρ ^ Fintype.card ι) * (Measure.pi fun x => μ) (id ⁻¹' {↑i})
  exact ((measure_iUnion_le _).trans (ENNReal.tsum_le_tsum fun x : s => (real ..).1 (point x))).trans' (measure_mono fun d hd => Set.mem_iUnion_of_mem ⟨_, hd⟩ fun _ => rfl)

lemma Dominated.parts (h : Dominated u μ ρ) (n : ℕ) : Dominated (fun d (i : Fin n) => u (part d i)) (.pi fun _ => μ) (ρ ^ n) := by
  simpa using pi (v := fun (i : Fin n) d => part d i) (indep_part.precomp Fin.val_injective) (fun _ => measurable_part _) h.nn fun i x => by rw [(law_part i).map_eq]; /-> i : Fin n;  x : X  ⊢ law.real (u ⁻¹' {x}) ≤ ρ * μ.real {x} -/ exact h.le _

lemma Dominated.digits {e : ι → ℕ} (inj : e.Injective) {g : ℕ → X} (nn : 0 ≤ ρ) (le : ∀ j x, law.real {d | g (randint d j n) = x} ≤ ρ * μ.real {x}) :
    Dominated (fun d i => g (randint d (e i) n)) (.pi fun _ => μ) (ρ ^ Fintype.card ι) :=
  pi (v := … (left out)
    (fun _ => measurable_randint ..) nn fun _ x => (map_measureReal_apply (measurable_randint ..) .of_discrete).trans_le (le _ x)

lemma law_trials {s : Set Draw} (h : law.real s ≤ p) : law.real {d | ∀ i < n, part d i ∈ s} ≤ p ^ n := by
  refine real_le_of_map ⟨measurable_pi_lambda _ fun _ => measurable_part _, (indep_part.precomp Fin.val_injective).map_fun_eq_pi_map fun _ => (measurable_part _).aemeasurable⟩
    (t := Set.univ.pi fun _ : Fin n => s) ?_ fun d hd i _ => hd i i.2
  --> ⊢ (Measure.pi fun i => Measure.map (fun c => part c ↑i) law).real (Set.univ.pi fun x => s) ≤ p ^ n
  simpa [measureReal_def, (law_part _).map_eq] using pow_le_pow_left₀ measureReal_nonneg h n

variable {it : Odds} {step : ℕ → ℝ} {test trials best : ℕ}

theorem Odds.Ok.bound [Countable Y] [DiscreteMeasurableSpace Y] (h : it.Ok step trials ρ) (two : test < 2) (A : ℕ → Set X) (B : X → ℕ → Set Y) (pass : X × Y → Set X)
    (hA : ∀ k ≤ STEPS, μ.real (A k) ≤ shortfall (step test ^ k)) (hB : ∀ x k, ν.real (B x k) ≤ shortfall (step test ^ k))
    (hP : ∀ x y i j k, i + test * j + k = STEPS → x ∉ A i → (test ≠ 0 → y ∉ B x j) → μ.real (pass (x, y)) ≤ shortfall (step test ^ k))
    (s : Set X) (le : best ≤ LOST) (hs : best < LOST → μ.real s ≤ shortfall (step test ^ (STEPS - best))) :
    (Measure.pi fun _ : Fin n => μ.prod ν).real {ω | ∀ q, (ω q).1 ∈ s ∧ ∀ p < q, (ω q).1 ∈ pass (ω p)} ≤ it.missed n test best / CERTAIN := by
  have one : (1 : ℝ) ≤ (CERTAIN : ℕ) / CERTAIN := by simp
  have tail {k} (lt : k < LOST) : shortfall (step test ^ k) ≤ it.tail test k / CERTAIN := (le_div_iff₀ (by simp)).2 (h.bounded test two k (by omega))
  induction n generalizing s best with rw [h.missed]
  --> ⊢ (Measure.pi fun x => μ.prod ν).real {ω | ∀ (q : Fin 0), …} ≤ ↑(let earlier := fun grade => if 0 < 0 then it.missed (0 - 1) test grade else 0; if 0 = 0 then 268435456 else following (it.tail test) test earlier best) / 268435456
  | zero => exact measureReal_le_one.trans one
  | succ n ih =>
    --> ih : ∀ {best : ℕ} (s : Set X), best ≤ 49 → (best < 49 → μ.real s ≤ shortfall (step test ^ (48 - best))) → (Measure.pi fun x => μ.prod ν).real {ω | ∀ (q : Fin n), (ω q).1 ∈ s ∧ ∀ p < q, (ω q).1 ∈ pass (ω p)} ≤ ↑(it.missed n test best) / 268435456
    --> ⊢ (Measure.pi fun x => μ.prod ν).real {ω | ∀ (q : Fin (n + 1)), …} ≤ ↑(let earlier := fun grade => if 0 < n + 1 then it.missed (n + 1 - 1) test grade else 0; if n + 1 = 0 then 268435456 else following (it.tail test) test earlier best) / 268435456
    simp only [following, n.succ_ne_zero, n.succ_pos, reduceIte, Nat.add_sub_cancel]
    --> ⊢ … ≤ ↑(expected (it.tail test) (if best = 49 then 268435456 else it.tail test (48 - best)) fun first => expected (it.tail test) 268435456 fun second => it.missed n test (min best (first + test * second))) / 268435456
    refine real_le_of_map ((measurePreserving_prodAssoc ..).comp (measurePreserving_piFinSuccAbove (fun _ => μ.prod ν) 0))
      (t := {(x, y, ω) : X × Y × (Fin n → X × Y) | x ∈ s ∧ ∀ q, (ω q).1 ∈ s ∩ pass (x, y) ∧ ∀ p < q, (ω q).1 ∈ pass (ω p)}) ?_
      fun ω all => ⟨(all 0).1, fun q => ⟨⟨(all q.succ).1, (all q.succ).2 0 q.succ_pos⟩, fun p lt => (all q.succ).2 p.succ (by simpa)⟩⟩
    --> ⊢ (μ.prod (ν.prod (Measure.pi fun j => μ.prod ν))).real {(x, y, ω) | x ∈ s ∧ ∀ (q : Fin n), (ω q).1 ∈ s ∩ pass (x, y) ∧ ∀ p < q, (ω q).1 ∈ pass (ω p)} ≤ …
    rw [prod_real .of_discrete]
    --> ⊢ ∫ (x : X), ….real (Prod.mk x ⁻¹' …) ∂μ ≤ …
    refine le_expected (s := s) A ?_ (fun k hk => (hA k (by omega)).trans (tail hk)) (fun _ => measureReal_nonneg) (fun x hx => by simp [hx]) fun x _ i hi => ?_
    --> ⊢ μ.real s ≤ ↑(if best = 49 then 268435456 else it.tail test (48 - best)) / 268435456
    · split_ifs
      --> h✝ : best = 49  ⊢ μ.real s ≤ ↑268435456 / 268435456
      exacts [measureReal_le_one.trans one, (hs (by omega)).trans (tail (by omega))]
    --> x : X;  x✝ : x ∈ s;  i : ℕ;  hi : i < 49 → x ∉ A i
    --> ⊢ … ≤ ↑(expected (it.tail test) 268435456 fun second => it.missed n test (min best (i + test * second))) / 268435456
    rw [prod_real .of_discrete]
    --> ⊢ ∫ (x_1 : Y), (Measure.pi fun j => μ.prod ν).real (Prod.mk x_1 ⁻¹' Prod.mk x ⁻¹' …) ∂ν ≤ …
    refine le_expected (s := .univ) (B x) (measureReal_le_one.trans one) (fun k hk => (hB x k).trans (tail hk)) (fun _ => measureReal_nonneg) (by simp)
      fun y _ j hj => (measureReal_mono fun _ all => all.2).trans (ih (s ∩ pass (x, y)) (by omega) fun lt => ?_)
    --> y : Y;  x✝ : y ∈ Set.univ;  j : ℕ;  hj : j < 49 → y ∉ B x j;  lt : min best (i + test * j) < 49
    --> ⊢ μ.real (s ∩ pass (x, y)) ≤ shortfall (step test ^ (48 - min best (i + test * j)))
    rcases le_total best (i + test * j) with c | c
    --> c : best ≤ i + test * j
    · rw [min_eq_left c]
      --> ⊢ μ.real (s ∩ pass (x, y)) ≤ shortfall (step test ^ (48 - best))
      exact (measureReal_mono (by simp)).trans (hs (by omega))
    --> c : i + test * j ≤ best
    · refine (measureReal_mono (by simp)).trans (hP x y i j _ (by omega) (hi (by omega)) fun ne => hj ?_)
      --> ne : test ≠ 0  ⊢ j < 49
      have := Nat.le_mul_of_pos_left j (Nat.pos_of_ne_zero ne)
      --> this : j ≤ test * j
      omega

end
end Check
end

section -- P.Modular
/-! Different integer polynomials are unlikely to agree at a random point, modulo a random prime. -/
namespace Check
open Finset Polynomial Real MeasureTheory ProbabilityTheory Chance
noncomputable section
set_option maxHeartbeats 200000
set_option maxRecDepth 512
set_option autoImplicit false

variable {point : Point} {d : Draw} {a b k m n : ℕ} {f g : ℝ → ℝ} {s : Finset ℕ} {F G : ℕ → ℝ → ℝ} {x y : ℕ → ℕ} {claim : ℕ → ℕ → ℕ} {P : ℤ[X]} {c : ℝ}

lemma leadingCoeff_le (pos : 0 < c) (h : ∀ θ, |aeval (2 * cos θ) P| ≤ c) : P.leadingCoeff ≤ c := …  -- left out, as it's much like another proof

lemma abs_leadingCoeff_le (pos : 0 < c) (h : ∀ θ, |aeval (2 * cos θ) P| ≤ c) : P.leadingCoeff.natAbs ≤ c := …  -- left out, as it's much like another proof

lemma eq_zero_of_cos (h : ∀ θ, aeval (2 * cos θ) P = 0) : P = 0 := …  -- left out, as it's much like another proof

/-- `f θ` is an integer polynomial in `2 cos θ`, of degree at most `n`, whose value at the point is congruent to `v`. -/
def Point.Agrees (point : Point) (n : ℕ) (f : ℝ → ℝ) (v : ℕ) : Prop :=
  ∃ P : ℤ[X], P.natDegree ≤ n ∧ (∀ θ, aeval (2 * cos θ) P = f θ) ∧ aeval (point.basis 1 : ZMod point.modulus.p) P = v

namespace Point.Agrees

lemma int (z : ℤ) (e : z = c) (h : (z : ZMod point.modulus.p) = a) : point.Agrees 0 (fun _ => c) a := ⟨z, by simp [e, h]⟩

lemma nat (a : ℕ) : point.Agrees 0 (fun _ => a) a := int a rfl (by simp)

lemma zero : point.Agrees n (fun _ => 0) 0 := ⟨0, by simp⟩

lemma var : point.Agrees 1 (2 * cos ·) (point.basis 1) := ⟨X, by simp⟩

lemma cast (h : point.Agrees n f a) (e : ∀ θ, f θ = g θ) : point.Agrees n g a := funext e ▸ h

lemma residue (h : point.Agrees n f a) (e : (b : ZMod point.modulus.p) = a) : point.Agrees n f b := by rwa [Agrees, e]

lemma mono (h : point.Agrees m f a) (le : m ≤ n := by omega) : point.Agrees n f a := h.imp fun _ h => h.imp_left le.trans'

lemma mod (h : point.Agrees n f a) : point.Agrees n f (a % point.modulus.p) := h.residue (by simp)

lemma add : point.Agrees n f a → point.Agrees n g b → point.Agrees n (fun θ => f θ + g θ) (a + b)
  | ⟨P, hP⟩, ⟨Q, hQ⟩ => ⟨P + Q, natDegree_add_le_of_degree_le hP.1 hQ.1, by simp [hP, hQ]⟩

lemma mul : point.Agrees m f a → point.Agrees n g b → point.Agrees (m + n) (fun θ => f θ * g θ) (a * b)
  | ⟨P, hP⟩, ⟨Q, hQ⟩ => ⟨P * Q, natDegree_mul_le_of_le hP.1 hQ.1, by simp [hP, hQ]⟩

lemma neg (le : a ≤ point.modulus.p) : point.Agrees n f a → point.Agrees n (-f ·) (point.modulus.p - a)
  | ⟨P, hP⟩ => ⟨-P, by simp [hP, le]⟩

lemma ite {p : Prop} [Decidable p] (hf : p → point.Agrees n f a) (hg : ¬p → point.Agrees n g b) :
    point.Agrees n (fun θ => if p then f θ else g θ) (if p then a else b) := by
  split_ifs with c
  exacts [hf c, hg c]

lemma sum {ι : Type} {s : Finset ι} {F : ι → ℝ → ℝ} {x : ι → ℕ} (h : ∀ t ∈ s, point.Agrees n (F t) (x t)) : point.Agrees n (∑ t ∈ s, F t ·) (∑ t ∈ s, x t) := …  -- left out, as it's much like another proof

lemma sum_range (h : ∀ t < k, point.Agrees n (F t) (x t)) : point.Agrees n (∑ t ∈ range k, F t ·) (∑ t ∈ range k, x t) := sum (by simpa)

end Point.Agrees

structure Point.Holds (point : Point) (n : ℕ) (f : ℝ → ℝ) (v : ℕ) : Prop where
  agrees : point.Agrees n f v
  le : v ≤ point.modulus.p

lemma Point.Holds.cast (h : point.Holds n f a) (e : ∀ θ, f θ = g θ) : point.Holds n g a := funext e ▸ h

lemma Point.Holds.signed (h : point.Holds n f a) (sign : ℕ) : point.Holds n ((-1) ^ sign * f ·) (if sign % 2 = 0 then a else point.modulus.p - a) := by
  rw [neg_one_pow_eq_pow_mod_two]
  --> ⊢ point.Holds n (fun x => (-1) ^ (sign % 2) * f x) (if sign % 2 = 0 then a else point.modulus.p - a)
  rcases sign.mod_two_eq_zero_or_one with e | e
  --> e : sign % 2 = 0
  exacts [by simpa [e], by simpa [e] using Holds.mk (h.1.neg h.le) (Nat.sub_le ..)]

def series (claim : ℕ → ℕ → ℕ) (θ : ℝ) : ℝ := ∑ n ∈ range DEGREE, claimed claim n * (2 * cos (n * θ))

def firstPrime (c : Fin CANDIDATES → ℕ) : ℕ := c (sInf {i | smallDivisors (c i) = 0})

structure Point.Ok (point : Point) (d : Draw) : Prop where
  first : ∃ i : Fin CANDIDATES, point.modulus.p = candidateOf d i
  p_eq : firstPrime (candidateOf d ·) = point.modulus.p
  divisors : smallDivisors point.modulus.p = 0
  wrap : point.modulus.wrap = LIMB % point.modulus.p
  start : point.basis 0 = 2 ∧ point.basis 1 = randint d CANDIDATES 2147483648
  basis (n : ℕ) : point.basis (n + 2) = (point.basis 1 * point.basis (n + 1) + (point.modulus.p - point.basis n % point.modulus.p)) % point.modulus.p
  powers (n : ℕ) : point.powers n = if n = 0 then 1 else 2 * point.powers (n - 1) % point.modulus.p

lemma Points.Ok.each {it : Points} (h : it.Ok d) (hk : k < 2) : (it.point k).Ok (part d k) := by
  obtain ⟨lt, prime, first⟩ := h.first k hk
  --> lt : it.choice k < 150;  prime : smallDivisors (it.p k) = 0
  --> first : ∀ i < it.choice k, smallDivisors (candidateOf (part d k) i) ≠ 0
  have : IsLeast {i : Fin CANDIDATES | smallDivisors (candidateOf (part d k) i) = 0} ⟨_, lt⟩ := ⟨(congrArg _ (h.p k).symm).trans prime, fun i hi => le_of_not_gt (first i · hi)⟩
  --> this : IsLeast {i | smallDivisors (candidateOf (part d k) ↑i) = 0} ⟨it.choice k, lt⟩
  rw [h.point]
  --> ⊢ { modulus := { p := it.p k, wrap := it.wrap k }, basis := it.basis k, powers := it.powers k }.Ok (part d k)
  exact ⟨⟨⟨_, lt⟩, h.p k⟩, by rw [h.p, firstPrime, this.csInf_eq], prime, h.wrap k, by simp [h.basis k 0, h.basis k 1], fun n => by simp [h.basis k (n + 2), h.basis k 1], h.powers k⟩

namespace Point.Ok
variable (h : point.Ok d)
include h

lemma size : 2147483648 ≤ point.modulus.p ∧ point.modulus.p < 4294967296 := by
  obtain ⟨i, e⟩ := h.first
  --> i : Fin 150;  e : point.modulus.p = candidateOf d ↑i
  have := randint_lt d i (n := ROWS) (by decide)
  --> this : randint d (↑i) 1073741824 < 1073741824
  delta candidateOf at e
  --> e : point.modulus.p = 2147483649 + 2 * randint d (↑i) 1073741824
  omega

lemma prime : point.modulus.p.Prime := …  -- left out, as it's much like another proof

lemma mod_le {a : ℕ} : a % point.modulus.p ≤ point.modulus.p := (a.mod_lt h.prime.pos).le

lemma unpack (le : a ≤ point.modulus.p) (k) : (k * 4294967296 + a) / 4294967296 = k ∧ (k * 4294967296 + a) % 4294967296 = a := divmod (le.trans_lt h.size.2) k

lemma folded (hf : point.Agrees n f a) : point.Agrees n f (folded point.modulus a) := hf.residue <| by
  --> ⊢ ↑(Check.folded point.modulus a) = ↑a
  rw [Check.folded, h.wrap, Nat.mod_eq_of_lt (h.mod_le.trans_lt h.size.2), Nat.cast_add, Nat.cast_mul, ZMod.natCast_mod LIMB, ← Nat.cast_mul, ← Nat.cast_add, Nat.mod_add_div']

lemma dot (hf : ∀ t ∈ s, point.Agrees m (F t) (x t)) (hg : ∀ t ∈ s, point.Agrees n (G t) (y t)) :
    point.Agrees (m + n) (fun θ => ∑ t ∈ s, F t θ * G t θ) (modularDot point.modulus s x y) := .sum fun t ht => h.folded ((hf t ht).mul (hg t ht))

lemma packedDot (hf : ∀ t ∈ s, point.Agrees 0 (F t) (x t % 4294967296) ∧ point.Agrees n (G t) (y (x t / 4294967296))) :
    point.Holds n (fun θ => ∑ t ∈ s, F t θ * G t θ) (packedDot point.modulus s x y) := ⟨(h.dot (fun t ht => (hf t ht).1) fun t ht => (hf t ht).2).mod.mono, h.mod_le⟩

lemma residueOf (a : Wide) : point.Holds 0 (fun _ => 2 ^ 95 * realOf a) (residueOf point.modulus.p point.modulus.wrap a.high a.low) := by
  refine ⟨((((Agrees.nat _).add (.neg h.mod_le (Agrees.nat _).mod)).mod.mul (h.wrap ▸ (Agrees.nat LIMB).mod)).mod.add (.nat _)).mod.cast fun _ => ?_, h.mod_le⟩
  --> x✝ : ℝ  ⊢ (↑a.high + -↑140737488355328) * ↑281474976710656 + ↑a.low = 2 ^ 95 * realOf a
  push_cast [realOf_eq, Wide.nat]
  --> ⊢ (↑a.high + -140737488355328) * 281474976710656 + ↑a.low = 2 ^ 95 * ((↑a.high * 281474976710656 + ↑a.low - 2 ^ 95) / 2 ^ 95)
  ring

lemma offset (a b : ℕ) (le : b ≤ 2147483648 := by decide) : point.Agrees 0 (fun _ => a - b) (a + (point.modulus.p - b)) := (Agrees.nat a).add (.neg (le.trans h.size.1) (.nat b))

lemma term (le : n ≤ DEGREE) : point.Agrees n (fun θ => 2 * cos (n * θ)) (point.basis n) := by
  induction n using Nat.twoStepInduction with
  --> le : 0 ≤ 32768  ⊢ point.Agrees 0 (fun θ => 2 * cos (↑0 * θ)) (point.basis 0)
  | zero => simpa [h.start] using Agrees.nat 2
  --> le : 1 ≤ 32768  ⊢ point.Agrees 1 (fun θ => 2 * cos (↑1 * θ)) (point.basis 1)
  | one => simpa using Agrees.var
  | more n first second =>
    --> first : n ≤ 32768 → point.Agrees n (fun θ => 2 * cos (↑n * θ)) (point.basis n)
    --> second : n + 1 ≤ 32768 → point.Agrees (n + 1) (fun θ => 2 * cos (↑(n + 1) * θ)) (point.basis (n + 1))
    --> le : n + 2 ≤ 32768  ⊢ point.Agrees (n + 2) (fun θ => 2 * cos (↑(n + 2) * θ)) (point.basis (n + 2))
    rw [h.basis]
    --> ⊢ point.Agrees (n + 2) (fun θ => 2 * cos (↑(n + 2) * θ)) ((point.basis 1 * point.basis (n + 1) + (point.modulus.p - point.basis n % point.modulus.p)) % point.modulus.p)
    refine ((Agrees.var.mul (second (by omega))).mono.add (.neg h.mod_le (first (by omega)).mono.mod)).mod.cast fun θ => ?_
    --> θ : ℝ  ⊢ 2 * cos θ * (2 * cos (↑(n + 1) * θ)) + -(2 * cos (↑n * θ)) = 2 * cos (↑(n + 2) * θ)
    linear_combination (norm := (push_cast; ring_nf)) -2 * (cos_add ((n + 1) * θ) θ + cos_sub ((n + 1) * θ) θ)

lemma power (n : ℕ) : point.Agrees 0 (fun _ => 2 ^ n) (point.powers n) := by
  refine .int (2 ^ n) (by simp) ?_
  --> ⊢ ↑(2 ^ n) = ↑(point.powers n)
  induction n with
  --> ⊢ ↑(2 ^ 0) = ↑(point.powers 0)
  | zero => simp [h.powers 0]
  --> ih : ↑(2 ^ n) = ↑(point.powers n)  ⊢ ↑(2 ^ (n + 1)) = ↑(point.powers (n + 1))
  | succ n ih => simp [h.powers (n + 1), ← ih, pow_succ']

lemma series : point.Agrees DEGREE (series claim) (claimedResidue point claim) :=
  .mod <| h.dot (m := 0) (fun _ _ => .mod <| h.dot (fun _ _ => (h.offset _ _).mod) fun _ _ => h.power _) fun _ hn => (h.term (mem_range.1 hn).le).mono (mem_range.1 hn).le

end Point.Ok

lemma law_point (R : (Fin k → ℕ) → Set ℕ) (le : ∀ u, law.real {d | randint d k n ∈ R u} ≤ c) : law.real {d | randint d k n ∈ R (randint d · m)} ≤ c := by
  have digit (n : ℕ) : Measurable fun u : ℝ => ⌊n * u⌋₊ % n := … (left out)
  have first : Measurable fun d (i : Fin k) => randint d i m := by fun_prop
  have indep : IndepFun (fun d (i : Fin k) => randint d i m) (randint · k n) law :=
    ((indep_uniform.indepFun_finset (range k) {k} (by simp) measurable_uniform).comp
      (measurable_pi_lambda _ fun i : Fin k => (digit m).comp (measurable_pi_apply ⟨i, mem_range.2 i.2⟩)) ((digit n).comp (measurable_pi_apply ⟨k, mem_singleton_self k⟩)) :)
  have := law.isProbabilityMeasure_map first.aemeasurable
  --> this : IsProbabilityMeasure (Measure.map (fun d i => randint d (↑i) m) law)
  refine real_le_of_map ⟨first.prodMk (measurable_randint k n), indep.map_prod_eq_prod_map_map first.aemeasurable (by fun_prop)⟩ (t := {u | u.2 ∈ R u.1}) ?_ fun _ => id
  --> ⊢ ((Measure.map (fun a i => randint a (↑i) m) law).prod (Measure.map (fun a => randint a k n) law)).real {u | u.2 ∈ R u.1} ≤ c
  refine (prod_real .of_discrete).trans_le ((integral_mono_of_nonneg (ae_of_all _ fun _ => measureReal_nonneg) (integrable_const c) (ae_of_all _ fun u => ?_)).trans (by simp))
  --> u : Fin k → ℕ  ⊢ (fun x => ….real (Prod.mk x ⁻¹' {u | u.2 ∈ R u.1})) u ≤ (fun x => c) u
  exact (map_measureReal_apply (measurable_randint ..) .of_discrete).trans_le (le u)

lemma few_factors (le : n ≤ 2147483648 ^ k) : #{p ∈ n.primeFactors | 2147483648 ≤ p} ≤ k := by
  rcases n.eq_zero_or_pos with rfl | pos
  · simp
  refine (Nat.pow_le_pow_iff_right (by decide)).1 ((pow_card_le_prod _ id _ fun p hp => (mem_filter.1 hp).2).trans ((Nat.le_of_dvd pos ?_).trans le))
  exact (prod_dvd_prod_of_subset _ _ _ (filter_subset ..)).trans n.prod_primeFactors_dvd

lemma law_root (ne : P ≠ 0) (degree : P.natDegree ≤ n) (le : P.leadingCoeff.natAbs ≤ 2147483648 ^ k) :
    law.real {d | ∃ point : Point, point.Ok d ∧ aeval (point.basis 1 : ZMod point.modulus.p) P = 0} ≤ ∑ _ : Fin CANDIDATES, (k / (1073741824 : ℕ) : ℝ) + n / (2147483648 : ℕ) := by
  let roots (p : ℕ) := {y : ℕ | ∃ _ : Fact p.Prime, 2147483648 ≤ p ∧ (y : ZMod p) ∈ (P.aroots (ZMod p)).toFinset}
  refine real_le ((measureReal_union_le ..).trans (add_le_add ((measureReal_iUnion_fintype_le _).trans
    (sum_le_sum fun i _ => law_randint_le i (f := (2147483649 + 2 * ·)) (by simp [Set.InjOn]) (few_factors le)))
    (law_point (n := 2147483648) (m := ROWS) (fun u => roots (firstPrime (2147483649 + 2 * u ·))) fun u => ?few))) ?mem
  case mem =>
    --> ⊢ ∀ x ∈ …, x ∈ (⋃ b, {d | 2147483649 + 2 * randint d (↑b) 1073741824 ∈ {p ∈ P.leadingCoeff.natAbs.primeFactors | 2147483648 ≤ p}}) ∪ {d | randint d 150 2147483648 ∈ roots (firstPrime fun x => 2147483649 + 2 * (fun x => randint d (↑x) 1073741824) x)}
    intro d ⟨point, h, root⟩
    --> d : Draw;  point : Point;  h : point.Ok d;  root : (aeval ↑(point.basis 1)) P = 0
    --> ⊢ d ∈ (⋃ b, {d | 2147483649 + 2 * randint d (↑b) 1073741824 ∈ {p ∈ P.leadingCoeff.natAbs.primeFactors | 2147483648 ≤ p}}) ∪ {d | randint d 150 2147483648 ∈ roots (firstPrime fun x => 2147483649 + 2 * (fun x => randint d (↑x) 1073741824) x)}
    by_cases dvd : point.modulus.p ∣ P.leadingCoeff.natAbs
    --> dvd : point.modulus.p ∣ P.leadingCoeff.natAbs
    · obtain ⟨i, e⟩ := h.first
      --> i : Fin 150;  e : point.modulus.p = candidateOf d ↑i
      delta candidateOf at e
      --> e : point.modulus.p = 2147483649 + 2 * randint d (↑i) 1073741824
      refine .inl (Set.mem_iUnion_of_mem i ?_)
      --> ⊢ d ∈ {d | 2147483649 + 2 * randint d (↑i) 1073741824 ∈ …}
      simp [← e, h.prime, dvd, ne, h.size]
    --> dvd : ¬point.modulus.p ∣ P.leadingCoeff.natAbs
    · have := Fact.mk h.prime
      --> this : Fact (Nat.Prime point.modulus.p)
      have e := h.p_eq
      --> e : (firstPrime fun x => candidateOf d ↑x) = point.modulus.p
      simp only [candidateOf] at e
      --> e : (firstPrime fun x => 2147483649 + 2 * randint d (↑x) 1073741824) = point.modulus.p
      refine .inr ?_
      --> ⊢ d ∈ {d | randint d 150 2147483648 ∈ roots (firstPrime fun x => 2147483649 + 2 * (fun x => randint d (↑x) 1073741824) x)}
      rw [Set.mem_ofPred, e, ← h.start.2]
      --> ⊢ point.basis 1 ∈ roots point.modulus.p
      refine ⟨this, h.size.1, Multiset.mem_toFinset.2 (mem_aroots'.2 ⟨fun e => dvd ?_, root⟩)⟩
      --> e : Polynomial.map (algebraMap ℤ (ZMod point.modulus.p)) P = 0
      --> ⊢ point.modulus.p ∣ P.leadingCoeff.natAbs
      simpa [ZMod.intCast_zmod_eq_zero_iff_dvd, Int.natCast_dvd] using congr(coeff $e P.natDegree)
  --> u : Fin 150 → ℕ
  --> ⊢ law.real {d | randint d 150 2147483648 ∈ roots (firstPrime fun x => 2147483649 + 2 * u x)} ≤ ↑n / ↑2147483648
  generalize firstPrime _ = p
  --> p : ℕ  ⊢ law.real {d | randint d 150 2147483648 ∈ roots p} ≤ ↑n / ↑2147483648
  by_cases good : Fact p.Prime ∧ 2147483648 ≤ p
  --> good : Fact (Nat.Prime p) ∧ 2147483648 ≤ p
  · obtain ⟨_, large⟩ := good
    --> left✝ : Fact (Nat.Prime p);  large : 2147483648 ≤ p
    exact real_le (law_randint_le _ (s := (P.aroots (ZMod p)).toFinset) ((CharP.natCast_injOn_Iio (ZMod p) p).mono (Set.Iio_subset_Iio large))
      (by grw [Multiset.toFinset_card_le, card_roots', natDegree_map_le, degree])) fun _ h => h.2.2
  --> good : ¬(Fact (Nat.Prime p) ∧ 2147483648 ≤ p)
  · exact real_le (measureReal_empty.trans_le (by positivity)) fun _ h => good ⟨h.1, h.2.1⟩

theorem Likely.identity {result : Draw → ℕ} (likely : Likely result) (small : ∀ θ, Lev 0 400000 (f θ - series claim θ))
    (h : ∀ d, result d = 0 → ∀ j < 2, ∃ point : Point, point.Ok (part d j) ∧ point.Agrees DEGREE f (claimedResidue point claim)) : f = series claim := by
  replace h (d) (hd : result d = 0) (j) (hj : j < 2) : ∃ point : Point, point.Ok (part d j) ∧ point.Agrees DEGREE (f - series claim) 0 := by
    obtain ⟨point, ok, P, hP⟩ := h d hd j hj
    --> point : Point;  ok : point.Ok (part d j);  P : ℤ[X]
    --> hP : P.natDegree ≤ 32768 ∧ (∀ (θ : ℝ), (aeval (2 * cos θ)) P = f θ) ∧ (aeval ↑(point.basis 1)) P = ↑(claimedResidue point claim)
    obtain ⟨Q, hQ⟩ := ok.series (claim := claim)
    --> Q : ℤ[X]
    --> hQ : Q.natDegree ≤ 32768 ∧ (∀ (θ : ℝ), (aeval (2 * cos θ)) Q = series claim θ) ∧ (aeval ↑(point.basis 1)) Q = ↑(claimedResidue point claim)
    exact ⟨point, ok, P - Q, natDegree_sub_le_of_le hP.1 hQ.1, fun θ => by rw [map_sub, hP.2.1, hQ.2.1, Pi.sub_apply], by rw [map_sub, hP.2.2, hQ.2.2, sub_self, Nat.cast_zero]⟩
  obtain ⟨d, hd⟩ := likely.exists
  --> d : Draw;  hd : result d = 0
  obtain ⟨_, -, P, degree, value, -⟩ := h d hd 0 two_pos
  --> w✝ : Point;  P : ℤ[X];  degree : P.natDegree ≤ 32768
  --> value : ∀ (θ : ℝ), (aeval (2 * cos θ)) P = (f - series claim) θ
  by_cases zero : P = 0
  --> zero : P = 0
  · simpa [zero, funext_iff, sub_eq_zero] using fun θ => (value θ).symm
  --> zero : ¬P = 0
  refine (likely.not_negligible (real_le (law_trials (n := 2) (law_root (k := 101) zero degree ?_)) fun d hd j hj => ?_) (by rw [Fin.sum_const, nsmul_eq_mul]; norm_num [isNegligible])).elim
  swap
  --> hd✝ : result d✝ = 0;  hd : d ∈ {d | result d = 0};  j : ℕ;  hj : j < 2
  --> ⊢ part d j ∈ {d | ∃ point, point.Ok d ∧ (aeval ↑(point.basis 1)) P = 0}
  · obtain ⟨point, ok, Q, -, same, root⟩ := h d hd j hj
    --> point : Point;  ok : point.Ok (part d j);  Q : ℤ[X]
    --> same : ∀ (θ : ℝ), (aeval (2 * cos θ)) Q = (f - series claim) θ
    --> root : (aeval ↑(point.basis 1)) Q = ↑0
    exact ⟨point, ok, by rw [sub_eq_zero.1 (eq_zero_of_cos (P := P - Q) (by simp [value, same])), root, Nat.cast_zero]⟩
  --> ⊢ P.leadingCoeff.natAbs ≤ 2147483648 ^ 101
  · rw [← Nat.cast_le (α := ℝ), show 2147483648 = 2 ^ 31 from rfl, ← pow_mul, Nat.cast_pow, Nat.cast_two, two_pow_eq]
    --> ⊢ ↑P.leadingCoeff.natAbs ≤ lv (128 * ↑(31 * 101))
    exact abs_leadingCoeff_le (lv_pos _) fun θ => by rw [value]; /-> θ : ℝ  ⊢ |(f - series claim) θ| ≤ lv (128 * ↑(31 * 101)) -/ exact (small θ).le.trans lv_le

lemma Lev.card {ι : Type} {s : Finset ι} {f : ι → ℝ} (h : ∀ t ∈ s, Lev n k (f t)) (le : #s ≤ ROWS) : Lev n (3840 + k) (∑ t ∈ s, f t) := by
  refine ((two_pow 30).mul (self (n := n) (k := k))).mono.bound ((norm_sum_le_of_le _ fun t ht => (h t ht).le).trans ?_)
  --> ⊢ ∑ b ∈ s, cap n k ≤ 2 ^ 30 * cap n k
  grw [sum_const, nsmul_eq_mul, le]
  --> ⊢ ↑1073741824 * cap n k ≤ 2 ^ 30 * cap n k
  exacts [by norm_num, cap_nn]

lemma Lev.count {f : ℕ → ℝ} (h : ∀ t < m, Lev n k (f t)) (le : m ≤ ROWS := by omega) : Lev n (3840 + k) (∑ t ∈ range m, f t) := card (by simpa) (by simpa)

lemma Lev.both {x y : ℝ} (hx : Lev n a x) (hy : Lev n b y) : Lev n (max a b + 128 * 1) (x + y) :=
  ⟨by rw [cap_double, pow_one, two_mul]; /-> ⊢ ‖x + y‖ ≤ cap n (max a b) + cap n (max a b) -/ exact norm_add_le_of_le hx.mono.le hy.mono.le⟩

lemma Lev.sub {x y : ℝ} (hx : Lev n a x) (hy : Lev n b y) : Lev n (max a b + 128 * 1) (x - y) := sub_eq_add_neg x y ▸ hx.both hy.neg

lemma Lev.ite {p : Prop} [Decidable p] (h : Lev n k c) : Lev n k (if p then c else 0) := ite_cases (fun _ => h) fun _ => .zero

lemma Lev.word (le : a ≤ MAX) : Lev 0 8192 (a : ℝ) := (two_pow 64).bound (by grw [Real.norm_natCast, le]; /-> ⊢ ↑18446744073709551615 ≤ 2 ^ 64 -/ norm_num)

lemma Lev.cos (θ : ℝ) : Lev 0 128 (2 * cos θ) := two.bound (by simp [abs_cos_le_one])

lemma Lev.sub_series {θ : ℝ} (h : Lev n k c) (le : k ≤ 390000 + ONE * n := by decide) : Lev 0 400000 (c - series claim θ) := by
  have digit (a : ℕ) : Lev 0 _ ((a % 4294967296 : ℕ) - (2147483648 : ℕ) : ℝ) := (word (by omega)).sub (word (by omega))
  --> digit : ∀ (a : ℕ), Lev 0 (max 8192 8192 + 128 * 1) (↑(a % 4294967296) - ↑2147483648)
  have : Lev 0 _ (series claim θ) := count fun n _ => (count fun k _ => (digit _).mul ((two_pow _).mono (m := 0) (l := 160000))).mul (cos _)
  --> this : Lev 0 (3840 + (3840 + (max 8192 8192 + 128 * 1 + 160000) + 128)) (series claim θ)
  exact ((h.mono (m := 0) (l := 390000) le).sub this).mono (by decide)

end
end Check
end

section -- P.Sieve
/-! The high bits of the words of a sieve bound the sum of what it drops. -/
namespace Check
open Finset Classical
noncomputable section
set_option maxHeartbeats 200000
set_option maxRecDepth 512
set_option autoImplicit false

variable {it : Select} {k l m n r t rows count first last limit : ℕ} {span : ℕ → Span} {limits : ℕ → ℕ} {level : ℕ → ℕ → ℕ}

/-- `n` is a sum of clipped numbers, whose levels were raised by `shift`. -/
def Clipped (factors shift n : ℕ) (x : ℝ) : Prop := n < CLIP → x ≤ n * lv (FLOOR - shift - ONE * factors)

namespace Clipped
variable {shift factors : ℕ} {x y : ℝ}

lemma clip (le : x ≤ lv (k - shift - ONE * factors)) : Clipped factors shift (clip k) x :=
  ite_cases (P := (Clipped factors shift · x)) (fun _ _ => le.trans (lv_le_mul (le_antilog k) le_rfl)) fun _ lt => absurd lt (lt_irrefl _)

lemma zero : Clipped factors shift 0 0 := by simp [Clipped]

lemma add (hx : Clipped factors shift m x) (hy : Clipped factors shift n y) : Clipped factors shift (m + n) (x + y) := fun lt => by
  --> ⊢ x + y ≤ ↑(m + n) * lv (196608 - ↑shift - 32768 * ↑factors)
  grw [hx (by omega), hy (by omega), Nat.cast_add, add_mul]

lemma sum {s : Finset ℕ} {n : ℕ → ℕ} {x : ℕ → ℝ} (h : ∀ k ∈ s, Clipped factors shift (n k) (x k)) : Clipped factors shift (∑ k ∈ s, n k) (∑ k ∈ s, x k) := fun lt => by
  --> ⊢ ∑ k ∈ s, x k ≤ ↑(∑ k ∈ s, n k) * lv (196608 - ↑shift - 32768 * ↑factors)
  rw [Nat.cast_sum, sum_mul]
  --> ⊢ ∑ k ∈ s, x k ≤ ∑ i ∈ s, ↑(n i) * lv (196608 - ↑shift - 32768 * ↑factors)
  exact sum_le_sum fun k hk => h k hk ((single_le_sum_of_canonicallyOrdered hk).trans_lt lt)

lemma le (h : Clipped factors shift n x) (lt : n < CLIP) : x ≤ cap factors (levelOfSum n shift) := (h lt).trans cap_levelOfSum

end Clipped

def droppedPart (limit level : ℕ) : ℕ := if limit ≤ level then 0 else powerAbove (FINEST - min (limit - level) FINEST)

lemma sieve_eq (level) (le : last ≤ first + CHUNK) :
    sieve limit level first last / 2 ^ CHUNK = ∑ t ∈ Ico first last, droppedPart limit (level t) ∧ sieve limit level first last % 2 ^ CHUNK = maskOf (limit ≤ level ·) first last := by
  refine (pair_eq (Nat.lt_pow_two_of_testBit _ fun j _ => by rw [← Bool.not_eq_true, bit_maskOf]; omega)).1 ?_
  --> ⊢ sieve limit level first last = (∑ t ∈ Ico first last, droppedPart limit (level t)) * 2 ^ 44 + …
  rw [sum_Ico_eq_sum_range, sum_mul, maskOf, ← sum_add_distrib]
  --> ⊢ sieve limit level first last = ∑ x ∈ range (last - first), (droppedPart limit (level (first + x)) * 2 ^ 44 + if limit ≤ level (first + x) then power x else 0)
  exact sum_ext fun j _ => by simp only [droppedPart, loss]; /-> j : ℕ;  x✝ : j < last - first  ⊢ (if level (first + j) < limit then powerAbove (1792 - min (limit - level (first + j)) 1792) * 17592186044416 else power j) = (if limit ≤ level (first + j) then 0 else powerAbove (1792 - min (limit - level (first + j)) 1792)) * 2 ^ 44 + if limit ≤ level (first + j) then power j else 0 -/ split_ifs <;> omega

lemma le_droppedBy {s} : (∑ c ∈ s, it.bits.word c / 2 ^ CHUNK : ℕ) * lv (limit - FINEST - ONE * n) ≤ cap n (droppedBy it limit s) :=
  mul_le_lv (le_levelOfSum _ FLOOR) le_rfl (lv_nn _) (by simp only [droppedBy, Nat.reducePow]; /-> ⊢ ↑(levelOfSum (∑ x ∈ s, it.bits.word x / 17592186044416) 196608) + ↑196608 - 196608 + (↑limit - 1792 - 32768 * ↑n) ≤ ↑(levelOfSum (∑ x ∈ s, it.bits.word x / 17592186044416) 196608 + limit - 1792) - 32768 * ↑n -/ omega)

namespace Select.Ok
variable (h : it.Ok count span CHUNK fun r => sieve (limits r) (level r))
include h

theorem sieved : it.Keeps count span fun r t => limits r ≤ level r t := h.keeps fun r _ _ le j hj => by rw [← (sieve_eq _ le).2, Nat.testBit_mod_two_pow, decide_eq_true hj, Bool.true_and]

theorem dropped (hr : r < count) : (∑ t ∈ indices (span r), if limits r ≤ level r t then 0 else cap n (level r t)) ≤
    (∑ c ∈ members it.chunks.start r, it.bits.word c / 2 ^ CHUNK : ℕ) * lv (limits r - FINEST - ONE * n) := by
  rw [h.sum_words hr (by decide) (· / 2 ^ CHUNK) _ fun _ _ le => (sieve_eq _ le).1, Nat.cast_sum, sum_mul]
  --> ⊢ … ≤ ∑ i ∈ indices (span r), ↑(droppedPart (limits r) (level r i)) * …
  refine sum_le_sum fun t _ => ite_cases (fun _ => mul_nonneg (Nat.cast_nonneg _) (lv_nn _)) fun c => ?_
  --> t : ℕ;  x✝ : t ∈ indices (span r);  c : ¬limits r ≤ level r t
  --> ⊢ cap n (level r t) ≤ ↑(droppedPart (limits r) (level r t)) * lv (↑(limits r) - 1792 - 32768 * ↑n)
  rw [droppedPart, if_neg c]
  --> ⊢ cap n (level r t) ≤ ↑(powerAbove (1792 - min (limits r - level r t) 1792)) * …
  exact lv_le_mul (le_powerAbove _) le_rfl

end Select.Ok

lemma le_reduced {x : ℝ} (n : ℕ) (h : x ≤ cap n k) (le : l + ONE * m ≤ ONE * n := by omega) : x ≤ cap m (k - l) := h.trans cap_le

namespace Prune.Ok
variable {it : Prune} {span : ℕ → Span} {mass : ℕ → ℕ → ℕ} (h : it.Ok rows span mass limit)

abbrev Passes (_ : it.Ok rows span mass limit) (r t : ℕ) : Prop := limit ≤ mass r t

/-- What is lost of a candidate, if `later` is lost of each element that is kept. -/
def loss (n : ℕ) (later : ℕ → ℝ) (r t : ℕ) : ℝ := if h.Passes r t then later (it.kept.index r t) else cap (n + 1) (mass r t)

def rowLoss (n : ℕ) (later : ℕ → ℝ) (r : ℕ) : ℝ := ∑ t ∈ indices (span r), h.loss n later r t

lemma keeps : it.kept.Keeps rows span h.Passes := h.kept.sieved

/-- Element `k` is candidate `t` of row `r`. -/
structure At (r t k : ℕ) : Prop where
  row : r < rows
  mem : t ∈ indices (span r)
  passes : h.Passes r t
  index : it.kept.index r t = k

lemma at_of_mem (hr : r < rows) (hk : k ∈ members it.kept.start r) : ∃ t, h.At r t k := ((h.keeps.mem hr).1 hk).imp fun _ c => ⟨hr, c.1, c.2.1, c.2.2⟩

lemma exists_at (hk : k < it.kept.count) : ∃ r t, h.At r t k := (h.keeps.divides.owner hk).imp fun _ c => h.at_of_mem c.1 c.2

variable {h}

lemma At.member (c : h.At r t k) : k ∈ members it.kept.start r := c.index ▸ h.keeps.index_mem c.row c.mem c.passes

lemma At.lt (c : h.At r t k) : k < it.kept.count := h.keeps.divides.lt c.row c.member

lemma At.small (c : h.At r t k) : k < ROWS := c.lt.trans (h.kept.count ▸ h.kept.bits.count ▸ h.kept.bits.kept.small.2)

lemma At.find (c : h.At r t k) : it.kept.find r t = 2 * k + 1 := by rw [← c.index, ← (h.keeps.found c.row c.mem).2 c.passes, Select.index, Nat.div_add_mod]

lemma At.packed (c : h.At r t k) : choiceOf (it.kept.packed k) = ⟨r, t⟩ := c.index ▸ h.keeps.packed c.row c.mem c.passes

variable (h)

lemma none_passes (hr : r < rows) (empty : isEmpty it.kept.lists r) : {t ∈ indices (span r) | h.Passes r t} = ∅ := image_eq_empty.1 ((h.keeps.has.members hr).symm.trans (Ico_eq_empty_of_le empty))

lemma loss_nn {later} (nn : ∀ k, 0 ≤ later k) : 0 ≤ h.loss n later r t := ite_nonneg (nn _) cap_nn

lemma rowLoss_nn (r) : 0 ≤ h.rowLoss n 0 r := sum_nonneg fun _ _ => h.loss_nn fun _ => le_rfl

lemma rowLoss_eq (hr : r < rows) (later) : h.rowLoss n later r = h.rowLoss n 0 r + ∑ k ∈ members it.kept.start r, later k := by
  simp [h.keeps.sum_index hr, ← sum_add_distrib, rowLoss, loss, ite_add_ite]

theorem le_lost (n) : ∑ r ∈ range rows, h.rowLoss n 0 r ≤ cap (n + 1) it.lost := by
  grw [h.lost, ← le_droppedBy, ← h.kept.chunks.divides.sum, Nat.cast_sum, sum_mul]
  --> ⊢ ∑ r ∈ range rows, h.rowLoss n 0 r ≤ ∑ i ∈ range rows, ↑(∑ t ∈ members it.kept.chunks.start i, it.kept.bits.word t / 2 ^ 44) * lv (↑limit - 1792 - 32768 * ↑(n + 1))
  exact sum_mono fun _ => h.kept.dropped

lemma sum_last (n) : ∑ r ∈ range rows, h.rowLoss n 0 r ≤ lostBy it n := (le_reduced (n + 1) (h.le_lost n)).trans (le_realLevel _)

lemma sum_loss (n later) : ∑ r ∈ range rows, h.rowLoss n later r ≤ lostBy it n + ∑ k ∈ range it.kept.count, later k := by
  grw [sum_ext fun _ hr => h.rowLoss_eq hr _, sum_add_distrib, h.sum_last, h.keeps.divides.sum]

end Prune.Ok

end
end Check
end

section -- P.Graphs
/-! Dropping arcs or wedges changes the sum of the cycles only slightly. -/
namespace Check
open Finset Classical
noncomputable section
set_option maxHeartbeats 200000
set_option maxRecDepth 512
set_option autoImplicit false

structure Sources extends Rule where
  count : ℕ
  value : ℕ → Wave
  level : ℕ → ℕ

variable {S : Sources} {g : Graph} {T : ℕ → Prop} {U W : ℕ → ℕ → Prop} {a b c e k n low high cutoff scale : ℕ} {s : Finset ℕ} {anchors : Span} {M : Type} [AddCommMonoid M]

namespace Graph
variable (g S)

/-- The sum over the arcs from `a` to `b` whose level passes the test. -/
def between (f : Arc → M) (T : ℕ → Prop) (a b : ℕ) : M := ∑ e ∈ indices (g.row a), if (g.arc a e).column = b then if T (g.arc a e).level then f (g.arc a e) else 0 else 0

abbrev entry : (ℕ → Prop) → ℕ → ℕ → Wave := g.between (S.value ·.source)

abbrev mass : (ℕ → Prop) → ℕ → ℕ → ℝ := g.between (cap 1 ·.level)

/-- Twice the sum of the cycles that meet the anchors, and no earlier vertex. -/
def cycles (anchors : Span) : Wave := 2 * (loops (Ico anchors.first g.vertices) (g.entry S ⊤) - loops (Ico anchors.last g.vertices) (g.entry S ⊤))

structure Fits (arc : Arc) : Prop where
  column : arc.column < g.vertices
  source : arc.source < S.count
  level : S.norm (S.value arc.source) ≤ cap 1 arc.level
  exact : S.level arc.source = arc.level

structure Valid : Prop where
  small : g.vertices ≤ CODES ∧ S.count ≤ ROWS
  short {a : ℕ} : a < g.vertices → (g.row a).last < ROWS
  arc {a e : ℕ} : a < g.vertices → e ∈ indices (g.row a) → g.Fits S (g.arc a e)
  symm (T : ℕ → Prop) {a b : ℕ} : a < g.vertices → b < g.vertices → g.entry S T a b = g.entry S T b a

variable {g S}

lemma sum_between {R : Type} [Semiring R] (f : Arc → R) (x : ℕ → R) : ∑ b ∈ s, g.between f (U b) a b * x b =
    ∑ e ∈ indices (g.row a), if (g.arc a e).column ∈ s then if U (g.arc a e).column (g.arc a e).level then f (g.arc a e) * x (g.arc a e).column else 0 else 0 := by
  simp only [between, sum_mul, sum_comm (s := s), ite_mul, zero_mul, sum_ite_eq]

lemma entry_split (T) : g.entry S ⊤ a b = g.entry S T a b + g.entry S (¬T ·) a b :=
  (sum_congr rfl fun _ _ => by split_ifs <;> simp_all).trans sum_add_distrib

lemma mass_nn : 0 ≤ g.mass T a b := sum_nonneg fun _ _ => ite_nonneg (ite_nonneg cap_nn le_rfl) le_rfl

lemma mass_le : g.mass T a b ≤ g.mass ⊤ a b := sum_le_sum fun _ _ => by split_ifs <;> simp_all

lemma sum_cycles (start : ℕ → ℕ) : ∑ k ∈ range n, g.cycles S (spanOf start k) = g.cycles S ⟨start 0, start n⟩ := by
  simp only [cycles, spanOf, ← mul_sum, sum_range_sub' fun k => loops (Ico (start k) g.vertices) (g.entry S ⊤)]

lemma Valid.norm_le (h : g.Valid S) (ha : a < g.vertices) : S.norm (g.entry S T a b) ≤ g.mass T a b :=
  S.norm_sum fun _ he => by split_ifs <;> simp [(h.arc ha he).level]

end Graph

lemma indices_beyond : indices (rowBeyond g low a) = if low ≤ a then indices (g.row a) else ∅ := by
  simp only [rowBeyond, ← not_le]
  --> ⊢ indices { first := (g.row a).first, last := if ¬low ≤ a then 0 else (g.row a).last } = …
  split_ifs <;> simp [indices]

lemma mem_beyond (h : e ∈ indices (rowBeyond g low a)) : low ≤ a ∧ e ∈ indices (g.row a) := by
  rw [indices_beyond] at h
  --> h : e ∈ if low ≤ a then indices (g.row a) else ∅
  split_ifs at h <;> simp_all

lemma le_rowLevel (le : low ≤ a) (factor : ℕ → ℕ) : ∑ b ∈ s, g.mass ⊤ a b * cap 1 (factor b) ≤ cap 1 (rowLevel g low scale factor a) := by
  unfold rowLevel
  --> ⊢ … ≤ cap 1 (totalBelow (g.top a + scale) (indices (rowBeyond g low a)) (onArc g a fun b level => level + factor b) - 32768)
  rw [Graph.mass, g.sum_between, indices_beyond, if_pos le]
  --> ⊢ (∑ e ∈ indices (g.row a), if (g.arc a e).column ∈ s then if ⊤ (g.arc a e).level then cap 1 (g.arc a e).level * cap 1 (factor (g.arc a e).column) else 0 else 0) ≤ cap 1 (totalBelow (g.top a + scale) (indices (g.row a)) … - 32768)
  refine le_reduced 2 ((sum_le_sum fun _ _ => ?_).trans cap_totalBelow)
  --> x✝ : x✝¹ ∈ indices (g.row a)
  --> ⊢ (if (g.arc a x✝¹).column ∈ s then if ⊤ (g.arc a x✝¹).level then cap 1 (g.arc a x✝¹).level * cap 1 (factor (g.arc a x✝¹).column) else 0 else 0) ≤ cap 2 (onArc g a (fun b level => level + factor b) x✝¹)
  split_ifs <;> simp [onArc, cap_mul]

lemma Prune.Ok.sum_mass {it : Prune} {effect : ℕ → ℕ → ℕ → ℕ} (h : it.Ok g.vertices (rowBeyond g low) (fun a => onArc g a (effect a)) n) (reach : ℕ → ℕ → ℕ)
    (eq : ∀ a, ∀ b ∈ s, ∀ k, effect a b k = k + reach a b) : ∑ a ∈ Ico low g.vertices, ∑ b ∈ s, g.mass (¬n ≤ effect a b ·) a b * cap 2 (reach a b) ≤ cap 3 it.lost := by
  refine ((sum_le_sum fun a ha => ?_).trans (sum_le_sum_of_subset_of_nonneg (fun _ => by simp) fun _ _ _ => h.rowLoss_nn _)).trans (h.le_lost 2)
  --> a : ℕ;  ha : a ∈ Ico low g.vertices
  --> ⊢ ∑ b ∈ s, g.mass (fun x => ¬n ≤ effect a b x) a b * cap 2 (reach a b) ≤ h.rowLoss 2 0 a
  rw [Graph.mass, g.sum_between, rowLoss, indices_beyond, if_pos (mem_Ico.1 ha).1]
  --> ⊢ (∑ e ∈ indices (g.row a), if (g.arc a e).column ∈ s then if ¬n ≤ effect a (g.arc a e).column (g.arc a e).level then cap 1 (g.arc a e).level * cap 2 (reach a (g.arc a e).column) else 0 else 0) ≤ ∑ t ∈ indices (g.row a), h.loss 2 0 a t
  refine sum_le_sum fun e _ => ite_cases (fun mem => ?_) fun _ => h.loss_nn fun _ => le_rfl
  --> e : ℕ;  x✝ : e ∈ indices (g.row a);  mem : (g.arc a e).column ∈ s
  --> ⊢ (if … then … else 0) ≤ h.loss 2 0 a e
  simp only [loss, Passes, onArc, eq _ _ mem, cap_mul, ite_not, Pi.zero_apply, le_refl]

lemma sum_ranks {P : ℕ → Prop} (le : k ≤ n) (f : ℕ → Wave) : ∑ i ∈ Ico (rank P k) (rank P n), f i = ∑ a ∈ Ico k n with P a, f (rank P a) := by
  rw [sum_filter, sum_Ico_eq_sub _ le, sum_Ico_eq_sub _ (rank_mono le), sum_rank, sum_rank]

namespace Thin
variable (it : Thin)

abbrev Live : ℕ → Prop := isInhabited it.arcs.kept.start

abbrev Keeps (low cutoff a b level : ℕ) : Prop := low ≤ a ∧ cutoff + 65536 ≤ it.effect a b level

def renumber (b : ℕ) : ℕ := min (it.subgraph.index b) (it.subgraph.live.bits.count - 1)

namespace Ok
variable {it} (h : it.Ok g low cutoff)
include h

lemma keeps_symm : it.Keeps low cutoff a b k ↔ it.Keeps low cutoff b a k := by
  simp only [Keeps, h.effect]
  --> ⊢ (low ≤ a ∧ cutoff + 65536 ≤ if b < low then 0 else k + min (it.first a + it.second b) (it.first b + it.second a)) ↔ low ≤ b ∧ cutoff + 65536 ≤ if a < low then 0 else k + min (it.first b + it.second a) (it.first a + it.second b)
  split_ifs <;> omega

lemma index_eq (le : a ≤ g.vertices) : it.subgraph.index a = rank it.Live a := by
  rw [h.subgraph.index, (h.subgraph.live.placed le).find, Live]
  --> ⊢ (2 * rank (isInhabited it.arcs.kept.start) a + if a < g.vertices ∧ isInhabited it.arcs.kept.start a then 1 else 0) / 2 = rank (isInhabited it.arcs.kept.start) a
  split_ifs <;> omega

lemma vertices_eq : it.subgraph.graph.vertices = rank it.Live g.vertices := by rw [h.subgraph.graph, h.subgraph.live.count_eq]

lemma row_eq (ha : a < g.vertices) (live : it.Live a) : indices (it.subgraph.graph.row (rank it.Live a)) = members it.arcs.kept.start a := by
  simp [h.subgraph.graph, members, spanOf, h.subgraph.start, h.subgraph.vertex, divmod one_lt_two, (h.subgraph.live.placed ha.le).position ⟨ha, live⟩]

lemma sum_kept (ha : a < g.vertices) (f : Choice → Wave) : ∑ k ∈ members it.arcs.kept.start a, f (choiceOf (it.arcs.kept.packed k)) =
    ∑ e ∈ indices (g.row a), if it.Keeps low cutoff a (g.arc a e).column (g.arc a e).level then f ⟨a, e⟩ else 0 := by
  rw [h.arcs.keeps.sum ha, indices_beyond]
  --> ⊢ (∑ t ∈ if low ≤ a then indices (g.row a) else ∅, if ⋯.Passes a t then f { row := a, candidate := t } else 0) = …
  split_ifs with le
  --> le : low ≤ a
  --> ⊢ (∑ x ∈ indices (g.row a), if ⋯.Passes a x then f { row := a, candidate := x } else 0) = …
  · exact sum_congr rfl fun _ _ => if_congr (and_iff_right le).symm rfl rfl
  --> le : ¬low ≤ a  ⊢ (∑ x ∈ ∅, if ⋯.Passes a x then f { row := a, candidate := x } else 0) = …
  · simp [Keeps, le]

lemma dead (ha : a < g.vertices) (no : ¬it.Live a) : g.entry S (fun k => T k ∧ it.Keeps low cutoff a b k) a b = 0 :=
  sum_eq_zero fun e he => ite_eq_right_iff.2 fun eq => if_neg fun ⟨_, le, passes⟩ =>
    no (nonempty_Ico.1 ⟨_, h.arcs.keeps.index_mem (t := e) ha (by rwa [indices_beyond, if_pos le]) (by rwa [← eq] at passes)⟩)

lemma index_zero (le : low ≤ g.vertices) : it.subgraph.index low = 0 := (h.index_eq le).trans <| sum_vanish fun a lt => if_neg fun live =>
  lt.not_ge (mem_beyond (h.arcs.keeps.member (by omega) (left_mem_Ico.2 live)).choose_spec.1).1

lemma le_first (ha : a ∈ Ico low g.vertices) : ∑ b ∈ Ico low g.vertices, g.mass ⊤ a b ≤ cap 1 (it.first a) :=
  h.first a ▸ (le_rowLevel (mem_Ico.1 ha).1 _).trans_eq' (sum_congr rfl fun b hb => by simp [(mem_Ico.1 hb).1.not_gt, cap, lv])

variable (valid : g.Valid S)
include valid

lemma arc_eq (ha : a < g.vertices) (hk : k ∈ members it.arcs.kept.start a) : letI arc := g.arc a (choiceOf (it.arcs.kept.packed k)).candidate
    g.Fits S arc ∧ ∀ i, it.subgraph.graph.arc i k = ⟨it.renumber arc.column, arc.source, arc.level⟩ := by
  obtain ⟨e, he, -, eq⟩ := h.arcs.keeps.member ha hk
  --> e : ℕ;  he : e ∈ indices (rowBeyond g low a)
  --> eq : choiceOf (it.arcs.kept.packed k) = { row := a, candidate := e }
  replace he := (mem_beyond he).2
  --> he : e ∈ indices (g.row a)
  have lt (b) : min b (it.subgraph.live.bits.count - 1) < CODES := by have := (h.subgraph.live.count_eq.trans_le rank_le).trans valid.small.1; /-> this : it.subgraph.live.bits.count ≤ 262144 -/ omega
  simp only [h.subgraph.graph, h.subgraph.word, eq, arcOf, divmod (lt _), divmod ((valid.arc ha he).source.trans_le valid.small.2)]
  --> ⊢ Graph.Fits S g (g.arc a e) ∧ ∀ (i : ℕ), { column := min (it.subgraph.index (g.arc a e).column) (it.subgraph.live.bits.count - 1), source := (g.arc a e).source, level := (g.arc a e).level } = { column := it.renumber (g.arc a e).column, source := (g.arc a e).source, level := (g.arc a e).level }
  exact ⟨valid.arc ha he, fun _ => rfl⟩

lemma kept_symm (T : ℕ → Prop) (ha : a < g.vertices) (hb : b < g.vertices) :
    g.entry S (fun k => T k ∧ it.Keeps low cutoff a b k) a b = g.entry S (fun k => T k ∧ it.Keeps low cutoff b a k) b a := by
  simp only [valid.symm _ ha hb, h.keeps_symm (a := a)]

lemma entry_eq (ha : a < g.vertices) (hb : b < g.vertices) (first : it.Live a) (second : it.Live b) :
    it.subgraph.graph.entry S T (rank it.Live a) (rank it.Live b) = g.entry S (fun k => T k ∧ it.Keeps low cutoff a b k) a b := by
  have renumber {c} (hc : c < g.vertices) (live : it.Live c) : it.renumber c = rank it.Live c := by
    rw [renumber, h.index_eq hc.le, h.subgraph.live.count_eq, min_eq_left (Nat.le_sub_one_of_lt ((rank_lt live).2 hc))]
  trans ∑ c ∈ range g.vertices, g.entry S (fun k => T k ∧ it.Keeps low cutoff a c k) a c * if it.renumber c = rank it.Live b then 1 else 0
  --> ⊢ … = ∑ c ∈ range g.vertices, Graph.entry S g (fun k => T k ∧ it.Keeps low cutoff a c k) a c * if it.renumber c = rank it.Live b then 1 else 0
  · simp only [Graph.entry, g.sum_between]
    --> ⊢ it.subgraph.graph.between (fun x => S.value x.source) T (rank it.Live a) (rank it.Live b) = ∑ e ∈ indices (g.row a), if (g.arc a e).column ∈ range g.vertices then if T (g.arc a e).level ∧ it.Keeps low cutoff a (g.arc a e).column (g.arc a e).level then S.value (g.arc a e).source * if it.renumber (g.arc a e).column = rank it.Live b then 1 else 0 else 0 else 0
    rw [Graph.between, h.row_eq ha first, sum_congr rfl fun k hk => by rw [(h.arc_eq valid ha hk).2]]
    refine (h.sum_kept ha fun x => letI arc := g.arc a x.candidate; if it.renumber arc.column = _ then if T arc.level then S.value arc.source else 0 else 0).trans (sum_congr rfl fun e he => ?_)
    --> e : ℕ;  he : e ∈ indices (g.row a)
    --> ⊢ (if … then if it.renumber (g.arc a { row := a, candidate := e }.candidate).column = rank it.Live b then if T (g.arc a { row := a, candidate := e }.candidate).level then S.value (g.arc a { row := a, candidate := e }.candidate).source else 0 else 0 else 0) = if (g.arc a e).column ∈ range g.vertices then if T (g.arc a e).level ∧ it.Keeps low cutoff a (g.arc a e).column (g.arc a e).level then … else 0 else 0
    simp only [mem_range, (valid.arc ha he).column, if_true, mul_boole, ← ite_and]
    --> ⊢ (if … ∧ … ∧ T (g.arc a e).level then S.value (g.arc a e).source else 0) = if True ∧ (T (g.arc a e).level ∧ it.Keeps low cutoff a (g.arc a e).column (g.arc a e).level) ∧ it.renumber (g.arc a e).column = rank it.Live b then S.value (g.arc a e).source else 0
    exact if_congr (by tauto) rfl rfl
  --> ⊢ (∑ c ∈ range g.vertices, Graph.entry S g (fun k => T k ∧ it.Keeps low cutoff a c k) a c * if it.renumber c = rank it.Live b then 1 else 0) = …
  rw [sum_only hb fun c hc ne => ?_, if_pos (renumber hb second), mul_one]
  --> c : ℕ;  hc : c < g.vertices;  ne : c ≠ b
  --> ⊢ (Graph.entry S g (fun k => T k ∧ it.Keeps low cutoff a c k) a c * if it.renumber c = rank it.Live b then 1 else 0) = 0
  by_cases live : it.Live c
  --> live : it.Live c
  · rw [renumber hc live, if_neg (mt (rank_inj live second) ne), mul_zero]
  --> live : ¬it.Live c
  · rw [h.kept_symm valid T ha hc, h.dead hc live, zero_mul]

theorem valid_subgraph : it.subgraph.graph.Valid S where
  small := ⟨(h.vertices_eq.trans_le rank_le).trans valid.small.1, valid.small.2⟩
  short lt := by
    --> ⊢ (it.subgraph.graph.row a✝).last < 1073741824
    obtain ⟨a, ha, live, rfl⟩ := exists_rank (h.vertices_eq ▸ lt)
    --> a : ℕ;  ha : a < g.vertices;  live : it.Live a;  lt : rank it.Live a < it.subgraph.graph.vertices
    --> ⊢ (it.subgraph.graph.row (rank it.Live a)).last < 1073741824
    refine lt_of_le_of_lt ?_ ((h.arcs.keeps.divides.le ha).trans_lt (h.arcs.kept.count ▸ h.arcs.kept.bits.count ▸ h.arcs.kept.bits.kept.small.2))
    --> ⊢ (it.subgraph.graph.row (rank it.Live a)).last ≤ it.arcs.kept.start a.succ
    simp [h.subgraph.graph, spanOf, h.subgraph.start, h.subgraph.vertex, divmod one_lt_two, (h.subgraph.live.placed ha.le).position ⟨ha, live⟩]
  arc lt hk := by
    --> ⊢ Graph.Fits S it.subgraph.graph (it.subgraph.graph.arc a✝ e✝)
    obtain ⟨a, ha, live, rfl⟩ := exists_rank (h.vertices_eq ▸ lt)
    --> a : ℕ;  ha : a < g.vertices;  live : it.Live a;  lt : rank it.Live a < it.subgraph.graph.vertices
    --> hk : e✝ ∈ indices (it.subgraph.graph.row (rank it.Live a))
    --> ⊢ Graph.Fits S it.subgraph.graph (it.subgraph.graph.arc (rank it.Live a) e✝)
    obtain ⟨fits, eq⟩ := h.arc_eq valid ha (h.row_eq ha live ▸ hk)
    --> fits : Graph.Fits S g (g.arc a (choiceOf (it.arcs.kept.packed e✝)).candidate)
    --> eq : ∀ (i : ℕ), it.subgraph.graph.arc i e✝ = { column := it.renumber (g.arc a (choiceOf (it.arcs.kept.packed e✝)).candidate).column, source := (g.arc a (choiceOf (it.arcs.kept.packed e✝)).candidate).source, level := (g.arc a (choiceOf (it.arcs.kept.packed e✝)).candidate).level }
    exact eq _ ▸ ⟨by simp only [h.subgraph.graph, renumber] at lt ⊢; omega, fits.source, fits.level, fits.exact⟩
  symm T i j hi hj := by
    --> ⊢ Graph.entry S it.subgraph.graph T i j = Graph.entry S it.subgraph.graph T j i
    obtain ⟨a, ha, first, rfl⟩ := exists_rank (h.vertices_eq ▸ hi)
    --> a : ℕ;  ha : a < g.vertices;  first : it.Live a;  hi : rank it.Live a < it.subgraph.graph.vertices
    --> ⊢ Graph.entry S it.subgraph.graph T (rank it.Live a) j = Graph.entry S it.subgraph.graph T j (rank it.Live a)
    obtain ⟨b, hb, second, rfl⟩ := exists_rank (h.vertices_eq ▸ hj)
    --> b : ℕ;  hb : b < g.vertices;  second : it.Live b;  hj : rank it.Live b < it.subgraph.graph.vertices
    --> ⊢ Graph.entry S it.subgraph.graph T (rank it.Live a) (rank it.Live b) = Graph.entry S it.subgraph.graph T (rank it.Live b) (rank it.Live a)
    rw [h.entry_eq valid ha hb first second, h.entry_eq valid hb ha second first, h.kept_symm valid T ha hb]

lemma loops_eq (le : k ≤ g.vertices) : loops (Ico (it.subgraph.index k) it.subgraph.graph.vertices) (it.subgraph.graph.entry S ⊤) =
    loops (Ico k g.vertices) fun a b => g.entry S (True ∧ it.Keeps low cutoff a b ·) a b := by
  refine .trans ?_ (loops_filter it.Live fun a ha no _ => h.dead (mem_Ico.1 ha).2 no)
  --> ⊢ … = loops ({a ∈ Ico k g.vertices | it.Live a}) …
  simp only [loops, h.index_eq le, h.vertices_eq, sum_ranks le]
  congr! 6 <;> simp only [mem_filter, mem_Ico] at * <;> apply h.entry_eq valid <;> simp only [*]

theorem near (le : low ≤ high) (top : high ≤ g.vertices) :
    |S.sum (g.cycles S ⟨low, high⟩ - it.subgraph.graph.cycles S ⟨0, it.subgraph.index high⟩)| ≤ 2 ^ 3 * cap 3 it.arcs.lost := by
  have lt {a} (ha : a ∈ Ico low g.vertices) := (mem_Ico.1 ha).2
  --> lt : ∀ {a : ℕ}, a ∈ Ico low g.vertices → a < g.vertices
  have all := h.index_zero (le.trans top) ▸ h.loops_eq valid (le.trans top)
  --> all : loops (Ico 0 it.subgraph.graph.vertices) (Graph.entry S it.subgraph.graph ⊤) = loops (Ico low g.vertices) fun a b => Graph.entry S g (fun x => True ∧ it.Keeps low cutoff a b x) a b
  rw [Graph.cycles, Graph.cycles, h.loops_eq valid top, all, ← mul_sub, two_mul, map_add, ← two_mul, abs_mul, abs_two]
  --> ⊢ 2 * |S.sum (loops (Ico { first := low, last := high }.first g.vertices) (Graph.entry S g ⊤) - loops (Ico { first := low, last := high }.last g.vertices) (Graph.entry S g ⊤) - ((loops (Ico low g.vertices) fun a b => Graph.entry S g (fun x => True ∧ it.Keeps low cutoff a b x) a b) - loops (Ico high g.vertices) fun a b => Graph.entry S g (fun x => True ∧ it.Keeps low cutoff a b x) a b))| ≤ 2 ^ 3 * cap 3 it.arcs.lost
  grw [S.loops_near (M := g.mass ⊤) (cap 1 <| it.first ·) (cap 1 <| it.second ·) (Ico_subset_Ico_left le) (fun ha hb => valid.symm _ (lt ha) (lt hb))
    (fun ha hb => h.kept_symm valid _ (lt ha) (lt hb)) (fun a ha b => max_le (valid.norm_le (lt ha)) ((valid.norm_le (lt ha)).trans g.mass_le))
    (fun _ => h.le_first) fun a ha => h.second a ▸ le_rowLevel (mem_Ico.1 ha).1 _, ← mul_assoc]
  --> ⊢ 2 * 4 * ∑ a ∈ Ico low g.vertices, ∑ b ∈ Ico low g.vertices, S.norm (Graph.entry S g ⊤ a b - …) * min (cap 1 (it.first a) * cap 1 (it.second b)) (cap 1 (it.first b) * cap 1 (it.second a)) ≤ 2 ^ 3 * cap 3 it.arcs.lost
  rw [show (2 * 4 : ℝ) = 2 ^ 3 by norm_num]
  --> ⊢ 2 ^ 3 * … ≤ 2 ^ 3 * cap 3 it.arcs.lost
  grw [← h.arcs.sum_mass (s := Ico low g.vertices) _ fun a b hb k => by rw [h.effect]; /-> a b : ℕ;  hb : b ∈ Ico low g.vertices;  k : ℕ  ⊢ (let ownFirst := it.first a; let ownSecond := it.second a; fun b level => if b < low then 0 else level + min (ownFirst + it.second b) (it.first b + ownSecond)) b k = k + ?m.320 a b -/ exact if_neg (mem_Ico.1 hb).1.not_gt]
  --> ⊢ … ≤ 2 ^ 3 * ∑ a ∈ Ico low g.vertices, ∑ b ∈ Ico low g.vertices, g.mass (fun x => ¬cutoff + 65536 ≤ it.effect a b x) a b * cap 2 (min (it.first a + it.second b) (it.first b + it.second a))
  gcongr 3 with a ha b hb
  --> a : ℕ;  ha : a ∈ Ico low g.vertices;  b : ℕ;  hb : b ∈ Ico low g.vertices
  --> ⊢ S.norm (Graph.entry S g ⊤ a b - Graph.entry S g (fun x => True ∧ it.Keeps low cutoff a b x) a b) * min (cap 1 (it.first a) * cap 1 (it.second b)) (cap 1 (it.first b) * cap 1 (it.second a)) ≤ g.mass (fun x => ¬cutoff + 65536 ≤ it.effect a b x) a b * cap 2 (min (it.first a + it.second b) (it.first b + it.second a))
  simp only [g.entry_split (cutoff + 65536 ≤ it.effect a b ·), Keeps, (mem_Ico.1 ha).1, true_and, add_sub_cancel_left, cap_mul, ← Monotone.map_min (f := cap 2) fun _ _ _ => cap_le]
  --> ⊢ S.norm (Graph.entry S g … a b) * … ≤ g.mass (fun x => ¬cutoff + 65536 ≤ it.effect a b x) a b * cap 2 (min (it.first a + it.second b) (it.first b + it.second a))
  exact mul_le_mul_of_nonneg_right (valid.norm_le (lt ha)) cap_nn

end Ok
end Thin

namespace Graph
variable (g S anchors)

def spoke (b a : ℕ) : Wave := weightOf anchors b • g.entry S ⊤ b a

/-- The wedges from `c` to `a`, whose outer arc has a column and a level that pass the test. -/
def wedges (U : ℕ → ℕ → Prop) (c a : ℕ) : Wave := ∑ b ∈ Ico anchors.first g.vertices, g.entry S (U b) c b * g.spoke S anchors b a

def form (U : ℕ → ℕ → Prop) (c a : ℕ) : Wave := letI all := g.wedges S anchors U c a
  all * all + all * if c < anchors.last then g.wedges S anchors (fun b _ => anchors.first ≤ b ∧ b < anchors.last) c a else all

def forms (U : ℕ → ℕ → ℕ → Prop) : Wave := ∑ c ∈ Ico anchors.first g.vertices, ∑ a ∈ indices anchors, g.form S anchors (U c) c a

variable {g S anchors}

lemma between_const (f : Arc → M) (P : Prop) [Decidable P] : g.between f (fun _ => P) a b = if P then g.between f ⊤ a b else 0 := by split_ifs <;> simp [between, *]

lemma Valid.cycles_eq (valid : g.Valid S) (le : anchors.first ≤ anchors.last) (top : anchors.last ≤ g.vertices) : g.cycles S anchors = g.forms S anchors ⊤ := by
  have split (f : ℕ → Wave) := (sum_Ico_consecutive f le top).symm
  --> split : ∀ (f : ℕ → Wave), ∑ i ∈ Ico anchors.first g.vertices, f i = ∑ i ∈ Ico anchors.first anchors.last, f i + ∑ i ∈ Ico anchors.last g.vertices, f i
  rw [cycles, ← loops_split (fun ha hb => valid.symm _ (mem_Ico.1 ha).2 (mem_Ico.1 hb).2) (Ico_subset_Ico_right top) (Ico_subset_Ico_left le) split]
  have inside {b} (hb : b ∈ Ico anchors.first anchors.last) := mem_Ico.1 hb
  --> inside : ∀ {b : ℕ}, b ∈ Ico anchors.first anchors.last → anchors.first ≤ b ∧ b < anchors.last
  --> ⊢ (long)
  have outside {b} (hb : b ∈ Ico anchors.last g.vertices) := (mem_Ico.1 hb).1.not_gt
  --> outside : ∀ {b : ℕ}, b ∈ Ico anchors.last g.vertices → ¬b < anchors.last  ⊢ (long)
  simp +contextual only [forms, form, wedges, split, indices, spoke, weightOf, inside, outside, and_false, and_self, entry, between_const, if_true, if_false, Pi.top_apply,
    one_smul, two_smul, two_mul, mul_add, sum_add_distrib, zero_mul, sum_const_zero, add_zero]

end Graph

lemma weightOf_eq {R : Type} [Semiring R] : 2 ^ (weightOf anchors b - 1) = (weightOf anchors b : R) := by unfold weightOf; /-> ⊢ 2 ^ ((if b < anchors.last then 1 else 2) - 1) = ↑(if b < anchors.last then 1 else 2) -/ split_ifs <;> simp

namespace Wedges

abbrev Keeps (it : Wedges) (cutoff c b level : ℕ) : Prop := cutoff + 65536 ≤ it.effect c b level

namespace Ok
variable {it : Wedges} (h : it.Ok g anchors cutoff) (valid : g.Valid S)
include h valid

omit valid in
lemma le_first (hb : b ∈ Ico anchors.first g.vertices) : weightOf anchors b * ∑ a ∈ indices anchors, g.mass ⊤ b a ≤ cap 1 (it.first b) := by
  rw [mem_Ico] at hb
  --> hb : anchors.first ≤ b ∧ b < g.vertices
  grw [h.first, cap_double, ← cap_totalBelow, weightOf_eq, funext h.inner.start]
  --> ⊢ … ≤ ↑(weightOf anchors b) * ∑ t ∈ members it.anchored.start b, cap 1 (g.arc b (it.inner.candidate t)).level
  simp only [h.inner.candidate]
  --> ⊢ … ≤ ↑(weightOf anchors b) * ∑ x ∈ members it.anchored.start b, cap 1 (g.arc b (choiceOf (it.anchored.packed x)).candidate).level
  rw [h.anchored.masks.sum hb.2 fun x => cap 1 (g.arc b x.candidate).level, indices_beyond, if_pos hb.1]
  --> ⊢ … ≤ ↑(weightOf anchors b) * ∑ t ∈ indices (g.row b), if anchors.first ≤ (g.arc b t).column ∧ (g.arc b t).column < anchors.last then cap 1 (g.arc b { row := b, candidate := t }.candidate).level else 0
  exact (congrArg _ (by simpa [mem_indices] using! g.sum_between (s := indices anchors) (U := ⊤) (a := b) (cap 1 ·.level) 1)).le

lemma sum_spokes (hb : b ∈ Ico anchors.first g.vertices) : ∑ a ∈ indices anchors, S.norm (g.spoke S anchors b a) ≤ cap 1 (it.first b) := by
  simp only [Graph.spoke, ← Nat.cast_smul_eq_nsmul ℝ, map_smul_eq_mul, ← mul_sum, Real.norm_natCast]
  --> ⊢ ↑(weightOf anchors b) * ∑ i ∈ indices anchors, S.norm (Graph.entry S g ⊤ b i) ≤ cap 1 (it.first b)
  grw [← h.le_first hb, sum_le_sum fun _ _ => valid.norm_le (mem_Ico.1 hb).2]

lemma sum_products (hc : c ∈ Ico anchors.first g.vertices) (U W) : |S.sum (∑ a ∈ indices anchors, g.wedges S anchors U c a * g.wedges S anchors W c a)| ≤
    ∑ b ∈ Ico anchors.first g.vertices, g.mass (U b) c b * cap 2 (it.first b + it.second c) := by
  rw [mem_Ico] at hc
  --> hc : anchors.first ≤ c ∧ c < g.vertices
  rw [map_sum]
  --> ⊢ |∑ x ∈ indices anchors, S.sum (Graph.wedges S g anchors U c x * Graph.wedges S g anchors W c x)| ≤ …
  refine (norm_sum_le_of_le (E := ℝ) _ fun a ha => (S.holder_sums ..).trans <| mul_le_mul_of_nonneg_left (c := cap 1 (it.second c)) ?_ (by positivity)).trans ?_
  --> a : ℕ;  ha : a ∈ indices anchors
  --> ⊢ ∑ k ∈ Ico anchors.first g.vertices, S.norm (Graph.entry S g (W k) c k) * S.norm (Graph.spoke S g anchors k a) ≤ cap 1 (it.second c)
  · exact h.second c ▸ (le_rowLevel hc.1 _).trans' (sum_le_sum fun b hb => mul_le_mul ((valid.norm_le hc.2).trans g.mass_le)
      ((h.sum_spokes valid hb).trans' (single_le_sum (f := fun a => S.norm (g.spoke S anchors b a)) (by simp) ha)) (apply_nonneg ..) g.mass_nn)
  --> ⊢ ∑ b ∈ indices anchors, (∑ k ∈ Ico anchors.first g.vertices, S.norm (Graph.entry S g (U k) c k) * S.norm (Graph.spoke S g anchors k b)) * cap 1 (it.second c) ≤ …
  rw [← sum_mul, sum_comm, sum_mul]
  --> ⊢ ∑ i ∈ Ico anchors.first g.vertices, (∑ x ∈ indices anchors, S.norm (Graph.entry S g (U i) c i) * S.norm (Graph.spoke S g anchors i x)) * cap 1 (it.second c) ≤ …
  refine sum_le_sum fun b hb => ?_
  --> b : ℕ;  hb : b ∈ Ico anchors.first g.vertices
  --> ⊢ (∑ x ∈ indices anchors, S.norm (Graph.entry S g (U b) c b) * S.norm (Graph.spoke S g anchors b x)) * cap 1 (it.second c) ≤ …
  rw [← mul_sum, ← cap_mul (n := 1) (m := 1), ← mul_assoc]
  --> ⊢ (S.norm (Graph.entry S g (U b) c b) * ∑ i ∈ indices anchors, S.norm (Graph.spoke S g anchors b i)) * cap 1 (it.second c) ≤ g.mass (U b) c b * cap 1 (it.first b) * cap 1 (it.second c)
  exact mul_le_mul_of_nonneg_right (mul_le_mul (valid.norm_le hc.2) (h.sum_spokes valid hb) (by positivity) g.mass_nn) cap_nn

theorem near (le : anchors.first ≤ anchors.last) (top : anchors.last ≤ g.vertices) :
    |S.sum (g.cycles S anchors - g.forms S anchors (it.Keeps cutoff))| ≤ 2 ^ 2 * cap 3 it.large.lost := by
  grw [← h.large.sum_mass (s := Ico anchors.first g.vertices) (fun c b => it.first b + it.second c) (by simp [h.effect, add_assoc])]
  --> ⊢ … ≤ 2 ^ 2 * ∑ a ∈ Ico anchors.first g.vertices, ∑ b ∈ Ico anchors.first g.vertices, g.mass (fun x => ¬cutoff + 65536 ≤ it.effect a b x) a b * cap 2 (it.first b + it.second a)
  rw [valid.cycles_eq le top, Graph.forms, Graph.forms, ← sum_sub_distrib, map_sum, mul_sum]
  --> ⊢ |∑ x ∈ Ico anchors.first g.vertices, S.sum (∑ a ∈ indices anchors, Graph.form S g anchors (⊤ x) x a - ∑ a ∈ indices anchors, Graph.form S g anchors (it.Keeps cutoff x) x a)| ≤ ∑ i ∈ Ico anchors.first g.vertices, 2 ^ 2 * ∑ b ∈ Ico anchors.first g.vertices, g.mass (fun x => ¬cutoff + 65536 ≤ it.effect i b x) i b * cap 2 (it.first b + it.second i)
  refine norm_sum_le_of_le (E := ℝ) _ fun c hc => ?_
  --> c : ℕ;  hc : c ∈ Ico anchors.first g.vertices
  --> ⊢ ‖S.sum (∑ a ∈ indices anchors, Graph.form S g anchors (⊤ c) c a - ∑ a ∈ indices anchors, Graph.form S g anchors (it.Keeps cutoff c) c a)‖ ≤ 2 ^ 2 * ∑ b ∈ Ico anchors.first g.vertices, g.mass (fun x => ¬cutoff + 65536 ≤ it.effect c b x) c b * cap 2 (it.first b + it.second c)
  let lost (W) := ∑ a ∈ indices anchors, g.wedges S anchors (¬it.Keeps cutoff c · ·) c a * g.wedges S anchors W c a
  have split (a) : g.wedges S anchors ⊤ c a = g.wedges S anchors (it.Keeps cutoff c) c a + g.wedges S anchors (¬it.Keeps cutoff c · ·) c a := by
    simp only [Graph.wedges, ← sum_add_distrib, ← add_mul, ← g.entry_split, Pi.top_apply]
  have le (W) : |S.sum (lost W)| ≤ _ := h.sum_products valid hc (¬cutoff + 65536 ≤ it.effect c · ·) W
  --> le : ∀ (W : ℕ → ℕ → Prop), |S.sum (lost W)| ≤ ∑ b ∈ Ico anchors.first g.vertices, g.mass (fun x2 => ¬cutoff + 65536 ≤ it.effect c b x2) c b * cap 2 (it.first b + it.second c)
  trans |S.sum (lost ⊤ + lost (it.Keeps cutoff c) + if c < anchors.last then lost fun b _ => anchors.first ≤ b ∧ b < anchors.last else lost ⊤ + lost (it.Keeps cutoff c))|
  --> ⊢ … ≤ |S.sum (lost ⊤ + lost (it.Keeps cutoff c) + if c < anchors.last then lost fun b x => anchors.first ≤ b ∧ b < anchors.last else lost ⊤ + lost (it.Keeps cutoff c))|
  · refine (congrArg (|S.sum ·|) ?_).le
    --> ⊢ … - … = lost ⊤ + lost (it.Keeps cutoff c) + …
    unfold Graph.form
    split_ifs <;> simp only [lost, ← sum_add_distrib, ← sum_sub_distrib, Pi.top_apply, split] <;> congr! 1 <;> ring
  --> ⊢ |S.sum (lost ⊤ + lost (it.Keeps cutoff c) + if c < anchors.last then lost fun b x => anchors.first ≤ b ∧ b < anchors.last else lost ⊤ + lost (it.Keeps cutoff c))| ≤ …
  split_ifs <;> simp only [map_add] <;> repeat grw [abs_add_le]
  --> h✝ : c < anchors.last  ⊢ |S.sum (lost ⊤)| + |S.sum (lost (it.Keeps cutoff c))| + |S.sum (lost …)| ≤ …
  all_goals linarith [le ⊤, le (it.Keeps cutoff c), le fun b _ => anchors.first ≤ b ∧ b < anchors.last, abs_nonneg (S.sum (lost ⊤))]

end Ok
end Wedges

end
end Check
end

section -- P.Lottery
/-! Bounded estimates that are nearly unbiased, and the tail of the sum of their scores. -/
namespace Check
open Finset MeasureTheory Chance Classical
noncomputable section
set_option maxHeartbeats 200000
set_option maxRecDepth 512
set_option autoImplicit false

variable {f g : Draw → ℝ} {F : ℕ → Draw → ℝ} {b c v w K : ℝ} {V : ℕ → ℝ} {n r N top : ℕ} {terms : ℕ → Span} {share : ℕ → ℕ → ℕ}

lemma integral_part (h : Integrable f law) (i) : ∫ d, f (part d i) ∂law = ∫ d, f d ∂law := by
  … (left out)

lemma integral_parts (h : ∀ i < n, Integrable (F i) law) : ∫ d, ∏ i ∈ range n, F i (part d i) ∂law = ∏ i ∈ range n, ∫ d, F i d ∂law := by
  simp only [prod_range]
  --> ⊢ ∫ (d : Draw), ∏ i, F (↑i) (part d ↑i) ∂law = ∏ i, ∫ (d : Draw), F (↑i) d ∂law
  exact ((indep_part.precomp Fin.val_injective).integral_fun_prod_comp (f := fun i : Fin n => F i) (fun _ => (measurable_part _).aemeasurable) fun i => (law_part i).map_eq.symm ▸ (h i i.2).1).trans
    (prod_congr rfl fun i _ => integral_part (h i i.2) i)

lemma integral_tickets {s : Finset ℕ} (lt : ∀ k ∈ s, k < N) (h : Integrable f law) : letI g (d) := if ticketOf d N ∈ s then f (part d 1) else 0
    Integrable g law ∧ ∫ d, g d ∂law = #s / N * ∫ d, f d ∂law := by
  have set : MeasurableSet ((randint · 0 N) ⁻¹' s) := measurable_randint _ _ trivial
  have both := integral_parts (n := 2) (F := fun i => if i = 0 then ((randint · 0 N) ⁻¹' s).indicator 1 else f) fun _ _ => ite_cases (fun _ => (integrable_const _).indicator set) fun _ => h
  --> both : ∫ (d : Draw), ∏ i ∈ range 2, (if i = 0 then ((fun x => randint x 0 N) ⁻¹' ↑s).indicator 1 else f) (part d i) ∂law = ∏ i ∈ range 2, ∫ (d : Draw), (if i = 0 then ((fun x => randint x 0 N) ⁻¹' ↑s).indicator 1 else f) d ∂law
  simp only [prod_range_succ, if_true, integral_indicator_one set] at both
  --> both : ∫ (d : Draw), (∏ i ∈ range 0, …) * … 1 (part d 0) * (if 1 = 0 then ((fun x => randint x 0 N) ⁻¹' ↑s).indicator 1 else f) (part d 1) ∂law = (∏ i ∈ range 0, ∫ (d : Draw), (if i = 0 then ((fun x => randint x 0 N) ⁻¹' ↑s).indicator 1 else f) d ∂law) * law.real ((fun x => randint x 0 N) ⁻¹' ↑s) * ∫ (d : Draw), (if 1 = 0 then ((fun x => randint x 0 N) ⁻¹' ↑s).indicator 1 else f) d ∂law
  rw [← sum_measureReal_preimage_singleton s fun _ _ => measurable_randint _ _ trivial, sum_eq_card_nsmul (f := fun k => law.real (_ ⁻¹' {k})) fun k hk => law_randint 0 (lt k hk)] at both
  --> both : … = … * #s • (1 / ↑N) * …
  refine ⟨(((law_part 1).integrable_comp_of_integrable h).indicator (measurable_part 0 set)).congr (ae_of_all _ fun _ => if_congr .rfl rfl rfl), ?_⟩
  --> ⊢ ∫ (d : Draw), (fun d => if ticketOf d N ∈ s then f (part d 1) else 0) d ∂law = ↑(#s) / ↑N * ∫ (d : Draw), f d ∂law
  simpa [Set.indicator, ticketOf, div_eq_mul_inv] using! both

structure Estimates (f : Draw → ℝ) (v b : ℝ) : Prop where
  integrable : Integrable f law
  le (d) : |f d| ≤ b
  near : |∫ d, f d ∂law - v| ≤ b / 2 ^ 28

def heldBy (span : Span) (share : ℕ → ℕ) (t : ℕ) : Finset ℕ := Ico (∑ k ∈ Ico span.first t, share k) (∑ k ∈ Ico span.first (t + 1), share k)

lemma sampler_cases (lt : (terms r).last < BLANK) (d) : ∑ t ∈ indices (terms r), share r t ≤ ticketOf d N ∧ sampler terms share N r F d = 0 ∨
    ∃ t ∈ indices (terms r), ticketOf d N ∈ heldBy (terms r) (share r) t ∧ sampler terms share N r F d = F t (part d 1) * N / share r t := by
  let P (t) := ∑ k ∈ Ico (terms r).first t, share r k ≤ ticketOf d N
  obtain ⟨high, eq, cases⟩ : ∃ high, (letI t := if P high then BLANK else search (terms r).first high P
      sampler terms share N r F d = if t = BLANK then 0 else F t (part d 1) * N / (∑ k ∈ Ico t (t + 1), share r k : ℕ)) ∧ (high = (terms r).last ∨ high < (terms r).last ∧ ¬P high) :=
    ⟨_, rfl, by dsimp only; split_ifs; /-> h✝ : (terms r).first + 30 < (terms r).last ∧ ¬∑ t ∈ Ico (terms r).first ((terms r).first + 30), share r t ≤ ticketOf d N  ⊢ (terms r).first + 30 = (terms r).last ∨ (terms r).first + 30 < (terms r).last ∧ ¬P ((terms r).first + 30) -/ exacts [.inr ‹_›, .inr ‹_›, .inl rfl]⟩
  rw [eq]
  by_cases past : P high
  --> past : P high  ⊢ (long)
  · exact .inl ⟨(cases.resolve_right (·.2 past) ▸ past : P _), by simp only [past, if_true]⟩
  --> past : ¬P high  ⊢ (long)
  have found := search_found (test := P) (low := (terms r).first) (high := high) (by simp [P]) (by omega)
  --> found : Found (terms r).first high P 1 (search (terms r).first high P)  ⊢ (long)
  rw [if_neg past]
  generalize search _ high P = t at found
  --> t : ℕ;  found : Found (terms r).first high P 1 t
  --> ⊢ … ∧ (if t = 1073741824 then 0 else F t (part d 1) * ↑N / ↑(∑ k ∈ Ico t (t + 1), share r k)) = 0 ∨ ∃ t_1 ∈ indices (terms r), ticketOf d N ∈ heldBy (terms r) (share r) t_1 ∧ (if t = 1073741824 then 0 else F t (part d 1) * ↑N / ↑(∑ k ∈ Ico t (t + 1), share r k)) = F t_1 (part d 1) * ↑N / ↑(share r t_1)
  have order {s t} (hs : P s) (ht : ¬P t) : s < t := lt_of_not_ge fun le => ht (le_trans (by gcongr) hs)
  have below := order found.passes past
  --> below : t < high
  have above := order (s := (terms r).first) (by simp [P]) (found.fails below)
  --> above : (terms r).first < t + 1
  exact .inr ⟨t, mem_indices.2 (by omega), mem_Ico.2 ⟨found.passes, not_le.1 (found.fails below)⟩, by rw [if_neg (by omega), Nat.Ico_succ_singleton, sum_singleton]⟩

namespace Estimates

lemma mono (h : Estimates f v b) (e : v = w) (le : b ≤ c) : Estimates f w c := ⟨h.integrable, fun d => (h.le d).trans le, by grw [← e, h.near, le]⟩

lemma shift (h : Estimates f v b) (le : |w| ≤ c) : Estimates f (v + w) (b + 2 ^ 28 * c) :=
  ⟨h.integrable, fun d => by linarith [h.le d, abs_nonneg w], by grw [← sub_sub, abs_sub]; /-> ⊢ |∫ (d : Draw), f d ∂law - v| + |w| ≤ (b + 2 ^ 28 * c) / 2 ^ 28 -/ linarith [h.near]⟩

lemma const (le : |c| ≤ b) (near : |c - v| ≤ b / 2 ^ 28) : Estimates (fun _ => c) v b := ⟨integrable_const _, fun _ => le, by simpa using near⟩

lemma zero (nn : 0 ≤ b) : Estimates (fun _ => 0) 0 b := const (by simpa) (by simp; /-> ⊢ 0 ≤ b / 2 ^ 28 -/ positivity)

lemma mul (h : Estimates f v b) (le : |c| ≤ K) : Estimates (c * f ·) (c * v) (K * b) :=
  ⟨h.integrable.const_mul c, fun d => norm_mul_le_of_le (α := ℝ) le (h.le d), by rw [integral_const_mul, ← mul_sub, mul_div_assoc]; /-> ⊢ |c * (∫ (a : Draw), f a ∂law - v)| ≤ K * (b / 2 ^ 28) -/ exact norm_mul_le_of_le (α := ℝ) le h.near⟩

lemma ite {P : Prop} {_ : Decidable P} (nn : 0 ≤ b) (h : P → Estimates f v b) : Estimates (if P then f · else 0) (if P then v else 0) b := by
  split_ifs with c
  --> c : P  ⊢ Estimates (fun x => f x) v b
  exacts [h c, zero nn]

theorem sampler (lt : (terms r).last < BLANK) (le : ∑ t ∈ indices (terms r), share r t ≤ N) (nn : 0 ≤ K)
    (h : ∀ t ∈ indices (terms r), if share r t = 0 then V t = 0 else Estimates (F t) (V t) (K * share r t)) : Estimates (sampler terms share N r F) (∑ t ∈ indices (terms r), V t) (K * N) := by
  let G (t d) := if ticketOf d N ∈ heldBy (terms r) (share r) t then F t (part d 1) * N / share r t else 0
  have order {k s t} (hk : k ∈ heldBy (terms r) (share r) s) (lt : s < t) : k < ∑ t ∈ Ico (terms r).first t, share r t := (mem_Ico.1 hk).2.trans_le (by gcongr; /-> k s t : ℕ;  hk : k ∈ heldBy (terms r) (share r) s;  lt : s < t  ⊢ s + 1 ≤ t -/ exact lt)
  have card {t} (ht : t ∈ indices (terms r)) : #(heldBy (terms r) (share r) t) = share r t := by simp [heldBy, sum_Ico_succ_top (mem_indices.1 ht).1]
  have held {t} (ht : t ∈ indices (terms r)) (ne : share r t ≠ 0) := if_neg ne ▸ h t ht
  --> held : ∀ {t : ℕ}, t ∈ indices (terms r) → share r t ≠ 0 → Estimates (F t) (V t) (K * ↑(share r t))
  have each (t) (ht : t ∈ indices (terms r)) : Integrable (G t) law ∧ |∫ d, G t d ∂law - V t| ≤ K * share r t / 2 ^ 28 := by
    by_cases zero : share r t = 0
    --> zero : share r t = 0
    · simp [G, card_eq_zero.1 ((card ht).trans zero), zero, (if_pos zero).mp (h t ht)]
    --> zero : ¬share r t = 0
    have pos : N ≠ 0 := by have := (single_le_sum_of_canonicallyOrdered ht).trans le; /-> this : share r t ≤ N -/ omega
    refine (integral_tickets (fun k hk => (order hk (mem_indices.1 ht).2).trans_le le) (((held ht zero).integrable.mul_const N).div_const (share r t))).imp_right fun e => ?_
    --> e : ∫ (d : Draw), (fun d => if ticketOf d N ∈ heldBy (terms r) (share r) t then F t (part d 1) * ↑N / ↑(share r t) else 0) d ∂law = ↑(#(heldBy (terms r) (share r) t)) / ↑N * ∫ (d : Draw), F t d * ↑N / ↑(share r t) ∂law
    --> ⊢ |∫ (d : Draw), G t d ∂law - V t| ≤ K * ↑(share r t) / 2 ^ 28
    refine (congrArg (|· - V t|) (e.trans ?_)).trans_le (held ht zero).near
    --> ⊢ ↑(#(heldBy (terms r) (share r) t)) / ↑N * ∫ (d : Draw), F t d * ↑N / ↑(share r t) ∂law = ∫ (d : Draw), F t d ∂law
    rw [integral_div, integral_mul_const, card ht]
    --> ⊢ ↑(share r t) / ↑N * ((∫ (a : Draw), F t a ∂law) * ↑N / ↑(share r t)) = ∫ (d : Draw), F t d ∂law
    field_simp
  have eq : Check.sampler terms share N r F = fun d => ∑ t ∈ indices (terms r), G t d := funext fun d => by
    --> d : Draw  ⊢ Check.sampler terms share N r F d = ∑ t ∈ indices (terms r), G t d
    rcases sampler_cases (share := share) (N := N) (F := F) lt d with ⟨le, e⟩ | ⟨t, ht, mem, e⟩
    --> le : ∑ t ∈ indices (terms r), share r t ≤ ticketOf d N;  e : Check.sampler terms share N r F d = 0
    · rw [e, sum_eq_zero fun t ht => if_neg fun mem => (order mem (mem_indices.1 ht).2).not_ge le]
    --> t : ℕ;  ht : t ∈ indices (terms r);  mem : ticketOf d N ∈ heldBy (terms r) (share r) t
    --> e : Check.sampler terms share N r F d = F t (part d 1) * ↑N / ↑(share r t)
    rw [e, sum_eq_single_of_mem t ht fun s _ ne => if_neg fun other => ne.lt_or_gt.elim (order other · |>.not_ge (mem_Ico.1 mem).1) (order mem · |>.not_ge (mem_Ico.1 other).1)]
    --> ⊢ F t (part d 1) * ↑N / ↑(share r t) = if ticketOf d N ∈ heldBy (terms r) (share r) t then F t (part d 1) * ↑N / ↑(share r t) else 0
    exact (if_pos mem).symm
  refine ⟨eq ▸ integrable_finsetSum _ fun t ht => (each t ht).1, fun d => ?_, ?_⟩
  --> d : Draw  ⊢ |Check.sampler terms share N r F d| ≤ K * ↑N
  · rcases sampler_cases (share := share) (N := N) (F := F) lt d with ⟨-, e⟩ | ⟨t, ht, mem, e⟩ <;> rw [e]
    --> e : Check.sampler terms share N r F d = 0  ⊢ |0| ≤ K * ↑N
    · exact abs_zero.trans_le (by positivity)
    --> t : ℕ;  ht : t ∈ indices (terms r);  mem : ticketOf d N ∈ heldBy (terms r) (share r) t
    --> e : Check.sampler terms share N r F d = F t (part d 1) * ↑N / ↑(share r t)
    --> ⊢ |F t (part d 1) * ↑N / ↑(share r t)| ≤ K * ↑N
    have ne := card ht ▸ card_ne_zero_of_mem mem
    --> ne : share r t ≠ 0
    grw [abs_div, abs_mul, (held ht ne).le, Nat.abs_cast, Nat.abs_cast, mul_right_comm, mul_div_cancel_right₀ _ (Nat.cast_ne_zero.2 ne)]
  --> ⊢ |∫ (d : Draw), Check.sampler terms share N r F d ∂law - ∑ t ∈ indices (terms r), V t| ≤ K * ↑N / 2 ^ 28
  rw [eq, integral_finsetSum _ fun t ht => (each t ht).1, ← sum_sub_distrib]
  --> ⊢ |∑ x ∈ indices (terms r), (∫ (a : Draw), G x a ∂law - V x)| ≤ K * ↑N / 2 ^ 28
  grw [← le, Nat.cast_sum, mul_sum, sum_div]
  --> ⊢ … ≤ ∑ i ∈ indices (terms r), K * ↑(share r i) / 2 ^ 28
  exact norm_sum_le_of_le (E := ℝ) _ fun t ht => (each t ht).2

end Estimates

lemma powerAbove_le (k : ℕ) : powerAbove k ≤ 1.0001 * lv k + 1 := by
  have near := (fraction_near k).2
  --> near : ↑(fraction (k % 128) - 512 + 1) ≤ lv ↑(3072 + k % 128)
  have split : lv k * 2 ^ 24 = lv (3072 + k % 128 : ℕ) * 2 ^ min (k / 128) 24 * 2 ^ (k / 128 - 24) := by simp only [two_pow_eq, ← lv_add]; congr 1; /-> ⊢ ↑k + 128 * ↑24 = ↑(3072 + k % 128) + 128 * ↑(min (k / 128) 24) + 128 * ↑(k / 128 - 24) -/ omega
  have large : 2 ^ 24 ≤ lv (3072 + k % 128 : ℕ) := (two_pow_eq _).trans_le lv_le
  have fraction : fraction (k % 128) ≤ 1.00005 * lv (3072 + k % 128 : ℕ) := by
    grw [le_tsub_add (b := fraction _) (a := 512)]
    --> ⊢ ↑(fraction (k % 128) - 512 + 512) ≤ 1.00005 * lv ↑(3072 + k % 128)
    push_cast at *
    --> near : ↑(fraction (k % 128) - 512) + 1 ≤ lv (3072 + ↑k % 128)
    --> split : lv ↑k * 2 ^ 24 = lv (3072 + ↑k % 128) * 2 ^ min (k / 128) 24 * 2 ^ (k / 128 - 24)
    --> large : 2 ^ 24 ≤ lv (3072 + ↑k % 128)
    --> ⊢ ↑(fraction (k % 128) - 512) + 512 ≤ 1.00005 * lv (3072 + ↑k % 128)
    linarith
  have tail : 2 ^ (k / 128 - 24) * 2 ^ 24 ≤ lv k + 2 ^ 24 := by
    simp only [two_pow_eq, ← lv_add]
    --> ⊢ lv (128 * ↑(k / 128 - 24) + 128 * ↑24) ≤ lv ↑k + lv (128 * ↑24)
    rcases le_total (k / 128) 24 with c | c
    --> c : k / 128 ≤ 24
    exacts [le_add_of_nonneg_of_le (lv_nn _) lv_le, le_add_of_le_of_nonneg lv_le (lv_nn _)]
  grw [powerAbove, Nat.cast_mul, Nat.cast_succ, Nat.cast_div_le, Nat.cast_mul, fraction]
  --> ⊢ (1.00005 * lv ↑(3072 + k % 128) * ↑(2 ^ min (k / 128) 24) / ↑16777216 + 1) * ↑(2 ^ (k / 128 - 24)) ≤ 1.0001 * lv ↑k + 1
  push_cast at *
  --> near : ↑(fraction (k % 128) - 512) + 1 ≤ lv (3072 + ↑k % 128)
  --> split : lv ↑k * 2 ^ 24 = lv (3072 + ↑k % 128) * 2 ^ min (k / 128) 24 * 2 ^ (k / 128 - 24)
  --> large : 2 ^ 24 ≤ lv (3072 + ↑k % 128)
  --> fraction : ↑(Check.fraction (k % 128)) ≤ 1.00005 * lv (3072 + ↑k % 128)
  --> ⊢ (1.00005 * lv (3072 + ↑k % 128) * 2 ^ min (k / 128) 24 / 16777216 + 1) * 2 ^ (k / 128 - 24) ≤ 1.0001 * lv ↑k + 1
  linarith [lv_nn k]

lemma allotted_near (n top k) : cap n k * 2 ^ 50 ≤ allotted top k * cap n top ∧ allotted top k * cap n top ≤ 1.0001 * (cap n k * 2 ^ 50) + 3 * cap n top := by
  rw [cap, two_pow_eq, ← lv_add]
  --> ⊢ lv (↑k - 32768 * ↑n + 128 * ↑50) ≤ ↑(allotted top k) * cap n top ∧ ↑(allotted top k) * cap n top ≤ 1.0001 * lv (↑k - 32768 * ↑n + 128 * ↑50) + 3 * cap n top
  refine ⟨lv_le_mul (le_antilog _) le_rfl, ?_⟩
  --> ⊢ ↑(allotted top k) * cap n top ≤ 1.0001 * lv (↑k - 32768 * ↑n + 128 * ↑50) + 3 * cap n top
  have : lv (k + 203008 - top - FLOOR : ℕ) * cap n top ≤ lv (k - ONE * n + 128 * (50 : ℕ)) + cap n top := by
    rw [cap, ← lv_add]
    --> ⊢ lv (↑(k + 203008 - top - 196608) + (↑top - 32768 * ↑n)) ≤ lv (↑k - 32768 * ↑n + 128 * ↑50) + lv (↑top - 32768 * ↑n)
    rcases le_total (k + 6400) top with c | c
    --> c : k + 6400 ≤ top
    exacts [le_add_of_nonneg_of_le (lv_nn _) lv_le, le_add_of_le_of_nonneg lv_le (lv_nn _)]
  have pos := cap_pos n top
  --> pos : 0 < cap n top
  grw [allotted, antilog, powerAbove_le]
  --> ⊢ (1.0001 * lv ↑(k + 203008 - top - 196608) + 1) * cap n top ≤ …
  push_cast at *
  --> this : lv ↑(k + 203008 - top - 196608) * cap n top ≤ lv (↑k - 32768 * ↑n + 6400) + cap n top
  --> ⊢ … ≤ 1.0001 * lv (↑k - 32768 * ↑n + 6400) + 3 * cap n top
  linarith

theorem Estimates.allotted (P : ℕ → Prop) [DecidablePred P] {level : ℕ → ℕ} (lt : (terms r).last < BLANK) (e : ∀ t, share r t = if P t then allotted top (level t) else 0)
    (le : (∑ t ∈ indices (terms r), if P t then cap n (level t) else 0) ≤ cap n top) (nn : 0 ≤ K) (h : ∀ t ∈ indices (terms r), P t → Estimates (F t) (V t) (K * cap n (level t))) :
    Estimates (Check.sampler terms share TICKETS r F) (∑ t ∈ indices (terms r), if P t then V t else 0) (1.001 * K * cap n top) := by
  have pos := cap_pos n top
  --> pos : 0 < cap n top
  refine (sampler (K := K * cap n top / 2 ^ 50) lt ((Nat.cast_le (α := ℝ)).1 (le_of_mul_le_mul_right ?_ pos)) (by positivity) fun t ht => ?_).mono rfl (by push_cast; /-> ⊢ K * cap n top / 2 ^ 50 * 1126999418470400 ≤ 1.001 * K * cap n top -/ linarith [mul_nonneg nn pos.le])
  --> ⊢ ↑(∑ t ∈ indices (terms r), share r t) * cap n top ≤ ↑1126999418470400 * cap n top
  · rw [Nat.cast_sum, sum_mul]
    --> ⊢ ∑ i ∈ indices (terms r), ↑(share r i) * cap n top ≤ ↑1126999418470400 * cap n top
    refine (sum_le_sum (g := fun t => 1.0001 * ((if P t then cap n (level t) else 0) * 2 ^ 50) + 3 * cap n top) fun t _ => ?_).trans ?_
    --> t : ℕ;  x✝ : t ∈ indices (terms r)
    --> ⊢ ↑(share r t) * cap n top ≤ 1.0001 * ((if P t then cap n (level t) else 0) * 2 ^ 50) + 3 * cap n top
    · rw [e]
      --> ⊢ ↑(if P t then Check.allotted top (level t) else 0) * cap n top ≤ …
      split_ifs
      --> h✝ : P t
      --> ⊢ ↑(Check.allotted top (level t)) * cap n top ≤ 1.0001 * (cap n (level t) * 2 ^ 50) + 3 * cap n top
      exacts [(allotted_near ..).2, by simp]
    --> ⊢ ∑ i ∈ indices (terms r), (1.0001 * ((if P i then cap n (level i) else 0) * 2 ^ 50) + 3 * cap n top) ≤ ↑1126999418470400 * cap n top
    grw [sum_add_distrib, ← mul_sum, ← sum_mul, le, sum_const, nsmul_eq_mul, indices, Nat.card_Ico, Nat.sub_le, lt]
    --> ⊢ 1.0001 * (cap n top * 2 ^ 50) + ↑1073741824 * (3 * cap n top) ≤ ↑1126999418470400 * cap n top
    push_cast
    --> ⊢ 1.0001 * (cap n top * 2 ^ 50) + 1073741824 * (3 * cap n top) ≤ 1126999418470400 * cap n top
    linarith
  --> t : ℕ;  ht : t ∈ indices (terms r)
  --> ⊢ if share r t = 0 then (if P t then V t else 0) = 0 else Estimates (F t) (if P t then V t else 0) (K * cap n top / 2 ^ 50 * ↑(share r t))
  by_cases c : P t <;> simp only [e, c, if_true, if_false]
  --> c : P t
  --> ⊢ if Check.allotted top (level t) = 0 then V t = 0 else Estimates (F t) (V t) (K * cap n top / 2 ^ 50 * ↑(Check.allotted top (level t)))
  have near := (allotted_near n top (level t)).1
  --> near : cap n (level t) * 2 ^ 50 ≤ ↑(Check.allotted top (level t)) * cap n top
  rw [if_neg fun zero => by simp [zero, (cap_pos ..).not_ge, mul_nonpos_iff] at near; /-> zero : Check.allotted top (level t) = 0;  near : 2 ^ 50 ≤ 0  ⊢ False -/ linarith]
  --> ⊢ Estimates (F t) (V t) (K * cap n top / 2 ^ 50 * ↑(Check.allotted top (level t)))
  exact (h t ht c).mono rfl (by linear_combination K / 2 ^ 50 * near)

def Scores (f : Draw → ℝ) (v : ℝ) : Prop := ∫ d, Real.exp (-f d) ∂law ∈ Set.Ioc 0 (Real.exp (-v))

namespace Scores

lemma sum (h : ∀ i < n, Scores (F i) (V i)) : Scores (fun d => ∑ i ∈ range n, F i (part d i)) (∑ i ∈ range n, V i) := by
  simp only [Scores, ← sum_neg_distrib, Real.exp_sum, integral_parts fun i hi => .of_integral_ne_zero (h i hi).1.ne']
  --> ⊢ ∏ i ∈ range n, ∫ (d : Draw), Real.exp (-F i d) ∂law ∈ Set.Ioc 0 (∏ x ∈ range n, Real.exp (-V x))
  simp only [← mem_range] at h
  --> h : ∀ i ∈ range n, Scores (F i) (V i)
  exact ⟨prod_pos fun i hi => (h i hi).1, prod_le_prod (fun i hi => (h i hi).1.le) fun i hi => (h i hi).2⟩

theorem le (h : Scores f v) {result : Draw → ℕ} (likely : Likely result) (passes : ∀ d, result d = 0 → f (part d n) + 21 ≤ c) : v ≤ c := by
  replace h : Scores (fun d => f (part d n)) v := (congrArg (· ∈ _) (integral_part (.of_integral_ne_zero h.1.ne') n)).mpr h
  have markov := (mul_meas_ge_le_integral_of_nonneg (ae_of_all _ fun _ => Real.exp_nonneg _) (.of_integral_ne_zero h.1.ne') (Real.exp (21 - c))).trans h.2
  --> markov : Real.exp (21 - c) * law.real {x | Real.exp (21 - c) ≤ Real.exp (-(fun d => f (part d n)) x)} ≤ Real.exp (-v)
  have large : 10 ^ 9 ≤ Real.exp 21 := by
    grw [show (21 : ℝ) = (84 : ℕ) * 0.25 by norm_num, Real.exp_nat_mul, ← Real.quadratic_le_exp_of_nonneg] <;> norm_num
  grw [← likely.trans_le (measureReal_mono (s₂ := {d | Real.exp (21 - c) ≤ Real.exp (-f (part d n))}) fun d hd => Real.exp_le_exp.2 (by linarith [passes d hd])), sub_eq_add_neg, Real.exp_add, ← large] at markov
  --> markov : 10 ^ 9 * Real.exp (-c) * (1 / 10 ^ 9) < Real.exp (-v)
  exact le_of_neg_le_neg (Real.exp_le_exp.1 (by linarith))

end Scores

lemma Estimates.scores (h : Estimates f v 0.5) : Scores (fun d => scoreOf (f d) + dyadic 484) v ∧ ∀ d, |scoreOf (f d) + dyadic 484| ≤ 1 := by
  simp only [Scores, scoreOf, short_eq, dyadic_inv 484 28]
  --> ⊢ ∫ (d : Draw), Real.exp (-(f d + f d * f d + 1 / 2 ^ 28)) ∂law ∈ Set.Ioc 0 (Real.exp (-v)) ∧ ∀ (d : Draw), |f d + f d * f d + 1 / 2 ^ 28| ≤ 1
  have le (d) := abs_le.1 (h.le d)
  --> le : ∀ (d : Draw), -0.5 ≤ f d ∧ f d ≤ 0.5
  have below (d) : Real.exp (-(f d + f d * f d + 1 / 2 ^ 28)) ≤ (1 - f d) * Real.exp (-(1 / 2 ^ 28)) := by
    rw [neg_add, Real.exp_add]
    --> ⊢ Real.exp (-(f d + f d * f d)) * Real.exp (-(1 / 2 ^ 28)) ≤ (1 - f d) * Real.exp (-(1 / 2 ^ 28))
    gcongr
    --> ⊢ Real.exp (-(f d + f d * f d)) ≤ 1 - f d
    obtain ⟨low, high⟩ := le d
    --> low : -0.5 ≤ f d;  high : f d ≤ 0.5
    generalize f d = y at *
    --> y : ℝ;  low : -0.5 ≤ y;  high : y ≤ 0.5  ⊢ Real.exp (-(y + y * y)) ≤ 1 - y
    rcases le_total 0 y with c | c
    --> c : 0 ≤ y
    · grw [Real.exp_neg, inv_le_iff_one_le_mul₀ (Real.exp_pos _), ← Real.quadratic_le_exp_of_nonneg (by positivity)]
      --> ⊢ 1 ≤ (1 - y) * (1 + (y + y * y) + (y + y * y) ^ 2 / 2)
      · linarith [mul_nonneg (sq_nonneg y) (show 0 ≤ 1 - y - y ^ 2 - y ^ 3 by grw [high, high, high]; /-> ⊢ 0 ≤ 1 - 0.5 - 0.5 ^ 2 - 0.5 ^ 3 -/ norm_num)]
      --> ⊢ 0 ≤ 1 - y
      · linarith
    --> c : y ≤ 0
    have := abs_le.1 (Real.abs_exp_sub_one_sub_id_le (x := -(y + y * y)) (abs_le.2 (by constructor <;> nlinarith only [low, c])))
    --> this : -(-(y + y * y)) ^ 2 ≤ Real.exp (-(y + y * y)) - 1 - -(y + y * y) ∧ Real.exp (-(y + y * y)) - 1 - -(y + y * y) ≤ (-(y + y * y)) ^ 2
    linarith [mul_nonneg (sq_nonneg y) (mul_nonneg (neg_nonneg.2 c) (show 0 ≤ 2 + y by linarith))]
  have linear := ((integrable_const 1).sub' h.integrable).mul_const (Real.exp (-(1 / 2 ^ 28)))
  --> linear : Integrable (fun x => (1 - f x) * Real.exp (-(1 / 2 ^ 28))) law
  have := h.integrable.1
  --> this : AEStronglyMeasurable f law
  have integrable := linear.mono' (Real.continuous_exp.comp_aestronglyMeasurable ((this.add (this.mul this)).add_const _).neg) (ae_of_all _ fun d => (Real.abs_exp _).trans_le (below d))
  --> integrable : Integrable (fun x => Real.exp ((-fun x => (f + f * f) x + 1 / 2 ^ 28) x)) law
  refine ⟨⟨integral_exp_pos integrable, (integral_mono integrable linear below).trans ?_⟩, fun d => abs_le.2 (by constructor <;> nlinarith only [(le d).1, (le d).2])⟩
  --> ⊢ ∫ (x : Draw), (1 - f x) * Real.exp (-(1 / 2 ^ 28)) ∂law ≤ Real.exp (-v)
  simp only [integral_mul_const, Pi.sub_apply, integral_sub (integrable_const _) h.integrable, integral_const, probReal_univ, one_smul]
  --> ⊢ (1 - ∫ (a : Draw), f a ∂law) * Real.exp (-(1 / 2 ^ 28)) ≤ Real.exp (-v)
  grw [Real.one_sub_le_exp_neg, ← Real.exp_add, Real.exp_le_exp]
  --> ⊢ -∫ (a : Draw), f a ∂law + -(1 / 2 ^ 28) ≤ -v
  linarith [abs_le.1 h.near]

theorem Prune.Ok.audit {it : Prune} {rows limit blanks : ℕ} {mass : ℕ → ℕ → ℕ} {F : ℕ → ℕ → Draw → ℝ} {V : ℕ → ℕ → ℝ} (h : it.Ok rows terms mass limit)
    (lt : ∀ r < rows, (terms r).last < BLANK) (nn : 0 ≤ K) (gentle : K * cap n limit * (blanks + 730000) ≤ 8192)
    (dropped : ∀ r < rows, ∀ t ∈ indices (terms r), Estimates (F r t) (V r t) (K * cap n (mass r t))) : letI score := audit it.kept terms mass limit blanks F
    Scores score (∑ r ∈ range rows, ∑ t ∈ indices (terms r), if limit ≤ mass r t then 0 else V r t) ∧ ∀ d, |score d| ≤ 2 ^ 30 := by
  let row (c) := (choiceOf (it.kept.origin c)).row
  let chunk (c) : Span := letI first := (choiceOf (it.kept.origin c)).candidate; ⟨first, min (first + CHUNK) (terms (row c)).last⟩
  let Y (c) := sampler chunk (fun c t => sieve limit (mass (row c)) t (t + 1) / 2 ^ CHUNK) (it.kept.bits.word c / 2 ^ CHUNK + blanks) c (F (row c))
  have share (c t) : sieve limit (mass (row c)) t (t + 1) / 2 ^ CHUNK = droppedPart limit (mass (row c) t) := by rw [(sieve_eq _ (by omega)).1, Nat.Ico_succ_singleton, sum_singleton]
  have held (c) : it.kept.bits.word c / 2 ^ CHUNK = ∑ t ∈ indices (chunk c), droppedPart limit (mass (row c) t) := by
    rw [h.kept.bits.word, h.kept.chunkWord]
    --> ⊢ sieve limit (mass (choiceOf (it.kept.origin c)).row) (choiceOf (it.kept.origin c)).candidate (min ((choiceOf (it.kept.origin c)).candidate + 44) (terms (choiceOf (it.kept.origin c)).row).last) / 2 ^ 44 = …
    exact (sieve_eq _ (min_le_left ..)).1
  have origin {r} (hr : r < rows) {j} (hj) := (congrArg choiceOf (h.kept.chunk (c := j) hr hj).1).trans (choiceOf_eq (hr.trans h.kept.chunks.small.1))
  --> origin : ∀ {r : ℕ}, r < rows → ∀ {j : ℕ}, j < (lengthOf (terms r) + (44 - 1)) / 44 → choiceOf (it.kept.origin (it.kept.chunks.start r + j)) = { row := r, candidate := (terms r).first + 44 * j }
  have inside {c} (hc : c < it.kept.chunks.count) : row c < rows ∧ (terms (row c)).first ≤ (chunk c).first := by
    obtain ⟨r, hr, mem⟩ := h.kept.chunks.divides.owner hc
    --> r : ℕ;  hr : r < rows;  mem : c ∈ members it.kept.chunks.start r
    simpa only [chunk, row, h.kept.origin, h.kept.chunks.owner_eq hr mem, choiceOf_eq (hr.trans h.kept.chunks.small.1), Nat.le_add_right, and_true]
  have last {c} (hc) : (chunk c).last < BLANK := min_lt_of_right_lt (lt _ (inside hc).1)
  have eq : Check.audit it.kept terms mass limit blanks F = fun d => ∑ c ∈ range it.kept.chunks.count, (scoreOf (Y c (part d c)) + dyadic 484) := funext fun d => by
    --> d : Draw  ⊢ … = ∑ c ∈ range it.kept.chunks.count, (scoreOf (Y c (part d c)) + dyadic 484)
    rw [sum_add_distrib, sum_const, card_range, nsmul_eq_mul]
    --> ⊢ … = ∑ x ∈ range it.kept.chunks.count, scoreOf (Y x (part d x)) + ↑it.kept.chunks.count * dyadic 484
    refine congrArg (· + _) (sum_ext fun c hc => ite_eq_left_iff.2 fun no => ?_)
    --> c : ℕ;  hc : c < it.kept.chunks.count
    --> no : ¬ticketOf (part d c) (it.kept.bits.word c / 17592186044416 + blanks) < it.kept.bits.word c / 17592186044416
    --> ⊢ 0 = scoreOf (sampler (fun c => have first := choiceOf (it.kept.origin c); { first := first.candidate, last := min (first.candidate + 44) (terms first.row).last }) (fun c t => sieve limit (mass (choiceOf (it.kept.origin c)).row) t (t + 1) / 17592186044416) (it.kept.bits.word c / 17592186044416 + blanks) c (F (choiceOf (it.kept.origin c)).row) (part d c))
    obtain ⟨-, e⟩ | ⟨t, ht, mem, -⟩ := sampler_cases (last hc) (part d c)
    --> e : sampler chunk ?m.504 ?m.502 c ?m.500 (part d c) = 0
    · exact .trans (by simp [scoreOf]) (congrArg scoreOf e).symm
    --> t : ℕ;  ht : t ∈ indices (chunk c)
    --> mem : ticketOf (part d c) (it.kept.bits.word c / 17592186044416 + blanks) ∈ heldBy (chunk c) (fun t => sieve limit (mass (choiceOf (it.kept.origin c)).row) t (t + 1) / 17592186044416) t
    refine (no ((mem_Ico.1 mem).2.trans_le ((held c).ge.trans' ?_))).elim
    --> ⊢ ∑ k ∈ Ico (chunk c).first (t + 1), (fun t => …) k ≤ ∑ t ∈ indices (chunk c), droppedPart limit (mass (row c) t)
    exact (sum_congr rfl fun _ _ => share ..).trans_le (sum_le_sum_of_subset (Ico_subset_Ico_right (mem_indices.1 ht).2))
  have each (c) (hc : c < it.kept.chunks.count) : Estimates (Y c) (∑ t ∈ indices (chunk c), if limit ≤ mass (row c) t then 0 else V (row c) t) 0.5 := by
    have := cap_pos n limit
    --> this : 0 < cap n limit
    refine (Estimates.sampler (K := K * cap n limit / 2 ^ 14) (last hc) (by simp only [share, held, Nat.le_add_right]) (by positivity) fun t ht => ?_).mono rfl ?_
    --> t : ℕ;  ht : t ∈ indices (chunk c)
    --> ⊢ if sieve limit (mass (row c)) t (t + 1) / 2 ^ 44 = 0 then (if limit ≤ mass (row c) t then 0 else V (row c) t) = 0 else Estimates (F (row c) t) (if limit ≤ mass (row c) t then 0 else V (row c) t) (K * cap n limit / 2 ^ 14 * ↑(sieve limit (mass (row c)) t (t + 1) / 2 ^ 44))
    · by_cases kept : limit ≤ mass (row c) t <;> simp only [share, droppedPart, kept, if_true, if_false]
      --> kept : ¬limit ≤ mass (row c) t
      --> ⊢ if powerAbove (1792 - min (limit - mass (row c) t) 1792) = 0 then V (row c) t = 0 else Estimates (F (row c) t) (V (row c) t) (K * cap n limit / 2 ^ 14 * ↑(powerAbove (1792 - min (limit - mass (row c) t) 1792)))
      rw [if_neg (Nat.cast_pos.1 ((lv_pos _).trans_le (le_powerAbove _))).ne']
      --> ⊢ Estimates (F (row c) t) (V (row c) t) (K * cap n limit / 2 ^ 14 * ↑(powerAbove (1792 - min (limit - mass (row c) t) 1792)))
      refine (dropped _ (inside hc).1 t (Ico_subset_Ico (inside hc).2 (min_le_right ..) ht)).mono rfl ?_
      --> ⊢ K * cap n (mass (row c) t) ≤ K * cap n limit / 2 ^ 14 * …
      have : cap n (mass (row c) t) * 2 ^ 14 ≤ cap n limit * powerAbove (FINEST - min (limit - mass (row c) t) FINEST) := by
        rw [cap, two_pow_eq, ← lv_add]
        --> ⊢ lv (↑(mass (row c) t) - 32768 * ↑n + 128 * ↑14) ≤ …
        exact lv_le_mul le_rfl (le_powerAbove _)
      linear_combination K / 2 ^ 14 * this
    --> ⊢ K * cap n limit / 2 ^ 14 * ↑(it.kept.bits.word c / 2 ^ 44 + blanks) ≤ 0.5
    have small (k) : droppedPart limit k ≤ 16500 := ite_cases (P := (· ≤ 16500)) (fun _ => Nat.zero_le _) fun _ => (Nat.cast_le (α := ℝ)).1 <| by
      --> k : ℕ;  x✝ : ¬limit ≤ k  ⊢ ↑(powerAbove (1792 - min (limit - k) 1792)) ≤ ↑16500
      grw [powerAbove_le, lv_le (z := 128 * (14 : ℕ)), ← two_pow_eq]
      --> ⊢ 1.0001 * 2 ^ 14 + 1 ≤ ↑16500
      norm_num
    grw [held, sum_le_card_nsmul _ _ _ fun _ _ => small _, smul_eq_mul, show #(indices (chunk c)) ≤ CHUNK by simp only [indices, Nat.card_Ico, chunk]; /-> ⊢ min ((choiceOf (it.kept.origin c)).candidate + 44) (terms (row c)).last - (choiceOf (it.kept.origin c)).candidate ≤ 44 -/ omega]
    --> ⊢ K * cap n limit / 2 ^ 14 * ↑(44 * 16500 + blanks) ≤ 0.5
    push_cast
    --> ⊢ K * cap n limit / 2 ^ 14 * (726000 + ↑blanks) ≤ 0.5
    linarith [mul_nonneg nn this.le]
  rw [eq]
  --> ⊢ Scores (fun d => ∑ c ∈ range it.kept.chunks.count, (scoreOf (Y c (part d c)) + dyadic 484)) … ∧ ∀ (d : Draw), |(fun d => ∑ c ∈ range it.kept.chunks.count, (scoreOf (Y c (part d c)) + dyadic 484)) d| ≤ 2 ^ 30
  refine ⟨?_, fun d => (norm_sum_le_of_le (E := ℝ) _ fun c hc => (each c (mem_range.1 hc)).scores.2 _).trans ?_⟩
  --> ⊢ Scores (fun d => ∑ c ∈ range it.kept.chunks.count, (scoreOf (Y c (part d c)) + dyadic 484)) (∑ r ∈ range rows, ∑ t ∈ indices (terms r), if limit ≤ mass r t then 0 else V r t)
  · convert Scores.sum fun c hc => (each c hc).scores.1 using 1
    --> ⊢ … = ∑ i ∈ range it.kept.chunks.count, ∑ t ∈ indices (chunk i), if limit ≤ mass (row i) t then 0 else V (row i) t
    rw [← h.kept.chunks.divides.sum]
    --> ⊢ … = ∑ r ∈ range rows, ∑ t ∈ members it.kept.chunks.start r, ∑ t_1 ∈ indices (chunk t), if limit ≤ mass (row t) t_1 then 0 else V (row t) t_1
    refine sum_ext fun r hr => ?_
    --> r : ℕ;  hr : r < rows  ⊢ (∑ t ∈ indices (terms r), …) = …
    rw [h.kept.chunks.sum hr, indices, ← sum_chunks (w := CHUNK) (by decide)]
    --> ⊢ (∑ j ∈ range (((terms r).last - (terms r).first + (44 - 1)) / 44), ∑ k ∈ Ico ((terms r).first + 44 * j) (min ((terms r).first + 44 * j + 44) (terms r).last), if limit ≤ mass r k then 0 else V r k) = ∑ j ∈ range ((lengthOf (terms r) + (44 - 1)) / 44), ∑ t ∈ indices (chunk (it.kept.chunks.start r + j)), if limit ≤ mass (row (it.kept.chunks.start r + j)) t then 0 else V (row (it.kept.chunks.start r + j)) t
    exact sum_ext fun j hj => by simp only [chunk, row, origin hr hj, indices]
  --> d : Draw  ⊢ ∑ b ∈ range it.kept.chunks.count, 1 ≤ 2 ^ 30
  · simpa using (mod_cast h.kept.chunks.small.2.le : (it.kept.chunks.count : ℝ) ≤ 2 ^ 30)

end
end Check
end

section -- P.Audit
/-! The audits estimate exactly what is dropped. -/
namespace Check
open Finset Chance Classical
noncomputable section
set_option maxHeartbeats 200000
set_option maxRecDepth 512
set_option autoImplicit false
attribute [local irreducible] sampler audit

variable {S : Sources} {g : Graph} {a b c k r n low high top cutoff : ℕ} {anchors : Span} {scale K : ℝ} {auditor : Auditor} {y : Wave} {count : ℕ → ℕ → ℕ → ℕ → ℕ → ℕ → ℕ → ℕ}

structure Auditor.Ok (it : Auditor) (S : Sources) (scale : ℝ) (cutoff : ℕ) : Prop where
  square {k l m n : ℕ} : k < S.count → l < S.count → m < S.count → n < S.count → letI size (k) := cap 1 (S.level k)
    Estimates (it.square k l m n) (scale * S.sum (S.value k * S.value l * S.value m * S.value n)) (1.01 * |scale| * size k * size l * size m * size n)
  gentle : |scale| * realLevel cutoff * (it.blanks + 730000 : ℕ) ≤ 1000

namespace Paths
variable (it : Paths) (S count)

abbrev live : Finset ℕ := Ico it.goals.first it.graph.vertices

def part (k a b : ℕ) : Wave := it.graph.entry S (flagOf it a ⟨b, 0, ·⟩ = k) a b

def step (high a : ℕ) (F : ℕ → ℕ → Wave) : Wave := ∑ b ∈ Ico it.goals.first high, ∑ k ∈ range 2, it.part S k a b * F b k

def tour (a b : ℕ) : Wave := it.step S it.goals.last a fun x p => it.step S it.graph.vertices b fun c q => it.step S it.goals.last c fun z r =>
  if z = x then (count a b x p c q r * power (it.doublings a + it.doublings c) : ℕ) else 0

structure Ok : Prop where
  valid : it.graph.Valid S
  first : ∀ a ∈ it.live, 2 ^ it.doublings a * ∑ b ∈ indices it.goals, it.graph.mass ⊤ a b ≤ cap 1 (it.first a)
  second : ∃ scale, ∀ a, it.second a = rowLevel it.graph it.goals.first scale it.first a

variable {it S count}

lemma parts : it.part S 1 a b = it.graph.entry S (it.limit ≤ it.effect a b ·) a b ∧ it.part S 0 a b = it.graph.entry S (¬it.limit ≤ it.effect a b ·) a b := by simp [part, flagOf]

lemma tour_eq : it.tour S count a b = ∑ x ∈ indices it.goals, ∑ c ∈ it.live, ∑ p ∈ range 2, ∑ q ∈ range 2, ∑ r ∈ range 2,
    it.part S p a x * (it.part S q b c * (it.part S r c x * (count a b x p c q r * power (it.doublings a + it.doublings c) : ℕ))) := by
  rw [tour, step, indices]
  refine sum_congr rfl fun x hx => ?_
  --> x : ℕ;  hx : x ∈ Ico it.goals.first it.goals.last
  --> ⊢ (∑ k ∈ range 2, part S it k a x * step S it it.graph.vertices b fun c q => step S it it.goals.last c fun z r => if z = x then ↑(count a b x k c q r * …) else 0) = ∑ c ∈ it.live, ∑ p ∈ range 2, ∑ q ∈ range 2, ∑ r ∈ range 2, part S it p a x * (part S it q b c * (part S it r c x * ↑(count a b x p c q r * power (it.doublings a + it.doublings c))))
  simp only [step, mul_ite, mul_zero, sum_ite_irrel, sum_const_zero, sum_ite_eq_of_mem' (Ico ..) x _ hx, mul_sum, sum_comm (t := Ico ..) (s := range 2)]

lemma step_eq (F) : it.step S high a F = ∑ e ∈ indices (it.graph.row a), letI arc := it.graph.arc a e
    if it.goals.first ≤ arc.column ∧ arc.column < high then S.value arc.source * F arc.column (flagOf it a arc) else 0 := by
  simp only [step, sum_range_succ, sum_range_zero, zero_add, sum_add_distrib, parts, Graph.sum_between, mem_Ico, flagOf]
  exact sum_add_distrib.symm.trans (sum_congr rfl fun _ _ => by split_ifs <;> simp)

lemma Ok.step (h : it.Ok S) {factor : ℕ → ℕ} {F : ℕ → Draw → ℝ} {G} (ha : a ∈ it.live) (two : r < 2)
    (e : stepShares it (a * 2 + r) = onArc it.graph a fun b level => if it.goals.first ≤ b ∧ b < high then allotted (top + ONE) (level + factor b) else 0)
    (le : ∑ b ∈ Ico it.goals.first high, it.graph.mass ⊤ a b * cap 1 (factor b) ≤ cap 1 top) (nn : 0 ≤ K)
    (each : ∀ e, letI arc := it.graph.arc a e; it.graph.Fits S arc → arc.column ∈ it.live →
      Estimates (F e) (scale * S.sum (y * S.value arc.source * G arc.column (flagOf it a arc))) (0.999 * K * cap 1 arc.level * cap 1 (factor arc.column))) :
    Estimates (sampler (fun r => rowBeyond it.graph it.goals.first (r / 2)) (stepShares it) TICKETS (a * 2 + r) F) (scale * S.sum (y * it.step S high a G)) (K * cap 1 top) := by
  rw [mem_Ico] at ha
  --> ha : it.goals.first ≤ a ∧ a < it.graph.vertices
  have row : rowBeyond it.graph it.goals.first ((a * 2 + r) / 2) = it.graph.row a := by rw [(divmod two a).1, rowBeyond, if_neg ha.1.not_gt]
  simp only [step_eq, mul_sum, map_sum, mul_ite, apply_ite S.sum, mul_zero, map_zero, ← mul_assoc, ← row]
  --> ⊢ Estimates … (∑ x ∈ indices (rowBeyond it.graph it.goals.first ((a * 2 + r) / 2)), if it.goals.first ≤ (it.graph.arc a x).column ∧ (it.graph.arc a x).column < high then scale * S.sum (y * S.value (it.graph.arc a x).source * G (it.graph.arc a x).column (flagOf it a (it.graph.arc a x))) else 0) (K * cap 1 top)
  refine (Estimates.allotted (n := 2) (K := 0.999 * K) _ (by simpa only [row] using h.valid.short ha.2) (congrFun e) ?_ (by positivity) fun e he mem => ?_).mono rfl ?_
  --> ⊢ (∑ t ∈ …, if it.goals.first ≤ (it.graph.arc a t).column ∧ (it.graph.arc a t).column < high then cap 2 ((it.graph.arc a t).level + factor (it.graph.arc a t).column) else 0) ≤ cap 2 (top + 32768)
  · exact le_trans (by simp only [row, Graph.sum_between, mem_Ico, cap_mul]; simp) (le.trans cap_le)
  --> e : ℕ;  he : e ∈ indices (rowBeyond it.graph it.goals.first ((a * 2 + r) / 2))
  --> mem : it.goals.first ≤ (it.graph.arc a e).column ∧ (it.graph.arc a e).column < high
  --> ⊢ Estimates (F e) (scale * S.sum (y * S.value (it.graph.arc a e).source * G (it.graph.arc a e).column (flagOf it a (it.graph.arc a e)))) (0.999 * K * cap 2 ((it.graph.arc a e).level + factor (it.graph.arc a e).column))
  · have fits := h.valid.arc ha.2 (row ▸ he)
    --> fits : Graph.Fits S it.graph (it.graph.arc a e)
    exact (each e fits (mem_Ico.2 ⟨mem.1, fits.column⟩)).mono rfl (by rw [mul_assoc, cap_mul])
  --> ⊢ 1.001 * (0.999 * K) * cap 2 (top + 32768) ≤ K * cap 1 top
  grw [cap_le (m := 1) (l := top)]
  --> ⊢ 1.001 * (0.999 * K) * cap 1 top ≤ K * cap 1 top
  linarith [mul_nonneg nn (cap_pos 1 top).le]

variable (h : it.Ok S) (ok : auditor.Ok S scale cutoff) (small : ∀ a b x c, ∀ p ≤ 1, ∀ q ≤ 1, ∀ r ≤ 1, count a b x p c q r ≤ 8)
include h ok small

lemma Ok.closer (hk : k < S.count) (ha : a ∈ it.live) (hb : b ∈ it.live) (le : S.level k + it.first a + it.second b ≤ n) :
    Estimates (closer it count auditor.square k a b) (scale * S.sum (S.value k * it.tour S count a b)) (8.19 * |scale| * cap 3 n) := by
  have doubled (j) : cap 1 (ONE + BIT * j) = 2 ^ j := by rw [cap_double]; /-> ⊢ 2 ^ j * cap 1 32768 = 2 ^ j -/ simp [cap, lv]
  have last {a K y F G} (ha) := h.step (a := a) (K := K) (y := y) (F := F) (G := G) (scale := scale) (high := it.goals.last) (factor := fun _ => ONE + BIT * it.doublings a) ha two_pos
    (by simp only [stepShares, divmod two_pos]; rfl) ((h.first a ha).trans_eq' (by rw [doubled, ← sum_mul, mul_comm, indices]))
  suffices _ from Estimates.mono this (b := 8.19 * |scale| * cap 1 (S.level k) * cap 1 (it.second b) * cap 1 (it.first a)) rfl (by simp only [mul_assoc (_ * |scale|), cap_mul]; gcongr; /-> this : Estimates (Check.closer it count auditor.square k a b) (scale * S.sum (S.value k * tour S count it a b)) (8.19 * |scale| * cap 1 (S.level k) * cap 1 (it.second b) * cap 1 (it.first a))  ⊢ cap (1 + 1 + 1) (S.level k + it.second b + it.first a) ≤ cap 3 n -/ exact cap_le)
  --> ⊢ Estimates … … (8.19 * |scale| * cap 1 (S.level k) * cap 1 (it.second b) * cap 1 (it.first a))
  dsimp only [Check.closer, tour]
  refine last ha (by unfold cap lv; positivity) fun p hp _ => ?_
  --> p : ℕ;  hp : Graph.Fits S it.graph (it.graph.arc a p);  x✝ : (it.graph.arc a p).column ∈ it.live
  --> ⊢ (long)
  rw [mul_right_comm _ (cap 1 (it.graph.arc ..).level), ← mul_assoc, mul_right_comm _ (cap 1 (it.second b)), mul_right_comm _ (cap 1 (it.second b))]
  refine h.step hb one_lt_two (by simp only [stepShares, divmod one_lt_two]; rfl) (h.second.choose_spec b ▸ le_rowLevel (mem_Ico.1 hb).1 _) (by unfold cap lv; positivity) fun q hq hc =>
    last hc (by unfold cap lv; positivity) fun r hr _ => ?_
  --> q : ℕ;  hq : Graph.Fits S it.graph (it.graph.arc b q);  hc : (it.graph.arc b q).column ∈ it.live
  --> r : ℕ;  hr : Graph.Fits S it.graph (it.graph.arc (it.graph.arc b q).column r)
  --> x✝ : (it.graph.arc (it.graph.arc b q).column r).column ∈ it.live  ⊢ (long)
  simp only [mul_ite, apply_ite S.sum, mul_zero, map_zero]
  have flag (a arc) : flagOf it a arc ≤ 1 := ite_le_sup ..
  refine .ite (by unfold cap lv; positivity) fun _ => ((ok.square hk hp.source hq.source hr.source).mul (Nat.abs_cast _).le).mono ?_ ?_
  --> x✝ : (it.graph.arc (it.graph.arc b q).column r).column = (it.graph.arc a p).column  ⊢ (long)
  · rw [← nsmul_eq_mul' (α := Wave), map_nsmul, nsmul_eq_mul, mul_left_comm]
  --> x✝ : (it.graph.arc (it.graph.arc b q).column r).column = (it.graph.arc a p).column  ⊢ (long)
  simp only [hp.exact, hq.exact, hr.exact, doubled]
  unfold cap lv
  grw [small _ _ _ _ _ (flag ..) _ (flag ..) _ (flag ..), power]
  push_cast
  ring_nf
  gcongr 1
  --> ⊢ 202 / 25 ≤ 816545456181 / 100000000000
  norm_num

theorem Ok.audit {prune : Prune} (pruned : prune.Ok it.graph.vertices (rowBeyond it.graph it.goals.first) (fun a => onArc it.graph a (it.effect a)) it.limit) (limit : it.limit = cutoff + 65536)
    (turn : ∀ a ∈ it.live, ∀ b k, it.effect b a k < k + it.first a + it.second b → k + it.first b + it.second a ≤ it.effect b a k ∧ it.tour S count b a = it.tour S count a b)
    (e : y = ∑ b ∈ it.live, ∑ a ∈ it.live, it.part S 0 b a * it.tour S count a b) : letI score := auditPaths it prune.kept count auditor
    Scores score (scale * S.sum y) ∧ ∀ d, |score d| ≤ 2 ^ 30 := by
  unfold auditPaths
  refine (pruned.audit (n := 3) (K := 8.19 * |scale|) (V := fun b e => letI arc := it.graph.arc b e
    if arc.column < it.goals.first then 0 else scale * S.sum (S.value arc.source * it.tour S count arc.column b)) (fun a ha => ?_) (by positivity) ?_ fun b hb e he => ?_).imp_left (Eq.mp (congrArg _ ?_))
  --> a : ℕ;  ha : a < it.graph.vertices  ⊢ (rowBeyond it.graph it.goals.first a).last < 1073741824
  · exact ite_cases (P := (· < BLANK)) (by simp) fun _ => h.valid.short ha
  --> ⊢ 8.19 * |scale| * cap 3 it.limit * (↑auditor.blanks + 730000) ≤ 8192
  · grw [cap_le (m := 1) (l := cutoff), le_realLevel]
    --> ⊢ 8.19 * |scale| * realLevel cutoff * (↑auditor.blanks + 730000) ≤ 8192
    linear_combination (norm := (push_cast; linarith only)) 8.19 * ok.gentle
  --> b : ℕ;  hb : b < it.graph.vertices;  e : ℕ;  he : e ∈ indices (rowBeyond it.graph it.goals.first b)
  --> ⊢ (long)
  · have fits := h.valid.arc hb (mem_beyond he).2
    --> fits : Graph.Fits S it.graph (it.graph.arc b e)  ⊢ (long)
    replace hb := mem_Ico.2 ⟨(mem_beyond he).1, hb⟩
    --> hb : b ∈ Ico it.goals.first it.graph.vertices  ⊢ (long)
    dsimp only
    split_ifs with low turned
    --> low : (it.graph.arc b e).column < it.goals.first
    --> ⊢ Estimates (fun own => 0) 0 (8.19 * |scale| * cap 3 (onArc it.graph b (it.effect b) e))
    · exact .zero (mul_nonneg (by positivity) cap_nn)
    --> low : ¬(it.graph.arc b e).column < it.goals.first
    --> turned : it.effect b (it.graph.arc b e).column (it.graph.arc b e).level < (it.graph.arc b e).level + it.first (it.graph.arc b e).column + it.second b
    --> ⊢ Estimates (fun own => Check.closer it count auditor.square (it.graph.arc b e).source b (it.graph.arc b e).column own) (scale * S.sum (S.value (it.graph.arc b e).source * tour S count it (it.graph.arc b e).column b)) (8.19 * |scale| * cap 3 (onArc it.graph b (it.effect b) e))
    all_goals have ha := mem_Ico.2 ⟨not_lt.1 low, fits.column⟩
    --> ha : (it.graph.arc b e).column ∈ Ico it.goals.first it.graph.vertices
    · exact (turn _ ha _ _ turned).2 ▸ h.closer ok small fits.source hb ha (fits.exact ▸ (turn _ ha _ _ turned).1)
    --> turned : ¬it.effect b (it.graph.arc b e).column (it.graph.arc b e).level < (it.graph.arc b e).level + it.first (it.graph.arc b e).column + it.second b
    --> ha : (it.graph.arc b e).column ∈ Ico it.goals.first it.graph.vertices
    --> ⊢ Estimates (fun own => Check.closer it count auditor.square (it.graph.arc b e).source (it.graph.arc b e).column b own) … …
    · exact h.closer ok small fits.source ha hb (fits.exact ▸ not_lt.1 turned)
  --> ⊢ (∑ r ∈ range it.graph.vertices, ∑ t ∈ indices (rowBeyond it.graph it.goals.first r), if it.limit ≤ onArc it.graph r (it.effect r) t then 0 else if (it.graph.arc r t).column < it.goals.first then 0 else scale * S.sum (S.value (it.graph.arc r t).source * tour S count it (it.graph.arc r t).column r)) = scale * S.sum y
  have row (b) : ∑ a ∈ it.live, it.part S 0 b a * it.tour S count a b = it.step S it.graph.vertices b fun a k => if k = 0 then it.tour S count a b else 0 := by simp [Paths.step]
  simp only [e, row, step_eq, map_sum, mul_sum, indices_beyond]
  refine (sum_subset_zero_on_sdiff (fun _ => by simp) (fun b hb => by rw [if_neg (by grind), sum_empty]) fun b hb => (sum_congr (if_pos (mem_Ico.1 hb).1) fun e he => ?_).symm).symm
  --> b : ℕ;  hb : b ∈ Ico it.goals.first it.graph.vertices;  e : ℕ;  he : e ∈ indices (it.graph.row b)
  --> ⊢ (long)
  simp only [flagOf, (h.valid.arc (mem_Ico.1 hb).2 he).column, and_true, ← not_lt (b := it.goals.first)]
  split_ifs <;> simp <;> contradiction

end Paths

lemma loops_sub (le : low ≤ high) (A) : loops (Ico low n) A - loops (Ico high n) A = letI s := Ico low n
    ∑ a ∈ s, ∑ b ∈ s, ∑ c ∈ s, ∑ d ∈ s, A a b * A b c * (A c d * A d a) * if min (min a b) (min c d) < high then 1 else 0 := by
  simp only [← Ico_filter_le_of_left_le le, loops, sum_filter, ite_sum_zero, ← sum_sub_distrib, ← ite_and]
  --> ⊢ ∑ x ∈ Ico low n, ∑ x_1 ∈ Ico low n, ∑ x_2 ∈ Ico low n, ∑ x_3 ∈ Ico low n, (A x x_1 * A x_1 x_2 * (A x_2 x_3 * A x_3 x) - if high ≤ x ∧ high ≤ x_1 ∧ high ≤ x_2 ∧ high ≤ x_3 then A x x_1 * A x_1 x_2 * (A x_2 x_3 * A x_3 x) else 0) = …
  congr! 4
  --> a✝³ : x✝³ ∈ Ico low n;  a✝² : x✝² ∈ Ico low n;  a✝¹ : x✝¹ ∈ Ico low n;  a✝ : x✝ ∈ Ico low n
  --> ⊢ (A x✝³ x✝² * A x✝² x✝¹ * (A x✝¹ x✝ * A x✝ x✝³) - if high ≤ x✝³ ∧ high ≤ x✝² ∧ high ≤ x✝¹ ∧ high ≤ x✝ then A x✝³ x✝² * A x✝² x✝¹ * (A x✝¹ x✝ * A x✝ x✝³) else 0) = A x✝³ x✝² * A x✝² x✝¹ * (A x✝¹ x✝ * A x✝ x✝³) * if min (min x✝³ x✝²) (min x✝¹ x✝) < high then 1 else 0
  split_ifs <;> simp <;> omega

theorem Thin.Ok.scores {it : Thin} (h : it.Ok g low cutoff) (valid : g.Valid S) (ok : auditor.Ok S scale cutoff) (le : low ≤ high) (top : high ≤ g.vertices) :
    letI score := auditThin g ⟨low, high⟩ cutoff it auditor
    Scores score (scale * S.sum (g.cycles S ⟨low, high⟩ - it.subgraph.graph.cycles S ⟨0, it.subgraph.index high⟩)) ∧ ∀ d, |score d| ≤ 2 ^ 30 := by
  obtain ⟨P, hP⟩ := exists_eq' (a' := (thinPaths g low cutoff it).part S)
  --> P : ℕ → ℕ → ℕ → Wave;  hP : Paths.part S (thinPaths g low cutoff it) = P
  have parts (a b) : P 1 a b = g.entry S (cutoff + 65536 ≤ it.effect a b ·) a b ∧ P 0 a b = g.entry S (¬cutoff + 65536 ≤ it.effect a b ·) a b := hP ▸ Paths.parts
  have symm (k) {a b} (ha : a ∈ Ico low g.vertices) (hb : b ∈ Ico low g.vertices) : P k a b = P k b a := by
    rw [mem_Ico] at ha hb
    --> ha : low ≤ a ∧ a < g.vertices;  hb : low ≤ b ∧ b < g.vertices
    simp only [← hP, Paths.part, flagOf, thinPaths, valid.symm _ ha.2 hb.2, h.effect, ha.1.not_gt, hb.1.not_gt, min_comm]
  have tour (a b) : (thinPaths g low cutoff it).tour S (thinCount high) a b = ∑ c ∈ Ico low g.vertices, ∑ x ∈ Ico low g.vertices, ∑ p ∈ range 2, ∑ q ∈ range 2, ∑ r ∈ range 2,
      (2 + p + q + r * (p + q + 2 * p * q)) • (P p a x * P q b c * P r c x * if min (min a b) (min c x) < high then 1 else 0) := by
    rw [Paths.tour_eq, sum_comm, hP]
    --> ⊢ ∑ y ∈ (thinPaths g low cutoff it).live, ∑ x ∈ indices (thinPaths g low cutoff it).goals, ∑ p ∈ range 2, ∑ q ∈ range 2, ∑ r ∈ range 2, P p a x * (P q b y * (P r y x * ↑(thinCount high a b x p y q r * power ((thinPaths g low cutoff it).doublings a + (thinPaths g low cutoff it).doublings y)))) = …
    congr! 5
    --> a✝⁴ : x✝⁴ ∈ Ico low g.vertices;  a✝³ : x✝³ ∈ Ico low g.vertices;  a✝² : x✝² ∈ range 2
    --> a✝¹ : x✝¹ ∈ range 2;  a✝ : x✝ ∈ range 2
    --> ⊢ P x✝² a x✝³ * (P x✝¹ b x✝⁴ * (P x✝ x✝⁴ x✝³ * ↑(thinCount high a b x✝³ x✝² x✝⁴ x✝¹ x✝ * power (… + … x✝⁴)))) = (2 + x✝² + x✝¹ + x✝ * (x✝² + x✝¹ + 2 * x✝² * x✝¹)) • (P x✝² a x✝³ * P x✝¹ b x✝⁴ * P x✝ x✝⁴ x✝³ * if min (min a b) (min x✝⁴ x✝³) < high then 1 else 0)
    unfold thinCount
    --> ⊢ P x✝² a x✝³ * (P x✝¹ b x✝⁴ * (P x✝ x✝⁴ x✝³ * ↑((if min (min a b) (min x✝⁴ x✝³) < high then 2 + x✝² + x✝¹ + x✝ * (x✝² + x✝¹ + 2 * x✝² * x✝¹) else 0) * …))) = …
    split_ifs <;> simp [thinPaths, power, mul_comm, mul_left_comm, mul_assoc]
  have swap (a b) : (thinPaths g low cutoff it).tour S (thinCount high) a b = (thinPaths g low cutoff it).tour S (thinCount high) b a := by
    rw [tour, tour, sum_comm]
    congr! 2 with c hc x hx
    --> c : ℕ;  hc : c ∈ Ico low g.vertices;  x : ℕ;  hx : x ∈ Ico low g.vertices
    --> ⊢ ∑ p ∈ range 2, ∑ q ∈ range 2, ∑ r ∈ range 2, (2 + p + q + r * (p + q + 2 * p * q)) • (P p a c * P q b x * P r x c * if min (min a b) (min x c) < high then 1 else 0) = ∑ p ∈ range 2, ∑ q ∈ range 2, ∑ r ∈ range 2, (2 + p + q + r * (p + q + 2 * p * q)) • (P p b x * P q a c * P r c x * if min (min b a) (min c x) < high then 1 else 0)
    simp only [sum_range_succ, sum_range_zero, symm _ hc hx, min_comm a, min_comm c]
    ring
  refine Paths.Ok.audit (it := thinPaths g low cutoff it) ⟨valid, fun a ha => (one_mul _).trans_le (h.le_first ha), _, h.second⟩ ok (fun _ _ _ _ p hp q hq r hr => ?_) h.arcs rfl
    (fun a ha b k lt => ⟨?_, swap ..⟩) ?_
  --> p : ℕ;  hp : p ≤ 1;  q : ℕ;  hq : q ≤ 1;  r : ℕ;  hr : r ≤ 1
  --> ⊢ thinCount { first := low, last := high }.last x✝³ x✝² x✝¹ p x✝ q r ≤ 8
  · grw [thinCount, ite_le_sup]
    --> ⊢ max (2 + p + q + r * (p + q + 2 * p * q)) 0 ≤ 8
    interval_cases p <;> interval_cases q <;> omega
  --> a : ℕ;  ha : a ∈ (thinPaths g low cutoff it).live;  b k : ℕ
  --> lt : (thinPaths g low cutoff it).effect b a k < k + (thinPaths g low cutoff it).first a + (thinPaths g low cutoff it).second b
  --> ⊢ k + (thinPaths g low cutoff it).first b + (thinPaths g low cutoff it).second a ≤ (thinPaths g low cutoff it).effect b a k
  · simp only [thinPaths, h.effect, mem_Ico] at ha lt ⊢
    --> ha : low ≤ a ∧ a < g.vertices
    --> lt : (if a < low then 0 else k + min (it.first b + it.second a) (it.first a + it.second b)) < k + it.first a + it.second b
    --> ⊢ k + it.first b + it.second a ≤ if a < low then 0 else k + min (it.first b + it.second a) (it.first a + it.second b)
    split_ifs at * <;> omega
  --> ⊢ … - … = ∑ b ∈ (thinPaths g low cutoff it).live, ∑ a ∈ (thinPaths g low cutoff it).live, Paths.part S (thinPaths g low cutoff it) 0 b a * Paths.tour S (thinCount { first := low, last := high }.last) (thinPaths g low cutoff it) a b
  obtain ⟨W, hW⟩ : ∃ W : ℕ → ℕ → ℕ → ℕ → Wave, letI s := Ico low g.vertices; ∀ i j k l,
    (∑ a ∈ s, ∑ b ∈ s, ∑ c ∈ s, ∑ d ∈ s, P i a b * P j b c * (P k c d * P l d a) * if min (min a b) (min c d) < high then 1 else 0) = W i j k l := ⟨_, fun _ _ _ _ => rfl⟩
  have turn (i j k l) : W i j k l = W j k l i := by rw [← hW, ← hW, sum_turn]; congr! 4; /-> a✝³ : x✝³ ∈ Ico low g.vertices;  a✝² : x✝² ∈ Ico low g.vertices;  a✝¹ : x✝¹ ∈ Ico low g.vertices;  a✝ : x✝ ∈ Ico low g.vertices  ⊢ (P i x✝ x✝³ * P j x✝³ x✝² * (P k x✝² x✝¹ * P l x✝¹ x✝) * if min (min x✝ x✝³) (min x✝² x✝¹) < high then 1 else 0) = P j x✝³ x✝² * P k x✝² x✝¹ * (P l x✝¹ x✝ * P i x✝ x✝³) * if min (min x✝³ x✝²) (min x✝¹ x✝) < high then 1 else 0 -/ ac_rfl
  trans ∑ p ∈ range 2, ∑ q ∈ range 2, ∑ r ∈ range 2, (2 + p + q + r * (p + q + 2 * p * q)) • W 0 q r p
  --> ⊢ … = ∑ p ∈ range 2, ∑ q ∈ range 2, ∑ r ∈ range 2, (2 + p + q + r * (p + q + 2 * p * q)) • W 0 q r p
  · have all (a b) : g.entry S ⊤ a b = P 1 a b + P 0 a b := by simp only [parts, ← g.entry_split]
    have kept {k} (le : low ≤ k) (top : k ≤ _) := (h.loops_eq valid top).trans (c := loops (Ico k g.vertices) (P 1)) <| by
      --> k : ℕ;  le : low ≤ k;  top : k ≤ g.vertices
      --> ⊢ (loops (Ico k g.vertices) fun a b => Graph.entry S g (fun x => True ∧ it.Keeps low cutoff a b x) a b) = loops (Ico k g.vertices) (P 1)
      have above {a} (ha : a ∈ Ico k g.vertices) := le.trans (mem_Ico.1 ha).1
      --> above : ∀ {a : ℕ}, a ∈ Ico k g.vertices → low ≤ a
      simp +contextual only [loops, parts, Thin.Keeps, true_and, above]
    --> kept : ∀ {k : ℕ}, low ≤ k → k ≤ g.vertices → loops (Ico (it.subgraph.index k) it.subgraph.graph.vertices) (Graph.entry S it.subgraph.graph ⊤) = loops (Ico k g.vertices) (P 1)
    rw [Graph.cycles, Graph.cycles, kept le top, (congrArg (fun k => loops (Ico k _) _) (h.index_zero (le.trans top))).symm.trans (kept le_rfl (le.trans top)), loops_sub le, loops_sub le]
    simp only [all, mul_add, add_mul, sum_add_distrib, hW, sum_range_succ, sum_range_zero, turn 0 0 0 1, turn 0 0 1 0, turn 0 1 0 0, turn 0 0 1 1, turn 0 1 1 0, turn 1 1 0 0,
      turn 0 1 0 1, turn 0 1 1 1, turn 1 1 1 0, turn 1 1 0 1]
    ring
  --> ⊢ ∑ p ∈ range 2, ∑ q ∈ range 2, ∑ r ∈ range 2, (2 + p + q + r * (p + q + 2 * p * q)) • W 0 q r p = …
  simp only [fun a b => (swap a b).trans (tour b a), hP, ← hW, smul_sum, mul_sum, sum_comm (s := range 2) (t := Ico ..)]
  congr! 7 with a ha b _ c _ x hx
  --> a : ℕ;  ha : a ∈ (thinPaths g low cutoff it).live;  b : ℕ;  a✝⁴ : b ∈ (thinPaths g low cutoff it).live
  --> c : ℕ;  a✝³ : c ∈ Ico low g.vertices;  x : ℕ;  hx : x ∈ Ico low g.vertices;  a✝² : x✝² ∈ range 2
  --> a✝¹ : x✝¹ ∈ range 2;  a✝ : x✝ ∈ range 2
  --> ⊢ (2 + x✝² + x✝¹ + x✝ * (x✝² + x✝¹ + 2 * x✝² * x✝¹)) • (P 0 a b * P x✝¹ b c * (P x✝ c x * P x✝² x a) * if min (min a b) (min c x) < high then 1 else 0) = P 0 a b * (2 + x✝² + x✝¹ + x✝ * (x✝² + x✝¹ + 2 * x✝² * x✝¹)) • (P x✝² a x * P x✝¹ b c * P x✝ c x * if min (min a b) (min c x) < high then 1 else 0)
  rw [symm _ hx ha]
  --> ⊢ … • (P 0 a b * P x✝¹ b c * (P x✝ c x * P x✝² a x) * …) = …
  ring

theorem Wedges.Ok.scores {it : Wedges} (h : it.Ok g anchors cutoff) (valid : g.Valid S) (ok : auditor.Ok S scale cutoff) (le : anchors.first ≤ anchors.last) (top : anchors.last ≤ g.vertices) :
    letI score := auditWedges g anchors cutoff it auditor
    Scores score (scale * S.sum (g.cycles S anchors - g.forms S anchors (it.Keeps cutoff))) ∧ ∀ d, |score d| ≤ 2 ^ 30 := by
  refine Paths.Ok.audit (it := wedgePaths g anchors cutoff it) ⟨valid, fun a ha => weightOf_eq (R := ℝ).symm ▸ h.le_first ha, _, h.second⟩ ok
    (by intros; unfold wedgeCount; split_ifs <;> omega) h.large rfl (fun _ _ _ _ lt => absurd (congrFun₂ (h.effect _) ..) lt.ne) ?_
  --> ⊢ Graph.cycles S g anchors - … = ∑ b ∈ (wedgePaths g anchors cutoff it).live, ∑ a ∈ (wedgePaths g anchors cutoff it).live, Paths.part S (wedgePaths g anchors cutoff it) 0 b a * Paths.tour S (wedgeCount anchors.last) (wedgePaths g anchors cutoff it) a b
  obtain ⟨P, hP⟩ := exists_eq' (a' := (wedgePaths g anchors cutoff it).part S)
  --> P : ℕ → ℕ → ℕ → Wave;  hP : Paths.part S (wedgePaths g anchors cutoff it) = P
  have parts (a b) : P 1 a b = g.entry S (it.Keeps cutoff a b) a b ∧ P 0 a b = g.entry S (¬it.Keeps cutoff a b ·) a b := hP ▸ Paths.parts
  have all (a b) : g.entry S ⊤ a b = P 1 a b + P 0 a b := by simp only [parts, ← g.entry_split]
  rw [valid.cycles_eq le top, Graph.forms, Graph.forms, ← sum_sub_distrib]
  --> ⊢ ∑ x ∈ Ico anchors.first g.vertices, (∑ a ∈ indices anchors, Graph.form S g anchors (⊤ x) x a - ∑ a ∈ indices anchors, Graph.form S g anchors (it.Keeps cutoff x) x a) = …
  refine sum_congr rfl fun b _ => ?_
  --> b : ℕ;  x✝ : b ∈ (wedgePaths g anchors cutoff it).live
  --> ⊢ ∑ a ∈ indices anchors, Graph.form S g anchors (⊤ b) b a - ∑ a ∈ indices anchors, Graph.form S g anchors (it.Keeps cutoff b) b a = …
  simp only [Paths.tour_eq, hP, mul_sum (indices _), sum_comm (t := indices _), ← sum_sub_distrib]
  refine sum_congr rfl fun x _ => ?_
  --> x : ℕ;  x✝ : x ∈ indices (wedgePaths g anchors cutoff it).goals
  --> ⊢ Graph.form S g anchors (⊤ b) b x - Graph.form S g anchors (it.Keeps cutoff b) b x = ∑ x_1 ∈ …, P 0 b x_1 * ∑ x_2 ∈ (wedgePaths g anchors cutoff it).live, ∑ x_3 ∈ range 2, ∑ x_4 ∈ range 2, ∑ x_5 ∈ range 2, P x_3 x_1 x * (P x_4 b x_2 * (P x_5 x_2 x * ↑(wedgeCount anchors.last x_1 b x x_3 x_2 x_4 x_5 * power ((wedgePaths g anchors cutoff it).doublings x_1 + (wedgePaths g anchors cutoff it).doublings x_2))))
  let wedges (U) := g.wedges S anchors U b x
  trans (wedges ⊤ - wedges (it.Keeps cutoff b)) * ((wedges ⊤ + wedges (it.Keeps cutoff b)) * (if b < anchors.last then 1 else 2) +
    wedges (fun c _ => anchors.first ≤ c ∧ c < anchors.last) * if b < anchors.last then 1 else 0)
  --> ⊢ … = (wedges ⊤ - wedges (it.Keeps cutoff b)) * (((wedges ⊤ + wedges (it.Keeps cutoff b)) * if b < anchors.last then 1 else 2) + (wedges fun c x => anchors.first ≤ c ∧ c < anchors.last) * if b < anchors.last then 1 else 0)
  · simp only [Graph.form, wedges, Pi.top_apply]
    split_ifs <;> ring
  --> ⊢ (wedges ⊤ - wedges (it.Keeps cutoff b)) * (((wedges ⊤ + wedges (it.Keeps cutoff b)) * if b < anchors.last then 1 else 2) + (wedges fun c x => anchors.first ≤ c ∧ c < anchors.last) * if b < anchors.last then 1 else 0) = …
  simp only [wedges, Graph.wedges, ← sum_sub_distrib, sum_mul, ← sum_add_distrib]
  simp only [mul_sum (Ico ..)]
  congr! 2 with a _ c hc
  --> a : ℕ;  a✝ : a ∈ (wedgePaths g anchors cutoff it).live;  c : ℕ
  --> hc : c ∈ Ico (wedgePaths g anchors cutoff it).goals.first (wedgePaths g anchors cutoff it).graph.vertices
  --> ⊢ (long)
  simp only [Graph.spoke, Pi.top_apply, Graph.between_const, all, ← (parts ..).1, sum_range_succ, sum_range_zero, wedgeCount, show anchors.first ≤ c from (mem_Ico.1 hc).1, true_and, ← not_lt (b := anchors.last)]
  push_cast [power, pow_add, wedgePaths, weightOf_eq]
  split_ifs <;> ring

end
end Check
end

section -- P.Rotations
/-! Products of reflections are orthogonal, and the Cholesky factor gives the bond weights. Both commute with the mirror. -/
namespace Check
open Finset Ising Classical
noncomputable section
set_option maxHeartbeats 200000
set_option maxRecDepth 512
set_option autoImplicit false

variable {M : Type} [AddCommMonoid M] {a b g i j k l m n p z half : ℕ}

lemma quarterPower_eq (k : ℕ) : quarterPower k ^ 4 = X ^ k := by
  simp only [quarterPower, short_eq, X, ← Real.exp_nat_mul]
  --> ⊢ Real.exp (↑4 * (↑k * -(3 / 10))) = Real.exp (↑k * -(6 / 5))
  congr 1
  --> ⊢ ↑4 * (↑k * -(3 / 10)) = ↑k * -(6 / 5)
  ring

@[simp] lemma bondPower_eq (k : ℕ) : bondPower k = X ^ k := by simp only [← quarterPower_eq, bondPower, quarterPower, short_eq, pow_mul']

lemma cosine_eq (k : ℕ) : cosine k = Real.cos (Real.pi * k / 16384) := …  -- left out, as it's much like another proof

abbrev Mat := ℕ → ℕ → ℝ

def Mat.fin (A : Mat) (n : ℕ) : Matrix (Fin n) (Fin n) ℝ := .of fun a b => A a b

def gram (n : ℕ) (A : Mat) : Mat := fun i j => ∑ l ∈ range n, A i l * A j l

def Orthogonal (n : ℕ) (O : Mat) : Prop := ∀ i < n, ∀ j < n, gram n O i j = if i = j then 1 else 0

lemma orthogonal_iff {O : Mat} : Orthogonal n O ↔ O.fin n * (O.fin n).transpose = 1 := …  -- left out, as it's much like another proof

lemma Orthogonal.transpose {O : Mat} (h : Orthogonal n O) : Orthogonal n fun i j => O j i := orthogonal_iff.2 (mul_eq_one_comm.1 (orthogonal_iff.1 h))

-- Left out here: 11 repetitive declarations (reflections, dot_gram, dot, …, bit_cases).

theorem Reflections.Ok.orthogonal {it : Reflections} {size given} (h : it.Ok n size given) (g) : Orthogonal (size g) (it.entry g) := by
  let v (l i) := if i ≤ l then it.normal g l i else 0
  have early {i l} (lt : l < i) : it.step g i l = 0 := (h.step ..).trans (if_neg (by omega))
  have eq {k l} (le : k ≤ l) (lt : l < size g) : it.gram g l k = Check.gram (size g) v l k := by
    rw [h.gram, if_pos ⟨le, lt⟩, Check.gram, sum_trim (m := k + 1) (n := size g) (by omega) fun i _ hi => by simp [v, Nat.not_le.2 hi]]
    --> ⊢ ∑ i ∈ range (k + 1), it.normal g l i * it.normal g k i = ∑ i ∈ range (k + 1), v l i * v k i
    exact sum_ext fun i hi => by simp only [v]; /-> i : ℕ;  hi : i < k + 1  ⊢ it.normal g l i * it.normal g k i = (if i ≤ l then it.normal g l i else 0) * if i ≤ k then it.normal g k i else 0 -/ rw [if_pos (by omega), if_pos (by omega)]
  convert reflections (v := v) (step := it.step g) (m := size g) fun i hi l hl => ?_ with i j
  --> i j : ℕ  ⊢ it.entry g i j = ∑ l ∈ range (size g), it.step g i l * v l j - if i = j then 1 else 0
  · rw [h.entry, Nat.cast_ite, Nat.cast_one, Nat.cast_zero, sub_left_inj]
    --> ⊢ ∑ l ∈ Ico (max i j) (size g), it.step g i l * it.normal g l j = ∑ l ∈ range (size g), it.step g i l * v l j
    exact sum_subset_zero_on_sdiff (by grind) (by grind) (by grind)
  --> i : ℕ;  hi : i < size g;  l : ℕ;  hl : l < size g
  --> ⊢ it.step g i l = 2 * (v l i - ∑ k ∈ range l, it.step g i k * Check.gram (size g) v l k) / Check.gram (size g) v l l
  rcases lt_or_ge l i with lt | le
  --> lt : l < i
  · simp [early lt, v, lt.not_ge, sum_vanish fun k (hk : k < l) => mul_eq_zero_of_left (early (hk.trans lt)) _]
  --> le : i ≤ l
  rw [h.step, ← sum_range_add_sum_Ico _ le, sum_vanish fun k hk => by rw [early hk, zero_mul]]
  --> ⊢ (let earlier := fun k => if k < l then it.step g i k * it.gram g l k else 0; if i ≤ l ∧ l < size g then short ((it.normal g l i - serialRealSum { first := i, last := l } earlier) * it.factor g l) else 0) = 2 * (v l i - (0 + ∑ k ∈ Ico i l, …)) / Check.gram (size g) v l l
  simp only [if_pos (And.intro le hl), short_eq, serialRealSum_eq, h.factor, eq le_rfl hl, dyadic_inv 450 62, indices]
  --> ⊢ (it.normal g l i - ∑ k ∈ Ico i l, …) * (↑9223372036854775808 / Check.gram (size g) v l l * (1 / 2 ^ 62)) = …
  rw [sum_congr rfl fun k hk => by rw [if_pos (mem_Ico.1 hk).2, eq (mem_Ico.1 hk).2.le hl], show v l i = _ from if_pos le]
  --> ⊢ (it.normal g l i - …) * (↑9223372036854775808 / Check.gram (size g) v l l * (1 / 2 ^ 62)) = 2 * (it.normal g l i - (0 + ∑ k ∈ Ico i l, it.step g i k * Check.gram (size g) v l k)) / Check.gram (size g) v l l
  ring

/-- `image · 1` is an involution of the numbers below `n`. -/
structure Mirrors (n : ℕ) (image : ℕ → ℕ → ℕ) : Prop where
  closed : ∀ {j}, j < n → image j 1 < n
  zero : ∀ {j}, j < n → image j 0 = j
  back : ∀ {j}, j < n → image (image j 1) 1 = j

lemma two_cases (h : half < 2) : half = 0 ∨ half = 1 := by omega

lemma mod_two (n : ℕ) : n % 2 < 2 := n.mod_lt two_pos

namespace Mirrors
variable {image : ℕ → ℕ → ℕ} (h : Mirrors n image)
include h

lemma lt (hj : j < n) (two : half < 2) : image j half < n := by rcases two_cases two with rfl | rfl <;> simp [h.zero, h.closed, hj]

lemma comp (hj : j < n) (ha : a < 2) (hb : b < 2) : image (image j a) b = image j ((a + b) % 2) := by
  rcases two_cases ha with rfl | rfl <;> rcases two_cases hb with rfl | rfl <;> simp [h.zero, h.closed, h.back, hj]

lemma twice (hj : j < n) (two : half < 2) : image (image j half) half = j := by rw [h.comp hj two two, ← two_mul, Nat.mul_mod_right, h.zero hj]

lemma swap (hi : i < n) (hj : j < n) (two : half < 2) : image i half = j ↔ i = image j half := by constructor <;> rintro rfl <;> simp only [h.twice, *]

lemma sum (two : half < 2) (f : ℕ → M) : ∑ j ∈ range n, f (image j half) = ∑ j ∈ range n, f j :=
  Enumerates.sum (.of_card (by simp +contextual [h.lt, two]) (by simp +contextual [h.swap, h.lt, h.twice, two]) le_rfl) f

lemma pair (other : Mirrors m image) : Mirrors (n * m) fun r half => image (r / m) half * m + image (r % m) half := by
  constructor <;> intro r hr <;> obtain ⟨i, hi, j, hj, rfl⟩ := unpair hr <;>
    simp only [divmod hj, divmod (other.closed hj), h.zero hi, h.back hi, other.zero hj, other.back hj, pair_lt (h.closed hi) (other.closed hj)]

end Mirrors

def Layers.Commutes (it : Layers) (n : ℕ) (A : Mat) : Prop := ∀ i < n, ∀ j < n, ∀ half < 2, A (it.mirror i half) (it.mirror j half) = A i j

lemma Mirrors.commutes {it : Layers} {A : Mat} (h : Mirrors n it.mirror) (e : ∀ i < n, ∀ j < n, A (it.mirror i 1) (it.mirror j 1) = A i j) : it.Commutes n A := by
  intro i hi j hj half two
  --> i : ℕ;  hi : i < n;  j : ℕ;  hj : j < n;  half : ℕ;  two : half < 2
  --> ⊢ A (it.mirror i half) (it.mirror j half) = A i j
  rcases two_cases two with rfl | rfl <;> simp only [h.zero, *]

namespace Layers.Ok
variable {it : Layers} (h : it.Ok n)
include h

lemma sizes : NODES ≤ it.leaves ∧ it.leaves ≤ 1024 ∧ it.size = NODES * it.leaves :=
  ⟨h.leaves ▸ Nat.pow_le_pow_right two_pos h.small.1, h.leaves ▸ Nat.pow_le_pow_right two_pos h.small.2, h.size⟩

lemma gateBits (g) : ∃ b ≤ n, it.gateSize g = 2 ^ b := by
  rw [h.gateSize]
  --> ⊢ ∃ b ≤ n, (if g = 2 then it.leaves else 256) = 2 ^ b
  split_ifs
  --> h✝ : g = 2  ⊢ ∃ b ≤ n, it.leaves = 2 ^ b
  exacts [⟨n, le_rfl, h.leaves⟩, ⟨8, h.small.1, rfl⟩]

lemma gateSize_le (g) : it.gateSize g ≤ it.leaves := h.gateSize g ▸ ite_cases (fun _ => le_rfl) fun _ => h.sizes.1

lemma mirrors (e : m = NODES ∨ m = it.leaves) : Mirrors m it.mirror := by
  have := h.sizes.1
  --> this : 256 ≤ it.leaves
  refine ⟨fun {j} hj => ?_, fun hj => (h.involutive _ (by omega)).1, fun hj => (h.involutive _ (by omega)).2⟩
  --> j : ℕ;  hj : j < m  ⊢ it.mirror j 1 < m
  have := (h.isMirrored j ▸ h.mirrored.2 j (by omega)).1
  --> this : it.mirror j 1 < if j < 256 then 256 else it.leaves
  split_ifs at this <;> omega

lemma near : Mirrors NODES it.mirror := h.mirrors (.inl rfl)

lemma far : Mirrors it.leaves it.mirror := h.mirrors (.inr rfl)

lemma gate (g) : Mirrors (it.gateSize g) it.mirror := h.mirrors (h.gateSize g ▸ (ite_eq_or_eq ..).symm)

lemma columns : Mirrors it.size (mirrorColumn it) := h.size ▸ h.near.pair h.far

lemma slices : Mirrors it.size (mirrorSlice it) := h.size.trans (mul_comm ..) ▸ h.far.pair h.near

lemma zero (two : half < 2) : it.mirror 0 half = 0 := by
  have pos : 0 < it.leaves := h.sizes.1.trans' (by decide)
  rcases two_cases two with rfl | rfl
  --> two : 0 < 2  ⊢ it.mirror 0 0 = 0
  · exact h.far.zero pos
  --> two : 1 < 2  ⊢ it.mirror 0 1 = 0
  refine Nat.zero_of_testBit_eq_false fun z => ?_
  --> z : ℕ  ⊢ (it.mirror 0 1).testBit z = false
  rcases lt_or_ge z n with lt | le
  --> lt : z < n
  · have := (h.isMirrored 0 ▸ h.mirrored.2 0 pos).2 z lt
    --> this : bitOf (it.mirror 0 1) z = bitOf 0 (it.partner z)
    simpa [bitOf_eq] using this
  --> le : n ≤ z
  · simpa [bitOf_eq] using bitOf_high ((h.far.closed pos).trans_eq h.leaves) le

lemma first (two : half < 2) : mirrorSlice it 0 half = 0 := by simp [mirrorSlice, h.zero two]

lemma corner (two : half < 2) : mirrorSlice it it.size half = it.size := by
  rcases two_cases two with rfl | rfl <;> simp [mirrorSlice, h.size, h.involutive, h.mirrored.1, h.zero, mul_comm]

lemma all : Mirrors (it.size + 1) (mirrorSlice it) := by
  constructor <;> intro s hs <;> rcases Nat.lt_succ_iff_lt_or_eq.1 hs with lt | rfl <;> simp [h.corner, h.slices.zero, h.slices.back, h.slices.closed, le_of_lt, *]

lemma cholesky_eq (i j) : it.cholesky i j = ∏ z ∈ range n, bondRoot (2 * bitOf i z + bitOf j z) := by simp +contextual [h.cholesky]

lemma commutes (g) : it.Commutes (it.gateSize g) it.cholesky := by
  have bits {j} (hj : j < it.gateSize g) := (h.isMirrored j ▸ h.mirrored.2 j (hj.trans_le (h.gateSize_le g))).2
  --> bits : ∀ {j : ℕ}, j < it.gateSize g → ∀ z < n, bitOf (it.mirror j 1) z = bitOf j (it.partner z)
  have partner (z) (hz : z < n) : it.partner z < n ∧ it.partner (it.partner z) = z := by simp only [h.partner, flip]; clear * - hz; grind
  refine (h.gate g).commutes fun i hi j hj => ?_
  --> i : ℕ;  hi : i < it.gateSize g;  j : ℕ;  hj : j < it.gateSize g
  --> ⊢ it.cholesky (it.mirror i 1) (it.mirror j 1) = it.cholesky i j
  rw [h.cholesky_eq, h.cholesky_eq]
  --> ⊢ ∏ z ∈ range n, bondRoot (2 * bitOf (it.mirror i 1) z + bitOf (it.mirror j 1) z) = ∏ z ∈ range n, bondRoot (2 * bitOf i z + bitOf j z)
  apply prod_nbij' it.partner it.partner <;> simp +contextual [partner, bits hi, bits hj]

lemma gram_cholesky (hi : i < it.gateSize g) (hj : j < it.gateSize g) : gram (it.gateSize g) it.cholesky i j = X ^ distance i j := by
  obtain ⟨b, le, e⟩ := h.gateBits g
  --> b : ℕ;  le : b ≤ n;  e : it.gateSize g = 2 ^ b
  rw [e] at hi hj ⊢
  --> hj : j < 2 ^ b;  hi : i < 2 ^ b  ⊢ gram (2 ^ b) it.cholesky i j = X ^ distance i j
  have eq {i j} (hi : i < 2 ^ b) (hj : j < 2 ^ b) := (h.cholesky_eq i j).trans (prod_subset (range_mono le) (by simp +contextual [bitOf_high hi, bitOf_high hj, bondRoot])).symm
  --> eq : ∀ {i j : ℕ}, i < 2 ^ b → j < 2 ^ b → it.cholesky i j = ∏ x ∈ range b, bondRoot (2 * bitOf i x + bitOf j x)
  rw [gram, sum_ext fun l hl => by rw [eq hi hl, eq hj hl, ← prod_mul_distrib],
    sum_bits fun z c => bondRoot (2 * bitOf i z + c) * bondRoot (2 * bitOf j z + c), distance_eq (by linarith [h.small]) hi hj, ← prod_pow_eq_pow_sum]
  --> ⊢ ∏ z ∈ range b, ∑ c ∈ range 2, bondRoot (2 * bitOf i z + c) * bondRoot (2 * bitOf j z + c) = ∏ i_1 ∈ range b, X ^ ((bitOf i i_1 + bitOf j i_1) % 2)
  refine prod_congr rfl fun z _ => ?_
  --> z : ℕ;  x✝ : z ∈ range b
  --> ⊢ ∑ c ∈ range 2, bondRoot (2 * bitOf i z + c) * bondRoot (2 * bitOf j z + c) = X ^ ((bitOf i z + bitOf j z) % 2)
  have := Real.sq_sqrt (sub_nonneg.2 (pow_le_one₀ (n := 2) X_nn X_le_one))
  --> this : √(1 - X ^ 2) ^ 2 = 1 - X ^ 2
  rcases bit_cases i z with h | h <;> rcases bit_cases j z with k | k <;> simp [sum_range_succ, h, k, bondRoot, ← sq, this]

end Layers.Ok

namespace Rotations.Ok
variable {it : Rotations} {layers : Layers} {index : ℕ → ℕ → ℕ} {given : ℕ → Mat} (h : it.Ok layers index given) (ok : layers.Ok n) (hg : g < 3)
include h

lemma unused (no : ¬it.isUsed p i) : it.weight p i = 0 := by
  rw [h.isUsed, not_or, not_not] at no
  --> no : ¬p = 0 ∧ i = layers.mirror i 1
  simp [h.weight, ← no.2]
  --> ⊢ 1 - p = 0
  omega

lemma entry_eq (hi : i < layers.gateSize g) (hj : j < layers.gateSize g) :
    it.entry g i j = ∑ p ∈ range 2, it.weight p i * it.weight p j * it.blocks.entry (2 * g + p) (index (2 * g + p) i) (index (2 * g + p) j) := by
  rw [h.entry, if_pos (max_lt hi hj), short_eq]
  --> ⊢ ∑ p ∈ range 2, it.blockEntry g p i j = …
  refine sum_ext fun p _ => (h.blockEntry ..).trans (ite_eq_left_iff.2 fun no => ?_)
  --> p : ℕ;  x✝ : p < 2;  no : ¬(it.isUsed p i ∧ it.isUsed p j)
  --> ⊢ 0 = it.weight p i * it.weight p j * it.blocks.entry (2 * g + p) (index (2 * g + p) i) (index (2 * g + p) j)
  rcases not_and_or.1 no with no | no <;> simp [h.unused no]

include hg in
lemma shared (hp : p < 2) (hi : i < layers.gateSize g) (used : it.weight p i ≠ 0) : index (2 * g + p) i < it.size (2 * g + p) ∧
    ∀ j < layers.gateSize g, it.weight p j ≠ 0 → (index (2 * g + p) i = index (2 * g + p) j ↔ i = j ∨ i = layers.mirror j 1) := by
  have := h.indexed (g * 2 + p) (by omega) i
  --> this : i < layers.gateSize ((g * 2 + p) / 2) → ¬it.isUsed ((g * 2 + p) % 2) i ∨ it.isIndexed (g * 2 + p) i
  simp only [h.isIndexed, h.isShared, divmod hp] at this
  --> this : i < layers.gateSize g → ¬it.isUsed p i ∨ index (g * 2 + p) i < it.size (g * 2 + p) ∧ ∀ j < layers.gateSize g, ¬it.isUsed p j ∨ (if index (g * 2 + p) i = index (g * 2 + p) j then 1 else 0) = if i = j ∨ i = layers.mirror j 1 then 1 else 0
  rw [mul_comm]
  --> ⊢ index (g * 2 + p) i < it.size (g * 2 + p) ∧ ∀ j < layers.gateSize g, it.weight p j ≠ 0 → (index (g * 2 + p) i = index (g * 2 + p) j ↔ i = j ∨ i = layers.mirror j 1)
  exact ((this hi).resolve_left (mt h.unused used)).imp_right fun all j hj ne => by have := (all j hj).resolve_left (mt h.unused ne); clear * - this; /-> j : ℕ;  this : (if index (g * 2 + p) i = index (g * 2 + p) j then 1 else 0) = if i = j ∨ i = layers.mirror j 1 then 1 else 0  ⊢ index (g * 2 + p) i = index (g * 2 + p) j ↔ i = j ∨ i = layers.mirror j 1 -/ grind

include ok

lemma weight_mirror (hp : p < 2) (hi : i < layers.gateSize g) : it.weight p (layers.mirror i 1) = (-1) ^ p * it.weight p i := by
  simp only [h.weight, (ok.gate g).back hi]
  --> ⊢ (if layers.mirror i 1 = i then ↑(1 - p) else short √(1 / 2) * if p = 0 ∨ layers.mirror i 1 < i then 1 else -1) = (-1) ^ p * if i = layers.mirror i 1 then ↑(1 - p) else short √(1 / 2) * if p = 0 ∨ i < layers.mirror i 1 then 1 else -1
  split_ifs <;> rcases two_cases hp with e | e <;> first | omega | simp [e]

include hg

theorem commutes : layers.Commutes (layers.gateSize g) (it.entry g) := (ok.gate g).commutes fun i hi j hj => by
  --> ⊢ it.entry g (layers.mirror i 1) (layers.mirror j 1) = it.entry g i j
  have eq {p i} (hp : p < 2) (hi : i < layers.gateSize g) : it.weight p i = 0 ∨ index (2 * g + p) (layers.mirror i 1) = index (2 * g + p) i :=
    (eq_or_ne ..).imp_right fun ne => ((h.shared hg hp ((ok.gate g).closed hi) (by simpa [h.weight_mirror ok hp hi])).2 i hi ne).2 (.inr rfl)
  rw [h.entry_eq hi hj, h.entry_eq ((ok.gate g).closed hi) ((ok.gate g).closed hj)]
  --> ⊢ ∑ p ∈ range 2, it.weight p (layers.mirror i 1) * it.weight p (layers.mirror j 1) * it.blocks.entry (2 * g + p) (index (2 * g + p) (layers.mirror i 1)) (index (2 * g + p) (layers.mirror j 1)) = ∑ p ∈ range 2, it.weight p i * it.weight p j * it.blocks.entry (2 * g + p) (index (2 * g + p) i) (index (2 * g + p) j)
  refine sum_ext fun p hp => ?_
  --> p : ℕ;  hp : p < 2
  --> ⊢ it.weight p (layers.mirror i 1) * it.weight p (layers.mirror j 1) * it.blocks.entry (2 * g + p) (index (2 * g + p) (layers.mirror i 1)) (index (2 * g + p) (layers.mirror j 1)) = it.weight p i * it.weight p j * it.blocks.entry (2 * g + p) (index (2 * g + p) i) (index (2 * g + p) j)
  rw [h.weight_mirror ok hp hi, h.weight_mirror ok hp hj, mul_mul_mul_comm, ← mul_pow]
  --> ⊢ (-1 * -1) ^ p * (it.weight p i * it.weight p j) * … = …
  rcases eq hp hi with e | e <;> rcases eq hp hj with f | f <;> simp [e, f]

theorem orthogonal : Orthogonal (layers.gateSize g) (it.entry g) := by
  let W : Matrix (Fin (layers.gateSize g)) (Σ p : Fin 2, Fin (it.size (2 * g + p))) ℝ := .of fun i a => if index (2 * g + a.1) i = a.2 then it.weight a.1 i else 0
  let E := Matrix.blockDiagonal' fun p : Fin 2 => Mat.fin (it.blocks.entry (2 * g + p)) (it.size (2 * g + p))
  have pick (i) (p : Fin 2) (f : ℕ → ℝ) : ∑ a, W i ⟨p, a⟩ * f a = it.weight p i * f (index (2 * g + p) i) := by
    by_cases zero : it.weight p i = 0
    --> zero : it.weight ↑p ↑i = 0
    · simp [W, zero]
    --> zero : ¬it.weight ↑p ↑i = 0
    rw [Fintype.sum_eq_single ⟨_, (h.shared hg p.2 i.2 zero).1⟩] <;> simp +contextual [W, Fin.ext_iff, eq_comm]
  have rows : W * W.transpose = 1 := by
    ext i j
    --> i j : Fin (layers.gateSize g)  ⊢ (W * W.transpose) i j = 1 i j
    trans ∑ p : Fin 2, if i.1 = j ∨ i = layers.mirror j 1 then it.weight p i * it.weight p j else 0
    --> ⊢ (W * W.transpose) i j = ∑ p, if ↑i = ↑j ∨ ↑i = layers.mirror (↑j) 1 then it.weight ↑p ↑i * it.weight ↑p ↑j else 0
    · rw [Matrix.mul_apply, Fintype.sum_sigma]
      --> ⊢ ∑ x, ∑ y, W i ⟨x, y⟩ * W.transpose ⟨x, y⟩ j = …
      refine sum_congr rfl fun p _ => (pick i p fun a => if index (2 * g + p) j = a then it.weight p j else 0).trans ?_
      --> p : Fin 2;  x✝ : p ∈ univ
      --> ⊢ (it.weight ↑p ↑i * if index (2 * g + ↑p) ↑j = index (2 * g + ↑p) ↑i then it.weight ↑p ↑j else 0) = …
      have := fun ne => (h.shared hg p.2 i.2 ne).2 j j.2
      --> this : it.weight ↑p ↑i ≠ 0 → it.weight ↑p ↑j ≠ 0 → (index (2 * g + ↑p) ↑i = index (2 * g + ↑p) ↑j ↔ ↑i = ↑j ∨ ↑i = layers.mirror (↑j) 1)
      clear * - this
      grind
    --> ⊢ (∑ p, if ↑i = ↑j ∨ ↑i = layers.mirror (↑j) 1 then it.weight ↑p ↑i * it.weight ↑p ↑j else 0) = 1 i j
    have := And.intro ((ok.gate g).back j.2) (Real.mul_self_sqrt one_half_pos.le)
    --> this : layers.mirror (layers.mirror (↑j) 1) 1 = ↑j ∧ √(1 / 2) * √(1 / 2) = 1 / 2
    simp only [Fin.sum_univ_two, h.weight, short_eq, Matrix.one_apply, Fin.ext_iff, Fin.val_zero, Fin.val_one, Nat.sub_self, Nat.sub_zero, Nat.cast_one, Nat.cast_zero]
    clear * - this
    grind
  have blocks : E * E.transpose = 1 := by simp [E, ← Matrix.blockDiagonal'_mul, orthogonal_iff.1 (h.blocks.orthogonal _), ← Pi.one_def]
  have eq : Mat.fin (it.entry g) (layers.gateSize g) = W * (E * W.transpose) := by
    ext i j
    --> i j : Fin (layers.gateSize g)
    --> ⊢ Mat.fin (it.entry g) (layers.gateSize g) i j = (W * (E * W.transpose)) i j
    simp only [Mat.fin, Matrix.of_apply, h.entry_eq i.2 j.2, sum_range, Matrix.mul_apply, Fintype.sum_sigma]
    --> ⊢ ∑ i_1, it.weight ↑i_1 ↑i * it.weight ↑i_1 ↑j * it.blocks.entry (2 * g + ↑i_1) (index (2 * g + ↑i_1) ↑i) (index (2 * g + ↑i_1) ↑j) = ∑ x, ∑ y, W i ⟨x, y⟩ * ∑ x_1, ∑ y_1, E ⟨x, y⟩ ⟨x_1, y_1⟩ * W.transpose ⟨x_1, y_1⟩ j
    refine sum_congr rfl fun p _ => ?_
    --> p : Fin 2;  x✝ : p ∈ univ
    --> ⊢ it.weight ↑p ↑i * it.weight ↑p ↑j * it.blocks.entry (2 * g + ↑p) (index (2 * g + ↑p) ↑i) (index (2 * g + ↑p) ↑j) = ∑ y, W i ⟨p, y⟩ * ∑ x, ∑ y_1, E ⟨p, y⟩ ⟨x, y_1⟩ * W.transpose ⟨x, y_1⟩ j
    rw [mul_assoc, ← pick i p fun a => it.weight p j * it.blocks.entry _ a _]
    --> ⊢ ∑ a, W i ⟨p, a⟩ * (it.weight ↑p ↑j * it.blocks.entry (2 * g + ↑p) (↑a) (index (2 * g + ↑p) ↑j)) = …
    congr! 2 with a
    --> a : Fin (it.size (2 * g + ↑p));  a✝ : a ∈ univ
    --> ⊢ it.weight ↑p ↑j * … = ∑ x, ∑ y, E ⟨p, a⟩ ⟨x, y⟩ * W.transpose ⟨x, y⟩ j
    rw [Fintype.sum_eq_single p fun q ne => by simp [E, Matrix.blockDiagonal'_apply_ne _ _ _ ne.symm], ← pick j p]
    --> ⊢ ∑ a_1, W j ⟨p, a_1⟩ * it.blocks.entry (2 * g + ↑p) ↑a ↑a_1 = ∑ y, E ⟨p, a⟩ ⟨p, y⟩ * W.transpose ⟨p, y⟩ j
    simp [E, Mat.fin, mul_comm]
  rw [orthogonal_iff, eq, ← rows]
  --> ⊢ W * (E * W.transpose) * (W * (E * W.transpose)).transpose = W * W.transpose
  trans W * (E * (W.transpose * W) * E.transpose) * W.transpose
  --> ⊢ … = W * (E * (W.transpose * W) * E.transpose) * W.transpose
  · simp [Matrix.mul_assoc]
  --> ⊢ W * (E * (W.transpose * W) * E.transpose) * W.transpose = W * W.transpose
  · simp [(Matrix.mul_eq_one_comm_of_equiv (Fintype.equivOfCardEq (by simp [h.complete g hg]))).1 rows, blocks]

end Rotations.Ok

end
end Check
end

section -- P.Gates
/-! The gates multiply to a square root of the bond weights. -/
namespace Check
open Finset Ising Classical
noncomputable section
set_option maxHeartbeats 200000
set_option maxRecDepth 512
set_option autoImplicit false

variable {M : Type} [AddCommMonoid M] {b c g i j k l m n r s half : ℕ} {gate : Gate} {layers : Layers} {A B : Mat} {q : Site}

lemma Lev.bonds {x : ℝ} (h : Lev n k x) (m : ℕ) : Lev n (k - FACE * m) (X ^ m * x) := by
  have := X_nn
  --> this : 0 ≤ X
  have : X ≤ lv (-FACE) := le_of_pow_le_pow_left₀ (n := 128) (by decide) (lv_nn _) <| by
    --> ⊢ X ^ 128 ≤ lv (-221) ^ 128
    grw [lv_pow, X_le]
    --> ⊢ 0.3012 ^ 128 ≤ lv (↑128 * -221)
    norm_num [lv]
  exact ⟨(norm_mul ..).trans_le (mul_le_lv (by grw [norm_pow, Real.norm_of_nonneg X_nn, pow_le_pow_left₀ X_nn this, lv_pow]) h.le (norm_nonneg _) (y := m * -FACE))⟩

structure Gate.Factors (gate : Gate) (layers : Layers) (n : ℕ) (F : ℕ → Mat) : Prop where
  orthogonal : Orthogonal n (F 1)
  commutes : ∀ k, layers.Commutes n (F k)
  rotated : ∀ i < n, ∀ j < n, ∑ l ∈ range n, F 1 j l * gate.exact i l = F 0 j i
  stores : ∀ k < 2, ∀ i < n, ∀ l < n, (gate.factor k i l).Stores 1 (F k i l)

structure Gate.Ok (gate : Gate) (layers : Layers) (n : ℕ) : Prop where
  size : gate.size = n
  gram : ∀ i < n, ∀ j < n, gram n gate.exact i j = X ^ distance i j
  commutes : layers.Commutes n gate.exact
  zero : ∀ i < n, gate.exact i n = 0
  stores : ∀ i < n, ∀ l ≤ n, (gate.number i l).Stores 1 (gate.exact i l)
  bounded : ∀ i < n, ∀ l ≤ n, (gate.number i l).level + ONE ≤ gate.scale i + gate.column l ∧ (gate.number i l).level + gate.profile i ≤ gate.peak l + ONE
  scaled : ∀ i < n, gate.scale i ≤ ONE + BIT ∧ ∀ half < 2, gate.scale (layers.mirror i half) = gate.scale i
  factors : ∃ F, gate.Factors layers n F

theorem Gates.Ok.gate_ok {it : Gates} {twist index normal} (h : it.Ok layers twist index normal m) (ok : layers.Ok b) (hg : g < 3) : (it.gate g).Ok layers (layers.gateSize g) := by
  have le := ok.gateSize_le g
  --> le : layers.gateSize g ≤ layers.leaves
  have place {i} (hi : i < layers.gateSize g) : it.gateOf (g * NODES + i) = g ∧ g * NODES + i < it.rows := by
    rw [h.gateOf, h.rows]
    --> ⊢ min ((g * 256 + i) / 256) 2 = g ∧ g * 256 + i < 512 + layers.leaves
    rw [ok.gateSize] at hi
    --> hi : i < if g = 2 then layers.leaves else 256
    split_ifs at hi <;> omega
  have stores {k i l} (hk : k < 3) (hi : i < layers.gateSize g) (hl : l ≤ layers.gateSize g) : (it.numbers (k * it.rows + (g * NODES + i)) l).Stores 1 (it.stacked k (g * NODES + i) l) := by
    have lt : l < it.width := by rw [h.width]; /-> ⊢ l < layers.leaves + 1 -/ omega
    simpa only [h.numbers, divmod lt, divmod (place hi).2] using h.rounded.stores (pair_lt (pair_lt hk (place hi).2) lt)
  have eq {i l} (hi : i < layers.gateSize g) (hl : l < layers.gateSize g) : it.exact (g * NODES + i) l = ∑ j ∈ range (layers.gateSize g), layers.cholesky i j * it.rotations.entry g l j := by
    rw [sum_trim (m := i + 1) hi fun j hj lt => by rw [ok.triangular j (by omega) i lt, zero_mul]]
    --> ⊢ it.exact (g * 256 + i) l = ∑ i_1 ∈ range (i + 1), layers.cholesky i i_1 * it.rotations.entry g l i_1
    simp [h.exact, place hi, hl]
  have orth := (h.rotations.orthogonal ok hg).transpose
  --> orth : Orthogonal (layers.gateSize g) fun i j => it.rotations.entry g j i
  have symm := h.rotations.commutes ok hg
  --> symm : layers.Commutes (layers.gateSize g) (it.rotations.entry g)
  have bounded (i hi l) (hl : l ≤ layers.gateSize g) := h.isBounded .. ▸ h.bounded g hg i hi l (by rw [h.width]; /-> i : ℕ;  hi : i < layers.gateSize g;  l : ℕ;  hl : l ≤ layers.gateSize g  ⊢ l < layers.leaves + 1 -/ omega)
  --> bounded : ∀ i < layers.gateSize g, ∀ l ≤ layers.gateSize g, let level := ((it.gate g).number i l).level; level + 32768 ≤ (it.gate g).scale i + (it.gate g).column l ∧ level + (it.gate g).profile i ≤ (it.gate g).peak l + 32768
  have scaled (i hi) := And.intro (h.scaled g hg i hi).2 <| show ∀ half < 2, (it.gate g).scale (layers.mirror i half) = (it.gate g).scale i by
    simp only [Nat.forall_lt_succ_right, (ok.gate g).zero hi, h.scaled g hg i hi]
    --> ⊢ ((∀ m < 0, (it.gate g).scale (layers.mirror i m) = (it.gate g).scale i) ∧ True) ∧ True
    simp
  --> scaled : ∀ i < layers.gateSize g, (it.gate g).scale i ≤ 32896 ∧ ∀ half < 2, (it.gate g).scale (layers.mirror i half) = (it.gate g).scale i
  rw [h.gate] at bounded scaled ⊢
  --> ⊢ (let first := g * 256; { size := layers.gateSize g, exact := fun i => it.exact (first + i), number := fun i => it.numbers (first + i), factor := fun kind i => it.numbers ((kind + 1) * it.rows + (first + i)), scale := shifted it.scale first, column := shifted it.envelope (2 * g * it.width), profile := shifted it.profile first, peak := shifted it.envelope ((2 * g + 1) * it.width) }).Ok layers (layers.gateSize g)
  refine ⟨rfl, fun i hi j hj => ?_, fun i hi l hl half two => ?_, fun i hi => by simp [h.exact, place hi], fun i hi l hl => by simpa [h.stacked] using stores three_pos hi hl, bounded, scaled,
    fun k i l => if k = 0 then layers.cholesky l i else it.rotations.entry g l i, orth, fun k i hi l hl half two => ?_, fun i hi j hj => ?_, fun k hk i hi l hl => ?_⟩
  --> i : ℕ;  hi : i < layers.gateSize g;  j : ℕ;  hj : j < layers.gateSize g
  --> ⊢ gram (layers.gateSize g) ….exact i j = X ^ distance i j
  · exact .trans (sum_ext fun l hl => congrArg₂ (· * ·) (eq hi hl) (eq hj hl)) ((orth.dot ..).trans (ok.gram_cholesky hi hj))
  --> i : ℕ;  hi : i < layers.gateSize g;  l : ℕ;  hl : l < layers.gateSize g;  half : ℕ;  two : half < 2
  --> ⊢ (long)
  · simp only [eq hi hl, eq ((ok.gate g).lt hi two) ((ok.gate g).lt hl two)]
    --> ⊢ ∑ j ∈ range (layers.gateSize g), layers.cholesky (layers.mirror i half) j * it.rotations.entry g (layers.mirror l half) j = ∑ j ∈ range (layers.gateSize g), layers.cholesky i j * it.rotations.entry g l j
    exact ((ok.gate g).sum two _).symm.trans (sum_ext fun j hj => by rw [symm l hl j hj half two, ok.commutes g i hi j hj half two])
  --> k i : ℕ;  hi : i < layers.gateSize g;  l : ℕ;  hl : l < layers.gateSize g;  half : ℕ;  two : half < 2
  --> ⊢ (if k = 0 then layers.cholesky (layers.mirror l half) (layers.mirror i half) else it.rotations.entry g (layers.mirror l half) (layers.mirror i half)) = if k = 0 then layers.cholesky l i else it.rotations.entry g l i
  · simp only [symm l hl i hi half two, ok.commutes g l hl i hi half two]
  --> i : ℕ;  hi : i < layers.gateSize g;  j : ℕ;  hj : j < layers.gateSize g
  --> ⊢ ∑ l ∈ range (layers.gateSize g), (if 1 = 0 then layers.cholesky l j else it.rotations.entry g l j) * ….exact i l = if 0 = 0 then layers.cholesky i j else it.rotations.entry g i j
  · simpa [hj] using (sum_ext fun l hl => congrArg _ (eq hi hl)).trans (orth.dot (if · = j then 1 else 0) (layers.cholesky i))
  --> k : ℕ;  hk : k < 2;  i : ℕ;  hi : i < layers.gateSize g;  l : ℕ;  hl : l < layers.gateSize g
  --> ⊢ (….factor k i l).Stores 1 (if k = 0 then layers.cholesky l i else it.rotations.entry g l i)
  · simpa [h.stacked, place hi, (hl.trans_le le).ne] using stores (Nat.add_lt_add_right hk 1) hi hl.le

def Layers.product (layers : Layers) (A B : Mat) : Mat := fun r s => A (r / layers.leaves) (s % NODES) * B (r % layers.leaves) (s / NODES)

namespace Layers.Ok
variable (h : layers.Ok b)
include h

lemma column_lt (hr : r < layers.size) : r / layers.leaves < NODES ∧ r % layers.leaves < layers.leaves := unpair_lt (hr.trans_eq h.size)

lemma slice_lt (hs : s < layers.size) : s % NODES < NODES ∧ s / NODES < layers.leaves := by have := h.size; /-> this : layers.size = 256 * layers.leaves -/ omega

lemma sum_slices (f : ℕ → M) : ∑ s ∈ range layers.size, f s = ∑ j ∈ range layers.leaves, ∑ l ∈ range NODES, f (j * NODES + l) := by
  rw [h.size, mul_comm, sum_pairs]

lemma product_smul [Module ℝ M] (A B : Mat) (x : ℕ → M) : ∑ s ∈ range layers.size, layers.product A B r s • x s =
    ∑ j ∈ range layers.leaves, B (r % layers.leaves) j • ∑ l ∈ range NODES, A (r / layers.leaves) l • x (j * NODES + l) := by
  simp only [h.sum_slices, smul_sum, smul_smul]
  --> ⊢ ∑ j ∈ range layers.leaves, ∑ l ∈ range 256, layers.product A B r (j * 256 + l) • x (j * 256 + l) = ∑ x_1 ∈ range layers.leaves, ∑ x_2 ∈ range 256, (B (r % layers.leaves) x_1 * A (r / layers.leaves) x_2) • x (x_1 * 256 + x_2)
  exact sum_ext fun j _ => sum_ext fun l hl => by simp only [product, divmod hl, mul_comm (A ..)]

lemma product_dot (A B C D : Mat) : ∑ t ∈ range layers.size, layers.product A B r t * layers.product C D s t =
    (∑ l ∈ range NODES, A (r / layers.leaves) l * C (s / layers.leaves) l) * ∑ j ∈ range layers.leaves, B (r % layers.leaves) j * D (s % layers.leaves) j := by
  simp only [h.sum_slices, sum_mul_sum]
  --> ⊢ ∑ j ∈ range layers.leaves, ∑ l ∈ range 256, layers.product A B r (j * 256 + l) * layers.product C D s (j * 256 + l) = ∑ i ∈ range 256, ∑ j ∈ range layers.leaves, A (r / layers.leaves) i * C (s / layers.leaves) i * (B (r % layers.leaves) j * D (s % layers.leaves) j)
  exact sum_comm.trans (sum_ext fun l hl => sum_ext fun j _ => by simp only [product, divmod hl]; /-> l : ℕ;  hl : l < 256;  j : ℕ;  x✝ : j < layers.leaves  ⊢ A (r / layers.leaves) l * B (r % layers.leaves) j * (C (s / layers.leaves) l * D (s % layers.leaves) j) = A (r / layers.leaves) l * C (s / layers.leaves) l * … -/ ring)

lemma orthogonal (hA : Orthogonal NODES A) (hB : Orthogonal layers.leaves B) : Orthogonal layers.size (layers.product A B) := by
  intro r hr s hs
  --> r : ℕ;  hr : r < layers.size;  s : ℕ;  hs : s < layers.size
  --> ⊢ gram layers.size (layers.product A B) r s = if r = s then 1 else 0
  rw [gram, h.product_dot, ← gram, ← gram, hA _ (h.column_lt hr).1 _ (h.column_lt hs).1, hB _ (h.column_lt hr).2 _ (h.column_lt hs).2, ite_zero_mul_ite_zero, mul_one]
  --> ⊢ (if r / layers.leaves = s / layers.leaves ∧ r % layers.leaves = s % layers.leaves then 1 else 0) = if r = s then 1 else 0
  exact if_congr (Nat.ext_div_mod_iff ..).symm rfl rfl

lemma mirrorColumn_eq (hr : r < layers.size) (two : half < 2) :
    mirrorColumn layers r half / layers.leaves = layers.mirror (r / layers.leaves) half ∧ mirrorColumn layers r half % layers.leaves = layers.mirror (r % layers.leaves) half :=
  divmod (h.far.lt (h.column_lt hr).2 two) _

lemma mirrorSlice_eq (s) (two : half < 2) : mirrorSlice layers s half / NODES = layers.mirror (s / NODES) half ∧ mirrorSlice layers s half % NODES = layers.mirror (s % NODES) half :=
  divmod (h.near.lt (by omega) two) _

lemma product_mirror (hA : layers.Commutes NODES A) (hB : layers.Commutes layers.leaves B) (hr : r < layers.size) (hs : s < layers.size) (two : half < 2) :
    layers.product A B (mirrorColumn layers r half) (mirrorSlice layers s half) = layers.product A B r s := by
  simp only [product, h.mirrorColumn_eq hr two, h.mirrorSlice_eq s two, hA _ (h.column_lt hr).1 _ (h.slice_lt hs).1 _ two, hB _ (h.column_lt hr).2 _ (h.slice_lt hs).2 _ two]

lemma distance (hr : r < layers.size) (hs : s < layers.size) : distance r s = distance (r / layers.leaves) (s / layers.leaves) + distance (r % layers.leaves) (s % layers.leaves) := by
  have lt := And.intro (h.column_lt hr) (h.column_lt hs)
  --> lt : (r / layers.leaves < 256 ∧ r % layers.leaves < layers.leaves) ∧ s / layers.leaves < 256 ∧ s % layers.leaves < layers.leaves
  rw [h.leaves, power] at lt ⊢
  --> lt : (r / 2 ^ b < 256 ∧ r % 2 ^ b < 2 ^ b) ∧ s / 2 ^ b < 256 ∧ s % 2 ^ b < 2 ^ b
  --> ⊢ Check.distance r s = Check.distance (r / 2 ^ b) (s / 2 ^ b) + Check.distance (r % 2 ^ b) (s % 2 ^ b)
  simpa only [Nat.div_add_mod'] using distance_pair (a := 8) (by linarith [h.small]) lt.1.1 lt.1.2 lt.2.1 lt.2.2

end Layers.Ok

def Site.Q (q : Site) : Mat := q.layers.product q.near.exact q.far.exact

structure Site.Ok (q : Site) : Prop where
  layers : q.layers.Ok (q.layers.height - 8)
  near : q.near.Ok q.layers NODES
  far : q.far.Ok q.layers q.layers.leaves
  faces : ∀ r, q.faces r = (∑ z ∈ range q.layers.height, isBroken q.layers q.twist r z) / 2 * 2
  symmetric : ∀ r < q.layers.size, ∀ half < 2, q.faces (mirrorColumn q.layers r half) = q.faces r

theorem Gates.Ok.site {it : Gates} {twist index normal} (h : it.Ok layers twist index normal m) (ok : layers.Ok b) (hc : c < 2) : (siteOf layers it twist c).Ok where
  layers := by simpa [siteOf, ok.height]
  near := by simpa only [ok.gateSize, if_neg hc.ne, siteOf] using h.gate_ok ok (Nat.lt_succ_of_lt hc)
  far := by simpa [ok.gateSize, siteOf] using h.gate_ok ok (g := 2) (by decide)
  faces := h.faces c
  symmetric r hr half two := by rcases two_cases two with rfl | rfl <;> simp only [siteOf, ok.columns.zero hr, h.symmetric c hc r hr]

namespace Site.Ok
variable (h : q.Ok)
include h

theorem gram (hr : r < q.layers.size) (hs : s < q.layers.size) : gram q.layers.size q.Q r s = X ^ distance r s := by
  have lt := And.intro (h.layers.column_lt hr) (h.layers.column_lt hs)
  --> lt : (r / q.layers.leaves < 256 ∧ r % q.layers.leaves < q.layers.leaves) ∧ s / q.layers.leaves < 256 ∧ s % q.layers.leaves < q.layers.leaves
  rw [h.layers.distance hr hs, pow_add, ← h.near.gram _ lt.1.1 _ lt.2.1, ← h.far.gram _ lt.1.2 _ lt.2.2]
  --> ⊢ Check.gram q.layers.size q.Q r s = Check.gram 256 q.near.exact (r / q.layers.leaves) (s / q.layers.leaves) * Check.gram q.layers.leaves q.far.exact (r % q.layers.leaves) (s % q.layers.leaves)
  exact h.layers.product_dot ..

lemma mirror (hr : r < q.layers.size) (hs : s < q.layers.size) (two : half < 2) : q.Q (mirrorColumn q.layers r half) (mirrorSlice q.layers s half) = q.Q r s :=
  h.layers.product_mirror h.near.commutes h.far.commutes hr hs two

lemma faces_zero : q.faces 0 = 0 := by
  rw [h.faces, sum_only (k := 0) (by have := h.layers.small; omega) fun z _ ne => by simp [isBroken, bitOf, ne]]
  --> ⊢ isBroken q.layers q.twist 0 0 / 2 * 2 = 0
  simp [isBroken]

lemma corner (hr : r < q.layers.size) : q.Q r q.layers.size = 0 := by simp [Q, Layers.product, h.layers.size, h.far.zero _ (h.layers.column_lt hr).2]

end Site.Ok

end
end Check
end

section -- P.Codes
/-! The space of states, its mirror, and the matrices that are sums of images of pairs. -/
namespace Check
open Finset Matrix Classical
noncomputable section
set_option maxHeartbeats 200000
set_option maxRecDepth 512
set_option autoImplicit false

variable {R : Type} [CommRing R] {v : View} {a b c h k m n t u pair count : ℕ} {kind : ℕ → ℕ}

@[simp] lemma flip_div : flip c h / 2 = c / 2 := by unfold flip; /-> ⊢ (c / 2 * 2 + (c + h) % 2) / 2 = c / 2 -/ omega

@[simp] lemma flip_zero : flip c 0 = c := Nat.div_add_mod' ..

@[simp] lemma flip_mod : flip c (h % 2) = flip c h := by simp [flip]

lemma flip_flip : flip (flip c h) k = flip c (h + k) := by unfold flip; /-> ⊢ (c / 2 * 2 + (c + h) % 2) / 2 * 2 + (c / 2 * 2 + (c + h) % 2 + k) % 2 = c / 2 * 2 + (c + (h + k)) % 2 -/ omega

@[simp] lemma flip_even : flip (2 * k) h = 2 * k + h % 2 := by unfold flip; /-> ⊢ 2 * k / 2 * 2 + (2 * k + h) % 2 = 2 * k + h % 2 -/ omega

@[simp] lemma stateOf_div : stateOf kind c / 2 = c / 2 := by unfold stateOf; /-> ⊢ (c - min (c % 2) (kind (c / 2))) / 2 = c / 2 -/ omega

@[simp] lemma code_even : stateOf kind (2 * k) = 2 * k ∧ parityOf kind (2 * k) = 0 := by simp [stateOf, parityOf]

lemma code_odd : stateOf kind (2 * k + 1) = (if kind k = 0 then 2 * k + 1 else 2 * k) ∧ parityOf kind (2 * k + 1) = kind k / 2 := by
  simp only [stateOf, parityOf, mul_comm 2, divmod one_lt_two]
  --> ⊢ (k * 2 + 1 - min 1 (kind k) = if kind k = 0 then k * 2 + 1 else k * 2) ∧ 1 * (kind k / 2) = kind k / 2
  split_ifs <;> omega

namespace View

def states (v : View) : Finset ℕ := {a ∈ range (2 * v.orbits) | stateOf v.kind a = a}

lemma mem_states : a ∈ v.states ↔ a / 2 < v.orbits ∧ stateOf v.kind a = a := by rw [states, mem_filter, mem_range]; /-> ⊢ a < 2 * v.orbits ∧ stateOf v.kind a = a ↔ a / 2 < v.orbits ∧ stateOf v.kind a = a -/ omega

lemma state_lt (a : v.states) : a.1 / 2 < v.orbits := (mem_states.1 a.2).1

lemma state_eq (a : v.states) : stateOf v.kind a = a ∧ parityOf v.kind a = 0 := by
  have := (mem_states.1 a.2).2
  --> this : stateOf v.kind ↑a = ↑a
  exact ⟨this, mul_eq_zero.2 (by unfold stateOf at this; /-> this : ↑a - min (↑a % 2) (v.kind (↑a / 2)) = ↑a  ⊢ ↑a % 2 = 0 ∨ v.kind (↑a / 2) / 2 = 0 -/ omega)⟩

lemma stateOf_mem : stateOf v.kind c ∈ v.states ↔ c / 2 < v.orbits := by rw [mem_states, stateOf.eq_1 _ (stateOf ..), stateOf_div, stateOf]; /-> ⊢ c / 2 < v.orbits ∧ c - min (c % 2) (v.kind (c / 2)) - min ((c - min (c % 2) (v.kind (c / 2))) % 2) (v.kind (c / 2)) = c - min (c % 2) (v.kind (c / 2)) ↔ c / 2 < v.orbits -/ omega

def vec (v : View) (c : ℕ) (a : v.states) : R := if a = stateOf v.kind c then (-1) ^ parityOf v.kind c else 0

variable {x y : v.states → R} {f g : ℕ → R}

lemma vec_dot (c) : v.vec c ⬝ᵥ x = (-1) ^ parityOf v.kind c * if mem : stateOf v.kind c ∈ v.states then x ⟨_, mem⟩ else 0 := by
  split_ifs with mem
  --> mem : stateOf v.kind c ∈ v.states
  --> ⊢ v.vec c ⬝ᵥ x = (-1) ^ parityOf v.kind c * x ⟨stateOf v.kind c, mem⟩
  · exact (Fintype.sum_eq_single ⟨_, mem⟩ (by simp +contextual [vec])).trans (by simp [vec])
  --> mem : stateOf v.kind c ∉ v.states  ⊢ v.vec c ⬝ᵥ x = (-1) ^ parityOf v.kind c * 0
  · exact (sum_eq_zero fun a _ => by simp [vec, ne_of_mem_of_not_mem a.2 mem]).trans (mul_zero _).symm

@[simp] lemma vec_state (a : v.states) : v.vec a ⬝ᵥ x = x a := by simp [vec_dot, state_eq]

lemma vec_eq (c) : (v.vec c : _ → R) = (-1 : R) ^ parityOf v.kind c • v.vec (stateOf v.kind c) := by
  have : stateOf v.kind (stateOf v.kind c) = stateOf v.kind c ∧ parityOf v.kind (stateOf v.kind c) = 0 := by rw [stateOf, parityOf, stateOf_div, stateOf, mul_eq_zero]; /-> ⊢ c - min (c % 2) (v.kind (c / 2)) - min ((c - min (c % 2) (v.kind (c / 2))) % 2) (v.kind (c / 2)) = c - min (c % 2) (v.kind (c / 2)) ∧ ((c - min (c % 2) (v.kind (c / 2))) % 2 = 0 ∨ v.kind (c / 2) / 2 = 0) -/ omega
  ext a
  --> a : ↥v.states  ⊢ v.vec c a = ((-1) ^ parityOf v.kind c • v.vec (stateOf v.kind c)) a
  simp [vec, this]

lemma vec_odd (ne : v.kind k ≠ 0) : (v.vec (2 * k + 1) : _ → R) = (-1 : R) ^ (v.kind k / 2) • v.vec (2 * k) := by rw [vec_eq, code_odd.1, code_odd.2, if_neg ne]

lemma sum_states {M : Type} [AddCommMonoid M] (f : ℕ → M) : ∑ a : v.states, f a = ∑ k ∈ range v.orbits, (f (2 * k) + if v.kind k = 0 then f (2 * k + 1) else 0) := by
  rw [sum_coe_sort, states, sum_filter, mul_comm, sum_pairs]
  --> ⊢ (∑ i ∈ range v.orbits, ∑ j ∈ range 2, if stateOf v.kind (i * 2 + j) = i * 2 + j then f (i * 2 + j) else 0) = …
  simp [sum_range_succ, mul_comm _ 2, code_odd]

lemma dot_eq (x y : v.states → R) : x ⬝ᵥ y =
    ∑ k ∈ range v.orbits, (v.vec (2 * k) ⬝ᵥ x * v.vec (2 * k) ⬝ᵥ y + if v.kind k = 0 then v.vec (2 * k + 1) ⬝ᵥ x * v.vec (2 * k + 1) ⬝ᵥ y else 0) :=
  .trans (by simp only [vec_state]; rfl) (sum_states fun a => v.vec a ⬝ᵥ x * v.vec a ⬝ᵥ y)

def mirror (v : View) (h : ℕ) (x : v.states → R) (a : v.states) : R := v.vec (flip a h) ⬝ᵥ x

@[simp] lemma mirror_zero : v.mirror 0 x = x := by ext; /-> x✝ : ↥v.states  ⊢ v.mirror 0 x x✝ = x x✝ -/ simp [mirror]

@[simp] lemma mirror_mod : v.mirror (h % 2) x = v.mirror h x := by ext; /-> x✝ : ↥v.states  ⊢ v.mirror (h % 2) x x✝ = v.mirror h x x✝ -/ simp [mirror]

lemma vec_mirror : v.vec c ⬝ᵥ v.mirror h x = v.vec (flip c h) ⬝ᵥ x := by
  rw [vec_dot]
  --> ⊢ ((-1) ^ parityOf v.kind c * if mem : stateOf v.kind c ∈ v.states then v.mirror h x ⟨stateOf v.kind c, mem⟩ else 0) = v.vec (flip c h) ⬝ᵥ x
  split_ifs with mem
  swap
  --> mem : stateOf v.kind c ∉ v.states  ⊢ (-1) ^ parityOf v.kind c * 0 = v.vec (flip c h) ⬝ᵥ x
  · rw [vec_dot, dif_neg (by simpa only [stateOf_mem, flip_div] using mem), mul_zero, mul_zero]
  --> mem : stateOf v.kind c ∈ v.states
  --> ⊢ (-1) ^ parityOf v.kind c * v.mirror h x ⟨stateOf v.kind c, mem⟩ = v.vec (flip c h) ⬝ᵥ x
  obtain ⟨k, rfl | rfl⟩ := c.even_or_odd'
  --> k : ℕ;  mem : stateOf v.kind (2 * k) ∈ v.states
  --> ⊢ (-1) ^ parityOf v.kind (2 * k) * v.mirror h x ⟨stateOf v.kind (2 * k), mem⟩ = v.vec (flip (2 * k) h) ⬝ᵥ x
  · simp [mirror]
  --> k : ℕ;  mem : stateOf v.kind (2 * k + 1) ∈ v.states
  --> ⊢ (-1) ^ parityOf v.kind (2 * k + 1) * v.mirror h x ⟨stateOf v.kind (2 * k + 1), mem⟩ = v.vec (flip (2 * k + 1) h) ⬝ᵥ x
  by_cases zero : v.kind k = 0
  --> zero : v.kind k = 0
  · simp [mirror, code_odd, zero]
  --> zero : ¬v.kind k = 0
  rcases h.mod_two_eq_zero_or_one with e | e <;> simp [mirror, code_odd, zero, show flip (2 * k + 1) h = 2 * k + (1 - h % 2) by unfold flip; omega, e, vec_odd, ← mul_assoc, ← mul_pow]

lemma mirror_mirror : v.mirror h (v.mirror k x) = v.mirror (h + k) x := by ext; /-> x✝ : ↥v.states  ⊢ v.mirror h (v.mirror k x) x✝ = v.mirror (h + k) x x✝ -/ rw [mirror, vec_mirror, flip_flip, mirror]

@[simp] lemma mirror_twice : v.mirror h (v.mirror h x) = x := by rw [mirror_mirror, ← mirror_mod, ← two_mul, Nat.mul_mod_right, mirror_zero]

lemma vec_first (c) : v.vec (2 * (c / 2)) ⬝ᵥ v.mirror c x = v.vec c ⬝ᵥ x := by rw [vec_mirror, flip_even, Nat.div_add_mod]

@[simp] lemma mirror_dot : v.mirror h x ⬝ᵥ v.mirror h y = x ⬝ᵥ y := by
  rcases h.mod_two_eq_zero_or_one with e | e <;> rw [← mirror_mod, ← mirror_mod (x := y), e]
  --> e : h % 2 = 0  ⊢ v.mirror 0 x ⬝ᵥ v.mirror 0 y = x ⬝ᵥ y
  · simp
  --> e : h % 2 = 1  ⊢ v.mirror 1 x ⬝ᵥ v.mirror 1 y = x ⬝ᵥ y
  rw [dot_eq, dot_eq x]
  --> ⊢ ∑ k ∈ range v.orbits, (v.vec (2 * k) ⬝ᵥ v.mirror 1 x * v.vec (2 * k) ⬝ᵥ v.mirror 1 y + if v.kind k = 0 then v.vec (2 * k + 1) ⬝ᵥ v.mirror 1 x * v.vec (2 * k + 1) ⬝ᵥ v.mirror 1 y else 0) = ∑ k ∈ range v.orbits, (v.vec (2 * k) ⬝ᵥ x * v.vec (2 * k) ⬝ᵥ y + if v.kind k = 0 then v.vec (2 * k + 1) ⬝ᵥ x * v.vec (2 * k + 1) ⬝ᵥ y else 0)
  refine sum_ext fun k _ => ?_
  --> k : ℕ;  x✝ : k < v.orbits
  --> ⊢ (v.vec (2 * k) ⬝ᵥ v.mirror 1 x * v.vec (2 * k) ⬝ᵥ v.mirror 1 y + if v.kind k = 0 then v.vec (2 * k + 1) ⬝ᵥ v.mirror 1 x * v.vec (2 * k + 1) ⬝ᵥ v.mirror 1 y else 0) = v.vec (2 * k) ⬝ᵥ x * v.vec (2 * k) ⬝ᵥ y + if v.kind k = 0 then v.vec (2 * k + 1) ⬝ᵥ x * v.vec (2 * k + 1) ⬝ᵥ y else 0
  simp only [vec_mirror, flip_even, show flip (2 * k + 1) 1 = 2 * k by unfold flip; /-> ⊢ (2 * k + 1) / 2 * 2 + (2 * k + 1 + 1) % 2 = 2 * k -/ omega]
  --> ⊢ (v.vec (2 * k + 1 % 2) ⬝ᵥ x * v.vec (2 * k + 1 % 2) ⬝ᵥ y + if v.kind k = 0 then … else 0) = v.vec (2 * k) ⬝ᵥ x * v.vec (2 * k) ⬝ᵥ y + …
  split_ifs with zero
  --> zero : v.kind k = 0
  --> ⊢ v.vec (2 * k + 1 % 2) ⬝ᵥ x * v.vec (2 * k + 1 % 2) ⬝ᵥ y + v.vec (2 * k) ⬝ᵥ x * v.vec (2 * k) ⬝ᵥ y = v.vec (2 * k) ⬝ᵥ x * v.vec (2 * k) ⬝ᵥ y + v.vec (2 * k + 1) ⬝ᵥ x * v.vec (2 * k + 1) ⬝ᵥ y
  · exact add_comm ..
  --> zero : ¬v.kind k = 0
  --> ⊢ v.vec (2 * k + 1 % 2) ⬝ᵥ x * v.vec (2 * k + 1 % 2) ⬝ᵥ y + 0 = v.vec (2 * k) ⬝ᵥ x * v.vec (2 * k) ⬝ᵥ y + 0
  · simp [vec_odd zero, mul_mul_mul_comm ((-1 : R) ^ _) (_ ⬝ᵥ _), ← mul_pow]

def outer (v : View) (pair m : ℕ) : Matrix v.states v.states R := vecMulVec (v.vec (rowOf pair m % CODES)) (v.vec (rowOf pair (m + 2) % CODES))

/-- The images of a pair, with a factor for each half. -/
def images (v : View) (pair : ℕ) (f : ℕ → R) : Matrix v.states v.states R := ∑ m ∈ range 4, f (m % 2) • v.outer pair m

def product (v : View) (pair : ℕ) (x y : v.states → R) : R := v.vec (pair / SLICES % CODES) ⬝ᵥ x * v.vec (pair % SLICES % CODES) ⬝ᵥ y

lemma dot_images : x ⬝ᵥ v.images pair f *ᵥ y = ∑ h ∈ range 2, f h * (v.product pair (v.mirror h x) (v.mirror h y) + v.product pair (v.mirror h y) (v.mirror h x)) := by
  have mod (c h) : flip c h % CODES = flip (c % CODES) (h % 2) := by unfold flip; /-> ⊢ (c / 2 * 2 + (c + h) % 2) % 262144 = c % 262144 / 2 * 2 + (c % 262144 + h % 2) % 2 -/ omega
  simp only [images, sum_mulVec, dotProduct_sum, outer, smul_mulVec, vecMulVec_mulVec, rowOf, mod, product, vec_mirror]
  simp [sum_range_succ, -flip_mod, dotProduct_comm x]
  ring

lemma images_sum {s : Finset ℕ} (f : ℕ → ℕ → R) : v.images pair (∑ u ∈ s, f u ·) = ∑ u ∈ s, v.images pair (f u) := by
  simp only [images, sum_smul]
  --> ⊢ ∑ x ∈ range 4, ∑ i ∈ s, f i (x % 2) • v.outer pair x = ∑ u ∈ s, ∑ m ∈ range 4, f u (m % 2) • v.outer pair m
  exact sum_comm

lemma ext_dot {A B : Matrix v.states v.states R} (e : ∀ x y, x ⬝ᵥ A *ᵥ y = x ⬝ᵥ B *ᵥ y) : A = B := by
  ext a b
  --> a b : ↥v.states  ⊢ A a b = B a b
  simpa using e (Pi.single a 1) (Pi.single b 1)

@[simp] lemma images_symm : (v.images pair f)ᵀ = v.images pair f := ext_dot fun x y => by
  --> ⊢ x ⬝ᵥ (v.images pair f)ᵀ *ᵥ y = x ⬝ᵥ v.images pair f *ᵥ y
  rw [dotProduct_transpose_mulVec]
  --> ⊢ y ⬝ᵥ v.images pair f *ᵥ x = x ⬝ᵥ v.images pair f *ᵥ y
  simp only [dot_images, add_comm]

/-- `B` is the mirror image of `A`. -/
def Reflects (v : View) (h : ℕ) (A B : Matrix v.states v.states R) : Prop := ∀ x, B *ᵥ v.mirror h x = v.mirror h (A *ᵥ x)

lemma Reflects.images {pairs : ℕ → ℕ} {f g : ℕ → ℕ → R} (e : ∀ u < n, ∀ k < 2, g u k = f u ((k + h) % 2)) :
    v.Reflects h (∑ u ∈ range n, v.images (pairs u) (f u)) (∑ u ∈ range n, v.images (pairs u) (g u)) := fun x => dotProduct_eq _ _ fun y => by
  --> ⊢ (∑ u ∈ range n, v.images (pairs u) (g u)) *ᵥ v.mirror h x ⬝ᵥ y = v.mirror h ((∑ u ∈ range n, v.images (pairs u) (f u)) *ᵥ x) ⬝ᵥ y
  rw [dotProduct_comm, dotProduct_comm _ y, ← mirror_dot (h := h) (y := v.mirror h _)]
  --> ⊢ y ⬝ᵥ … = v.mirror h y ⬝ᵥ v.mirror h (v.mirror h …)
  simp only [mirror_twice, sum_mulVec, dotProduct_sum, dot_images]
  --> ⊢ ∑ x_1 ∈ range n, ∑ h_1 ∈ range 2, g x_1 h_1 * (v.product (pairs x_1) (v.mirror h_1 y) (v.mirror h_1 (v.mirror h x)) + v.product (pairs x_1) (v.mirror h_1 (v.mirror h x)) (v.mirror h_1 y)) = ∑ x_1 ∈ range n, ∑ h_1 ∈ range 2, f x_1 h_1 * (v.product (pairs x_1) (v.mirror h_1 (v.mirror h y)) (v.mirror h_1 x) + v.product (pairs x_1) (v.mirror h_1 x) (v.mirror h_1 (v.mirror h y)))
  refine sum_ext fun u hu => .trans (sum_ext fun k hk => ?_) (Enumerates.sum (s := range 2) (e := fun k => (k + h) % 2) (.of_card (fun _ _ => mem_range.2 (mod_two _)) (by simp; omega) le_rfl) _)
  --> u : ℕ;  hu : u < n;  k : ℕ;  hk : k < 2
  --> ⊢ g u k * (v.product (pairs u) (v.mirror k y) (v.mirror k (v.mirror h x)) + v.product (pairs u) (v.mirror k (v.mirror h x)) (v.mirror k y)) = f u ((k + h) % 2) * (v.product (pairs u) (v.mirror ((k + h) % 2) (v.mirror h y)) (v.mirror ((k + h) % 2) x) + v.product (pairs u) (v.mirror ((k + h) % 2) x) (v.mirror ((k + h) % 2) (v.mirror h y)))
  simp [e u hu k hk, ← mirror_mirror]

def term (v : View) (image : Image) (x : v.states → R) : R := (-1) ^ image.sign * v.vec image.column ⬝ᵥ x

structure IsImage (v : View) (pair k : ℕ) (image : Image) : Prop where
  column : image.column ∈ v.states
  bits : image.sign < 2 ∧ image.half < 2
  ends : s(k, image.column / 2) = s(pair / SLICES % CODES / 2, pair % SLICES % CODES / 2)

/-- Of the `n` pairs, those from `a` to `b` belong to certificate `c`. -/
structure Owns (v : View) (kind : ℕ → ℕ) (c n : ℕ) (pairs : ℕ → ℕ) (a b : ℕ) : Prop where
  kind : v.kind = shifted kind (c * ORBITS)
  le : b ≤ n ∧ v.orbits ≤ ORBITS
  mem : ∀ u < n, a ≤ u ∧ u < b ↔ pairs u / SLICES / CODES = c
  ends : ∀ u < n, ∀ m, rowOf (pairs u) m / CODES = pairs u / SLICES / CODES ∧ (pairs u / SLICES / CODES = c → rowOf (pairs u) m % CODES / 2 < v.orbits)

lemma Owns.code {pairs} (own : v.Owns kind c n pairs a b) (e : k / CODES = c) : stateOf kind k % CODES = stateOf v.kind (k % CODES) ∧ parityOf kind k = parityOf v.kind (k % CODES) := by
  simp only [stateOf, parityOf, own.kind, shifted, show c * ORBITS + k % CODES / 2 = k / 2 ∧ k % CODES % 2 = k % 2 by omega, and_true]
  --> ⊢ (k - min (k % 2) (kind (k / 2))) % 262144 = k % 262144 - min (k % 2) (kind (k / 2))
  omega

end View

namespace Listing.Ok
variable {it : Listing} {pairs level given order : ℕ → ℕ} (ok : it.Ok kind n pairs level count given order) (own : v.Owns kind c n pairs a b)
include ok

lemma imageOf_eq (t) : letI row m := rowOf (pairs (it.image t / 4)) m; imageOf (it.word t) = ⟨it.image t / 4, it.image t % 2,
    (parityOf kind (row (it.image t)) + parityOf kind (row (it.image t + 2))) % 2, stateOf kind (row (it.image t + 2)) % CODES, level (it.image t / 4)⟩ := by
  rw [show it.image t = given t % 536870912 by simp only [ok.image, ok.word, imageWord]; /-> ⊢ (level (given t % 536870912 / 4) * 281474976710656 + ((2 * (given t % 536870912) + (parityOf kind (rowOf (pairs (given t % 536870912 / 4)) (given t % 536870912)) + parityOf kind (rowOf (pairs (given t % 536870912 / 4)) (given t % 536870912 + 2))) % 2) * 262144 + stateOf kind (rowOf (pairs (given t % 536870912 / 4)) (given t % 536870912 + 2)) % 262144)) % 281474976710656 / 524288 = given t % 536870912 -/ omega]
  simp only [ok.word, imageWord, imageOf, Image.mk.injEq]
  omega

lemma lists : Enumerates (range count) it.image {m ∈ range (4 * n) | isListed kind (pairs (m / 4)) m} := by
  have listed (t ht) := ok.isImage t ▸ ok.listed t ht
  --> listed : ∀ t < count, let own := it.image t; own / 4 < n ∧ isListed kind (pairs (own / 4)) own ∧ (t = 0 ∨ order (it.image (t - 1)) < order own)
  refine .of_card ?_ ?_ (by rw [card_filter, ok.complete, card_range]) <;> simp only [mem_filter, mem_range]
  --> ⊢ ∀ i < count, it.image i < 4 * n ∧ isListed kind (pairs (it.image i / 4)) (it.image i)
  · exact fun t ht => ⟨by have := (listed t ht).1; omega, (listed t ht).2.1⟩
  --> ⊢ ∀ i < count, ∀ j < count, it.image i = it.image j → i = j
  · exact fun i hi j hj e => (sorted_of (key := order ∘ it.image) fun t ht => (listed t ht).2.2).inj hi hj (congrArg order e)

include own

lemma member (hk : k < v.orbits) (ht : t < count ∧ rowOf (pairs (it.image t / 4)) (it.image t) / 2 = c * ORBITS + k) : letI image := imageOf (it.word t)
    image.source - a < b - a ∧ v.IsImage (pairs (a + (image.source - a))) k image ∧ image.level = level (a + (image.source - a)) := by
  have lt := (ok.isImage t ▸ ok.listed t ht.1).1
  --> lt : it.image t / 4 < n
  have ends := And.intro (own.ends _ lt (it.image t)) (own.ends _ lt (it.image t + 2))
  have e : pairs (it.image t / 4) / SLICES / CODES = c := by have := own.le; /-> this : b ≤ n ∧ v.orbits ≤ 131072 -/ omega
  have mem := (own.mem _ lt).2 e
  --> mem : a ≤ it.image t / 4 ∧ it.image t / 4 < b
  simp only [ok.imageOf_eq, Nat.add_sub_cancel' mem.1, (own.code (ends.2.1.trans e)).1, and_true]
  --> ⊢ it.image t / 4 - a < b - a ∧ v.IsImage (pairs (it.image t / 4)) k { source := it.image t / 4, half := it.image t % 2, sign := (parityOf kind (rowOf (pairs (it.image t / 4)) (it.image t)) + parityOf kind (rowOf (pairs (it.image t / 4)) (it.image t + 2))) % 2, column := stateOf v.kind (rowOf (pairs (it.image t / 4)) (it.image t + 2) % 262144), level := level (it.image t / 4) }
  refine ⟨Nat.sub_lt_sub_right mem.1 mem.2, View.stateOf_mem.2 (ends.2.2 e), ⟨mod_two _, mod_two _⟩, ?_⟩
  --> ⊢ s(k, ….column / 2) = s(pairs (it.image t / 4) / 524288 % 262144 / 2, pairs (it.image t / 4) % 524288 % 262144 / 2)
  have mod (c) : c % CODES / 2 = c / 2 % ORBITS := by omega
  rw [show k = rowOf (pairs (it.image t / 4)) (it.image t) % CODES / 2 by omega, stateOf_div, Sym2.eq_iff]
  --> ⊢ rowOf (pairs (it.image t / 4)) (it.image t) % 262144 / 2 = … ∧ rowOf (pairs (it.image t / 4)) (it.image t + 2) % 262144 / 2 = … ∨ rowOf (pairs (it.image t / 4)) (it.image t) % 262144 / 2 = pairs (it.image t / 4) % 524288 % 262144 / 2 ∧ rowOf (pairs (it.image t / 4)) (it.image t + 2) % 262144 / 2 = pairs (it.image t / 4) / 524288 % 262144 / 2
  simp only [mod, rowOf, flip_div]
  split_ifs <;> first | simp; done | omega

theorem row (hk : k < v.orbits) (f : ℕ → ℕ → R) (x) : v.vec (2 * k) ⬝ᵥ (∑ u ∈ range (b - a), v.images (pairs (a + u)) (f (a + u))) *ᵥ x = lookup count
    (fun t => rowOf (pairs (it.image t / 4)) (it.image t) / 2) (fun t => f (imageOf (it.word t)).source (imageOf (it.word t)).half * v.term (imageOf (it.word t)) x) (c * ORBITS + k) := by
  have le := own.le
  --> le : b ≤ n ∧ v.orbits ≤ 131072
  trans ∑ m ∈ range (n * 4), if a ≤ m / 4 ∧ m / 4 < b then f (m / 4) (m % 2) * v.vec (2 * k) ⬝ᵥ v.outer (pairs (m / 4)) m *ᵥ x else 0
  --> ⊢ … = ∑ m ∈ range (n * 4), if a ≤ m / 4 ∧ m / 4 < b then f (m / 4) (m % 2) * v.vec (2 * k) ⬝ᵥ v.outer (pairs (m / 4)) m *ᵥ x else 0
  · have mod (p u m) : rowOf p (u * 4 + m) = rowOf p m := by rw [rowOf, rowOf, ← flip_mod, show (u * 4 + m) % 2 = m % 2 by omega, flip_mod, Nat.mul_add_mod']
    rw [← sum_Ico_eq_sum_range fun u => v.images (pairs u) (f u), show Ico a b = {u ∈ range n | a ≤ u ∧ u < b} by ext; simp; omega, sum_mulVec, dotProduct_sum, sum_filter, sum_pairs]
    --> ⊢ (∑ a_1 ∈ range n, if a ≤ a_1 ∧ a_1 < b then v.vec (2 * k) ⬝ᵥ v.images (pairs a_1) (f a_1) *ᵥ x else 0) = ∑ i ∈ range n, ∑ j ∈ range 4, if a ≤ (i * 4 + j) / 4 ∧ (i * 4 + j) / 4 < b then f ((i * 4 + j) / 4) ((i * 4 + j) % 2) * v.vec (2 * k) ⬝ᵥ v.outer (pairs ((i * 4 + j) / 4)) (i * 4 + j) *ᵥ x else 0
    refine sum_ext fun u _ => .symm ((sum_ext fun m hm => by rw [(divmod hm u).1, show (u * 4 + m) % 2 = m % 2 by omega]).trans ?_)
    --> u : ℕ;  x✝ : u < n
    --> ⊢ (∑ i ∈ range 4, if a ≤ u ∧ u < b then f u (i % 2) * v.vec (2 * k) ⬝ᵥ v.outer (pairs u) (u * 4 + i) *ᵥ x else 0) = if a ≤ u ∧ u < b then v.vec (2 * k) ⬝ᵥ v.images (pairs u) (f u) *ᵥ x else 0
    simp only [sum_ite_irrel, sum_const_zero, View.images, View.outer, add_assoc, mod, sum_mulVec, dotProduct_sum, smul_mulVec, dotProduct_smul, smul_eq_mul]
  --> ⊢ (∑ m ∈ range (n * 4), if a ≤ m / 4 ∧ m / 4 < b then f (m / 4) (m % 2) * v.vec (2 * k) ⬝ᵥ v.outer (pairs (m / 4)) m *ᵥ x else 0) = …
  refine .trans ?_ ((ok.lists.sum fun m => letI row := rowOf (pairs (m / 4)); if row m / 2 = c * ORBITS + k then
    f (m / 4) (m % 2) * ((-1) ^ ((parityOf kind (row m) + parityOf kind (row (m + 2))) % 2) * v.vec (stateOf kind (row (m + 2)) % CODES) ⬝ᵥ x) else 0).symm.trans
    (by simp only [lookup, sum_filter, ok.imageOf_eq, View.term]))
  --> ⊢ … = ∑ k_1 ∈ range (4 * n) with isListed kind (pairs (k_1 / 4)) k_1, if rowOf (pairs (k_1 / 4)) k_1 / 2 = c * 131072 + k then f (k_1 / 4) (k_1 % 2) * ((-1) ^ ((parityOf kind (rowOf (pairs (k_1 / 4)) k_1) + parityOf kind (rowOf (pairs (k_1 / 4)) (k_1 + 2))) % 2) * v.vec (stateOf kind (rowOf (pairs (k_1 / 4)) (k_1 + 2)) % 262144) ⬝ᵥ x) else 0
  rw [sum_filter, mul_comm]
  --> ⊢ (∑ m ∈ range (4 * n), …) = ∑ a ∈ range (4 * n), if isListed kind (pairs (a / 4)) a then if rowOf (pairs (a / 4)) a / 2 = c * 131072 + k then f (a / 4) (a % 2) * ((-1) ^ ((parityOf kind (rowOf (pairs (a / 4)) a) + parityOf kind (rowOf (pairs (a / 4)) (a + 2))) % 2) * v.vec (stateOf kind (rowOf (pairs (a / 4)) (a + 2)) % 262144) ⬝ᵥ x) else 0 else 0
  refine sum_ext fun m hm => ?_
  --> m : ℕ;  hm : m < 4 * n
  --> ⊢ (if a ≤ m / 4 ∧ m / 4 < b then … else 0) = if isListed kind (pairs (m / 4)) m then if rowOf (pairs (m / 4)) m / 2 = c * 131072 + k then f (m / 4) (m % 2) * ((-1) ^ ((parityOf kind (rowOf (pairs (m / 4)) m) + parityOf kind (rowOf (pairs (m / 4)) (m + 2))) % 2) * v.vec (stateOf kind (rowOf (pairs (m / 4)) (m + 2)) % 262144) ⬝ᵥ x) else 0 else 0
  have ends (j) := (own.ends (m / 4) (by omega) j).1
  --> ends : ∀ (j : ℕ), rowOf (pairs (m / 4)) j / 262144 = pairs (m / 4) / 524288 / 262144
  simp only [own.mem (m / 4) (by omega), ← ite_and]
  --> ⊢ (if pairs (m / 4) / 524288 / 262144 = c then … else 0) = if isListed kind (pairs (m / 4)) m ∧ … then … else 0
  by_cases e : pairs (m / 4) / SLICES / CODES = c
  swap
  --> e : ¬pairs (m / 4) / 524288 / 262144 = c
  · rw [if_neg e, if_neg (by have := ends m; /-> this : rowOf (pairs (m / 4)) m / 262144 = pairs (m / 4) / 524288 / 262144  ⊢ ¬(isListed kind (pairs (m / 4)) m ∧ rowOf (pairs (m / 4)) m / 2 = c * 131072 + k) -/ omega)]
  --> e : pairs (m / 4) / 524288 / 262144 = c
  have code (j) := own.code ((ends j).trans e)
  --> code : ∀ (j : ℕ), stateOf kind (rowOf (pairs (m / 4)) j) % 262144 = stateOf v.kind (rowOf (pairs (m / 4)) j % 262144) ∧ parityOf kind (rowOf (pairs (m / 4)) j) = parityOf v.kind (rowOf (pairs (m / 4)) j % 262144)
  have first : isListed kind (pairs (m / 4)) m ∧ rowOf (pairs (m / 4)) m / 2 = c * ORBITS + k ↔ 2 * k = stateOf v.kind (rowOf (pairs (m / 4)) m % CODES) := by
    have := And.intro (ends m) (@stateOf_div (rowOf (pairs (m / 4)) m) kind)
    --> this : rowOf (pairs (m / 4)) m / 262144 = pairs (m / 4) / 524288 / 262144 ∧ stateOf kind (rowOf (pairs (m / 4)) m) / 2 = rowOf (pairs (m / 4)) m / 2
    rw [← (code m).1, isListed]
    --> ⊢ stateOf kind (rowOf (pairs (m / 4)) m) % 2 = 0 ∧ … ↔ 2 * k = stateOf kind (rowOf (pairs (m / 4)) m) % 262144
    omega
  have entry (y : _ → R) := View.vec_state (x := y) ⟨2 * k, (v.mem_states.2 (by simpa))⟩
  --> entry : ∀ (y : ↥v.states → R), v.vec ↑⟨2 * k, ⋯⟩ ⬝ᵥ y = y ⟨2 * k, ⋯⟩
  simp only [if_pos e, first, code, View.outer, vecMulVec_mulVec, entry, ← neg_one_pow_eq_pow_mod_two, v.vec_eq (R := R) (rowOf _ (m + 2) % _)]
  simp [View.vec, pow_add, mul_assoc]

end Listing.Ok

end
end Check
end

section -- P.Tensor
/-! The lines and edges of a view are the rows of its matrices. -/
namespace Check
open Finset Matrix Classical
noncomputable section
set_option maxHeartbeats 200000
set_option maxRecDepth 512
set_option autoImplicit false

variable {R : Type} [CommRing R] {v : View} {layers : Layers} {a b c i k r s t u half count items : ℕ} {start owner : ℕ → ℕ}

lemma isDivision.owner_lt (h : isDivision count items start (·) owner) (ht : t < items) : owner t < count := (h.owner ht).elim fun _ e => e.2 ▸ e.1

lemma isDivision.between (h : isDivision count items start (·) owner) (le : a ≤ b) (hb : b ≤ count) : start a ≤ t ∧ t < start b ↔ t < items ∧ a ≤ owner t ∧ owner t < b := by
  have iff (i) (ht : t < items) := h.divides.lt_iff (i := i) (h.owner_lt ht) ((h.mem (h.owner_lt ht)).2 ⟨ht, rfl⟩)
  --> iff : ∀ (i : ℕ), t < items → i ≤ count → (t < start i ↔ owner t < i)
  have := And.intro (And.intro (iff a) (iff b)) (h.divides.le hb)
  --> this : ((t < items → a ≤ count → (t < start a ↔ owner t < a)) ∧ (t < items → b ≤ count → (t < start b ↔ owner t < b))) ∧ start b ≤ items
  omega

namespace View

/-- The sum of `y s` times slice `s`, if item `u` has the value `w u`. -/
def matrix (v : View) (layers : Layers) (w y : ℕ → R) : Matrix v.states v.states R :=
  ∑ u ∈ range v.items, v.images (v.key u / SLICES) fun half => w u * y (mirrorSlice layers (v.key u % SLICES) half)

def part (v : View) (layers : Layers) (w : ℕ → R) (s : ℕ) : Matrix v.states v.states R := v.matrix layers w (if · = s then 1 else 0)

def value (v : View) (u : ℕ) : ℝ := realOf (v.item u).value

abbrev B (v : View) (layers : Layers) : ℕ → Matrix v.states v.states ℝ := v.part layers v.value

abbrev C (v : View) (layers : Layers) : Matrix v.states v.states ℝ := v.B layers layers.size

structure HasPairs (v : View) (pair : ℕ → ℕ) : Prop where
  divides : Divides v.pairs v.items v.firstItem
  key_eq : ∀ p < v.pairs, ∀ u ∈ members v.firstItem p, v.key u / SLICES = pair p
  edge : ∀ k < v.orbits, ∀ e ∈ members v.firstEdge k, (v.edge e).source < v.pairs ∧ v.IsImage (pair (v.edge e).source) k (v.edge e)
  row {R : Type} [CommRing R] (f : ℕ → ℕ → R) (x : v.states → R) : ∀ k < v.orbits,
    v.vec (2 * k) ⬝ᵥ (∑ p ∈ range v.pairs, v.images (pair p) (f p)) *ᵥ x = ∑ e ∈ members v.firstEdge k, f (v.edge e).source (v.edge e).half * v.term (v.edge e) x

def Absent (v : View) (k s : ℕ) : Prop := ∀ r < v.lines, v.orbit r = k → v.slice r ≠ s

structure Indexed (v : View) (layers : Layers) : Prop where
  orbits : 0 < v.orbits ∧ v.orbits ≤ ORBITS
  items : v.items ≤ 134217728
  stores (u : ℕ) : (v.item u).Stores 0 (v.value u)
  key_lt {u : ℕ} : u < v.items → v.key u % SLICES < layers.size + 1
  line_lt {r : ℕ} : r < v.lines → v.orbit r < v.orbits ∧ v.slice r < layers.size + 1
  mem {k r : ℕ} : k < v.orbits → (r ∈ members v.firstLine k ↔ r < v.lines ∧ v.orbit r = k)
  corner {k : ℕ} : k < v.orbits → cornerLine v k < v.lines ∧ v.orbit (cornerLine v k) = k ∧ v.slice (cornerLine v k) = layers.size
  found {r : ℕ} : r < v.lines → v.find (v.orbit r) (v.slice r) = r
  find_le (k s : ℕ) : v.find k s ≤ v.lines - 1
  slices : isDivision (layers.size + 1) v.lines v.firstPosition (·) fun t => v.slice (v.bySlice t)
  permuted {t : ℕ} : t < v.lines → v.bySlice t < v.lines ∧ v.position (v.bySlice t) = t

structure Ok (v : View) (layers : Layers) : Prop extends v.Indexed layers where
  graph : ∃ pair, v.HasPairs pair
  entry {r t : ℕ} : r < v.lines → t ∈ members v.firstEntry r → (v.entry t).column ∈ v.states ∧ (v.entry t).sign < 2 ∧ (v.entry t).level = (v.item (v.entry t).source).level
  line {R : Type} [CommRing R] {w : ℕ → R} {x : v.states → R} {r : ℕ} : r < v.lines →
    v.vec (2 * v.orbit r) ⬝ᵥ v.part layers w (v.slice r) *ᵥ x = ∑ t ∈ members v.firstEntry r, w (v.entry t).source * v.term (v.entry t) x
  absent {R : Type} [CommRing R] {w : ℕ → R} {x : v.states → R} {k s : ℕ} : k < v.orbits → s < layers.size + 1 → v.Absent k s → v.vec (2 * k) ⬝ᵥ v.part layers w s *ᵥ x = 0
  layers : layers.Ok (layers.height - 8)

end View

namespace Tensor.Ok
variable {it : Tensor} {data : Stored} (h : it.Ok layers data) (ok : layers.Ok b) (hc : c < 2)
include h

lemma item (hu : u < data.count) (m) : data.key u % SLICES < layers.size + 1 ∧ rowOf (data.key u / SLICES) m / CODES = data.key u / SLICES / SLICES / CODES ∧
    (data.key u / SLICES / SLICES / CODES = c → rowOf (data.key u / SLICES) m % CODES / 2 < it.stored.orbits c) := by
  obtain ⟨same, -, lt, le⟩ := h.isItem _ ▸ h.keyed u hu
  --> same : data.key u / 524288 / 524288 / 262144 = data.key u / 524288 % 524288 / 262144
  --> lt : max (data.key u / 524288 / 524288 % 262144) (data.key u / 524288 % 524288 % 262144) < 2 * data.orbits (data.key u / 524288 % 524288 / 262144)
  --> le : data.key u % 524288 ≤ layers.size
  rw [← same] at lt
  --> lt : … < 2 * data.orbits (data.key u / 524288 / 524288 / 262144)
  refine ⟨by omega, ?_, ?_⟩ <;> (try rintro rfl) <;> simp only [h.stored, rowOf, flip] <;> split_ifs <;> omega

include ok in
lemma line_eq (ht : t < it.entryCount) : letI m := it.entries.image t; m / 4 < data.count ∧ it.lineKey m / SLICES = rowOf (data.key (m / 4) / SLICES) m / 2 ∧
    it.lineKey m % SLICES = mirrorSlice layers (data.key (m / 4) % SLICES) (m % 2) ∧ it.lineKey m % SLICES < layers.size + 1 := by
  have lt := (h.entries.isImage t ▸ h.entries.listed t ht).1
  --> lt : it.entries.image t / 4 < data.count
  have := And.intro (ok.all.lt (h.item (c := 0) lt 0).1 (mod_two (it.entries.image t))) ok.sizes
  --> this : mirrorSlice layers (data.key (it.entries.image t / 4) % 524288) (it.entries.image t % 2) < layers.size + 1 ∧ 256 ≤ layers.leaves ∧ layers.leaves ≤ 1024 ∧ layers.size = 256 * layers.leaves
  simp only [h.lineKey]
  omega

include hc

omit hc in
lemma fields : letI v := viewOf it c; letI line := it.orbits.start (c * ORBITS); letI pair := it.certificates.start c; letI item := it.pairs.start pair
    v.orbits = it.stored.orbits c ∧ v.kind = shifted data.kind (c * ORBITS) ∧ v.items = it.pairs.start (it.certificates.start (c + 1)) - item ∧
    v.pairs = it.certificates.start (c + 1) - pair ∧ v.lines = it.orbits.start (c * ORBITS + ORBITS) - line ∧ ∀ k, v.key k = data.key (item + k) ∧
    v.item k = it.items.number (item + k) ∧ v.firstItem k = it.pairs.start (pair + k) - item ∧ members v.firstEdge k = members it.vertices.start (c * ORBITS + k) ∧
    v.edge k = { imageOf (it.edges.word k) with source := (imageOf (it.edges.word k)).source - pair } ∧ v.firstLine k = it.orbits.start (c * ORBITS + k) - line ∧
    v.orbit k = it.lines.key (line + k) / SLICES % ORBITS ∧ v.slice k = it.lines.key (line + k) % SLICES ∧ members v.firstEntry k = members it.lines.start (line + k) ∧
    v.entry k = { imageOf (it.entries.word k) with source := (imageOf (it.entries.word k)).source - item } ∧ v.firstPosition k = it.slices.start (c * it.slicesEach + k) - line ∧
    v.bySlice k = it.bySlice (line + k) - line ∧ v.position k = it.position (line + k) - line ∧ ∀ s, v.find k s = min (it.find (c * ORBITS + k) s - line) (v.lines - 1) := by
  have start {f : ℕ → ℕ} {k} (zero : f 0 = 0) (e : c = 0 → k = 0) : (if c = 0 then 0 else f k) = f k := by simp +contextual [e, zero]
  simp only [viewOf, shifted, members, spanOf, add_assoc, h.stored, start h.certificates.divided.1 id, start (k := c * ORBITS) h.orbits.divided.1 (by omega),
    start (k := it.certificates.start c) h.pairs.divided.1 (· ▸ h.certificates.divided.1), implies_true, and_self]

lemma mem_pairs (hr : r < it.pairs.count) : it.certificates.start c ≤ r ∧ r < it.certificates.start (c + 1) ↔ it.pairs.key r / SLICES / CODES = c := by
  rw [← mem_members, h.certificates.divided.mem hc, and_iff_right hr]

lemma owns : (viewOf it c).Owns data.kind c data.count (data.key · / SLICES) (it.pairs.start (it.certificates.start c)) (it.pairs.start (it.certificates.start (c + 1))) := by
  have le := And.intro (h.certificates.divided.divides.le hc.le) (h.certificates.divided.divides.le hc)
  --> le : it.certificates.start c ≤ it.pairs.count ∧ it.certificates.start c.succ ≤ it.pairs.count
  refine ⟨h.fields.2.1, ⟨h.pairs.divided.divides.le le.2, (h.stored ▸ h.small c hc).2⟩, fun u hu => ?_, fun u hu m => (h.item hu m).2⟩
  --> u : ℕ;  hu : u < data.count
  --> ⊢ it.pairs.start (it.certificates.start c) ≤ u ∧ u < it.pairs.start (it.certificates.start (c + 1)) ↔ data.key u / 524288 / 524288 / 262144 = c
  obtain ⟨r, hr, mem⟩ := h.pairs.divided.divides.owner hu
  --> r : ℕ;  hr : r < it.pairs.count;  mem : u ∈ members it.pairs.start r
  have iff {i} := h.pairs.divided.divides.lt_iff (i := i) hr mem
  --> iff : ∀ {i : ℕ}, i ≤ it.pairs.count → (u < it.pairs.start i ↔ r < i)
  rw [← not_lt, iff le.1, iff le.2, not_lt, h.mem_pairs hc hr, h.pairs.divided.key_eq hr mem]

lemma graph : ∃ pair, (viewOf it c).HasPairs pair := by
  have le := And.intro (h.certificates.divided.divides.step c hc) (h.certificates.divided.divides.le (r := c + 1) hc)
  --> le : it.certificates.start c ≤ it.certificates.start (c + 1) ∧ it.certificates.start (c + 1) ≤ it.pairs.count
  have own : (viewOf it c).Owns data.kind c it.pairs.count it.pairs.key (it.certificates.start c) (it.certificates.start (c + 1)) := by
    refine ⟨(h.owns hc).kind, ⟨le.2, (h.owns hc).le.2⟩, fun _ => h.mem_pairs hc, fun r hr m => ?_⟩
    --> r : ℕ;  hr : r < it.pairs.count;  m : ℕ
    --> ⊢ rowOf (it.pairs.key r) m / 262144 = it.pairs.key r / 524288 / 262144 ∧ (it.pairs.key r / 524288 / 262144 = c → rowOf (it.pairs.key r) m % 262144 / 2 < (viewOf it c).orbits)
    have mem := (h.pairs.divided.mem hr).1 (mem_members.2 ⟨le_rfl, h.nonempty.1 r hr⟩)
    --> mem : it.pairs.start r < data.count ∧ data.key (it.pairs.start r) / 524288 = it.pairs.key r
    exact mem.2 ▸ (h.item mem.1 m).2
  have lt {k} (hk : k < (viewOf it c).orbits) : c * ORBITS + k < 262144 := by have := own.le.2; /-> this : (viewOf it c).orbits ≤ 131072 -/ omega
  have mono := h.pairs.divided.divides.mono
  --> mono : ∀ (i j : ℕ), i ≤ j → j ≤ it.pairs.count → it.pairs.start i ≤ it.pairs.start j
  refine ⟨fun p => it.pairs.key (it.certificates.start c + p), ?_, ?_, fun k hk e he => ?_, fun f x k hk => ?_⟩
  --> ⊢ Divides (viewOf it c).pairs (viewOf it c).items (viewOf it c).firstItem
  · constructor <;> simp only [h.fields, add_zero, Nat.sub_self, Nat.add_sub_cancel' le.1]
    --> ⊢ ∀ r < it.certificates.start (c + 1) - it.certificates.start c, it.pairs.start (it.certificates.start c + r) - it.pairs.start (it.certificates.start c) ≤ it.pairs.start (it.certificates.start c + (r + 1)) - it.pairs.start (it.certificates.start c)
    exact fun r hr => Nat.sub_le_sub_right (mono _ _ (by omega) (by omega)) _
  --> ⊢ ∀ p < (viewOf it c).pairs, ∀ u ∈ members (viewOf it c).firstItem p, (viewOf it c).key u / 524288 = it.pairs.key (it.certificates.start c + p)
  · simp only [h.fields, mem_members, ← add_assoc]
    --> ⊢ ∀ p < it.certificates.start (c + 1) - it.certificates.start c, ∀ (u : ℕ), it.pairs.start (it.certificates.start c + p) - it.pairs.start (it.certificates.start c) ≤ u ∧ u < it.pairs.start (it.certificates.start c + p + 1) - it.pairs.start (it.certificates.start c) → data.key (it.pairs.start (it.certificates.start c) + u) / 524288 = …
    exact fun p hp u hu => h.pairs.divided.key_eq (by omega) (mem_members.2 (by omega))
  --> k : ℕ;  hk : k < (viewOf it c).orbits;  e : ℕ;  he : e ∈ members (viewOf it c).firstEdge k
  --> ⊢ ((viewOf it c).edge e).source < (viewOf it c).pairs ∧ (viewOf it c).IsImage (it.pairs.key (it.certificates.start c + ((viewOf it c).edge e).source)) k ((viewOf it c).edge e)
  · simp only [h.fields] at he ⊢
    --> he : e ∈ members it.vertices.start (c * 131072 + k)  ⊢ (long)
    obtain ⟨source, image, -⟩ := h.edges.member own hk (h.edgeRow _ ▸ (h.vertices.divided.mem (lt hk)).1 he)
    --> source : (imageOf (it.edges.word e)).source - it.certificates.start c < it.certificates.start (c + 1) - it.certificates.start c
    --> image : (viewOf it c).IsImage (it.pairs.key (it.certificates.start c + ((imageOf (it.edges.word e)).source - it.certificates.start c))) k (imageOf (it.edges.word e))
    --> ⊢ (long)
    exact ⟨source, image.1, image.2, image.3⟩
  --> R✝ : Type;  f : ℕ → ℕ → R✝;  x : ↥(viewOf it c).states → R✝;  k : ℕ;  hk : k < (viewOf it c).orbits
  --> ⊢ (viewOf it c).vec (2 * k) ⬝ᵥ (∑ p ∈ range (viewOf it c).pairs, (viewOf it c).images (it.pairs.key (it.certificates.start c + p)) (f p)) *ᵥ x = ∑ e ∈ members (viewOf it c).firstEdge k, f ((viewOf it c).edge e).source ((viewOf it c).edge e).half * (viewOf it c).term ((viewOf it c).edge e) x
  · simpa only [h.fields, View.term, Nat.add_sub_cancel_left, h.vertices.divided.sum (lt hk), h.edgeRow] using h.edges.row own hk (fun p => f (p - it.certificates.start c)) x

include ok

lemma line (r) : (it.orbits.start (c * ORBITS) ≤ r ∧ r < it.orbits.start (c * ORBITS + ORBITS) ↔ r < it.lines.count ∧ it.lines.key r / SLICES / ORBITS = c) ∧ (r < it.lines.count →
    it.lines.key r % SLICES ≤ layers.size ∧ it.lines.key r / SLICES < CODES ∧ (it.lines.key r / SLICES / ORBITS = c → it.lines.key r / SLICES % ORBITS < it.stored.orbits c)) := by
  refine ⟨(h.orbits.divided.between (by omega) (by omega)).trans (by omega), fun hr => ?_⟩
  --> hr : r < it.lines.count
  --> ⊢ it.lines.key r % 524288 ≤ layers.size ∧ it.lines.key r / 524288 < 262144 ∧ (it.lines.key r / 524288 / 131072 = c → it.lines.key r / 524288 % 131072 < it.stored.orbits c)
  obtain ⟨ht, e⟩ := (h.lines.divided.mem hr).1 (mem_members.2 ⟨le_rfl, h.nonempty.2 r hr⟩)
  --> ht : it.lines.start r < it.entryCount
  --> e : it.lineKey (it.entries.image (it.lines.start r)) = it.lines.key r
  have := And.intro (h.line_eq ok ht) (h.orbits.divided.owner_lt hr)
  have := h.item (c := c) this.1.1 (it.entries.image (it.lines.start r))
  omega

lemma indexed : (viewOf it c).Indexed layers := by
  have each := h.slicesEach
  --> each : it.slicesEach = layers.size + 1
  have ends : it.slices.start (c * it.slicesEach) = it.orbits.start (c * ORBITS) ∧ it.slices.start (c * it.slicesEach + it.slicesEach) = it.orbits.start (c * ORBITS + ORBITS) := by
    rcases two_cases hc with rfl | rfl <;> simp [h.aligned, ← two_mul, h.slices.divided.1, h.slices.divided.2.1, h.orbits.divided.1, h.orbits.divided.2.1]
  have last : c * it.slicesEach + it.slicesEach ≤ 2 * it.slicesEach := by rcases two_cases hc with rfl | rfl <;> omega
  have placed {t} (ht : t < it.orbits.start (c * ORBITS + ORBITS) - it.orbits.start (c * ORBITS)) : letI r := it.bySlice (it.orbits.start (c * ORBITS) + t)
      it.orbits.start (c * ORBITS) ≤ r ∧ r < it.orbits.start (c * ORBITS + ORBITS) := by
    obtain ⟨lt, between⟩ := (h.slices.divided.between (t := it.orbits.start (c * ORBITS) + t) le_self_add last).1 (by omega)
    --> lt : it.orbits.start (c * 131072) + t < it.lines.count
    --> between : c * it.slicesEach ≤ it.sliceKey (it.bySlice (it.orbits.start (c * 131072) + t)) ∧ it.sliceKey (it.bySlice (it.orbits.start (c * 131072) + t)) < c * it.slicesEach + it.slicesEach
    replace lt := (h.permuted _ lt).1
    --> lt : it.bySlice (it.orbits.start (c * 131072) + t) < it.lines.count
    refine (h.line ok hc _).1.2 ⟨lt, (divmod (((h.line ok hc _).2 lt).1.trans_lt each.ge) _).1.symm.trans (Nat.div_eq_of_lt_le (n := it.slicesEach) ?_ ?_)⟩ <;>
      simp only [← h.sliceKey, add_one_mul, between]
  have small := h.stored ▸ h.small c hc
  --> small : 0 < it.stored.orbits c ∧ it.stored.orbits c ≤ 131072
  have line (r) := h.line ok hc (it.orbits.start (c * ORBITS) + r)
  have mem {k} (hk : k < it.stored.orbits c) (r) := mem_members.symm.trans (h.orbits.divided.mem (t := r) (r := c * ORBITS + k) (by omega))
  --> mem : ∀ {k : ℕ}, k < it.stored.orbits c → ∀ (r : ℕ), it.orbits.start (c * 131072 + k) ≤ r ∧ r < it.orbits.start (c * 131072 + k + 1) ↔ r < it.lines.count ∧ it.lines.key r / 524288 = c * 131072 + k
  refine ⟨small, h.fields.2.2.1.trans_le ((Nat.sub_le ..).trans ((h.owns hc).le.1.trans h.few)), fun u => h.items.stores (by simp [View.value, viewOf]), ?_, ?_, ?_, ?_, ?_, fun _ _ => min_le_right .., ?_, ?_⟩ <;>
    simp only [h.fields, mem_members, cornerLine, ← add_assoc]
  --> ⊢ ∀ {u : ℕ}, u < it.pairs.start (it.certificates.start (c + 1)) - it.pairs.start (it.certificates.start c) → data.key (it.pairs.start (it.certificates.start c) + u) % 524288 < layers.size + 1
  · exact fun hu => (h.item (c := c) ((Nat.add_lt_of_lt_sub' hu).trans_le (h.owns hc).le.1) 0).1
  --> ⊢ ∀ {r : ℕ}, r < it.orbits.start (c * 131072 + 131072) - it.orbits.start (c * 131072) → it.lines.key (it.orbits.start (c * 131072) + r) / 524288 % 131072 < it.stored.orbits c ∧ it.lines.key (it.orbits.start (c * 131072) + r) % 524288 < layers.size + 1
  · exact @fun r _ => by have := line r; /-> r : ℕ;  x✝ : r < it.orbits.start (c * 131072 + 131072) - it.orbits.start (c * 131072) -/ omega
  --> ⊢ ∀ {k r : ℕ}, k < it.stored.orbits c → (it.orbits.start (c * 131072 + k) - it.orbits.start (c * 131072) ≤ r ∧ r < it.orbits.start (c * 131072 + k + 1) - it.orbits.start (c * 131072) ↔ r < it.orbits.start (c * 131072 + 131072) - it.orbits.start (c * 131072) ∧ it.lines.key (it.orbits.start (c * 131072) + r) / 524288 % 131072 = k)
  · exact @fun k r hk => by have := And.intro (line r).1 (mem hk (it.orbits.start (c * ORBITS) + r)); /-> k r : ℕ;  hk : k < it.stored.orbits c  ⊢ it.orbits.start (c * 131072 + k) - it.orbits.start (c * 131072) ≤ r ∧ r < it.orbits.start (c * 131072 + k + 1) - it.orbits.start (c * 131072) ↔ r < it.orbits.start (c * 131072 + 131072) - it.orbits.start (c * 131072) ∧ it.lines.key (it.orbits.start (c * 131072) + r) / 524288 % 131072 = k -/ omega
  · intro k hk
    --> k : ℕ;  hk : k < it.stored.orbits c  ⊢ (long)
    have corner := h.hasCorner _ ▸ h.cornered c hc k (h.stored ▸ hk)
    --> corner : it.orbits.start (c * 131072 + k) < it.orbits.start (c * 131072 + k + 1) ∧ it.lines.key (it.orbits.start (c * 131072 + k + 1) - 1) % 524288 = layers.size
    --> ⊢ (long)
    have last := (mem hk (it.orbits.start (c * ORBITS + k + 1) - 1)).1 (by omega)
    --> last : it.orbits.start (c * 131072 + k + 1) - 1 < it.lines.count ∧ it.lines.key (it.orbits.start (c * 131072 + k + 1) - 1) / 524288 = c * 131072 + k
    --> ⊢ (long)
    have := (h.line ok hc _).1.2 ⟨last.1, by omega⟩
    --> this : it.orbits.start (c * 131072) ≤ it.orbits.start (c * 131072 + k + 1) - 1 ∧ it.orbits.start (c * 131072 + k + 1) - 1 < it.orbits.start (c * 131072 + 131072)
    --> ⊢ (long)
    rw [Nat.sub_right_comm, Nat.add_sub_cancel' this.1]
    --> ⊢ it.orbits.start (c * 131072 + k + 1) - 1 - it.orbits.start (c * 131072) < it.orbits.start (c * 131072 + 131072) - it.orbits.start (c * 131072) ∧ it.lines.key (it.orbits.start (c * 131072 + k + 1) - 1) / 524288 % 131072 = k ∧ it.lines.key (it.orbits.start (c * 131072 + k + 1) - 1) % 524288 = layers.size
    omega
  --> ⊢ ∀ {r : ℕ}, r < it.orbits.start (c * 131072 + 131072) - it.orbits.start (c * 131072) → min (it.find (c * 131072 + it.lines.key (it.orbits.start (c * 131072) + r) / 524288 % 131072) (it.lines.key (it.orbits.start (c * 131072) + r) % 524288) - it.orbits.start (c * 131072)) (it.orbits.start (c * 131072 + 131072) - it.orbits.start (c * 131072) - 1) = r
  · intro r hr
    --> r : ℕ;  hr : r < it.orbits.start (c * 131072 + 131072) - it.orbits.start (c * 131072)
    obtain ⟨lt, e⟩ := (line r).1.1 (by omega)
    --> lt : it.orbits.start (c * 131072) + r < it.lines.count
    --> e : it.lines.key (it.orbits.start (c * 131072) + r) / 524288 / 131072 = c
    rw [← (pair_eq (by omega)).2 ⟨e, rfl⟩, h.found _ lt]
    --> ⊢ min (it.orbits.start (c * 131072) + r - it.orbits.start (c * 131072)) … = r
    omega
  --> ⊢ isDivision (layers.size + 1) (it.orbits.start (c * 131072 + 131072) - it.orbits.start (c * 131072)) (viewOf it c).firstPosition (fun x => x) fun t => it.lines.key (it.orbits.start (c * 131072) + (it.bySlice (it.orbits.start (c * 131072) + t) - it.orbits.start (c * 131072))) % 524288
  · simp only [isDivision, isIncreasing, h.fields, mem_members, ← each, add_zero, ends, Nat.sub_self, true_and, ← add_assoc]
    --> ⊢ ∀ r < it.slicesEach, it.slices.start (c * it.slicesEach + r) - it.orbits.start (c * 131072) ≤ it.slices.start (c * it.slicesEach + r + 1) - it.orbits.start (c * 131072) ∧ (r = 0 ∨ r - 1 < r) ∧ ∀ (t : ℕ), it.slices.start (c * it.slicesEach + r) - it.orbits.start (c * 131072) ≤ t ∧ t < it.slices.start (c * it.slicesEach + r + 1) - it.orbits.start (c * 131072) → … = r
    intro s hs
    --> s : ℕ;  hs : s < it.slicesEach
    --> ⊢ it.slices.start (c * it.slicesEach + s) - it.orbits.start (c * 131072) ≤ it.slices.start (c * it.slicesEach + s + 1) - it.orbits.start (c * 131072) ∧ (s = 0 ∨ s - 1 < s) ∧ ∀ (t : ℕ), it.slices.start (c * it.slicesEach + s) - it.orbits.start (c * 131072) ≤ t ∧ t < it.slices.start (c * it.slicesEach + s + 1) - it.orbits.start (c * 131072) → … = s
    have mono := h.slices.divided.divides.mono
    --> mono : ∀ (i j : ℕ), i ≤ j → j ≤ 2 * it.slicesEach → it.slices.start i ≤ it.slices.start j
    have low := mono (c * it.slicesEach) (c * it.slicesEach + s)
    --> low : c * it.slicesEach ≤ c * it.slicesEach + s → c * it.slicesEach + s ≤ 2 * it.slicesEach → it.slices.start (c * it.slicesEach) ≤ it.slices.start (c * it.slicesEach + s)
    have high := mono (c * it.slicesEach + s + 1) (c * it.slicesEach + it.slicesEach)
    --> high : c * it.slicesEach + s + 1 ≤ c * it.slicesEach + it.slicesEach → c * it.slicesEach + it.slicesEach ≤ 2 * it.slicesEach → it.slices.start (c * it.slicesEach + s + 1) ≤ it.slices.start (c * it.slicesEach + it.slicesEach)
    refine ⟨Nat.sub_le_sub_right (mono _ _ le_self_add (by omega)) _, by omega, fun t ht => ?_⟩
    --> t : ℕ
    --> ht : it.slices.start (c * it.slicesEach + s) - it.orbits.start (c * 131072) ≤ t ∧ t < it.slices.start (c * it.slicesEach + s + 1) - it.orbits.start (c * 131072)
    have own := @placed t (by omega)
    --> own : it.orbits.start (c * 131072) ≤ it.bySlice (it.orbits.start (c * 131072) + t) ∧ it.bySlice (it.orbits.start (c * 131072) + t) < it.orbits.start (c * 131072 + 131072)
    simpa only [h.sliceKey, (h.line ok hc _).1.1 own, Nat.add_sub_cancel' own.1, add_right_inj] using
      h.slices.divided.key_eq (r := c * it.slicesEach + s) (t := it.orbits.start (c * ORBITS) + t) (by omega) (mem_members.2 (by omega))
  --> ⊢ ∀ {t : ℕ}, t < it.orbits.start (c * 131072 + 131072) - it.orbits.start (c * 131072) → it.bySlice (it.orbits.start (c * 131072) + t) - it.orbits.start (c * 131072) < it.orbits.start (c * 131072 + 131072) - it.orbits.start (c * 131072) ∧ it.position (it.orbits.start (c * 131072) + (it.bySlice (it.orbits.start (c * 131072) + t) - it.orbits.start (c * 131072))) - it.orbits.start (c * 131072) = t
  · intro t ht
    --> t : ℕ;  ht : t < it.orbits.start (c * 131072 + 131072) - it.orbits.start (c * 131072)
    have own := placed ht
    --> own : it.orbits.start (c * 131072) ≤ it.bySlice (it.orbits.start (c * 131072) + t) ∧ it.bySlice (it.orbits.start (c * 131072) + t) < it.orbits.start (c * 131072 + 131072)
    rw [Nat.add_sub_cancel' own.1, (h.permuted _ ((line t).1.1 (by omega)).1).2]
    --> ⊢ … ∧ it.orbits.start (c * 131072) + t - it.orbits.start (c * 131072) = t
    omega

lemma row {w : ℕ → R} {x} (hk : k < (viewOf it c).orbits) (hs : s < SLICES) : letI v := viewOf it c; v.vec (2 * k) ⬝ᵥ v.part layers w s *ᵥ x =
    lookup it.entryCount (fun t => it.lineKey (it.entries.image t)) (fun t => w (v.entry t).source * v.term (v.entry t) x) ((c * ORBITS + k) * SLICES + s) := by
  have := h.entries.row (h.owns hc) hk (fun u half => w (u - it.pairs.start (it.certificates.start c)) * if mirrorSlice layers (data.key u % SLICES) half = s then 1 else 0) x
  simp only [View.part, View.matrix, View.term, h.fields, Nat.add_sub_cancel_left] at this ⊢
  refine this.trans ((sum_filter ..).trans (.trans (sum_ext fun t ht => ?_) (sum_filter ..).symm))
  --> t : ℕ;  ht : t < it.entryCount  ⊢ (long)
  simp only [pair_eq hs, h.line_eq ok ht, ite_and, mul_ite, ite_mul, mul_one, mul_zero, zero_mul]
  exact if_congr .rfl (if_congr (by rw [h.entries.imageOf_eq]) rfl rfl) rfl

theorem view : (viewOf it c).Ok layers := by
  have indexed := h.indexed ok hc
  --> indexed : (viewOf it c).Indexed layers
  have key {r} : r < (viewOf it c).lines → ∃ g < it.lines.count, members (viewOf it c).firstEntry r = members it.lines.start g ∧
      it.lines.key g = (c * ORBITS + (viewOf it c).orbit r) * SLICES + (viewOf it c).slice r := by
    simp only [h.fields]
    --> ⊢ r < it.orbits.start (c * 131072 + 131072) - it.orbits.start (c * 131072) → ∃ g < it.lines.count, members it.lines.start (it.orbits.start (c * 131072) + r) = members it.lines.start g ∧ it.lines.key g = (c * 131072 + it.lines.key (it.orbits.start (c * 131072) + r) / 524288 % 131072) * 524288 + it.lines.key (it.orbits.start (c * 131072) + r) % 524288
    have := (h.line ok hc (it.orbits.start (c * ORBITS) + r)).1
    --> this : it.orbits.start (c * 131072) ≤ it.orbits.start (c * 131072) + r ∧ it.orbits.start (c * 131072) + r < it.orbits.start (c * 131072 + 131072) ↔ it.orbits.start (c * 131072) + r < it.lines.count ∧ it.lines.key (it.orbits.start (c * 131072) + r) / 524288 / 131072 = c
    exact fun _ => ⟨it.orbits.start (c * ORBITS) + r, by omega, rfl, by omega⟩
  have small (r) : (viewOf it c).slice r < SLICES := Nat.mod_lt _ (by decide)
  refine ⟨indexed, h.graph hc, @fun r t hr ht => ?_, fun hr => ?_, @fun _ _ _ _ k s hk hs => ?_, by simpa [ok.height]⟩
  --> r t : ℕ;  hr : r < (viewOf it c).lines;  ht : t ∈ members (viewOf it c).firstEntry r
  --> ⊢ ((viewOf it c).entry t).column ∈ (viewOf it c).states ∧ ((viewOf it c).entry t).sign < 2 ∧ ((viewOf it c).entry t).level = ((viewOf it c).item ((viewOf it c).entry t).source).level
  · obtain ⟨g, hg, same, e⟩ := key hr
    --> g : ℕ;  hg : g < it.lines.count;  same : members (viewOf it c).firstEntry r = members it.lines.start g
    --> e : it.lines.key g = (c * 131072 + (viewOf it c).orbit r) * 524288 + (viewOf it c).slice r
    obtain ⟨lt, eq⟩ := (h.lines.divided.mem hg).1 (same ▸ ht)
    --> lt : t < it.entryCount;  eq : it.lineKey (it.entries.image t) = it.lines.key g
    obtain ⟨-, image, level⟩ := h.entries.member (h.owns hc) (indexed.line_lt hr).1 ⟨lt, by rw [← (h.line_eq ok lt).2.1, eq, e, (divmod (small r) _).1]⟩
    --> image : (viewOf it c).IsImage (data.key (it.pairs.start (it.certificates.start c) + ((imageOf (it.entries.word t)).source - it.pairs.start (it.certificates.start c))) / 524288) ((viewOf it c).orbit r) (imageOf (it.entries.word t))
    --> level : (imageOf (it.entries.word t)).level = (it.items.number (it.pairs.start (it.certificates.start c) + ((imageOf (it.entries.word t)).source - it.pairs.start (it.certificates.start c)))).level
    simpa only [h.fields] using ⟨image.1, image.2.1, level⟩
  --> R✝ : Type;  w✝ : ℕ → R✝;  x✝ : ↥(viewOf it c).states → R✝;  hr : r✝ < (viewOf it c).lines
  --> ⊢ (viewOf it c).vec (2 * (viewOf it c).orbit r✝) ⬝ᵥ (viewOf it c).part layers w✝ ((viewOf it c).slice r✝) *ᵥ x✝ = ∑ t ∈ members (viewOf it c).firstEntry r✝, w✝ ((viewOf it c).entry t).source * (viewOf it c).term ((viewOf it c).entry t) x✝
  · obtain ⟨g, hg, same, e⟩ := key hr
    --> g : ℕ;  hg : g < it.lines.count
    --> same : members (viewOf it c).firstEntry r✝ = members it.lines.start g
    --> e : it.lines.key g = (c * 131072 + (viewOf it c).orbit r✝) * 524288 + (viewOf it c).slice r✝
    rw [h.row ok hc (indexed.line_lt hr).1 (small _), same, h.lines.divided.sum hg, e]
  --> x✝³ : Type;  x✝² : CommRing x✝³;  x✝¹ : ℕ → x✝³;  x✝ : ↥(viewOf it c).states → x✝³;  k s : ℕ
  --> hk : k < (viewOf it c).orbits;  hs : s < layers.size + 1
  --> ⊢ (viewOf it c).Absent k s → (viewOf it c).vec (2 * k) ⬝ᵥ (viewOf it c).part layers x✝¹ s *ᵥ x✝ = 0
  have sizes := And.intro ok.sizes indexed.orbits
  --> sizes : (256 ≤ layers.leaves ∧ layers.leaves ≤ 1024 ∧ layers.size = 256 * layers.leaves) ∧ 0 < (viewOf it c).orbits ∧ (viewOf it c).orbits ≤ 131072
  rw [h.row ok hc hk (by omega)]
  --> ⊢ (viewOf it c).Absent k s → lookup it.entryCount (fun t => it.lineKey (it.entries.image t)) (fun t => x✝¹ ((viewOf it c).entry t).source * (viewOf it c).term ((viewOf it c).entry t) x✝) ((c * 131072 + k) * 524288 + s) = 0
  refine fun none => lookup_absent fun t ht e => ?_
  --> none : (viewOf it c).Absent k s;  t : ℕ;  ht : t < it.entryCount
  --> e : it.lineKey (it.entries.image t) = (c * 131072 + k) * 524288 + s  ⊢ False
  obtain ⟨g, hg, eq⟩ := h.lines.divided.owner ht
  --> g : ℕ;  hg : g < it.lines.count;  eq : it.lineKey (it.entries.image t) = it.lines.key g
  have mem := (h.line ok hc g).1.2 (by omega)
  --> mem : it.orbits.start (c * 131072) ≤ g ∧ g < it.orbits.start (c * 131072 + 131072)
  specialize none (g - it.orbits.start (c * ORBITS))
  --> none : g - it.orbits.start (c * 131072) < (viewOf it c).lines → (viewOf it c).orbit (g - it.orbits.start (c * 131072)) = k → (viewOf it c).slice (g - it.orbits.start (c * 131072)) ≠ s
  simp only [h.fields, Nat.add_sub_cancel' mem.1] at none
  --> none : g - it.orbits.start (c * 131072) < it.orbits.start (c * 131072 + 131072) - it.orbits.start (c * 131072) → it.lines.key g / 524288 % 131072 = k → it.lines.key g % 524288 ≠ s
  omega

end Tensor.Ok

end
end Check
end

section -- P.Views
/-! Sums over the lines of a view, and bounds on vectors that depend only on the orbit. -/
namespace Check
open Finset Matrix Ising Classical
noncomputable section
set_option maxHeartbeats 200000
set_option maxRecDepth 512
set_option autoImplicit false

variable {R M : Type} [CommRing R] [AddCommMonoid M] {v : View} {layers : Layers} {q : Site} {c k r s t half : ℕ} {w y y' : ℕ → R}

lemma abs_row {ι : Type} [Fintype ι] {x u : ι → ℝ} {b : ℝ} (nn : ∀ a, 0 ≤ u a) (h : ∀ z, (∀ a, |z a| ≤ u a) → |x ⬝ᵥ z| ≤ b) : ∑ a, |x a| * u a ≤ b :=
  le_trans (by simp [dotProduct, ← mul_assoc, le_abs_self]) (h (fun a => SignType.sign (x a) * u a) fun a => by cases SignType.sign (x a) <;> simp [abs_of_nonneg, nn])

namespace View

@[simp] lemma matrix_symm : (v.matrix layers w y)ᵀ = v.matrix layers w y := by simp [matrix, transpose_sum]

@[simp] lemma part_symm : (v.part layers w s)ᵀ = v.part layers w s := matrix_symm

def G (v : View) (q : Site) (r : ℕ) : Matrix v.states v.states ℝ := v.matrix q.layers v.value (q.Q r)

lemma Reflects.first {A B : Matrix v.states v.states R} (h : v.Reflects (c % 2) A B) (x) : v.vec c ⬝ᵥ A *ᵥ x = v.vec (2 * (c / 2)) ⬝ᵥ B *ᵥ v.mirror c x := by
  rw [← mirror_mod, h, mirror_mod, vec_first]

def Below (v : View) (x : v.states → ℝ) (b : ℕ → ℝ) : Prop := ∀ a, |x a| ≤ b (a / 2)

variable {x : v.states → ℝ} {b b' u : ℕ → ℝ} {A A' : Matrix v.states v.states ℝ}

lemma Below.code (h : v.Below x b) (lt : c / 2 < v.orbits) : |v.vec c ⬝ᵥ x| ≤ b (c / 2) := by simpa [vec_dot, stateOf_mem, lt] using h ⟨_, stateOf_mem.2 lt⟩

lemma Below.mirror (h : v.Below x b) (half) : v.Below (v.mirror half x) b := fun a => by simpa [state_lt, View.mirror] using h.code (c := flip a half)

lemma Below.mono (h : v.Below x b) (le : ∀ k < v.orbits, b k ≤ b' k) : v.Below x b' := fun a => (h a).trans (le _ (state_lt a))

def Maps (v : View) (A : Matrix v.states v.states ℝ) (u b : ℕ → ℝ) : Prop := ∀ x, v.Below x u → v.Below (A *ᵥ x) b

lemma Maps.comp (h : v.Maps A u b) (next : v.Maps A' b b') : v.Maps (A' * A) u b' := fun x le => mulVec_mulVec x A' A ▸ next _ (h x le)

lemma Maps.mono (h : v.Maps A u b) (le : ∀ k < v.orbits, b k ≤ b' k) : v.Maps A u b' := fun x below => (h x below).mono le

lemma Maps.schur (h : v.Maps A u b) (symm : Aᵀ = A) (pos : ∀ k, 0 < u k) (x) : |qf A x| ≤ ∑ a, x a ^ 2 * (b (a / 2) / u (a / 2)) :=
  Ising.schur (u := fun a : v.states => u (a / 2)) (fun a c => congr($symm c a)) (fun _ => pos _)
    (fun a => (abs_row (fun _ => (pos _).le) fun z le => h z le a).trans_eq (div_mul_cancel₀ _ (pos _).ne').symm) x

namespace Ok
variable (h : v.Ok layers)
include h

lemma matrix_eq : v.matrix layers w y = ∑ s ∈ range (layers.size + 1), y s • v.part layers w s := by
  simp only [part, matrix, images, smul_sum, sum_comm (s := range (layers.size + 1))]
  --> ⊢ ∑ u ∈ range v.items, ∑ x ∈ range 4, (w u * y (mirrorSlice layers (v.key u % 524288) (x % 2))) • v.outer (v.key u / 524288) x = ∑ x ∈ range v.items, ∑ y_1 ∈ range 4, ∑ x_1 ∈ range (layers.size + 1), y x_1 • (w x * if mirrorSlice layers (v.key x % 524288) (y_1 % 2) = x_1 then 1 else 0) • v.outer (v.key x / 524288) y_1
  refine sum_ext fun u hu => sum_ext fun m _ => ?_
  --> u : ℕ;  hu : u < v.items;  m : ℕ;  x✝ : m < 4
  --> ⊢ (w u * y (mirrorSlice layers (v.key u % 524288) (m % 2))) • v.outer (v.key u / 524288) m = ∑ x ∈ range (layers.size + 1), y x • (w u * if mirrorSlice layers (v.key u % 524288) (m % 2) = x then 1 else 0) • v.outer (v.key u / 524288) m
  simp [Nat.le_of_lt_succ (h.layers.all.lt (h.key_lt hu) (mod_two m)), smul_smul, mul_comm]

lemma matrix_reflects (two : half < 2) (e : ∀ s < layers.size + 1, y' s = y (mirrorSlice layers s half)) : v.Reflects half (v.matrix layers w y) (v.matrix layers w y') :=
  .images fun _ hu _ hk => by rw [e _ (h.layers.all.lt (h.key_lt hu) hk), h.layers.all.comp (h.key_lt hu) hk two]

lemma reflects (hs : s < layers.size + 1) (two : half < 2) : v.Reflects half (v.part layers w s) (v.part layers w (mirrorSlice layers s half)) :=
  h.matrix_reflects two fun _ ht => if_congr (h.layers.all.swap ht hs two).symm rfl rfl

lemma corner_reflects (half) : v.Reflects half (v.part layers w layers.size) (v.part layers w layers.size) := by
  simpa [Reflects, h.layers.corner (mod_two _)] using h.reflects (w := w) (lt_add_one _) (mod_two half)

lemma lineOf (k s) : lineOf v k s = 0 ∧ v.Absent k s ∨ ∃ r < v.lines, v.orbit r = k ∧ v.slice r = s ∧ lineOf v k s = r + 1 := by
  simp only [Check.lineOf]
  --> ⊢ (if v.slice (v.find k s) = s ∧ v.orbit (v.find k s) = k then v.find k s + 1 else 0) = 0 ∧ v.Absent k s ∨ ∃ r < v.lines, v.orbit r = k ∧ v.slice r = s ∧ (if v.slice (v.find k s) = s ∧ v.orbit (v.find k s) = k then v.find k s + 1 else 0) = r + 1
  split_ifs with c
  --> c : v.slice (v.find k s) = s ∧ v.orbit (v.find k s) = k
  --> ⊢ False ∧ v.Absent k s ∨ ∃ r < v.lines, v.orbit r = k ∧ v.slice r = s ∧ v.find k s + 1 = r + 1
  · exact .inr ⟨_, by have := h.find_le k s; have := h.corner h.orbits.1; omega, c.2, c.1, rfl⟩
  --> c : ¬(v.slice (v.find k s) = s ∧ v.orbit (v.find k s) = k)
  --> ⊢ 0 = 0 ∧ v.Absent k s ∨ ∃ r < v.lines, v.orbit r = k ∧ v.slice r = s ∧ False
  · exact .inl ⟨rfl, by rintro r hr rfl rfl; /-> r : ℕ;  hr : r < v.lines;  c : ¬(v.slice (v.find (v.orbit r) (v.slice r)) = v.slice r ∧ v.orbit (v.find (v.orbit r) (v.slice r)) = v.orbit r)  ⊢ False -/ simp [h.found hr] at c⟩

lemma sum_lines (F : ℕ → ℕ → M) (zero : ∀ k < v.orbits, ∀ s < layers.size + 1, v.Absent k s → F k s = 0) :
    ∑ r ∈ range v.lines, F (v.orbit r) (v.slice r) = ∑ k ∈ range v.orbits, ∑ s ∈ range (layers.size + 1), F k s := by
  rw [← sum_product']
  --> ⊢ ∑ r ∈ range v.lines, F (v.orbit r) (v.slice r) = ∑ x ∈ range v.orbits ×ˢ range (layers.size + 1), F x.1 x.2
  refine sum_of_injOn (fun r => (v.orbit r, v.slice r)) (Set.LeftInvOn.injOn (f₁' := v.find.uncurry) fun r hr => h.found (mem_range.1 hr))
    (fun r hr => by simpa using h.line_lt (mem_range.1 hr)) (fun p hp none => ?_) fun _ _ => rfl
  --> p : ℕ × ℕ;  hp : p ∈ range v.orbits ×ˢ range (layers.size + 1)
  --> none : p ∉ (fun r => (v.orbit r, v.slice r)) '' ↑(range v.lines)  ⊢ F p.1 p.2 = 0
  simp only [mem_product, mem_range] at hp
  --> hp : p.1 < v.orbits ∧ p.2 < layers.size + 1
  exact zero _ hp.1 _ hp.2 fun r hr e f => none ⟨r, mem_range.2 hr, Prod.ext e f⟩

lemma positions : Enumerates (range v.lines) v.bySlice (range v.lines) := .of_card (by simp +contextual [h.permuted])
  (fun i hi j hj e => by rw [← (h.permuted (mem_range.1 hi)).2, e, (h.permuted (mem_range.1 hj)).2]) le_rfl

lemma position (hr : r < v.lines) : v.position r < v.lines ∧ v.bySlice (v.position r) = r := by
  obtain ⟨t, ht, rfl⟩ := h.positions.surj r (mem_range.2 hr)
  --> t : ℕ;  ht : t ∈ range v.lines;  hr : v.bySlice t < v.lines
  --> ⊢ v.position (v.bySlice t) < v.lines ∧ v.bySlice (v.position (v.bySlice t)) = v.bySlice t
  simpa [h.permuted (mem_range.1 ht)] using ht

lemma before_corner : t < v.firstPosition layers.size ↔ t < v.lines ∧ v.slice (v.bySlice t) < layers.size := by
  simpa [h.slices.1] using h.slices.between (t := t) layers.size.zero_le le_self_add

lemma sum_slice (hs : s < layers.size) (f : ℕ → M) (zero : ∀ k < v.orbits, v.Absent k s → f k = 0) : ∑ t ∈ members v.firstPosition s, f (v.orbit (v.bySlice t)) = ∑ k ∈ range v.orbits, f k := by
  rw [h.slices.sum (by omega), lookup, sum_filter, h.positions.sum fun r => if v.slice r = s then f (v.orbit r) else 0, h.sum_lines (fun k t => if t = s then f k else 0) (by grind)]
  --> ⊢ (∑ k ∈ range v.orbits, ∑ s_1 ∈ range (layers.size + 1), if s_1 = s then f k else 0) = ∑ k ∈ range v.orbits, f k
  simp [hs.le]

lemma mem_orbit (hk : k < v.orbits) : r ∈ Ico (v.firstLine k) (cornerLine v k) ↔ r < v.lines ∧ v.orbit r = k ∧ v.slice r < layers.size := by
  obtain ⟨lt, orbit, slice⟩ := h.corner hk
  --> lt : cornerLine v k < v.lines;  orbit : v.orbit (cornerLine v k) = k
  --> slice : v.slice (cornerLine v k) = layers.size
  have iff (hr : r < v.lines) (e : v.orbit r = k) : v.slice r = layers.size ↔ r = cornerLine v k := ⟨fun f => by rw [← h.found hr, ← h.found lt, e, f, orbit, slice], (· ▸ slice)⟩
  have := And.intro (mem_members.symm.trans (h.mem (r := r) hk)) (h.line_lt (r := r))
  --> this : (v.firstLine k ≤ r ∧ r < v.firstLine (k + 1) ↔ r < v.lines ∧ v.orbit r = k) ∧ (r < v.lines → v.orbit r < v.orbits ∧ v.slice r < layers.size + 1)
  rw [mem_Ico, cornerLine] at *
  --> lt : v.firstLine (k + 1) - 1 < v.lines;  orbit : v.orbit (v.firstLine (k + 1) - 1) = k
  --> slice : v.slice (v.firstLine (k + 1) - 1) = layers.size
  --> iff : r < v.lines → v.orbit r = k → (v.slice r = layers.size ↔ r = v.firstLine (k + 1) - 1)
  --> ⊢ v.firstLine k ≤ r ∧ r < v.firstLine (k + 1) - 1 ↔ r < v.lines ∧ v.orbit r = k ∧ v.slice r < layers.size
  omega

lemma sum_orbit (hk : k < v.orbits) (f : ℕ → M) (zero : ∀ s < layers.size + 1, v.Absent k s → f s = 0) :
    ∑ r ∈ Ico (v.firstLine k) (cornerLine v k), f (v.slice r) = ∑ s ∈ range layers.size, f s := by
  convert h.sum_lines (fun j s => if j = k ∧ s < layers.size then f s else 0) (by grind) using 1
  --> ⊢ … = ∑ r ∈ range v.lines, if v.orbit r = k ∧ v.slice r < layers.size then f (v.slice r) else 0
  · exact .trans (sum_congr (by ext; simp [h.mem_orbit hk, -mem_Ico]) fun _ _ => rfl) (sum_filter ..)
  --> ⊢ ∑ s ∈ range layers.size, f s = ∑ k_1 ∈ range v.orbits, ∑ s ∈ range (layers.size + 1), if k_1 = k ∧ s < layers.size then f s else 0
  · simp +contextual [sum_range_succ, sum_ite_of_true, ite_and, hk]

lemma valueOf_eq (hr : r < v.lines) (ht : t ∈ members v.firstEntry r) : valueOf v (v.entry t) = (-1) ^ (v.entry t).sign * v.value (v.entry t).source := by
  rcases two_cases (h.entry hr ht).2.1 with e | e <;> norm_num [valueOf, value, e]

lemma means (hr : r < v.lines) (ht : t ∈ members v.firstEntry r) : (coefficientOf v (v.entry t)).Means (valueOf v (v.entry t)) := by
  have level := (h.entry hr ht).2.2 ▸ (h.stores _).exact
  --> level : Lev 1 (v.entry t).level (v.value (v.entry t).source)
  rw [h.valueOf_eq hr ht]
  --> ⊢ (coefficientOf v (v.entry t)).Means ((-1) ^ (v.entry t).sign * v.value (v.entry t).source)
  exact ⟨(h.stores _).fits, level.below (by simp), level, by simp [coefficientOf, value]⟩

lemma column_lt (hr : r < v.lines) (ht : t ∈ members v.firstEntry r) : (v.entry t).column / 2 < v.orbits := state_lt ⟨_, (h.entry hr ht).1⟩

lemma row (hr : r < v.lines) : v.vec (2 * v.orbit r) ⬝ᵥ v.B layers (v.slice r) *ᵥ x = ∑ t ∈ members v.firstEntry r, valueOf v (v.entry t) * v.vec (v.entry t).column ⬝ᵥ x :=
  (h.line hr).trans (sum_congr rfl fun t ht => by rw [h.valueOf_eq hr ht, term]; /-> ⊢ v.value (v.entry t).source * ((-1) ^ (v.entry t).sign * v.vec (v.entry t).column ⬝ᵥ x) = (-1) ^ (v.entry t).sign * v.value (v.entry t).source * v.vec (v.entry t).column ⬝ᵥ x -/ ring)

lemma corner_row (hk : k < v.orbits) : v.vec (2 * k) ⬝ᵥ v.C layers *ᵥ x = columnSum v (cornerEntries v k) (2 * k) * v.vec (2 * k) ⬝ᵥ x +
    ∑ t ∈ indices (cornerEntries v k), if (v.entry t).column = 2 * k then 0 else valueOf v (v.entry t) * v.vec (v.entry t).column ⬝ᵥ x := by
  have := h.row (x := x) (h.corner hk).1
  --> this : v.vec (2 * v.orbit (cornerLine v k)) ⬝ᵥ v.B layers (v.slice (cornerLine v k)) *ᵥ x = ∑ t ∈ members v.firstEntry (cornerLine v k), valueOf v (v.entry t) * v.vec (v.entry t).column ⬝ᵥ x
  simp only [h.corner hk] at this
  --> this : v.vec (2 * k) ⬝ᵥ v.B layers layers.size *ᵥ x = …
  rw [this, columnSum, sum_mul, ← sum_add_distrib]
  --> ⊢ ∑ t ∈ members v.firstEntry (cornerLine v k), … = ∑ x_1 ∈ indices (cornerEntries v k), ((if (v.entry x_1).column = 2 * k then valueOf v (v.entry x_1) else 0) * v.vec (2 * k) ⬝ᵥ x + if (v.entry x_1).column = 2 * k then 0 else valueOf v (v.entry x_1) * v.vec (v.entry x_1).column ⬝ᵥ x)
  exact sum_congr rfl fun t _ => by split_ifs with e <;> simp [e]

lemma columnSum_eq (hr : r < v.lines) (a b : v.states) (e : a = 2 * v.orbit r) : columnSum v (spanOf v.firstEntry r) b = v.B layers (v.slice r) a b := by
  refine .trans (sum_congr rfl fun t ht => ?_) ((h.row (x := Pi.single b 1) hr).symm.trans (by simp [← e]))
  --> t : ℕ;  ht : t ∈ indices (spanOf v.firstEntry r)
  --> ⊢ (if (v.entry t).column = ↑b then valueOf v (v.entry t) else 0) = valueOf v (v.entry t) * v.vec (v.entry t).column ⬝ᵥ Pi.single b 1
  simp [vec_state ⟨_, (h.entry hr ht).1⟩, Pi.single_apply, Subtype.ext_iff]

omit h

lemma G_eq (h : v.Ok q.layers) (hq : q.Ok) (hr : r < q.layers.size) : v.G q r = ∑ s ∈ range q.layers.size, q.Q r s • v.B q.layers s := by
  rw [G, h.matrix_eq, sum_range_succ, hq.corner hr, zero_smul, add_zero]

lemma G_reflects (h : v.Ok q.layers) (hq : q.Ok) (hr : r < q.layers.size) (two : half < 2) : v.Reflects half (v.G q r) (v.G q (mirrorColumn q.layers r half)) := by
  refine h.matrix_reflects two fun s hs => ?_
  --> s : ℕ;  hs : s < q.layers.size + 1
  --> ⊢ q.Q (mirrorColumn q.layers r half) s = q.Q r (mirrorSlice q.layers s half)
  rcases Nat.lt_succ_iff_lt_or_eq.1 hs with lt | rfl
  --> lt : s < q.layers.size
  · rw [← hq.mirror hr (h.layers.slices.lt lt two) two, h.layers.slices.twice lt two]
  --> hs : q.layers.size < q.layers.size + 1
  --> ⊢ q.Q (mirrorColumn q.layers r half) q.layers.size = q.Q r (mirrorSlice q.layers q.layers.size half)
  · rw [h.layers.corner two, hq.corner hr, hq.corner (h.layers.columns.lt hr two)]

end Ok
end View

end
end Check
end

section -- T.Residual
/-! The variances of the narrow strips, from the residuals of the equations for a fixed point. -/
namespace Ising
open Finset Matrix Matrix.Norms.Frobenius
noncomputable section
set_option maxHeartbeats 200000
set_option autoImplicit false
variable {α β γ δ S χ : Type} [Fintype α] [DecidableEq α] [Fintype β] [DecidableEq β] [Fintype γ] [DecidableEq γ] [Fintype δ] [DecidableEq δ]
  [Fintype S] [DecidableEq S] [Fintype χ] [DecidableEq χ]

lemma frobenius_sq (A : Matrix α β ℝ) : ‖A‖ ^ 2 = ∑ a, ∑ b, A a b ^ 2 := by
  rw [frobenius_norm_def, ← Real.sqrt_eq_rpow, Real.sq_sqrt (by positivity)]
  simp

lemma fro_self (A : Matrix α β ℝ) : fro A A = ‖A‖ ^ 2 := by rw [frobenius_sq]; simp only [fro, sq]

lemma fro_sub (A B : Matrix α β ℝ) : ‖A - B‖ ^ 2 = fro A A - 2 * fro A B + fro B B := …  -- left out, as it's much like another proof

lemma fro_product (A : Matrix α β ℝ) (B : Matrix β γ ℝ) : fro (A * B) (A * B) = fro (Aᵀ * A) (B * Bᵀ) := …  -- left out, as it's much like another proof

lemma fro_le (A B : Matrix α β ℝ) : fro A B ≤ ‖A‖ * ‖B‖ :=
  le_of_sq_le_sq (by simpa only [mul_pow, frobenius_sq, fro, ← sum_product'] using sum_mul_sq_le_sq_mul_sq ..) (by positivity)

def paired (A G G' : Matrix χ χ ℝ) : ℝ := trace (Aᵀ * G * A * G')

lemma paired_gram (A) (P : Matrix α χ ℝ) (V : Matrix β χ ℝ) : ‖P * A * Vᵀ‖ ^ 2 = paired A (Pᵀ * P) (Vᵀ * V) := by
  rw [← fro_self, fro_product, fro_eq]
  --> ⊢ ((P * A)ᵀ * (P * A) * (Vᵀ * Vᵀᵀ)ᵀ).trace = paired A (Pᵀ * P) (Vᵀ * V)
  simp [paired, Matrix.mul_assoc]

lemma paired_nn (A G G' : Matrix χ χ ℝ) (h : ∀ x, 0 ≤ qf G x ∧ 0 ≤ qf G' x) (symm : G'ᵀ = G' := by simp) : 0 ≤ paired A G G' := by
  have E := eig symm
  --> E : Eig G'
  rw [paired, E.eq, ← mul_assoc, trace_mul_comm, ← mul_assoc, ← mul_assoc]
  --> ⊢ 0 ≤ (E.U * (Aᵀ * G * A) * E.Uᵀ * diagonal E.ev).trace
  refine sum_nonneg fun i _ => (mul_diagonal ..).ge.trans' (mul_nonneg ?_ (E.nn (h · |>.2) i))
  --> i : χ;  x✝ : i ∈ univ  ⊢ 0 ≤ (E.U * (Aᵀ * G * A) * E.Uᵀ) i i
  simpa [qf] using (h _).1.trans ((qf_conj _ E.Uᵀ (Pi.single i 1)).trans (qf_conj G A _)).ge

lemma sandwich_mono {P : Matrix β χ ℝ} (A) (h : ∀ x, qf 1 x ≤ qf (Pᵀ * P) x) : ‖(A : Matrix χ χ ℝ)‖ ^ 2 ≤ ‖P * A * Pᵀ‖ ^ 2 := by
  have := And.intro (paired_nn A (Pᵀ * P - 1) (1ᵀ * 1) fun x => by rw [qf_sub, qf_gram 1]; /-> x : χ → ℝ  ⊢ 0 ≤ qf (Pᵀ * P) x - qf 1 x ∧ 0 ≤ ∑ a, (1 *ᵥ x) a ^ 2 -/ exact ⟨sub_nonneg.2 (h x), by nonneg⟩)
    (paired_nn A (Pᵀ * P) (Pᵀ * P - 1) fun x => ⟨by rw [qf_gram]; nonneg, by simpa [qf_sub] using h x⟩)
  --> this : 0 ≤ paired A (Pᵀ * P - 1) (1ᵀ * 1) ∧ 0 ≤ paired A (Pᵀ * P) (Pᵀ * P - 1)
  rw [paired_gram, ← fro_self, fro_eq']
  --> ⊢ (Aᵀ * A).trace ≤ paired A (Pᵀ * P) (Pᵀ * P)
  simp [paired, mul_sub, sub_mul] at this
  --> this : (Aᵀ * A).trace ≤ (Aᵀ * (Pᵀ * P) * A).trace ∧ (Aᵀ * (Pᵀ * P) * A).trace ≤ (Aᵀ * (Pᵀ * P) * A * (Pᵀ * P)).trace
  exact this.1.trans this.2

/-- For a symmetric matrix, the weights of the two sides can be averaged. -/
lemma sandwich_average {A P : Matrix χ χ ℝ} (symm : Aᵀ = A) (V : Matrix α χ ℝ) (V' : Matrix β χ ℝ)
    (h : ∀ x, qf (Vᵀ * V) x ≤ qf (Pᵀ * P) x ∧ qf (Vᵀ * V) x + qf (V'ᵀ * V') x ≤ 2 * qf (Pᵀ * P) x) :
    ‖V * A * V'ᵀ‖ ^ 2 ≤ ‖P * A * Pᵀ‖ ^ 2 := by
  have first := paired_nn A (Pᵀ * P - Vᵀ * V) (Pᵀ * P - Vᵀ * V) fun x => by simpa [qf_sub] using (h x).1
  --> first : 0 ≤ paired A (Pᵀ * P - Vᵀ * V) (Pᵀ * P - Vᵀ * V)
  have second := paired_nn A (Vᵀ * V) (Pᵀ * P + Pᵀ * P - Vᵀ * V - V'ᵀ * V') fun x =>
    ⟨by rw [qf_gram]; nonneg, by simp only [qf_sub, qf_add]; /-> x : χ → ℝ  ⊢ 0 ≤ qf (Pᵀ * P) x + qf (Pᵀ * P) x - qf (Vᵀ * V) x - qf (V'ᵀ * V') x -/ linarith [h x]⟩
  --> second : 0 ≤ paired A (Vᵀ * V) (Pᵀ * P + Pᵀ * P - Vᵀ * V - V'ᵀ * V')
  have swap := trace_mul_comm (A * (Pᵀ * P)) (A * (Vᵀ * V))
  --> swap : (A * (Pᵀ * P) * (A * (Vᵀ * V))).trace = (A * (Vᵀ * V) * (A * (Pᵀ * P))).trace
  simp only [paired_gram]
  --> ⊢ paired A (Vᵀ * V) (V'ᵀ * V') ≤ paired A (Pᵀ * P) (Pᵀ * P)
  simp only [paired, symm, mul_sub, sub_mul, mul_add, Matrix.mul_smul, trace_sub, trace_add, trace_smul, smul_eq_mul, mul_assoc] at first second swap ⊢
  --> first : 0 ≤ (A * (Pᵀ * (P * (A * (Pᵀ * P))))).trace - (A * (Vᵀ * V * (A * (Pᵀ * P)))).trace - ((A * (Pᵀ * (P * (A * (Vᵀ * V))))).trace - (A * (Vᵀ * V * (A * (Vᵀ * V)))).trace)
  --> second : 0 ≤ (A * (Vᵀ * V * (A * (Pᵀ * P)))).trace + (A * (Vᵀ * V * (A * (Pᵀ * P)))).trace - (A * (Vᵀ * V * (A * (Vᵀ * V)))).trace - (A * (Vᵀ * V * (A * (V'ᵀ * V')))).trace
  --> swap : (A * (Pᵀ * (P * (A * (Vᵀ * V))))).trace = (A * (Vᵀ * V * (A * (Pᵀ * P)))).trace
  --> ⊢ (A * (Vᵀ * V * (A * (V'ᵀ * V')))).trace ≤ (A * (Pᵀ * (P * (A * (Pᵀ * P))))).trace
  linarith

def stack (A : S → Matrix χ χ ℝ) : Matrix (χ × S) χ ℝ := of fun p => A p.2 p.1

def blocks (A : S → S → Matrix χ χ ℝ) : Matrix (χ × S) (χ × S) ℝ := of fun p q => A p.2 q.2 p.1 q.1

lemma fro_stack (A B : S → Matrix χ χ ℝ) : fro (stack A) (stack B) = ∑ s, fro (A s) (B s) := Fintype.sum_prod_type_right _

lemma norm_stack (A : S → Matrix χ χ ℝ) : ‖stack A‖ ^ 2 = ∑ s, ‖A s‖ ^ 2 := by simp only [← fro_self, fro_stack]

lemma norm_blocks (A : S → S → Matrix χ χ ℝ) : ‖blocks A‖ ^ 2 = ∑ s, ∑ t, ‖A s t‖ ^ 2 := …  -- left out, as it's much like another proof

def sandwich (d : χ → ℝ) (A : Matrix χ χ ℝ) : ℝ := ‖diagonal d * A * diagonal d‖

lemma sandwich_sq (d : χ → ℝ) (A) : sandwich d A ^ 2 = ∑ a, ∑ b, (d a * A a b * d b) ^ 2 := by simp [sandwich, frobenius_sq]

lemma qf_le_sandwich {d : χ → ℝ} (pos : ∀ a, 0 < d a) (A x) : qf A x ≤ sandwich d A * ∑ a, (x a / d a) ^ 2 := …  -- left out, as it's much like another proof

variable (Q : Matrix α S ℝ) (w : α → ℝ) (F B : S → Matrix χ χ ℝ) (C : Matrix χ χ ℝ)

def E0 : Matrix χ χ ℝ := ∑ s, B s * C * B s - C * C * C

def E1 (k : ℝ) (s : S) : Matrix χ χ ℝ := ∑ σ, (w σ * Q σ s) • (mix Q B σ * mix Q B σ * mix Q B σ) - k • (C * B s * C)

def E2 (k : ℝ) (s t : S) : Matrix χ χ ℝ := ∑ σ, (w σ * Q σ s * Q σ t) • (mix Q B σ * mix Q B σ) - k • (C * B s * (C⁻¹ * C⁻¹) * (B t * C))

structure SmallResiduals (d : χ → ℝ) (k e1 e2 : ℝ) : Prop where
  first : ∑ s, sandwich d (E1 Q w B C k s) ^ 2 ≤ (k * e1) ^ 2
  second : ∑ s, ∑ t, sandwich d (E2 Q w B C k s t) ^ 2 ≤ (k * e2) ^ 2
  nn : 0 ≤ e1 ∧ 0 ≤ e2

def enlarged (s t : S) : Matrix χ χ ℝ := ∑ σ, (w σ * Q σ s * Q σ t) • (mix Q F σ * C * mix Q F σ)

def absorbed (s : S) : Matrix χ χ ℝ := ∑ σ, (w σ * Q σ s) • (mix Q F σ * C * mix Q F σ * C * mix Q F σ)

variable {F B C}

lemma mix_symm (hF : ∀ s, (F s)ᵀ = F s) (σ) : (mix Q F σ)ᵀ = mix Q F σ := by simp [mix, transpose_sum, hF]

lemma enlarged_mul : blocks (enlarged Q w F C) * grow F C = stack (absorbed Q w F C) := …  -- left out, as it's much like another proof

variable (hF : ∀ s, (F s)ᵀ = F s) (hC : Cᵀ = C)

section
include hF hC

lemma enlarged_symm : (blocks (enlarged Q w F C))ᵀ = blocks (enlarged Q w F C) := …  -- left out, as it's much like another proof

lemma enlarged_eq : grow (extd Q w F) (grow F C)ᵀ = blocks (enlarged Q w F C) := …  -- left out, as it's much like another proof

lemma strip_values {W H} (eW : W = grow F C) (eH : H = blocks (enlarged Q w F C)) :
    (strip Q w C hF 0 0).Z 0 = fro (C * C) (C * C) ∧ (strip Q w C hF 0 0).Z 1 = fro (Wᵀ * W) (C * C) ∧ (strip Q w C hF 1 0).Z 1 = fro (H * W) (W * C) ∧
    (strip Q w C hF 0 0).Z 2 = fro (Wᵀ * W) (Wᵀ * W) ∧ (strip Q w C hF 1 0).Z 2 = fro (H * W) (H * W) ∧ (strip Q w C hF 1 1).Z 2 = fro (H * H) (H * H) := …  -- left out, as it's much like another proof

lemma strip_variances {W H} (eW : W = grow F C) (eH : H = blocks (enlarged Q w F C)) :
    (strip Q w C hF 1 0).Variance (‖H * W - W * C‖ ^ 2) ∧ (strip Q w C hF 1 1).Variance (‖H * H - W * Wᵀ‖ ^ 2) := by
  obtain ⟨-, z01, z11, z02, z12, z22⟩ := strip_values Q w hF hC eW eH
  --> z01 : (strip Q w C hF 0 0).Z 1 = fro (Wᵀ * W) (C * C)
  --> z11 : (strip Q w C hF 1 0).Z 1 = fro (H * W) (W * C)
  --> z02 : (strip Q w C hF 0 0).Z 2 = fro (Wᵀ * W) (Wᵀ * W)
  --> z12 : (strip Q w C hF 1 0).Z 2 = fro (H * W) (H * W)
  --> z22 : (strip Q w C hF 1 1).Z 2 = fro (H * H) (H * H)
  have WC := fro_product W C
  --> WC : fro (W * C) (W * C) = fro (Wᵀ * W) (C * Cᵀ)
  have HW := fro_product H W
  --> HW : fro (H * W) (H * W) = fro (Hᵀ * H) (W * Wᵀ)
  have WW := fro_product W Wᵀ
  --> WW : fro (W * Wᵀ) (W * Wᵀ) = fro (Wᵀ * W) (Wᵀ * Wᵀᵀ)
  have symm := strip_symm Q w hF hC
  --> symm : ∀ (a b c d : ℕ), (strip Q w C hF a b).Z (c + d) = (strip Q w C hF c d).Z (a + b)
  simp only [hC, show Hᵀ = H from eH ▸ enlarged_symm Q w hF hC, transpose_transpose] at WC HW WW
  --> WC : fro (W * C) (W * C) = fro (Wᵀ * W) (C * C);  HW : fro (H * W) (H * W) = fro (H * H) (W * Wᵀ)
  --> WW : fro (W * Wᵀ) (W * Wᵀ) = fro (Wᵀ * W) (Wᵀ * W)
  refine ⟨⟨1, ?_⟩, 1, ?_⟩ <;> rw [fro_sub] <;> linarith [symm 1 0 0 0, symm 1 1 0 0, symm 1 1 1 0]
end

lemma square_residual {H : Matrix α α ℝ} {V W R1 : Matrix α χ ℝ} {R0 : Matrix χ χ ℝ} {n e e1 : ℝ} (hH : Hᵀ = H) (hC : Cᵀ = C) (eW : W = V * C)
    (eq0 : R0 = Wᵀ * W - C * C) (eq1 : R1 = H * W - W * C) (hN : ‖H - W * Vᵀ‖ ≤ n) (h0 : ‖V * R0 * Vᵀ‖ ≤ e) (h1 : ‖R1 * Vᵀ‖ ≤ e1) :
    ‖H * H - W * Wᵀ‖ ^ 2 ≤ (n ^ 2 + 2 * e1 + e) ^ 2 := by
  have split : H * H - W * Wᵀ = (H - W * Vᵀ) * (H - W * Vᵀ) + (R1 * Vᵀ + (R1 * Vᵀ)ᵀ) - V * R0 * Vᵀ := by
    simp only [eq0, eq1, eW, transpose_mul, transpose_sub, transpose_transpose, hH, hC, Matrix.mul_sub, Matrix.sub_mul, Matrix.mul_assoc]
    --> ⊢ H * H - V * (C * (C * Vᵀ)) = H * H - V * (C * (Vᵀ * H)) - (H * (V * (C * Vᵀ)) - V * (C * (Vᵀ * (V * (C * Vᵀ))))) + (H * (V * (C * Vᵀ)) - V * (C * (C * Vᵀ)) + (V * (C * (Vᵀ * H)) - V * (C * (C * Vᵀ)))) - (V * (C * (Vᵀ * (V * (C * Vᵀ)))) - V * (C * (C * Vᵀ)))
    module
  have n0 := (norm_nonneg _).trans hN
  --> n0 : 0 ≤ n
  gcongr
  --> ⊢ ‖H * H - W * Wᵀ‖ ≤ n ^ 2 + 2 * e1 + e
  grw [split, norm_sub_le, norm_add_le, norm_add_le, frobenius_norm_transpose, frobenius_norm_mul, ← two_mul, ← sq, h0, h1, hN]

/-- The square of `d` is above `C⁻¹ + a C⁻² + b C⁻² d0⁻² C⁻²`. -/
structure Dominates (C : Matrix χ χ ℝ) (a b : ℝ) (d0 d : χ → ℝ) : Prop where
  pos : ∀ i, 0 < d0 i
  bound : ∀ x, qf C⁻¹ x + a * ∑ i, (C⁻¹ *ᵥ x) i ^ 2 + b * ∑ i, (((C⁻¹ * C⁻¹) *ᵥ x) i / d0 i) ^ 2 ≤ ∑ i, (d i * x i) ^ 2

lemma Dominates.mono {a b a' b' d0 d} (h : Dominates C a b d0 d) (ha : a' ≤ a) (hb : b' ≤ b) : Dominates C a' b' d0 d := ⟨h.pos, fun x => by grw [ha, hb, h.bound]⟩

variable (B C) in
structure Gauge where
  (R U : Matrix χ χ ℝ)
  F : S → Matrix χ χ ℝ
  hR : Rᵀ = R
  hU : Uᵀ = U
  hF : ∀ s, (F s)ᵀ = F s
  RU : R * U = 1
  corner : C = R * R
  edge : B = fun s => R * F s * R

lemma exists_gauge (hB : ∀ s, (B s)ᵀ = B s) (pos : C.PosDef) : Nonempty (Gauge B C) := by
  obtain ⟨symm, nn⟩ := psd_iff.1 pos.posSemidef
  --> symm : Cᵀ = C;  nn : ∀ (x : χ → ℝ), 0 ≤ qf C x
  have E := eig symm
  --> E : Eig C
  obtain ⟨R, hR, RR⟩ : ∃ R, Rᵀ = R ∧ R * R = C := ⟨_, E.fn_symm fun i => √(E.ev i), by simp only [E.fn_mul, Real.mul_self_sqrt (E.nn nn _)]; /-> ⊢ (E.fn fun i => E.ev i) = C -/ exact E.eq.symm⟩
  have := (isUnit_of_mul_isUnit_left (RR ▸ pos.isUnit)).invertible
  --> this : Invertible R
  refine ⟨R, R⁻¹, fun s => R⁻¹ * B s * R⁻¹, hR, ?_, ?_, ?_, RR.symm, ?_⟩ <;> simp [hR, transpose_nonsing_inv, hB, Matrix.mul_assoc]

namespace Gauge
variable (g : Gauge B C) {d0 d : χ → ℝ} {a b e e1 e2 k : ℝ}

attribute [simp] hR hU hF RU

def V : Matrix (χ × S) χ ℝ := grow g.F C * (g.U * g.U)

def R0 : Matrix χ χ ℝ := (grow g.F C)ᵀ * grow g.F C - C * C

def R1 (s : S) : Matrix χ χ ℝ := absorbed Q w g.F C s - C * g.F s * C

def N (s t : S) : Matrix χ χ ℝ := enlarged Q w g.F C s t - C * g.F s * (C * g.F t * (g.U * g.U))ᵀ

def P (d : χ → ℝ) : Matrix χ χ ℝ := diagonal d * g.R

@[simp] lemma UR : g.U * g.R = 1 := mul_eq_one_comm.1 g.RU

@[simp] lemma cancel (A : Matrix χ β ℝ) : g.R * (g.U * A) = A ∧ g.U * (g.R * A) = A := by simp [← Matrix.mul_assoc]

lemma symm (g : Gauge B C) : Cᵀ = C := by rw [g.corner]; /-> ⊢ (g.R * g.R)ᵀ = g.R * g.R -/ simp

lemma conj (s) : g.Uᵀ * B s * g.U = g.F s := by simp [g.edge, mul_assoc]

lemma inv : C⁻¹ = g.U * g.U := inv_eq_right_inv (by simp [g.corner, mul_assoc])

lemma E0_eq : E0 B C = g.R * g.R0 * g.R := by
  simp [E0, R0, g.edge, g.corner, grow_gram, mul_sub, sub_mul, mul_sum, sum_mul, mul_assoc]

lemma E_eq : (∀ s, E1 Q (k * w ·) B C k s = k • (g.R * g.R1 Q w s * g.R)) ∧ ∀ s t, E2 Q (k * w ·) B C k s t = k • (g.R * g.N Q w s t * g.R) := by
  simp only [E1, E2, g.inv, g.edge, mix_conj]
  --> ⊢ (∀ (s : S), ∑ x, (k * w x * Q x s) • (g.R * mix Q g.F x * g.R * (g.R * mix Q g.F x * g.R) * (g.R * mix Q g.F x * g.R)) - k • (C * (g.R * g.F s * g.R) * C) = k • (g.R * R1 Q w g s * g.R)) ∧ ∀ (s t : S), ∑ x, (k * w x * Q x s * Q x t) • (g.R * mix Q g.F x * g.R * (g.R * mix Q g.F x * g.R)) - k • (C * (g.R * g.F s * g.R) * (g.U * g.U * (g.U * g.U)) * (g.R * g.F t * g.R * C)) = k • (g.R * N Q w g s t * g.R)
  simp [R1, N, absorbed, enlarged, g.corner, smul_sum, smul_sub, smul_smul, mul_sub, sub_mul, mul_sum, sum_mul, mul_assoc]

lemma sandwich_eq (k A) : sandwich d ((k : ℝ) • (g.R * A * g.R)) ^ 2 = k ^ 2 * ‖g.P d * A * (g.P d)ᵀ‖ ^ 2 := by
  simp [sandwich, P, norm_smul, mul_pow, mul_assoc]

lemma gram_P (metric : Dominates C a b d0 d) (x) : qf 1 x + a * qf (g.Uᵀ * g.U) x + b * ∑ i, (((g.U * g.U * g.U) *ᵥ x) i / d0 i) ^ 2 ≤ qf ((g.P d)ᵀ * g.P d) x := by
  have := metric.bound (g.R *ᵥ x)
  --> this : qf C⁻¹ (g.R *ᵥ x) + a * ∑ i, (C⁻¹ *ᵥ g.R *ᵥ x) i ^ 2 + b * ∑ i, (((C⁻¹ * C⁻¹) *ᵥ g.R *ᵥ x) i / d0 i) ^ 2 ≤ ∑ i, (d i * (g.R *ᵥ x) i) ^ 2
  simp only [← qf_conj, qf_gram, ← mulVec_diagonal d] at this ⊢
  --> this : qf (g.Rᵀ * C⁻¹ * g.R) x + a * ∑ i, (C⁻¹ *ᵥ g.R *ᵥ x) i ^ 2 + … ≤ ∑ x_1, (diagonal d *ᵥ g.R *ᵥ x) x_1 ^ 2
  --> ⊢ qf 1 x + a * ∑ a, (g.U *ᵥ x) a ^ 2 + … ≤ ∑ a, (g.P d *ᵥ x) a ^ 2
  simpa [g.inv, P, mul_assoc]

lemma le_P (metric : Dominates C 0 0 d0 d) (A) : ‖(A : Matrix χ χ ℝ)‖ ^ 2 ≤ ‖g.P d * A * (g.P d)ᵀ‖ ^ 2 := sandwich_mono A (by simpa using g.gram_P metric)

variable (defect : sandwich d0 (E0 B C) ≤ e)
include defect

lemma gram_V (pos : ∀ i, 0 < d0 i) (x) : qf (g.Vᵀ * g.V) x ≤ qf 1 x + e * ∑ i, (((g.U * g.U * g.U) *ᵥ x) i / d0 i) ^ 2 := by
  grw [← defect, ← qf_le_sandwich pos, ← qf_conj, ← qf_add, g.E0_eq]
  --> ⊢ qf (g.Vᵀ * g.V) x ≤ qf (1 + (g.U * g.U * g.U)ᵀ * (g.R * g.R0 * g.R) * (g.U * g.U * g.U)) x
  simp [V, R0, g.corner, mul_sub, sub_mul, Matrix.mul_assoc]

lemma R0_le : ‖g.P d0 * g.R0 * (g.P d0)ᵀ‖ ^ 2 ≤ e ^ 2 :=
  le_trans (by simpa [← g.E0_eq] using (g.sandwich_eq 1 g.R0).ge) (pow_le_pow_left₀ (a := sandwich ..) (norm_nonneg _) defect 2)

variable {Q w}

theorem residuals {H} (k0 : 0 < k) (small : SmallResiduals Q (k * w ·) B C d k e1 e2) (m0 : Dominates C 0 e d0 d0) (m1 : Dominates C 0 (e / 2) d0 d)
    (eH : H = blocks (enlarged Q w g.F C)) : ‖H * grow g.F C - grow g.F C * C‖ ^ 2 ≤ e1 ^ 2 ∧ ‖H * H - grow g.F C * (grow g.F C)ᵀ‖ ^ 2 ≤ (e2 ^ 2 + 2 * e1 + e) ^ 2 := by
  obtain ⟨h1, h2, nn1, nn2⟩ := small
  --> h1 : ∑ s, sandwich d (E1 Q (fun x => k * w x) B C k s) ^ 2 ≤ (k * e1) ^ 2
  --> h2 : ∑ s, ∑ t, sandwich d (E2 Q (fun x => k * w x) B C k s t) ^ 2 ≤ (k * e2) ^ 2;  nn1 : 0 ≤ e1
  --> nn2 : 0 ≤ e2
  simp only [g.E_eq Q w, sandwich_eq, ← mul_sum, mul_pow, mul_le_mul_iff_right₀ (pow_pos k0 2)] at h1 h2
  --> h1 : ∑ i, ‖g.P d * R1 Q w g i * (g.P d)ᵀ‖ ^ 2 ≤ e1 ^ 2
  --> h2 : ∑ i, ∑ i_1, ‖g.P d * N Q w g i i_1 * (g.P d)ᵀ‖ ^ 2 ≤ e2 ^ 2
  have nn := (norm_nonneg _).trans defect
  --> nn : 0 ≤ e
  have plain := g.le_P (m1.mono (by positivity) (by positivity))
  --> plain : ∀ (A : Matrix χ χ ℝ), ‖A‖ ^ 2 ≤ ‖g.P d * A * (g.P d)ᵀ‖ ^ 2
  have forms (x) := And.intro (g.gram_V defect m0.pos x) <| And.intro (g.gram_P m0 x) <| And.intro (g.gram_P m1 x) <|
    show 0 ≤ e * ∑ i, (((g.U * g.U * g.U) *ᵥ x) i / d0 i) ^ 2 by nonneg
  --> forms : ∀ (x : χ → ℝ), qf (g.Vᵀ * g.V) x ≤ qf 1 x + e * ∑ i, (((g.U * g.U * g.U) *ᵥ x) i / d0 i) ^ 2 ∧ qf 1 x + 0 * qf (g.Uᵀ * g.U) x + e * ∑ i, (((g.U * g.U * g.U) *ᵥ x) i / d0 i) ^ 2 ≤ qf ((g.P d0)ᵀ * g.P d0) x ∧ qf 1 x + 0 * qf (g.Uᵀ * g.U) x + e / 2 * ∑ i, (((g.U * g.U * g.U) *ᵥ x) i / d0 i) ^ 2 ≤ qf ((g.P d)ᵀ * g.P d) x ∧ 0 ≤ e * ∑ i, (((g.U * g.U * g.U) *ᵥ x) i / d0 i) ^ 2
  have eq : stack (g.R1 Q w) = H * grow g.F C - grow g.F C * C := by rw [eH, enlarged_mul]; /-> ⊢ stack (R1 Q w g) = stack (absorbed Q w g.F C) - grow g.F C * C -/ rfl
  refine ⟨?_, square_residual (V := g.V) (R0 := g.R0) (eH ▸ enlarged_symm Q w g.hF g.symm) g.symm (by simp [V, g.corner, Matrix.mul_assoc]) rfl eq (le_of_sq_le_sq ?_ nn2)
    (le_of_sq_le_sq ((sandwich_average (by simp [R0, g.symm]) _ _ fun x => by constructor <;> linarith [forms x]).trans (g.R0_le defect)) nn) (le_of_sq_le_sq ?_ nn1)⟩
  --> ⊢ ‖H * grow g.F C - grow g.F C * C‖ ^ 2 ≤ e1 ^ 2
  · grw [← eq, norm_stack, ← h1, ← sum_le_sum fun _ _ => plain _]
  --> ⊢ ‖H - grow g.F C * g.Vᵀ‖ ^ 2 ≤ e2 ^ 2
  · exact eH ▸ (norm_blocks (g.N Q w)).trans_le ((sum_le_sum fun _ _ => sum_le_sum fun _ _ => plain _).trans h2)
  --> ⊢ ‖stack (R1 Q w g) * g.Vᵀ‖ ^ 2 ≤ e1 ^ 2
  have rows {β : Type} [Fintype β] [DecidableEq β] (P : Matrix χ β ℝ) : ‖stack (g.R1 Q w) * P‖ ^ 2 = ∑ s, ‖1 * g.R1 Q w s * P‖ ^ 2 := by
    simp only [frobenius_sq, one_mul, Fintype.sum_prod_type_right]; /-> ⊢ ∑ y, ∑ x, ∑ b, (stack (R1 Q w g) * P) (x, y) b ^ 2 = ∑ x, ∑ a, ∑ b, (R1 Q w g x * P) a b ^ 2 -/ rfl
  grw [rows, ← h1]
  --> ⊢ ∑ s, ‖1 * R1 Q w g s * g.Vᵀ‖ ^ 2 ≤ ∑ i, ‖g.P d * R1 Q w g i * (g.P d)ᵀ‖ ^ 2
  exact sum_le_sum fun s _ => sandwich_average (by simp [R1, absorbed, transpose_sum, mix_symm, g.symm, mul_assoc]) _ _ fun x => by
    --> s : S;  x✝ : s ∈ univ;  x : χ → ℝ
    --> ⊢ qf (1ᵀ * 1) x ≤ qf ((g.P d)ᵀ * g.P d) x ∧ qf (1ᵀ * 1) x + qf (g.Vᵀ * g.V) x ≤ 2 * qf ((g.P d)ᵀ * g.P d) x
    rw [transpose_one, one_mul]; /-> ⊢ qf 1 x ≤ qf ((g.P d)ᵀ * g.P d) x ∧ qf 1 x + qf (g.Vᵀ * g.V) x ≤ 2 * qf ((g.P d)ᵀ * g.P d) x -/ constructor <;> linarith [forms x]

end Gauge

end
end Ising
end

section -- P.Corner
/-! A maximum principle for the corner, and the metrics that follow from it. -/
namespace Check
open Finset Matrix Ising Classical
noncomputable section
set_option maxHeartbeats 200000
set_option maxRecDepth 512
set_option autoImplicit false

variable {views : ℕ → View} {layers : Layers} {corner : Corner} {c k m count steps test : ℕ} {factor : ℕ → ℕ → ℕ → ℕ}

namespace Inverses.Ok
variable {it : Inverses} (h : it.Ok count views corner steps factor) (hc : c < count) (hv : (views c).Ok layers)
  (diag : ∀ k < (views c).orbits, corner.diagonal c k = columnSum (views c) (cornerEntries (views c) k) (2 * k) ∧ 0 < corner.diagonal c k ∧ corner.inverse c k = 1 / corner.diagonal c k)
include h

include hc in
lemma bound_le (hm : m < steps) (k) (hk : k < (views c).orbits) : it.bound c m k ≤ cap 1 (it.level c m k) := (h.dominant c hc k hk m hm).1.trans (lowLevel_le _)

include hv diag

lemma spills (m) : (views c).Maps ((views c).C layers - diagonal fun a => corner.diagonal c (a.1 / 2)) (fun k => cap 1 (it.level c m k)) fun k => cap 2 (it.spill c m k) := by
  intro x below a
  --> x : ↥(views c).states → ℝ;  below : (views c).Below x fun k => cap 1 (it.level c m k)
  --> a : ↥(views c).states  ⊢ |(… *ᵥ x) a| ≤ (fun k => cap 2 (it.spill c m k)) (↑a / 2)
  have lt := View.state_lt a
  --> lt : ↑a / 2 < (views c).orbits
  rw [sub_mulVec, Pi.sub_apply, mulVec_diagonal, ← View.vec_state (x := _ *ᵥ x), (hv.corner_reflects _).first, hv.corner_row lt, View.vec_first, View.vec_state, (diag _ lt).1, add_sub_cancel_left]
  --> ⊢ |∑ t ∈ indices (cornerEntries (views c) (↑a / 2)), if ((views c).entry t).column = 2 * (↑a / 2) then 0 else valueOf (views c) ((views c).entry t) * (views c).vec ((views c).entry t).column ⬝ᵥ (views c).mirror (↑a) x| ≤ …
  simp only [h.spill]
  --> ⊢ … ≤ cap 2 (totalBelow (it.level c m (↑a / 2) + 65536 - corner.inverseLevel c (↑a / 2)) (indices (cornerEntries (views c) (↑a / 2))) (offDiagonal (views c) (↑a / 2) (it.level c m)))
  refine Lev.abs_le (.sum fun t ht => ?_)
  --> t : ℕ;  ht : t ∈ indices (cornerEntries (views c) (↑a / 2))
  --> ⊢ Lev 2 (offDiagonal (views c) (↑a / 2) (it.level c m) t) (if … then 0 else …)
  simp only [offDiagonal]
  --> ⊢ Lev 2 (if … then 0 else ((views c).entry t).level + it.level c m (((views c).entry t).column / 2)) (if ((views c).entry t).column = 2 * (↑a / 2) then 0 else …)
  split_ifs
  --> h✝ : ((views c).entry t).column = 2 * (↑a / 2)  ⊢ Lev 2 0 0
  exacts [.zero, (hv.means (hv.corner lt).1 ht).exact.mul ⟨(below.mirror _).code (hv.column_lt (hv.corner lt).1 ht)⟩]

include hc

theorem principle (hm : m < steps) {x} (given : (views c).Below ((views c).C layers *ᵥ x) fun k => cap 2 (factor c m k + if m = 0 then ONE else it.level c (m - 1) k)) :
    (views c).Below x (it.bound c m) := by
  have step {t : ℝ} (pos : 0 < t) (le : ∀ a, |x a| / cap 1 (it.level c m (a / 2)) ≤ t) (a) : ∃ s > 0, |x a| + (t - 1) * s ≤ t * it.bound c m (a / 2) := by
    obtain ⟨-, large, inverse⟩ := diag _ (View.state_lt a)
    --> large : 0 < corner.diagonal c (↑a / 2)
    --> inverse : corner.inverse c (↑a / 2) = 1 / corner.diagonal c (↑a / 2)
    have spill := h.spills hv diag m (t⁻¹ • x) (fun a => by simpa [abs_of_pos pos, inv_mul_le_iff₀ pos, div_le_iff₀ (cap_pos ..)] using le a) a
    --> spill : |(((views c).C layers - diagonal fun a => corner.diagonal c (↑a / 2)) *ᵥ t⁻¹ • x) a| ≤ (fun k => cap 2 (it.spill c m k)) (↑a / 2)
    have real (k) : cap 2 k ≤ realLevel (k - ONE) := le_trans cap_le (le_realLevel _)
    have source := (given a).trans (real _)
    --> source : |((views c).C layers *ᵥ x) a| ≤ realLevel ((factor c m (↑a / 2) + if m = 0 then 32768 else it.level c (m - 1) (↑a / 2)) - 32768)
    simp only [mulVec_smul, sub_mulVec, Pi.smul_apply, Pi.sub_apply, mulVec_diagonal, smul_eq_mul, abs_mul, abs_inv, abs_of_pos pos, inv_mul_le_iff₀ pos] at spill
    --> spill : |((views c).C layers *ᵥ x) a - corner.diagonal c (↑a / 2) * x a| ≤ t * cap 2 (it.spill c m (↑a / 2))
    grw [real, abs_sub_comm, ← abs_sub_abs_le_abs_sub, source, abs_mul, abs_of_pos large] at spill
    --> spill : corner.diagonal c (↑a / 2) * |x a| - realLevel ((factor c m (↑a / 2) + if m = 0 then 32768 else it.level c (m - 1) (↑a / 2)) - 32768) ≤ t * realLevel (it.spill c m (↑a / 2) - 32768)
    rw [h.bound, inverse]
    --> ⊢ ∃ s > 0, |x a| + (t - 1) * s ≤ t * ((realLevel ((factor c m (↑a / 2) + if m = 0 then 32768 else it.level c (m - 1) (↑a / 2)) - 32768) + realLevel (it.spill c m (↑a / 2) - 32768)) * (1 / corner.diagonal c (↑a / 2)))
    exact ⟨_, div_pos (realLevel_pos (factor c m (a / 2) + (if m = 0 then ONE else it.level c (m - 1) (a / 2)) - ONE)) large, by field_simp; /-> ⊢ |x a| * corner.diagonal c (↑a / 2) + (t - 1) * … ≤ t * (realLevel ((factor c m (↑a / 2) + if m = 0 then 32768 else it.level c (m - 1) (↑a / 2)) - 32768) + …) -/ linarith⟩
  intro a
  --> a : ↥(views c).states  ⊢ |x a| ≤ it.bound c m (↑a / 2)
  suffices le : _ from (step one_pos le a).elim fun _ le => by simpa using le.2
  --> ⊢ ∀ (a : ↥(views c).states), |x a| / cap 1 (it.level c m (↑a / 2)) ≤ 1
  have : Nonempty (views c).states := ⟨a⟩
  obtain ⟨top, le⟩ := Finite.exists_max fun a => |x a| / cap 1 (it.level c m (a / 2))
  --> top : ↥(views c).states
  --> le : ∀ (x_1 : ↥(views c).states), |x x_1| / cap 1 (it.level c m (↑x_1 / 2)) ≤ |x top| / cap 1 (it.level c m (↑top / 2))
  refine fun a => (le a).trans (le_of_not_gt fun large => ?_)
  --> large : 1 < |x top| / cap 1 (it.level c m (↑top / 2))  ⊢ False
  obtain ⟨s, pos, le⟩ := step (one_pos.trans large) le top
  --> s : ℝ;  pos : s > 0
  --> le : |x top| + (… - 1) * s ≤ |x top| / cap 1 (it.level c m (↑top / 2)) * it.bound c m (↑top / 2)
  grw [h.bound_le hc hm _ (View.state_lt _), div_mul_cancel₀ _ (cap_pos ..).ne'] at le
  --> le : |x top| + (|x top| / cap 1 (it.level c m (↑top / 2)) - 1) * s ≤ |x top|
  linarith [mul_pos (sub_pos.2 large) pos]

end Inverses.Ok

lemma Corner.Ok.diag (h : corner.Ok views) (hc : c < 2) (k) (hk : k < (views c).orbits) :
    corner.diagonal c k = columnSum (views c) (cornerEntries (views c) k) (2 * k) ∧ 0 < corner.diagonal c k ∧ corner.inverse c k = 1 / corner.diagonal c k :=
  ⟨(h.diagonal ..).trans (if_pos hk), h.positive c hc k (by rw [h.orbits]; rcases two_cases hc with rfl | rfl <;> omega), (h.inverse ..).trans (short_eq _)⟩

def Metric.first (it : Metric) (v : View) (c : ℕ) (a : v.states) : ℝ := it.divisor c (a / 2) / 2 ^ 17

namespace Metric.Ok
variable {it : Metric} {inflation : ℕ → Inflation} (h : it.Ok views inflation) (hc : c < 2) (hv : (views c).Ok layers)
include h hc hv

theorem floor_le (x : (views c).states → ℝ) : ∑ a, x a ^ 2 * it.floor c (a / 2) ≤ qf ((views c).C layers) x := by
  have := neg_le_of_abs_le ((h.inverses.spills hv (h.corner.diag hc) 0).schur (by simp) (fun _ => cap_pos ..) x)
  --> this : -∑ a, x a ^ 2 * (cap 2 (it.inverses.spill c 0 (↑a / 2)) / cap 1 (it.inverses.level c 0 (↑a / 2))) ≤ qf ((views c).C layers - diagonal fun a => it.corner.diagonal c (↑a / 2)) x
  rw [qf_sub, qf_diag, le_sub_iff_add_le, neg_add_eq_sub, ← sum_sub_distrib] at this
  --> this : ∑ x_1, (x x_1 ^ 2 * it.corner.diagonal c (↑x_1 / 2) - x x_1 ^ 2 * (cap 2 (it.inverses.spill c 0 (↑x_1 / 2)) / cap 1 (it.inverses.level c 0 (↑x_1 / 2)))) ≤ qf ((views c).C layers) x
  refine (sum_le_sum fun a _ => ?_).trans this
  --> a : ↥(views c).states;  x✝ : a ∈ univ
  --> ⊢ x a ^ 2 * it.floor c (↑a / 2) ≤ x a ^ 2 * it.corner.diagonal c (↑a / 2) - x a ^ 2 * (cap 2 (it.inverses.spill c 0 (↑a / 2)) / cap 1 (it.inverses.level c 0 (↑a / 2)))
  grw [h.floor, ← le_realLevel, ← mul_sub]
  --> ⊢ x a ^ 2 * (it.corner.diagonal c (↑a / 2) - cap 1 (it.inverses.spill c 0 (↑a / 2) - it.inverses.level c 0 (↑a / 2))) ≤ x a ^ 2 * (it.corner.diagonal c (↑a / 2) - … / …)
  gcongr
  --> ⊢ … ≤ cap 1 (it.inverses.spill c 0 (↑a / 2) - it.inverses.level c 0 (↑a / 2))
  exact cap_div_le

omit hv in
lemma le_first (a : (views c).states) : it.needed c 0 (a / 2) ≤ it.first _ c a ^ 2 ∧ cap 1 (it.target c (a / 2)) ≤ it.first _ c a ^ 2 := by
  grw [le_realLevel, ← max_le_iff, Metric.first]
  --> ⊢ max (it.needed c 0 (↑a / 2)) (realLevel (it.target c (↑a / 2))) ≤ (↑(it.divisor c (↑a / 2)) / 2 ^ 17) ^ 2
  have := h.isLarge .. ▸ (h.first c hc _ (View.state_lt a)).1
  --> this : max (it.needed c 0 (↑a / 2)) (realLevel (it.target c (↑a / 2))) * ↑17179869184 ≤ ↑(it.divisor c (↑a / 2)) ^ 2
  push_cast at this
  --> this : max (it.needed c 0 (↑a / 2)) (realLevel (it.target c (↑a / 2))) * 17179869184 ≤ ↑(it.divisor c (↑a / 2)) ^ 2
  linarith

theorem dominates (pos : ((views c).C layers).PosDef) (a0 : 0 ≤ (inflation c).cross test) (b0 : 0 ≤ (inflation c).defect test) {d : (views c).states → ℝ}
    (le : ∀ a, it.needed c test (a.1 / 2) ≤ d a ^ 2) : Dominates ((views c).C layers) ((inflation c).cross test) ((inflation c).defect test) (it.first _ c) d := by
  have large (a) := (h.le_first hc a).2
  --> large : ∀ (a : ↥(views c).states), cap 1 (it.target c (↑a / 2)) ≤ it.first (views c) c a ^ 2
  refine ⟨fun a => lt_of_pow_lt_pow_left₀ 2 (by unfold Metric.first; positivity) (by simpa using (cap_pos ..).trans_le (large a)), fun x => ?_⟩
  --> x : ↥(views c).states → ℝ
  --> ⊢ qf ((views c).C layers)⁻¹ x + (inflation c).cross test * ∑ i, (((views c).C layers)⁻¹ *ᵥ x) i ^ 2 + (inflation c).defect test * ∑ i, (((((views c).C layers)⁻¹ * ((views c).C layers)⁻¹) *ᵥ x) i / it.first (views c) c i) ^ 2 ≤ ∑ i, (d i * x i) ^ 2
  set I := ((views c).C layers)⁻¹
  --> ⊢ qf I x + (inflation c).cross test * ∑ i, (I *ᵥ x) i ^ 2 + (inflation c).defect test * ∑ i, (((I * I) *ᵥ x) i / it.first (views c) c i) ^ 2 ≤ ∑ i, (d i * x i) ^ 2
  have symm : Iᵀ = I := by simp [I, transpose_nonsing_inv]
  have solve (m) {n : ℕ → ℕ} (hm : m < 4) (le : ∀ k, n k + ONE ≤ (if m = 0 then it.root c k else if m = 2 then 65536 - it.target c k else ONE) + if m = 0 then ONE else it.inverses.level c (m - 1) k) :
      (views c).Maps I (fun k => cap 1 (n k)) (it.inverses.bound c m) := fun z below =>
    h.inverses.principle hc hv (h.corner.diag hc) hm (by rw [mulVec_mulVec, mul_nonsing_inv _ ((isUnit_iff_isUnit_det _).1 pos.isUnit), one_mulVec]; exact below.mono fun k _ => cap_le (by have := le k; omega))
  have next (m) (hm : m < 4 := by decide) := h.inverses.bound_le hc hm
  --> next : ∀ (m : ℕ), autoParam (m < 4) dominates._auto_1_2 → ∀ k < (views c).orbits, it.inverses.bound c m k ≤ cap 1 (it.inverses.level c m k)
  have one := solve 0 (n := it.root c) (by decide) (by simp)
  --> one : (views c).Maps I (fun k => cap 1 (it.root c k)) (it.inverses.bound c 0)
  have two := (one.mono (next 0)).comp (solve 1 (by decide) (by simp [add_comm]))
  --> two : (views c).Maps (I * I) (fun k => cap 1 (it.root c k)) (it.inverses.bound c 1)
  have three : (views c).Maps (I * diagonal fun a => (it.first _ c a ^ 2)⁻¹) (fun k => cap 1 (it.inverses.level c 1 k)) (it.inverses.bound c 2) := fun z below =>
    h.inverses.principle hc hv (h.corner.diag hc) (by decide) fun a => by
      --> z : ↥(views c).states → ℝ;  below : (views c).Below z fun k => cap 1 (it.inverses.level c 1 k)
      --> a : ↥(views c).states
      --> ⊢ |((views c).C layers *ᵥ (I * diagonal fun a => (it.first (views c) c a ^ 2)⁻¹) *ᵥ z) a| ≤ (fun k => cap 2 ((if 2 = 0 then it.root c k else if 2 = 2 then 65536 - it.target c k else 32768) + if 2 = 0 then 32768 else it.inverses.level c (2 - 1) k)) (↑a / 2)
      have := cap_pos 1 (it.target c (a / 2))
      --> this : 0 < cap 1 (it.target c (↑a / 2))
      grw [mulVec_mulVec, mul_nonsing_inv_cancel_left _ _ ((isUnit_iff_isUnit_det _).1 pos.isUnit), mulVec_diagonal, abs_mul, below a, abs_inv, abs_sq, ← large, cap_inv_le] <;> simp [cap_mul]
  --> three : (views c).Maps (I * diagonal fun a => (it.first (views c) c a ^ 2)⁻¹) (fun k => cap 1 (it.inverses.level c 1 k)) (it.inverses.bound c 2)
  have four := (((two.mono (next 1)).comp three).mono (next 2)).comp (solve 3 (by decide) (by simp [add_comm]))
  --> four : (views c).Maps (I * ((I * diagonal fun a => (it.first (views c) c a ^ 2)⁻¹) * (I * I))) (fun k => cap 1 (it.root c k)) (it.inverses.bound c 3)
  have schur {A m} (maps : (views c).Maps A (fun k => cap 1 (it.root c k)) (it.inverses.bound c m)) (symm : Aᵀ = A) :
      qf A x ≤ ∑ a, x a ^ 2 * (it.inverses.bound c m (a / 2) * realLevel (65536 - it.root c (a / 2))) :=
    (le_of_abs_le (maps.schur symm (fun _ => cap_pos ..) x)).trans (sum_le_sum fun a _ => by
      --> A : Matrix ↥(views c).states ↥(views c).states ℝ;  m : ℕ
      --> maps : (views c).Maps A (fun k => cap 1 (it.root c k)) (it.inverses.bound c m);  symm : Aᵀ = A
      --> a : ↥(views c).states;  x✝ : a ∈ univ
      --> ⊢ x a ^ 2 * (it.inverses.bound c m (↑a / 2) / cap 1 (it.root c (↑a / 2))) ≤ x a ^ 2 * (it.inverses.bound c m (↑a / 2) * realLevel (65536 - it.root c (↑a / 2)))
      have := (abs_nonneg _).trans (maps 0 (by simp [View.Below]) a)
      --> this : 0 ≤ it.inverses.bound c m (↑a / 2)
      grw [div_eq_mul_inv, cap_inv_le, le_realLevel])
  have square (A : Matrix _ _ ℝ) (e : (views c).states → ℝ) : ∑ a, (A *ᵥ x) a ^ 2 / e a = qf (Aᵀ * diagonal (fun a => (e a)⁻¹) * A) x := by rw [qf_conj, qf_diag]; /-> ⊢ ∑ a, (A *ᵥ x) a ^ 2 / e a = ∑ i, (A *ᵥ x) i ^ 2 * (e i)⁻¹ -/ rfl
  simp only [div_pow, square, ← qf_gram, transpose_mul, symm, mul_assoc] at four ⊢
  --> four : (views c).Maps (I * (I * ((diagonal …) * (I * I)))) (fun k => cap 1 (it.root c k)) (it.inverses.bound c 3)
  --> ⊢ qf I x + (inflation c).cross test * qf (I * I) x + (inflation c).defect test * qf (I * (I * ((diagonal fun a => (it.first (views c) c a ^ 2)⁻¹) * (I * I)))) x ≤ ∑ i, (d i * x i) ^ 2
  grw [schur one symm, schur two (by simp [symm]), schur four (by simp [symm, mul_assoc])]
  --> ⊢ ∑ a, x a ^ 2 * (it.inverses.bound c 0 (↑a / 2) * realLevel (65536 - it.root c (↑a / 2))) + (inflation c).cross test * ∑ a, x a ^ 2 * (it.inverses.bound c 1 (↑a / 2) * realLevel (65536 - it.root c (↑a / 2))) + (inflation c).defect test * ∑ a, x a ^ 2 * (it.inverses.bound c 3 (↑a / 2) * realLevel (65536 - it.root c (↑a / 2))) ≤ ∑ i, (d i * x i) ^ 2
  simp only [mul_sum, ← sum_add_distrib]
  --> ⊢ ∑ x_1, (x x_1 ^ 2 * (it.inverses.bound c 0 (↑x_1 / 2) * realLevel (65536 - it.root c (↑x_1 / 2))) + (inflation c).cross test * (x x_1 ^ 2 * (it.inverses.bound c 1 (↑x_1 / 2) * realLevel (65536 - it.root c (↑x_1 / 2)))) + (inflation c).defect test * (x x_1 ^ 2 * (it.inverses.bound c 3 (↑x_1 / 2) * realLevel (65536 - it.root c (↑x_1 / 2))))) ≤ ∑ i, (d i * x i) ^ 2
  exact sum_le_sum fun a _ => by grw [mul_pow, ← le, h.needed]; /-> a : ↥(views c).states;  x✝ : a ∈ univ  ⊢ (long) -/ exact le_of_eq (by ring)

omit hc hv in
lemma le_second (hk : k < (views 0).orbits) : it.needed 0 1 k ≤ lowLevel (it.level k) ^ 2 := by
  obtain ⟨le, large, -⟩ := h.second k hk
  --> le : it.needed 0 1 k ≤ lowLevel (2 * it.level k - 32768 - 1);  large : 32640 < it.level k
  have : 1.005 * cap 1 (2 * it.level k - ONE - 1) ≤ cap 1 (it.level k) * cap 1 (it.level k) := cap_mul.symm ▸ (((Lev.number 1.005 1).mul .self).mono).real
  linarith [lowLevel_le (2 * it.level k - ONE - 1), mul_self_le_mul_self cap_nn (le_lowLevel (it.level k)), sq_nonneg (lowLevel (it.level k))]

end Metric.Ok

end
end Check
end

section -- P.Kronecker
/-! Upper bounds in fixed point. -/
namespace Check
open Finset
noncomputable section
set_option maxHeartbeats 200000
set_option maxRecDepth 512
set_option autoImplicit false

variable {c i j k m n : ℕ} {x y : ℝ}

structure Above (n : ℕ) (x : ℝ) : Prop where
  le : |x| ≤ n / SCALE

namespace Above

lemma self : Above n (n / SCALE) := ⟨(abs_of_nonneg (by positivity)).le⟩

lemma zero : Above n 0 := ⟨by rw [abs_zero]; /-> ⊢ 0 ≤ ↑n / 1073741824 -/ positivity⟩

lemma real (h : Above n x) : x ≤ n / SCALE := le_of_abs_le h.le

lemma below (h : Above n x) (le : |y| ≤ |x|) : Above n y := ⟨le.trans h.le⟩

lemma cast (h : Above n x) (e : x = y) : Above n y := e ▸ h

lemma mono (h : Above m x) (le : m ≤ n) : Above n x := ⟨by grw [h.le, le]⟩

lemma dot {a b : ℕ → ℕ} {x y : ℕ → ℝ} (hx : ∀ k < n, Above (a k) (x k)) (hy : ∀ k < n, Above (b k) (y k)) : Above (dotAbove n a b) (∑ k ∈ range n, x k * y k) := by
  refine ⟨(norm_sum_le (E := ℝ) ..).trans ((sum_mono fun k hk => norm_mul_le_of_le (a₁ := x k) (hx k hk).le (hy k hk).le).trans ?_)⟩
  --> ⊢ ∑ i ∈ range n, ↑(a i) / 1073741824 * (↑(b i) / 1073741824) ≤ ↑(dotAbove n a b) / 1073741824
  have := (div_near (∑ k ∈ range n, a k * b k) (b := SCALE) (by decide)).2
  --> this : ↑(∑ k ∈ range n, a k * b k) + 1 ≤ (↑((∑ k ∈ range n, a k * b k) / 1073741824) + 1) * ↑1073741824
  push_cast [dotAbove, div_mul_div_comm, ← sum_div] at this ⊢
  --> this : ∑ x ∈ range n, ↑(a x) * ↑(b x) + 1 ≤ (↑((∑ k ∈ range n, a k * b k) / 1073741824) + 1) * 1073741824
  --> ⊢ (∑ i ∈ range n, ↑(a i) * ↑(b i)) / (1073741824 * 1073741824) ≤ (↑((∑ k ∈ range n, a k * b k) / 1073741824) + 1) / 1073741824
  linarith

lemma mul (hx : Above m x) (hy : Above n y) : Above (m * n / SCALE + 1) (x * y) := by simpa [dotAbove] using dot (n := 1) (fun _ _ => hx) fun _ _ => hy

lemma stored {c : Coefficient} (h : c.Stores 1 x) : Above (sizeAbove c) |x| := by
  have high := (div_near (magnitude c.value).high (b := 131072) (by decide)).2
  --> high : ↑(magnitude c.value).high + 1 ≤ (↑((magnitude c.value).high / 131072) + 1) * ↑131072
  have low : (magnitude c.value).low < LIMB := Nat.mod_lt _ (by decide)
  have eq := magnitude_eq h.fits
  --> eq : ↑(magnitude c.value).nat = |realOf c.value| * 2 ^ 95
  constructor
  --> ⊢ |(|x|)| ≤ ↑(sizeAbove c) / 1073741824
  rify [Wide.nat, sizeAbove, abs_abs] at low eq ⊢
  --> low : ↑(magnitude c.value).low < 281474976710656
  --> eq : ↑(magnitude c.value).high * 281474976710656 + ↑(magnitude c.value).low = |realOf c.value| * 2 ^ 95
  --> ⊢ |x| ≤ (↑((magnitude c.value).high / 131072) + 2) / 1073741824
  linarith [abs_sub_abs_le_abs_sub x (realOf c.value), h.near]

end Above

lemma Kronecker.Ok.above {it : Kronecker} {left right given} {a b : ℕ → ℝ} {x : Mat} (h : it.Ok k m n left right given) (hi : i < m) (hj : j < n)
    (ha : ∀ l < m, Above (left c i l) (a l)) (hb : ∀ l < n, Above (right c j l) (b l)) (hx : ∀ l < m, ∀ h < n, Above (given c l h) (x l h)) :
    Above (it.entry ((c * m + i) * n + j)) (∑ l ∈ range m, ∑ h ∈ range n, a l * b h * x l h) := by
  simp only [h.entry, divmod hi, divmod hj, mul_assoc, ← mul_sum]
  --> ⊢ Above (dotAbove m (left c i) (shifted it.half ((c * n + j) * m))) (∑ x_1 ∈ range m, a x_1 * ∑ i ∈ range n, b i * x x_1 i)
  exact .dot ha fun l hl => by simpa only [shifted, h.half, divmod hl, divmod hj] using .dot hb (hx l hl)

end
end Check
end

section -- P.Templates
/-! The templates bound the weighted row sums of the slices, and the lumped matrices bound sums over classes of columns. -/
namespace Check
open Finset Matrix Ising Classical
noncomputable section
set_option maxHeartbeats 200000
set_option maxRecDepth 512
set_option autoImplicit false

variable {v : View} {q : Site} {lumping : Lumping} {floor : ℕ → ℝ} {c i j k m n r s t : ℕ} {x y : ℝ}

lemma Bonds.Ok.above {it : Bonds} (h : it.Ok) (small : k < 19) (le : k ≤ n) : Above (it.above k) (X ^ n) := by
  have := h.bounded k small
  --> this : bondPower k * ↑1073741824 ≤ ↑(it.above k)
  push_cast [bondPower_eq] at this
  --> this : X ^ k * 1073741824 ≤ ↑(it.above k)
  exact ⟨by linarith [abs_of_nonneg (pow_nonneg X_nn n), pow_le_pow_of_le_one X_nn X_le_one le]⟩

lemma distance_lt : distance r s < 19 := Nat.lt_succ_of_le (sum_le_card_nsmul (range 18) _ 1 (by omega))

lemma Layers.Ok.distance_pos {it : Layers} (h : it.Ok n) (hr : r < it.size) (hs : s < it.size) (ne : r ≠ s) : 0 < Check.distance r s := by
  refine pos_of_ne_zero fun zero => ne (Nat.eq_of_testBit_eq fun z => ?_)
  --> zero : Check.distance r s = 0;  z : ℕ  ⊢ r.testBit z = s.testBit z
  have sizes := h.sizes
  --> sizes : 256 ≤ it.leaves ∧ it.leaves ≤ 1024 ∧ it.size = 256 * it.leaves
  have : (bitOf r z + bitOf s z) % 2 = 0 := (lt_or_ge z 18).elim (fun lt => sum_eq_zero_iff.1 zero z (mem_range.2 lt)) fun le => by rw [bitOf_high (by omega) le, bitOf_high (by omega) le]
  rw [bitOf_eq, bitOf_eq] at this
  --> this : ((r.testBit z).toNat + (s.testBit z).toNat) % 2 = 0
  revert this
  --> ⊢ ((r.testBit z).toNat + (s.testBit z).toNat) % 2 = 0 → r.testBit z = s.testBit z
  cases r.testBit z <;> cases s.testBit z <;> decide

lemma Layers.Ok.column_eq {it : Layers} (h : it.Ok n) : c * it.size + r = (c * NODES + r / it.leaves) * it.leaves + r % it.leaves := by
  rw [h.size]
  --> ⊢ c * (256 * it.leaves) + r = (c * 256 + r / it.leaves) * it.leaves + r % it.leaves
  linarith [r.div_add_mod it.leaves]

def View.Ok.vacuum {layers} (h : v.Ok layers) : v.states := ⟨0, by simp [View.mem_states, h.orbits, stateOf]⟩

theorem Vacuum.Ok.entry_eq {it : Vacuum} (h : it.Ok q v x) (hv : v.Ok q.layers) (hs : s < q.layers.size + 1) : it.entry s = v.B q.layers s hv.vacuum hv.vacuum / 2 := by
  obtain ⟨e, absent⟩ | ⟨r, hr, zero, rfl, e⟩ := hv.lineOf 0 s
  --> e : lineOf v 0 s = 0;  absent : v.Absent 0 s
  · have := (v.vec_state hv.vacuum).symm.trans (hv.absent (w := v.value) (x := Pi.single hv.vacuum 1) hv.orbits.1 hs absent)
    --> this : (v.part q.layers v.value s *ᵥ Pi.single hv.vacuum 1) hv.vacuum = 0
    simpa [h.entry, e, eq_comm (a := (0 : ℝ))] using this
  --> r : ℕ;  hr : r < v.lines;  zero : v.orbit r = 0;  hs : v.slice r < q.layers.size + 1
  --> e : lineOf v 0 (v.slice r) = r + 1
  --> ⊢ it.entry (v.slice r) = v.B q.layers (v.slice r) hv.vacuum hv.vacuum / 2
  · rw [← hv.columnSum_eq hr _ _ (by rw [zero]; /-> ⊢ ↑hv.vacuum = 2 * 0 -/ rfl)]
    --> ⊢ it.entry (v.slice r) = columnSum v (spanOf v.firstEntry r) ↑hv.vacuum / 2
    simp [h.entry, e, dyadic_inv 511 1, View.Ok.vacuum, div_eq_mul_inv]

theorem Vacuum.Ok.le {it : Vacuum} (h : it.Ok q v x) (hq : q.Ok) (hv : v.Ok q.layers) (hr : r < q.layers.size) : 0.991 * X ^ distance r 0 * x ≤ v.G q r hv.vacuum hv.vacuum := by
  obtain ⟨hi, hj⟩ := hq.layers.column_lt hr
  --> hi : r / q.layers.leaves < 256;  hj : r % q.layers.leaves < q.layers.leaves
  have near (j) (hj : j < q.layers.leaves) := h.near.stores (x := q.near.exact (r / q.layers.leaves)) (y := fun l => it.entry (j * NODES + l)) (n := NODES) (m := 1)
    ((pair_lt hi hj).trans_eq hq.layers.size.symm)
  have far := h.far.stores (x := q.far.exact (r % q.layers.leaves)) (y := fun j => ∑ l ∈ range NODES, q.near.exact (r / q.layers.leaves) l * it.entry (j * NODES + l)) (n := 1024) (m := 13) hr
  simp +contextual only [h.gateDot, hq.near.size, hq.far.size, card_range, mem_range, divmod] at near far
  --> near : ∀ j < q.layers.leaves, 256 ≤ 256 → (∀ t < 256, (q.near.number (r / q.layers.leaves) t).Stores 1 (q.near.exact (r / q.layers.leaves) t) ∧ (it.rounded.numbers.number (j * 256 + t)).Stores 1 (it.entry (j * 256 + t))) → (it.near.numbers.number (r / q.layers.leaves * q.layers.leaves + j)).Stores 13 (∑ x ∈ range 256, q.near.exact (r / q.layers.leaves) x * it.entry (j * 256 + x))
  have := (far hq.layers.sizes.2.1 (fun j lt => ⟨hq.far.stores _ hj _ lt.le,
    near j lt le_rfl (fun l hl => ⟨hq.near.stores _ hi _ hl.le, h.rounded.stores (by have := hq.layers.size; omega)⟩)⟩)).near
  --> this : |∑ x ∈ range q.layers.leaves, q.far.exact (r % q.layers.leaves) x * ∑ l ∈ range 256, q.near.exact (r / q.layers.leaves) l * it.entry (x * 256 + l) - realOf (it.far.numbers.number r).value| ≤ 2 ^ 24 / 2 ^ 95
  have eq := hq.layers.product_smul (r := r) q.near.exact q.far.exact it.entry
  --> eq : ∑ s ∈ range q.layers.size, q.layers.product q.near.exact q.far.exact r s • it.entry s = ∑ j ∈ range q.layers.leaves, q.far.exact (r % q.layers.leaves) j • ∑ l ∈ range 256, q.near.exact (r / q.layers.leaves) l • it.entry (j * 256 + l)
  rw [sum_ext fun s hs => by rw [h.entry_eq hv (by omega), ← smul_div_assoc], ← sum_div] at eq
  --> eq : (∑ i ∈ range q.layers.size, q.layers.product q.near.exact q.far.exact r i • v.B q.layers i hv.vacuum hv.vacuum) / 2 = …
  simp only [hv.G_eq hq hr, Matrix.sum_apply, Matrix.smul_apply, smul_eq_mul, Site.Q] at eq ⊢
  --> eq : (∑ x ∈ range q.layers.size, q.layers.product q.near.exact q.far.exact r x * v.B q.layers x hv.vacuum hv.vacuum) / 2 = ∑ x ∈ range q.layers.leaves, q.far.exact (r % q.layers.leaves) x * ∑ x_1 ∈ range 256, q.near.exact (r / q.layers.leaves) x_1 * it.entry (x * 256 + x_1)
  --> ⊢ 0.991 * X ^ distance r 0 * x ≤ ∑ x ∈ range q.layers.size, q.layers.product q.near.exact q.far.exact r x * v.B q.layers x hv.vacuum hv.vacuum
  linarith [neg_le_of_abs_le this, bondPower_eq _ ▸ h.aligned r hr, dyadic_inv 441 71]

def Templates.size (it : Templates) (q : Site) (s a : ℕ) : ℝ := it.entry (it.kind a * q.layers.size + s) / SCALE

def Templates.row (it : Templates) (v : View) (k s : ℕ) : ℕ := if v.Absent k s then 0 else it.line (v.find k s)

namespace Templates.Ok
variable {it : Templates} (h : it.Ok q v floor lumping) (hv : v.Ok q.layers)
include h

lemma kind_lt (a : v.states) : it.kind a < lumping.kinds := h.classified _ (mem_range.1 (mem_filter.1 a.2).1)

lemma floor_pos (a : v.states) : 0 < floor (a / 2) := pos_of_mul_pos_right (one_pos.trans_le (h.balanced _ (v.state_lt a))) (lowLevel_pos _).le

lemma kind_eq (a : v.states) : it.kind a = 0 ↔ a = hv.vacuum := by
  have := (v.state_eq a).1
  --> this : stateOf v.kind ↑a = ↑a
  obtain ⟨_ | _ | a, _⟩ := a <;> simp [h.kind, View.Ok.vacuum, stateOf, h.even] at this ⊢

include hv

lemma row_le (hs : s < q.layers.size) (a : v.states) : letI u (a : v.states) := cap 0 (it.balance (a / 2 * 2 + min s 1))
    ∑ b, |v.B q.layers s a b| * u b ≤ floor (a / 2) * (it.row v (a / 2) (mirrorSlice q.layers s (a % 2)) / SCALE) * u a := by
  refine abs_row (fun _ => cap_nn) fun z (below : v.Below z fun k => cap 0 (it.balance (k * 2 + min s 1))) => ?_
  --> z : ↥v.states → ℝ;  below : v.Below z fun k => cap 0 (it.balance (k * 2 + min s 1))
  --> ⊢ |v.B q.layers s a ⬝ᵥ z| ≤ …
  have lt := hv.layers.slices.lt hs (mod_two a)
  --> lt : mirrorSlice q.layers s (↑a % 2) < q.layers.size
  have side := hv.layers.slices.swap hs (Nat.zero_lt_of_lt hs) (mod_two a)
  --> side : mirrorSlice q.layers s (↑a % 2) = 0 ↔ s = mirrorSlice q.layers 0 (↑a % 2)
  rw [hv.layers.first (mod_two a)] at side
  --> side : mirrorSlice q.layers s (↑a % 2) = 0 ↔ s = 0
  rw [← mulVec, ← v.vec_state (x := _ *ᵥ z), (hv.reflects (by omega) (mod_two _)).first, row]
  --> ⊢ |v.vec (2 * (↑a / 2)) ⬝ᵥ v.part q.layers v.value (mirrorSlice q.layers s (↑a % 2)) *ᵥ v.mirror (↑a) z| ≤ floor (↑a / 2) * (↑(if v.Absent (↑a / 2) (mirrorSlice q.layers s (↑a % 2)) then 0 else it.line (v.find (↑a / 2) (mirrorSlice q.layers s (↑a % 2)))) / 1073741824) * …
  obtain ⟨-, absent⟩ | ⟨r, hr, orbit, slice, -⟩ := hv.lineOf (a / 2) (mirrorSlice q.layers s (a % 2))
  --> absent : v.Absent (↑a / 2) (mirrorSlice q.layers s (↑a % 2))
  · simp [absent, hv.absent (v.state_lt a) (by omega) absent]
  --> r : ℕ;  hr : r < v.lines;  orbit : v.orbit r = ↑a / 2
  --> slice : v.slice r = mirrorSlice q.layers s (↑a % 2)
  have pos := h.floor_pos a
  --> pos : 0 < floor (↑a / 2)
  have balanced := h.balanced _ (v.state_lt a)
  --> balanced : 1 ≤ lowLevel (it.inverse (↑a / 2)) * floor (↑a / 2)
  simp only [← orbit, ← slice, show min s 1 = min (v.slice r) 1 by omega] at lt below pos balanced ⊢
  --> lt : v.slice r < q.layers.size
  --> below : v.Below z fun k => cap 0 (it.balance (k * 2 + min (v.slice r) 1))
  --> pos : 0 < floor (v.orbit r);  balanced : 1 ≤ lowLevel (it.inverse (v.orbit r)) * floor (v.orbit r)
  --> ⊢ |v.vec (2 * v.orbit r) ⬝ᵥ v.part q.layers v.value (v.slice r) *ᵥ v.mirror (↑a) z| ≤ floor (v.orbit r) * (↑(if v.Absent (v.orbit r) (v.slice r) then 0 else it.line (v.find (v.orbit r) (v.slice r))) / 1073741824) * cap 0 (it.balance (v.orbit r * 2 + min (v.slice r) 1))
  grw [lowLevel_le] at balanced
  --> balanced : 1 ≤ cap 1 (it.inverse (v.orbit r)) * floor (v.orbit r)
  rw [if_neg (· r hr rfl rfl), hv.found hr, hv.row hr]
  --> ⊢ |∑ t ∈ members v.firstEntry r, valueOf v (v.entry t) * v.vec (v.entry t).column ⬝ᵥ v.mirror (↑a) z| ≤ floor (v.orbit r) * (↑(it.line r) / 1073741824) * …
  simp only [h.line, if_pos lt, Nat.cast_sum, sum_div, mul_sum, sum_mul]
  --> ⊢ … ≤ ∑ i ∈ members v.firstEntry r, floor (v.orbit r) * (↑(antilog ((v.entry i).level + it.balance ((v.entry i).column / 2 * 2 + min (v.slice r) 1) + (134912 + it.inverse (v.orbit r) - it.balance (2 * v.orbit r + min (v.slice r) 1)))) / 1073741824) * …
  refine norm_sum_le_of_le (E := ℝ) _ fun t ht => ((hv.means hr ht).exact.mul ⟨(below.mirror _).code (hv.column_lt hr ht)⟩).le.trans ?_
  --> t : ℕ;  ht : t ∈ members v.firstEntry r
  --> ⊢ cap (1 + 0) ((coefficientOf v (v.entry t)).level + it.balance ((v.entry t).column / 2 * 2 + min (v.slice r) 1)) ≤ floor (v.orbit r) * (↑(antilog ((v.entry t).level + it.balance ((v.entry t).column / 2 * 2 + min (v.slice r) 1) + …)) / 1073741824) * …
  have nn := @cap_nn
  --> nn : ∀ {k n : ℕ}, 0 ≤ cap n k
  grw [← le_antilog, le_mul_of_one_le_right cap_nn balanced, ← mul_assoc, mul_comm, mul_assoc (floor _), div_mul_eq_mul_div, show (SCALE : ℝ) = 2 ^ 30 by norm_num, two_pow_eq]
  --> ⊢ floor (v.orbit r) * (… * cap 1 (it.inverse (v.orbit r))) ≤ floor (v.orbit r) * (lv (↑… - 196608) * … / lv (128 * ↑30))
  · refine mul_le_mul_of_nonneg_left ((le_div_iff₀ (lv_pos _)).2 ?_) pos.le
    --> ⊢ … * cap 1 (it.inverse (v.orbit r)) * lv (128 * ↑30) ≤ …
    simp only [cap, ← lv_add, coefficientOf, mul_comm 2]
    --> ⊢ lv (↑((v.entry t).level + …) - 32768 * ↑(1 + 0) + (↑(it.inverse (v.orbit r)) - 32768 * ↑1) + 128 * ↑30) ≤ lv (↑(… + (134912 + it.inverse (v.orbit r) - it.balance (v.orbit r * 2 + min (v.slice r) 1))) - 196608 + (↑… - 32768 * ↑0))
    exact lv_le
  --> ⊢ 0 ≤ cap 0 (it.balance (v.orbit r * 2 + min (v.slice r) 1))
  · exact cap_nn

theorem within (hs : s < q.layers.size) : Within (v.B q.layers s) (fun a => floor (a / 2) * it.size q s a) fun a => v.B q.layers s a a + |v.B q.layers s a a| := by
  refine .of_schur (fun a b => congr($View.part_symm b a)) (fun _ => cap_pos ..) fun a => (h.row_le hv hs a).trans (mul_le_mul_of_nonneg_right ?_ cap_nn)
  --> a : ↥v.states
  --> ⊢ floor (↑a / 2) * (↑(it.row v (↑a / 2) (mirrorSlice q.layers s (↑a % 2))) / 1073741824) ≤ floor (↑a / 2) * it.size q s ↑a
  refine mul_le_mul_of_nonneg_left (Above.self.mono ?_).real (h.floor_pos a).le
  --> ⊢ it.row v (↑a / 2) (mirrorSlice q.layers s (↑a % 2)) ≤ it.entry (it.kind ↑a * q.layers.size + s)
  obtain ⟨-, absent⟩ | ⟨r, hr, orbit, slice, -⟩ := hv.lineOf (a / 2) (mirrorSlice q.layers s (a % 2))
  --> absent : v.Absent (↑a / 2) (mirrorSlice q.layers s (↑a % 2))
  · simp [row, absent]
  --> r : ℕ;  hr : r < v.lines;  orbit : v.orbit r = ↑a / 2
  --> slice : v.slice r = mirrorSlice q.layers s (↑a % 2)
  have := h.covered (r * 2 + a % 2) (by omega)
  --> this : it.isCovered ((r * 2 + ↑a % 2) / 2) ((r * 2 + ↑a % 2) % 2)
  simp only [h.isCovered, divmod (mod_two a), orbit, slice, hv.layers.slices.twice hs (mod_two a), Nat.div_add_mod, (hv.layers.slices.lt hs (mod_two a)).not_ge, false_or] at this
  --> this : it.line r ≤ it.entry (it.kind ↑a * q.layers.size + s)
  rwa [row, if_neg (· r hr orbit slice), ← orbit, ← slice, hv.found hr]

lemma squares_le (hs : s < q.layers.size) : ∑ a, ∑ b, v.B q.layers s a b ^ 2 / floor (b / 2) / floor (a / 2) ≤ ∑ a : v.states, (it.row v (a / 2) (mirrorSlice q.layers s (a % 2)) / SCALE : ℝ) ^ 2 := by
  let u (a : v.states) := cap 0 (it.balance (a / 2 * 2 + min s 1))
  let p (a b) := |v.B q.layers s a b| * u b / (floor (a / 2) * u a)
  have pos (a : v.states) : 0 < floor (a / 2) * u a := mul_pos (h.floor_pos a) (cap_pos ..)
  calc
    _ ≤ ∑ a, ∑ b, (p a b ^ 2 / 2 + p b a ^ 2 / 2) := sum_le_sum fun a _ => sum_le_sum fun b _ => by
      --> a : ↥v.states;  x✝¹ : a ∈ univ;  b : ↥v.states;  x✝ : b ∈ univ
      --> ⊢ v.B q.layers s a b ^ 2 / floor (↑b / 2) / floor (↑a / 2) ≤ p a b ^ 2 / 2 + p b a ^ 2 / 2
      refine le_trans (b := p a b * p b a) (le_of_eq ?_) (by linarith [sq_nonneg (p a b - p b a)])
      --> ⊢ v.B q.layers s a b ^ 2 / floor (↑b / 2) / floor (↑a / 2) = p a b * p b a
      have : 0 < u a := cap_pos ..
      have : 0 < u b := cap_pos ..
      simp only [p, show v.B q.layers s b a = v.B q.layers s a b from congr($View.part_symm a b), ← sq_abs (v.B _ _ a b)]
      --> ⊢ |v.B q.layers s a b| ^ 2 / floor (↑b / 2) / floor (↑a / 2) = |v.B q.layers s a b| * u b / (floor (↑a / 2) * u a) * (|v.B q.layers s a b| * u a / (floor (↑b / 2) * u b))
      field_simp
    _ = ∑ a, ∑ b, p a b ^ 2 := by simp only [sum_add_distrib, ← sum_div]; /-> ⊢ (∑ i, ∑ i_1, p i i_1 ^ 2) / 2 + (∑ i, ∑ i_1, p i_1 i ^ 2) / 2 = ∑ a, ∑ b, p a b ^ 2 -/ rw [sum_comm, add_halves]
    _ ≤ _ := sum_le_sum fun a _ => by
      --> a : ↥v.states;  x✝ : a ∈ univ
      --> ⊢ ∑ b, p a b ^ 2 ≤ (↑(it.row v (↑a / 2) (mirrorSlice q.layers s (↑a % 2))) / 1073741824) ^ 2
      have nn (b) (_ : b ∈ univ) : 0 ≤ p a b := div_nonneg (mul_nonneg (abs_nonneg _) cap_nn) (pos a).le
      refine (sum_sq_le_sq_sum_of_nonneg nn).trans (pow_le_pow_left₀ (sum_nonneg nn) ?_ 2)
      --> ⊢ ∑ i, p a i ≤ ↑(it.row v (↑a / 2) (mirrorSlice q.layers s (↑a % 2))) / 1073741824
      rw [← sum_div, div_le_iff₀ (pos a)]
      --> ⊢ ∑ i, |v.B q.layers s a i| * u i ≤ … * (floor (↑a / 2) * u a)
      exact (h.row_le hv hs a).trans_eq (by ring)

theorem mass_le : ∑ s ∈ range q.layers.size, ∑ a, ∑ b, v.B q.layers s a b ^ 2 / floor (b / 2) / floor (a / 2) ≤ it.mass / SCALE := by
  let f (k s) := (it.row v k s / SCALE : ℝ) ^ 2
  grw [sum_mono fun _ => h.squares_le hv, sum_comm, sum_congr rfl fun (a : v.states) _ => hv.layers.slices.sum (mod_two a) (f (a / 2)), v.sum_states fun a => ∑ s ∈ range _, f (a / 2) s]
  --> ⊢ ∑ k ∈ range v.orbits, (∑ s ∈ range q.layers.size, f (2 * k / 2) s + if v.kind k = 0 then ∑ s ∈ range q.layers.size, f ((2 * k + 1) / 2) s else 0) ≤ ↑it.mass / 1073741824
  trans 2 * ∑ r ∈ range v.lines, f (v.orbit r) (v.slice r)
  --> ⊢ … ≤ 2 * ∑ r ∈ range v.lines, f (v.orbit r) (v.slice r)
  · rw [hv.sum_lines f (by simp +contextual [f, row]), mul_sum]
    --> ⊢ … ≤ ∑ i ∈ range v.orbits, 2 * ∑ s ∈ range (q.layers.size + 1), f i s
    refine sum_mono fun k _ => ?_
    --> k : ℕ;  x✝ : k < v.orbits  ⊢ … ≤ 2 * ∑ s ∈ range (q.layers.size + 1), f k s
    have : 0 ≤ ∑ s ∈ range q.layers.size, f k s ∧ 0 ≤ f k q.layers.size := ⟨sum_nonneg fun _ _ => sq_nonneg _, sq_nonneg _⟩
    simp only [sum_range_succ, show 2 * k / 2 = k ∧ (2 * k + 1) / 2 = k by omega]
    --> ⊢ (∑ x ∈ range q.layers.size, f k x + if v.kind k = 0 then ∑ x ∈ range q.layers.size, f k x else 0) ≤ 2 * (∑ x ∈ range q.layers.size, f k x + f k q.layers.size)
    split_ifs <;> linarith
  --> ⊢ 2 * ∑ r ∈ range v.lines, f (v.orbit r) (v.slice r) ≤ ↑it.mass / 1073741824
  rw [h.mass, Nat.cast_mul, Nat.cast_sum, mul_div_assoc, sum_div, Nat.cast_two]
  --> ⊢ … ≤ 2 * ∑ i ∈ range v.lines, ↑(it.line i * it.line i / 1073741824 + 1) / 1073741824
  refine mul_le_mul_of_nonneg_left (sum_mono fun r hr => le_trans (le_of_eq ?_) (Above.self.mul .self).real) two_pos.le
  --> r : ℕ;  hr : r < v.lines
  --> ⊢ f (v.orbit r) (v.slice r) = ↑(it.line r) / 1073741824 * (↑(it.line r) / 1073741824)
  simp only [f, row, if_neg fun absent : v.Absent .. => absent r hr rfl rfl, hv.found hr, sq]

end Templates.Ok

namespace Lumped.Ok
variable {it : Lumped} {templates : Templates} (h : it.Ok q lumping templates) (hq : q.Ok) (hr : r < q.layers.size)
include h

lemma above_plain : Above (it.plain r) (X ^ q.faces r) := h.plain r ▸ h.powers.above (by omega) (by omega)

include hq hr

lemma above_weight : Above (it.weight (templates.kind k) r) (X ^ q.faces r * ∑ s ∈ range q.layers.size, |q.Q r s| * templates.size q s k) := by
  obtain ⟨hi, hj⟩ := hq.layers.column_lt hr
  --> hi : r / q.layers.leaves < 256;  hj : r % q.layers.leaves < q.layers.leaves
  rw [h.weight, hq.layers.column_eq, hq.layers.sum_slices, sum_comm]
  --> ⊢ Above (it.plain r * it.fields.entry ((templates.kind k * 256 + r / q.layers.leaves) * q.layers.leaves + r % q.layers.leaves) / 1073741824 + 1) (X ^ q.faces r * ∑ y ∈ range 256, ∑ x ∈ range q.layers.leaves, |q.Q r (x * 256 + y)| * templates.size q (x * 256 + y) k)
  refine h.above_plain.mul ((h.fields.above hi hj (fun l hl => by simpa only [shifted, h.sizes, divmod (hl.trans_le hq.layers.sizes.1), if_pos hi] using Above.stored (hq.near.stores _ hi l hl.le))
    (fun l hl => by simpa only [shifted, h.sizes, divmod hl, if_neg le_self_add.not_gt, Nat.add_sub_cancel_left] using Above.stored (hq.far.stores _ hj l hl.le))
    fun _ _ _ _ => .self).cast (sum_ext fun l hl => sum_ext fun j _ => ?_))
  --> l : ℕ;  hl : l < 256;  j : ℕ;  x✝ : j < q.layers.leaves
  --> ⊢ |q.near.exact (r / q.layers.leaves) l| * |q.far.exact (r % q.layers.leaves) j| * (↑(templates.entry (templates.kind k * q.layers.size + (j * 256 + l))) / 1073741824) = |q.Q r (j * 256 + l)| * templates.size q (j * 256 + l) k
  simp only [Site.Q, Layers.product, divmod hl, abs_mul, Templates.size]

lemma above_spread {f : ℕ → ℝ} (above : ∀ s < q.layers.size, Above (if c = lumping.kinds then it.plain s else if it.classOf s = 0 then it.weight c s else 0) (f s)) :
    Above (it.spread.entry (c * q.layers.size + r)) (∑ s ∈ range q.layers.size, X ^ distance r s * f s) := by
  obtain ⟨hi, hj⟩ := hq.layers.column_lt hr
  --> hi : r / q.layers.leaves < 256;  hj : r % q.layers.leaves < q.layers.leaves
  have bond {i} (l) (hl : l < q.layers.leaves) : Above (it.bonds c i l) (X ^ distance i l) := by simpa only [h.bonds, shifted, h.bond, divmod hl] using h.powers.above distance_lt le_rfl
  have lt {i j} (hi : i < NODES) (hj : j < q.layers.leaves) := (pair_lt hi hj).trans_eq hq.layers.size.symm
  --> lt : ∀ {i j : ℕ}, i < 256 → j < q.layers.leaves → i * q.layers.leaves + j < q.layers.size
  rw [hq.layers.column_eq, hq.layers.size, sum_pairs]
  --> ⊢ Above (it.spread.entry ((c * 256 + r / q.layers.leaves) * q.layers.leaves + r % q.layers.leaves)) (∑ i ∈ range 256, ∑ j ∈ range q.layers.leaves, X ^ distance r (i * q.layers.leaves + j) * f (i * q.layers.leaves + j))
  refine (h.spread.above (x := fun i j => f (i * q.layers.leaves + j)) hi hj (fun l hl => bond l (hl.trans_le hq.layers.sizes.1)) bond fun i hi j hj => ?_).cast
    (sum_ext fun i hi => sum_ext fun j hj => by simp only [hq.layers.distance hr (lt hi hj), divmod hj, pow_add])
  --> i : ℕ;  hi : i < 256;  j : ℕ;  hj : j < q.layers.leaves
  --> ⊢ Above (shifted it.ordinary (c * q.layers.size + i * q.layers.leaves) j) (f (i * q.layers.leaves + j))
  simpa only [shifted, add_assoc, h.ordinary, divmod (lt hi hj)] using above _ (lt hi hj)

theorem spread_le : ∑ s ∈ range q.layers.size, X ^ distance r s * X ^ q.faces s ≤ 3.2 := by
  have := h.contracts r hr
  --> this : 5 * it.spread.entry (lumping.kinds * q.layers.size + r) ≤ 17179869184
  rify at this
  --> this : 5 * ↑(it.spread.entry (lumping.kinds * q.layers.size + r)) ≤ 17179869184
  exact (h.above_spread (c := lumping.kinds) hq hr fun _ _ => by simpa using h.above_plain).real.trans (by linarith)

lemma above_coupling (hs : s < q.layers.size) : Above (it.coupling (it.classOf r * lumping.classes + it.classOf s)) (X ^ distance r s) := by
  simp only [h.coupling, divmod (h.classified s hs).1]
  --> ⊢ Above (it.powers.above (if it.classOf r = it.classOf s then 0 else if it.classOf r = 0 ∨ it.classOf s = 0 then 1 else distance (lumping.special (it.classOf r)) (lumping.special (it.classOf s)))) (X ^ distance r s)
  split_ifs with same ordinary
  --> same : it.classOf r = it.classOf s  ⊢ Above (it.powers.above 0) (X ^ distance r s)
  · exact h.powers.above (by decide) (by omega)
  --> same : ¬it.classOf r = it.classOf s;  ordinary : it.classOf r = 0 ∨ it.classOf s = 0
  --> ⊢ Above (it.powers.above 1) (X ^ distance r s)
  · exact h.powers.above (by decide) (hq.layers.distance_pos hr hs (ne_of_apply_ne _ same))
  --> same : ¬it.classOf r = it.classOf s;  ordinary : ¬(it.classOf r = 0 ∨ it.classOf s = 0)
  --> ⊢ Above (it.powers.above (distance (lumping.special (it.classOf r)) (lumping.special (it.classOf s)))) (X ^ distance r s)
  · rw [(h.classified r hr).2.resolve_left (by omega), (h.classified s hs).2.resolve_left (by omega)]
    --> ⊢ Above (it.powers.above (distance r s)) (X ^ distance r s)
    exact h.powers.above distance_lt le_rfl

lemma above_entry (hc : c < lumping.kinds) : Above (it.entry c (it.classOf r) j) (lookup q.layers.size it.classOf (fun s => X ^ distance r s * (it.weight c s / SCALE)) j) := by
  rw [h.entry]
  --> ⊢ Above (if j = 0 then it.rest (c * lumping.classes + it.classOf r) else it.coupling (it.classOf r * lumping.classes + j) * it.weight c (lumping.special j) / 1073741824 + 1) …
  split_ifs with zero
  --> zero : j = 0  ⊢ Above (it.rest …) …
  · have := h.covered _ (pair_lt hc hr)
    --> this : it.spread.entry (c * q.layers.size + r) ≤ it.rest ((c * q.layers.size + r) / q.layers.size * lumping.classes + it.classOf ((c * q.layers.size + r) % q.layers.size))
    simp only [divmod hr] at this
    --> this : it.spread.entry (c * q.layers.size + r) ≤ it.rest (c * lumping.classes + it.classOf r)
    rw [lookup, sum_filter, zero]
    --> ⊢ Above … (∑ a ∈ range q.layers.size, if it.classOf a = 0 then X ^ distance r a * (↑(it.weight c a) / 1073741824) else 0)
    simp only [← mul_ite_zero]
    --> ⊢ Above … (∑ x ∈ range q.layers.size, X ^ distance r x * if it.classOf x = 0 then ↑(it.weight c x) / 1073741824 else 0)
    exact (h.above_spread hq hr fun s _ => by rw [if_neg hc.ne]; split_ifs; exacts [.self, .zero]).mono this
  --> zero : ¬j = 0  ⊢ Above (… + 1) …
  by_cases! none : ∀ s < q.layers.size, it.classOf s ≠ j
  --> none : ∀ s < q.layers.size, it.classOf s ≠ j
  · exact Above.zero.cast (lookup_absent none).symm
  --> none : ∃ s < q.layers.size, it.classOf s = j
  obtain ⟨s, hs, rfl⟩ := none
  --> s : ℕ;  hs : s < q.layers.size;  zero : ¬it.classOf s = 0
  --> ⊢ Above (it.coupling (it.classOf r * lumping.classes + it.classOf s) * it.weight c (lumping.special (it.classOf s)) / 1073741824 + 1) (lookup q.layers.size it.classOf … (it.classOf s))
  have special {t} (ht) (e : it.classOf t = it.classOf s) := e ▸ (h.classified t ht).2.resolve_left (e ▸ zero)
  --> special : ∀ {t : ℕ}, t < q.layers.size → it.classOf t = it.classOf s → lumping.special (it.classOf s) = t
  rw [lookup, sum_filter, sum_only hs fun t ht ne => if_neg fun e => ne ((special ht e).symm.trans (special hs rfl)), if_pos rfl, special hs rfl]
  --> ⊢ Above (… * it.weight c s / 1073741824 + 1) (X ^ distance r s * (↑(it.weight c s) / 1073741824))
  exact (h.above_coupling hq hr hs).mul .self

end Lumped.Ok

end
end Check
end

section -- T.FK
/-! Correlation inequalities from the random-cluster expansion. -/
namespace Ising
open Finset
noncomputable section
set_option maxHeartbeats 200000
set_option autoImplicit false

variable {G B : Type} [AddCommGroup G] [Fintype B]

/-- The weight of the bonds, of which those with `ω b` are closed. -/
def coins (a : B → ℝ) (c : ℝ) (ω : B → Bool) : ℝ := ∏ b, if ω b then a b else c

lemma coins_nn {a : B → ℝ} {c : ℝ} (ha : ∀ b, 0 ≤ a b) (hc : 0 ≤ c) (ω) : 0 ≤ coins a c ω :=
  prod_nonneg fun b _ => ite_nonneg (ha b) hc

lemma X_sq_le : X ^ 2 ≤ 1 := pow_le_one₀ X_nn X_le_one

section
variable [DecidableEq B]

lemma sum_coins (a : B → ℝ) (c : ℝ) (f : B → Bool → ℝ) : ∑ ω, coins a c ω * ∏ b, f b (ω b) = ∏ b, (a b * f b true + c * f b false) := by
  simp only [coins, ← prod_mul_distrib]
  --> ⊢ ∑ ω, ∏ x, (if ω x = true then a x else c) * f x (ω x) = ∏ b, (a b * f b true + c * f b false)
  rw [← Fintype.prod_sum fun b (s : Bool) => (if s then a b else c) * f b s]
  --> ⊢ ∏ i, ∑ j, (if j = true then a i else c) * f i j = ∏ b, (a b * f b true + c * f b false)
  simp

lemma sum_coins_one (x : ℝ) : ∑ ω, coins (fun _ : B => x) (1 - x) ω = 1 := by simpa using sum_coins (fun _ : B => x) (1 - x) 1

variable (B) in
def perc : Pr (B → Bool) := ⟨coins (fun _ => X ^ 2) (1 - X ^ 2), coins_nn (fun _ => sq_nonneg X) (sub_nonneg.2 X_sq_le), sum_coins_one _⟩

lemma perc_all (s : Finset B) (v : Bool) : (perc B).P (fun ω => ∀ b ∈ s, ω b = v) = (if v then X ^ 2 else 1 - X ^ 2) ^ #s := by
  have := sum_coins (fun _ => X ^ 2) (1 - X ^ 2) fun b u => ind (b ∈ s → u = v)
  --> this : ∑ ω, coins (fun x => X ^ 2) (1 - X ^ 2) ω * ∏ b, ind (b ∈ s → ω b = v) = ∏ b, (X ^ 2 * ind (b ∈ s → true = v) + (1 - X ^ 2) * ind (b ∈ s → false = v))
  simp only [prod_ind, mem_univ, forall_const] at this
  --> this : ∑ x, coins (fun x => X ^ 2) (1 - X ^ 2) x * ind (∀ i ∈ s, x i = v) = …
  rw [← prod_const, ← prod_ite_mem_eq]
  --> ⊢ ((perc B).P fun ω => ∀ b ∈ s, ω b = v) = ∏ i, if i ∈ s then if v = true then X ^ 2 else 1 - X ^ 2 else 1
  refine this.trans (prod_congr rfl fun b _ => ?_)
  --> b : B;  x✝ : b ∈ univ
  --> ⊢ X ^ 2 * ind (b ∈ s → true = v) + (1 - X ^ 2) * ind (b ∈ s → false = v) = if b ∈ s then … else 1
  by_cases h : b ∈ s <;> cases v <;> simp [h]

open Classical in
lemma coins_marginal {a : B → ℝ} {x : ℝ} {p : B → Prop} (h : ∀ b, p b → a b = x) (F : (B → Bool) → ℝ) :
    (∏ b, ((1 - x) * ind (p b) + a b)) * ∑ ω, coins (fun _ => x) (1 - x) ω * F (fun b => p b → ω b) =
      ∑ ω, coins a (1 - x) ω * (ind (∀ b, ¬ω b → p b) * F ω) := by
  have e (ω : B → Bool) : F (fun b => p b → ω b) = ∑ ω', (∏ b, ind (decide (p b → ω b) = ω' b)) * F ω' := by
    simp only [prod_ind, mem_univ, forall_const, ← funext_iff, ind_mul, sum_ite_eq, if_true]
  simp only [e, mul_sum]
  --> ⊢ ∑ x_1, ∑ i, (∏ b, ((1 - x) * ind (p b) + a b)) * (coins (fun x_2 => x) (1 - x) x_1 * ((∏ b, ind (decide (p b → x_1 b = true) = i b)) * F i)) = …
  refine sum_comm.trans (sum_congr rfl fun ω _ => ?_)
  --> ω : B → Bool;  x✝ : ω ∈ univ
  --> ⊢ ∑ x_1, (∏ b, ((1 - x) * ind (p b) + a b)) * (coins (fun x_2 => x) (1 - x) x_1 * ((∏ b, ind (decide (p b → x_1 b = true) = ω b)) * F ω)) = …
  simp only [← mul_assoc (coins ..), ← mul_sum, ← sum_mul]
  --> ⊢ (∏ b, ((1 - x) * ind (p b) + a b)) * ((∑ i, coins (fun x_1 => x) (1 - x) i * ∏ b, ind (decide (p b → i b = true) = ω b)) * F ω) = coins a (1 - x) ω * ind (∀ (b : B), ¬ω b = true → p b) * F ω
  rw [sum_coins _ _ fun b s => ind (decide (p b → s) = ω b), show ind _ = ∏ b, ind (¬ω b → p b) by simp only [prod_ind, mem_univ, forall_const],
    ← mul_assoc, coins, ← prod_mul_distrib, ← prod_mul_distrib]
  --> ⊢ (∏ x_1, ((1 - x) * ind (p x_1) + a x_1) * (x * ind (decide (p x_1 → true = true) = ω x_1) + (1 - x) * ind (decide (p x_1 → false = true) = ω x_1))) * F ω = (∏ x_1, (if ω x_1 = true then a x_1 else 1 - x) * ind (¬ω x_1 = true → p x_1)) * F ω
  congr 2 with b
  --> b : B
  --> ⊢ ((1 - x) * ind (p b) + a b) * (x * ind (decide (p b → true = true) = ω b) + (1 - x) * ind (decide (p b → false = true) = ω b)) = (if ω b = true then a b else 1 - x) * ind (¬ω b = true → p b)
  by_cases hb : p b <;> cases ω b <;> simp [hb, h]

lemma fk {S T : Finset G} {a : B → ℝ} {c : ℝ} (ha : ∀ b, 0 ≤ a b) (hc0 : 0 ≤ c) (hc : c ≤ 1) (p : G → B → Prop) (C : G → (B → Bool) → Prop)
    (hp : ∀ x, x ∈ S ∨ x ∈ T → ∀ b, p x b → a b = c)
    (h : ∀ y ∈ S, ∀ ω, C y ω → ∃ g, ∀ x ∈ S, x + g ∈ T ∧ ∀ b, ¬ω b → p y b → p x b → p (x + g) b) :
    ∑ x ∈ S, (∏ b, ((1 - c) * ind (p x b) + a b)) * ∑ ω, coins (fun _ => c) (1 - c) ω * ind (C x ω) ≤ ∑ x ∈ T, ∏ b, ((1 - c) * ind (p x b) + a b) := by
  classical
  have c0 := sub_nonneg.2 hc
  --> c0 : 0 ≤ 1 - c
  let Moves (ω : B → Bool) := ∃ g, ∀ x ∈ S, x + g ∈ T ∧ ∀ b, ¬ω b → p x b → p (x + g) b
  have right (x) (hx : x ∈ T) := coins_marginal (hp x (.inr hx)) fun _ => 1
  --> right : ∀ x ∈ T, (∏ b, ((1 - c) * ind (p x b) + a b)) * ∑ ω, coins (fun x => c) (1 - c) ω * 1 = ∑ ω, coins a (1 - c) ω * (ind (∀ (b : B), ¬ω b = true → p x b) * 1)
  simp only [mul_one, sum_coins_one] at right
  --> right : ∀ x ∈ T, ∏ b, ((1 - c) * ind (p x b) + a b) = ∑ x_1, coins a (1 - c) x_1 * ind (∀ (b : B), ¬x_1 b = true → p x b)
  refine (sum_le_sum fun x hx => le_trans ?_ (coins_marginal (hp x (.inl hx)) fun ω => ind (Moves ω)).le).trans ?_
  --> x : G;  hx : x ∈ S
  --> ⊢ … ≤ (∏ b, ((1 - c) * ind (p x b) + a b)) * ∑ ω, coins (fun x => c) (1 - c) ω * ind (Moves fun b => decide (p x b → ω b = true))
  · refine mul_le_mul_of_nonneg_left (sum_le_sum fun ω _ => mul_le_mul_of_nonneg_left (ind_mono fun e => ?_) (coins_nn (fun _ => hc0) c0 _))
      (prod_nonneg fun b _ => add_nonneg (mul_nonneg c0 (ind_nn _)) (ha b))
    --> ω : B → Bool;  x✝ : ω ∈ univ;  e : C x ω  ⊢ Moves fun b => decide (p x b → ω b = true)
    exact (h x hx ω e).imp fun g hg y hy => (hg y hy).imp_right fun e b hb => e b (by grind) (by grind)
  --> ⊢ ∑ i ∈ S, ∑ ω, coins a (1 - c) ω * (ind (∀ (b : B), ¬ω b = true → p i b) * ind (Moves ω)) ≤ …
  rw [sum_congr rfl right, sum_comm, sum_comm (s := T)]
  --> ⊢ ∑ y, ∑ x ∈ S, coins a (1 - c) y * (ind (∀ (b : B), ¬y b = true → p x b) * ind (Moves y)) ≤ ∑ y, ∑ x ∈ T, coins a (1 - c) y * ind (∀ (b : B), ¬y b = true → p x b)
  simp only [← mul_sum, ← sum_mul]
  --> ⊢ ∑ x, coins a (1 - c) x * ((∑ i ∈ S, ind (∀ (b : B), ¬x b = true → p i b)) * ind (Moves x)) ≤ ∑ x, coins a (1 - c) x * ∑ i ∈ T, ind (∀ (b : B), ¬x b = true → p i b)
  refine sum_le_sum fun ω _ => mul_le_mul_of_nonneg_left ?_ (coins_nn ha c0 _)
  --> ω : B → Bool;  x✝ : ω ∈ univ
  --> ⊢ (∑ i ∈ S, ind (∀ (b : B), ¬ω b = true → p i b)) * ind (Moves ω) ≤ ∑ i ∈ T, ind (∀ (b : B), ¬ω b = true → p i b)
  by_cases e : Moves ω
  swap; /-> e : ¬Moves ω -/ · simp [e, sum_ind_nn]
  --> e : Moves ω
  rw [ind_pos e, mul_one]
  --> ⊢ ∑ i ∈ S, ind (∀ (b : B), ¬ω b = true → p i b) ≤ ∑ i ∈ T, ind (∀ (b : B), ¬ω b = true → p i b)
  obtain ⟨g, hg⟩ := e
  --> g : G;  hg : ∀ x ∈ S, x + g ∈ T ∧ ∀ (b : B), ¬ω b = true → p x b → p (x + g) b
  exact sum_le_of_inj _ (add_left_injective g).injOn (by simp) fun x hx => (hg x hx).imp_right fun e => ind_mono fun h b hb => e b hb (h b hb)
end

def Closed (S : Finset G) : Prop := ∀ a ∈ S, ∀ b ∈ S, a + b ∈ S

def ZZ (l : G →+ B → Sp) (S : Finset G) (Γ : B → Sp) : ℝ := ∑ σ ∈ S, kk (l σ + Γ)

lemma ZZ_pos (l : G →+ B → Sp) {S : Finset G} (h : 0 ∈ S) (Γ : B → Sp) : 0 < ZZ l S Γ :=
  sum_pos (fun _ _ => kk_pos _) ⟨0, h⟩

lemma gks1 (l : G →+ B → Sp) {S : Finset G} (hS : Closed S) (Γ : B → Sp) : ZZ l S Γ ≤ ZZ l S 0 := by
  classical
  have e (s : Sp) : bw s = (1 - X) * ind (s = 0) + X := by rcases s.cases with rfl | rfl <;> simp
  simpa [ZZ, kk, e, sum_coins_one] using fk (S := S ×ˢ {Γ}) (T := S ×ˢ {0}) (fun _ => X_nn) X_nn X_le_one (fun x b => l x.1 b + x.2 b = 0) (fun _ _ => True)
    (by simp) fun y hy _ _ => ⟨y, fun x hx => by simp_all [sp_eq_zero, -product_singleton, hS x.1]⟩

variable [Module Sp G]

lemma swap_le [DecidableEq B] (l : G →+ B → Sp) (Γ : B → Sp) (S T : Finset (G × G)) (C : G → (B → Bool) → Prop)
    (h : ∀ y ∈ S, ∀ ω, C y.1 ω → ∃ g, (∀ x ∈ S, x.1 + x.2 = y.1 + y.2 → (x.1 + g, x.2 + g) ∈ T) ∧
      ∀ b, ¬ω b → l y.1 b = 0 → l y.2 b = Γ b → l g b = 0) :
    ∑ x ∈ S, kk (l x.1) * kk (l x.2 + Γ) * (perc B).P (C x.1) ≤ ∑ x ∈ T, kk (l x.1) * kk (l x.2 + Γ) := by
  classical
  rw [← sum_fiberwise_of_maps_to (s := S) fun x hx => mem_image_of_mem (fun x => x.1 + x.2) (mem_union_left T hx),
    ← sum_fiberwise_of_maps_to (s := T) fun x hx => mem_image_of_mem (fun x => x.1 + x.2) (mem_union_right S hx)]
  --> ⊢ ∑ j ∈ image (fun x => x.1 + x.2) (S ∪ T), ∑ i ∈ S with i.1 + i.2 = j, kk (l i.1) * kk (l i.2 + Γ) * (perc B).P (C i.1) ≤ ∑ j ∈ image (fun x => x.1 + x.2) (S ∪ T), ∑ i ∈ T with i.1 + i.2 = j, kk (l i.1) * kk (l i.2 + Γ)
  refine sum_le_sum fun τ _ => ?_
  --> τ : G;  x✝ : τ ∈ image (fun x => x.1 + x.2) (S ∪ T)
  --> ⊢ ∑ i ∈ S with i.1 + i.2 = τ, … ≤ ∑ i ∈ T with i.1 + i.2 = τ, kk (l i.1) * kk (l i.2 + Γ)
  have e (x : G × G) (hx : x.1 + x.2 = τ) (b) : bw (l x.1 b) * bw ((l x.2 + Γ) b) =
      (1 - X ^ 2) * ind (l x.1 b = 0 ∧ l x.2 b = Γ b) + if l τ b = Γ b then X ^ 2 else X := by
    rcases (l x.1 b).cases with h | h <;> rcases (l x.2 b).cases with h' | h' <;> rcases (Γ b).cases with h'' | h'' <;>
      simp [← hx, h, h', h'', sq]
  refine le_trans (sum_le_sum fun x hx => ?_) ((fk (a := fun b => if l τ b = Γ b then X ^ 2 else X) (fun _ => ite_nonneg (sq_nonneg X) X_nn) (sq_nonneg X) X_sq_le
    (fun x b => l x.1 b = 0 ∧ l x.2 b = Γ b) (C ·.1) (fun x hx b hb => if_pos ?_) fun y hy ω hω => ?_).trans (sum_le_sum fun x hx => ?_))
  --> x : G × G;  hx : x ∈ {i ∈ S | i.1 + i.2 = τ}
  --> ⊢ kk (l x.1) * kk (l x.2 + Γ) * (perc B).P (C x.1) ≤ (∏ b, ((1 - X ^ 2) * ind (l x.1 b = 0 ∧ l x.2 b = Γ b) + if l τ b = Γ b then X ^ 2 else X)) * ∑ ω, coins (fun x => X ^ 2) (1 - X ^ 2) ω * ind (C x.1 ω)
  · simp only [kk, ← prod_mul_distrib, e x (mem_filter.1 hx).2]; /-> ⊢ (∏ x_1, ((1 - X ^ 2) * ind (l x.1 x_1 = 0 ∧ l x.2 x_1 = Γ x_1) + if l τ x_1 = Γ x_1 then X ^ 2 else X)) * (perc B).P (C x.1) ≤ … -/ rfl
  --> x : G × G;  hx : x ∈ {i ∈ S | i.1 + i.2 = τ} ∨ x ∈ {i ∈ T | i.1 + i.2 = τ};  b : B
  --> hb : l x.1 b = 0 ∧ l x.2 b = Γ b  ⊢ l τ b = Γ b
  · simp [← show x.1 + x.2 = τ by grind, hb]
  --> y : G × G;  hy : y ∈ {i ∈ S | i.1 + i.2 = τ};  ω : B → Bool;  hω : C y.1 ω
  --> ⊢ ∃ g, ∀ x ∈ {i ∈ S | i.1 + i.2 = τ}, x + g ∈ {i ∈ T | i.1 + i.2 = τ} ∧ ∀ (b : B), ¬ω b = true → l y.1 b = 0 ∧ l y.2 b = Γ b → l x.1 b = 0 ∧ l x.2 b = Γ b → l (x + g).1 b = 0 ∧ l (x + g).2 b = Γ b
  · rw [mem_filter] at hy
    --> hy : y ∈ S ∧ y.1 + y.2 = τ
    obtain ⟨g, hg, hl⟩ := h y hy.1 ω hω
    --> g : G;  hg : ∀ x ∈ S, x.1 + x.2 = y.1 + y.2 → (x.1 + g, x.2 + g) ∈ T
    --> hl : ∀ (b : B), ¬ω b = true → l y.1 b = 0 → l y.2 b = Γ b → l g b = 0
    refine ⟨(g, g), fun x hx => ⟨?_, fun b hb h1 h2 => ?_⟩⟩
    --> x : G × G;  hx : x ∈ {i ∈ S | i.1 + i.2 = τ}  ⊢ x + (g, g) ∈ {i ∈ T | i.1 + i.2 = τ}
    · rw [mem_filter] at hx ⊢
      --> hx : x ∈ S ∧ x.1 + x.2 = τ  ⊢ x + (g, g) ∈ T ∧ (x + (g, g)).1 + (x + (g, g)).2 = τ
      refine ⟨hg x hx.1 (hx.2.trans hy.2.symm), ?_⟩
      --> ⊢ (x + (g, g)).1 + (x + (g, g)).2 = τ
      rw [Prod.fst_add, Prod.snd_add, add_add_add_comm, hx.2]; /-> ⊢ τ + ((g, g).1 + (g, g).2) = τ -/ simp
    --> x : G × G;  hx : x ∈ {i ∈ S | i.1 + i.2 = τ};  b : B;  hb : ¬ω b = true
    --> h1 : l y.1 b = 0 ∧ l y.2 b = Γ b;  h2 : l x.1 b = 0 ∧ l x.2 b = Γ b
    --> ⊢ l (x + (g, g)).1 b = 0 ∧ l (x + (g, g)).2 b = Γ b
    · simpa [hl b hb h1.1 h1.2] using h2
  --> x : G × G;  hx : x ∈ {i ∈ T | i.1 + i.2 = τ}
  --> ⊢ ∏ b, ((1 - X ^ 2) * ind (l x.1 b = 0 ∧ l x.2 b = Γ b) + if l τ b = Γ b then X ^ 2 else X) ≤ kk (l x.1) * kk (l x.2 + Γ)
  · simp only [kk, ← prod_mul_distrib, e x (mem_filter.1 hx).2, le_rfl]

lemma swap_self (l : G →+ B → Sp) (Γ : B → Sp) (S T : Finset (G × G))
    (h : ∀ y ∈ S, ∀ x ∈ S, x.1 + x.2 = y.1 + y.2 → (x.1 + y.1, x.2 + y.1) ∈ T) :
    ∑ x ∈ S, kk (l x.1) * kk (l x.2 + Γ) ≤ ∑ x ∈ T, kk (l x.1) * kk (l x.2 + Γ) := by
  classical
  simpa [Pr.P] using swap_le l Γ S T (fun _ _ => True) fun y hy _ _ => ⟨y.1, h y hy, fun _ _ h _ => h⟩

-- Left out here: 26 repetitive declarations (gks2, ZZ_le, Slab, …, cut).
end
end Ising
namespace Ising
open Finset Matrix
noncomputable section
variable {V : Type} [AddCommGroup V] [HasE V] {N h : ℕ}
variable [Fintype V] [DecidableEq V]

def Cuts (σ : Slab N V) (ω : Fin N × (V ⊕ V × Fin 2) → Bool) : Prop := ∃ A : Slab N V, (A 0 * σ 0 = σ 0 ∧ A (Fin.last N) = 0) ∧ ∀ b ∈ cut σ A, ω b

theorem ring_le_slab {t : V → Sp} (ht : t = 0 ∨ t = 1) :
    (∑ σ ∈ ring N t, kk (dd σ) * (perc _).P (Cuts σ)) * (TV V ^ N) 0 0 ≤ (TV V ^ (N + N)) 0 t := by
  rw [← sum_glued ht, ← sum_ends]
  --> ⊢ … * ∑ σ ∈ ends N 0 0, kk (dd σ) ≤ ∑ p ∈ glued N t, kk (dd p.1) * kk (dd p.2 + 0)
  refine le_trans ?_ (swap_le dd 0 (ring N t ×ˢ ends N 0 0) _ Cuts fun y hy ω ⟨A, this, closed⟩ =>
    ⟨A * (y.1 + y.2), fun x hx e => ?_, fun b hb h1 h2 => dd_mul _ _ _ ?_ ?_⟩)
  --> ⊢ … ≤ ∑ x ∈ ring N t ×ˢ ends N 0 0, kk (dd x.1) * kk (dd x.2 + 0) * (perc (Fin N × (V ⊕ V × Fin 2))).P (Cuts x.1)
  · simp [sum_mul_sum, sum_product, mul_right_comm]
  --> y : Slab N V × Slab N V;  hy : y ∈ ring N t ×ˢ ends N 0 0;  ω : Fin N × (V ⊕ V × Fin 2) → Bool
  --> x✝ : Cuts y.1 ω;  A : Slab N V;  this : A 0 * y.1 0 = y.1 0 ∧ A (Fin.last N) = 0
  --> closed : ∀ b ∈ cut y.1 A, ω b = true;  x : Slab N V × Slab N V;  hx : x ∈ ring N t ×ˢ ends N 0 0
  --> e : x.1 + x.2 = y.1 + y.2  ⊢ (x.1 + A * (y.1 + y.2), x.2 + A * (y.1 + y.2)) ∈ glued N t
  · rw [mem_product] at hx hy
    --> hy : y.1 ∈ ring N t ∧ y.2 ∈ ends N 0 0;  hx : x.1 ∈ ring N t ∧ x.2 ∈ ends N 0 0
    have e1 := congrFun e 0
    --> e1 : (x.1 + x.2) 0 = (y.1 + y.2) 0
    simp only [glued, ends, ring, mem_filter_univ, Pi.add_apply, Pi.mul_apply] at hx hy e1 ⊢
    --> e1 : x.1 0 + x.2 0 = y.1 0 + y.2 0
    --> hx : x.1 0 = x.1 (Fin.last N) + t ∧ x.2 0 = 0 ∧ x.2 (Fin.last N) = 0
    --> hy : y.1 0 = y.1 (Fin.last N) + t ∧ y.2 0 = 0 ∧ y.2 (Fin.last N) = 0
    --> ⊢ x.1 0 + A 0 * (y.1 0 + y.2 0) = 0 ∧ x.2 0 + A 0 * (y.1 0 + y.2 0) = x.1 (Fin.last N) + A (Fin.last N) * (y.1 (Fin.last N) + y.2 (Fin.last N)) + t ∧ x.2 (Fin.last N) + A (Fin.last N) * (y.1 (Fin.last N) + y.2 (Fin.last N)) = 0
    simp only [hx.2, hy.2, add_zero] at e1
    --> e1 : x.1 0 = y.1 0
    simp [hx.2, hy.2, this, ← hx.1, e1]
  --> y : Slab N V × Slab N V;  hy : y ∈ ring N t ×ˢ ends N 0 0;  ω : Fin N × (V ⊕ V × Fin 2) → Bool
  --> x✝ : Cuts y.1 ω;  A : Slab N V;  this : A 0 * y.1 0 = y.1 0 ∧ A (Fin.last N) = 0
  --> closed : ∀ b ∈ cut y.1 A, ω b = true;  b : Fin N × (V ⊕ V × Fin 2);  hb : ¬ω b = true
  --> h1 : dd y.1 b = 0;  h2 : dd y.2 b = 0 b  ⊢ dd A b = 0
  · simpa [cut, h1] using mt (closed b) hb
  --> y : Slab N V × Slab N V;  hy : y ∈ ring N t ×ˢ ends N 0 0;  ω : Fin N × (V ⊕ V × Fin 2) → Bool
  --> x✝ : Cuts y.1 ω;  A : Slab N V;  this : A 0 * y.1 0 = y.1 0 ∧ A (Fin.last N) = 0
  --> closed : ∀ b ∈ cut y.1 A, ω b = true;  b : Fin N × (V ⊕ V × Fin 2);  hb : ¬ω b = true
  --> h1 : dd y.1 b = 0;  h2 : dd y.2 b = 0 b  ⊢ dd (y.1 + y.2) b = 0
  · simp [h1, h2]

-- Left out here: 58 repetitive declarations (wR, close, kk_close, …, FreeUB).
end
end Ising
namespace Ising
open Finset Filter
noncomputable section
variable {ι : Type} [Fintype ι] [DecidableEq ι]

lemma FreeLB.mono {w : (ι → Sp) → ℝ} {f g} (h : FreeLB w f) (le : g ≤ f) : FreeLB w g :=
  fun ε hε => (h ε hε).mono fun _ => le_trans (by unfold ar; /-> ⊢ Real.exp ((g - ε) * (4 * (↑x✝ + 1) ^ 2)) ≤ Real.exp ((f - ε) * (4 * (↑x✝ + 1) ^ 2)) -/ gcongr)

lemma FreeUB.mono {w : (ι → Sp) → ℝ} {f g} (h : FreeUB w f) (le : f ≤ g) : FreeUB w g :=
  fun ε hε => (h ε hε).mono fun _ => le_trans' (by unfold ar; /-> ⊢ Real.exp ((f + ε) * (4 * (↑x✝ + 1) ^ 2)) ≤ Real.exp ((g + ε) * (4 * (↑x✝ + 1) ^ 2)) -/ gcongr)

-- Left out here: 18 repetitive declarations (Unrolls, ev_le, ev_large, …, top0).
end
end Ising
namespace Ising
open Finset Matrix Filter
noncomputable section
variable {ι S χ : Type} [Fintype ι] [DecidableEq ι] [Fintype S] [DecidableEq S] [Fintype χ] [DecidableEq χ] {n : ℕ} [NeZero n]
  {Q : Matrix (ι → Sp) S ℝ} {w : (ι → Sp) → ℝ} {G : Finset (ι → Sp)} {F : S → Matrix χ χ ℝ} {C : Matrix χ χ ℝ} {κ : ℝ} {hF : ∀ s, (F s)ᵀ = F s}

lemma Normal.variance (N : Normal Q w C hF) {δ} (h : (strip Q w C hF 1 0).Variance δ) : ∃ ρ, 0 ≤ ρ ∧ ρ ≤ δ ∧ (strip Q w C hF 1 0).Z 2 = 1 + ρ :=
  h.eq ((strip_symm Q _ hF N.symm 1 0 0 0).trans N.z01) N.z11

theorem Normal.freeLB (N : Normal Q (w · / κ) C hF) (hw : Weight w) (k0 : 0 < κ) {ρ δ : ℝ} {i} (g : (strip Q (w · / κ) C hF 0 0).Gap i ρ)
    (ρ0 : 0 ≤ ρ) (ρ1 : ρ < 1) (h : (strip Q (w · / κ) C hF 0 0).Z 2 ≤ 1 + δ * (1 - ρ)) : FreeLB w (Real.log κ - δ) := …  -- left out, as it's much like another proof

variable (Q w G F κ) in
structure Aligned : Prop where
  poly : PolyFacts
  ground : Ground w G
  card : Fintype.card ι ≤ 18
  one : 1 ≤ κ
  vec : ∃ x, x ⬝ᵥ x = 1 ∧ ∀ σ, 0.99 * kk σ ≤ (Q *ᵥ fun s => qf (F s) x) σ

lemma Aligned.pinned (A : Aligned Q w G F κ) (hQ : Q * Qᵀ = KK ι) (hF : ∀ s, (F s)ᵀ = F s) {L : ℕ} (T : Nice n (L + 2)) (hL : 4096 ≤ L) {s : ℝ}
    (hs : 1.48 * (n + 21) ≤ (L + 1) * s) : (cylS n Q (w · / κ) F).Pinned (0.73 ^ n / 40) s := …  -- left out, as it's much like another proof

lemma nice_of (P : PolyFacts) {L : ℕ} (en : Even n) (eL : Even L) (m : ℕ) (hm : m ≤ n) (hL : m ≤ L) (h1 : (2 : ℝ) ^ 28 ≤ n * (L + 2))
    (h2 : 500 / (1.55 : ℝ) ^ m * (n * (L + 2)) ≤ 0.00012) : Nice n (L + 2) :=
  ⟨en, eL.add even_two, P, by simpa using h1, m, wide_tor hm (by omega), by simpa using h2⟩

structure Rates (n W : ℕ) (ρ r δ D v E : ℝ) : Prop where
  hn : Even n ∧ 80 ≤ n ∧ n ≤ 116
  hW : Even W ∧ 400 ≤ W ∧ W ≤ 4096
  hρ : 0 ≤ ρ ∧ ρ ≤ 0.5
  hr : 0.5 ≤ r ∧ r ≤ 0.685
  hδ : 1e-45 ≤ δ ∧ δ ≤ 1e-20
  hv : 0 ≤ D ∧ 280 * δ + ρ ^ (n - 2) * D ≤ v ∧ (W + 2) ^ 2 * v ≤ r ^ n
  pinned : 2.2e10 * v ≤ 0.73 ^ n ∧ 7000 * (1.02 * r) ^ W ≤ 0.73 ^ W * δ ^ 2
  hE : 1.0001 * δ / (1 - ρ) / (1 - r) + 4 * (2.4 * δ / (1 - 1.02 * r) ^ 2) / W ≤ E

theorem Normal.freeUB (N : Normal Q (w · / κ) C hF) (A : Aligned Q w G F κ) {W ρ r δ δ0 D v E i j} (P : Rates n W ρ r δ D v E)
    (g0 : (strip Q (w · / κ) C hF 0 0).Gap i ρ) (g2 : (strip Q (w · / κ) C hF 1 1).Gap j ρ)
    (mass : (strip Q (w · / κ) C hF 0 0).Y 2 + (strip Q (w · / κ) C hF 1 1).Y 2 ≤ D) (small : δ0 ≤ δ / 7)
    (var0 : (strip Q (w · / κ) C hF 0 0).Variance δ0) (var1 : (strip Q (w · / κ) C hF 1 0).Variance (0.3 * δ))
    (var2 : (strip Q (w · / κ) C hF 1 1).Variance (δ - 0.19 * δ0)) : FreeUB w (Real.log κ + E) := by
  obtain ⟨⟨en, n0, n1⟩, ⟨eW, W0, W1⟩, ⟨p0, p1⟩, ⟨r0, r1⟩, ⟨d0, d1⟩, ⟨D0, ge, le⟩, ⟨short, long⟩, hE⟩ := P
  --> hE : 1.0001 * δ / (1 - ρ) / (1 - r) + 4 * (2.4 * δ / (1 - 1.02 * r) ^ 2) / ↑W ≤ E;  en : Even n
  --> n0 : 80 ≤ n;  n1 : n ≤ 116;  eW : Even W;  W0 : 400 ≤ W;  W1 : W ≤ 4096;  p0 : 0 ≤ ρ;  p1 : ρ ≤ 0.5
  --> r0 : 0.5 ≤ r;  r1 : r ≤ 0.685;  d0 : 1e-45 ≤ δ;  d1 : δ ≤ 1e-20;  D0 : 0 ≤ D
  --> ge : 280 * δ + ρ ^ (n - 2) * D ≤ v;  le : (↑W + 2) ^ 2 * v ≤ r ^ n;  short : 22e9 * v ≤ 0.73 ^ n
  --> long : 7000 * (1.02 * r) ^ W ≤ 0.73 ^ W * δ ^ 2
  have : NeZero W := ⟨by omega⟩
  let R (L) := strip Q (w · / κ) C hF L 0
  have sy := strip_symm Q (w · / κ) hF N.symm
  --> sy : ∀ (a b c d : ℕ), (strip Q (fun x => w x / κ) C hF a b).Z (c + d) = (strip Q (fun x => w x / κ) C hF c d).Z (a + b)
  have cy (n) [NeZero n] (L) : (cylS n Q (w · / κ) F).Z L = (R L).Y n := (spec_Z _ _ _).trans (strip_Y Q _ hF L 0).symm
  obtain ⟨ρ0, v0, h0, z02⟩ := var0.eq N.z00 N.z01
  --> ρ0 : ℝ;  v0 : 0 ≤ ρ0;  h0 : ρ0 ≤ δ0;  z02 : (strip Q (fun x => w x / κ) C hF 0 0).Z 2 = 1 + ρ0
  obtain ⟨ρ1, v1, h1, z12⟩ := N.variance var1
  --> ρ1 : ℝ;  v1 : 0 ≤ ρ1;  h1 : ρ1 ≤ 0.3 * δ;  z12 : (strip Q (fun x => w x / κ) C hF 1 0).Z 2 = 1 + ρ1
  obtain ⟨θ, h2⟩ := var2
  --> θ : ℝ
  --> h2 : (strip Q (fun x => w x / κ) C hF 1 1).Z 2 - 2 * θ * (strip Q (fun x => w x / κ) C hF 1 1).Z 1 + θ ^ 2 * (strip Q (fun x => w x / κ) C hF 1 1).Z 0 ≤ δ - 0.19 * δ0
  have z20 := (sy 1 1 0 0).trans z02; have z21 := (sy 1 1 1 0).trans z12
  --> z20 : (strip Q (fun x => w x / κ) C hF 1 1).Z (0 + 0) = 1 + ρ0
  --> z21 : (strip Q (fun x => w x / κ) C hF 1 1).Z (1 + 0) = 1 + ρ1
  rw [z20, z21] at h2
  --> h2 : (strip Q (fun x => w x / κ) C hF 1 1).Z 2 - 2 * θ * (1 + ρ1) + θ ^ 2 * (1 + ρ0) ≤ δ - 0.19 * δ0
  have q0 : 0 < 1 - ρ := by linarith
  obtain ⟨e0, a0⟩ : ∃ e, e * (1 - ρ) = ρ0 := ⟨_, div_mul_cancel₀ _ q0.ne'⟩
  obtain ⟨e2, a2⟩ : ∃ e, e * (1 - ρ) = 1.0001 * δ - 0.19 * ρ0 + (1 - ρ) * (ρ1 - ρ0) := ⟨_, div_mul_cancel₀ _ q0.ne'⟩
  obtain ⟨b0, b2, b⟩ : 0 ≤ e0 ∧ 0 ≤ e2 ∧ e0 + e2 ≤ 2.4 * δ := by
    refine ⟨?_, ?_, ?_⟩ <;> refine le_of_mul_le_mul_right ?_ q0 <;> nlinarith only [a0, a2, v0, v1, h0.trans small, h1, p0, p1]
  have t0 := g0.bounds p0 (N.top0 g0 (by linarith))
  --> t0 : ∀ (k : ℕ), (strip Q (fun x => w x / κ) C hF 0 0).Z k ≤ (strip Q (fun x => w x / κ) C hF 0 0).Z 0 * (1 + ((strip Q (fun x => w x / κ) C hF 0 0).Z 2 - 1) / (1 - ρ)) ^ k ∧ (strip Q (fun x => w x / κ) C hF 0 0).Y (k + 2) ≤ (1 + ((strip Q (fun x => w x / κ) C hF 0 0).Z 2 - 1) / (1 - ρ)) ^ (k + 2) + ρ ^ k * (strip Q (fun x => w x / κ) C hF 0 0).Y 2
  simp only [z02, add_sub_cancel_left, ← eq_div_of_mul_eq q0.ne' a0, N.z00, one_mul] at t0
  --> t0 : ∀ (k : ℕ), … ≤ (1 + e0) ^ k ∧ … ≤ (1 + e0) ^ (k + 2) + …
  have t2 := g2.bounds p0 (g2.top_le (a := 1 + e2) (by rw [z20]; linarith) (by grw [z20, z21, p1]; linarith) (by
    --> ⊢ (strip Q (fun x => w x / κ) C hF 1 1).Z 2 - ρ * (strip Q (fun x => w x / κ) C hF 1 1).Z 1 ≤ (1 + e2) * ((strip Q (fun x => w x / κ) C hF 1 1).Z 1 - ρ * (strip Q (fun x => w x / κ) C hF 1 1).Z 0)
    have : e2 * (ρ * ρ0) ≤ 2.4 * δ * (0.5 * 1e-20) := by gcongr <;> linarith
    have : (ρ1 - ρ0) ^ 2 ≤ δ * 1e-20 := by nlinarith only [v0, v1, h0.trans small, h1, d1]
    rw [z20, z21]; /-> ⊢ (strip Q (fun x => w x / κ) C hF 1 1).Z 2 - ρ * (1 + ρ1) ≤ (1 + e2) * (1 + ρ1 - ρ * (1 + ρ0)) -/ linarith [mul_nonneg b2 v1, sq_nonneg (θ - 1 - ρ1 + ρ0), mul_nonneg v0 (sq_nonneg (θ - 1))]))
  --> t2 : ∀ (k : ℕ), (strip Q (fun x => w x / κ) C hF 1 1).Z k ≤ (strip Q (fun x => w x / κ) C hF 1 1).Z 0 * (1 + e2) ^ k ∧ (strip Q (fun x => w x / κ) C hF 1 1).Y (k + 2) ≤ (1 + e2) ^ (k + 2) + ρ ^ k * (strip Q (fun x => w x / κ) C hF 1 1).Y 2
  have Y {R : Spectrum} {e : ℝ} (nn : 0 ≤ e) (le : e ≤ 2.4 * δ) (h : R.Y (n - 2 + 2) ≤ (1 + e) ^ (n - 2 + 2) + ρ ^ (n - 2) * R.Y 2) :
      R.Y n ≤ 1 + 116 * e + δ / 2 + ρ ^ (n - 2) * R.Y 2 ∧ 0 ≤ ρ ^ (n - 2) * R.Y 2 := by
    refine ⟨?_, by unfold Spectrum.Y; /-> ⊢ 0 ≤ ρ ^ (n - 2) * ∑ i, R.t i ^ 2 -/ nonneg⟩
    --> ⊢ R.Y n ≤ 1 + 116 * e + δ / 2 + ρ ^ (n - 2) * R.Y 2
    rw [Nat.sub_add_cancel (by omega)] at h
    --> h : R.Y n ≤ (1 + e) ^ n + ρ ^ (n - 2) * R.Y 2
    grw [h, pow_le_lin nn le (by linarith) (by norm_cast; omega), show (n : ℝ) ≤ 116 by norm_cast]; /-> ⊢ 1 + 116 * e + 0.1 * (2.4 * δ) + ρ ^ (n - 2) * R.Y 2 ≤ 1 + 116 * e + δ / 2 + ρ ^ (n - 2) * R.Y 2 -/ linarith
  replace Y := And.intro (Y b0 (by linarith) (t0 _).2) (And.intro (Y b2 (by linarith) (t2 _).2) (mul_le_mul_of_nonneg_left mass (pow_nonneg p0 (n - 2))))
  have r2 : 0.09 ≤ (1 - 1.02 * r) ^ 2 ∧ (1 - 1.02 * r) ^ 2 ≤ 0.25 := by constructor <;> nlinarith only [r0, r1]
  have eσ := div_mul_cancel₀ (2.4 * δ) (show (1 - 1.02 * r) ^ 2 ≠ 0 by linarith)
  --> eσ : 2.4 * δ / (1 - 1.02 * r) ^ 2 * (1 - 1.02 * r) ^ 2 = 2.4 * δ
  have eE := div_mul_cancel₀ (1.0001 * δ) (mul_ne_zero q0.ne' (show 1 - r ≠ 0 by linarith))
  --> eE : 1.0001 * δ / ((1 - ρ) * (1 - r)) * ((1 - ρ) * (1 - r)) = 1.0001 * δ
  rw [div_div] at hE
  --> hE : 1.0001 * δ / ((1 - ρ) * (1 - r)) + 4 * (2.4 * δ / (1 - 1.02 * r) ^ 2) / ↑W ≤ E
  generalize 2.4 * δ / _ = σ, 1.0001 * δ / _ = E' at eσ eE hE
  --> σ E' : ℝ;  eσ : σ * (1 - 1.02 * r) ^ 2 = 2.4 * δ;  eE : E' * ((1 - ρ) * (1 - r)) = 1.0001 * δ
  --> hE : E' + 4 * σ / ↑W ≤ E
  have q1 : 0.5 * 0.3 ≤ (1 - ρ) * (1 - r) := by gcongr <;> linarith
  have E0 : 0 ≤ E' := by nlinarith only [eE, q1, d0]
  have σ0 : 0 ≤ σ := by nlinarith only [eσ, r2.1, d0]
  have one (n : ℕ) : (0.73 ^ n / 40 : ℝ) ≤ 1 := by grw [pow_le_one₀] <;> norm_num
  have S : Strips R n W (2.4 * δ) σ e0 e2 v r (1.02 * r) := {
    symm a b := sy a 0 b 0
    z00 := N.z00, z01 := N.z01, z11 := N.z11, e_mem := ⟨b0, b2, b⟩, n_mem := ⟨en, n0, by omega⟩, W_mem := ⟨eW, mod_cast W1⟩
    z12 := z12.trans_le (by linarith)
    ε_mem := by constructor <;> linarith
    r_mem := by refine ⟨?_, ?_, ?_⟩ <;> linarith
    σ_mem := by refine ⟨?_, ?_, ?_⟩ <;> nlinarith only [eσ, r2.1, r2.2, σ0]
    Z0 k := (t0 k).1
    Z2 k := ((sy 2 0 k 0).trans (sy k 0 1 1)).trans_le ((t2 k).1.trans (mul_le_mul_of_nonneg_right (z20.trans_le (by linarith)) (by positivity)))
    Y0 := by linarith, Y2 := by linarith [(strip_Y (n := n) (C := C) Q (w · / κ) hF 2 0).trans (strip_Y (C := C) Q _ hF 1 1).symm]
    v_ge := by grw [show (n : ℝ) ≤ 116 by norm_cast] <;> linarith
    v_le := ⟨le, by
      --> ⊢ (↑(W + W) + 2) ^ 2 * v ≤ (1.02 * r) ^ n
      have : 0 ≤ v := by linarith
      grw [mul_pow, ← le, ← pow_le_pow_right₀ (a := (1.02 : ℝ)) (by norm_num) n0, ← mul_assoc]
      --> ⊢ (↑(W + W) + 2) ^ 2 * v ≤ 1.02 ^ 80 * (↑W + 2) ^ 2 * v
      gcongr ?_ * _; push_cast; /-> ⊢ (↑W + ↑W + 2) ^ 2 ≤ 1.02 ^ 80 * (↑W + 2) ^ 2 -/ nlinarith only [W.cast_nonneg (α := ℝ)]⟩
    cyl := ⟨_, _, cy n, A.pinned N.gram hF (L := 3400000) (nice_of A.poly en (by decide) 80 n0 (by norm_num) (by grw [← n0]; /-> ⊢ 2 ^ 28 ≤ ↑80 * (↑3400000 + 2) -/ norm_num)
      (by grw [n1]; norm_num)) (by norm_num) (by grw [n1]; norm_num), by linarith, one n⟩ }
  have nice := nice_of (L := 2 ^ 200) A.poly eW (by decide) (20 * 20) W0 (by norm_num) (by grw [← W0]; norm_num) (by grw [pow_mul, W1]; /-> ⊢ 500 / (1.55 ^ 20) ^ 20 * (↑4096 * (↑(2 ^ 200) + 2)) ≤ 12e-5 -/ norm_num)
  --> nice : Nice W (2 ^ 200 + 2)
  refine freeUB_of_cyl N.gram A.ground.toWeight (by linarith [A.one]) fun m => (S.wide E0 (by nlinarith only [eE, q1, E0]) ?_ (cy W)
    (A.pinned N.gram hF nice (by norm_num) (by grw [W1]; push_cast; linarith)) (by linarith only [long, show 0 ≤ 0.73 ^ W * δ ^ 2 by positivity]) (one W) m).trans ?_
  --> m : (cylS W Q (fun x => w x / κ) F).I  ⊢ e2 - ((R 1).Z 2 - 1) + r * e0 ≤ (1 - r) * E'
  · rw [z12]
    --> ⊢ e2 - (1 + ρ1 - 1) + r * e0 ≤ (1 - r) * E'
    exact le_of_mul_le_mul_left (by linear_combination a2 - eE + r * a0 + ρ0 * r1 + ρ0 * p1 + 0.005 * v0) q0
  --> m : (cylS W Q (fun x => w x / κ) F).I  ⊢ 1 + ↑W * E' + 4 * σ ≤ 1 + ↑W * E
  · grw [← hE, mul_add, mul_div_cancel₀ _ (NeZero.ne _), add_assoc]

end
end Ising
end

section -- T.Fixed
/-! The free energy, from an approximate fixed point. -/
namespace Ising
open Finset Matrix Kronecker Matrix.Norms.Frobenius
noncomputable section
set_option maxHeartbeats 200000
set_option autoImplicit false
variable {α β ι S χ : Type} [Fintype α] [DecidableEq α] [Fintype β] [DecidableEq β] [Fintype ι] [DecidableEq ι] [Fintype S] [DecidableEq S] [Fintype χ] [DecidableEq χ]
  (Q : Matrix α S ℝ) (w : α → ℝ) (B : S → Matrix χ χ ℝ) (C : Matrix χ χ ℝ)

structure Stable (narrow wide mass : ℝ) : Prop where
  narrow : Gapped (TT B B) narrow
  wide : Gapped (TT (extd Q w B) (extd Q w B)) wide
  mass : ∑ s, ‖B s‖ ^ 2 ≤ mass

def quadraticTrace : ℝ := trace (C * (2 • E0 B C + C * C * C))

/-- `field` is the weight of a column next to a column of plus spins. -/
structure Candidate (field : α → ℝ) (k ρ mass e : ℝ) (d0 : χ → ℝ) : Prop where
  symm : ∀ s, (B s)ᵀ = B s
  pos : C.PosDef
  one : 1 ≤ quadraticTrace B C
  quartic : ∑ σ, w σ * trace (mix Q B σ ^ 4) = k * quadraticTrace B C
  kappa : 1.001 ≤ k
  gap : 0 ≤ ρ ∧ ρ ≤ 0.5
  aligned : ∃ o, ∀ σ, 0.991 * field σ * C o o ≤ mix Q B σ o o
  stable : ∀ U : Matrix χ χ ℝ, Uᵀ * C * U = 1 → Stable Q w (fun s => Uᵀ * B s * U) (0.999 * ρ) (0.999 * ρ * k ^ 2) mass
  spread : ∀ σ, ∑ τ, (Q * Qᵀ) σ τ * w τ ≤ 3.2
  metric : Dominates C 0 0 d0 d0
  defect : sandwich d0 (E0 B C) ≤ e ∧ e ^ 2 ≤ 1e-20

variable {Q w B C} {field : α → ℝ} {k κ ρ mass e e1 e2 a b c : ℝ} {d0 d : χ → ℝ}

lemma SmallResiduals.reindex (h : SmallResiduals Q w B C d k e1 e2) (f : β ≃ α) : SmallResiduals (Q.submatrix f id) (w ∘ f) B C d k e1 e2 := by
  obtain ⟨h1, h2, nn⟩ := h
  --> h1 : ∑ s, sandwich d (E1 Q w B C k s) ^ 2 ≤ (k * e1) ^ 2
  --> h2 : ∑ s, ∑ t, sandwich d (E2 Q w B C k s t) ^ 2 ≤ (k * e2) ^ 2;  nn : 0 ≤ e1 ∧ 0 ≤ e2
  simp only [E1, E2, ← f.sum_comp] at h1 h2
  --> h1 : ∑ x, sandwich d (∑ i, (w (f i) * Q (f i) x) • (mix Q B (f i) * mix Q B (f i) * mix Q B (f i)) - k • (C * B x * C)) ^ 2 ≤ (k * e1) ^ 2
  --> h2 : ∑ x, ∑ x_1, sandwich d (∑ i, (w (f i) * Q (f i) x * Q (f i) x_1) • (mix Q B (f i) * mix Q B (f i)) - k • (C * B x * (C⁻¹ * C⁻¹) * (B x_1 * C))) ^ 2 ≤ (k * e2) ^ 2
  exact ⟨h1, h2, nn⟩

lemma Candidate.reindex (h : Candidate Q w B C field k ρ mass e d0) (f : β ≃ α) : Candidate (Q.submatrix f id) (w ∘ f) B C (field ∘ f) k ρ mass e d0 :=
  have same (A : S → Matrix χ χ ℝ) : extd Q w A = extd (Q.submatrix f id) (w ∘ f) A := by ext; rw [extd_apply, extd_apply, ← f.sum_comp]; /-> x✝ : S;  i✝ j✝ : χ × S  ⊢ ∑ i, w (f i) * mix Q A (f i) i✝.1 j✝.1 * (Q (f i) x✝ * (Q (f i) i✝.2 * Q (f i) j✝.2)) = ∑ σ, (w ∘ ⇑f) σ * mix (Q.submatrix (⇑f) id) A σ i✝.1 j✝.1 * (Q.submatrix (⇑f) id σ x✝ * (Q.submatrix (⇑f) id σ i✝.2 * Q.submatrix (⇑f) id σ j✝.2)) -/ rfl
  { h with
    quartic := (f.sum_comp fun σ => w σ * trace (mix Q B σ ^ 4)).trans h.quartic
    aligned := h.aligned.imp fun _ h σ => h (f σ)
    spread := fun σ => (f.sum_comp fun τ => (Q * Qᵀ) (f σ) τ * w τ).trans_le (h.spread _)
    stable := fun U hU => { h.stable U hU with wide := same _ ▸ (h.stable U hU).wide } }

lemma TT_smul (A : S → Matrix β β ℝ) : TT (c • A ·) (c • A ·) = c ^ 2 • TT A A := by
  simp only [TT, smul_sum, smul_kronecker, kronecker_smul, smul_smul, sq]

lemma extd_smul (A : S → Matrix β β ℝ) : extd Q (w · / κ) (b • A ·) = ((b / κ) • extd Q w A ·) := by
  ext
  --> x✝ : S;  i✝ j✝ : β × S
  --> ⊢ extd Q (fun x => w x / κ) (fun x => b • A x) x✝ i✝ j✝ = ((b / κ) • extd Q w A x✝) i✝ j✝
  simp only [Matrix.smul_apply, extd_apply, mix_apply, smul_eq_mul, mul_sum, sum_mul]
  --> ⊢ ∑ x, ∑ i, w x / κ * (Q x i * (b * A i i✝.1 j✝.1)) * (Q x x✝ * (Q x i✝.2 * Q x j✝.2)) = ∑ x, ∑ i, b / κ * (w x * (Q x i * A i i✝.1 j✝.1) * (Q x x✝ * (Q x i✝.2 * Q x j✝.2)))
  congr! 2; /-> x✝¹ : α;  a✝¹ : x✝¹ ∈ univ;  a✝ : x✝ ∈ univ  ⊢ w x✝¹ / κ * (Q x✝¹ x✝ * (b * A x✝ i✝.1 j✝.1)) * (Q x✝¹ x✝² * (Q x✝¹ i✝.2 * Q x✝¹ j✝.2)) = b / κ * (w x✝¹ * (Q x✝¹ x✝ * A x✝ i✝.1 j✝.1) * (Q x✝¹ x✝² * (Q x✝¹ i✝.2 * Q x✝¹ j✝.2))) -/ ring

lemma half_smul : ∀ n, half Q (w · / κ) (b • B ·) n = ((b / κ ^ n) • half Q w B n ·)
  | 0 => by rw [pow_zero, div_one]; /-> ⊢ half Q (fun x => w x / κ) (fun x => b • B x) 0 = fun x => b • half Q w B 0 x -/ rfl
  | n + 1 => by rw [half, half_smul n, extd_smul, div_div]; /-> ⊢ (fun x => (b / (κ ^ n * κ)) • extd Q w (half Q w B n) x) = fun x => (b / κ ^ (n + 1)) • half Q w B (n + 1) x -/ rfl

lemma growN_smul : ∀ n, growN (b • B ·) (a • C) n = (a * b ^ n) • growN B C n
  | 0 => by rw [pow_zero, mul_one]; /-> ⊢ growN (fun x => b • B x) (a • C) 0 = a • growN B C 0 -/ rfl
  | n + 1 => by
    --> ⊢ growN (fun x => b • B x) (a • C) (n + 1) = (a * b ^ (n + 1)) • growN B C (n + 1)
    rw [growN, growN_smul n, pow_succ', mul_left_comm]
    --> ⊢ grow (fun x => b • B x) ((a * b ^ n) • growN B C n) = (b * (a * b ^ n)) • growN B C (n + 1)
    simp only [grow, Matrix.mul_smul, Matrix.smul_mul, smul_smul]; /-> ⊢ (of fun x => ((b * (a * b ^ n)) • (growN B C n * B x.2)) x.1) = (b * (a * b ^ n)) • growN B C (n + 1) -/ rfl

lemma strip_smul (hB : ∀ s, (B s)ᵀ = B s) (hB' : ∀ s, (b • B s)ᵀ = b • B s) (m n j) :
    (strip Q (w · / κ) (a • C) hB' m n).Z j = a ^ 4 * (b ^ 2) ^ (m + n) * (b ^ 2 / κ ^ (m + n)) ^ j * (strip Q w C hB m n).Z j := by
  have unc_smul {β γ : Type} (c : ℝ) (A : Matrix β γ ℝ) : unc (c • A) = c • unc A := rfl
  simp only [strip, spec_Z]
  --> ⊢ qf (TT (half Q (fun x => w x / κ) (fun s => b • B s) m) (half Q (fun x => w x / κ) (fun s => b • B s) n) ^ j) (unc (growN (fun s => b • B s) (a • C) m * (growN (fun s => b • B s) (a • C) n)ᵀ)) = … * qf (TT (half Q w B m) (half Q w B n) ^ j) (unc (growN B C m * (growN B C n)ᵀ))
  simp only [half_smul, growN_smul, TT, smul_kronecker, kronecker_smul, ← smul_sum, transpose_smul, Matrix.mul_smul, Matrix.smul_mul, unc_smul, smul_pow, qf,
    smul_mulVec, mulVec_smul, dotProduct_smul, smul_dotProduct, smul_eq_mul]
  --> ⊢ a * b ^ n * (a * b ^ m * ((b / κ ^ n) ^ j * ((b / κ ^ m) ^ j * (a * b ^ n * (a * b ^ m * unc (growN B C m * (growN B C n)ᵀ) ⬝ᵥ (∑ x, kroneckerMap (fun x1 x2 => x1 * x2) (half Q w B m x) (half Q w B n x)) ^ j *ᵥ unc (growN B C m * (growN B C n)ᵀ)))))) = … * unc (growN B C m * (growN B C n)ᵀ) ⬝ᵥ (∑ x, kroneckerMap (fun x1 x2 => x1 * x2) (half Q w B m x) (half Q w B n x)) ^ j *ᵥ unc (growN B C m * (growN B C n)ᵀ)
  rw [show b ^ 2 / κ ^ (m + n) = b / κ ^ m * (b / κ ^ n) by ring]; /-> ⊢ … = a ^ 4 * (b ^ 2) ^ (m + n) * (b / κ ^ m * (b / κ ^ n)) ^ j * … -/ ring

lemma trace_TT_le {A : S → Matrix β β ℝ} (h : ∀ s, (A s)ᵀ = A s) : trace (TT A A ^ 2) ≤ (∑ s, ‖A s‖ ^ 2) ^ 2 := by
  have kron (A : Matrix β β ℝ) : ‖A ⊗ₖ A‖ ≤ ‖A‖ ^ 2 :=
    le_of_sq_le_sq (by rw [sq (_ ^ 2)]; simp only [frobenius_sq, Fintype.sum_prod_type, sum_mul_sum, kroneckerMap_apply, mul_pow, le_refl]) (sq_nonneg _)
  calc _ = ‖TT A A‖ ^ 2 := by rw [← fro_self, fro_eq, TT_symm h h, sq]
    _ ≤ _ := pow_le_pow_left₀ (norm_nonneg _) (norm_sum_le_of_le _ fun s _ => kron (A s)) 2

lemma mass_extd {Q : Matrix (ι → Sp) S ℝ} {w} (hQ : Q * Qᵀ = KK ι) (hw : ∀ σ, 0 < w σ ∧ w σ ≤ 1) (spread : ∀ σ, ∑ τ, (Q * Qᵀ) σ τ * w τ ≤ 3.2) (card : Fintype.card ι ≤ 18) :
    ∑ u, ‖extd Q w B u‖ ^ 2 ≤ 5.21 * ∑ s, ‖B s‖ ^ 2 := by
  have once : Bounded Q (w · ^ 2) 3.2 := .of_schur (u := fun _ => 1) (by nonneg) (by norm_num) (by simp) fun σ => by
    --> σ : ι → Sp  ⊢ ∑ b, |(Q * Qᵀ) σ b| * (w b ^ 2 * 1) ≤ 3.2 * 1
    grw [← spread σ]
    --> ⊢ ∑ b, |(Q * Qᵀ) σ b| * (w b ^ 2 * 1) ≤ (∑ τ, (Q * Qᵀ) σ τ * w τ) * 1
    simp only [hQ, KK, of_apply, abs_of_pos (kk_pos _), mul_one]
    --> ⊢ ∑ x, kk (σ + x) * w x ^ 2 ≤ ∑ x, kk (σ + x) * w x
    exact sum_le_sum fun τ _ => mul_le_mul_of_nonneg_left (sq_le (hw τ).1.le (hw τ).2) (kk_nn _)
  have rows : ∑ τ : ι → Sp, kk τ ^ 3 ≤ 1.627 := by
    have := X_nn
    --> this : 0 ≤ X
    simp only [kk, ← prod_pow]
    --> ⊢ ∑ τ, ∏ x, bw (τ x) ^ 3 ≤ 1.627
    grw [← Fintype.prod_sum fun _ s => bw s ^ 3, prod_const, card_univ, show ∑ s, bw s ^ 3 = 1 ^ 3 + X ^ 3 from Fin.sum_univ_two _, X_le, card] <;> norm_num
  have thrice := (Bounded.of_schur (U := of fun σ (p : S × S × S) => Q σ p.1 * (Q σ p.2.1 * Q σ p.2.2)) (d := fun _ => 1.627⁻¹) (u := fun _ => 1) (by norm_num) one_pos (by simp) fun σ => by
    --> σ : ι → Sp
    --> ⊢ ∑ b, |((of fun σ p => Q σ p.1 * (Q σ p.2.1 * Q σ p.2.2)) * (of fun σ p => Q σ p.1 * (Q σ p.2.1 * Q σ p.2.2))ᵀ) σ b| * (1.627⁻¹ * 1) ≤ 1 * 1
    have gram (τ) : ∑ s, Q σ s * Q τ s = kk (σ + τ) := congr($hQ σ τ)
    simp only [mul_apply, Fintype.sum_prod_type, transpose_apply, of_apply, mul_mul_mul_comm (Q σ _) _ (Q _ _) (_ * _), mul_mul_mul_comm (Q σ _) (Q σ _) (Q _ _), ← mul_sum, ← sum_mul, gram, ← pow_three, abs_pow, abs_of_pos (kk_pos _)]
    --> ⊢ (∑ i, kk (σ + i) ^ 3) * (1.627⁻¹ * 1) ≤ 1 * 1
    grw [show ∑ τ, kk (σ + τ) ^ 3 = _ from Equiv.sum_comp (.addLeft σ) (kk · ^ 3), rows]; norm_num).dual (by norm_num)
  --> thrice : ∀ (y : (ι → Sp) → ℝ), ∑ b, ((of fun σ p => Q σ p.1 * (Q σ p.2.1 * Q σ p.2.2))ᵀ *ᵥ y) b ^ 2 ≤ ∑ a, y a ^ 2 / 1.627⁻¹
  simp only [frobenius_sq, Fintype.sum_prod_type, sum_comm (γ := S) (α := χ), mul_sum (ι := χ)]
  --> ⊢ ∑ x, ∑ y, ∑ x_1, ∑ x_2, ∑ y_1, extd Q w B x_1 (x, x_2) (y, y_1) ^ 2 ≤ ∑ x, ∑ i, 5.21 * ∑ x_1, B x_1 x i ^ 2
  refine sum_le_sum fun a _ => sum_le_sum fun b _ => le_trans (le_of_eq ?_) ((thrice fun σ => w σ * (Q *ᵥ (B · a b)) σ).trans ?_)
  --> a : χ;  x✝¹ : a ∈ univ;  b : χ;  x✝ : b ∈ univ
  --> ⊢ ∑ x, ∑ x_1, ∑ y, extd Q w B x (a, x_1) (b, y) ^ 2 = ∑ b_1, ((of fun σ p => Q σ p.1 * (Q σ p.2.1 * Q σ p.2.2))ᵀ *ᵥ fun σ => w σ * (Q *ᵥ fun x => B x a b) σ) b_1 ^ 2
  · simp only [Fintype.sum_prod_type, extd_apply, mix_apply, mulVec_transpose]
    --> ⊢ ∑ x, ∑ x_1, ∑ x_2, (∑ x_3, (w x_3 * ∑ s, Q x_3 s * B s a b) * (Q x_3 x * (Q x_3 x_1 * Q x_3 x_2))) ^ 2 = ∑ x, ∑ x_1, ∑ y, ((fun σ => w σ * (Q *ᵥ fun x => B x a b) σ) ᵥ* of …) (x, x_1, y) ^ 2
    rfl
  --> a : χ;  x✝¹ : a ∈ univ;  b : χ;  x✝ : b ∈ univ
  --> ⊢ ∑ a_1, (w a_1 * (Q *ᵥ fun x => B x a b) a_1) ^ 2 / 1.627⁻¹ ≤ 5.21 * ∑ x, B x a b ^ 2
  · have first := once (B · a b)
    --> first : ∑ a_1, (Q *ᵥ fun x => B x a b) a_1 ^ 2 * (fun x => w x ^ 2) a_1 ≤ ∑ b_1, B b_1 a b ^ 2 * 3.2
    simp only [mul_pow, div_inv_eq_mul, ← sum_mul, mul_comm (w _)] at first ⊢
    --> first : ∑ x, (Q *ᵥ fun x => B x a b) x ^ 2 * w x ^ 2 ≤ (∑ i, B i a b ^ 2) * 3.2
    --> ⊢ (∑ i, (Q *ᵥ fun x => B x a b) i ^ 2 * w i ^ 2) * 1.627 ≤ 5.21 * ∑ x, B x a b ^ 2
    linarith [show 0 ≤ ∑ s, B s a b ^ 2 by nonneg]

structure Scales (z0 z1 k e a b κ : ℝ) : Prop where
  eq : a ^ 4 * z0 = 1 ∧ a ^ 4 * b ^ 2 * z1 = 1 ∧ κ = k * (1 - (1 - b ^ 2) ^ 2)
  near : a ^ 4 ≤ 1.000001 ∧ 0.999999 ≤ b ∧ b ≤ 1.000001
  mem : κ ≤ k ∧ k * (1 - 1.001 * e ^ 2) ≤ κ ∧ 0.999999 * k ≤ κ ∧ 1 ≤ κ

lemma exists_scales {R : Spectrum} (one : 1 ≤ 2 * R.Z 1 - R.Z 0) (le : R.Z 2 - 2 * R.Z 1 + R.Z 0 ≤ e ^ 2) (small : e ^ 2 ≤ 1e-20) (k1 : 1.001 ≤ k) :
    ∃ a b κ, Scales (R.Z 0) (R.Z 1) k e a b κ := by
  have near := And.intro (R.var_nn (1 - 1e-10)) (R.var_nn (1 + 1e-10))
  --> near : 0 ≤ R.Z 2 - (1 - 1e-10 + (1 - 1e-10)) * R.Z 1 + (1 - 1e-10) * (1 - 1e-10) * R.Z 0 ∧ 0 ≤ R.Z 2 - (1 + 1e-10 + (1 + 1e-10)) * R.Z 1 + (1 + 1e-10) * (1 + 1e-10) * R.Z 0
  have ⟨z0, z1⟩ : 0.9999999 ≤ R.Z 0 ∧ 0.9999999 ≤ R.Z 1 := by constructor <;> linarith
  obtain ⟨a, ha⟩ : ∃ a : ℝ, a ^ 4 = 1 / R.Z 0 := ⟨_, Real.rpow_inv_natCast_pow (by positivity) (by simp)⟩
  obtain ⟨b, b0, hb⟩ : ∃ b ≥ 0, b ^ 2 = R.Z 0 / R.Z 1 := ⟨_, Real.sqrt_nonneg _, Real.sq_sqrt (by positivity)⟩
  rw [eq_div_iff (by positivity)] at ha hb
  --> ha : a ^ 4 * R.Z 0 = 1;  hb : b ^ 2 * R.Z 1 = R.Z 0
  have b1 : 0.999999 ≤ b ∧ b ≤ 1.000001 := by
    constructor <;> exact le_of_sq_le_sq (le_of_mul_le_mul_right (a := R.Z 1) (by linarith) (by positivity)) (by positivity)
  have : (1 - b ^ 2) ^ 2 * ((2 - b ^ 2) * R.Z 1) ≤ e ^ 2 := by linear_combination le + R.var_nn (2 - b ^ 2) + (1 - (2 - b ^ 2) ^ 2) * hb
  grw [← show 0.9999 ≤ (2 - b ^ 2) * R.Z 1 by linarith] at this
  --> this : (1 - b ^ 2) ^ 2 * 0.9999 ≤ e ^ 2
  refine ⟨a, b, _, ⟨ha, by rw [mul_assoc, hb, ha], rfl⟩, ⟨by nlinarith only [ha, z0], b1⟩, ?_, ?_, ?_, ?_⟩ <;> nlinarith only [this, small, k1, sq_nonneg (1 - b ^ 2)]

lemma log_le_of {x y t : ℝ} (x0 : 0 < x) (y0 : 0 < y) (h : x ≤ (t + 1) * y) : Real.log x ≤ Real.log y + t := by
  grw [Real.log_le_iff_le_exp x0, h, Real.add_one_le_exp, Real.exp_add, Real.exp_log y0, mul_comm]

namespace Candidate
section
variable (h : Candidate Q w B C field k ρ mass e d0) (g : Gauge B C)
include h

lemma values : ∃ a b κ, Scales ((strip Q w C g.hF 0 0).Z 0) ((strip Q w C g.hF 0 0).Z 1) k e a b κ ∧ (strip Q w C g.hF 0 0).Variance (e ^ 2) ∧
    (strip Q w C g.hF 1 0).Z 1 = k * (2 * (strip Q w C g.hF 0 0).Z 1 - (strip Q w C g.hF 0 0).Z 0) := by
  obtain ⟨z00, z01, z11, z02, -⟩ := strip_values Q w g.hF g.symm rfl rfl
  --> z00 : (strip Q w C ⋯ 0 0).Z 0 = fro (C * C) (C * C)
  --> z01 : (strip Q w C ⋯ 0 0).Z 1 = fro ((grow g.F C)ᵀ * grow g.F C) (C * C)
  --> z11 : (strip Q w C ⋯ 1 0).Z 1 = fro (blocks (enlarged Q w g.F C) * grow g.F C) (grow g.F C * C)
  --> z02 : (strip Q w C ⋯ 0 0).Z 2 = fro ((grow g.F C)ᵀ * grow g.F C) ((grow g.F C)ᵀ * grow g.F C)
  have le := (g.le_P h.metric _).trans (g.R0_le h.defect.1)
  --> le : ‖g.R0‖ ^ 2 ≤ e ^ 2
  rw [Gauge.R0, fro_sub, ← z00, ← z01, ← z02] at le
  --> le : (strip Q w C ⋯ 0 0).Z 2 - 2 * (strip Q w C ⋯ 0 0).Z 1 + (strip Q w C ⋯ 0 0).Z 0 ≤ e ^ 2
  have two : quadraticTrace B C = 2 * (strip Q w C g.hF 0 0).Z 1 - (strip Q w C g.hF 0 0).Z 0 := by
    rw [z00, z01, quadraticTrace, g.E0_eq]
    --> ⊢ (C * (2 • (g.R * g.R0 * g.R) + C * C * C)).trace = 2 * fro ((grow g.F C)ᵀ * grow g.F C) (C * C) - fro (C * C) (C * C)
    simp [Gauge.R0, g.corner, fro_eq, two_mul, mul_add, mul_sub, sub_mul, Matrix.mul_assoc]
    iterate 3 rw [trace_mul_comm g.R]; simp only [Matrix.mul_assoc]
    ring
  obtain ⟨a, b, κ, scales⟩ := exists_scales (two ▸ h.one) le h.defect.2 h.kappa
  --> a b κ : ℝ;  scales : Scales ((strip Q w C ⋯ 0 0).Z 0) ((strip Q w C ⋯ 0 0).Z 1) k e a b κ
  refine ⟨a, b, κ, scales, ⟨1, by linarith⟩, ?_⟩
  --> ⊢ (strip Q w C ⋯ 1 0).Z 1 = k * (2 * (strip Q w C ⋯ 0 0).Z 1 - (strip Q w C ⋯ 0 0).Z 0)
  rw [← two, ← h.quartic, z11, enlarged_mul, show grow g.F C * C = stack (C * g.F · * C) from rfl, fro_stack]
  --> ⊢ ∑ s, fro (absorbed Q w g.F C s) (C * g.F s * C) = ∑ σ, w σ * (mix Q B σ ^ 4).trace
  simp only [absorbed, fro_eq, sum_mul, trace_sum, sum_comm (γ := S), g.edge, mix_conj]
  --> ⊢ ∑ y, ∑ x, ((w y * Q y x) • (mix Q g.F y * C * mix Q g.F y * C * mix Q g.F y) * (C * g.F x * C)ᵀ).trace = ∑ x, w x * ((g.R * mix Q g.F x * g.R) ^ 4).trace
  refine sum_congr rfl fun σ _ => ?_
  --> σ : α;  x✝ : σ ∈ univ
  --> ⊢ ∑ x, ((w σ * Q σ x) • (mix Q g.F σ * C * mix Q g.F σ * C * mix Q g.F σ) * (C * g.F x * C)ᵀ).trace = w σ * ((g.R * mix Q g.F σ * g.R) ^ 4).trace
  rw [trace_pow_comm, ← mul_assoc, ← g.corner, trace_pow_comm, pow_succ, pow_three']
  --> ⊢ … = w σ * (mix Q g.F σ * C * (mix Q g.F σ * C) * (mix Q g.F σ * C) * (mix Q g.F σ * C)).trace
  nth_rw 7 [mix]
  --> ⊢ … = w σ * (… * ((∑ s, Q σ s • g.F s) * C)).trace
  simp [mul_sum, sum_mul, g.symm, mul_assoc]

lemma gaps {z0 z1} (scales : Scales z0 z1 k e a b κ) [Nonempty S] (hF : ∀ s, (b • g.F s)ᵀ = b • g.F s) (n) (le : n ≤ 1) : ∃ i, (strip Q (w · / κ) (a • C) hF n n).Gap i ρ := by
  have := h.aligned.nonempty
  --> this : Nonempty χ
  have stable := h.stable g.U (by simp [g.corner])
  --> stable : Stable Q w (fun s => g.Uᵀ * B s * g.U) (0.999 * ρ) (0.999 * ρ * k ^ 2) mass
  simp only [g.conj] at stable
  --> stable : Stable Q w (fun s => g.F s) (0.999 * ρ) (0.999 * ρ * k ^ 2) mass
  obtain ⟨_, gap⟩ : Nonempty (Idx χ S n) ∧ Gapped (TT (half Q w g.F n) (half Q w g.F n)) (0.999 * ρ * (k ^ n) ^ 2) := by
    interval_cases n <;> simp only [pow_zero, pow_one, one_pow, mul_one]
    --> le : 0 ≤ 1  ⊢ Nonempty (Idx χ S 0) ∧ Gapped (TT (half Q w g.F 0) (half Q w g.F 0)) (0.999 * ρ)
    exacts [⟨this, stable.narrow⟩, ⟨inferInstanceAs (Nonempty (χ × S)), stable.wide⟩]
  refine Gapped.gap ?_ _ _
  --> ⊢ Gapped (TT (half Q (fun x => w x / κ) (fun s => b • g.F s) n) (half Q (fun x => w x / κ) (fun s => b • g.F s) n)) ρ
  rw [half_smul, TT_smul]
  --> ⊢ Gapped ((b / κ ^ n) ^ 2 • TT (half Q w g.F n) (half Q w g.F n)) ρ
  obtain ⟨-, ⟨-, b0, b1⟩, -, -, low, κ1⟩ := scales
  --> b0 : 0.999999 ≤ b;  b1 : b ≤ 1.000001;  low : 0.999999 * k ≤ κ;  κ1 : 1 ≤ κ
  have ⟨ρ0, k1⟩ := And.intro h.gap.1 h.kappa
  --> ρ0 : 0 ≤ ρ;  k1 : 1.001 ≤ k
  refine gap.smul (sq_nonneg _) ?_
  --> ⊢ (b / κ ^ n) ^ 2 * (0.999 * ρ * (k ^ n) ^ 2) ≤ ρ
  grw [b1, ← low]
  --> ⊢ (1.000001 / (0.999999 * k) ^ n) ^ 2 * (0.999 * ρ * (k ^ n) ^ 2) ≤ ρ
  interval_cases n <;> field_simp <;> linarith
end

variable {Q : Matrix (ι → Sp) S ℝ} {w : (ι → Sp) → ℝ} (h : Candidate Q w B C kk k ρ mass e d0)
include h

lemma vector (g : Gauge B C) (b0 : 0.999999 ≤ b) : ∃ x, x ⬝ᵥ x = 1 ∧ ∀ σ, 0.99 * kk σ ≤ (Q *ᵥ fun s => qf (b • g.F s) x) σ := by
  obtain ⟨o, aligned⟩ := h.aligned
  --> o : χ;  aligned : ∀ (σ : ι → Sp), 0.991 * kk σ * C o o ≤ mix Q B σ o o
  have pos := h.pos.diag_pos (i := o)
  --> pos : 0 < C o o
  have form (A : Matrix χ χ ℝ) : qf A (g.R *ᵥ Pi.single o (√(C o o))⁻¹) = (g.R * A * g.R) o o / C o o := by
    rw [← qf_conj]
    --> ⊢ qf (g.Rᵀ * A * g.R) (Pi.single o (√(C o o))⁻¹) = (g.R * A * g.R) o o / C o o
    simp [qf]
    --> ⊢ (√(C o o))⁻¹ * (g.R * A * g.R) o o * (√(C o o))⁻¹ = (g.R * A * g.R) o o / C o o
    field_simp
    --> ⊢ (g.R * A * g.R) o o * C o o = √(C o o) ^ 2 * (g.R * A * g.R) o o
    rw [Real.sq_sqrt pos.le, mul_comm]
  refine ⟨_, ((congrArg _ (one_mulVec _)).symm.trans (form 1)).trans (by rw [mul_one, ← g.corner, div_self pos.ne']), fun σ => ?_⟩
  --> σ : ι → Sp  ⊢ 0.99 * kk σ ≤ (Q *ᵥ fun s => qf (b • g.F s) (g.R *ᵥ Pi.single o (√(C o o))⁻¹)) σ
  have mixed (x) : (Q *ᵥ fun s => qf (b • g.F s) x) σ = b * qf (mix Q g.F σ) x := by simp only [mix, qf_sum, qf_smul, mul_sum, mul_left_comm b]; /-> ⊢ (Q *ᵥ fun s => b * qf (g.F s) x) σ = ∑ x_1, Q σ x_1 * (b * qf (g.F x_1) x) -/ rfl
  have := kk_nn σ
  --> this : 0 ≤ kk σ
  grw [mixed, form, ← mix_conj, ← g.edge, ← aligned, mul_div_cancel_right₀ _ pos.ne', ← b0]
  --> ⊢ 0.99 * kk σ ≤ 0.999999 * (0.991 * kk σ)
  linarith

variable (hQ : Q * Qᵀ = KK ι)
include hQ

lemma normal (g : Gauge B C) : ∃ a b κ z0 z1, ∃ hF : ∀ s, (b • g.F s)ᵀ = b • g.F s, Nonempty S ∧ Scales z0 z1 k e a b κ ∧ Normal Q (w · / κ) (a • C) hF ∧
    (strip Q (w · / κ) (a • C) hF 0 0).Variance (1.0001 * e ^ 2) := by
  obtain ⟨a, b, κ, scales, var, z11⟩ := h.values g
  --> a b κ : ℝ;  scales : Scales ((strip Q w C ⋯ 0 0).Z 0) ((strip Q w C ⋯ 0 0).Z 1) k e a b κ
  --> var : (strip Q w C ⋯ 0 0).Variance (e ^ 2)
  --> z11 : (strip Q w C ⋯ 1 0).Z 1 = k * (2 * (strip Q w C ⋯ 0 0).Z 1 - (strip Q w C ⋯ 0 0).Z 0)
  obtain ⟨⟨z00, z01, eκ⟩, ⟨a1, b0, b1⟩, -, -, -, κ1⟩ := id scales
  --> z00 : a ^ 4 * (strip Q w C ⋯ 0 0).Z 0 = 1;  z01 : a ^ 4 * b ^ 2 * (strip Q w C ⋯ 0 0).Z 1 = 1
  --> eκ : κ = k * (1 - (1 - b ^ 2) ^ 2);  a1 : a ^ 4 ≤ 1.000001;  b0 : 0.999999 ≤ b;  b1 : b ≤ 1.000001
  --> κ1 : 1 ≤ κ
  refine ⟨a, b, κ, _, _, by simp, by_contra fun empty => by simpa [KK, mul_apply, @univ_eq_empty S _ (not_nonempty_iff.1 empty)] using congr($hQ 0 0), scales,
    ⟨hQ, by simp [g.symm], ?_, ?_, ?_⟩, var.scale (strip_smul g.hF _ 0 0) (by positivity) (by grw [a1, b1, b1]; norm_num; linarith [sq_nonneg e])⟩ <;> rw [strip_smul g.hF]
  --> ⊢ a ^ 4 * (b ^ 2) ^ (0 + 0) * (b ^ 2 / κ ^ (0 + 0)) ^ 0 * (strip Q w C ⋯ 0 0).Z 0 = 1
  · simpa
  --> ⊢ a ^ 4 * (b ^ 2) ^ (0 + 0) * (b ^ 2 / κ ^ (0 + 0)) ^ 1 * (strip Q w C ⋯ 0 0).Z 1 = 1
  · simpa
  --> ⊢ a ^ 4 * (b ^ 2) ^ (1 + 0) * (b ^ 2 / κ ^ (1 + 0)) ^ 1 * (strip Q w C ⋯ 1 0).Z 1 = 1
  · rw [z11]; field_simp; /-> ⊢ a ^ 4 * b ^ 2 * (b ^ 2) ^ (1 + 0) * k * (2 * (strip Q w C ⋯ 0 0).Z 1 - (strip Q w C ⋯ 0 0).Z 0) = κ ^ (1 + 0) -/ linear_combination 2 * k * b ^ 2 * z01 - k * b ^ 4 * z00 - eκ

theorem freeLB (hw : Weight w) : FreeLB w (Real.log k - 3.01 * e ^ 2) := by
  obtain ⟨g⟩ := exists_gauge h.symm h.pos
  --> g : Gauge B C
  obtain ⟨a, b, κ, _, _, hF, _, scales, N, var⟩ := h.normal hQ g
  --> a b κ : ℝ;  hF : ∀ (s : S), (b • g.F s)ᵀ = b • g.F s;  left✝ : Nonempty S
  --> scales : Scales w✝¹ w✝ k e a b κ;  N : Normal Q (fun x => w x / κ) (a • C) hF
  --> var : (strip Q (fun x => w x / κ) (a • C) hF 0 0).Variance (1.0001 * e ^ 2)
  obtain ⟨i, gap⟩ := h.gaps g scales hF 0 zero_le_one
  --> i : (strip Q (fun x => w x / κ) (a • C) hF 0 0).I
  --> gap : (strip Q (fun x => w x / κ) (a • C) hF 0 0).Gap i ρ
  obtain ⟨_, -, le, eq⟩ := var.eq N.z00 N.z01
  --> scales : Scales w✝² w✝¹ k e a b κ;  le : w✝ ≤ 1.0001 * e ^ 2
  --> eq : (strip Q (fun x => w x / κ) (a • C) hF 0 0).Z 2 = 1 + w✝
  obtain ⟨high, low, rough, κ1⟩ := scales.mem
  --> high : κ ≤ k;  low : k * (1 - 1.001 * e ^ 2) ≤ κ;  rough : 0.999999 * k ≤ κ;  κ1 : 1 ≤ κ
  refine (N.freeLB (δ := 2.001 * e ^ 2) hw (by positivity) gap h.gap.1 (by linarith [h.gap]) (by nlinarith only [eq, le, h.gap.2])).mono ?_
  --> ⊢ Real.log k - 3.01 * e ^ 2 ≤ Real.log κ - 2.001 * e ^ 2
  linarith [sq_nonneg e, log_le_of (x := k) (y := κ) (t := 1.002 * e ^ 2) (by linarith) (by linarith) (by nlinarith only [low, rough, κ1])]

theorem freeUB {G n W r δ v E high} (poly : PolyFacts) (ground : Ground w G) (w1 : ∀ σ, w σ ≤ 1) (card : Fintype.card ι ≤ 18)
    (small : SmallResiduals Q w B C d high e1 e2) (m0 : Dominates C 0 e d0 d0) (m1 : Dominates C 0 (e / 2) d0 d) (near : k ≤ high ∧ high ≤ 1.000001 * k)
    (hδ : 1.0001 * (e2 ^ 2 + 2 * e1 + e) ^ 2 + 0.2 * e ^ 2 ≤ δ ∧ 7.1 * e ^ 2 ≤ δ) (rates : Rates n W ρ r δ (29 * mass ^ 2) v E) : FreeUB w (Real.log high + E) := by
  obtain ⟨g⟩ := exists_gauge h.symm h.pos
  --> g : Gauge B C
  obtain ⟨a, b, κ, _, _, hF, _, scales, N, var⟩ := h.normal hQ g
  --> a b κ : ℝ;  hF : ∀ (s : S), (b • g.F s)ᵀ = b • g.F s;  left✝ : Nonempty S
  --> scales : Scales w✝¹ w✝ k e a b κ;  N : Normal Q (fun x => w x / κ) (a • C) hF
  --> var : (strip Q (fun x => w x / κ) (a • C) hF 0 0).Variance (1.0001 * e ^ 2)
  obtain ⟨i, g0⟩ := h.gaps g scales hF 0 zero_le_one
  --> i : (strip Q (fun x => w x / κ) (a • C) hF 0 0).I
  --> g0 : (strip Q (fun x => w x / κ) (a • C) hF 0 0).Gap i ρ
  obtain ⟨j, g2⟩ := h.gaps g scales hF 1 le_rfl
  --> j : (strip Q (fun x => w x / κ) (a • C) hF 1 1).I
  --> g2 : (strip Q (fun x => w x / κ) (a • C) hF 1 1).Gap j ρ
  obtain ⟨-, ⟨a1, b0, b1⟩, le, -, low, κ1⟩ := scales
  --> a1 : a ^ 4 ≤ 1.000001;  b0 : 0.999999 ≤ b;  b1 : b ≤ 1.000001;  le : κ ≤ k;  low : 0.999999 * k ≤ κ
  --> κ1 : 1 ≤ κ
  have high0 : 0 < high := by linarith
  have ratio : high / κ ≤ 1.000003 := by rw [div_le_iff₀ (by positivity)]; /-> ⊢ high ≤ 1.000003 * κ -/ linarith
  obtain ⟨r1, r2⟩ := g.residuals (Q := Q) (w := (w · / high)) h.defect.1 high0 (by simpa only [mul_div_cancel₀ _ high0.ne']) m0 m1 rfl
  --> r1 : ‖blocks (enlarged Q (fun x => w x / high) g.F C) * grow g.F C - grow g.F C * C‖ ^ 2 ≤ e1 ^ 2
  --> r2 : ‖blocks (enlarged Q (fun x => w x / high) g.F C) * blocks (enlarged Q (fun x => w x / high) g.F C) - grow g.F C * (grow g.F C)ᵀ‖ ^ 2 ≤ (e2 ^ 2 + 2 * e1 + e) ^ 2
  obtain ⟨v1, v2⟩ := strip_variances Q (w · / high) g.hF g.symm rfl rfl
  --> v1 : (strip Q (fun x => w x / high) C ⋯ 1 0).Variance (‖blocks (enlarged Q (fun x => w x / high) g.F C) * grow g.F C - grow g.F C * C‖ ^ 2)
  --> v2 : (strip Q (fun x => w x / high) C ⋯ 1 1).Variance (‖blocks (enlarged Q (fun x => w x / high) g.F C) * blocks (enlarged Q (fun x => w x / high) g.F C) - grow g.F C * (grow g.F C)ᵀ‖ ^ 2)
  have scaled (m n j) := strip_smul (Q := Q) (w := (w · / high)) (C := C) (κ := (high / κ)⁻¹) (a := a) g.hF hF m n j
  --> scaled : ∀ (m n j : ℕ), (strip Q (fun x => w x / high / (high / κ)⁻¹) (a • C) hF m n).Z j = a ^ 4 * (b ^ 2) ^ (m + n) * (b ^ 2 / (high / κ)⁻¹ ^ (m + n)) ^ j * (strip Q (fun x => w x / high) C ⋯ m n).Z j
  simp only [inv_pow, div_inv_eq_mul, div_mul_div_cancel₀ high0.ne'] at scaled
  --> scaled : ∀ (m n j : ℕ), (strip Q (fun x => w x / κ) (a • C) hF m n).Z j = a ^ 4 * (b ^ 2) ^ (m + n) * (b ^ 2 * (high / κ) ^ (m + n)) ^ j * …
  have light := (h.stable g.U (by simp [g.corner])).mass
  --> light : ∑ s, ‖g.Uᵀ * B s * g.U‖ ^ 2 ≤ mass
  simp only [g.conj] at light
  --> light : ∑ x, ‖g.F x‖ ^ 2 ≤ mass
  have Y (n) {m} (le : ∑ s, ‖half Q w g.F n s‖ ^ 2 ≤ m) : (strip Q (w · / κ) (a • C) hF n n).Y 2 ≤ 1.001 * m ^ 2 := by
    grw [strip, spec_Y, half_smul, TT_smul, smul_pow, trace_smul, smul_eq_mul, trace_TT_le (half_symm Q w g.hF n), le, b1, ← κ1]
    --> ⊢ ((1.000001 / 1 ^ n) ^ 2) ^ 2 * m ^ 2 ≤ 1.001 * m ^ 2
    gcongr; /-> ⊢ ((1.000001 / 1 ^ n) ^ 2) ^ 2 ≤ 1.001 -/ norm_num
  have : NeZero n := ⟨by have := rates.hn; /-> this : Even n ∧ 80 ≤ n ∧ n ≤ 116  ⊢ n ≠ 0 -/ omega⟩
  have nn : 0 ≤ e2 ^ 2 * (e2 ^ 2 + 4 * e1 + 2 * e) + 4 * e1 * e ∧ 0 ≤ e ^ 2 ∧ 0 ≤ e1 ^ 2 := by and_intros <;> positivity [small.nn.1, (norm_nonneg _).trans h.defect.1]
  refine (N.freeUB ⟨poly, ground, card, κ1, h.vector g b0⟩ rates g0 g2 ?_ (by linarith) var ((v1.mono r1).scale (scaled 1 0) (by positivity) ?_)
    ((v2.mono r2).scale (scaled 1 1) (by positivity) ?_)).mono (by grw [le.trans near.1])
  --> ⊢ (strip Q (fun x => w x / κ) (a • C) hF 0 0).Y 2 + (strip Q (fun x => w x / κ) (a • C) hF 1 1).Y 2 ≤ 29 * mass ^ 2
  · grw [Y 0 light, Y 1 (mass_extd (B := g.F) hQ (fun σ => ⟨ground.pos σ, w1 σ⟩) h.spread card), light]; /-> ⊢ 1.001 * mass ^ 2 + 1.001 * (5.21 * mass) ^ 2 ≤ 29 * mass ^ 2 -/ linarith only [sq_nonneg mass]
  --> ⊢ a ^ 4 * (b ^ 2) ^ (1 + 0) * (b ^ 2 * (high / κ) ^ (1 + 0)) ^ 2 * e1 ^ 2 ≤ 0.3 * δ
  all_goals grw [a1, b1, b1, ratio]; linarith only [hδ, nn]

end Candidate

end
end Ising
end

section -- P.Gap
/-! The narrow strips have gaps. -/
namespace Check
open Finset Matrix Ising Classical
open scoped Matrix.Norms.Frobenius
noncomputable section
set_option maxHeartbeats 200000
set_option maxRecDepth 512
set_option autoImplicit false

variable {v : View} {q : Site} {lumping : Lumping} {floor : ℕ → ℝ} {m n : ℕ} {corner narrow wide mass : ℝ}

abbrev Site.root (q : Site) := q.Q.fin q.layers.size

abbrev Site.w (q : Site) (r : Fin q.layers.size) : ℝ := X ^ q.faces r

abbrev View.slices (v : View) (q : Site) (s : Fin q.layers.size) := v.B q.layers s

lemma Site.Ok.square (h : q.Ok) (r s) : (q.root * q.rootᵀ) r s = X ^ distance r s := (sum_range _).symm.trans (h.gram r.2 s.2)

lemma View.Ok.mix_eq (h : v.Ok q.layers) (hq : q.Ok) (r) : mix q.root (v.slices q) r = v.G q r := by rw [h.G_eq hq r.2, sum_range]; /-> ⊢ mix q.root (v.slices q) r = ∑ i, q.Q ↑r ↑i • v.B q.layers ↑i -/ rfl

lemma norm_conj_le {χ : Type} [Fintype χ] [DecidableEq χ] {U : Matrix χ χ ℝ} {d} (h : Ising.Bounded U d 1) (pos : ∀ a, 0 < d a) (A : Matrix χ χ ℝ) :
    ‖Uᵀ * A * U‖ ^ 2 ≤ ∑ a, ∑ b, A a b ^ 2 / d b / d a := by
  rw [frobenius_sq, sum_comm, mul_assoc]
  --> ⊢ ∑ y, ∑ x, (Uᵀ * (A * U)) x y ^ 2 ≤ ∑ a, ∑ b, A a b ^ 2 / d b / d a
  refine (sum_le_sum fun b _ => h.dual pos ((A * U) · b)).trans (sum_comm.trans_le (sum_le_sum fun a _ => ?_))
  --> a : χ;  x✝ : a ∈ univ  ⊢ ∑ x, (A * U) a x ^ 2 / d a ≤ ∑ b, A a b ^ 2 / d b / d a
  simp only [← sum_div]
  --> ⊢ (∑ i, (A * U) a i ^ 2) / d a ≤ (∑ i, A a i ^ 2 / d i) / d a
  exact div_le_div_of_nonneg_right (mulVec_transpose U _ ▸ h.dual pos (A a) :) (pos a).le

lemma sum_classes {key : ℕ → ℕ} (lt : ∀ t < n, key t < m) (f g : ℕ → ℝ) : ∑ k ∈ range m, lookup n key f k * g k = ∑ t ∈ range n, f t * g (key t) :=
  (sum_ext fun _ _ => (lookup_smul ..).trans (lookup_ext fun _ _ e => e ▸ rfl)).trans (sum_lookup lt)

namespace Gap.Ok
variable {it : Gap} (h : it.Ok q v corner floor lumping narrow wide mass) (hq : q.Ok) (hv : v.Ok q.layers)
include h

lemma pair_zero (a b : v.states) : it.templates.kind a * lumping.kinds + it.templates.kind b = 0 ↔ (a, b) = (hv.vacuum, hv.vacuum) := by
  simp [h.templates.kind_eq hv, ne_zero_of_lt (h.templates.kind_lt a)]

include hq

lemma image_le (a b : v.states) (σ : Fin q.layers.size × Fin q.layers.size) :
    letI index (σ : Fin q.layers.size × Fin q.layers.size) := ((it.templates.kind a * lumping.kinds + it.templates.kind b) * lumping.classes + it.lumped.classOf σ.1) * lumping.classes + it.lumped.classOf σ.2
    letI W (a : v.states) (r : Fin q.layers.size) : ℝ := it.lumped.weight (it.templates.kind a) r / SCALE
    ∑ τ, (q.root * q.rootᵀ) σ.1 τ.1 * (q.root * q.rootᵀ) σ.2 τ.2 * (coupling (q.root * q.rootᵀ) (W a) (W b) ⟨0, σ.1.pos⟩ τ ((a, b) = (hv.vacuum, hv.vacuum)) * (it.test (index τ) / SCALE)) ≤
      it.image.entry (index σ) / SCALE := by
  have lt (r hr) := (h.lumped.classified r hr).1
  --> lt : ∀ r < q.layers.size, it.lumped.classOf r < lumping.classes
  have kinds := divmod (h.templates.kind_lt b) (it.templates.kind a)
  --> kinds : (it.templates.kind ↑a * lumping.kinds + it.templates.kind ↑b) / lumping.kinds = it.templates.kind ↑a ∧ (it.templates.kind ↑a * lumping.kinds + it.templates.kind ↑b) % lumping.kinds = it.templates.kind ↑b
  refine le_trans ?_ (h.image.above (lt _ σ.1.2) (lt _ σ.2.2) (fun _ _ => h.lumped.above_entry hq σ.1.2 (kinds.1.trans_lt (h.templates.kind_lt a)))
    (fun _ _ => h.lumped.above_entry hq σ.2.2 (kinds.2.trans_lt (h.templates.kind_lt b))) fun _ _ _ _ => .self).real
  simp only [kinds, mul_assoc, ← mul_sum, sum_classes lt]
  simp only [sum_range, Fintype.sum_prod_type, mul_sum, coupling, hq.square]
  refine sum_le_sum fun r _ => sum_le_sum fun s _ => ?_
  --> r : Fin q.layers.size;  x✝¹ : r ∈ univ;  s : Fin q.layers.size;  x✝ : s ∈ univ  ⊢ (long)
  have := X_nn
  --> this : 0 ≤ X  ⊢ (long)
  split_ifs with top
  --> top : (a, b) = (hv.vacuum, hv.vacuum) ∧ (r, s) = (⟨0, ⋯⟩, ⟨0, ⋯⟩)
  --> ⊢ X ^ distance ↑σ.1 ↑r * (X ^ distance ↑σ.2 ↑s * (0 * (↑(it.test ((… + it.lumped.classOf ↑r) * lumping.classes + it.lumped.classOf ↑s)) / 1073741824))) ≤ X ^ distance ↑σ.1 ↑r * (↑(it.lumped.weight (it.templates.kind ↑a) ↑r) / 1073741824 * (X ^ distance ↑σ.2 ↑s * (↑(it.lumped.weight (it.templates.kind ↑b) ↑s) / 1073741824 * (↑(it.coupled … (it.lumped.classOf ↑r) (it.lumped.classOf ↑s)) / 1073741824))))
  · simp only [zero_mul, mul_zero]; /-> ⊢ 0 ≤ X ^ distance ↑σ.1 ↑r * (↑(it.lumped.weight (it.templates.kind ↑a) ↑r) / 1073741824 * (X ^ distance ↑σ.2 ↑s * (↑(it.lumped.weight (it.templates.kind ↑b) ↑s) / 1073741824 * (↑(it.coupled (it.templates.kind ↑a * lumping.kinds + it.templates.kind ↑b) (it.lumped.classOf ↑r) (it.lumped.classOf ↑s)) / 1073741824)))) -/ positivity
  --> top : ¬((a, b) = (hv.vacuum, hv.vacuum) ∧ (r, s) = (⟨0, ⋯⟩, ⟨0, ⋯⟩))  ⊢ (long)
  have first (r : Fin q.layers.size) (e : it.lumped.classOf r = 1) : r = ⟨0, σ.1.pos⟩ := by
    have := And.intro (h.lumped.classified r r.2).2 (h.lumped.classified 0 r.pos).2
    --> this : (it.lumped.classOf ↑r = 0 ∨ lumping.special (it.lumped.classOf ↑r) = ↑r) ∧ (it.lumped.classOf 0 = 0 ∨ lumping.special (it.lumped.classOf 0) = 0)
    rw [e, h.positive.2.2.2] at this
    --> this : (1 = 0 ∨ lumping.special 1 = ↑r) ∧ (1 = 0 ∨ lumping.special 1 = 0)
    exact Fin.ext (show r.1 = 0 by omega)
  grw [h.coupled, if_neg fun e : _ ∧ _ ∧ _ => top ⟨(h.pair_zero hv a b).1 e.1, Prod.ext (first r e.2.1) (first s e.2.2)⟩, ← ((h.lumped.above_coupling hq r.2 s.2).mul .self).real]
  exact le_of_eq (by ring)

include hv

theorem stable {ρ} (le : wide ≤ ρ) (below : ∀ x : v.states → ℝ, ∑ a, x a ^ 2 * floor (a / 2) ≤ qf (v.C q.layers) x) (U : Matrix v.states v.states ℝ) (hU : Uᵀ * v.C q.layers * U = 1) :
    Stable q.root q.w (fun s => Uᵀ * v.slices q s * U) narrow ρ mass := by
  have bounded : Ising.Bounded U (fun a => floor (a / 2)) 1 := fun x => (below _).trans_eq (by rw [← qf_conj, hU, ← diagonal_one, qf_diag])
  have within (s : Fin q.layers.size) := h.templates.within hv s.2
  --> within : ∀ (s : Fin q.layers.size), Within (v.B q.layers ↑s) (fun a => floor (↑a / 2) * it.templates.size q ↑s ↑a) fun a => v.B q.layers (↑s) a a + |v.B q.layers (↑s) a a|
  have pos := h.templates.floor_pos
  --> pos : ∀ (a : ↥v.states), 0 < floor (↑a / 2)
  have lt (a b) := pair_lt (h.templates.kind_lt a) (h.templates.kind_lt b) |>.trans_eq h.pairs.symm
  --> lt : ∀ (a b : ↥v.states), it.templates.kind ↑a * lumping.kinds + it.templates.kind ↑b < it.pairs
  have large : 0 < q.layers.size := by have := hq.layers.sizes; /-> this : 256 ≤ q.layers.leaves ∧ q.layers.leaves ≤ 1024 ∧ q.layers.size = 256 * q.layers.leaves -/ omega
  have top : 2 * it.top * floor (hv.vacuum / 2) ≤ v.B q.layers 0 hv.vacuum hv.vacuum + |v.B q.layers 0 hv.vacuum hv.vacuum| := by
    rw [h.top, mul_assoc, show floor 0 = floor (hv.vacuum / 2) from congrArg floor (Nat.zero_div 2).symm, div_mul_cancel₀ _ (pos hv.vacuum).ne', h.vacuum.entry_eq hv (by omega)]
    --> ⊢ 2 * (2 * (v.B q.layers 0 hv.vacuum hv.vacuum / 2)) ≤ …
    linarith [le_abs_self (v.B q.layers 0 hv.vacuum hv.vacuum)]
  obtain ⟨first, factor, weight, -⟩ := h.positive
  --> first : 0.75 ≤ it.top;  factor : 0 ≤ it.factor
  --> weight : ↑(it.lumped.weight 0 0) ≤ 1.4 * it.factor * it.top * ↑1073741824
  have := pos hv.vacuum
  --> this : 0 < floor (↑hv.vacuum / 2)
  have := X_nn
  --> this : 0 ≤ X
  constructor
  --> ⊢ Gapped (TT (fun s => Uᵀ * v.slices q s * U) fun s => Uᵀ * v.slices q s * U) narrow
  · refine narrow_gap within bounded pos h.signs.1 ⟨0, large⟩ (top.trans' (by gcongr; linarith)) fun a b => ?_
    --> a b : ↥v.states
    --> ⊢ ∑ s, it.templates.size q ↑s ↑a * it.templates.size q ↑s ↑b ≤ narrow + if (a, b) = (hv.vacuum, hv.vacuum) then 1 else 0
    have := h.narrowGap _ (lt a b)
    --> this : it.isNarrow (it.templates.kind ↑a * lumping.kinds + it.templates.kind ↑b)
    push_cast [h.isNarrow, divmod (h.templates.kind_lt b), h.pair_zero hv, ← div_le_iff₀ (by simp : (0 : ℝ) < SCALE)] at this
    --> this : ↑(dotAbove q.layers.size (shifted it.templates.entry (it.templates.kind ↑a * q.layers.size)) (shifted it.templates.entry (it.templates.kind ↑b * q.layers.size))) / 1073741824 ≤ narrow + if (a, b) = (hv.vacuum, hv.vacuum) then 1 else 0
    exact (sum_range _).ge.trans ((Above.dot (fun _ _ => .self) fun _ _ => .self).real.trans this)
  --> ⊢ Gapped (TT (extd q.root q.w fun s => Uᵀ * v.slices q s * U) (extd q.root q.w fun s => Uᵀ * v.slices q s * U)) ρ
  · refine wide_gap (W := fun a r => it.lumped.weight (it.templates.kind a) r / SCALE) (o := hv.vacuum) within bounded pos (h.signs.2.trans_le le) (fun _ => pow_nonneg X_nn _)
      (fun _ _ => Above.zero.real) (by simp [hq.square, X_nn]) (fun a r => by simpa only [sum_range, Mat.fin, of_apply] using (h.lumped.above_weight hq r.2).real) ⟨0, large⟩ ⟨0, large⟩ ?_ fun p => ?_
    --> ⊢ floor (↑hv.vacuum / 2) * (↑(it.lumped.weight (it.templates.kind ↑hv.vacuum) ↑⟨0, large⟩) / 1073741824) ≤ 0.7 * (q.w ⟨0, large⟩ * (q.root ⟨0, large⟩ ⟨0, large⟩ * (v.B q.layers (↑⟨0, large⟩) hv.vacuum hv.vacuum + |v.B q.layers (↑⟨0, large⟩) hv.vacuum hv.vacuum|)))
    · grw [Site.w, hq.faces_zero, pow_zero, show q.root ⟨0, large⟩ ⟨0, large⟩ = it.factor by simp [h.factor, Mat.fin, Site.Q, Layers.product], (h.templates.kind_eq hv _).2 rfl, weight, ← top]
      --> ⊢ floor (↑hv.vacuum / 2) * (1.4 * it.factor * it.top * ↑1073741824 / 1073741824) ≤ 0.7 * (1 * (it.factor * (2 * it.top * floor (↑hv.vacuum / 2))))
      push_cast
      --> ⊢ floor (↑hv.vacuum / 2) * (1.4 * it.factor * it.top * 1073741824 / 1073741824) ≤ …
      linarith
    --> p : ↥v.states × ↥v.states
    --> ⊢ ∃ u, (∀ (σ : Fin q.layers.size × Fin q.layers.size), 0 < u σ) ∧ ∀ (σ : Fin q.layers.size × Fin q.layers.size), ∑ τ, (q.root * q.rootᵀ) σ.1 τ.1 * (q.root * q.rootᵀ) σ.2 τ.2 * (coupling (q.root * q.rootᵀ) (fun r => ↑(it.lumped.weight (it.templates.kind ↑p.1) ↑r) / 1073741824) (fun r => ↑(it.lumped.weight (it.templates.kind ↑p.2) ↑r) / 1073741824) ⟨0, large⟩ τ (p = (hv.vacuum, hv.vacuum)) * u τ) ≤ ρ * u σ
    have test (σ : Fin _ × Fin _) := h.isWide _ ▸ h.wideGap _ (pair_lt (pair_lt (lt p.1 p.2) (h.lumped.classified _ σ.1.2).1) (h.lumped.classified _ σ.2.2).1)
    --> test : ∀ (σ : Fin q.layers.size × Fin q.layers.size), ↑(it.image.entry (((it.templates.kind ↑p.1 * lumping.kinds + it.templates.kind ↑p.2) * lumping.classes + it.lumped.classOf ↑σ.1) * lumping.classes + it.lumped.classOf ↑σ.2)) < wide * ↑(it.test (((it.templates.kind ↑p.1 * lumping.kinds + it.templates.kind ↑p.2) * lumping.classes + it.lumped.classOf ↑σ.1) * lumping.classes + it.lumped.classOf ↑σ.2))
    refine ⟨_, fun σ => ?_, fun σ => (h.image_le hq hv p.1 p.2 σ).trans (by grw [test σ, le, mul_div_assoc])⟩
    --> σ : Fin q.layers.size × Fin q.layers.size
    --> ⊢ 0 < ↑(it.test ((fun σ => ((it.templates.kind ↑p.1 * lumping.kinds + it.templates.kind ↑p.2) * lumping.classes + it.lumped.classOf ↑σ.1) * lumping.classes + it.lumped.classOf ↑σ.2) σ)) / 1073741824
    exact div_pos (pos_of_mul_pos_right ((Nat.cast_nonneg _).trans_lt (test σ)) h.signs.2.le) (by simp)
  --> ⊢ ∑ s, ‖Uᵀ * v.slices q s * U‖ ^ 2 ≤ mass
  · exact (sum_le_sum fun _ _ => norm_conj_le bounded pos _).trans (((sum_range _).ge.trans (h.templates.mass_le hv)).trans ((div_le_iff₀ (by simp)).2 h.light))

end Gap.Ok

end
end Check
end

section -- P.Spins
/-! The numbers of the columns stand for columns of spins. -/
namespace Check
open Finset Matrix Ising
noncomputable section
set_option maxHeartbeats 200000
set_option maxRecDepth 512
set_option autoImplicit false

variable {q : Site} {n r s : ℕ}

lemma card_ones_cast (f : ℕ → ℕ) : #(Ising.ones fun z : Fin n => (f z : Sp)) = ∑ z ∈ range n, f z % 2 := by
  rw [Ising.ones, card_filter, sum_range]
  --> ⊢ (∑ i, if ↑(f ↑i) = 1 then 1 else 0) = ∑ i, f ↑i % 2
  exact sum_congr rfl fun z _ => ((by decide : ∀ a : Sp, (if a = 1 then 1 else 0) = a.val) _).trans (ZMod.val_natCast ..)

def spins (q : Site) (n r : ℕ) (z : Fin (n + 1)) : Sp := bitOf r (layerBit q.layers z)

variable (height : q.layers.height = n + 1) (h : q.Ok)
include height

lemma lists_layerBit : Enumerates (range (n + 1)) (layerBit q.layers) (range (n + 1)) := …  -- left out, as it's much like another proof

namespace Site.Ok
include h

lemma size_eq : q.layers.size = 2 ^ (n + 1) := by
  rw [h.layers.size, h.layers.leaves, ← height]
  --> ⊢ 256 * power (q.layers.height - 8) = 2 ^ q.layers.height
  exact (pow_add 2 8 _).symm.trans (congrArg _ h.layers.height.symm)

lemma kk_spins (hr : r < q.layers.size) (hs : s < q.layers.size) : kk (spins q n r + spins q n s) = X ^ distance r s := by
  rw [h.size_eq height] at hr hs
  --> hr : r < 2 ^ (n + 1);  hs : s < 2 ^ (n + 1)
  rw [kk_eq, distance_eq (by have := h.layers.small; omega) hr hs, ← (lists_layerBit height).sum, ← card_ones_cast]
  --> ⊢ X ^ #(Ising.ones (spins q n r + spins q n s)) = X ^ #(Ising.ones fun z => ↑(bitOf r (layerBit q.layers ↑z) + bitOf s (layerBit q.layers ↑z)))
  push_cast
  --> ⊢ … = X ^ #(Ising.ones fun z => ↑(bitOf r (layerBit q.layers ↑z)) + ↑(bitOf s (layerBit q.layers ↑z)))
  rfl

lemma wN_spins : wN n q.twist (spins q n r) = X ^ q.faces r := by
  simp only [wN_eq, h.faces, pow_mul', isBroken, height, ← card_ones_cast]
  --> ⊢ (X ^ 2) ^ (#(Ising.ones (face (↑q.twist) (spins q n r))) / 2) = (X ^ 2) ^ (#(Ising.ones fun z => ↑(bitOf r (layerBit q.layers ((n + 1 - 1 + ↑z) % (n + 1))) + bitOf r (layerBit q.layers ↑z) + if ↑z = 0 then q.twist else 0)) / 2)
  congr 4 with z
  --> z : Fin (n + 1)  ⊢ face (↑q.twist) (spins q n r) z = …
  have : (z - 1).1 = (n + z) % (n + 1) := by rw [sub_eq_neg_add, ← eq_neg_of_add_eq_zero_left (Fin.last_add_one n)]; /-> ⊢ ↑(Fin.last n + z) = (n + ↑z) % (n + 1) -/ rfl
  simp [face, spins, this]

theorem ring : ∃ e : (Fin (n + 1) → Sp) ≃ Fin q.layers.size,
    q.root.submatrix e id * (q.root.submatrix e id)ᵀ = KK _ ∧ q.w ∘ e = wN n q.twist ∧ (fun r : Fin _ => X ^ distance r 0) ∘ e = kk := by
  have inj (r s : Fin q.layers.size) (e : spins q n r = spins q n s) : r = s := Fin.ext <| by_contra fun ne =>
    (pow_lt_one₀ X_nn (by linarith [X_le]) (h.layers.distance_pos r.2 s.2 ne).ne').ne (by rw [← h.kk_spins height r.2 s.2, e, sp_self, kk_zero])
  let e := Equiv.ofBijective _ ((Fintype.bijective_iff_injective_and_card fun r : Fin q.layers.size => spins q n r).2 ⟨inj, by simp [h.size_eq height]⟩)
  have back (σ) : spins q n (e.symm σ) = σ := e.apply_symm_apply σ
  have zero : spins q n 0 = 0 := by ext; /-> x✝ : Fin (n + 1)  ⊢ spins q n 0 x✝ = 0 x✝ -/ simp [spins, bitOf]
  refine ⟨e.symm, Matrix.ext fun σ τ => (h.square ..).trans ?_, funext fun σ => (h.wN_spins height).symm.trans (by rw [back]), funext fun σ => ?_⟩
  --> σ τ : Fin (n + 1) → Sp  ⊢ X ^ distance ↑(e.symm σ) ↑(e.symm τ) = KK (Fin (n + 1)) σ τ
  · rw [← h.kk_spins height (Fin.is_lt _) (Fin.is_lt _), back, back]; /-> ⊢ kk (σ + τ) = KK (Fin (n + 1)) σ τ -/ rfl
  --> σ : Fin (n + 1) → Sp  ⊢ ((fun r => X ^ distance (↑r) 0) ∘ ⇑e.symm) σ = kk σ
  · simp [← h.kk_spins height (Fin.is_lt _) (e.symm σ).pos, back, zero]

end Site.Ok

end
end Check
end

section -- P.Pairs
/-! A combination of the slices, as a sum over the pairs of a view. -/
namespace Check
open Finset Matrix
noncomputable section
set_option maxHeartbeats 200000
set_option maxRecDepth 512
set_option autoImplicit false

variable {v : View} {layers : Layers} {pair : ℕ → ℕ} {e k : ℕ} {f : ℕ → ℕ → ℝ}

namespace View

def combine (v : View) (layers : Layers) (y : ℕ → ℝ) (p half : ℕ) : ℝ := ∑ u ∈ members v.firstItem p, v.value u * y (mirrorSlice layers (v.key u % SLICES) half)

def graph (v : View) (pair : ℕ → ℕ) (f : ℕ → ℕ → ℝ) : Matrix v.states v.states ℝ := ∑ p ∈ range v.pairs, v.images (pair p) (f p)

lemma graph_symm (a b) : v.graph pair f a b = v.graph pair f b a := congrFun₂ (by simp [graph, transpose_sum] : (v.graph pair f)ᵀ = v.graph pair f) b a

namespace HasPairs
variable (h : v.HasPairs pair)
include h

lemma matrix_eq (y) : v.graph pair (v.combine layers y) = v.matrix layers v.value y :=
  (sum_ext fun p hp => (images_sum _).trans (sum_congr rfl fun u hu => by rw [h.key_eq p hp u hu])).trans (h.divides.sum _)

lemma entry (a b : v.states) : v.graph pair f a b =
    ∑ e ∈ members v.firstEdge (a / 2), (-1) ^ (v.edge e).sign * v.vec (flip (v.edge e).column a) b * f (v.edge e).source (((v.edge e).half + a) % 2) := by
  simpa [term, vec_mirror, mul_comm (f _ _), graph] using ((Reflects.images fun _ _ _ _ => rfl).first (c := a) (Pi.single b 1)).trans (h.row (fun p k => f p ((k + a % 2) % 2)) _ _ (state_lt a))

lemma column_lt (hk : k < v.orbits) (he : e ∈ members v.firstEdge k) : (v.edge e).column / 2 < v.orbits := state_lt ⟨_, (h.edge k hk e he).2.column⟩

-- Left out here: 12 repetitive declarations (dirichlet, dirichlet_eq, nodeAngle, …, times).
end HasPairs
end View
end
end Check
namespace Check
open Finset Real Chance Ising
noncomputable section
variable {g i j k m n p s t half : ℕ} {ε δ x y θ φ : ℝ} {L K c : ℕ → ℝ} {D : Digits} {point : Point} {d : Draw} {q : Site} {v : View} {cover : Cover} {plan : Interpolation}

lemma Digits.Ok.digit_le {twin} (h : D.Ok n c twin) (hi : i < n) (hm : m < RUNGS) : ‖(D.digit (i * RUNGS + m) - 2048 : ℝ)‖ ≤ 2048 :=
  abs_le.2 ⟨by simp, by grw [h.small _ (pair_lt hi hm)]; /-> ⊢ ↑4096 - 2048 ≤ 2048 -/ norm_num⟩

lemma Digits.Ok.rung {twin} (h : D.Ok n c twin) (hi : i < n) (hm : m < RUNGS) : ‖D.times i (4096 ^ ·) m - 4096 ^ m * c i‖ ≤ 1 := by
  have times (m) : D.times i (4096 ^ ·) m = 4096 ^ m * ∑ k ∈ range (m + 1), (D.digit (i * RUNGS + k) - 2048 : ℝ) / 4096 ^ k :=
    (sum_ext fun k hk => by simp only [pow_sub₀ (4096 : ℝ) (by simp) (Nat.le_of_lt_succ hk)]; ring).trans (mul_sum ..).symm
  induction Nat.le_of_lt_succ hm using Nat.decreasingInduction with
  | self =>
    --> hm : 12 < 13  ⊢ ‖D.times i (fun x => 4096 ^ x) 12 - 4096 ^ 12 * c i‖ ≤ 1
    have close := (h.isClose _).mp (h.close i hi)
    --> close : |∑ k ∈ range 13, (↑(D.digit (i * 13 + k)) - 2048) * dyadic (512 - 12 * k) - c i| ≤ dyadic 368
    rw [sum_ext fun k hk => by rw [dyadic_inv _ (12 * k) (by omega), pow_mul], dyadic_inv 368 144] at close
    --> close : |∑ i_1 ∈ range 13, (↑(D.digit (i * 13 + i_1)) - 2048) * (1 / (2 ^ 12) ^ i_1) - c i| ≤ 1 / 2 ^ 144
    rw [times, ← mul_sub, norm_mul]
    --> ⊢ ‖4096 ^ 12‖ * ‖∑ k ∈ range (12 + 1), (↑(D.digit (i * 13 + k)) - 2048) / 4096 ^ k - c i‖ ≤ 1
    norm_num [← div_eq_mul_inv] at close ⊢
    --> close : |∑ x ∈ range 13, (↑(D.digit (i * 13 + x)) - 2048) / 4096 ^ x - c i| ≤ 1 / 22300745198530623141535718272648361505980416
    --> ⊢ 22300745198530623141535718272648361505980416 * |∑ x ∈ range 13, (↑(D.digit (i * 13 + x)) - 2048) / 4096 ^ x - c i| ≤ 1
    linarith
  | of_succ m lt ih =>
    --> lt : m < 12;  ih : m + 1 < 13 → ‖D.times i (fun x => 4096 ^ x) (m + 1) - 4096 ^ (m + 1) * c i‖ ≤ 1
    have next := abs_le.1 (ih (by omega))
    --> next : -1 ≤ D.times i (fun x => 4096 ^ x) (m + 1) - 4096 ^ (m + 1) * c i ∧ D.times i (fun x => 4096 ^ x) (m + 1) - 4096 ^ (m + 1) * c i ≤ 1
    have := abs_le.1 (h.digit_le hi (m := m + 1) (by omega))
    --> this : -2048 ≤ ↑(D.digit (i * 13 + (m + 1))) - 2048 ∧ ↑(D.digit (i * 13 + (m + 1))) - 2048 ≤ 2048
    rw [times, sum_range_succ, mul_add, mul_div_cancel₀ _ (by positivity), pow_succ', mul_assoc, ← times] at next
    --> next : -1 ≤ 4096 * D.times i (fun x => 4096 ^ x) m + (↑(D.digit (i * 13 + (m + 1))) - 2048) - 4096 * 4096 ^ m * c i ∧ 4096 * D.times i (fun x => 4096 ^ x) m + (↑(D.digit (i * 13 + (m + 1))) - 2048) - 4096 * 4096 ^ m * c i ≤ 1
    exact abs_le.2 (by constructor <;> linarith)

lemma Digits.Ok.ladder {twin} (h : D.Ok n c twin) (hi : i < n) (hL : Ladder ε x L) : Ladder (26625 * ε) (c i * x) (D.times i L) := by
  refine ⟨norm_mul_le_of_le (α := ℝ) ?_ hL.le, fun m hm => ?_⟩
  --> ⊢ ‖c i‖ ≤ 26625
  · have := h.rung hi (m := 0) (by decide)
    --> this : ‖D.times i (fun x => 4096 ^ x) 0 - 4096 ^ 0 * c i‖ ≤ 1
    simp only [Digits.times, zero_add, sum_range_one, Nat.sub_self, pow_zero, mul_one, one_mul] at this
    --> this : ‖↑(D.digit (i * 13 + 0)) - 2048 - c i‖ ≤ 1
    linarith [norm_le_insert (D.digit (i * RUNGS + 0) - 2048 : ℝ) (c i), h.digit_le hi (m := 0) (by decide)]
  --> m : ℕ;  hm : m < 13  ⊢ |D.times i L m - 4096 ^ m * (c i * x)| ≤ 26625 * ε
  have := norm_add_le_of_le (norm_mul_le_of_le (h.rung hi hm) hL.le) <| norm_sum_le_of_le (range (m + 1)) fun k hk =>
    norm_mul_le_of_le (h.digit_le hi ((mem_range.1 hk).trans_le hm)) (hL.near (m - k) (by omega))
  --> this : ‖(D.times i (fun x => 4096 ^ x) m - 4096 ^ m * c i) * x + ∑ b ∈ range (m + 1), (↑(D.digit (i * 13 + b)) - 2048) * (L (m - b) - 4096 ^ (m - b) * x)‖ ≤ 1 * ε + ∑ b ∈ range (m + 1), 2048 * ε
  simp only [mul_sub, sum_sub_distrib, ← mul_assoc, ← sum_mul, sum_const, card_range, nsmul_eq_mul] at this
  --> this : ‖… + (∑ x ∈ range (m + 1), (↑(D.digit (i * 13 + x)) - 2048) * L (m - x) - (∑ i_1 ∈ range (m + 1), (↑(D.digit (i * 13 + i_1)) - 2048) * 4096 ^ (m - i_1)) * x)‖ ≤ 1 * ε + ↑(m + 1) * 2048 * ε
  refine (congrArg abs (by unfold Digits.times; ring)).trans_le (this.trans ?_)
  --> ⊢ 1 * ε + ↑(m + 1) * 2048 * ε ≤ 26625 * ε
  have nn := (abs_nonneg _).trans hL.le
  --> nn : 0 ≤ ε
  linear_combination 2048 * ε * (mod_cast hm : ((m + 1 : ℕ) : ℝ) ≤ RUNGS)

lemma Point.Ok.convolve {L : ℝ → ℕ → ℝ} {v} (h : point.Ok d) (hm : m < RUNGS) (hL : ∀ m < RUNGS, point.Agrees n (L · m) (v m)) :
    point.Agrees n (fun θ => D.times i (L θ) m) (convolve point.modulus D i v m) :=
  (h.dot (fun _ _ => h.offset _ 2048) fun k _ => hL (m - k) (by omega)).mono n.zero_add.le

lemma Lev.fourth {f : ℕ → ℝ} (h : Lev 4 k (∑ t ∈ range n, f t ^ 4)) (le : k ≤ 4 * m) : Lev 1 m (l4 n f) :=
  ⟨le_of_pow_le_pow_left₀ four_ne_zero cap_nn (by rw [norm_l4, cap, lv_pow]; /-> ⊢ ∑ k ∈ range n, f k ^ 4 ≤ lv (↑4 * (↑m - 32768 * ↑1)) -/ exact h.real.trans lv_le)⟩

lemma isPermutation.sum {f : ℕ → ℕ} (h : isPermutation n f) (F : ℕ → ℝ) : ∑ i ∈ range n, F (f i) = ∑ i ∈ range n, F i :=
  Enumerates.sum (.of_card (by grind [isPermutation]) (by grind [isPermutation]) le_rfl) F

namespace Interpolation
variable (q cover plan)

def lagrange (θ : ℝ) (k m : ℕ) : ℝ := 4096 ^ m + ∑ n ∈ Ico 1 plan.points, plan.digits.times (angleOf plan.points k n) (4096 ^ ·) m * (2 * cos (n * θ))

def nearRung (θ : ℝ) (p column m : ℕ) : ℝ := ∑ i ∈ range RUN, plan.digits.times (PERIOD + (column * RUN + i)) (plan.lagrange θ (p * RUN + i)) m

def farRung (θ : ℝ) (g s m : ℕ) : ℝ := ∑ p ∈ range cover.positions,
  plan.digits.times (plan.farIndex (s / NODES) (g * cover.positions + p)) (plan.nearRung θ p (plan.kind (g * cover.positions + p) * NODES + s % NODES)) m

def root (u i : ℕ) : ℝ := quarterPower (plan.nearFaces (plan.leaf u % CLASSES) i) * plan.factor u

def weighted (u i s : ℕ) : ℝ := plan.root u i * q.Q (i * q.layers.leaves + plan.leaf u) s

def ideal (g k : ℕ) : ℕ → ℝ := letI t := g * cover.positions + k / RUN; plan.weighted q (plan.slot t) (plan.node (plan.kind t) (k % RUN))

def sample (g k s : ℕ) : ℝ := plan.farRung cover (nodeAngle plan.points k) g s 12 / plan.scale

def interpolant (g s : ℕ) : Wave := (2 ^ 95 * plan.farRung cover · g s 12)

def rule : Rule := .ofNodes plan.points (nodeAngle plan.points) (2 ^ 95 * plan.scale)

lemma interpolant_div : plan.interpolant cover g s (nodeAngle plan.points k) / (2 ^ 95 * plan.scale) = plan.sample cover g k s := mul_div_mul_left _ _ (by simp)

namespace Ok
variable {q cover plan} (h : plan.Ok q cover)
include h

lemma size : 0 < plan.points ∧ plan.points ≤ 8192 := …  -- left out, as it's much like another proof

lemma scale_eq : plan.scale = plan.points * 2047 ^ 2 * 2 ^ 144 := by rw [h.scale, dyadic_shift _ 512 144]; norm_num

lemma sum_points (f : ℕ → ℝ) : ∑ k ∈ range plan.points, f k = ∑ p ∈ range cover.positions, ∑ i ∈ range RUN, f (p * RUN + i) := h.points ▸ sum_pairs ..

lemma kind_eq (t) : plan.kind t / RUNS = plan.leaf (plan.slot t) % CLASSES ∧ plan.kind t % RUNS = cover.run t % RUNS := h.kind t ▸ divmod (Nat.mod_lt _ (by decide)) _

lemma column_lt (t s) : plan.kind t * NODES + s % NODES < 8192 := by have := h.kind t; /-> this : plan.kind t = plan.leaf (plan.slot t) % 4 * 8 + cover.run t % 8 -/ omega

lemma slot_lt (hg : g < cover.groups) (hp : p < cover.positions) : plan.slot (g * cover.positions + p) < cover.slots :=
  have lt := (pair_lt hg hp).trans_eq h.runs.symm
  h.slot _ ▸ (unpair_lt ((h.permuted.2.1 _ lt _ lt).1.trans_eq h.permuted.1)).1

lemma sum_ideal (F : (ℕ → ℝ) → ℝ) :
    ∑ g ∈ range cover.groups, ∑ k ∈ range plan.points, F (plan.ideal q cover g k) = ∑ u ∈ range cover.slots, ∑ i ∈ range NODES, F (plan.weighted q u i) := by
  refine .trans ?_ ((h.permuted.2.1.sum fun r => ∑ i ∈ range RUN, F (plan.weighted q (r / RUNS) (cover.node (r % RUNS * RUN + i)))).trans ?_)
  --> ⊢ … = ∑ i ∈ range plan.runs, ∑ i_1 ∈ range 32, F (weighted q plan (cover.run i / 8) (cover.node (cover.run i % 8 * 32 + i_1)))
  · simp only [h.runs, sum_pairs, h.sum_points]
    --> ⊢ ∑ x ∈ range cover.groups, ∑ p ∈ range cover.positions, ∑ i ∈ range 32, F (ideal q cover plan x (p * 32 + i)) = ∑ i ∈ range cover.groups, ∑ j ∈ range cover.positions, ∑ i_1 ∈ range 32, F (weighted q plan (cover.run (i * cover.positions + j) / 8) (cover.node (cover.run (i * cover.positions + j) % 8 * 32 + i_1)))
    exact sum_ext fun _ _ => sum_ext fun _ _ => sum_ext fun i hi => by simp only [ideal, divmod hi, h.slot, h.node, h.kind_eq]
  --> ⊢ ∑ i ∈ range plan.runs, ∑ i_1 ∈ range 32, F (weighted q plan (i / 8) (cover.node (i % 8 * 32 + i_1))) = …
  rw [h.permuted.1, sum_pairs]
  --> ⊢ ∑ i ∈ range cover.slots, ∑ j ∈ range 8, ∑ i_1 ∈ range 32, F (weighted q plan ((i * 8 + j) / 8) (cover.node ((i * 8 + j) % 8 * 32 + i_1))) = …
  exact sum_ext fun u _ => .trans (sum_ext fun k hk => by simp only [divmod hk]) ((sum_pairs RUNS RUN _).symm.trans (h.permuted.2.2.sum _))

lemma lagrange_ladder : Ladder (2 * plan.points) (dirichlet plan.points (nodeAngle plan.points k) θ) (plan.lagrange θ k) :=
  (Ladder.unit.add (.sum fun n _ => .mul (δ := 2) ⟨abs_cos_le_one _, fun _ hm => by
    --> ⊢ |plan.digits.times (angleOf plan.points k n) (fun x => 4096 ^ x) x✝ - 4096 ^ x✝ * cos (↑n * nodeAngle plan.points k)| ≤ 1
    have lt : angleOf plan.points k n < PERIOD := Nat.mod_lt _ (by decide)
    simpa only [if_pos lt, cosine_angle h.small.1] using! h.digits.rung (lt.trans_le (by omega)) hm⟩
    (by simp [abs_cos_le_one]))).cast (by rw [Nat.card_Ico, Nat.cast_pred h.size.1]; ring) rfl

lemma root_pow (u i) : plan.root u i ^ 4 = cover.share u / 2 * (X ^ plan.nearFaces (plan.leaf u % CLASSES) i * X ^ q.farFaces (plan.leaf u)) := by
  simp only [root, h.factor, short_eq, mul_pow, quarterPower_eq]
  --> ⊢ … * (√√(↑(cover.share u) / 2) ^ 4 * X ^ q.farFaces (plan.leaf u)) = ↑(cover.share u) / 2 * (X ^ plan.nearFaces (plan.leaf u % 4) i * X ^ q.farFaces (plan.leaf u))
  rw [pow_mul _ 2 2, sq_sqrt (sqrt_nonneg _), sq_sqrt (by positivity), mul_left_comm]

variable (hq : q.Ok)
include hq

lemma leaf_lt (k) : plan.leaf k < q.layers.leaves := by rw [h.leaf, h.leaves]; /-> ⊢ cover.leaf k % q.layers.leaves < q.layers.leaves -/ exact Nat.mod_lt _ (Nat.zero_lt_of_lt hq.layers.sizes.1)

variable (hg : g < cover.groups) (hs : s < q.layers.size + 1)
include hg hs

lemma farIndex_lt (hp : p < cover.positions) : plan.farIndex (s / NODES) (g * cover.positions + p) < PERIOD + plan.firstFar + (plan.leaves + 1) * cover.slots := by
  have := pair_lt (show s / NODES < plan.leaves + 1 by have := hq.layers.sizes; rw [h.leaves]; omega) (h.slot_lt hg hp)
  --> this : s / 256 * cover.slots + plan.slot (g * cover.positions + p) < (plan.leaves + 1) * cover.slots
  rw [h.farIndex]
  --> ⊢ 32768 + (plan.firstFar + (s / 256 * cover.slots + plan.slot (g * cover.positions + p))) < …
  omega

lemma ladder : Ladder (2 * (plan.points * 26625) ^ 2) (∑ k ∈ range plan.points, dirichlet plan.points (nodeAngle plan.points k) θ * (2047 ^ 2 * plan.ideal q cover g k s)) (plan.farRung cover θ g s) := by
  have column (p) := And.intro (h.column_lt (g * cover.positions + p) s) h.firstFar
  --> column : ∀ (p : ℕ), plan.kind (g * cover.positions + p) * 256 + s % 256 < 8192 ∧ plan.firstFar = 262144
  refine (Ladder.sum fun p hp => h.digits.ladder (h.farIndex_lt hq hg hs (mem_range.1 hp)) <| .sum fun i hi =>
    h.digits.ladder (by have := mem_range.1 hi; have := column p; omega) h.lagrange_ladder).cast ?_ ((sum_ext fun p hp => (mul_sum ..).trans (sum_ext fun i hi => ?_)).trans (h.sum_points _).symm)
  --> ⊢ ↑(#(range cover.positions)) * (26625 * (↑(#(range 32)) * (26625 * (2 * ↑plan.points)))) = 2 * (↑plan.points * 26625) ^ 2
  · simp only [card_range, h.points, Nat.cast_mul]
    --> ⊢ ↑cover.positions * (26625 * (↑32 * (26625 * (2 * (↑cover.positions * ↑32))))) = 2 * (↑cover.positions * ↑32 * 26625) ^ 2
    ring
  --> p : ℕ;  hp : p < cover.positions;  i : ℕ;  hi : i < 32  ⊢ (long)
  simp only [h.farIndex, (Nat.le_add_right ..).not_gt, if_false, Nat.add_sub_cancel_left, h.entry]
  rw [if_pos (by have := column p; /-> this : plan.kind (g * cover.positions + p) * 256 + s % 256 < 8192 ∧ plan.firstFar = 262144  ⊢ (plan.kind (g * cover.positions + p) * 256 + s % 256) * 32 + i < plan.firstFar -/ omega)]
  simp only [ideal, weighted, root, Site.Q, Layers.product, h.nearEntry, h.farEntry, h.kind_eq, divmod hi, divmod (h.slot_lt hg hp), divmod (s.mod_lt (y := NODES) (by decide)), divmod (h.leaf_lt hq _)]
  ring

lemma top_le : ‖plan.farRung cover θ g s 12‖ ≤ 2 ^ 202 := by
  have ladder := h.ladder (θ := θ) hq hg hs
  --> ladder : Ladder (2 * (↑plan.points * 26625) ^ 2) (∑ k ∈ range plan.points, dirichlet plan.points (nodeAngle plan.points k) θ * (2047 ^ 2 * ideal q cover plan g k s)) (farRung cover plan θ g s)
  exact (norm_le_insert' ..).trans ((add_le_add (norm_mul_le_of_le le_rfl ladder.le) (ladder.near 12 (by decide))).trans (by grw [h.size.2]; /-> ⊢ ‖4096 ^ 12‖ * (2 * (↑8192 * 26625) ^ 2) + 2 * (↑8192 * 26625) ^ 2 ≤ 2 ^ 202 -/ norm_num))

lemma near_sample (hk : k < plan.points) : |plan.sample cover g k s - plan.ideal q cover g k s| ≤ 339 * plan.points / 2 ^ 144 := by
  have near := (h.ladder (θ := nodeAngle plan.points k) hq hg hs).near 12 (by decide)
  --> near : |farRung cover plan (nodeAngle plan.points k) g s 12 - 4096 ^ 12 * ∑ k_1 ∈ range plan.points, dirichlet plan.points (nodeAngle plan.points k_1) (nodeAngle plan.points k) * (2047 ^ 2 * ideal q cover plan g k_1 s)| ≤ 2 * (↑plan.points * 26625) ^ 2
  have pos : 0 < plan.scale := by rw [h.scale_eq]; /-> ⊢ 0 < ↑plan.points * 2047 ^ 2 * 2 ^ 144 -/ positivity [h.size.1]
  rw [sum_only hk fun j hj ne => by simp [dirichlet_nodes hj hk, ne], dirichlet_nodes hk hk, if_pos rfl] at near
  --> near : |… - 4096 ^ 12 * (↑plan.points * (2047 ^ 2 * ideal q cover plan g k s))| ≤ 2 * (↑plan.points * 26625) ^ 2
  rw [sample, div_sub' pos.ne', abs_div, abs_of_pos pos, div_le_iff₀ pos, h.scale_eq]
  --> ⊢ |farRung cover plan (nodeAngle plan.points k) g s 12 - ↑plan.points * 2047 ^ 2 * 2 ^ 144 * ideal q cover plan g k s| ≤ 339 * ↑plan.points / 2 ^ 144 * (↑plan.points * 2047 ^ 2 * 2 ^ 144)
  exact (congrArg abs (by ring)).trans_le (near.trans (by linarith [sq_nonneg (plan.points : ℝ)]))

omit hg hs in
lemma ideal_eq {i} (hi : i < RUN) : letI t := g * cover.positions + p
    plan.ideal q cover g (p * RUN + i) s = plan.farEntry (plan.slot t) (s / NODES) * plan.nearEntry (plan.kind t) (s % NODES) i := by
  simp only [ideal, weighted, root, Site.Q, Layers.product, h.nearEntry, h.farEntry, h.kind_eq, divmod hi, divmod (h.leaf_lt hq _)]
  ring

lemma lev_run (hp : p ∈ range cover.positions) : Lev 1 (plan.reach s (g * cover.positions + p)) (l4 RUN fun i => plan.ideal q cover g (p * RUN + i) s) := by
  have := hq.layers.sizes
  --> this : 256 ≤ q.layers.leaves ∧ q.layers.leaves ≤ 1024 ∧ q.layers.size = 256 * q.layers.leaves
  have near (k) : Lev 4 (plan.nearPower (k * NODES + s % NODES)) (∑ i ∈ range RUN, X ^ plan.nearFaces (k / RUNS) (plan.node k i) * q.near.exact (plan.node k i) (s % NODES) ^ 4) := by
    simp only [h.nearPower, divmod (s.mod_lt (y := NODES) (by decide))]
    --> ⊢ Lev 4 (total 4 (range 32) (composed (fun i => 4 * (q.near.number i (s % 256)).level - 221 * plan.nearFaces (k / 8) i) (plan.node k))) …
    exact .total fun i hi => ((hq.near.stores _ (h.node k i ▸ (h.permuted.2.2 _ (by grind) 0 (by decide)).1) _ (by omega)).exact.pow 4).bonds _
  rw [h.reach]
  --> ⊢ Lev 1 ((plan.nearPower (plan.kind (g * cover.positions + p) * 256 + s % 256) + 4 * (q.far.number (plan.leaf (plan.slot (g * cover.positions + p))) (s / 256)).level - 221 * q.farFaces (plan.leaf (plan.slot (g * cover.positions + p))) - 131072) / 4 + 1) …
  refine .fourth (((((near _).mul ((hq.far.stores _ (h.leaf_lt hq _) _ (by omega)).exact.pow 4)).bonds _).reduce 8).bound ?_) (Nat.lt_mul_div_succ _ four_pos).le
  --> ⊢ ‖∑ t ∈ range 32, ideal q cover plan g (p * 32 + t) s ^ 4‖ ≤ X ^ … * ((∑ i ∈ range 32, X ^ plan.nearFaces (plan.kind (g * cover.positions + p) / 8) (plan.node (plan.kind (g * cover.positions + p)) i) * q.near.exact (plan.node (plan.kind (g * cover.positions + p)) i) (s % 256) ^ 4) * q.far.exact (plan.leaf (plan.slot (g * cover.positions + p))) (s / 256) ^ 4)
  rw [sum_mul, mul_sum]
  --> ⊢ … ≤ ∑ i ∈ range 32, … * (… * …)
  refine norm_sum_le_of_le _ fun i hi => ?_
  --> i : ℕ;  hi : i ∈ range 32  ⊢ ‖ideal q cover plan g (p * 32 + i) s ^ 4‖ ≤ …
  have := X_nn
  --> this : 0 ≤ X
  rw [norm_of_nonneg (by positivity)]
  --> ⊢ ideal q cover plan g (p * 32 + i) s ^ 4 ≤ X ^ q.farFaces (plan.leaf (plan.slot (g * cover.positions + p))) * (X ^ plan.nearFaces (plan.kind (g * cover.positions + p) / 8) (plan.node (plan.kind (g * cover.positions + p)) i) * q.near.exact (plan.node (plan.kind (g * cover.positions + p)) i) (s % 256) ^ 4 * q.far.exact (plan.leaf (plan.slot (g * cover.positions + p))) (s / 256) ^ 4)
  simp only [ideal, weighted, mul_pow, h.root_pow, Site.Q, Layers.product, h.kind_eq, divmod (mem_range.1 hi), divmod (h.leaf_lt hq _)]
  grw [h.small.2.2.2 _ (h.slot_lt hg (mem_range.1 hp))]
  exact le_of_eq (by push_cast; ring)

omit hq hg hs in
lemma lev_reach : Lev 1 (plan.fourthPower g s / 4 + 1) (l4 cover.positions fun p => cap 1 (plan.reach s (g * cover.positions + p))) :=
  (Lev.total (m := 4) fun _ _ => (Lev.self (n := 1)).pow 4).fourth (by rw [← h.fourthPower]; /-> ⊢ plan.fourthPower g s ≤ 4 * (plan.fourthPower g s / 4 + 1) -/ omega)

lemma lev_ideal : Lev 1 (plan.fourthPower g s / 4 + 1) (l4 plan.points (plan.ideal q cover g · s)) := by
  refine h.lev_reach.below (le_of_pow_le_pow_left₀ four_ne_zero (norm_nonneg _) ?_)
  --> ⊢ ‖l4 plan.points fun x => ideal q cover plan g x s‖ ^ 4 ≤ ‖l4 cover.positions fun p => cap 1 (plan.reach s (g * cover.positions + p))‖ ^ 4
  rw [norm_l4, norm_l4, h.sum_points]
  --> ⊢ ∑ p ∈ range cover.positions, ∑ i ∈ range 32, ideal q cover plan g (p * 32 + i) s ^ 4 ≤ ∑ k ∈ range cover.positions, cap 1 (plan.reach s (g * cover.positions + k)) ^ 4
  exact sum_le_sum fun _ hp => by grw [← norm_l4, (h.lev_run hq hg hs hp).le]

lemma lev_error : Lev 1 18176 (l4 plan.points fun k => plan.sample cover g k s - plan.ideal q cover g k s) := by
  refine (Lev.count (fun k hk => ((Lev.dyadic 390).bound (E := ℝ) ((h.near_sample hq hg hs hk).trans ?_)).pow 4) (h.size.2.trans (by decide))).mono (l := 72448) |>.fourth (by decide)
  --> k : ℕ;  hk : k < plan.points  ⊢ 339 * ↑plan.points / 2 ^ 144 ≤ dyadic 390
  grw [h.size.2, dyadic_inv 390 122]
  --> ⊢ 339 * ↑8192 / 2 ^ 144 ≤ 1 / 2 ^ 122
  norm_num

lemma lev_sample : Lev 1 (plan.gain g s) (l4 plan.points (plan.sample cover g · s)) :=
  h.gain g s ▸ ((h.lev_ideal hq hg hs).add (b := 23040) (h.lev_error hq hg hs).mono).cast (PiLp.ext fun _ => add_sub_cancel ..)

theorem norm_le : plan.rule.norm (plan.interpolant cover g s) ≤ cap 1 (plan.gain g s) := by simpa only [← interpolant_div] using! (h.lev_sample hq hg hs).le

end Ok
end Interpolation

lemma eitherOf_bothOf {residue : ℕ → ℕ} (ok : point.Ok d) (le : residue 0 ≤ point.modulus.p) (hj : j < 2) : eitherOf (bothOf residue) j = residue j := by
  rcases two_cases hj with rfl | rfl <;> simp only [eitherOf, bothOf, ok.unpack le, if_true, one_ne_zero, if_false]

variable {point : ℕ → Point} (ok : ∀ {j}, j < 2 → (point j).Ok (part d j)) {ladders : Ladders} (hl : ladders.Ok v cover plan point)
include ok hl

lemma Ladders.Ok.holds (good : plan.Ok q cover) (hj : j < 2) (lt : k < 8192) (hm : m < RUNGS) (hg : g < cover.groups) (kind : plan.kind (g * cover.positions + p) = k / NODES) :
    (point j).Holds 8192 (plan.nearRung · p k m) (ladders.near (((p * 8192 + k) * 2 + j) * RUNGS + m)) := by
  replace ok := ok hj
  --> ok : (point j).Ok (part d j)
  have unit (m) (_ : m < RUNGS) : (point j).Agrees 0 (fun _ => 4096 ^ m) _ := (ok.power (12 * m)).cast (by norm_num [pow_mul])
  --> unit : ∀ m < 13, (point j).Agrees 0 (fun x => 4096 ^ m) ((point j).powers (12 * m))
  have lagrange (k m) (hm : m < RUNGS) : (point j).Agrees 8192 (plan.lagrange · k m) (ladders.lagrange ((k * 2 + j) * RUNGS + m)) := by
    simp only [hl.lagrange, show ((k * 2 + j) * RUNGS + m) % 26 = j * RUNGS + m by omega, divmod hm, divmod hj, shifted, hl.cosines, divmod (show angleOf _ _ _ < PERIOD from Nat.mod_lt _ (by decide))]
    --> ⊢ (point j).Agrees 8192 (fun x => plan.lagrange x k m) (((point j).powers (12 * m) + modularDot (point j).modulus (Ico 1 plan.points) (fun n => convolve (point j).modulus plan.digits (angleOf plan.points k n) (fun rung => (point j).powers (12 * rung)) m % (point j).modulus.p) (point j).basis) % (point j).modulus.p)
    exact .mod <| .add (unit m hm).mono <| ok.dot (fun n _ => (ok.convolve hm unit).mod) fun n hn =>
      have le := (mem_Ico.1 hn).2.le.trans good.size.2; (ok.term (by omega)).mono le
  have used : ladders.uses ((p * 8192 + k) / NODES) ≠ 0 := by
    simpa [hl.uses, Nat.div_div_eq_div_mul, divmod lt] using ⟨g, hg, by omega⟩
  simp only [hl.near, hl.nearSum, divmod hm, divmod hj, divmod lt, if_neg used]
  --> ⊢ (point j).Holds 8192 (fun x => plan.nearRung x p k m) ((∑ i ∈ range 32, convolve (point j).modulus plan.digits (32768 + (k * 32 + i)) (shifted ladders.lagrange (((p * 32 + i) * 2 + j) * 13)) m) % (point j).modulus.p)
  exact ⟨.mod <| .sum fun _ _ => ok.convolve hm (lagrange _), ok.mod_le⟩

lemma Interpolants.Ok.holds {it : Interpolants} (h : it.Ok cover plan point ladders g) (good : plan.Ok q cover) (hq : q.Ok) (hg : g < cover.groups) (hs : s < q.layers.size + 1) (hj : j < 2) :
    (point j).Holds 8192 (plan.farRung cover · g s 12) (it.value s j) := by
  have rung (t) : (point j).Holds 8192 (plan.nearRung · (t / RUNGS) (plan.kind (g * cover.positions + t / RUNGS) * NODES + s % NODES) (12 - t % RUNGS)) (it.rung (s % NODES * 2 + j) t) := by
    simp only [h.rung, divmod hj]
    --> ⊢ (point j).Holds 8192 … (ladders.near (((t / 13 * 8192 + (plan.kind (g * cover.positions + t / 13) * 256 + s % 256)) * 2 + j) * 13 + (12 - t % 13)))
    exact hl.holds ok good hj (good.column_lt ..) (by omega) hg (divmod (Nat.mod_lt _ (by decide)) _).1.symm
  have terms : it.words * 2 = cover.positions * RUNGS := by have := good.small.2.1; rw [h.words]; /-> this : cover.positions % 2 = 0  ⊢ cover.positions / 2 * 13 * 2 = cover.positions * 13 -/ omega
  rw [h.value]
  --> ⊢ (point j).Holds 8192 … (let products := fun x y => x % 65536 * eitherOf y 0 + x / 281474976710656 * eitherOf y 1; let k := s % 256 * 2 + j; let left := shifted it.digits (s / 256 * it.words); let right := shifted it.rungs (k * it.words); (∑ i ∈ range it.words, products (left i) (right i) + it.offset k) % (point j).modulus.p)
  refine ⟨(((Point.Agrees.sum_range (k := it.words * 2) fun t _ => ((Point.Agrees.nat (it.digit (s / NODES) t)).mul (rung t).1).add
    ((Point.Agrees.nat 2048).mul ((rung t).1.neg (rung t).le))).cast fun θ => ?_).residue (congrArg _ ?_)).mod, (ok hj).mod_le⟩
  --> θ : ℝ
  --> ⊢ ∑ t ∈ range (it.words * 2), (↑(it.digit (s / 256) t) * plan.nearRung θ (t / 13) (plan.kind (g * cover.positions + t / 13) * 256 + s % 256) (12 - t % 13) + ↑2048 * -plan.nearRung θ (t / 13) (plan.kind (g * cover.positions + t / 13) * 256 + s % 256) (12 - t % 13)) = Interpolation.farRung cover plan θ g s 12
  · rw [terms, sum_pairs]
    --> ⊢ ∑ i ∈ range cover.positions, ∑ j ∈ range 13, (↑(it.digit (s / 256) (i * 13 + j)) * plan.nearRung θ ((i * 13 + j) / 13) (plan.kind (g * cover.positions + (i * 13 + j) / 13) * 256 + s % 256) (12 - (i * 13 + j) % 13) + ↑2048 * -plan.nearRung θ ((i * 13 + j) / 13) (plan.kind (g * cover.positions + (i * 13 + j) / 13) * 256 + s % 256) (12 - (i * 13 + j) % 13)) = …
    exact sum_ext fun p _ => sum_ext fun k hk => by simp only [h.digit, divmod hk]; /-> p : ℕ;  x✝ : p < cover.positions;  k : ℕ;  hk : k < 13  ⊢ (long) -/ ring
  --> ⊢ ∑ i ∈ range it.words, (fun x y => …) (shifted it.digits (s / 256 * it.words) i) (shifted it.rungs ((s % 256 * 2 + j) * it.words) i) + it.offset (s % 256 * 2 + j) = ∑ t ∈ range (it.words * 2), (it.digit (s / 256) t * it.rung (s % 256 * 2 + j) t + 2048 * ((point j).modulus.p - it.rung (s % 256 * 2 + j) t))
  simp only [h.offset, divmod hj, sum_add_distrib (s := range (_ * 2)), add_left_inj]
  --> ⊢ ∑ x ∈ range it.words, (shifted it.digits (s / 256 * it.words) x % 65536 * eitherOf (shifted it.rungs ((s % 256 * 2 + j) * it.words) x) 0 + shifted it.digits (s / 256 * it.words) x / 281474976710656 * eitherOf (shifted it.rungs ((s % 256 * 2 + j) * it.words) x) 1) = ∑ x ∈ range (it.words * 2), it.digit (s / 256) x * it.rung (s % 256 * 2 + j) x
  refine .trans (sum_ext fun i hi => ?_) (sum_pairs ..).symm
  --> i : ℕ;  hi : i < it.words
  --> ⊢ shifted it.digits (s / 256 * it.words) i % 65536 * eitherOf (shifted it.rungs ((s % 256 * 2 + j) * it.words) i) 0 + shifted it.digits (s / 256 * it.words) i / 281474976710656 * eitherOf (shifted it.rungs ((s % 256 * 2 + j) * it.words) i) 1 = ∑ j_1 ∈ range 2, it.digit (s / 256) (i * 2 + j_1) * it.rung (s % 256 * 2 + j) (i * 2 + j_1)
  have le : it.digit (s / NODES) (i * 2) ≤ 4096 := h.digit .. ▸ good.digits.small _ (pair_lt (good.farIndex_lt hq hg hs (by omega)) (by omega))
  simp only [shifted, h.digits, h.rungs, divmod hi, sum_range_succ, sum_range_zero, zero_add]
  simp only [eitherOf_bothOf (residue := shifted _ _) (ok hj) (rung (i * 2 + 0)).le, Nat.two_pos, Nat.one_lt_two]
  exact congrArg₂ (· * _ + · * _) (by rw [add_zero]; omega) (by omega)

theorem Values.Ok.holds {it : Values} {given test} {y : ℕ → Wave} (h : it.Ok q v point ladders given test) (hv : v.Ok q.layers)
    (hy : ∀ {s j}, s < q.layers.size + 1 → j < 2 → (point j).Holds 8192 (y s) (given s j)) (lt : t / 2 < v.pairs * 2) (hj : j < 2) :
    (point j).Holds 8192 (fun θ => (-1) ^ t * v.combine q.layers (2 ^ 95 * y · θ) (t / 2 / 2) (t / 2 % 2)) (it.signed j t) := by
  have cached : (if it.needed.bits.find (t / 2) % 2 = 1 then it.cache (it.needed.bits.find (t / 2) / 2) else it.residues (t / 2)) = it.residues (t / 2) := by
    obtain ⟨find, position⟩ := h.needed.placed lt.le
    --> find : it.needed.bits.find (t / 2) = 2 * rank test (t / 2) + if t / 2 < v.pairs * 2 ∧ test (t / 2) then 1 else 0
    --> position : t / 2 < v.pairs * 2 ∧ test (t / 2) → it.needed.bits.position (rank test (t / 2)) = t / 2
    grind [h.cache]
  simp only [h.signed, cached]
  --> ⊢ (point j).Holds 8192 … (if t % 2 = 0 then eitherOf (it.residues (t / 2)) j else (point j).modulus.p - eitherOf (it.residues (t / 2)) j)
  rw [h.residues, eitherOf_bothOf (ok two_pos) (h.residue .. ▸ (ok two_pos).mod_le) hj, h.residue]
  --> ⊢ (point j).Holds 8192 … (if t % 2 = 0 then packedDot (point j).modulus (members v.firstItem (t / 2 / 2)) (fun u => ladders.term (u * 2 + j)) fun k => eitherOf (it.interpolants.image (k + t / 2 % 2)) j else (point j).modulus.p - packedDot (point j).modulus (members v.firstItem (t / 2 / 2)) (fun u => ladders.term (u * 2 + j)) fun k => eitherOf (it.interpolants.image (k + t / 2 % 2)) j)
  simp only [View.combine, ← mul_assoc (v.value _)]
  --> ⊢ (point j).Holds 8192 (fun θ => (-1) ^ t * ∑ x ∈ members v.firstItem (t / 2 / 2), v.value x * 2 ^ 95 * y (mirrorSlice q.layers (v.key x % 524288) (t / 2 % 2)) θ) …
  refine ((ok hj).packedDot fun u hu => ?_).signed t
  --> u : ℕ;  hu : u ∈ members v.firstItem (t / 2 / 2)
  --> ⊢ (point j).Agrees 0 (fun θ => v.value u * 2 ^ 95) (ladders.term (u * 2 + j) % 4294967296) ∧ (point j).Agrees 8192 (y (mirrorSlice q.layers (v.key u % 524288) (t / 2 % 2))) (eitherOf (it.interpolants.image (ladders.term (u * 2 + j) / 4294967296 + t / 2 % 2)) j)
  have slice := hv.layers.all.lt (hv.key_lt (hv.graph.choose_spec.divides.lt (unpair_lt lt).1 hu)) (mod_two (t / 2))
  --> slice : mirrorSlice q.layers (v.key u % 524288) (t / 2 % 2) < q.layers.size + 1
  simp only [hl.term, divmod hj, (ok hj).unpack ((ok hj).residueOf ..).le, h.interpolants.image, h.interpolants.own, divmod (mod_two _), eitherOf_bothOf (ok two_pos) (hy slice two_pos).le hj]
  --> ⊢ (point j).Agrees 0 (fun θ => v.value u * 2 ^ 95) (residueOf (point j).modulus.p (point j).modulus.wrap (v.item u).value.high (v.item u).value.low) ∧ (point j).Agrees 8192 … (given (mirrorSlice q.layers (v.key u % 524288) (t / 2 % 2)) j)
  exact ⟨((ok hj).residueOf ..).1.cast fun _ => by unfold View.value; ring, (hy slice hj).1⟩

end
end Check
end

section -- P.Unique
/-! A component without hints is determined by its arguments. So it is the same for every draw. -/
namespace Check
open Classical
noncomputable section
set_option maxHeartbeats 200000
set_option maxRecDepth 512
set_option autoImplicit false

def chosen {α β : Type} [Zero β] (ok : α → Prop) (f : α → β) : β := if h : ∃ x, ok x then f h.choose else 0

lemma chosen_eq {α β : Type} [Zero β] {ok : α → Prop} {f : α → β} {x : α} (unique : ∀ {y}, ok y → x = y) (h : ok x) : chosen ok f = f x :=
  (dif_pos ⟨x, h⟩).trans (congrArg f (unique (Exists.choose_spec _)).symm)

/-- Replaces the fields of `x` and `y` by their definitions in `h` and `k`. -/
local macro "substitute" x:term:max y:term:max h:term:max k:term:max : tactic =>
  `(tactic| (rcases $h:term, $k:term with ⟨⟨⟩, ⟨⟩⟩; rcases $x:term, $y:term with ⟨⟨⟩, ⟨⟩⟩; dsimp +instances only at *; simp only [← funext_iff] at *; subst_vars))

variable {m n : ℕ} {f : ℕ → ℕ} {span : ℕ → Span} {g : Graph} {kept : Select}

lemma Ragged.Ok.unique {x : Ragged} (h : x.Ok n f) {y : Ragged} (k : y.Ok n f) : x = y := by
  have start (r) : x.start r = y.start r := by induction r <;> rw [h.start, k.start] <;> simp [*]
  substitute x y h k
  --> start✝¹ start✝ : start✝² = fun x => if x = 0 then 0 else start✝² (x - 1) + if x ≤ n then f (x - 1) else 0
  --> small✝¹ small✝ : n < 1073741824 ∧ start✝² n < 1073741824  ⊢ (long)
  rfl

lemma Bits.Ok.unique {x : Bits} (h : x.Ok m n f) {y : Bits} (k : y.Ok m n f) : x = y := by
  have kept := And.intro h.kept k.kept
  --> kept : (x.kept.Ok m fun c => allOnes (x.mask c)) ∧ y.kept.Ok m fun c => allOnes (y.mask c)
  substitute x y h k
  --> kept✝³ kept✝² : Ragged
  --> kept✝¹ : kept✝³.Ok m fun c => allOnes ((fun x => if n = 64 then word✝ x else word✝ x % 2 ^ n) c)
  --> kept✝ : kept✝².Ok m fun c => allOnes ((fun x => if n = 64 then word✝ x else word✝ x % 2 ^ n) c)
  --> kept : (kept✝³.Ok m fun c => allOnes ((fun x => if n = 64 then word✝ x else word✝ x % 2 ^ n) c)) ∧ kept✝².Ok m fun c => allOnes ((fun x => if n = 64 then word✝ x else word✝ x % 2 ^ n) c)
  --> ⊢ (long)
  rw [kept.1.unique kept.2]

lemma Where.Ok.unique {x : Where} {test} (h : x.Ok n test) {y : Where} (k : y.Ok n test) : x = y := congrArg Where.mk (h.bits.unique k.bits)

lemma Select.Ok.unique {x : Select} {word} (h : x.Ok m span n word) {y : Select} (k : y.Ok m span n word) : x = y := by
  have chunks := h.chunks.unique k.chunks
  --> chunks : x.chunks = y.chunks
  have bits := And.intro h.bits k.bits
  --> bits : (x.bits.Ok x.chunks.count n fun c => x.chunkWord (choiceOf (x.origin c))) ∧ y.bits.Ok y.chunks.count n fun c => y.chunkWord (choiceOf (y.origin c))
  substitute x y h k
  --> bits✝³ : Bits;  chunks✝² : Ragged;  bits✝² : Bits
  --> chunks✝¹ chunks✝ : chunks✝².Ok m fun r => (lengthOf (span r) + (n - 1)) / n
  --> bits✝¹ : bits✝³.Ok chunks✝².count n fun c => (fun x => word x.row x.candidate (min (x.candidate + n) (span x.row).last)) (choiceOf ((fun x => ((span (chunks✝².owner x)).first + n * (x - chunks✝².start (chunks✝².owner x))) * 1073741824 + chunks✝².owner x) c))
  --> bits✝ : bits✝².Ok chunks✝².count n fun c => (fun x => word x.row x.candidate (min (x.candidate + n) (span x.row).last)) (choiceOf ((fun x => ((span (chunks✝².owner x)).first + n * (x - chunks✝².start (chunks✝².owner x))) * 1073741824 + chunks✝².owner x) c))
  --> ⊢ (long)
  rw [bits.1.unique bits.2]

lemma Prune.Ok.unique {x : Prune} {mass} (h : x.Ok m span mass n) {y : Prune} (k : y.Ok m span mass n) : x = y :=
  congrArg₂ Prune.mk (h.kept.unique k.kept) (by rw [h.lost, k.lost, h.kept.unique k.kept])

lemma Subgraph.Ok.unique {x : Subgraph} (h : x.Ok g kept f) {y : Subgraph} (k : y.Ok g kept f) : x = y := by
  have live := h.live.unique k.live
  --> live : x.live = y.live
  substitute x y h k
  --> live✝² : Where;  live✝¹ live✝ : live✝².Ok g.vertices (isInhabited kept.start)  ⊢ (long)
  rfl

lemma Thin.Ok.unique {x : Thin} (h : x.Ok g m n) {y : Thin} (k : y.Ok g m n) : x = y := by
  have arcs := And.intro h.arcs k.arcs
  --> arcs : x.arcs.Ok g.vertices (rowBeyond g m) (fun a => onArc g a (x.effect a)) (n + 65536) ∧ y.arcs.Ok g.vertices (rowBeyond g m) (fun a => onArc g a (y.effect a)) (n + 65536)
  have subgraph := And.intro h.subgraph k.subgraph
  --> subgraph : x.subgraph.Ok g x.arcs.kept x.first ∧ y.subgraph.Ok g y.arcs.kept y.first
  substitute x y h k
  --> arcs✝³ : Prune;  subgraph✝³ : Subgraph;  arcs✝² : Prune;  subgraph✝² : Subgraph
  --> subgraph✝¹ : subgraph✝³.Ok g arcs✝³.kept (rowLevel g m 32768 fun b => if b < m then 0 else 32768)
  --> subgraph✝ : subgraph✝².Ok g arcs✝².kept (rowLevel g m 32768 fun b => if b < m then 0 else 32768)
  --> subgraph : subgraph✝³.Ok g arcs✝³.kept (rowLevel g m 32768 fun b => if b < m then 0 else 32768) ∧ subgraph✝².Ok g arcs✝².kept (rowLevel g m 32768 fun b => if b < m then 0 else 32768)
  --> ⊢ (long)
  cases arcs.1.unique arcs.2
  --> subgraph✝¹ : subgraph✝³.Ok g arcs✝².kept (rowLevel g m 32768 fun b => if b < m then 0 else 32768)
  --> subgraph : subgraph✝³.Ok g arcs✝².kept … ∧ …  ⊢ (long)
  rw [subgraph.1.unique subgraph.2]

lemma Sublists.Ok.unique {x : Sublists} (h : x.Ok n kept) {y : Sublists} (k : y.Ok n kept) : x = y := by
  substitute x y h k
  --> ⊢ { start := kept.start, candidate := fun x => (choiceOf (kept.packed x)).candidate } = { start := kept.start, candidate := fun x => (choiceOf (kept.packed x)).candidate }
  rfl

lemma Wedges.Ok.unique {x : Wedges} {anchors} (h : x.Ok g anchors n) {y : Wedges} (k : y.Ok g anchors n) : x = y := by
  have anchored := h.anchored.unique k.anchored
  --> anchored : x.anchored = y.anchored
  have inner := h.inner.unique (anchored ▸ k.inner)
  --> inner : x.inner = y.inner
  have large := And.intro h.large k.large
  --> large : x.large.Ok g.vertices (rowBeyond g anchors.first) (fun c => onArc g c (x.effect c)) (n + 65536) ∧ y.large.Ok g.vertices (rowBeyond g anchors.first) (fun c => onArc g c (y.effect c)) (n + 65536)
  have outer := And.intro h.outer k.outer
  --> outer : x.outer.Ok g.vertices x.large.kept ∧ y.outer.Ok g.vertices y.large.kept
  substitute x y h k
  --> large✝³ : Prune;  outer✝³ : Sublists;  outer✝² : outer✝³.Ok g.vertices large✝³.kept
  --> anchored✝² : Select;  inner✝² : Sublists;  large✝² : Prune;  outer✝¹ : Sublists
  --> anchored✝¹ : anchored✝².Ok g.vertices (rowBeyond g anchors.first) 64 fun b => maskOf fun e => anchors.first ≤ (g.arc b e).column ∧ (g.arc b e).column < anchors.last
  --> inner✝¹ : inner✝².Ok g.vertices anchored✝²;  outer✝ : outer✝¹.Ok g.vertices large✝².kept
  --> outer : outer✝³.Ok g.vertices large✝³.kept ∧ outer✝¹.Ok g.vertices large✝².kept
  --> anchored✝ : anchored✝².Ok g.vertices (rowBeyond g anchors.first) 64 fun b => maskOf fun e => anchors.first ≤ (g.arc b e).column ∧ (g.arc b e).column < anchors.last
  --> inner✝ : inner✝².Ok g.vertices anchored✝²  ⊢ (long)
  cases large.1.unique large.2
  --> outer✝² : outer✝³.Ok g.vertices large✝².kept
  --> outer : outer✝³.Ok g.vertices large✝².kept ∧ outer✝¹.Ok g.vertices large✝².kept  ⊢ (long)
  rw [outer.1.unique outer.2]

lemma Mirrored.Ok.unique {x : Mirrored} {layers} (h : x.Ok layers f) {y : Mirrored} (k : y.Ok layers f) : x = y := by
  substitute x y h k
  --> ⊢ { own := own✝, image := fun x => own✝ (mirrorSlice layers (x / 2) (x % 2)) } = { own := own✝, image := fun x => own✝ (mirrorSlice layers (x / 2) (x % 2)) }
  rfl

lemma Root.Ok.unique {x : Root} {layers v skeleton} (h : x.Ok layers v skeleton f) {y : Root} (k : y.Ok layers v skeleton f) : x = y := by
  have gains := h.gains.unique k.gains
  --> gains : x.gains = y.gains
  substitute x y h k
  --> gains✝² : Mirrored;  gains✝¹ gains✝ : gains✝².Ok layers f  ⊢ (long)
  rfl

end
end Check
end

section -- P.Cycles
/-! The result of a band has the residues of a polynomial that does not depend on the draw, and bounds its distance from the sum of the cycles. -/
namespace Check
open Finset Chance Classical
noncomputable section
set_option maxHeartbeats 200000
set_option maxRecDepth 512
set_option autoImplicit false

variable {S : Sources} {rule : Rule} {g : Graph} {cover : Cover} {point : ℕ → Point} {anchors : Span} {a b c i j k m n : ℕ} {x y : ℝ} {target other : Wave} {d draw : Draw} {auditor : Auditor}
  {value term : ℕ → ℕ → ℕ} {s : Finset ℕ} {F G : ℕ → Wave}

/-- The sum of the cycles that are kept, and the score of the others. Neither depends on the points. -/
abbrev Outcome := Wave × (Draw → ℝ)

def joined (n : ℕ) (F : ℕ → Outcome) : Outcome := (∑ i ∈ range n, (F i).1, fun d => ∑ i ∈ range n, (F i).2 (part d i))

def audited (score : Draw → ℝ) (n : ℕ) (F : ℕ → Outcome) : Outcome := joined (n + 1) (Nat.casesOn · (0, score) F)

structure Entry (rule : Rule) (cover : Cover) (point : ℕ → Point) (target : Wave) (kept : Outcome) (residue : ℕ → ℕ) (lost : ℕ) : Prop where
  near : |rule.sum (target - kept.1)| ≤ lost * cap 1 cover.unit
  small (θ : ℝ) : |kept.1 θ| ≤ lost * cap 0 300000
  le : ∀ j < 2, residue j ≤ lost * 4294967296
  agrees : ∀ j < 2, (point j).Agrees DEGREE kept.1 (residue j)
  scores : Scores kept.2 (cover.scale * rule.sum (target - kept.1))

def Accounts (rule : Rule) (cover : Cover) (point : ℕ → Point) (d : Draw) (target : Wave) (kept : Outcome) (x : ℝ) : Prop :=
  ∃ residue lost score, x = account residue lost + scored score ∧ |score| ≤ lost * 2 ^ 30 ∧ (lost < BUDGET → Entry rule cover point target kept residue lost ∧ score = kept.2 d)

lemma le_unitsOf (prune : Prune) (k) : 2 ^ k * cap 3 prune.lost ≤ unitsOf cover prune k * cap 1 cover.unit := (cap_double k).ge.trans (lv_le_mul (le_antilog _) le_rfl)

lemma unitsOf_pos (prune : Prune) (k) : 1 ≤ unitsOf cover prune k := Nat.cast_pos.1 ((lv_pos _).trans_le (le_antilog _))

lemma Point.Agrees.sum_fn {point : Point} {x : ℕ → ℕ} (h : ∀ t ∈ s, point.Agrees n (F t) (x t)) : point.Agrees n (∑ t ∈ s, F t) (∑ t ∈ s, x t) := Finset.sum_fn s F ▸ sum h

namespace Accounts
variable {kept : Outcome} {K : ℕ → Outcome}

lemma sum {x : ℕ → ℝ} (h : ∀ i ∈ range n, Accounts rule cover point (part d i) (F i) (K i) (x i)) : Accounts rule cover point d (∑ i ∈ range n, F i) (joined n K) (∑ i ∈ range n, x i) := by
  choose! r l s eq le h using h
  --> r : ℕ → ℕ → ℕ;  l : ℕ → ℕ;  s : ℕ → ℝ;  eq : ∀ i ∈ range n, x i = account (r i) (l i) + scored (s i)
  --> le : ∀ i ∈ range n, |s i| ≤ ↑(l i) * 2 ^ 30
  --> h : ∀ i ∈ range n, l i < 134217728 → Entry rule cover point (F i) (K i) (r i) (l i) ∧ s i = (K i).2 (part d i)
  refine ⟨(∑ i ∈ range n, r i ·), ∑ i ∈ range n, l i, ∑ i ∈ range n, s i, ?_, ?_, fun lt => ?_⟩
  --> ⊢ ∑ i ∈ range n, x i = account (fun x => ∑ i ∈ range n, r i x) (∑ i ∈ range n, l i) + scored (∑ i ∈ range n, s i)
  · simp only [sum_congr rfl eq, account, scored, Nat.cast_sum, sum_add_distrib, ← sum_mul]
  --> ⊢ |∑ i ∈ range n, s i| ≤ ↑(∑ i ∈ range n, l i) * 2 ^ 30
  · simpa only [Nat.cast_sum, sum_mul] using! norm_sum_le_of_le (E := ℝ) _ le
  --> lt : ∑ i ∈ range n, l i < 134217728
  --> ⊢ Entry rule cover point (∑ i ∈ range n, F i) (joined n K) (fun x => ∑ i ∈ range n, r i x) (∑ i ∈ range n, l i) ∧ ∑ i ∈ range n, s i = (joined n K).2 d
  choose h eq using fun i hi => h i hi ((single_le_sum_of_canonicallyOrdered hi).trans_lt lt)
  --> h : ∀ i ∈ range n, Entry rule cover point (F i) (K i) (r i) (l i)
  --> eq : ∀ i ∈ range n, s i = (K i).2 (part d i)
  refine ⟨⟨?_, fun θ => ?_, fun j hj => ?_, fun j hj => .sum_fn fun i hi => (h i hi).agrees j hj, ?_⟩, sum_congr rfl eq⟩ <;>
    simp only [joined, ← sum_sub_distrib, map_sum, Nat.cast_sum, sum_mul, mul_sum, Finset.sum_apply]
  --> ⊢ |∑ x ∈ range n, rule.sum (F x - (K x).1)| ≤ ∑ i ∈ range n, ↑(l i) * cap 1 cover.unit
  exacts [norm_sum_le_of_le (E := ℝ) _ fun i hi => (h i hi).near, norm_sum_le_of_le (E := ℝ) _ fun i hi => (h i hi).small θ, sum_le_sum fun i hi => (h i hi).le j hj,
    .sum fun i hi => (h i (mem_range.2 hi)).scores]

lemma charge {x : ℕ → ℝ} {prune : Prune} {score} (near : |rule.sum (target - other)| ≤ 2 ^ k * cap 3 prune.lost)
    (scores : Scores score (cover.scale * rule.sum (target - other)) ∧ ∀ d, |score d| ≤ 2 ^ 30) (h : ∀ i, Accounts rule cover point (part d (i + 1)) (F i) (K i) (x i)) (e : ∑ i ∈ range n, F i = other) :
    Accounts rule cover point d target (audited score n K) (charge (unitsOf cover prune k) + scored (score (part d 0)) + ∑ i ∈ range n, x i) := by
  convert! sum (F := (Nat.casesOn · (target - other) F)) (x := (Nat.casesOn · (Check.charge (unitsOf cover prune k) + scored (score (part d 0))) x)) ?_ using 1
  --> ⊢ target = ∑ i ∈ range (n + 1), Nat.casesOn i (target - other) F
  · simp [sum_range_succ', e]
  --> ⊢ … + ∑ i ∈ range n, x i = ∑ i ∈ range (n + 1), Nat.casesOn i (Check.charge (unitsOf cover prune k) + scored (score (part d 0))) x
  · exact (add_comm ..).trans (by rw [sum_range_succ']; /-> ⊢ ∑ i ∈ range n, x i + … = ∑ k_1 ∈ range n, Nat.casesOn (k_1 + 1) (Check.charge (unitsOf cover prune k) + scored (score (part d 0))) x + Nat.casesOn 0 (Check.charge (unitsOf cover prune k) + scored (score (part d 0))) x -/ rfl)
  --> ⊢ ∀ i ∈ range (n + 1), Accounts rule cover point (part d i) (Nat.casesOn i (target - other) F) (Nat.casesOn i (0, score) K) (Nat.casesOn i (… + scored (score (part d 0))) x)
  rintro (_ | i) -
  --> ⊢ Accounts rule cover point (part d 0) (Nat.casesOn 0 (target - other) F) (Nat.casesOn 0 (0, score) K) (Nat.casesOn 0 … x)
  · exact ⟨_, _, _, rfl, (scores.2 _).trans (le_mul_of_one_le_left (by simp) (mod_cast unitsOf_pos ..)), fun _ =>
      ⟨⟨by simpa using near.trans (le_unitsOf ..), fun _ => abs_zero.trans_le (mul_nonneg (Nat.cast_nonneg _) cap_nn), by simp, fun _ _ => .zero, by simpa using scores.1⟩, rfl⟩⟩
  --> i : ℕ
  --> ⊢ Accounts rule cover point (part d (i + 1)) (Nat.casesOn (i + 1) (target - other) F) (Nat.casesOn (i + 1) (0, score) K) (Nat.casesOn (i + 1) … x)
  · exact h i

lemma of_runs {α : Type} {ok : α → Prop} {result} (h : Runs ok result (Check.charge BUDGET) x) (passed : ∀ {it}, ok it → Accounts rule cover point d target kept (result it)) :
    Accounts rule cover point d target kept x := h.elim ⟨0, BUDGET, 0, by simp [scored, Check.charge, account], by simp, fun lt => absurd lt (lt_irrefl _)⟩ @passed

lemma entry {residue} (h : Accounts rule cover point d target kept x) (e : y = (x - account residue n) * dyadic 576) (near : |y| < 1152921504606846976) (lt : n < BUDGET)
    (small : ∀ j < 2, residue j < 1152921504606846976) : Entry rule cover point target kept residue n ∧ y = kept.2 d := by
  obtain ⟨r, l, s, rfl, le, within⟩ := h
  --> r : ℕ → ℕ;  l : ℕ;  s : ℝ;  e : y = (account r l + scored s - account residue n) * dyadic 576
  --> le : |s| ≤ ↑l * 2 ^ 30
  --> within : l < 134217728 → Entry rule cover point target kept r l ∧ s = kept.2 d
  rw [scored, dyadic_inv 448 64, dyadic_shift 576 512 64, dyadic_one] at e
  --> e : y = (account r l + s * (1 / 2 ^ 64) - account residue n) * (2 ^ 64 * 1)
  replace near : |account r l * 17179869184 - account residue n * 17179869184| < 1073741824 + l := abs_lt.2 (by constructor <;> linarith [abs_le.1 le, abs_lt.1 near])
  simp only [account, abs_sub_lt_iff, sub_lt_iff_lt_add'] at near
  --> near : ((↑l * ↑1152921504606846976 + ↑(r 1)) * ↑1152921504606846976 + ↑(r 0)) * 17179869184 < ((↑n * ↑1152921504606846976 + ↑(residue 1)) * ↑1152921504606846976 + ↑(residue 0)) * 17179869184 + (1073741824 + ↑l) ∧ ((↑n * ↑1152921504606846976 + ↑(residue 1)) * ↑1152921504606846976 + ↑(residue 0)) * 17179869184 < ((↑l * ↑1152921504606846976 + ↑(r 1)) * ↑1152921504606846976 + ↑(r 0)) * 17179869184 + (1073741824 + ↑l)
  norm_cast at near
  --> near : ((l * 1152921504606846976 + r 1) * 1152921504606846976 + r 0) * 17179869184 < ((n * 1152921504606846976 + residue 1) * 1152921504606846976 + residue 0) * 17179869184 + (1073741824 + l) ∧ ((n * 1152921504606846976 + residue 1) * 1152921504606846976 + residue 0) * 17179869184 < ((l * 1152921504606846976 + r 1) * 1152921504606846976 + r 0) * 17179869184 + (1073741824 + l)
  rw [Nat.forall_lt_succ_right, Nat.forall_lt_succ_right] at small
  --> small : ((∀ m < 0, residue m < 1152921504606846976) ∧ residue 0 < 1152921504606846976) ∧ residue 1 < 1152921504606846976
  obtain ⟨h, rfl⟩ := within (by omega)
  --> h : Entry rule cover point target kept r l
  --> e : y = (account r l + kept.2 d * (1 / 2 ^ 64) - account residue n) * (2 ^ 64 * 1)
  --> le : |kept.2 d| ≤ ↑l * 2 ^ 30
  --> within : l < 134217728 → Entry rule cover point target kept r l ∧ kept.2 d = kept.2 d
  have := And.intro (h.le 0 two_pos) (h.le 1 one_lt_two)
  --> this : r 0 ≤ l * 4294967296 ∧ r 1 ≤ l * 4294967296
  obtain rfl : n = l := by omega
  have : residue 1 = r 1 := by omega
  have same (j) (hj : j < 2) : residue j = r j := by rcases two_cases hj with rfl | rfl <;> omega
  exact ⟨⟨h.near, h.small, fun j hj => same j hj ▸ h.le j hj, fun j hj => same j hj ▸ h.agrees j hj, h.scores⟩, by simp [e, account, same]⟩

end Accounts

structure Sources.Evaluated (S : Sources) (d : Draw) (point : ℕ → Point) (value : ℕ → ℕ → ℕ) : Prop where
  ok {j : ℕ} : j < 2 → (point j).Ok (part d j)
  holds {k j : ℕ} : k < S.count → j < 2 → (point j).Holds 8192 (S.value k) (value j k)
  small {k : ℕ} (θ : ℝ) : k < S.count → Lev 0 60000 (S.value k θ)

/-- A bounded polynomial in the sources, of degree `n`, with the residue `v`. -/
structure Point.Has (point : Point) (n : ℕ) (f : Wave) (v : ℕ) : Prop where
  agrees : point.Agrees (8192 * n) f v
  small (θ : ℝ) : Lev 0 (64000 * n + 128) (f θ)

lemma Point.Has.zero {point : Point} : point.Has n 0 0 := ⟨.zero, fun _ => .zero⟩

lemma ite_inhabited {start : ℕ → ℕ} (h : members start a = ∅ → n = 0) : (if isInhabited start a then n else 0) = n := ite_eq_left_iff.2 fun no => (h (Ico_eq_empty no)).symm

namespace Batch

def kept (S : Sources) (g : Graph) (cover : Cover) (auditor : Auditor) (anchors : Span) : Outcome :=
  chosen (Wedges.Ok · g anchors (cover.cutoff 2)) fun it => (g.forms S anchors (it.Keeps (cover.cutoff 2)), auditWedges g anchors (cover.cutoff 2) it auditor)

namespace Ok
variable {it : Batch} (h : it.Ok g anchors cover point term auditor draw) (valid : g.Valid S) (hS : S.Evaluated d point value)
  (terms : ∀ j < 2, ∀ a e, term j e = ((g.arc a e).column * 2 + j) * ANCHORS * 4294967296 + value j (g.arc a e).source)
include h valid hS terms

lemma has_applied {arcs : Sublists} {select : Select} {U : ℕ → ℕ → ℕ → Prop} {span word} {x : ℕ → ℕ} (listed : arcs.Ok g.vertices select) (ok : select.Ok k span m word)
    (keeps : select.Keeps g.vertices (rowBeyond g anchors.first) fun c e => U c (g.arc c e).column (g.arc c e).level) (hj : j < 2) (hc : c < g.vertices)
    (hx : ∀ b < g.vertices, (point j).Has n (if anchors.first ≤ b then G b else 0) (x ((b * 2 + j) * ANCHORS))) :
    (point j).Has (n + 1) (if anchors.first ≤ c then ∑ b ∈ Ico anchors.first g.vertices, g.entry S (U c b) c b * G b else 0) (it.applied arcs j c x) := by
  let product (choice : Choice) := letI arc := g.arc c choice.candidate; S.value arc.source * if anchors.first ≤ arc.column then G arc.column else 0
  have fits {k} (hk : k ∈ members select.start c) : g.Fits S (g.arc c (choiceOf (select.packed k)).candidate) :=
    (keeps.member hc hk).elim fun e he => he.2.2 ▸ valid.arc hc (mem_beyond he.1).2
  suffices has : (point j).Has (n + 1) (∑ k ∈ members select.start c, product (choiceOf (select.packed k))) (it.applied arcs j c x) by
    --> has : (point j).Has (n + 1) (∑ k ∈ members select.start c, product (choiceOf (select.packed k))) (it.applied arcs j c x)
    convert has
    --> ⊢ … = ∑ k ∈ members select.start c, product (choiceOf (select.packed k))
    rw [keeps.sum hc, indices_beyond, g.sum_between, apply_ite (Finset.sum · _)]
    exact if_congr .rfl (sum_congr rfl fun e he => by simp only [product, mem_Ico, (valid.arc hc he).column, and_true]; split_ifs <;> simp) rfl
  refine ⟨?_, fun θ => ((Lev.card (fun k hk => (hS.small θ (fits hk).source).mul ((hx _ (fits hk).column).small θ)) ?_).cast (by rw [Finset.sum_apply]; rfl)).mono⟩
  --> ⊢ (point j).Agrees (8192 * (n + 1)) … (it.applied arcs j c x)
  · rw [h.applied, funext listed.start]
    --> ⊢ (point j).Agrees (8192 * (n + 1)) … (packedDot (point j).modulus (members select.start c) (composed (term j) arcs.candidate) x)
    refine .mod <| .sum_fn fun k hk => (hS.ok hj).folded ?_
    --> ok : select.Ok k✝ span m word;  hk : k ∈ members select.start c
    --> ⊢ (point j).Agrees (8192 * (n + 1)) (product (choiceOf (select.packed k))) (composed (term j) arcs.candidate k % 4294967296 * x (composed (term j) arcs.candidate k / 4294967296))
    have holds := hS.holds (fits hk).source hj
    --> holds : (point j).Holds 8192 (S.value (g.arc c (choiceOf (select.packed k)).candidate).source) (value j (g.arc c (choiceOf (select.packed k)).candidate).source)
    simp only [composed, listed.candidate, terms j hj c, (hS.ok hj).unpack holds.le]
    --> ⊢ (point j).Agrees (8192 * (n + 1)) … (value j (g.arc c (choiceOf (select.packed k)).candidate).source * x (((g.arc c (choiceOf (select.packed k)).candidate).column * 2 + j) * 8))
    exact (holds.agrees.mul (hx _ (fits hk).column).agrees).mono
  --> θ : ℝ  ⊢ #(members select.start c) ≤ 1073741824
  · exact (Nat.card_Ico ..).trans_le ((Nat.sub_le ..).trans ((keeps.divides.le hc).trans (ok.count ▸ ok.bits.count ▸ ok.bits.kept.small.2.le)))

lemma has_first (hj : j < 2) (hi : i < ANCHORS) (lt : anchors.first + i < anchors.last) (top : anchors.last ≤ g.vertices) (b) (hb : b < g.vertices) :
    (point j).Has 1 (if anchors.first ≤ b then g.spoke S anchors b (anchors.first + i) else 0) (it.first ((b * 2 + j) * ANCHORS + i)) := by
  simp only [h.first, divmod hi, divmod hj]
  --> ⊢ (point j).Has 1 … (if isInhabited it.wedges.inner.start b then it.applied it.wedges.inner j b fun k => if k = ((anchors.first + i) * 2 + j) * 8 then weightOf anchors b else 0 else 0)
  rw [ite_inhabited fun empty => by simp [h.applied, packedDot, empty]]
  --> ⊢ (point j).Has 1 … (it.applied it.wedges.inner j b …)
  convert h.has_applied valid hS terms (n := 0) (G := fun a => if a = anchors.first + i then weightOf anchors b else 0) (U := fun _ a _ => anchors.first ≤ a ∧ a < anchors.last)
    h.wedges.inner h.wedges.anchored h.wedges.anchored.masks hj hb fun a _ => ?_
  --> a✝ : anchors.first ≤ b
  --> ⊢ … = ∑ b_1 ∈ Ico anchors.first g.vertices, Graph.entry S g (fun x => anchors.first ≤ b_1 ∧ b_1 < anchors.last) b b_1 * if b_1 = anchors.first + i then ↑(weightOf anchors b) else 0
  · simp [lt, lt.trans_le top, Graph.spoke, mul_comm, Pi.top_def]
  --> a : ℕ;  x✝ : a < g.vertices
  --> ⊢ (point j).Has 0 (if anchors.first ≤ a then if a = anchors.first + i then ↑(weightOf anchors b) else 0 else 0) (if (a * 2 + j) * 8 = ((anchors.first + i) * 2 + j) * 8 then weightOf anchors b else 0)
  split_ifs <;> try omega
  --> h✝² : anchors.first ≤ a;  h✝¹ : a = anchors.first + i
  --> h✝ : (a * 2 + j) * 8 = ((anchors.first + i) * 2 + j) * 8
  --> ⊢ (point j).Has 0 (↑(weightOf anchors b)) (weightOf anchors b)
  · exact ⟨.nat _, fun _ => Lev.two.bound (by unfold weightOf; /-> x✝ : ℝ  ⊢ ‖↑(if b < anchors.last then 1 else 2) x✝‖ ≤ 2 -/ split_ifs <;> simp)⟩
  --> h✝² : anchors.first ≤ a;  h✝¹ : ¬a = anchors.first + i
  --> h✝ : ¬(a * 2 + j) * 8 = ((anchors.first + i) * 2 + j) * 8  ⊢ (point j).Has 0 0 0
  all_goals exact .zero

lemma has_form (hj : j < 2) (hi : i < ANCHORS) (lt : anchors.first + i < anchors.last) (top : anchors.last ≤ g.vertices) (hc : c ∈ Ico anchors.first g.vertices) :
    letI form := g.form S anchors (it.wedges.Keeps (cover.cutoff 2) c) c (anchors.first + i); (point j).Agrees DEGREE form (it.form j c i) ∧ ∀ θ, Lev 0 260000 (form θ) := by
  rw [mem_Ico] at hc
  --> hc : anchors.first ≤ c ∧ c < g.vertices
  have outer := h.has_applied valid hS terms (x := fun k => it.first (k + i)) (U := it.wedges.Keeps _) h.wedges.outer h.wedges.large.kept h.wedges.large.keeps hj hc.2 (h.has_first valid hS terms hj hi lt top)
  --> outer : (point j).Has (1 + 1) (if anchors.first ≤ c then ∑ b ∈ Ico anchors.first g.vertices, Graph.entry S g (it.wedges.Keeps (cover.cutoff 2) c b) c b * Graph.spoke S g anchors b (anchors.first + i) else 0) (it.applied it.wedges.outer j c fun k => it.first (k + i))
  have inner := h.has_applied valid hS terms (x := fun k => it.first (k + i)) (U := fun _ a _ => anchors.first ≤ a ∧ a < anchors.last)
    h.wedges.inner h.wedges.anchored h.wedges.anchored.masks hj hc.2 (h.has_first valid hS terms hj hi lt top)
  --> inner : (point j).Has (1 + 1) (if anchors.first ≤ c then ∑ b ∈ Ico anchors.first g.vertices, Graph.entry S g (fun x => anchors.first ≤ b ∧ b < anchors.last) c b * Graph.spoke S g anchors b (anchors.first + i) else 0) (it.applied it.wedges.inner j c fun k => it.first (k + i))
  rw [if_pos hc.1] at outer inner
  --> outer : (point j).Has (1 + 1) (∑ b ∈ Ico anchors.first g.vertices, …) …
  --> inner : (point j).Has (1 + 1) (∑ b ∈ Ico anchors.first g.vertices, …) …
  have both {f v} (has : (point j).Has 2 f v) := And.intro (((hS.ok hj).folded (outer.agrees.mul outer.agrees)).add ((hS.ok hj).folded (outer.agrees.mul has.agrees)))
    fun θ => (((outer.small θ).mul (outer.small θ)).both ((outer.small θ).mul (has.small θ))).mono (m := 0) (l := 260000)
  simp only [h.form, Graph.form, Nat.mod_eq_of_lt hi]
  split_ifs
  --> h✝ : c < anchors.last  ⊢ (long)
  exacts [both inner, both outer]

theorem accounts (ok : auditor.Ok S cover.scale (cover.cutoff 2)) (le : anchors.first ≤ anchors.last) (short : anchors.last ≤ anchors.first + ANCHORS) (top : anchors.last ≤ g.vertices) :
    Accounts S.toRule cover point draw (g.cycles S anchors) (Batch.kept S g cover auditor anchors) it.result := by
  have form {j c i} (hj hc) (hi : i ∈ range (anchors.last - anchors.first)) := h.has_form valid hS terms (j := j) (c := c) (i := i) hj (by grind) (by grind) top hc
  --> form : ∀ {j c i : ℕ}, j < 2 → c ∈ Ico anchors.first g.vertices → i ∈ range (anchors.last - anchors.first) → (point j).Agrees 32768 (Graph.form S g anchors (it.wedges.Keeps (cover.cutoff 2) c) c (anchors.first + i)) (it.form j c i) ∧ ∀ (θ : ℝ), Lev 0 260000 (Graph.form S g anchors (it.wedges.Keeps (cover.cutoff 2) c) c (anchors.first + i) θ)
  have pos := unitsOf_pos (cover := cover) it.wedges.large 2
  --> pos : 1 ≤ unitsOf cover it.wedges.large 2
  obtain ⟨scores, bounded⟩ := h.wedges.scores valid ok le top
  --> scores : Scores (auditWedges g anchors (cover.cutoff 2) it.wedges auditor) (cover.scale * S.sum (Graph.cycles S g anchors - Graph.forms S g anchors (it.wedges.Keeps (cover.cutoff 2))))
  --> bounded : ∀ (d : Draw), |auditWedges g anchors (cover.cutoff 2) it.wedges auditor d| ≤ 2 ^ 30
  rw [Batch.kept, chosen_eq h.wedges.unique h.wedges]
  --> ⊢ Accounts S.toRule cover point draw (Graph.cycles S g anchors) (Graph.forms S g anchors (it.wedges.Keeps (cover.cutoff 2)), auditWedges g anchors (cover.cutoff 2) it.wedges auditor) it.result
  refine ⟨_, _, _, h.result, (bounded _).trans (le_mul_of_one_le_left (by simp) (mod_cast pos)),
    fun _ => ⟨⟨(h.wedges.near valid le top).trans (le_unitsOf ..), fun θ => ?_, fun j hj => ?_, fun j hj => ?_, scores⟩, rfl⟩⟩ <;>
    simp only [h.residue, Graph.forms, sum_indices, Finset.sum_apply]
  --> x✝ : unitsOf cover it.wedges.large 2 < 134217728;  θ : ℝ
  --> ⊢ |∑ x ∈ Ico anchors.first g.vertices, ∑ c ∈ range (lengthOf anchors), Graph.form S g anchors (it.wedges.Keeps (cover.cutoff 2) x) x (anchors.first + c) θ| ≤ ↑(unitsOf cover it.wedges.large 2) * cap 0 300000
  · refine (Lev.card (fun c hc => .count fun i hi => (form two_pos hc (mem_range.2 hi)).2 θ) ?_).mono.le.trans (le_mul_of_one_le_left (b := cap 0 300000) cap_nn (mod_cast pos))
    --> ⊢ #(Ico anchors.first g.vertices) ≤ 1073741824
    grind [valid.small, Nat.card_Ico]
  --> x✝ : unitsOf cover it.wedges.large 2 < 134217728;  j : ℕ;  hj : j < 2
  --> ⊢ (∑ c ∈ Ico anchors.first g.vertices, it.cycles (c * 2 + j)) % (point j).modulus.p ≤ unitsOf cover it.wedges.large 2 * 4294967296
  · grw [← pos, (hS.ok hj).mod_le, (hS.ok hj).size.2]
  --> x✝ : unitsOf cover it.wedges.large 2 < 134217728;  j : ℕ;  hj : j < 2
  --> ⊢ (point j).Agrees 32768 (∑ x ∈ Ico anchors.first g.vertices, ∑ k ∈ range (lengthOf anchors), Graph.form S g anchors (it.wedges.Keeps (cover.cutoff 2) x) x (anchors.first + k)) ((∑ c ∈ Ico anchors.first g.vertices, it.cycles (c * 2 + j)) % (point j).modulus.p)
  refine .mod <| .sum_fn fun c hc => ?_
  --> c : ℕ;  hc : c ∈ Ico anchors.first g.vertices
  --> ⊢ (point j).Agrees 32768 (∑ k ∈ range (lengthOf anchors), Graph.form S g anchors (it.wedges.Keeps (cover.cutoff 2) c) c (anchors.first + k)) (it.cycles (c * 2 + j))
  simp only [h.cycles, divmod hj]
  --> ⊢ (point j).Agrees 32768 … (if isInhabited it.wedges.outer.start c then (∑ x ∈ range (lengthOf anchors), it.form j c x) % (point j).modulus.p else 0)
  rw [ite_inhabited fun empty => by simp [h.form, h.applied, packedDot, empty, folded]]
  --> ⊢ (point j).Agrees 32768 … (… % (point j).modulus.p)
  exact .mod <| .sum_fn fun i hi => (form hj hc hi).1

end Ok
end Batch

def Band.kept (S : Sources) (g : Graph) (cover : Cover) (auditor : Auditor) (anchors : Span) : Outcome := chosen (Thin.Ok · g anchors.first (cover.cutoff 1)) fun thin =>
  letI inside := thin.subgraph.index anchors.last
  audited (auditThin g anchors (cover.cutoff 1) thin auditor) ((inside + 7) / ANCHORS) fun i => Batch.kept S thin.subgraph.graph cover auditor (spanOf (fun k => min (k * ANCHORS) inside) i)

theorem Band.Ok.accounts {it : Band} (h : it.Ok g anchors cover point value auditor draw) (valid : g.Valid S) (hS : S.Evaluated d point value)
    (ha : ∀ k < 3, auditor.Ok S cover.scale (cover.cutoff k)) (le : anchors.first ≤ anchors.last) (top : anchors.last ≤ g.vertices) :
    Accounts S.toRule cover point draw (g.cycles S anchors) (Band.kept S g cover auditor anchors) it.result := by
  have inside : it.inside ≤ it.thin.subgraph.graph.vertices := by rw [h.inside, h.thin.index_eq top, h.thin.vertices_eq]; /-> ⊢ rank it.thin.Live anchors.last ≤ rank it.thin.Live g.vertices -/ exact rank_mono top
  rw [Band.kept, chosen_eq h.thin.unique h.thin, h.result, ← h.inside]
  --> ⊢ Accounts S.toRule cover point draw (Graph.cycles S g anchors) (audited (auditThin g anchors (cover.cutoff 1) it.thin auditor) ((it.inside + 7) / 8) fun i => Batch.kept S it.thin.subgraph.graph cover auditor (spanOf (fun k => min (k * 8) it.inside) i)) (charge (unitsOf cover it.thin.arcs 3) + scored (auditThin g anchors (cover.cutoff 1) it.thin auditor (part draw 0)) + ∑ i ∈ range ((it.inside + 7) / 8), it.batch i)
  refine .charge (h.thin.near valid le top) (h.thin.scores valid (ha 1 (by decide)) le top)
    (fun i => .of_runs (h.batch i) fun ok => ok.accounts (h.thin.valid_subgraph valid) hS (fun j hj _ _ => ?_) (ha 2 (by decide)) ?_ ?_ (min_le_of_right_le inside)) ?_
  --> i : ℕ;  it✝ : Batch
  --> ok : it✝.Ok it.thin.subgraph.graph (spanOf (fun k => min (k * 8) it.inside) i) cover point (fun j e => it.term (e * 2 + j)) auditor (part draw (i + 1))
  --> j : ℕ;  hj : j < 2;  x✝¹ x✝ : ℕ
  --> ⊢ it.term (x✝ * 2 + j) = ((it.thin.subgraph.graph.arc x✝¹ x✝).column * 2 + j) * 8 * 4294967296 + value j (it.thin.subgraph.graph.arc x✝¹ x✝).source
  · simp only [h.term, divmod hj, h.thin.subgraph.graph]
  --> i : ℕ;  it✝ : Batch
  --> ok : it✝.Ok it.thin.subgraph.graph (spanOf (fun k => min (k * 8) it.inside) i) cover point (fun j e => it.term (e * 2 + j)) auditor (part draw (i + 1))
  --> ⊢ (spanOf (fun k => min (k * 8) it.inside) i).first ≤ (spanOf (fun k => min (k * 8) it.inside) i).last
  · grind [spanOf]
  --> i : ℕ;  it✝ : Batch
  --> ok : it✝.Ok it.thin.subgraph.graph (spanOf (fun k => min (k * 8) it.inside) i) cover point (fun j e => it.term (e * 2 + j)) auditor (part draw (i + 1))
  --> ⊢ (spanOf (fun k => min (k * 8) it.inside) i).last ≤ (spanOf (fun k => min (k * 8) it.inside) i).first + 8
  · grind [spanOf]
  --> ⊢ ∑ i ∈ range ((it.inside + 7) / 8), Graph.cycles S it.thin.subgraph.graph … = Graph.cycles S it.thin.subgraph.graph { first := 0, last := it.thin.subgraph.index anchors.last }
  · rw [Graph.sum_cycles, ← h.inside]
    --> ⊢ Graph.cycles S it.thin.subgraph.graph { first := min (0 * 8) it.inside, last := min ((it.inside + 7) / 8 * 8) it.inside } = Graph.cycles S it.thin.subgraph.graph { first := 0, last := it.inside }
    congr 2 <;> omega

end
end Check
end

section -- P.Links
/-! In each slice, the links are the rows of `B` and of a pruned copy of `C`, which doesn't depend on the hints. -/
namespace Check
open Finset Matrix Classical
noncomputable section
set_option maxHeartbeats 200000
set_option maxRecDepth 512
set_option autoImplicit false

variable {v : View} {layers : Layers} {scales : Scales} {c e k n r s t half first : ℕ} {A B : Matrix v.states v.states ℝ} {u w x : v.states → ℝ} {W : ℕ → ℕ → ℕ → ℝ}

def l1 (w : v.states → ℝ) (A : Matrix v.states v.states ℝ) : ℝ := ∑ a, w a * ∑ b, |A a b| * w b

lemma l1_sum {A : ℕ → Matrix v.states v.states ℝ} {g : ℕ → ℝ} (nn : ∀ a, 0 ≤ w a) (h : ∀ s < n, l1 w (A s) ≤ g s) : l1 w (∑ s ∈ range n, A s) ≤ ∑ s ∈ range n, g s := by
  grw [← sum_mono h]
  --> ⊢ l1 w (∑ s ∈ range n, A s) ≤ ∑ i ∈ range n, l1 w (A i)
  simp only [l1, Matrix.sum_apply, sum_comm (s := range n), ← mul_sum, ← sum_mul]
  --> ⊢ ∑ x, w x * ∑ x_1, |∑ c ∈ range n, A c x x_1| * w x_1 ≤ ∑ x, w x * ∑ x_1, (∑ i ∈ range n, |A i x x_1|) * w x_1
  gcongr
  --> x : ↥v.states;  a✝ : x ∈ univ  ⊢ 0 ≤ w x
  exacts [nn _, nn _, abs_sum_le_sum_abs ..]

lemma l1_conj (nn : ∀ a, 0 ≤ w a) (symm : Bᵀ = B) (le : ∀ a, ∑ b, |B a b| * w b ≤ u a) : l1 w (B * A * B) ≤ l1 u A := by
  have step {x : v.states → ℝ} (A : Matrix v.states v.states ℝ) (x0 : ∀ a, 0 ≤ x a) : ∑ a, x a * ∑ b, |(A * B) a b| * w b ≤ ∑ a, u a * ∑ b, |Aᵀ a b| * x b := by
    have row (a) : ∑ b, |(A * B) a b| * w b ≤ ∑ b, |A a b| * u b := calc
      _ ≤ ∑ b, (∑ c, |A a c * B c b|) * w b := sum_le_sum fun b _ => mul_le_mul_of_nonneg_right (abs_sum_le_sum_abs ..) (nn b)
      _ = ∑ c, |A a c| * ∑ b, |B c b| * w b := by simp only [sum_mul, mul_sum, abs_mul, mul_assoc]; /-> ⊢ ∑ x, ∑ x_1, |A a x_1| * (|B x_1 x| * w x) = ∑ x, ∑ i, |A a x| * (|B x i| * w i) -/ exact sum_comm
      _ ≤ _ := by gcongr; /-> c : ↥v.states;  a✝ : c ∈ univ  ⊢ ∑ b, |B c b| * w b ≤ u c -/ apply le
    grw [sum_le_sum fun a _ => mul_le_mul_of_nonneg_left (row a) (x0 a)]
    --> ⊢ ∑ i, x i * ∑ b, |A i b| * u b ≤ ∑ a, u a * ∑ b, |Aᵀ a b| * x b
    simp only [mul_sum, transpose_apply]
    --> ⊢ ∑ x_1, ∑ i, x x_1 * (|A x_1 i| * u i) ≤ ∑ a, ∑ i, u a * (|A i a| * x i)
    exact (sum_comm.trans (by congr! 2; ring)).le
  grw [l1, step _ nn, transpose_mul, symm, step _ fun a => (sum_nonneg fun b _ => mul_nonneg (abs_nonneg _) (nn b)).trans (le a)]
  --> ⊢ ∑ a, u a * ∑ b, |Aᵀᵀ a b| * u b ≤ l1 u A
  rfl

namespace View
variable (v layers scales)

def twin (half : ℕ) (a : v.states) : v.states := ⟨stateOf v.kind (flip a half), stateOf_mem.2 (by simp [state_lt])⟩

def masked (W : ℕ → ℕ → ℕ → ℝ) (s : ℕ) : Matrix v.states v.states ℝ := .of fun a b => v.part layers (W a b) s a b

def lineNorm (k s : ℕ) : ℕ := if v.Absent k s then 0 else lineTotal v (v.find k s) (· + scales.weight ·) - ONE

def orbitNorm (k s : ℕ) : ℕ := max (v.lineNorm scales k s) (v.lineNorm scales k (mirrorSlice layers s (min 1 (v.kind k))))

def rowNorm (s c : ℕ) : ℕ := v.orbitNorm layers scales (c / 2) (mirrorSlice layers s (c % 2))

def pruned (s : ℕ) : Matrix v.states v.states ℝ :=
  v.masked layers (fun a b u => if scales.cutoff + 65536 ≤ (v.item u).level + v.rowNorm layers scales s b + v.rowNorm layers scales s a then v.value u else 0) layers.size

def heaviness (a : v.states) : ℝ := cap 1 (scales.weight (a / 2))

variable {v layers scales}

lemma mirror_twin (a) : v.mirror half x a = (-1) ^ parityOf v.kind (flip a half) * x (v.twin half a) := (vec_dot _).trans (congrArg _ (dif_pos _))

lemma reflects_iff : v.Reflects half A B ↔ ∀ a, B a = (-1 : ℝ) ^ parityOf v.kind (flip a half) • v.mirror half (A (v.twin half a)) := by
  have entry (a x) : v.mirror half (A *ᵥ x) a = ((-1 : ℝ) ^ parityOf v.kind (flip a half) • v.mirror half (A (v.twin half a))) ⬝ᵥ v.mirror half x := by
    rw [smul_dotProduct, mirror_dot, mirror_twin]; /-> ⊢ … * (A *ᵥ x) (v.twin half a) = (-1) ^ parityOf v.kind (flip (↑a) half) • (A (v.twin half a) ⬝ᵥ x) -/ rfl
  refine ⟨fun h a => dotProduct_eq _ _ fun x => ?_, fun h x => funext fun a => by rw [entry, ← h]; /-> h : ∀ (a : ↥v.states), B a = (-1) ^ parityOf v.kind (flip (↑a) half) • v.mirror half (A (v.twin half a));  x : ↥v.states → ℝ;  a : ↥v.states  ⊢ (B *ᵥ v.mirror half x) a = B a ⬝ᵥ v.mirror half x -/ rfl⟩
  --> h : v.Reflects half A B;  a : ↥v.states;  x : ↥v.states → ℝ
  --> ⊢ B a ⬝ᵥ x = (-1) ^ parityOf v.kind (flip (↑a) half) • v.mirror half (A (v.twin half a)) ⬝ᵥ x
  rw [← mirror_twice (x := x) (h := half), ← entry, ← h]; /-> ⊢ B a ⬝ᵥ v.mirror half (v.mirror half x) = (B *ᵥ v.mirror half (v.mirror half x)) a -/ rfl

namespace Ok
variable (h : v.Ok layers)
include h

lemma masked_row (hr : r < v.lines) : v.vec (2 * v.orbit r) ⬝ᵥ v.masked layers W (v.slice r) *ᵥ x =
    ∑ e ∈ members v.firstEntry r, W (2 * v.orbit r) (v.entry e).column (v.entry e).source * v.term (v.entry e) x := by
  let a : v.states := ⟨2 * v.orbit r, by simp [mem_states, h.line_lt hr]⟩
  have entry (b : v.states) := (dotProduct_single ..).symm.trans ((vec_state a).symm.trans (h.line (w := W a b) (x := Pi.single b (x b)) hr))
  --> entry : ∀ (b : ↥v.states), v.part layers (W ↑a ↑b) (v.slice r) a b * x b = ∑ t ∈ members v.firstEntry r, W (↑a) (↑b) (v.entry t).source * v.term (v.entry t) (Pi.single b (x b))
  refine (vec_state a).trans ((Fintype.sum_congr _ _ entry).trans (sum_comm.trans (sum_congr rfl fun e he => ?_)))
  --> e : ℕ;  he : e ∈ members v.firstEntry r
  --> ⊢ ∑ x_1, W (↑a) (↑x_1) (v.entry e).source * v.term (v.entry e) (Pi.single x_1 (x x_1)) = …
  simp [term, vec_state ⟨_, (h.entry hr he).1⟩, Pi.single_apply, a]

variable (hs : s < layers.size + 1)
include hs

lemma rowNorm_twin (two : half < 2) (a) : v.rowNorm layers scales s (v.twin half a) = v.rowNorm layers scales (mirrorSlice layers s half) a := by
  have := (state_eq a).1
  --> this : stateOf v.kind ↑a = ↑a
  simp only [rowNorm, twin, stateOf_div, flip_div, h.layers.all.comp hs two (mod_two _)]
  --> ⊢ v.orbitNorm layers scales (↑a / 2) (mirrorSlice layers s (stateOf v.kind (flip (↑a) half) % 2)) = v.orbitNorm layers scales (↑a / 2) (mirrorSlice layers s ((half + ↑a % 2) % 2))
  simp only [stateOf, flip_div] at this ⊢
  --> this : ↑a - min (↑a % 2) (v.kind (↑a / 2)) = ↑a
  --> ⊢ v.orbitNorm layers scales (↑a / 2) (mirrorSlice layers s ((flip (↑a) half - min (flip (↑a) half % 2) (v.kind (↑a / 2))) % 2)) = …
  by_cases e : v.kind (a / 2) = 0 ∨ half = 0
  --> e : v.kind (↑a / 2) = 0 ∨ half = 0
  · congr 2; unfold flip; /-> ⊢ (↑a / 2 * 2 + (↑a + half) % 2 - min ((↑a / 2 * 2 + (↑a + half) % 2) % 2) (v.kind (↑a / 2))) % 2 = (half + ↑a % 2) % 2 -/ omega
  --> e : ¬(v.kind (↑a / 2) = 0 ∨ half = 0)
  have : (flip a half - min (flip a half % 2) (v.kind (a / 2))) % 2 = 0 ∧ (half + a % 2) % 2 = 1 := by unfold flip; /-> ⊢ (↑a / 2 * 2 + (↑a + half) % 2 - min ((↑a / 2 * 2 + (↑a + half) % 2) % 2) (v.kind (↑a / 2))) % 2 = 0 ∧ (half + ↑a % 2) % 2 = 1 -/ omega
  simp only [this, orbitNorm, show min 1 (v.kind (a / 2)) = 1 by omega, h.layers.all.zero hs, h.layers.all.back hs, max_comm]

lemma pruned_reflects (two : half < 2) : v.Reflects half (v.pruned layers scales s) (v.pruned layers scales (mirrorSlice layers s half)) :=
  reflects_iff.2 fun a => funext fun b => (congrFun (reflects_iff.1 (h.corner_reflects half) a) b).trans <| by
    --> ⊢ ((-1) ^ parityOf v.kind (flip (↑a) half) • v.mirror half (v.part layers ((fun a b u => if scales.cutoff + 65536 ≤ (v.item u).level + v.rowNorm layers scales (mirrorSlice layers s half) b + v.rowNorm layers scales (mirrorSlice layers s half) a then v.value u else 0) ↑a ↑b) layers.size (v.twin half a))) b = ((-1) ^ parityOf v.kind (flip (↑a) half) • v.mirror half (v.pruned layers scales s (v.twin half a))) b
    simp only [Pi.smul_apply, mirror_twin, pruned, masked, of_apply, h.rowNorm_twin hs two]

lemma le_rowNorm (a : v.states) : ∑ b, |v.B layers s a b| * v.heaviness scales b ≤ if v.Absent (a / 2) (mirrorSlice layers s (a % 2)) then 0 else cap 1 (v.rowNorm layers scales s a) := by
  refine abs_row (fun _ => cap_nn) fun z (below : v.Below z fun k => cap 1 (scales.weight k)) => ?_
  --> z : ↥v.states → ℝ;  below : v.Below z fun k => cap 1 (scales.weight k)  ⊢ |v.B layers s a ⬝ᵥ z| ≤ …
  rw [← mulVec, ← v.vec_state (x := _ *ᵥ z), (h.reflects hs (mod_two _)).first]
  --> ⊢ |v.vec (2 * (↑a / 2)) ⬝ᵥ v.part layers v.value (mirrorSlice layers s (↑a % 2)) *ᵥ v.mirror (↑a) z| ≤ …
  split_ifs with absent
  --> absent : v.Absent (↑a / 2) (mirrorSlice layers s (↑a % 2))
  --> ⊢ |v.vec (2 * (↑a / 2)) ⬝ᵥ v.part layers v.value (mirrorSlice layers s (↑a % 2)) *ᵥ v.mirror (↑a) z| ≤ 0
  · rw [h.absent (state_lt a) (h.layers.all.lt hs (mod_two a)) absent, abs_zero]
  --> absent : ¬v.Absent (↑a / 2) (mirrorSlice layers s (↑a % 2))
  --> ⊢ |v.vec (2 * (↑a / 2)) ⬝ᵥ v.part layers v.value (mirrorSlice layers s (↑a % 2)) *ᵥ v.mirror (↑a) z| ≤ cap 1 (v.rowNorm layers scales s ↑a)
  obtain ⟨r, hr, orbit, slice, -⟩ := (h.lineOf ..).resolve_left (absent ·.2)
  --> r : ℕ;  hr : r < v.lines;  orbit : v.orbit r = ↑a / 2
  --> slice : v.slice r = mirrorSlice layers s (↑a % 2)
  refine le_trans ?_ (cap_le (Nat.add_le_add_right (le_max_left ..) _))
  --> ⊢ … ≤ cap 1 (v.lineNorm scales (↑a / 2) (mirrorSlice layers s (↑a % 2)))
  rw [lineNorm, if_neg absent, ← orbit, ← slice, h.found hr, h.row hr]
  --> ⊢ |∑ t ∈ members v.firstEntry r, valueOf v (v.entry t) * v.vec (v.entry t).column ⬝ᵥ v.mirror (↑a) z| ≤ cap 1 ((lineTotal v r fun x1 x2 => x1 + scales.weight x2) - 32768)
  exact (Lev.reduce 2 (.total fun e he => (h.means hr he).exact.mul ⟨(below.mirror _).code (h.column_lt hr he)⟩)).le

end Ok
end View

namespace Links

def target (it : Links) (k : ℕ) : ℕ := it.link k % 4294967296 / 8

structure Row (it : Links) (layers : Layers) (first t : ℕ) (A : Matrix v.states v.states ℝ) : Prop where
  target : ∀ k ∈ members it.start (first + t), it.target k < v.lines ∧ v.slice (v.bySlice (it.target k)) = mirrorSlice layers (v.slice (v.bySlice t)) (it.link k / 2 % 2)
  sum (x : v.states → ℝ) : v.vec (2 * v.orbit (v.bySlice t)) ⬝ᵥ A *ᵥ x =
    ∑ k ∈ members it.start (first + t), (-1) ^ (it.link k % 2) * v.value (it.link k / 4294967296) * v.vec (flip (2 * v.orbit (v.bySlice (it.target k))) (it.link k / 2 % 2)) ⬝ᵥ x

namespace Ok
variable {it : Links} (h : it.Ok layers v scales) (hv : v.Ok layers)
include h

lemma key_eq (t c) : it.lines.key t c = mirrorSlice layers (v.slice (v.bySlice t)) (c % 2) * (32 * it.lines.groups) + c / 2 := by
  rcases c.mod_two_eq_zero_or_one with e | e <;> simp [h.lines.key, h.lines.base, e, Nat.mul_add_div]

include hv

lemma normAt_eq (two : half < 2) (present : ¬v.Absent k s) : it.normAt (mirrorSlice layers s (min half (v.kind k)) * (32 * it.lines.groups) + k) = v.lineNorm scales k s := by
  obtain ⟨r, hr, rfl, rfl, -⟩ := (hv.lineOf ..).resolve_left (present ·.2)
  --> r : ℕ;  hr : r < v.lines;  present : ¬v.Absent (v.orbit r) (v.slice r)
  --> ⊢ it.normAt (mirrorSlice layers (v.slice r) (min half (v.kind (v.orbit r))) * (32 * it.lines.groups) + v.orbit r) = v.lineNorm scales (v.orbit r) (v.slice r)
  have position := hv.position hr
  --> position : v.position r < v.lines ∧ v.bySlice (v.position r) = r
  simpa only [h.isFound, divmod two, h.key_eq, h.lines.orbit, h.norm, position, mul_comm 2 (v.orbit r), divmod (min_lt_of_left_lt two), View.lineNorm, if_neg present, hv.found hr] using
    h.found (v.position r * 2 + half) (by omega)

variable (ht : t < v.lines)
include ht

lemma present : ¬v.Absent (v.orbit (v.bySlice t)) (v.slice (v.bySlice t)) := (· _ (hv.permuted ht).1 rfl rfl)

lemma rowNorm_le (c) : letI s := v.slice (v.bySlice t); letI found := it.normAt (it.lines.key t c)
    v.rowNorm layers scales s c ≤ found ∧ (¬v.Absent (c / 2) (mirrorSlice layers s (c % 2)) → found ≤ v.rowNorm layers scales s c) := by
  have lt := hv.layers.all.lt (hv.line_lt (hv.permuted ht).1).2 (mod_two c)
  --> lt : mirrorSlice layers (v.slice (v.bySlice t)) (c % 2) < layers.size + 1
  rw [h.key_eq, View.rowNorm]
  --> ⊢ v.orbitNorm layers scales (c / 2) … ≤ it.normAt (mirrorSlice layers (v.slice (v.bySlice t)) (c % 2) * (32 * it.lines.groups) + c / 2) ∧ (¬v.Absent (c / 2) (mirrorSlice layers (v.slice (v.bySlice t)) (c % 2)) → it.normAt (mirrorSlice layers (v.slice (v.bySlice t)) (c % 2) * (32 * it.lines.groups) + c / 2) ≤ v.orbitNorm layers scales (c / 2) (mirrorSlice layers (v.slice (v.bySlice t)) (c % 2)))
  generalize mirrorSlice .. = s, c / 2 = k at lt ⊢
  --> s k : ℕ;  lt : s < layers.size + 1
  --> ⊢ v.orbitNorm layers scales k s ≤ it.normAt (s * (32 * it.lines.groups) + k) ∧ (¬v.Absent k s → it.normAt (s * (32 * it.lines.groups) + k) ≤ v.orbitNorm layers scales k s)
  have le {half} (two : half < 2) : v.lineNorm scales k (mirrorSlice layers s (min half (v.kind k))) ≤ it.normAt (s * (32 * it.lines.groups) + k) := by
    by_cases absent : v.Absent k (mirrorSlice layers s (min half (v.kind k)))
    --> absent : v.Absent k (mirrorSlice layers s (min half (v.kind k)))
    · simp [View.lineNorm, absent]
    --> absent : ¬v.Absent k (mirrorSlice layers s (min half (v.kind k)))
    · rw [← h.normAt_eq hv two absent, hv.layers.all.twice lt (min_lt_of_left_lt two)]
  refine ⟨max_le ?_ (le one_lt_two), fun present => le_max_of_le_left ?_⟩
  --> ⊢ v.lineNorm scales k s ≤ it.normAt (s * (32 * it.lines.groups) + k)
  · simpa [hv.layers.all.zero lt] using le two_pos
  --> present : ¬v.Absent k s  ⊢ it.normAt (s * (32 * it.lines.groups) + k) ≤ v.lineNorm scales k s
  · simpa [hv.layers.all.zero lt] using (h.normAt_eq hv two_pos present).le

lemma norm_eq : v.rowNorm layers scales (v.slice (v.bySlice t)) (2 * v.orbit (v.bySlice t)) = it.norm t := by
  have found := h.found (2 * t) (by omega)
  --> found : it.isFound (2 * t / 2) (2 * t % 2)
  have le := h.rowNorm_le hv ht (2 * v.orbit (v.bySlice t))
  --> le : v.rowNorm layers scales (v.slice (v.bySlice t)) (2 * v.orbit (v.bySlice t)) ≤ it.normAt (it.lines.key t (2 * v.orbit (v.bySlice t))) ∧ (¬v.Absent (2 * v.orbit (v.bySlice t) / 2) (mirrorSlice layers (v.slice (v.bySlice t)) (2 * v.orbit (v.bySlice t) % 2)) → it.normAt (it.lines.key t (2 * v.orbit (v.bySlice t))) ≤ v.rowNorm layers scales (v.slice (v.bySlice t)) (2 * v.orbit (v.bySlice t)))
  simp [h.isFound, h.lines.orbit, hv.layers.all.zero (hv.line_lt (hv.permuted ht).1).2, h.present hv ht] at found le
  --> found : it.normAt (it.lines.key t (2 * v.orbit (v.bySlice t))) = it.norm t
  --> le : v.rowNorm layers scales (v.slice (v.bySlice t)) (2 * v.orbit (v.bySlice t)) ≤ it.normAt (it.lines.key t (2 * v.orbit (v.bySlice t))) ∧ it.normAt (it.lines.key t (2 * v.orbit (v.bySlice t))) ≤ v.rowNorm layers scales (v.slice (v.bySlice t)) (2 * v.orbit (v.bySlice t))
  omega

lemma link_eq (hr : r < v.lines) (cases : first = 0 ∨ first = v.lines) (span : it.candidates (first + t) = spanOf v.firstEntry r) (c : h.large.At (first + t) e k) :
    it.link k / 4294967296 = (v.entry e).source ∧ it.link k % 2 = (v.entry e).sign ∧ it.link k / 2 % 2 = (v.entry e).column % 2 ∧ it.target k < v.lines ∧
    v.slice (v.bySlice (it.target k)) = mirrorSlice layers (v.slice (v.bySlice t)) ((v.entry e).column % 2) ∧ v.orbit (v.bySlice (it.target k)) = (v.entry e).column / 2 := by
  have mem : e ∈ members v.firstEntry r := by simpa only [span] using! c.mem
  have word := h.link k
  --> word : it.link k = let choice := choiceOf (it.large.kept.packed k); let entry := v.entry choice.candidate; let wanted := it.lines.key (choice.row % v.lines) entry.column; let t := min (it.lines.guess wanted) (v.lines - 1); if it.lines.base (2 * t) + it.lines.orbit t = wanted then entry.source * 4294967296 + 8 * t + (4 + 2 * (entry.column % 2) + entry.sign) else 0
  simp only [c.packed, show (first + t) % v.lines = t by rcases cases with rfl | rfl <;> simp [Nat.mod_eq_of_lt ht]] at word
  --> word : it.link k = if it.lines.base (2 * min (it.lines.guess (it.lines.key t (v.entry e).column)) (v.lines - 1)) + it.lines.orbit (min (it.lines.guess (it.lines.key t (v.entry e).column)) (v.lines - 1)) = it.lines.key t (v.entry e).column then (v.entry e).source * 4294967296 + 8 * min (it.lines.guess (it.lines.key t (v.entry e).column)) (v.lines - 1) + (4 + 2 * ((v.entry e).column % 2) + (v.entry e).sign) else 0
  generalize own : min _ (v.lines - 1) = next at word
  --> next : ℕ;  own : min (it.lines.guess (it.lines.key t (v.entry e).column)) (v.lines - 1) = next
  --> word : it.link k = if it.lines.base (2 * next) + it.lines.orbit next = it.lines.key t (v.entry e).column then (v.entry e).source * 4294967296 + 8 * next + … else 0
  have lt : next < v.lines := by omega
  have wide {k} (hk : k < v.orbits) : k < 32 * it.lines.groups := by rw [h.lines.groups]; /-> ⊢ k < 32 * (v.orbits / 32 + 1) -/ omega
  obtain ⟨orbit, slice⟩ := hv.line_lt (hv.permuted lt).1
  --> orbit : v.orbit (v.bySlice next) < v.orbits;  slice : v.slice (v.bySlice next) < layers.size + 1
  split_ifs at word with same
  swap
  --> same : ¬it.lines.base (2 * next) + it.lines.orbit next = it.lines.key t (v.entry e).column
  --> word : it.link k = 0
  · exact (h.transposed k c.lt word).elim
  --> same : it.lines.base (2 * next) + it.lines.orbit next = it.lines.key t (v.entry e).column
  --> word : it.link k = (v.entry e).source * 4294967296 + 8 * next + (4 + 2 * ((v.entry e).column % 2) + (v.entry e).sign)
  simp only [h.key_eq, pair_eq (wide (hv.column_lt hr mem)), h.lines.base, h.lines.orbit, divmod (wide orbit), mul_comm 2, Nat.mul_mod_left, Nat.mul_div_cancel _ two_pos, hv.layers.all.zero slice] at same
  --> same : v.slice (v.bySlice next) = mirrorSlice layers (v.slice (v.bySlice t)) ((v.entry e).column % 2) ∧ v.orbit (v.bySlice next) = (v.entry e).column / 2
  have := And.intro h.large.kept.chunks.small.1 (hv.entry hr mem).2.1
  --> this : 2 * v.lines < 1073741824 ∧ (v.entry e).sign < 2
  rw [show it.target k = next by unfold target; /-> ⊢ it.link k % 4294967296 / 8 = next -/ omega]
  --> ⊢ … ∧ it.link k % 2 = (v.entry e).sign ∧ … ∧ next < v.lines ∧ v.slice (v.bySlice next) = … ∧ v.orbit (v.bySlice next) = (v.entry e).column / 2
  omega

lemma row (hr : r < v.lines) (orbit : v.orbit r = v.orbit (v.bySlice t)) (cases : first = 0 ∨ first = v.lines) (span : it.candidates (first + t) = spanOf v.firstEntry r)
    (weights : ∀ e ∈ members v.firstEntry r, W (2 * v.orbit r) (v.entry e).column (v.entry e).source = if h.large.Passes (first + t) e then v.value (v.entry e).source else 0) :
    it.Row layers first t (v.masked layers W (v.slice r)) := by
  have row : first + t < 2 * v.lines := by omega
  constructor <;> rw [funext h.start]
  --> ⊢ ∀ k ∈ members it.large.kept.start (first + t), it.target k < v.lines ∧ v.slice (v.bySlice (it.target k)) = mirrorSlice layers (v.slice (v.bySlice t)) (it.link k / 2 % 2)
  · exact fun k hk => (h.large.at_of_mem row hk).elim fun e c => by simp only [h.link_eq hv ht hr cases span c, and_self]
  --> ⊢ ∀ (x : ↥v.states → ℝ), v.vec (2 * v.orbit (v.bySlice t)) ⬝ᵥ v.masked layers W (v.slice r) *ᵥ x = ∑ k ∈ members it.large.kept.start (first + t), (-1) ^ (it.link k % 2) * v.value (it.link k / 4294967296) * v.vec (flip (2 * v.orbit (v.bySlice (it.target k))) (it.link k / 2 % 2)) ⬝ᵥ x
  intro x
  --> x : ↥v.states → ℝ
  rw [← orbit, hv.masked_row hr, h.large.keeps.sum_index row, span]
  refine sum_congr rfl fun e he => ?_
  --> e : ℕ;  he : e ∈ indices (spanOf v.firstEntry r)
  --> ⊢ W (2 * v.orbit r) (v.entry e).column (v.entry e).source * v.term (v.entry e) x = if ⋯.Passes (first + t) e then (-1) ^ (it.link (it.large.kept.index (first + t) e) % 2) * v.value (it.link (it.large.kept.index (first + t) e) / 4294967296) * v.vec (flip (2 * v.orbit (v.bySlice (it.target (it.large.kept.index (first + t) e)))) (it.link (it.large.kept.index (first + t) e) / 2 % 2)) ⬝ᵥ x else 0
  rw [weights e he]
  --> ⊢ (if ⋯.Passes (first + t) e then v.value (v.entry e).source else 0) * v.term (v.entry e) x = …
  split_ifs with passes
  --> passes : ⋯.Passes (first + t) e  ⊢ v.value (v.entry e).source * v.term (v.entry e) x = …
  · simp only [h.link_eq hv ht hr cases span ⟨row, span ▸ he, passes, rfl⟩, flip_even, Nat.mod_mod, Nat.div_add_mod, View.term]; /-> ⊢ v.value (v.entry e).source * ((-1) ^ (v.entry e).sign * v.vec (v.entry e).column ⬝ᵥ x) = (-1) ^ (v.entry e).sign * v.value (v.entry e).source * v.vec (v.entry e).column ⬝ᵥ x -/ ring
  --> passes : ¬⋯.Passes (first + t) e  ⊢ 0 * v.term (v.entry e) x = 0
  · exact zero_mul _

theorem slice_row : it.Row layers 0 t (v.B layers (v.slice (v.bySlice t))) :=
  h.row (W := fun _ _ => v.value) hv ht (hv.permuted ht).1 rfl (.inl rfl) (by simp [h.candidates, ht]) (by simp [Prune.Ok.Passes, h.mass, ht])

omit hv in
lemma mass_eq (e) : it.mass (v.lines + t) e = (v.entry e).level + it.normAt (it.lines.key t (v.entry e).column) + it.norm t := by simp [h.mass, Nat.mod_eq_of_lt ht]

omit hv ht in
lemma candidates_eq : it.candidates (v.lines + t) = cornerEntries v (v.orbit (v.bySlice t)) := by simp [h.candidates, h.lines.orbit, cornerEntries]

lemma passes_iff (he : e ∈ members v.firstEntry (cornerLine v (v.orbit (v.bySlice t)))) :
    scales.cutoff + 65536 ≤ (v.item (v.entry e).source).level + v.rowNorm layers scales (v.slice (v.bySlice t)) (v.entry e).column + it.norm t ↔ h.large.Passes (v.lines + t) e := by
  have lt := (hv.corner (hv.line_lt (hv.permuted ht).1).1).1
  --> lt : cornerLine v (v.orbit (v.bySlice t)) < v.lines
  obtain ⟨le, ge⟩ := h.rowNorm_le hv ht (v.entry e).column
  --> le : v.rowNorm layers scales (v.slice (v.bySlice t)) (v.entry e).column ≤ it.normAt (it.lines.key t (v.entry e).column)
  --> ge : ¬v.Absent ((v.entry e).column / 2) (mirrorSlice layers (v.slice (v.bySlice t)) ((v.entry e).column % 2)) → it.normAt (it.lines.key t (v.entry e).column) ≤ v.rowNorm layers scales (v.slice (v.bySlice t)) (v.entry e).column
  have link (passes) := h.link_eq hv ht lt (.inr rfl) h.candidates_eq ⟨by omega, by rwa [h.candidates_eq], passes, rfl⟩
  replace ge (passes) := ge (by simpa only [link passes] using h.present hv (link passes).2.2.2.1)
  --> ge : ⋯.Passes (v.lines + t) e → …
  simp only [Prune.Ok.Passes, h.mass_eq ht, h.limit, hv.entry lt he] at ge ⊢
  --> ge : scales.cutoff + 65536 ≤ (v.item (v.entry e).source).level + … + it.norm t → it.normAt (it.lines.key t (v.entry e).column) ≤ …
  --> ⊢ … ↔ scales.cutoff + 65536 ≤ (v.item (v.entry e).source).level + it.normAt (it.lines.key t (v.entry e).column) + it.norm t
  omega

theorem pruned_row : it.Row layers v.lines t (v.pruned layers scales (v.slice (v.bySlice t))) := by
  obtain ⟨lt, orbit, slice⟩ := hv.corner (hv.line_lt (hv.permuted ht).1).1
  --> lt : cornerLine v (v.orbit (v.bySlice t)) < v.lines
  --> orbit : v.orbit (cornerLine v (v.orbit (v.bySlice t))) = v.orbit (v.bySlice t)
  --> slice : v.slice (cornerLine v (v.orbit (v.bySlice t))) = layers.size
  rw [View.pruned, ← slice]
  --> ⊢ it.Row layers v.lines t (v.masked layers (fun a b u => if scales.cutoff + 65536 ≤ (v.item u).level + v.rowNorm layers scales (v.slice (v.bySlice t)) b + v.rowNorm layers scales (v.slice (v.bySlice t)) a then v.value u else 0) (v.slice (cornerLine v (v.orbit (v.bySlice t)))))
  exact h.row hv ht lt orbit (.inr rfl) h.candidates_eq fun e he => by simp only [orbit, h.norm_eq hv ht, h.passes_iff hv ht he]

lemma le_rowLoss (below : ∀ b, |x b| ≤ cap 1 (v.rowNorm layers scales (v.slice (v.bySlice t)) b)) :
    |v.vec (2 * v.orbit (v.bySlice t)) ⬝ᵥ (v.C layers - v.pruned layers scales (v.slice (v.bySlice t))) *ᵥ x| * cap 1 (it.norm t) ≤ h.large.rowLoss 2 0 (v.lines + t) := by
  obtain ⟨lt, orbit, slice⟩ := hv.corner (hv.line_lt (hv.permuted ht).1).1
  --> lt : cornerLine v (v.orbit (v.bySlice t)) < v.lines
  --> orbit : v.orbit (cornerLine v (v.orbit (v.bySlice t))) = v.orbit (v.bySlice t)
  --> slice : v.slice (cornerLine v (v.orbit (v.bySlice t))) = layers.size
  have rows (W) := And.intro (hv.line (w := v.value) (x := x) lt) (hv.masked_row (W := W) (x := x) lt)
  rw [orbit, slice] at rows
  grw [sub_mulVec, dotProduct_sub, View.pruned, (rows 0).1, (rows _).2, ← sum_sub_distrib, abs_sum_le_sum_abs, sum_mul, h.norm_eq hv ht]
  swap
  --> ⊢ 0 ≤ cap 1 (it.norm t)
  · exact cap_nn
  --> ⊢ ∑ i ∈ members v.firstEntry (cornerLine v (v.orbit (v.bySlice t))), |v.value (v.entry i).source * v.term (v.entry i) x - (if scales.cutoff + 65536 ≤ (v.item (v.entry i).source).level + v.rowNorm layers scales (v.slice (v.bySlice t)) (v.entry i).column + it.norm t then v.value (v.entry i).source else 0) * v.term (v.entry i) x| * cap 1 (it.norm t) ≤ ⋯.rowLoss 2 0 (v.lines + t)
  refine (sum_le_sum fun e he => ?_).trans_eq (sum_congr (congrArg indices h.candidates_eq.symm) fun _ _ => rfl)
  --> e : ℕ;  he : e ∈ members v.firstEntry (cornerLine v (v.orbit (v.bySlice t)))
  --> ⊢ |v.value (v.entry e).source * v.term (v.entry e) x - (if scales.cutoff + 65536 ≤ (v.item (v.entry e).source).level + v.rowNorm layers scales (v.slice (v.bySlice t)) (v.entry e).column + it.norm t then v.value (v.entry e).source else 0) * v.term (v.entry e) x| * cap 1 (it.norm t) ≤ ⋯.loss 2 0 (v.lines + t) e
  obtain ⟨mem, -, level⟩ := hv.entry lt he
  --> mem : (v.entry e).column ∈ v.states;  level : (v.entry e).level = (v.item (v.entry e).source).level
  have le := (h.rowNorm_le hv ht (v.entry e).column).1
  --> le : v.rowNorm layers scales (v.slice (v.bySlice t)) (v.entry e).column ≤ it.normAt (it.lines.key t (v.entry e).column)
  split_ifs with kept
  --> kept : scales.cutoff + 65536 ≤ (v.item (v.entry e).source).level + v.rowNorm layers scales (v.slice (v.bySlice t)) (v.entry e).column + it.norm t
  --> ⊢ |… - v.value (v.entry e).source * v.term (v.entry e) x| * cap 1 (it.norm t) ≤ ⋯.loss 2 0 (v.lines + t) e
  · simpa using! h.large.loss_nn fun _ => le_rfl
  --> kept : ¬scales.cutoff + 65536 ≤ (v.item (v.entry e).source).level + v.rowNorm layers scales (v.slice (v.bySlice t)) (v.entry e).column + it.norm t
  --> ⊢ |… - 0 * v.term (v.entry e) x| * cap 1 (it.norm t) ≤ ⋯.loss 2 0 (v.lines + t) e
  rw [Prune.Ok.loss, if_neg (mt (h.passes_iff hv ht he).2 kept), h.mass_eq ht, zero_mul, sub_zero, level]
  --> ⊢ |…| * cap 1 (it.norm t) ≤ cap (2 + 1) ((v.item (v.entry e).source).level + it.normAt (it.lines.key t (v.entry e).column) + it.norm t)
  exact (((hv.stores _).exact.mul (Lev.mono (n := 1) (m := 1) ⟨by simpa [View.term, View.vec_state ⟨_, mem⟩] using below ⟨_, mem⟩⟩ (Nat.add_le_add_right le _))).abs.mul (.self (n := 1))).real

omit ht in
theorem le_loss : ∑ s ∈ range (layers.size + 1), l1 (v.heaviness scales) (v.B layers s * (v.C layers - v.pruned layers scales s) * v.B layers s) ≤ scales.loss := by
  let f k s := if v.Absent k s then 0 else h.large.rowLoss 2 0 (v.lines + v.position (v.find k s))
  have own {t} (ht : t < v.lines) : f (v.orbit (v.bySlice t)) (v.slice (v.bySlice t)) = h.large.rowLoss 2 0 (v.lines + t) := by simp [f, h.present hv ht, hv.found, hv.permuted ht]
  have total : ∑ k ∈ range v.orbits, ∑ s ∈ range (layers.size + 1), f k s ≤ lostBy it.large 2 := by
    grw [← hv.sum_lines f fun _ _ _ _ => (if_pos ·), ← hv.positions.sum, sum_ext @own, ← h.large.sum_last, congrArg range (two_mul _), sum_range_add]
    --> ⊢ ∑ i ∈ range v.lines, ⋯.rowLoss 2 0 (v.lines + i) ≤ ∑ x ∈ range v.lines, ⋯.rowLoss 2 0 x + ∑ x ∈ range v.lines, ⋯.rowLoss 2 0 (v.lines + x)
    exact le_add_of_nonneg_left (sum_nonneg fun _ _ => h.large.rowLoss_nn _)
  refine (sum_mono (g := fun s => ∑ a : v.states, f (a / 2) (mirrorSlice layers s (a % 2))) fun s hs => (l1_conj (fun _ => cap_nn) View.part_symm (hv.le_rowNorm hs)).trans (sum_le_sum fun a _ => ?_)).trans ?_
  --> s : ℕ;  hs : s < layers.size + 1;  a : ↥v.states;  x✝ : a ∈ univ
  --> ⊢ (fun a => if v.Absent (↑a / 2) (mirrorSlice layers s (↑a % 2)) then 0 else cap 1 (v.rowNorm layers scales s ↑a)) a * ∑ b, |… a b| * (fun a => if v.Absent (↑a / 2) (mirrorSlice layers s (↑a % 2)) then 0 else cap 1 (v.rowNorm layers scales s ↑a)) b ≤ f (↑a / 2) (mirrorSlice layers s (↑a % 2))
  · beta_reduce
    --> ⊢ ((if … then 0 else …) * ∑ b, … * if v.Absent (↑b / 2) (mirrorSlice layers s (↑b % 2)) then 0 else cap 1 (v.rowNorm layers scales s ↑b)) ≤ …
    split_ifs with absent
    --> absent : v.Absent (↑a / 2) (mirrorSlice layers s (↑a % 2))
    --> ⊢ (0 * ∑ b, |(v.C layers - v.pruned layers scales s) a b| * if v.Absent (↑b / 2) (mirrorSlice layers s (↑b % 2)) then 0 else cap 1 (v.rowNorm layers scales s ↑b)) ≤ f (↑a / 2) (mirrorSlice layers s (↑a % 2))
    · simp [f, absent]
    --> absent : ¬v.Absent (↑a / 2) (mirrorSlice layers s (↑a % 2))
    --> ⊢ (cap 1 (v.rowNorm layers scales s ↑a) * ∑ b, |(v.C layers - v.pruned layers scales s) a b| * if v.Absent (↑b / 2) (mirrorSlice layers s (↑b % 2)) then 0 else cap 1 (v.rowNorm layers scales s ↑b)) ≤ f (↑a / 2) (mirrorSlice layers s (↑a % 2))
    obtain ⟨r, hr, orbit, slice, -⟩ := (hv.lineOf ..).resolve_left (absent ·.2)
    --> r : ℕ;  hr : r < v.lines;  orbit : v.orbit r = ↑a / 2
    --> slice : v.slice r = mirrorSlice layers s (↑a % 2)
    obtain ⟨t, ht, rfl⟩ := hv.positions.surj r (mem_range.2 hr)
    --> t : ℕ;  ht : t ∈ range v.lines;  hr : v.bySlice t < v.lines;  orbit : v.orbit (v.bySlice t) = ↑a / 2
    --> slice : v.slice (v.bySlice t) = mirrorSlice layers s (↑a % 2)
    rw [mem_range] at ht
    --> ht : t < v.lines
    have norm : v.rowNorm layers scales s a = it.norm t := by simp [← h.norm_eq hv ht, View.rowNorm, orbit, slice, hv.layers.all.zero (hv.layers.all.lt hs (mod_two a))]
    rw [norm, ← le_div_iff₀' (cap_pos ..)]
    --> ⊢ (∑ b, …) ≤ … / cap 1 (it.norm t)
    refine abs_row (fun _ => ite_nonneg le_rfl cap_nn) fun z below => ?_
    --> z : ↥v.states → ℝ
    --> below : ∀ (a : ↥v.states), |z a| ≤ if v.Absent (↑a / 2) (mirrorSlice layers s (↑a % 2)) then 0 else cap 1 (v.rowNorm layers scales s ↑a)
    --> ⊢ |… a ⬝ᵥ z| ≤ …
    grw [le_div_iff₀ (cap_pos ..), ← orbit, ← slice, own ht, ← h.le_rowLoss (x := v.mirror a z) hv ht fun b => ?_]
    --> ⊢ … * cap 1 (it.norm t) ≤ |v.vec (2 * v.orbit (v.bySlice t)) ⬝ᵥ (v.C layers - v.pruned layers scales (v.slice (v.bySlice t))) *ᵥ v.mirror (↑a) z| * cap 1 (it.norm t)
    · rw [← mulVec, ← v.vec_state (x := _ *ᵥ z), orbit, slice, sub_mulVec, sub_mulVec, dotProduct_sub, dotProduct_sub, (hv.corner_reflects _).first, (hv.pruned_reflects hs (mod_two _)).first]
    --> b : ↥v.states  ⊢ |v.mirror (↑a) z b| ≤ cap 1 (v.rowNorm layers scales (v.slice (v.bySlice t)) ↑b)
    grw [← View.mirror_mod, View.mirror_twin, abs_mul, abs_neg_one_pow, one_mul, below, slice, hv.rowNorm_twin hs (mod_two a)]
    --> ⊢ (if v.Absent (↑(v.twin (↑a % 2) b) / 2) (mirrorSlice layers s (↑(v.twin (↑a % 2) b) % 2)) then 0 else cap 1 (v.rowNorm layers scales (mirrorSlice layers s (↑a % 2)) ↑b)) ≤ cap 1 (v.rowNorm layers scales (mirrorSlice layers s (↑a % 2)) ↑b)
    split_ifs <;> simp
  --> ⊢ ∑ i ∈ range (layers.size + 1), ∑ a, f (↑a / 2) (mirrorSlice layers i (↑a % 2)) ≤ scales.loss
  grw [sum_comm, sum_congr rfl fun (a : v.states) _ => hv.layers.all.sum (mod_two a) (f (a / 2)), v.sum_states fun a => ∑ s ∈ range _, f (a / 2) s, ← h.light, ← total, mul_sum]
  --> ⊢ ∑ k ∈ range v.orbits, (∑ s ∈ range (layers.size + 1), f (2 * k / 2) s + if v.kind k = 0 then ∑ s ∈ range (layers.size + 1), f ((2 * k + 1) / 2) s else 0) ≤ ∑ i ∈ range v.orbits, 2 * ∑ s ∈ range (layers.size + 1), f i s
  refine sum_mono fun k _ => ?_
  --> k : ℕ;  x✝ : k < v.orbits  ⊢ … ≤ 2 * ∑ s ∈ range (layers.size + 1), f k s
  have : 0 ≤ ∑ s ∈ range (layers.size + 1), f k s := sum_nonneg fun _ _ => ite_nonneg le_rfl (h.large.rowLoss_nn _)
  simp only [Nat.mul_add_div two_pos, Nat.mul_div_cancel_left _ two_pos, Nat.reduceDiv, add_zero]
  --> ⊢ (∑ x ∈ range (layers.size + 1), f k x + if v.kind k = 0 then ∑ x ∈ range (layers.size + 1), f k x else 0) ≤ 2 * ∑ x ∈ range (layers.size + 1), f k x
  split_ifs <;> linarith

-- Left out here: 9 repetitive declarations (HasMean, cos, mul, …, tones).
end Ok
end Links
end
end Check
namespace Check
open Finset Matrix Real Chance Ising
noncomputable section
variable {v : View} {layers : Layers} {scales : Scales} {point : Point} {c e k l n p r s t lanes lane first : ℕ} {d : Draw} {claims : ℕ → ℕ → ℕ → ℕ} {divisor : ℕ → ℕ} {g : ℕ → ℝ} {θ : ℝ}
  {A B : Matrix v.states v.states ℝ}
namespace View
variable (v layers scales divisor)

def multiplicity (k : ℕ) : ℕ := 2 - min (v.kind k) 1

def signs (p c : ℕ) : ℝ := if v.kind (c / 2) = 0 ∨ v.kind (c / 2) / 2 % 2 = p then (-1) ^ (c % 2 * p) else 0

def tones (lanes lane : ℕ) (θ : ℝ) (a : v.states) : ℝ := v.signs (lane % 2) a * (probeScale v divisor (a / 2) * tone lanes (lane / 2) θ (a / 2))

def volume (k : ℕ) : ℕ := v.multiplicity k * probeScale v divisor k ^ 2

def chord (lanes : ℕ) (g : ℕ → ℝ) (A B : Matrix v.states v.states ℝ) (θ : ℝ) : ℝ :=
  ∑ lane ∈ range (2 * lanes), ∑ a : v.states, g (a / 2) * (A *ᵥ v.tones divisor lanes lane θ) a * (B *ᵥ v.tones divisor lanes lane θ) a

def cube (s : ℕ) := v.B layers s * v.pruned layers scales s * v.B layers s

def defect := ∑ s ∈ range layers.size, v.cube layers scales s - v.cube layers scales layers.size

structure Parity (p : ℕ) (X : ℕ → v.states → ℝ) : Prop where
  flip : ∀ s < layers.size + 1, ∀ half < 2, ∀ c, v.vec (flip c half) ⬝ᵥ X s = (-1) ^ (half * p) * v.vec c ⬝ᵥ X (mirrorSlice layers s half)

variable {v layers scales divisor} {X Y : ℕ → v.states → ℝ} {x y : v.states → ℝ}

lemma vec_scale (g : ℕ → ℝ) : (v.vec c ⬝ᵥ fun a => g (a / 2) * x a) = g (c / 2) * v.vec c ⬝ᵥ x := by simp [vec_dot, mul_left_comm]

lemma vec_signs (g : ℕ → ℝ) : (v.vec c ⬝ᵥ fun a => v.signs p a * g (a / 2)) = v.signs p c * if c / 2 < v.orbits then g (c / 2) else 0 := by
  suffices (-1) ^ parityOf v.kind c * v.signs p (stateOf v.kind c) = v.signs p c by simp [vec_dot, stateOf_mem, ← this, mul_assoc]
  obtain ⟨k, rfl | rfl⟩ := c.even_or_odd'
  --> k : ℕ  ⊢ (-1) ^ parityOf v.kind (2 * k) * v.signs p (stateOf v.kind (2 * k)) = v.signs p (2 * k)
  · simp
  --> k : ℕ
  --> ⊢ (-1) ^ parityOf v.kind (2 * k + 1) * v.signs p (stateOf v.kind (2 * k + 1)) = v.signs p (2 * k + 1)
  by_cases e : v.kind k = 0 <;> simp +contextual [code_odd, e, signs, Nat.mul_add_div, neg_one_pow_eq_pow_mod_two (v.kind k / 2)]

lemma vec_tones (hk : k < v.orbits) : v.vec (2 * k) ⬝ᵥ v.tones divisor lanes lane θ = v.signs (lane % 2) (2 * k) * (probeScale v divisor k * tone lanes (lane / 2) θ k) :=
  (vec_signs fun k => probeScale v divisor k * tone lanes (lane / 2) θ k).trans (by simp [hk])

lemma sum_signs (a b : v.states) : (∑ p ∈ range 2, v.signs p a * v.signs p b) * (if a.1 / 2 = b / 2 then 1 else 0) = if a = b then v.multiplicity (a / 2) else 0 := by
  have := And.intro (state_eq a).1 (state_eq b).1
  --> this : stateOf v.kind ↑a = ↑a ∧ stateOf v.kind ↑b = ↑b
  simp only [Subtype.ext_iff, Nat.ext_div_mod_iff 2 a b]
  --> ⊢ … = ↑(if ↑a / 2 = ↑b / 2 ∧ ↑a % 2 = ↑b % 2 then v.multiplicity (↑a / 2) else 0)
  by_cases e : a.1 / 2 = b / 2
  swap
  --> e : ¬↑a / 2 = ↑b / 2
  · simp [e]
  --> e : ↑a / 2 = ↑b / 2
  simp only [stateOf, e] at this
  --> this : ↑a - min (↑a % 2) (v.kind (↑b / 2)) = ↑a ∧ ↑b - min (↑b % 2) (v.kind (↑b / 2)) = ↑b
  by_cases kind : v.kind (b / 2) = 0
  --> kind : v.kind (↑b / 2) = 0
  · rcases a.1.mod_two_eq_zero_or_one with ha | ha <;> rcases b.1.mod_two_eq_zero_or_one with hb | hb <;> norm_num [sum_range_succ, signs, multiplicity, e, kind, ha, hb]
  --> kind : ¬v.kind (↑b / 2) = 0
  · simp [signs, multiplicity, e, kind, show a.1 % 2 = 0 ∧ b.1 % 2 = 0 ∧ 1 ≤ v.kind (b / 2) by omega, Nat.le_of_lt_succ (mod_two _)]

namespace Parity

lemma signs (g : ℕ → ℝ) : v.Parity layers p fun _ a => v.signs p a * g (a / 2) := ⟨fun _ _ half _ c => by
  --> ⊢ (v.vec (Check.flip c half) ⬝ᵥ fun a => v.signs p ↑a * g (↑a / 2)) = (-1) ^ (half * p) * v.vec c ⬝ᵥ fun a => v.signs p ↑a * g (↑a / 2)
  have : Check.flip c half % 2 = (half + c) % 2 := by unfold Check.flip; /-> ⊢ (c / 2 * 2 + (c + half) % 2) % 2 = (half + c) % 2 -/ omega
  rw [vec_signs, vec_signs, ← mul_assoc, flip_div]
  --> ⊢ (v.signs p (Check.flip c half) * if c / 2 < v.orbits then g (c / 2) else 0) = (-1) ^ (half * p) * v.signs p c * if c / 2 < v.orbits then g (c / 2) else 0
  congr 1
  --> ⊢ v.signs p (Check.flip c half) = (-1) ^ (half * p) * v.signs p c
  simp [View.signs, this, pow_mul, ← neg_one_pow_eq_pow_mod_two, pow_add, mul_pow]⟩

lemma tones : v.Parity layers (lane % 2) fun _ => v.tones divisor lanes lane θ := signs fun k => probeScale v divisor k * tone lanes (lane / 2) θ k

variable (h : v.Parity layers p X)
include h

lemma code (hs : s < layers.size + 1) (c) : v.vec c ⬝ᵥ X s = (-1) ^ (c % 2 * p) * v.vec (2 * (c / 2)) ⬝ᵥ X (mirrorSlice layers s (c % 2)) := by
  rw [← h.flip s hs _ (mod_two c), flip_mod, flip_even, Nat.div_add_mod]

lemma mul {A : ℕ → Matrix v.states v.states ℝ} (hA : ∀ s < layers.size + 1, ∀ half < 2, v.Reflects half (A s) (A (mirrorSlice layers s half))) :
    v.Parity layers p fun s => A s *ᵥ X s := ⟨fun s hs half two c => by
  --> ⊢ v.vec (Check.flip c half) ⬝ᵥ A s *ᵥ X s = (-1) ^ (half * p) * v.vec c ⬝ᵥ A (mirrorSlice layers s half) *ᵥ X (mirrorSlice layers s half)
  rw [← vec_mirror, ← hA s hs half two, ← smul_eq_mul, ← dotProduct_smul, ← mulVec_smul]
  --> ⊢ v.vec c ⬝ᵥ A (mirrorSlice layers s half) *ᵥ v.mirror half (X s) = v.vec c ⬝ᵥ A (mirrorSlice layers s half) *ᵥ (-1) ^ (half * p) • X (mirrorSlice layers s half)
  congr 2 with a
  --> a : ↥v.states  ⊢ v.mirror half (X s) a = ((-1) ^ (half * p) • X (mirrorSlice layers s half)) a
  exact (h.flip s hs half two a).trans (by simp)⟩

lemma add (other : v.Parity layers p Y) : v.Parity layers p fun s => X s + Y s := ⟨fun s hs half two c => by simp [h.flip s hs half two, other.flip s hs half two, mul_add]⟩

lemma dot (other : v.Parity layers p Y) (ok : layers.Ok n) (g : ℕ → ℝ) : ∑ a : v.states, g (a / 2) * X layers.size a * Y layers.size a =
    ∑ k ∈ range v.orbits, g k * v.vec (2 * k) ⬝ᵥ X layers.size * v.vec (2 * k) ⬝ᵥ Y layers.size * v.multiplicity k := by
  refine (dot_eq ..).trans (sum_ext fun k _ => ?_)
  --> k : ℕ;  x✝ : k < v.orbits
  --> ⊢ ((v.vec (2 * k) ⬝ᵥ fun a => g (↑a / 2) * X layers.size a) * v.vec (2 * k) ⬝ᵥ Y layers.size + if v.kind k = 0 then (v.vec (2 * k + 1) ⬝ᵥ fun a => g (↑a / 2) * X layers.size a) * v.vec (2 * k + 1) ⬝ᵥ Y layers.size else 0) = …
  simp only [vec_scale, show 2 * k + 1 = Check.flip (2 * k) 1 by simp, h.flip _ (lt_add_one _) 1 one_lt_two, other.flip _ (lt_add_one _) 1 one_lt_two, ok.corner one_lt_two, flip_div, multiplicity]
  --> ⊢ (g (2 * k / 2) * v.vec (2 * k) ⬝ᵥ X layers.size * v.vec (2 * k) ⬝ᵥ Y layers.size + if v.kind k = 0 then g (2 * k / 2) * ((-1) ^ (1 * p) * v.vec (2 * k) ⬝ᵥ X layers.size) * ((-1) ^ (1 * p) * v.vec (2 * k) ⬝ᵥ Y layers.size) else 0) = … * ↑(2 - min (v.kind k) 1)
  split_ifs with e
  --> e : v.kind k = 0
  --> ⊢ g (2 * k / 2) * v.vec (2 * k) ⬝ᵥ X layers.size * v.vec (2 * k) ⬝ᵥ Y layers.size + g (2 * k / 2) * ((-1) ^ (1 * p) * v.vec (2 * k) ⬝ᵥ X layers.size) * ((-1) ^ (1 * p) * v.vec (2 * k) ⬝ᵥ Y layers.size) = g k * v.vec (2 * k) ⬝ᵥ X layers.size * v.vec (2 * k) ⬝ᵥ Y layers.size * ↑(2 - min (v.kind k) 1)
  · rcases neg_one_pow_eq_or ℝ p with sign | sign <;> simp [e, sign, mul_two]
  --> e : ¬v.kind k = 0
  --> ⊢ g (2 * k / 2) * v.vec (2 * k) ⬝ᵥ X layers.size * v.vec (2 * k) ⬝ᵥ Y layers.size + 0 = g k * v.vec (2 * k) ⬝ᵥ X layers.size * v.vec (2 * k) ⬝ᵥ Y layers.size * ↑(2 - min (v.kind k) 1)
  · simp [Nat.one_le_iff_ne_zero.2 e]

variable (hv : v.Ok layers)
include hv

lemma slices : v.Parity layers p fun s => v.B layers s *ᵥ X s := h.mul fun _ hs _ => hv.reflects hs

lemma corner : v.Parity layers p fun s => v.C layers *ᵥ X s := h.mul fun _ _ _ _ => hv.corner_reflects _

lemma pruned : v.Parity layers p fun s => v.pruned layers scales s *ᵥ X s := h.mul fun _ hs _ => hv.pruned_reflects hs

lemma cube : v.Parity layers p fun s => v.cube layers scales s *ᵥ X s := by simpa only [View.cube, ← mulVec_mulVec] using ((h.slices hv).pruned hv).slices hv

lemma total : v.Parity layers p fun _ => ∑ s ∈ range layers.size, X s - X layers.size := ⟨fun _ _ half two c => by
  --> ⊢ v.vec (Check.flip c half) ⬝ᵥ (∑ s ∈ range layers.size, X s - X layers.size) = (-1) ^ (half * p) * v.vec c ⬝ᵥ (∑ s ∈ range layers.size, X s - X layers.size)
  simp only [dotProduct_sub, dotProduct_sum, mul_sub, h.flip _ (lt_add_one _) half two, hv.layers.corner two]
  --> ⊢ ∑ i ∈ range layers.size, v.vec (Check.flip c half) ⬝ᵥ X i - (-1) ^ (half * p) * v.vec c ⬝ᵥ X layers.size = (-1) ^ (half * p) * ∑ i ∈ range layers.size, v.vec c ⬝ᵥ X i - (-1) ^ (half * p) * v.vec c ⬝ᵥ X layers.size
  rw [sum_ext fun s hs => h.flip s (by omega) half two c, ← mul_sum, hv.layers.slices.sum two (v.vec c ⬝ᵥ X ·)]⟩

end Parity

lemma Ok.parity (hv : v.Ok layers) (lane θ) : v.Parity layers (lane % 2) fun _ => v.defect layers scales *ᵥ v.tones divisor lanes lane θ := by
  simpa only [defect, sub_mulVec, sum_mulVec] using (Parity.tones.cube hv).total hv

end View

lemma HasMean.chord (pos : 0 < lanes) : HasMean (v.chord divisor lanes g A B) (∑ a : v.states, ∑ b, g (a / 2) * A a b * B a b * v.volume divisor (b / 2)) := by
  convert sum (s := univ) fun a : v.states => sum (s := univ) fun b : v.states => sum (s := univ) fun c : v.states =>
    ((tones pos (b / 2) (c / 2)).mul (∑ p ∈ range 2, v.signs p b * v.signs p c)).mul (g (a / 2) * A a c * B a b * probeScale v divisor (b / 2) * probeScale v divisor (c / 2)) using 3 with θ a _ b
  --> θ : ℝ
  --> ⊢ v.chord divisor lanes g A B θ = ∑ i, ∑ i_1, ∑ i_2, g (↑i / 2) * A i i_2 * B i i_1 * ↑(probeScale v divisor (↑i_1 / 2)) * ↑(probeScale v divisor (↑i_2 / 2)) * ((∑ p ∈ range 2, v.signs p ↑i_1 * v.signs p ↑i_2) * ∑ lane ∈ range lanes, tone lanes lane θ (↑i_1 / 2) * tone lanes lane θ (↑i_2 / 2))
  · simp only [View.chord, mul_comm 2, sum_pairs, mulVec, dotProduct, mul_sum, sum_mul, sum_comm (s := range _) (t := univ)]
    congr! 5 with a _ b _ c _ j _ p two
    --> a : ↥v.states;  a✝³ : a ∈ univ;  b : ↥v.states;  a✝² : b ∈ univ;  c : ↥v.states;  a✝¹ : c ∈ univ
    --> j : ℕ;  a✝ : j ∈ range lanes;  p : ℕ;  two : p ∈ range 2
    --> ⊢ g (↑a / 2) * (A a c * v.tones divisor lanes (j * 2 + p) θ c) * (B a b * v.tones divisor lanes (j * 2 + p) θ b) = g (↑a / 2) * A a c * B a b * ↑(probeScale v divisor (↑b / 2)) * ↑(probeScale v divisor (↑c / 2)) * (v.signs p ↑b * v.signs p ↑c * (tone lanes j θ (↑b / 2) * tone lanes j θ (↑c / 2)))
    simp only [View.tones, divmod (mem_range.1 two)]
    --> ⊢ g (↑a / 2) * (A a c * (v.signs p ↑c * (↑(probeScale v divisor (↑c / 2)) * tone lanes j θ (↑c / 2)))) * (B a b * (v.signs p ↑b * (↑(probeScale v divisor (↑b / 2)) * tone lanes j θ (↑b / 2)))) = …
    ring
  --> a : ↥v.states;  a✝¹ : a ∈ univ;  b : ↥v.states;  a✝ : b ∈ univ
  --> ⊢ … = ∑ i, g (↑a / 2) * A a i * B a b * ↑(probeScale v divisor (↑b / 2)) * ↑(probeScale v divisor (↑i / 2)) * ((∑ p ∈ range 2, v.signs p ↑b * v.signs p ↑i) * if ↑b / 2 = ↑i / 2 then 1 else 0)
  · simp only [View.sum_signs, Nat.cast_ite, Nat.cast_zero]
    --> ⊢ … = ∑ x, g (↑a / 2) * A a x * B a b * ↑(probeScale v divisor (↑b / 2)) * ↑(probeScale v divisor (↑x / 2)) * if b = x then ↑(v.multiplicity (↑b / 2)) else 0
    simp [View.volume]
    --> ⊢ g (↑a / 2) * A a b * B a b * (↑(v.multiplicity (↑b / 2)) * ↑(probeScale v divisor (↑b / 2)) ^ 2) = g (↑a / 2) * A a b * B a b * ↑(probeScale v divisor (↑b / 2)) * ↑(probeScale v divisor (↑b / 2)) * ↑(v.multiplicity (↑b / 2))
    ring

lemma View.sum_vec (c) (g : ℕ → ℝ) : ∑ a, |v.vec c a| * g (a / 2) = if c / 2 < v.orbits then g (c / 2) else 0 :=
  (sum_coe_sort v.states fun a => |if a = stateOf v.kind c then (-1) ^ parityOf v.kind c else 0| * g (a / 2)).trans (by simp [abs_ite, stateOf_mem])

lemma l1_one : l1 1 A = ∑ a, ∑ b, |A a b| := by simp [l1]

lemma l1_images {pair : ℕ → ℕ} {f : Mat} (le : ∀ u < n, ∀ half < 2, |f u half| ≤ g u) : l1 1 (∑ u ∈ range n, v.images (pair u) (f u)) ≤ 4 * ∑ u ∈ range n, g u := by
  have sum {n A g} := l1_sum (v := v) (n := n) (A := A) (g := g) (w := 1) fun _ => zero_le_one
  --> sum : ∀ {n : ℕ} {A : ℕ → Matrix ↥v.states ↥v.states ℝ} {g : ℕ → ℝ}, (∀ s < n, l1 1 (A s) ≤ g s) → l1 1 (∑ s ∈ range n, A s) ≤ ∑ s ∈ range n, g s
  have vec (c) : ∑ a, |v.vec c a| ≤ (1 : ℝ) := by simpa using (View.sum_vec (v := v) c 1).trans_le (ite_le_one le_rfl zero_le_one)
  rw [mul_sum]
  --> ⊢ l1 1 (∑ u ∈ range n, v.images (pair u) (f u)) ≤ ∑ i ∈ range n, 4 * g i
  refine sum fun u hu => (sum (g := fun _ => g u) fun m _ => ?_).trans (by simp)
  --> u : ℕ;  hu : u < n;  m : ℕ;  x✝ : m < 4  ⊢ l1 1 (f u (m % 2) • v.outer (pair u) m) ≤ g u
  simp only [l1_one, Matrix.smul_apply, View.outer, vecMulVec_apply, smul_eq_mul, abs_mul, ← mul_sum, ← sum_mul]
  --> ⊢ |f u (m % 2)| * ((∑ i, |v.vec (rowOf (pair u) m % 262144) i|) * ∑ i, |v.vec (rowOf (pair u) (m + 2) % 262144) i|) ≤ g u
  grw [vec, vec, ← le u hu _ (mod_two m), mul_one, mul_one]

structure Entries (k : ℕ) (A : Matrix v.states v.states ℝ) : Prop where
  lev : ∀ a b, Lev 0 k (A a b)

lemma View.Ok.entries (hv : v.Ok layers) {x : ℝ} (le : l1 1 A ≤ 4 * ∑ u ∈ range v.items, |v.value u| * x) (h : Lev 0 k x) : Entries (16000 + k) A := ⟨fun a b =>
  ((Lev.word (a := 4) (by decide)).mul (.count (fun u _ => ((Lev.two_pow 0).bound (E := ℝ) (by simpa using! (hv.stores u).fits.abs_le)).abs.mul h) (hv.items.trans (by decide)))).mono.bound
    (le.trans' (by grw [l1_one, ← single_le_sum (fun _ _ => by positivity) (mem_univ a), ← single_le_sum (fun _ _ => abs_nonneg _) (mem_univ b)]; /-> ⊢ ‖A a b‖ ≤ |A a b| -/ rfl))⟩

lemma View.Ok.card (hv : v.Ok layers) : Fintype.card v.states ≤ CODES := by grw [Fintype.card_coe, states, card_filter_le, card_range, hv.orbits.2]

lemma Lev.states {f : v.states → ℝ} (hv : v.Ok layers) (h : ∀ a, Lev n k (f a)) : Lev n (3840 + k) (∑ a, f a) := card (fun a _ => h a) (hv.card.trans (by decide))

lemma Entries.mul (hA : Entries k A) (hB : Entries l B) (hv : v.Ok layers) : Entries (3840 + (k + l)) (A * B) := ⟨fun _ _ => .states hv fun _ => (hA.lev ..).mul (hB.lev ..)⟩

structure Point.Carries (point : Point) (v : View) (layers : Layers) (p e : ℕ) (X : ℝ → ℕ → v.states → ℝ) (x : ℕ → ℕ) : Prop where
  parity : ∀ θ, v.Parity layers p (X θ)
  holds : ∀ t < v.lines, point.Agrees 16000 (fun θ => (2 ^ 95) ^ e * v.vec (2 * v.orbit (v.bySlice t)) ⬝ᵥ X θ (v.slice (v.bySlice t))) (x t)

namespace Residuals.Ok
variable {it : Residuals} {links : Links} (h : it.Ok v links divisor lanes claims point) (hv : v.Ok layers) (hl : links.Ok layers v scales) (ok : point.Ok d)
include h ok

lemma basis_eq (lt : k < 16000 * lanes) : point.Agrees 16000 (v.signs (lane % 2) (2 * k) * tone lanes (lane / 2) · k) (it.basis k lane) := by
  have := (unpair_lt lt).1
  --> this : k / lanes < 16000
  rw [h.basis]
  --> ⊢ point.Agrees 16000 … (if k % lanes = lane / 2 ∧ (v.kind k = 0 ∨ v.kind k / 2 % 2 = lane % 2) then point.basis (k / lanes + 1) else 0)
  exact (Point.Agrees.ite (fun _ => (ok.term (by omega)).mono this) fun _ => .zero).cast (by simp [View.signs, tone, ite_and])

include hv

lemma applied_eq {X x} (given : point.Carries v layers (lane % 2) e X (x · lane)) (lt : lane < it.width) (ht : t < v.lines) (row : links.Row layers first t A) :
    point.Agrees 16000 (fun θ => (2 ^ 95) ^ (e + 1) * v.vec (2 * v.orbit (v.bySlice t)) ⬝ᵥ A *ᵥ X θ (v.slice (v.bySlice t))) (it.applied first x (t * it.width + lane)) := by
  simp only [h.applied, divmod lt, h.residue, h.p, row.sum, mul_sum]
  refine .mod (.sum fun k hk => ok.folded ((((ok.residueOf _).signed _).1.mul (given.holds _ (row.target k hk).1)).cast fun θ => ?_))
  --> k : ℕ;  hk : k ∈ members links.start (first + t);  θ : ℝ  ⊢ (long)
  rw [(given.parity θ).flip _ (hv.line_lt (hv.permuted ht).1).2 _ (mod_two _), (row.target k hk).2, View.value, pow_add, pow_succ _ e]
  ac_rfl

variable (small : v.orbits ≤ 16000 * lanes)
include hl small

lemma third_eq (lt : lane < it.width) : point.Carries v layers (lane % 2) 3 (fun θ s => v.cube layers scales s *ᵥ v.tones divisor lanes lane θ) fun t => it.third (t * it.width + lane) := by
  have slices {e X x} (given : point.Carries v layers (lane % 2) e X (x · lane)) : point.Carries v layers (lane % 2) (e + 1) (fun θ s => v.B layers s *ᵥ X θ s) fun t => it.applied 0 x (t * it.width + lane) :=
    ⟨fun θ => (given.parity θ).slices hv, fun t ht => h.applied_eq hv ok given lt ht (hl.slice_row hv ht)⟩
  simp only [View.cube, ← mulVec_mulVec, h.third]
  --> ⊢ point.Carries v layers (lane % 2) 3 (fun θ s => v.B layers s *ᵥ v.pruned layers scales s *ᵥ v.B layers s *ᵥ v.tones divisor lanes lane θ) fun t => it.applied 0 (fun t lane => it.second (t * it.width + lane)) (t * it.width + lane)
  refine slices ⟨fun _ => (View.Parity.tones.slices hv).pruned hv, fun t ht => h.second _ ▸ h.applied_eq hv ok (X := fun θ s => v.B layers s *ᵥ v.tones divisor lanes lane θ) ?_ lt ht (hl.pruned_row hv ht)⟩
  --> t : ℕ;  ht : t < v.lines
  --> ⊢ point.Carries v layers (lane % 2) 1 (fun θ s => …) fun x => it.first (x * it.width + lane)
  simp only [h.first]
  --> ⊢ point.Carries v layers (lane % 2) 1 … fun x => it.applied 0 (fun t lane => it.probe (links.lines.orbit t * it.width + lane)) (x * it.width + lane)
  refine slices ⟨fun _ => .tones, fun t ht => ?_⟩
  --> ht✝ : t✝ < v.lines
  --> ⊢ point.Agrees 16000 (fun θ => (2 ^ 95) ^ 0 * v.vec (2 * v.orbit (v.bySlice t)) ⬝ᵥ v.tones divisor lanes lane θ) (it.probe …)
  have orbit := (hv.line_lt (hv.permuted ht).1).1
  --> orbit : v.orbit (v.bySlice t) < v.orbits
  simp only [h.probe, hl.lines.orbit, divmod lt, h.p]
  --> ⊢ point.Agrees 16000 … (probeScale v divisor (v.orbit (v.bySlice t)) % point.modulus.p * it.basis (v.orbit (v.bySlice t)) lane % point.modulus.p)
  refine ((Point.Agrees.nat _).mod.mul (h.basis_eq ok (orbit.trans_le small))).mod.cast fun θ => ?_
  --> θ : ℝ
  --> ⊢ ↑(probeScale v divisor (v.orbit (v.bySlice t))) * (v.signs (lane % 2) (2 * v.orbit (v.bySlice t)) * tone lanes (lane / 2) θ (v.orbit (v.bySlice t))) = …
  rw [View.vec_tones orbit]
  --> ⊢ … = (2 ^ 95) ^ 0 * (v.signs (lane % 2) (2 * v.orbit (v.bySlice t)) * (↑(probeScale v divisor (v.orbit (v.bySlice t))) * tone lanes (lane / 2) θ (v.orbit (v.bySlice t))))
  ring

lemma residual_eq (lt : lane < it.width) (hk : k < v.orbits) :
    point.Agrees 16000 (fun θ => (2 ^ 95) ^ 3 * v.vec (2 * k) ⬝ᵥ v.defect layers scales *ᵥ v.tones divisor lanes lane θ) (it.residual k lane) := by
  have third (r) (hr : r < v.lines) := (hv.position hr).2 ▸ (h.third_eq hv hl ok small lt).holds _ (hv.position hr).1
  --> third : ∀ r < v.lines, point.Agrees 16000 (fun θ => (2 ^ 95) ^ 3 * v.vec (2 * v.orbit r) ⬝ᵥ v.cube layers scales (v.slice r) *ᵥ v.tones divisor lanes lane θ) (it.third (v.position r * it.width + lane))
  simp only [h.residual, h.cube, h.p]
  --> ⊢ point.Agrees 16000 … ((∑ x ∈ Ico (v.firstLine k) (cornerLine v k), it.third (v.position x * it.width + lane) + (point.modulus.p - it.third (v.position (cornerLine v k) * it.width + lane) % point.modulus.p)) % point.modulus.p)
  refine ((Point.Agrees.sum fun r hr => third r ((hv.mem_orbit hk).1 hr).1).add (.neg ok.mod_le (third _ (hv.corner hk).1).mod)).mod.cast fun θ => ?_
  --> θ : ℝ
  --> ⊢ ∑ t ∈ …, (2 ^ 95) ^ 3 * v.vec (2 * v.orbit t) ⬝ᵥ v.cube layers scales (v.slice t) *ᵥ v.tones divisor lanes lane θ + -((2 ^ 95) ^ 3 * v.vec (2 * v.orbit (cornerLine v k)) ⬝ᵥ v.cube layers scales (v.slice (cornerLine v k)) *ᵥ v.tones divisor lanes lane θ) = (2 ^ 95) ^ 3 * v.vec (2 * k) ⬝ᵥ v.defect layers scales *ᵥ v.tones divisor lanes lane θ
  rw [sum_congr rfl fun r hr => by rw [((hv.mem_orbit hk).1 hr).2.1], View.defect, sub_mulVec, sum_mulVec, dotProduct_sub, dotProduct_sum,
    ← hv.sum_orbit hk _ fun _ => by simpa only [View.cube, ← mulVec_mulVec] using hv.absent hk]
  --> ⊢ ∑ r ∈ …, (2 ^ 95) ^ 3 * v.vec (2 * k) ⬝ᵥ v.cube layers scales (v.slice r) *ᵥ v.tones divisor lanes lane θ + … = (2 ^ 95) ^ 3 * (∑ r ∈ Ico (v.firstLine k) (cornerLine v k), v.vec (2 * k) ⬝ᵥ v.cube layers scales (v.slice r) *ᵥ v.tones divisor lanes lane θ - v.vec (2 * k) ⬝ᵥ v.cube layers scales layers.size *ᵥ v.tones divisor lanes lane θ)
  simp only [hv.corner hk, mul_sub, mul_sum, ← sub_eq_add_neg]

omit hl small in
lemma chord_eq (two : e < 2) (hA : ∀ lane θ, v.Parity layers (lane % 2) fun _ => A *ᵥ v.tones divisor lanes lane θ) (hB : ∀ lane θ, v.Parity layers (lane % 2) fun _ => B *ᵥ v.tones divisor lanes lane θ)
    (terms : ∀ k < v.orbits, ∀ lane < it.width, point.Agrees 32000 (fun θ => g k * v.vec (2 * k) ⬝ᵥ A *ᵥ v.tones divisor lanes lane θ * v.vec (2 * k) ⬝ᵥ B *ᵥ v.tones divisor lanes lane θ * v.multiplicity k)
      (if e = 0 then it.traceTerm k lane else it.normTerm k lane)) : point.Agrees DEGREE (v.chord divisor lanes g A B) (claimedResidue point (claims e)) := by
  rw [← (h.isTrue e).mp (h.agrees e two), h.p]
  --> ⊢ point.Agrees 32768 (v.chord divisor lanes g A B) ((∑ k ∈ range v.orbits, ∑ lane ∈ range it.width, if e = 0 then it.traceTerm k lane else it.normTerm k lane) % point.modulus.p)
  exact (Point.Agrees.sum_range fun k hk => Point.Agrees.sum_range (terms k hk) |>.mono (m := 32000) (by decide)).mod.cast fun θ => sum_comm.trans (sum_congr (congrArg _ h.width) fun _ _ => ((hA ..).dot (hB ..) hv.layers g).symm)

lemma norm_eq : point.Agrees DEGREE (v.chord divisor lanes (fun k => ((2 ^ 95) ^ 3 * divisor k) ^ 2) (v.defect layers scales) (v.defect layers scales)) (claimedResidue point (claims 1)) := by
  refine h.chord_eq hv ok one_lt_two hv.parity hv.parity fun k hk lane lt => ?_
  --> k : ℕ;  hk : k < v.orbits;  lane : ℕ;  lt : lane < it.width
  --> ⊢ point.Agrees 32000 (fun θ => ((2 ^ 95) ^ 3 * ↑(divisor k)) ^ 2 * v.vec (2 * k) ⬝ᵥ v.defect layers scales *ᵥ v.tones divisor lanes lane θ * v.vec (2 * k) ⬝ᵥ v.defect layers scales *ᵥ v.tones divisor lanes lane θ * ↑(v.multiplicity k)) (if 1 = 0 then it.traceTerm k lane else it.normTerm k lane)
  have := ((Point.Agrees.nat (divisor k)).mod.mul (h.residual_eq hv hl ok small lt hk)).mod
  --> this : point.Agrees (0 + 16000) (fun θ => ↑(divisor k) * ((2 ^ 95) ^ 3 * v.vec (2 * k) ⬝ᵥ v.defect layers scales *ᵥ v.tones divisor lanes lane θ)) (divisor k % point.modulus.p * it.residual k lane % point.modulus.p)
  rw [if_neg one_ne_zero, h.normTerm, h.p, sq (_ % _)]
  --> ⊢ point.Agrees 32000 … (divisor k % point.modulus.p * it.residual k lane % point.modulus.p * (divisor k % point.modulus.p * it.residual k lane % point.modulus.p) % point.modulus.p * (2 - min (v.kind k) 1))
  exact ((this.mul this).mod.mul (.nat (v.multiplicity k))).cast fun _ => by ring

lemma trace_eq (divides : ∀ k < v.orbits, probeScale v divisor k ∣ COMMON) : point.Agrees DEGREE (v.chord divisor lanes (fun k => (2 ^ 95) ^ 4 * (COMMON : ℕ) * (v.volume divisor k : ℝ)⁻¹) 1
    (v.C layers * (2 • v.defect layers scales + v.cube layers scales layers.size))) (claimedResidue point (claims 0)) := by
  have twice (lane θ) := let once := hv.parity (scales := scales) (divisor := divisor) (lanes := lanes) lane θ; once.add once
  --> twice : ∀ (lane : ℕ) (θ : ℝ), v.Parity layers (lane % 2) fun s => v.defect layers scales *ᵥ v.tones divisor lanes lane θ + v.defect layers scales *ᵥ v.tones divisor lanes lane θ
  refine h.chord_eq hv ok two_pos (fun _ _ => by simpa using .tones) (fun lane θ => ?_) fun k hk lane lt => ?_ <;> simp only [← mulVec_mulVec, two_smul, add_mulVec]
  --> lane : ℕ;  θ : ℝ
  --> ⊢ v.Parity layers (lane % 2) fun x => v.C layers *ᵥ (v.defect layers scales *ᵥ v.tones divisor lanes lane θ + v.defect layers scales *ᵥ v.tones divisor lanes lane θ + v.cube layers scales layers.size *ᵥ v.tones divisor lanes lane θ)
  · exact ((twice ..).add ⟨fun _ _ half two => by simpa only [hv.layers.corner two] using (View.Parity.tones.cube hv).flip _ (lt_add_one _) half two⟩).corner hv
  --> k : ℕ;  hk : k < v.orbits;  lane : ℕ;  lt : lane < it.width
  --> ⊢ point.Agrees 32000 (fun θ => … * v.vec (2 * k) ⬝ᵥ 1 *ᵥ v.tones divisor lanes lane θ * v.vec (2 * k) ⬝ᵥ v.C layers *ᵥ (v.defect layers scales *ᵥ v.tones divisor lanes lane θ + v.defect layers scales *ᵥ v.tones divisor lanes lane θ + v.cube layers scales layers.size *ᵥ v.tones divisor lanes lane θ) * ↑(v.multiplicity k)) (if True then it.traceTerm k lane else it.normTerm k lane)
  have third := h.third_eq hv hl ok small lt
  --> third : point.Carries v layers (lane % 2) 3 (fun θ s => v.cube layers scales s *ᵥ v.tones divisor lanes lane θ) fun t => it.third (t * it.width + lane)
  have position := hv.position (hv.corner hk).1
  --> position : v.position (cornerLine v k) < v.lines ∧ v.bySlice (v.position (cornerLine v k)) = cornerLine v k
  simp only [if_true, h.traceTerm, hl.lines.orbit, h.p]
  --> ⊢ point.Agrees 32000 … (2377320061112156160 / probeScale v divisor k % point.modulus.p * it.basis k lane % point.modulus.p * it.applied 0 (fun t own => (2 * it.residual (v.orbit (v.bySlice t)) own + it.third (t * it.width + own)) % point.modulus.p) (v.position (cornerLine v k) * it.width + lane) % point.modulus.p)
  refine (((Point.Agrees.nat _).mod.mul (h.basis_eq ok (hk.trans_le small))).mod.mul (h.applied_eq (e := 3) hv ok ⟨fun θ => (twice lane θ).add (third.parity θ), fun t ht =>
    (((Point.Agrees.nat 2).mul (h.residual_eq hv hl ok small lt (hv.line_lt (hv.permuted ht).1).1)).add (third.holds t ht)).mod.cast fun _ => ?_⟩ lt position.1 (hl.slice_row hv position.1))).mod.cast fun _ => ?_
  --> t : ℕ;  ht : t < v.lines;  x✝ : ℝ  ⊢ (long)
  · push_cast [dotProduct_add]
    ring
  --> x✝ : ℝ  ⊢ (long)
  have : 0 < v.multiplicity k := by unfold View.multiplicity; /-> ⊢ 0 < 2 - min (v.kind k) 1 -/ omega
  have := Nat.pos_of_dvd_of_pos (divides k hk) (by decide)
  --> this : 0 < probeScale v divisor k  ⊢ (long)
  push_cast [position, hv.corner hk, one_mulVec, View.vec_tones hk, Nat.cast_div_charZero (divides k hk), View.volume]
  field_simp

end Residuals.Ok

lemma sandwich_le_l1 {d w : v.states → ℝ} (le : ∀ a, |d a| ≤ w a) : sandwich d A ≤ l1 w A := by
  have nn (a) := (abs_nonneg _).trans (le a)
  --> nn : ∀ (a : ↥v.states), 0 ≤ w a
  refine le_trans (b := ∑ a, ∑ b, |d a * A a b * d b|) (le_of_sq_le_sq ?_ (by nonneg)) ?_
  --> ⊢ sandwich d A ^ 2 ≤ (∑ a, ∑ b, |d a * A a b * d b|) ^ 2
  · simpa only [sandwich_sq, Fintype.sum_prod_type, sq_abs] using sum_sq_le_sq_sum_of_nonneg (s := univ) fun (p : _ × _) _ => abs_nonneg (d p.1 * A p.1 p.2 * d p.2)
  --> ⊢ ∑ a, ∑ b, |d a * A a b * d b| ≤ l1 w A
  simp only [l1, mul_sum, abs_mul, mul_assoc]
  --> ⊢ ∑ x, ∑ x_1, |d x| * (|A x x_1| * |d x_1|) ≤ ∑ x, ∑ i, w x * (|A x i| * w i)
  gcongr <;> apply_rules

lemma trace_le_l1 {w : v.states → ℝ} {c : ℝ} (pos : ∀ a, 0 < w a) (psd : B.PosSemidef) (le : ∀ a, B a a ≤ c * w a ^ 2) : |trace (B * A)| ≤ c * l1 w A := by
  have entry (a b) : |B b a| ≤ c * w a * w b := by
    have form (t) := psd.dotProduct_mulVec_nonneg (Pi.single a (w b) + Pi.single b t)
    --> form : ∀ (t : ℝ), 0 ≤ star (Pi.single a (w b) + Pi.single b t) ⬝ᵥ B *ᵥ (Pi.single a (w b) + Pi.single b t)
    simp [mulVec_add, ← psd.1.apply a b] at form
    --> form : ∀ (t : ℝ), 0 ≤ w b * (w b * B a a + t * B b a) + t * (w b * B b a + t * B b b)
    have := And.intro (mul_le_mul_of_nonneg_left (le a) (sq_nonneg (w b))) (mul_le_mul_of_nonneg_left (le b) (sq_nonneg (w a)))
    --> this : w b ^ 2 * B a a ≤ w b ^ 2 * (c * w a ^ 2) ∧ w a ^ 2 * B b b ≤ w a ^ 2 * (c * w b ^ 2)
    refine abs_le.2 ⟨?_, ?_⟩ <;> refine le_of_mul_le_mul_left ?_ (mul_pos (pos a) (pos b)) <;> linarith [form (w a), form (-w a)]
  grw [trace_mul_comm, trace, abs_sum_le_sum_abs]
  --> ⊢ ∑ i, |(A * B).diag i| ≤ c * l1 w A
  simp only [l1, mul_sum, diag_apply, mul_apply]
  --> ⊢ ∑ x, |∑ j, A x j * B j x| ≤ ∑ x, ∑ i, c * (w x * (|A x i| * w i))
  exact sum_le_sum fun a _ => (abs_sum_le_sum_abs ..).trans (sum_le_sum fun b _ => by grw [abs_mul, entry]; /-> a : ↥v.states;  x✝¹ : a ∈ univ;  b : ↥v.states;  x✝ : b ∈ univ  ⊢ |A a b| * (c * w a * w b) ≤ c * (w a * (|A a b| * w b)) -/ exact le_of_eq (by ring))

open Norms.Frobenius in
theorem Links.Ok.near {it : Links} {d : v.states → ℝ} (h : it.Ok layers v scales) (hv : v.Ok layers) (psd : (v.C layers).PosSemidef)
    (heavy : ∀ a, |d a| ≤ v.heaviness scales a ∧ v.C layers a a ≤ dyadic 461 * v.heaviness scales a ^ 2) : letI B (s : Fin layers.size) := v.B layers s
    |quadraticTrace B (v.C layers) - trace (v.C layers * (2 • v.defect layers scales + v.cube layers scales layers.size))| ≤ scales.loss * dyadic 462 ∧
      sandwich d (E0 B (v.C layers)) ≤ sandwich d (v.defect layers scales) + scales.loss := by
  obtain ⟨Δ, lost, parts⟩ : ∃ Δ : ℕ → Matrix v.states v.states ℝ, ∑ s ∈ range (layers.size + 1), l1 (v.heaviness scales) (Δ s) ≤ scales.loss ∧
      ∀ s, v.B layers s * v.C layers * v.B layers s = v.cube layers scales s + Δ s := ⟨_, h.le_loss hv, by simp [mul_sub, sub_mul, View.cube]⟩
  have total : E0 (fun s : Fin layers.size => v.B layers s) (v.C layers) = v.defect layers scales + (∑ s ∈ range layers.size, Δ s - Δ layers.size) := by
    simp only [E0, parts, View.defect, sum_range, sum_add_distrib, add_sub_add_comm]
  rw [sum_range_succ] at lost
  --> lost : ∑ x ∈ range layers.size, l1 (v.heaviness scales) (Δ x) + l1 (v.heaviness scales) (Δ layers.size) ≤ scales.loss
  rw [quadraticTrace, total, parts]
  --> ⊢ |(v.C layers * (2 • (v.defect layers scales + (∑ s ∈ range layers.size, Δ s - Δ layers.size)) + (v.cube layers scales layers.size + Δ layers.size))).trace - …| ≤ scales.loss * dyadic 462 ∧ sandwich d (v.defect layers scales + (∑ s ∈ range layers.size, Δ s - Δ layers.size)) ≤ …
  constructor
  --> ⊢ |(v.C layers * (2 • (v.defect layers scales + (∑ s ∈ range layers.size, Δ s - Δ layers.size)) + (v.cube layers scales layers.size + Δ layers.size))).trace - (v.C layers * (2 • v.defect layers scales + v.cube layers scales layers.size)).trace| ≤ scales.loss * dyadic 462
  · have each (s) := trace_le_l1 (A := Δ s) (w := v.heaviness scales) (fun _ => cap_pos ..) psd (heavy · |>.2)
    --> each : ∀ (s : ℕ), |(v.C layers * Δ s).trace| ≤ dyadic 461 * l1 (v.heaviness scales) (Δ s)
    have all := (abs_sum_le_sum_abs _ (range layers.size)).trans (sum_le_sum fun s _ => each s)
    --> all : |∑ i ∈ range layers.size, (v.C layers * Δ i).trace| ≤ ∑ i ∈ range layers.size, dyadic 461 * l1 (v.heaviness scales) (Δ i)
    rw [← mul_sum, ← trace_sum, ← mul_sum] at all
    --> all : |(v.C layers * ∑ i ∈ range layers.size, Δ i).trace| ≤ dyadic 461 * ∑ i ∈ range layers.size, l1 (v.heaviness scales) (Δ i)
    simp only [two_smul, mul_add, mul_sub, trace_add, trace_sub, dyadic_shift 462 461 1, abs_le]
    constructor <;> linarith [abs_le.1 all, abs_le.1 (each layers.size), mul_le_mul_of_nonneg_left lost (dyadic_nn 461)]
  --> ⊢ sandwich d (v.defect layers scales + (∑ s ∈ range layers.size, Δ s - Δ layers.size)) ≤ sandwich d (v.defect layers scales) + scales.loss
  have each (s) := sandwich_le_l1 (A := Δ s) (heavy · |>.1)
  --> each : ∀ (s : ℕ), sandwich d (Δ s) ≤ l1 (v.heaviness scales) (Δ s)
  simp only [sandwich, mul_add, add_mul, mul_sub, sub_mul, mul_sum, sum_mul] at each ⊢
  --> each : ∀ (s : ℕ), ‖diagonal d * Δ s * diagonal d‖ ≤ l1 (v.heaviness scales) (Δ s)
  --> ⊢ ‖diagonal d * v.defect layers scales * diagonal d + (∑ i ∈ range layers.size, diagonal d * Δ i * diagonal d - diagonal d * Δ layers.size * diagonal d)‖ ≤ ‖diagonal d * v.defect layers scales * diagonal d‖ + scales.loss
  grw [norm_add_le, norm_sub_le (∑ _ ∈ _, _), norm_sum_le_of_le _ fun s _ => each s, each, lost]

theorem Likely.quadratic {result : Draw → ℕ} (likely : Likely result) (hv : v.Ok layers)
    (h : ∀ d, result d = 0 → ∃ points : Points, points.Ok d ∧ ∃ it : Quadratic, it.Ok layers v scales claims points.point ∧ it.result = 0) :
    (∃ it : Links, it.Ok layers v scales) ∧ trace (v.C layers * (2 • v.defect layers scales + v.cube layers scales layers.size)) = claimedTrace claims ∧
      sandwich (fun a => scales.divisor (a.1 / 2) / 2 ^ 17) (v.defect layers scales) ^ 2 ≤ claimed (claims 1) 0 * dyadic 0 * dyadic 383 := by
  obtain ⟨_, -, _, ⟨links, small, divides, -⟩, -⟩ := h _ likely.exists.choose_spec
  --> w✝¹ : Points;  w✝ : Quadratic;  links : w✝.links.Ok layers v scales
  --> small : v.orbits ≤ 16000 * scales.lanes ∧ scales.lanes ≤ 1024
  --> divides : ∀ k < v.orbits, 2377320061112156160 % probeScale v scales.divisor k = 0
  --> result✝ : w✝.result = ∑ j ∈ range 2, w✝.trial j
  use ⟨_, links⟩
  --> ⊢ (v.C layers * (2 • v.defect layers scales + v.cube layers scales layers.size)).trace = claimedTrace claims ∧ sandwich (fun a => ↑(scales.divisor (↑a / 2)) / 2 ^ 17) (v.defect layers scales) ^ 2 ≤ claimed (claims 1) 0 * dyadic 0 * dyadic 383
  set divisor := scales.divisor
  --> ⊢ … ∧ sandwich (fun a => ↑(divisor (↑a / 2)) / 2 ^ 17) (v.defect layers scales) ^ 2 ≤ …
  set lanes := scales.lanes
  replace divides (k hk) := Nat.dvd_of_mod_eq_zero (divides k hk)
  --> divides : ∀ k < v.orbits, probeScale v divisor k ∣ 2377320061112156160
  have word {n} (dvd : n ∣ COMMON) := Lev.word ((Nat.le_of_dvd (by decide) dvd).trans (by decide))
  --> word : ∀ {n : ℕ}, n ∣ 2377320061112156160 → Lev 0 8192 ↑n
  have mean {g A B} (e) (hg : ∀ k < v.orbits, Lev 0 100000 (g k)) (hA : Entries 100000 A) (hB : Entries 100000 B) (agrees : ∀ {it : Residuals} {links point d}, it.Ok v links divisor lanes claims point →
      links.Ok layers v scales → point.Ok d → point.Agrees DEGREE (v.chord divisor lanes g A B) (claimedResidue point (claims e))) : HasMean (v.chord divisor lanes g A B) (claimed (claims e) 0) := by
    refine likely.identity (f := v.chord divisor lanes g A B) (claim := claims e) (fun θ => ?_) (fun d hd j hj => ?_) ▸ .series _ (by decide)
    --> θ : ℝ  ⊢ Lev 0 400000 (v.chord divisor lanes g A B θ - series (claims e) θ)
    · have tones (lane a) : Lev 0 _ (v.tones divisor lanes lane θ a) := (Lev.two.bound (by unfold View.signs; split_ifs <;> simp)).mul
        ((word (divides _ (View.state_lt a))).mul (Lev.cos _).ite)
      --> tones : ∀ (lane : ℕ) (a : ↥v.states), Lev 0 (128 + (8192 + 128)) (v.tones divisor lanes lane θ a)
      exact (Lev.count fun lane _ => .states hv fun a => ((hg _ (View.state_lt a)).mul (.states hv fun b => (hA.lev a b).mul (tones lane b))).mul
        (.states hv fun b => (hB.lev a b).mul (tones lane b))).sub_series
    --> d : Draw;  hd : result d = 0;  j : ℕ;  hj : j < 2
    --> ⊢ ∃ point, point.Ok (part d j) ∧ point.Agrees 32768 (v.chord divisor lanes g A B) (claimedResidue point (claims e))
    obtain ⟨points, ok, it, h, zero⟩ := h d hd
    --> points : Points;  ok : points.Ok d;  it : Quadratic;  h : it.Ok layers v scales claims points.point
    --> zero : it.result = 0
    obtain ⟨_, trial, -⟩ := (h.trial j).of_eq (sum_eq_zero_iff.1 (h.result.symm.trans zero) j (mem_range.2 hj)) zero_ne_one
    --> links : w✝¹.links.Ok layers v scales;  result✝ : w✝¹.result = ∑ j ∈ range 2, w✝¹.trial j
    --> w✝ : Residuals;  trial : w✝.Ok v it.links scales.divisor scales.lanes claims (points.point j)
    exact ⟨_, ok.each hj, agrees trial h.links (ok.each hj)⟩
  have part {w} (s) (le : ∀ u, |w u| ≤ |v.value u|) : Entries _ (v.part layers w s) := hv.entries (l1_images fun _ _ _ _ => by grw [abs_mul, le]; gcongr; simp [abs_ite, apply_ite (· ≤ (2 : ℝ))]) .two
  --> part : ∀ {w : ℕ → ℝ} (s : ℕ), (∀ (u : ℕ), |w u| ≤ |v.value u|) → Entries (16000 + 128) (v.part layers w s)
  have slice (s) := part s fun _ => le_rfl
  --> slice : ∀ (s : ℕ), Entries (16000 + 128) (v.part layers v.value s)
  have cube (s) : Entries _ (v.cube layers scales s) := ((slice s).mul ⟨fun a b => (part _ fun u => ite_cases (P := (|·| ≤ |v.value u|)) (by simp) (by simp)).lev a b⟩ hv).mul (slice s) hv
  --> cube : ∀ (s : ℕ), Entries (3840 + (3840 + (16000 + 128 + (16000 + 128)) + (16000 + 128))) (v.cube layers scales s)
  have := And.intro hv.layers.sizes hv.orbits
  --> this : (256 ≤ layers.leaves ∧ layers.leaves ≤ 1024 ∧ layers.size = 256 * layers.leaves) ∧ 0 < v.orbits ∧ v.orbits ≤ 131072
  have defect : Entries _ (v.defect layers scales) := ⟨fun a b => ((Lev.count (m := layers.size) fun s _ => (cube s).lev a b).cast (Matrix.sum_apply a b _ _).symm).sub ((cube _).lev a b)⟩
  --> defect : Entries (max (3840 + (3840 + (3840 + (16000 + 128 + (16000 + 128)) + (16000 + 128)))) (3840 + (3840 + (16000 + 128 + (16000 + 128)) + (16000 + 128))) + 128 * 1) (v.defect layers scales)
  constructor
  --> ⊢ (v.C layers * (2 • v.defect layers scales + v.cube layers scales layers.size)).trace = claimedTrace claims
  · have image := (slice layers.size).mul (B := 2 • v.defect layers scales + _) ⟨fun a b => ((Lev.two.mul (defect.lev a b)).cast (nsmul_eq_mul 2 _).symm).both ((cube layers.size).lev a b)⟩ hv
    --> image : Entries (3840 + (16000 + 128 + (max (128 + (max (3840 + (3840 + (3840 + (16000 + 128 + (16000 + 128)) + (16000 + 128)))) (3840 + (3840 + (16000 + 128 + (16000 + 128)) + (16000 + 128))) + 128 * 1)) (3840 + (3840 + (16000 + 128 + (16000 + 128)) + (16000 + 128))) + 128 * 1))) (v.part layers v.value layers.size * (2 • v.defect layers scales + v.cube layers scales layers.size))
    rw [trace, claimedTrace, (mean 0 (fun k _ => ((((Lev.two_pow 95).pow 4).mul (word dvd_rfl)).mul (Lev.two.bound (by simp [(Nat.cast_inv_le_one _).trans one_le_two]))).mono)
      ⟨fun a b => Lev.two.mono.bound (by rw [one_apply]; split_ifs <;> simp)⟩ ⟨fun a b => (image.lev a b).mono⟩ fun h hl ok => h.trace_eq hv hl ok small.1 divides).unique (.chord (by omega)), sum_mul, sum_div]
    --> ⊢ ∑ i, ….diag i = ∑ i, (∑ b, (2 ^ 95) ^ 4 * ↑2377320061112156160 * (↑(v.volume divisor (↑i / 2)))⁻¹ * 1 i b * (v.part layers v.value layers.size * (2 • v.defect layers scales + v.cube layers scales layers.size)) i b * ↑(v.volume divisor (↑b / 2))) * dyadic 132 / ↑2377320061112156160
    refine Fintype.sum_congr (M := ℝ) _ _ fun a => ?_
    --> a : ↥v.states
    --> ⊢ … a = (∑ b, (2 ^ 95) ^ 4 * ↑2377320061112156160 * (↑(v.volume divisor (↑a / 2)))⁻¹ * 1 a b * … a b * ↑(v.volume divisor (↑b / 2))) * dyadic 132 / ↑2377320061112156160
    have : 0 < v.volume divisor (a / 2) := Nat.mul_pos (by unfold View.multiplicity; omega) (pow_pos (Nat.pos_of_dvd_of_pos (divides _ (View.state_lt a)) (by decide)) 2)
    rw [Fintype.sum_eq_single a fun b ne => by simp [ne.symm], one_apply_eq, dyadic_inv 132 (95 * 4), pow_mul, diag_apply]
    --> ⊢ … a a = … * 1 * … a a * ↑(v.volume divisor (↑a / 2)) * (1 / (2 ^ 95) ^ 4) / ↑2377320061112156160
    field_simp
  --> ⊢ sandwich (fun a => ↑(divisor (↑a / 2)) / 2 ^ 17) (v.defect layers scales) ^ 2 ≤ claimed (claims 1) 0 * dyadic 0 * dyadic 383
  rw [(mean 1 (fun k hk => ((((Lev.two_pow 95).pow 3).mul (word ((Dvd.intro _ rfl).trans (divides k hk)))).pow 2).mono) ⟨fun a b => (defect.lev a b).mono⟩ ⟨fun a b => (defect.lev a b).mono⟩
    fun h hl ok => h.norm_eq hv hl ok small.1).unique (.chord (by omega)), sandwich_sq]
  --> ⊢ ∑ a, ∑ b, (↑(divisor (↑a / 2)) / 2 ^ 17 * v.defect layers scales a b * (↑(divisor (↑b / 2)) / 2 ^ 17)) ^ 2 ≤ (∑ a, ∑ b, ((2 ^ 95) ^ 3 * ↑(divisor (↑a / 2))) ^ 2 * v.defect layers scales a b * v.defect layers scales a b * ↑(v.volume divisor (↑b / 2))) * dyadic 0 * dyadic 383
  simp only [sum_mul]
  --> ⊢ … ≤ ∑ x, ∑ i, ((2 ^ 95) ^ 3 * ↑(divisor (↑x / 2))) ^ 2 * v.defect layers scales x i * v.defect layers scales x i * ↑(v.volume divisor (↑i / 2)) * dyadic 0 * dyadic 383
  refine sum_le_sum fun a _ => sum_le_sum fun b _ => ?_
  --> a : ↥v.states;  x✝¹ : a ∈ univ;  b : ↥v.states;  x✝ : b ∈ univ
  --> ⊢ … ≤ ((2 ^ 95) ^ 3 * ↑(divisor (↑a / 2))) ^ 2 * v.defect layers scales a b * v.defect layers scales a b * ↑(v.volume divisor (↑b / 2)) * dyadic 0 * dyadic 383
  have : 8 * divisor (b / 2) ^ 2 ≤ v.volume divisor (b / 2) := by
    rcases two_cases (half := min (v.kind (b / 2)) 1) (by omega) with e | e <;> simp only [View.volume, View.multiplicity, probeScale, e, mul_pow] <;> omega
  grw [dyadic_inv 0 (128 * 4), dyadic_inv 383 129, pow_mul, ← this]
  --> ⊢ … ≤ … * ↑(8 * divisor (↑b / 2) ^ 2) * (1 / (2 ^ 128) ^ 4) * (1 / 2 ^ 129)
  exacts [le_of_eq (by push_cast; ring), by rw [mul_assoc, ← sq]; /-> ⊢ 0 ≤ ((2 ^ 95) ^ 3 * ↑(divisor (↑a / 2))) ^ 2 * v.defect layers scales a b ^ 2 -/ positivity]

end
end Check
end

section -- P.Quartic
/-! If the quartic trials are likely to pass, then `Σ w Tr G⁴` is near the claimed value. -/
namespace Check
open Finset Matrix Real Chance Ising Classical
noncomputable section
set_option maxHeartbeats 200000
set_option maxRecDepth 512
set_option autoImplicit false

variable {a b e g j k n t : ℕ} {ε θ value error : ℝ} {q : Site} {v : View} {layers : Layers} {cover : Cover} {pair gain : ℕ → ℕ} {claim : ℕ → ℕ → ℕ} {A B : Matrix v.states v.states ℝ}
  {rule : Rule} {y : ℕ → Wave} {T : ℕ → Prop}

lemma trace_fourth (hA : Aᵀ = A) : trace (A ^ 4) = fro (A * A) (A * A) := by simp [fro_eq, hA, pow_succ, mul_assoc]

lemma cube_le (hA : Aᵀ = A) (a b) : |(A * (A * A)) a b| ≤ 16 * trace (A ^ 4) + 1 / 32768 := …  -- left out, as it's much like another proof

theorem fourth_le (hA : Aᵀ = A) (hB : Bᵀ = B) (near : ∑ a, ∑ b, |A a b - B a b| ≤ ε) : trace (A ^ 4) ≤ trace (B ^ 4) + ε * (64 * trace (A ^ 4) + 1 / 8192) := …  -- left out, as it's much like another proof

lemma View.Reflects.trace (h : v.Reflects k A B) : trace (B ^ n) = trace (A ^ n) := by
  let P : Matrix v.states v.states ℝ := .of fun a => v.vec (flip a k)
  have swap : SemiconjBy P A B := ext_iff_mulVec.2 fun x => by simpa only [← mulVec_mulVec] using! (h x).symm
  have twice : P * P = 1 := ext_iff_mulVec.2 fun x => by rw [← mulVec_mulVec, one_mulVec]; /-> x : ↥v.states → ℝ  ⊢ P *ᵥ P *ᵥ x = x -/ exact mirror_twice
  rw [← mul_one (B ^ n), ← twice, ← mul_assoc, ← (swap.pow_right n).eq, trace_mul_cycle, twice, one_mul]

lemma View.Ok.trace_smul (hv : v.Ok layers) (c) (y : ℕ → ℝ) : trace (v.matrix layers v.value (c * y ·) ^ 4) = c ^ 4 * trace (v.matrix layers v.value y ^ 4) := by
  simp only [hv.matrix_eq, mul_smul, ← smul_sum, smul_pow, Matrix.trace_smul, smul_eq_mul]

lemma sum_nodes (pos : 0 < n) : ∑ k ∈ range n, cos (j * nodeAngle n k) = if j % (2 * n) = 0 then (-1) ^ (j / (2 * n)) * (n : ℝ) else 0 := by
  split_ifs with dvd <;> rw [← Nat.dvd_iff_mod_eq_zero] at dvd
  --> dvd : 2 * n ∣ j  ⊢ ∑ k ∈ range n, cos (↑j * nodeAngle n k) = (-1) ^ (j / (2 * n)) * ↑n
  · obtain ⟨i, rfl⟩ := dvd
    --> i : ℕ  ⊢ ∑ k ∈ range n, cos (↑(2 * n * i) * nodeAngle n k) = (-1) ^ (2 * n * i / (2 * n)) * ↑n
    have angle (k) : (2 * n * i : ℕ) * nodeAngle n k = ((2 * k + 1) * i : ℕ) * π := by push_cast [nodeAngle]; /-> ⊢ 2 * ↑n * ↑i * ((2 * ↑k + 1) * π / 2 / ↑n) = (2 * ↑k + 1) * ↑i * π -/ field_simp
    simp only [angle, cos_nat_mul_pi]
    --> ⊢ ∑ x ∈ range n, (-1) ^ ((2 * x + 1) * i) = (-1) ^ (2 * n * i / (2 * n)) * ↑n
    simp [pos, pow_mul, pow_succ, mul_comm (n : ℝ)]
  --> dvd : ¬2 * n ∣ j  ⊢ ∑ k ∈ range n, cos (↑j * nodeAngle n k) = 0
  obtain ⟨α, e⟩ := exists_eq (a' := j * π / 2 / n)
  --> α : ℝ;  e : α = ↑j * π / 2 / ↑n
  have step (k : ℕ) : 2 * sin α * cos (j * nodeAngle n k) = sin ((k + 1 : ℕ) * (2 * α)) - sin (k * (2 * α)) := by
    push_cast [sin_sub_sin, e, nodeAngle]
    --> ⊢ 2 * sin (↑j * π / 2 / ↑n) * cos (↑j * ((2 * ↑k + 1) * π / 2 / ↑n)) = 2 * sin (((↑k + 1) * (2 * (↑j * π / 2 / ↑n)) - ↑k * (2 * (↑j * π / 2 / ↑n))) / 2) * cos (((↑k + 1) * (2 * (↑j * π / 2 / ↑n)) + ↑k * (2 * (↑j * π / 2 / ↑n))) / 2)
    ring_nf
  refine (mul_eq_zero.1 (?_ : 2 * sin α * _ = 0)).resolve_left (mul_ne_zero two_ne_zero (sin_ne_zero_iff.2 fun z same => dvd (Int.natCast_dvd_natCast.1 ⟨z, ?_⟩)))
  --> ⊢ 2 * sin α * ∑ k ∈ range n, cos (↑j * nodeAngle n k) = 0
  · rw [mul_sum, funext step, sum_range_sub fun k => sin (k * _), show n * (2 * α) = j * π by rw [e]; /-> ⊢ ↑n * (2 * (↑j * π / 2 / ↑n)) = ↑j * π -/ field_simp]
    --> ⊢ sin (↑j * π) - sin (↑0 * (2 * α)) = 0
    simp
  --> z : ℤ;  same : ↑z * π = α  ⊢ ↑j = ↑(2 * n) * z
  · rw [e] at same
    --> same : ↑z * π = ↑j * π / 2 / ↑n
    field_simp at same
    --> same : ↑z * 2 * ↑n = ↑j
    rify
    --> ⊢ ↑j = 2 * ↑n * ↑z
    linarith

def View.combinations (v : View) (layers : Layers) (rule : Rule) (y : ℕ → Wave) (mass : ℕ → ℕ) : Sources :=
  ⟨rule, v.pairs * 2 * 2, fun t θ => (-1) ^ t * v.combine layers (y · θ) (t / 2 / 2) (t / 2 % 2), fun t => mass (t / 2)⟩

lemma View.combinations_eq {mass} : (v.combinations layers rule y mass).value t =
    (-1 : ℝ) ^ t • ∑ u ∈ members v.firstItem (t / 2 / 2), v.value u • y (mirrorSlice layers (v.key u % SLICES) (t / 2 % 2)) := by
  ext
  --> x✝ : ℝ  ⊢ … t x✝ = ((-1) ^ t • …) x✝
  simp [View.combinations, View.combine]

lemma Lev.holder {f : Mat} {k : ℕ → ℕ} (h : ∀ i, Lev 1 (k i) (l4 n (f i))) : Lev 4 (∑ i ∈ range 4, k i) (∑ t ∈ range n, ∏ i ∈ range 4, f i t) := by
  simp only [sum_range_succ, prod_range_succ, sum_range_zero, prod_range_zero, one_mul, mul_assoc (_ * _)]
  --> ⊢ Lev 4 (0 + k 0 + k 1 + k 2 + k 3) (∑ x ∈ range n, f 0 x * f 1 x * (f 2 x * f 3 x))
  exact ((((h 0).norm.mul (h 1).norm).mul ((h 2).norm.mul (h 3).norm)).bound (l4_dot ..)).mono

theorem Interpolation.Ok.estimates {plan : Interpolation} {s : ℕ → ℕ} (h : plan.Ok q cover) (hq : q.Ok) (hg : g < cover.groups) (hs : ∀ i, s i < q.layers.size + 1) :
    letI y (i) := plan.interpolant cover g (s i); letI size (i) := cap 1 (plan.gain g (s i))
    Estimates (groupProduct cover plan (plan.gain g) g s) (cover.scale * plan.rule.sum (y 0 * y 1 * y 2 * y 3)) (1.005 * |cover.scale| * size 0 * size 1 * size 2 * size 3) := by
  have gain (s) : cap 1 (plan.fourthPower g s / 4 + 1) + cap 1 (18176 + 128 * 38) ≤ cap 1 (plan.gain g s) := h.gain g s ▸ cap_plus
  have first (s) := le_of_add_le_of_nonneg_left (gain s) cap_nn
  --> first : ∀ (s : ℕ), cap 1 (plan.fourthPower g s / 4 + 1) ≤ cap 1 (plan.gain g s)
  have exact := Estimates.allotted (terms := fun _ => ⟨0, cover.positions⟩) (r := 0) (n := 4) (F := fun p _ => runProduct cover plan s (g * cover.positions + p))
    (share := fun _ p => allotted (∑ i ∈ range 4, plan.gain g (s i)) (∑ i ∈ range 4, plan.reach (s i) (g * cover.positions + p)))
    (V := fun p => cover.scale * ∑ k ∈ range RUN, ∏ i ∈ range 4, plan.ideal q cover g (p * RUN + k) (s i)) (fun _ => True) (by have := h.points ▸ h.size; dsimp only; omega) (fun _ => (if_pos trivial).symm)
    ((Lev.holder fun i => ⟨h.lev_reach.le.trans (first (s i))⟩).real.trans_eq' (sum_congr (range_eq_Ico _) fun _ _ => by simp [prod_range_succ, sum_range_succ, cap_mul])) (abs_nonneg cover.scale)
    fun p hp _ => by
      --> p : ℕ;  hp : p ∈ indices { first := 0, last := cover.positions };  x✝ : True
      --> ⊢ Estimates (fun x => runProduct cover plan s (g * cover.positions + p)) (cover.scale * ∑ k ∈ range 32, ∏ i ∈ range 4, ideal q cover plan g (p * 32 + k) (s i)) (|cover.scale| * cap 4 (∑ i ∈ range 4, plan.reach (s i) (g * cover.positions + p)))
      have e : runProduct cover plan s (g * cover.positions + p) = cover.scale * ∑ k ∈ range RUN, ∏ i ∈ range 4, plan.ideal q cover g (p * RUN + k) (s i) :=
        congrArg _ ((mul_sum ..).trans (sum_ext fun k hk => by simp only [h.ideal_eq hq hk, prod_mul_distrib]))
      rw [e]
      --> ⊢ Estimates (fun x => cover.scale * …) (cover.scale * ∑ k ∈ range 32, ∏ i ∈ range 4, ideal q cover plan g (p * 32 + k) (s i)) …
      exact Estimates.mul (.const (Lev.holder fun i => h.lev_run hq hg (hs i) (mem_range.2 (mem_indices.1 hp).2)).le (by rw [sub_self]; simp [div_nonneg])) le_rfl
  simp only [if_true, ← mul_sum, indices, ← range_eq_Ico, ← h.sum_points fun k => ∏ i ∈ range 4, plan.ideal q cover g k (s i)] at exact
  --> exact : Estimates (sampler (fun x => { first := 0, last := cover.positions }) (fun x p => allotted (∑ i ∈ range 4, plan.gain g (s i)) (∑ i ∈ range 4, plan.reach (s i) (g * cover.positions + p))) 1126999418470400 0 fun p x => runProduct cover plan s (g * cover.positions + p)) (cover.scale * ∑ k ∈ range plan.points, ∏ i ∈ range 4, ideal q cover plan g k (s i)) (1.001 * |cover.scale| * cap 4 (∑ i ∈ range 4, plan.gain g (s i)))
  let I (i k) := plan.ideal q cover g k (s i)
  let J (i k) := plan.sample cover g k (s i)
  have hI (i) : ‖l4 _ (I i)‖ ≤ _ := (h.lev_ideal hq hg (hs i)).le.trans (first _)
  --> hI : ∀ (i : ℕ), ‖l4 plan.points (I i)‖ ≤ cap 1 (plan.gain g (s i))
  have hJ (i) : ‖l4 _ (J i)‖ ≤ _ := (h.lev_sample hq hg (hs i)).le
  --> hJ : ∀ (i : ℕ), ‖l4 plan.points (J i)‖ ≤ cap 1 (plan.gain g (s i))
  have hD (i) : ‖l4 _ (J i - I i)‖ ≤ cap 1 (plan.gain g (s i)) / 2 ^ 38 :=
    (h.lev_error hq hg (hs i)).le.trans ((le_div_iff₀' (by simp)).2 (cap_double 38 ▸ le_of_add_le_of_nonneg_right (gain _) cap_nn))
  --> hD : ∀ (i : ℕ), ‖l4 plan.points (J i - I i)‖ ≤ cap 1 (plan.gain g (s i)) / 2 ^ 38
  have dot {a b c d A B C D} (ha : _ ≤ A) (hb : _ ≤ B) (hc : _ ≤ C) (hd : _ ≤ D) := (l4_dot (n := plan.points) a b c d).trans <|
    mul_le_mul_of_nonneg (mul_le_mul_of_nonneg ha hb (by simp) (hb.trans' (by simp))) (mul_le_mul_of_nonneg hc hd (by simp) (hd.trans' (by simp))) (by positivity)
      (mul_nonneg (hc.trans' (by simp)) (hd.trans' (by simp)))
  --> dot : ∀ {a b c d : ℕ → ℝ} {A B C D : ℝ}, ‖l4 plan.points a‖ ≤ A → ‖l4 plan.points b‖ ≤ B → ‖l4 plan.points c‖ ≤ C → ‖l4 plan.points d‖ ≤ D → |∑ k ∈ range plan.points, a k * b k * (c k * d k)| ≤ A * B * (C * D)
  have near := norm_add_le_of_le (E := ℝ) (norm_add_le_of_le (norm_add_le_of_le (dot (hD 0) (hJ 1) (hJ 2) (hJ 3)) (dot (hI 0) (hD 1) (hJ 2) (hJ 3))) (dot (hI 0) (hI 1) (hD 2) (hJ 3)))
    (dot (hI 0) (hI 1) (hI 2) (hD 3))
  refine (exact.shift (norm_mul_le_of_le (a₁ := cover.scale) le_rfl near)).mono ?_ ?_
  --> ⊢ cover.scale * ∑ k ∈ range plan.points, ∏ i ∈ range 4, ideal q cover plan g k (s i) + cover.scale * (∑ k ∈ range plan.points, (J 0 - I 0) k * J 1 k * (J 2 k * J 3 k) + ∑ k ∈ range plan.points, I 0 k * (J 1 - I 1) k * (J 2 k * J 3 k) + ∑ k ∈ range plan.points, I 0 k * I 1 k * ((J 2 - I 2) k * J 3 k) + ∑ k ∈ range plan.points, I 0 k * I 1 k * (I 2 k * (J 3 - I 3) k)) = cover.scale * …
  · simp only [← mul_add, ← sum_add_distrib, Interpolation.rule, Rule.ofNodes, LinearMap.coe_mk, AddHom.coe_mk, sum_div]
    congr! 2
    --> a✝ : x✝ ∈ range plan.points
    --> ⊢ ∏ i ∈ range 4, ideal q cover plan g x✝ (s i) + ((J 0 - I 0) x✝ * J 1 x✝ * (J 2 x✝ * J 3 x✝) + I 0 x✝ * (J 1 - I 1) x✝ * (J 2 x✝ * J 3 x✝) + I 0 x✝ * I 1 x✝ * ((J 2 - I 2) x✝ * J 3 x✝) + I 0 x✝ * I 1 x✝ * (I 2 x✝ * (J 3 - I 3) x✝)) = (interpolant cover plan g (s 0) * interpolant cover plan g (s 1) * interpolant cover plan g (s 2) * interpolant cover plan g (s 3)) (nodeAngle plan.points x✝) / (2 ^ 95 * plan.scale) ^ 4
    simp only [Pi.mul_apply, Pi.sub_apply, I, J, prod_range_succ, prod_range_zero, ← Interpolation.interpolant_div]
    ring
  have all : cap 4 (∑ i ∈ range 4, plan.gain g (s i)) = cap 1 (plan.gain g (s 0)) * cap 1 (plan.gain g (s 1)) * cap 1 (plan.gain g (s 2)) * cap 1 (plan.gain g (s 3)) := by
    simp [sum_range_succ, cap_mul]
  rw [all, norm_eq_abs]
  linarith only [mul_nonneg (abs_nonneg cover.scale) (all ▸ cap_nn)]

namespace Root.Ok
variable {it : Root} {skeleton : Skeleton} (h : it.Ok layers v skeleton gain) (hs : skeleton.Ok v) (hv : v.Ok layers) (hp : v.HasPairs pair)
include h hs

lemma mem_row : a < it.graph.vertices ∧ e ∈ indices (it.graph.row a) ↔ a ∈ v.states ∧ e ∈ members v.firstEdge (a / 2) := by
  simp only [h.graph, hs.last, mem_indices, mem_members, View.mem_states]
  --> ⊢ (a < 2 * v.orbits ∧ v.firstEdge (a / 2) ≤ e ∧ e < if stateOf v.kind a = a then v.firstEdge (a / 2 + 1) else 0) ↔ (a / 2 < v.orbits ∧ stateOf v.kind a = a) ∧ v.firstEdge (a / 2) ≤ e ∧ e < v.firstEdge (a / 2 + 1)
  split_ifs <;> omega

include hv hp

lemma arc_eq (ha : a ∈ v.states) (he : e ∈ members v.firstEdge (a / 2)) : letI code := flip (v.edge e).column a; letI t := (v.edge e).source * 2 + ((v.edge e).half + a) % 2
    stateOf v.kind code ∈ v.states ∧ it.graph.arc a e = ⟨stateOf v.kind code, t * 2 + ((v.edge e).sign + parityOf v.kind code) % 2, it.mass t⟩ := by
  have mem := View.stateOf_mem.2 ((flip_div (h := a)).trans_lt (hp.column_lt (View.state_lt ⟨a, ha⟩) he))
  --> mem : stateOf v.kind (flip (v.edge e).column a) ∈ v.states
  have lt : stateOf v.kind (flip (v.edge e).column a) < CODES := by have := And.intro (View.mem_states.1 mem).1 hv.orbits; /-> this : stateOf v.kind (flip (v.edge e).column a) / 2 < v.orbits ∧ 0 < v.orbits ∧ v.orbits ≤ 131072 -/ omega
  simp only [h.graph, h.arc, hs.arc, divmod (mod_two _), flip_mod, divmod lt, Nat.add_mod_mod, mem, and_self]

lemma entry_zero {S} (ha : a < it.graph.vertices) (no : ¬(a ∈ v.states ∧ b ∈ v.states)) : it.graph.entry S T a b = 0 := sum_eq_zero fun e he => if_neg fun eq => no <| by
  --> ⊢ a ∈ v.states ∧ b ∈ v.states
  obtain ⟨ha, he⟩ := (h.mem_row hs).1 ⟨ha, he⟩
  --> ha : a ∈ v.states;  he : e ∈ members v.firstEdge (a / 2)
  simp only [ha, ← eq, h.arc_eq hs hv hp ha he, and_self]

lemma entry_eq (a b : v.states) : it.graph.entry (v.combinations layers rule y it.mass) T a b θ = v.graph pair (fun p half => if T (it.mass (p * 2 + half)) then v.combine layers (y · θ) p half else 0) a b := by
  rw [hp.entry, Graph.entry, Graph.between, Finset.sum_apply]
  refine sum_congr (Finset.ext fun e => ?_) fun e he => ?_
  --> e : ℕ  ⊢ e ∈ indices (it.graph.row ↑a) ↔ e ∈ members v.firstEdge (↑a / 2)
  · simpa only [a.2, true_and, show a < it.graph.vertices from h.graph ▸ mem_range.1 (mem_filter.1 a.2).1] using h.mem_row hs (a := a) (e := e)
  --> e : ℕ;  he : e ∈ members v.firstEdge (↑a / 2)
  --> ⊢ (if (it.graph.arc (↑a) e).column = ↑b then if T (it.graph.arc (↑a) e).level then ….value (it.graph.arc (↑a) e).source else 0 else 0) θ = (-1) ^ (v.edge e).sign * v.vec (flip (v.edge e).column ↑a) b * if T (it.mass ((v.edge e).source * 2 + ((v.edge e).half + ↑a) % 2)) then v.combine layers (fun x => y x θ) (v.edge e).source (((v.edge e).half + ↑a) % 2) else 0
  simp only [h.arc_eq hs hv hp a.2 he, View.vec, View.combinations, divmod (mod_two _), eq_comm (a := b.1)]
  split_ifs <;> simp [pow_add, ← neg_one_pow_eq_pow_mod_two]

omit hv hp in
lemma term_eq (u) : it.term t u = (v.item u).level + gain (mirrorSlice layers (v.key u % SLICES) (t % 2)) := by
  simp only [h.term, composed, hs.item, divmod ((v.key u).mod_lt (y := SLICES) (by decide)), h.gains.image, h.gains.own, divmod (mod_two _)]

lemma norm_le (hy : ∀ s < layers.size + 1, rule.norm (y s) ≤ cap 1 (gain s)) (lt : t / 2 / 2 < v.pairs) : rule.norm ((v.combinations layers rule y it.mass).value t) ≤ cap 1 (it.mass (t / 2)) := by
  rw [View.combinations_eq, map_smul_eq_mul, norm_eq_abs, abs_neg_one_pow, one_mul, h.mass]
  --> ⊢ rule.norm (∑ u ∈ members v.firstItem (t / 2 / 2), v.value u • y (mirrorSlice layers (v.key u % 524288) (t / 2 % 2))) ≤ cap 1 (totalBelow (skeleton.pair (t / 2 / 2) / 281474976710656 + 32768) (members v.firstItem (t / 2 / 2)) (it.term (t / 2)) - 32768)
  refine le_reduced 2 ((rule.norm_sum fun u hu => ?_).trans cap_totalBelow)
  --> u : ℕ;  hu : u ∈ members v.firstItem (t / 2 / 2)
  --> ⊢ rule.norm (v.value u • y (mirrorSlice layers (v.key u % 524288) (t / 2 % 2))) ≤ cap 2 (it.term (t / 2) u)
  rw [h.term_eq hs, map_smul_eq_mul]
  --> ⊢ ‖v.value u‖ * rule.norm (y …) ≤ cap 2 ((v.item u).level + gain (mirrorSlice layers (v.key u % 524288) (t / 2 % 2)))
  exact (mul_le_mul (hv.stores u).exact.le (hy _ (hv.layers.all.lt (hv.key_lt (hp.divides.lt lt hu)) (mod_two _))) (apply_nonneg ..) cap_nn).trans cap_mul.le

theorem valid (hy : ∀ s < layers.size + 1, rule.norm (y s) ≤ cap 1 (gain s)) : it.graph.Valid (v.combinations layers rule y it.mass) where
  small := by have := And.intro hv.orbits hs.few.1; simp only [h.graph, View.combinations]; /-> this : (0 < v.orbits ∧ v.orbits ≤ 131072) ∧ v.pairs < 134217728  ⊢ 2 * v.orbits ≤ 262144 ∧ v.pairs * 2 * 2 ≤ 1073741824 -/ omega
  short ha := by rw [h.graph] at ha ⊢; /-> ha : a✝ < { vertices := 2 * v.orbits, row := fun a => { first := v.firstEdge (a / 2), last := skeleton.last a }, arc := it.arc, top := fun a => skeleton.top (a / 2) }.vertices  ⊢ ({ vertices := 2 * v.orbits, row := fun a => { first := v.firstEdge (a / 2), last := skeleton.last a }, arc := it.arc, top := fun a => skeleton.top (a / 2) }.row a✝).last < 1073741824 -/ exact hs.few.2 _ ha
  arc ha he := by
    --> ⊢ Graph.Fits (v.combinations layers rule y it.mass) it.graph (it.graph.arc a✝ e✝)
    obtain ⟨ha, he⟩ := (h.mem_row hs).1 ⟨ha, he⟩
    --> ha : a✝ ∈ v.states;  he : e✝ ∈ members v.firstEdge (a✝ / 2)
    obtain ⟨mem, eq⟩ := h.arc_eq hs hv hp ha he
    --> mem : stateOf v.kind (flip (v.edge e✝).column a✝) ∈ v.states
    --> eq : it.graph.arc a✝ e✝ = { column := stateOf v.kind (flip (v.edge e✝).column a✝), source := ((v.edge e✝).source * 2 + ((v.edge e✝).half + a✝) % 2) * 2 + ((v.edge e✝).sign + parityOf v.kind (flip (v.edge e✝).column a✝)) % 2, level := it.mass ((v.edge e✝).source * 2 + ((v.edge e✝).half + a✝) % 2) }
    have lt := (hp.edge _ (View.state_lt ⟨_, ha⟩) _ he).1
    --> lt : (v.edge e✝).source < v.pairs
    exact eq ▸ ⟨h.graph ▸ mem_range.1 (mem_filter.1 mem).1, pair_lt (pair_lt lt (mod_two _)) (mod_two _),
      (h.norm_le hs hv hp hy (by simpa only [divmod (mod_two _)])).trans_eq (by simp only [divmod (mod_two _)]), congrArg it.mass (divmod (mod_two _) _).1⟩
  symm T a b ha hb := by
    --> ⊢ Graph.entry (v.combinations layers rule y it.mass) it.graph T a b = Graph.entry (v.combinations layers rule y it.mass) it.graph T b a
    by_cases mem : a ∈ v.states ∧ b ∈ v.states
    --> mem : a ∈ v.states ∧ b ∈ v.states
    · ext
      --> x✝ : ℝ  ⊢ Graph.entry … it.graph T a b x✝ = Graph.entry … it.graph T b a x✝
      rw [h.entry_eq hs hv hp ⟨a, mem.1⟩ ⟨b, mem.2⟩, View.graph_symm, ← h.entry_eq hs hv hp]
    --> mem : ¬(a ∈ v.states ∧ b ∈ v.states)
    · rw [h.entry_zero hs hv hp ha mem, h.entry_zero hs hv hp hb (mt And.symm mem)]

theorem cycles_eq : it.graph.cycles (v.combinations layers rule y it.mass) ⟨0, it.graph.vertices⟩ = fun θ => 2 * trace (v.matrix layers v.value (y · θ) ^ 4) := by
  have states : {a ∈ Ico 0 it.graph.vertices | stateOf v.kind a = a} = v.states := by rw [h.graph, ← range_eq_Ico]; /-> ⊢ {a ∈ range { vertices := 2 * v.orbits, row := fun a => { first := v.firstEdge (a / 2), last := skeleton.last a }, arc := it.arc, top := fun a => skeleton.top (a / 2) }.vertices | stateOf v.kind a = a} = v.states -/ rfl
  rw [Graph.cycles, ← loops_filter (fun a => stateOf v.kind a = a) fun a ha no b => h.entry_zero hs hv hp (mem_Ico.1 ha).2 fun mem => no (View.mem_states.1 mem.1).2, states]
  --> ⊢ 2 * ((loops v.states fun a b => Graph.entry … it.graph ⊤ a b) - loops (Ico ….last it.graph.vertices) (Graph.entry (v.combinations layers rule y it.mass) it.graph ⊤)) = …
  ext
  --> x✝ : ℝ  ⊢ (2 * …) x✝ = 2 * ((v.matrix layers v.value fun x => y x x✝) ^ 4).trace
  simp only [loops, ← sum_coe_sort v.states]
  simp [h.entry_eq hs hv hp, hp.matrix_eq, pow_succ', trace, mul_apply, mul_sum, mul_assoc]

end Root.Ok

theorem Root.Ok.auditor {it : Root} {skeleton : Skeleton} {plan : Interpolation} (h : it.Ok q.layers v skeleton (plan.gain g)) (hs : skeleton.Ok v) (hv : v.Ok q.layers) (good : plan.Ok q cover)
    (hq : q.Ok) (hg : g < cover.groups) (gentle : |cover.scale| * realLevel n * (cover.blanks + 730000 : ℕ) ≤ 1000) :
    (auditorOf q.layers v cover plan it g).Ok (v.combinations q.layers plan.rule (plan.interpolant cover g) it.mass) cover.scale n := by
  obtain ⟨pair, hp⟩ := hv.graph
  --> pair : ℕ → ℕ;  hp : v.HasPairs pair
  have expanded {k x y z K A B C} {rest : ℕ → Draw → ℝ} (hk : k < v.pairs * 2 * 2) (nn : 0 ≤ K)
      (each : ∀ s < q.layers.size + 1, Estimates (rest s) (cover.scale * plan.rule.sum (x * y * z * plan.interpolant cover g s)) (K * cap 1 A * cap 1 B * cap 1 C * cap 1 (plan.gain g s))) :
      Estimates (sampler (fun t => spanOf v.firstItem (t / 2)) (fun t => composed (allotted (it.mass t + ONE)) (it.term t)) TICKETS (k / 2)
        fun u d => (-1) ^ (k % 2) * v.value u * rest (mirrorSlice q.layers (v.key u % SLICES) (k / 2 % 2)) d)
        (cover.scale * plan.rule.sum ((v.combinations q.layers plan.rule (plan.interpolant cover g) it.mass).value k * x * y * z)) (1.001 * K * cap 1 (it.mass (k / 2)) * cap 1 A * cap 1 B * cap 1 C) := by
    replace hk := (unpair_lt (unpair_lt hk).1).1
    --> hk : k / 2 / 2 < v.pairs
    refine (Estimates.allotted (terms := fun t => spanOf v.firstItem (t / 2)) (r := k / 2) (share := fun t => composed (allotted (it.mass t + ONE)) (it.term t)) (top := it.mass (k / 2) + ONE)
      (level := it.term (k / 2)) (n := 2) (K := K * cap 1 A * cap 1 B * cap 1 C) (fun _ => True) (((hp.divides.le hk).trans hv.items).trans_lt (by decide)) (fun _ => by rw [if_pos trivial, composed])
      (by rw [h.mass]; exact cap_totalBelow.trans (cap_le (Nat.add_le_add_right le_tsub_add _))) (by unfold cap lv; positivity) fun u hu _ =>
      ((each _ (hv.layers.all.lt (hv.key_lt (hp.divides.lt hk hu)) (mod_two _))).mul (K := cap 1 (v.item u).level) (by simpa using (hv.stores u).exact.le)).mono rfl ?_).mono ?_ ?_
    --> u : ℕ;  hu : u ∈ indices (spanOf v.firstItem (k / 2 / 2));  x✝ : True
    --> ⊢ cap 1 (v.item u).level * (K * cap 1 A * cap 1 B * cap 1 C * cap 1 (plan.gain g …)) ≤ K * cap 1 A * cap 1 B * cap 1 C * cap 2 (it.term (k / 2) u)
    · rw [h.term_eq hs, ← cap_mul (n := 1) (m := 1)]
      --> ⊢ … ≤ K * cap 1 A * cap 1 B * cap 1 C * (cap 1 (v.item u).level * cap 1 (plan.gain g (mirrorSlice q.layers (v.key u % 524288) (k / 2 % 2))))
      exact le_of_eq (by ring)
    --> ⊢ (∑ t ∈ indices (spanOf v.firstItem (k / 2 / 2)), if True then (-1) ^ (k % 2) * v.value t * (cover.scale * plan.rule.sum (x * y * z * Interpolation.interpolant cover plan g (mirrorSlice q.layers (v.key t % 524288) (k / 2 % 2)))) else 0) = cover.scale * …
    · simp only [View.combinations_eq, smul_sum, sum_mul, map_sum, mul_sum, smul_mul_assoc, map_smul, smul_eq_mul, if_true, ← neg_one_pow_eq_pow_mod_two]
      --> ⊢ ∑ x_1 ∈ …, (-1) ^ k * v.value x_1 * (cover.scale * plan.rule.sum (x * y * z * Interpolation.interpolant cover plan g (mirrorSlice q.layers (v.key x_1 % 524288) (k / 2 % 2)))) = ∑ i ∈ members v.firstItem (k / 2 / 2), cover.scale * ((-1) ^ k * (v.value i * plan.rule.sum (Interpolation.interpolant cover plan g (mirrorSlice q.layers (v.key i % 524288) (k / 2 % 2)) * x * y * z)))
      exact sum_congr rfl fun _ _ => by ring_nf
    --> ⊢ 1.001 * (K * cap 1 A * cap 1 B * cap 1 C) * cap 2 (it.mass (k / 2) + 32768) ≤ … * cap 1 C
    linear_combination (norm := linarith only) mul_le_mul_of_nonneg_left (a := 1.001 * (K * cap 1 A * cap 1 B * cap 1 C)) (cap_le : cap 2 (it.mass (k / 2) + ONE) ≤ cap 1 (it.mass (k / 2)))
      (by unfold cap lv; /-> ⊢ 0 ≤ 1.001 * (K * 2 ^ (↑(↑A - 32768 * ↑1) / 128) * 2 ^ (↑(↑B - 32768 * ↑1) / 128) * 2 ^ (↑(↑C - 32768 * ↑1) / 128)) -/ positivity)
  refine ⟨fun hk hl hm hn => ?_, gentle⟩
  --> hk : k✝ < (v.combinations q.layers plan.rule (Interpolation.interpolant cover plan g) it.mass).count
  --> hl : l✝ < (v.combinations q.layers plan.rule (Interpolation.interpolant cover plan g) it.mass).count
  --> hm : m✝ < (v.combinations q.layers plan.rule (Interpolation.interpolant cover plan g) it.mass).count
  --> hn : n✝ < (v.combinations q.layers plan.rule (Interpolation.interpolant cover plan g) it.mass).count
  --> ⊢ (long)
  dsimp only [auditorOf]
  rw [funext h.gains.own]
  refine (expanded hk ?_ fun a ha => expanded hl ?_ fun b hb => expanded hm ?_ fun c hc => expanded hn ?_ fun e he =>
    good.estimates (s := fun i => if i = 0 then a else if i = 1 then b else if i = 2 then c else e) hq hg fun _ => by split_ifs <;> assumption).mono rfl ?_
  --> ⊢ 0 ≤ 1.001 * (1.001 * (1.001 * (1.005 * |cover.scale|)))
  any_goals positivity
  simp only [View.combinations, cap, lv, ← mul_assoc]
  gcongr
  --> ⊢ 1.001 * 1.001 * 1.001 * 1.001 * 1.005 ≤ 1.01
  norm_num

def Quartic.kept (it : Quartic) (q : Site) (v : View) (cover : Cover) (g : ℕ) : Outcome :=
  chosen (Root.Ok · q.layers v it.skeleton (it.plan.gain g)) fun root => chosen (Thin.Ok · root.graph 0 (cover.cutoff 0)) fun thin => letI auditor := auditorOf q.layers v cover it.plan root g
    audited (auditThin root.graph ⟨0, root.graph.vertices⟩ (cover.cutoff 0) thin auditor) 7 fun b =>
      Band.kept (v.combinations q.layers it.plan.rule (it.plan.interpolant cover g) root.mass) thin.subgraph.graph cover auditor (bandOf thin.subgraph.graph b)

def Quartic.total (it : Quartic) (q : Site) (v : View) (cover : Cover) (y : ℕ → Mat) : ℝ :=
  ∑ g ∈ range cover.groups, ∑ k ∈ range it.plan.points, trace (v.matrix q.layers v.value (y g k) ^ 4)

def Quartic.Covers (it : Quartic) (cover : Cover) (dropped : ℝ) : Prop := |dropped| ≤ BUDGET * realLevel cover.unit ∧ cover.scale * dropped ≤ it.margin + it.offset

namespace Quartic.Ok
variable {it : Quartic} (h : it.Ok q v cover claim value error) (hq : q.Ok) (hv : v.Ok q.layers)
include h

lemma sum_series : ∑ k ∈ range it.plan.points, series claim (nodeAngle it.plan.points k) = (∑ n ∈ range (DEGREE / (2 * it.plan.points)), it.quadrature n) * (2 * it.plan.points) := by
  have pos := h.plan.size.1
  --> pos : 0 < it.plan.points
  have dvd : 2 * it.plan.points ∣ DEGREE := (mul_dvd_mul_left 2 (Nat.dvd_of_mod_eq_zero h.plan.small.1)).trans (by decide)
  have pairs := sum_pairs (M := ℝ) (DEGREE / (2 * it.plan.points)) (2 * it.plan.points)
  --> pairs : ∀ (f : ℕ → ℝ), ∑ k ∈ range (32768 / (2 * it.plan.points) * (2 * it.plan.points)), f k = ∑ i ∈ range (32768 / (2 * it.plan.points)), ∑ j ∈ range (2 * it.plan.points), f (i * (2 * it.plan.points) + j)
  rw [Nat.div_mul_cancel dvd] at pairs
  --> pairs : ∀ (f : ℕ → ℝ), ∑ k ∈ range 32768, f k = …
  simp only [series, sum_comm (s := range it.plan.points), ← mul_sum, sum_nodes pos, pairs, sum_mul]
  --> ⊢ ∑ x ∈ …, ∑ x_1 ∈ range (2 * it.plan.points), claimed claim (x * (2 * it.plan.points) + x_1) * (2 * if (x * (2 * it.plan.points) + x_1) % (2 * it.plan.points) = 0 then (-1) ^ ((x * (2 * it.plan.points) + x_1) / (2 * it.plan.points)) * ↑it.plan.points else 0) = ∑ i ∈ range (32768 / (2 * it.plan.points)), it.quadrature i * (2 * ↑it.plan.points)
  refine sum_ext fun n _ => (sum_only (k := 0) (by omega) fun i lt ne => by simp only [divmod lt, ne, if_false, mul_zero]).trans ?_
  --> n : ℕ;  x✝ : n < 32768 / (2 * it.plan.points)
  --> ⊢ claimed claim (n * (2 * it.plan.points) + 0) * (2 * if (n * (2 * it.plan.points) + 0) % (2 * it.plan.points) = 0 then (-1) ^ ((n * (2 * it.plan.points) + 0) / (2 * it.plan.points)) * ↑it.plan.points else 0) = it.quadrature n * (2 * ↑it.plan.points)
  simp only [divmod (Nat.mul_pos two_pos pos), if_true, h.quadrature]
  --> ⊢ … * (2 * ((-1) ^ n * ↑it.plan.points)) = (-1) ^ n * claimed claim (2 * it.plan.points * n) * (2 * ↑it.plan.points)
  ring_nf

include hv

lemma size_ge : ∑ u ∈ range v.items, |v.value u| ≤ it.size := h.size ▸ le_of_abs_le (Lev.sum fun u _ => (hv.stores u).exact.abs).realLevel

lemma total_le {y z : ℕ → Mat} (nn : 0 ≤ ε) (near : ∀ k < it.plan.points, ∀ g < cover.groups, ∀ s < q.layers.size + 1, |y g k s - z g k s| ≤ ε) :
    it.total q v cover y ≤ it.total q v cover z + 4 * it.size * ε * (64 * it.total q v cover y + 32) := by
  have size := (sum_nonneg' fun _ => abs_nonneg _).trans (h.size_ge hv)
  --> size : 0 ≤ it.size
  refine (sum_mono fun g hg => sum_mono fun k hk => fourth_le (ε := 4 * it.size * ε) View.matrix_symm (v.matrix_symm (layers := q.layers) (w := v.value) (y := z g k)) ?_).trans ?_
  --> g : ℕ;  hg : g < cover.groups;  k : ℕ;  hk : k < it.plan.points
  --> ⊢ ∑ a, ∑ b, |v.matrix q.layers v.value (y g k) a b - v.matrix q.layers v.value (z g k) a b| ≤ 4 * it.size * ε
  · have : v.matrix q.layers v.value (y g k - z g k) = v.matrix q.layers v.value (y g k) - v.matrix q.layers v.value (z g k) := by simp [hv.matrix_eq, sub_smul]
    refine ((congrArg (l1 1) this).trans l1_one).ge.trans ?_
    --> ⊢ l1 1 (v.matrix q.layers v.value (y g k - z g k)) ≤ 4 * it.size * ε
    rw [View.matrix]
    --> ⊢ l1 1 (∑ u ∈ range v.items, v.images (v.key u / 524288) fun half => v.value u * (y g k - z g k) (mirrorSlice q.layers (v.key u % 524288) half)) ≤ 4 * it.size * ε
    refine (l1_images (g := (|v.value ·| * ε)) fun u hu half two => by grw [abs_mul, Pi.sub_apply, near k hk g hg _ (hv.layers.all.lt (hv.key_lt hu) two)]).trans ?_
    --> ⊢ 4 * ∑ u ∈ range v.items, |v.value u| * ε ≤ 4 * it.size * ε
    grw [← sum_mul, mul_assoc, ← h.size_ge hv]
  --> ⊢ ∑ i ∈ range cover.groups, ∑ i_1 ∈ range it.plan.points, ((v.matrix q.layers v.value (z i i_1) ^ 4).trace + 4 * it.size * ε * (64 * (v.matrix q.layers v.value (y i i_1) ^ 4).trace + 1 / 8192)) ≤ …
  have slots : cover.groups * cover.positions ≤ 8192 := by grw [← h.plan.runs, h.plan.permuted.1, h.plan.small.2.2.1]
  simp only [sum_add_distrib, ← mul_sum, sum_const, card_range, nsmul_eq_mul, total]
  gcongr
  --> ⊢ ↑it.plan.points * (↑cover.groups * (1 / 8192)) ≤ 32
  rify [h.plan.points] at slots ⊢
  --> slots : ↑cover.groups * ↑cover.positions ≤ 8192
  --> ⊢ ↑cover.positions * 32 * (↑cover.groups * (1 / 8192)) ≤ 32
  linarith

include hq

lemma total_ideal : 2 * it.total q v cover (it.plan.ideal q cover) = X ^ q.twist * ∑ r ∈ range q.layers.size, X ^ q.faces r * trace (v.G q r ^ 4) := by
  let F (j) := ∑ i ∈ range NODES, X ^ (q.faces (i * q.layers.leaves + j) + q.twist) * trace (v.G q (i * q.layers.leaves + j) ^ 4)
  have leaf := h.plan.leaf_lt hq
  --> leaf : ∀ (k : ℕ), it.plan.leaf k < q.layers.leaves
  have mirror (u half) (two : half < 2) : F (q.layers.mirror (it.plan.leaf u) half) = F (it.plan.leaf u) := (hq.layers.near.sum two _).symm.trans <| sum_ext fun i hi => by
    --> u half : ℕ;  two : half < 2;  i : ℕ;  hi : i < 256
    --> ⊢ X ^ (q.faces (q.layers.mirror i half * q.layers.leaves + q.layers.mirror (it.plan.leaf u) half) + q.twist) * (v.G q (q.layers.mirror i half * q.layers.leaves + q.layers.mirror (it.plan.leaf u) half) ^ 4).trace = X ^ (q.faces (i * q.layers.leaves + it.plan.leaf u) + q.twist) * (v.G q (i * q.layers.leaves + it.plan.leaf u) ^ 4).trace
    have lt := (pair_lt hi (leaf u)).trans_eq hq.layers.sizes.2.2.symm
    --> lt : i * q.layers.leaves + it.plan.leaf u < q.layers.size
    simp only [← hq.symmetric _ lt half two, ← (hv.G_reflects hq lt two).trace, mirrorColumn, divmod (leaf u)]
  have covered : ∑ u ∈ range cover.slots, cover.share u * F (it.plan.leaf u) = ∑ j ∈ range q.layers.leaves, F j := by
    have all : ∑ j ∈ range q.layers.leaves, it.plan.coverage j * F j = _ := sum_ext fun j hj => by rw [h.plan.covered j (h.plan.leaves ▸ hj)]
    --> all : ∑ j ∈ range q.layers.leaves, ↑(it.plan.coverage j) * F j = ∑ i ∈ range q.layers.leaves, ↑2 * F i
    simp only [h.plan.coverage, Nat.cast_sum, sum_mul, sum_comm (s := range q.layers.leaves)] at all
    --> all : ∑ x ∈ range cover.slots, ∑ y ∈ range 2, ∑ x_1 ∈ range q.layers.leaves, ↑(if q.layers.mirror (it.plan.leaf x) y = x_1 then cover.share x else 0) * F x_1 = …
    refine mul_left_cancel₀ (a := ((2 : ℕ) : ℝ)) (by simp) ?_
    --> ⊢ ↑2 * ∑ u ∈ range cover.slots, ↑(cover.share u) * F (it.plan.leaf u) = ↑2 * ∑ j ∈ range q.layers.leaves, F j
    rw [mul_sum, mul_sum, ← all]
    --> ⊢ ∑ i ∈ range cover.slots, ↑2 * (↑(cover.share i) * F (it.plan.leaf i)) = ∑ x ∈ range cover.slots, ∑ y ∈ range 2, ∑ x_1 ∈ range q.layers.leaves, ↑(if q.layers.mirror (it.plan.leaf x) y = x_1 then cover.share x else 0) * F x_1
    exact sum_ext fun u _ => ((sum_ext (g := fun _ => cover.share u * F (it.plan.leaf u)) fun half two => by simp [hq.layers.far.lt (leaf u) two, mirror u half two]).trans (by simp)).symm
  refine .trans ?_ (covered.trans ?_)
  swap
  --> ⊢ ∑ j ∈ range q.layers.leaves, F j = …
  · rw [mul_sum, hq.layers.sizes.2.2, sum_pairs]
    --> ⊢ ∑ j ∈ range q.layers.leaves, F j = ∑ i ∈ range 256, ∑ j ∈ range q.layers.leaves, X ^ q.twist * (X ^ q.faces (i * q.layers.leaves + j) * (v.G q (i * q.layers.leaves + j) ^ 4).trace)
    exact sum_comm.trans (sum_ext fun _ _ => sum_ext fun _ _ => by ring)
  --> ⊢ … = ∑ u ∈ range cover.slots, ↑(cover.share u) * F (it.plan.leaf u)
  rw [total, h.plan.sum_ideal fun y => trace (v.matrix q.layers v.value y ^ 4)]
  --> ⊢ 2 * ∑ u ∈ range cover.slots, ∑ i ∈ range 256, (v.matrix q.layers v.value (Interpolation.weighted q it.plan u i) ^ 4).trace = …
  simp only [F, mul_sum]
  --> ⊢ ∑ x ∈ range cover.slots, ∑ i ∈ range 256, 2 * (v.matrix q.layers v.value (Interpolation.weighted q it.plan x i) ^ 4).trace = ∑ x ∈ range cover.slots, ∑ i ∈ range 256, ↑(cover.share x) * (X ^ (q.faces (i * q.layers.leaves + it.plan.leaf x) + q.twist) * (v.G q (i * q.layers.leaves + it.plan.leaf x) ^ 4).trace)
  refine sum_ext fun u _ => sum_ext fun i hi => ?_
  --> u : ℕ;  x✝ : u < cover.slots;  i : ℕ;  hi : i < 256
  --> ⊢ 2 * (v.matrix q.layers v.value (Interpolation.weighted q it.plan u i) ^ 4).trace = ↑(cover.share u) * (X ^ (q.faces (i * q.layers.leaves + it.plan.leaf u) + q.twist) * (v.G q (i * q.layers.leaves + it.plan.leaf u) ^ 4).trace)
  have split := h.plan.leaves ▸ h.plan.split
  --> split : ∀ j < q.layers.leaves, ∀ i < 256, it.plan.nearFaces (j % 4) i + q.farFaces j = q.faces (i * q.layers.leaves + j) + q.twist
  unfold Interpolation.weighted
  --> ⊢ 2 * ((v.matrix q.layers v.value fun s => it.plan.root u i * q.Q … s) ^ 4).trace = ↑(cover.share u) * (X ^ (q.faces … + q.twist) * (v.G q (i * q.layers.leaves + it.plan.leaf u) ^ 4).trace)
  simp only [hv.trace_smul, h.plan.root_pow, ← split _ (leaf _) i hi, View.G]
  --> ⊢ 2 * (↑(cover.share u) / 2 * (X ^ it.plan.nearFaces (it.plan.leaf u % 4) i * X ^ q.farFaces (it.plan.leaf u)) * (v.matrix q.layers v.value (q.Q …) ^ 4).trace) = ↑(cover.share u) * (X ^ (it.plan.nearFaces (it.plan.leaf u % 4) i + q.farFaces (it.plan.leaf u)) * (v.matrix q.layers v.value (q.Q …) ^ 4).trace)
  ring

theorem accounts {group : Group} {point : ℕ → Point} {ladders : Ladders} {d draw} (ok : ∀ {j}, j < 2 → (point j).Ok (part d j)) (hl : ladders.Ok v cover it.plan point) (lt : g < cover.groups)
    (hg : group.Ok q v cover it point ladders g draw) :
    Accounts it.plan.rule cover point draw (fun θ => 2 * trace (v.matrix q.layers v.value (it.plan.interpolant cover g · θ) ^ 4)) (it.kept q v cover g) group.result := by
  obtain ⟨pair, hp⟩ := hv.graph
  --> pair : ℕ → ℕ;  hp : v.HasPairs pair
  have valid := hg.root.valid h.skeleton hv hp fun _ hs => h.plan.norm_le hq lt hs
  --> valid : Graph.Valid (v.combinations q.layers it.plan.rule (fun x => Interpolation.interpolant cover it.plan g x) group.root.mass) group.root.graph
  have evaluated : (v.combinations q.layers it.plan.rule (it.plan.interpolant cover g) group.root.mass).Evaluated d point group.values.signed := by
    refine ⟨ok, fun hk => hg.values.holds ok hl hv (hg.interpolants.holds ok hl h.plan hq lt) (unpair_lt hk).1, fun {k} θ hk => ?_⟩
    --> k : ℕ;  θ : ℝ
    --> hk : k < (v.combinations q.layers it.plan.rule (Interpolation.interpolant cover it.plan g) group.root.mass).count
    --> ⊢ Lev 0 60000 (….value k θ)
    replace hk := (unpair_lt (unpair_lt hk).1).1
    --> hk : k / 2 / 2 < v.pairs
    refine (((Lev.two_pow 0).bound (E := ℝ) (by simp)).mul (.card (fun u hu => ((Lev.two_pow 0).bound (E := ℝ) (by simpa using! (hv.stores u).fits.abs_le)).mul <|
      (Lev.two_pow 95).mul ((Lev.two_pow 202).bound (h.plan.top_le hq lt (hv.layers.all.lt (hv.key_lt (hp.divides.lt hk hu)) (mod_two _))))) ?_)).mono
    --> ⊢ #(members v.firstItem (k / 2 / 2)) ≤ 1073741824
    exact (Nat.card_Ico ..).trans_le ((Nat.sub_le ..).trans ((hp.divides.le hk).trans (hv.items.trans (by decide))))
  have inner := hg.thin.valid_subgraph valid
  --> inner : Graph.Valid (v.combinations q.layers it.plan.rule (fun x => Interpolation.interpolant cover it.plan g x) group.root.mass) group.thin.subgraph.graph
  have auditor (k hk) := hg.auditor ▸ hg.root.auditor h.skeleton hv h.plan hq lt (h.gentle k hk)
  --> auditor : ∀ k < 3, group.auditor.Ok (v.combinations q.layers it.plan.rule (Interpolation.interpolant cover it.plan g) group.root.mass) cover.scale (cover.cutoff k)
  rw [kept, chosen_eq hg.root.unique hg.root, chosen_eq hg.thin.unique hg.thin, hg.result, ← hg.root.cycles_eq h.skeleton hv hp (rule := it.plan.rule), ← hg.auditor]
  refine .charge (hg.thin.near valid (Nat.zero_le _) le_rfl) (hg.thin.scores valid (auditor 0 three_pos) (Nat.zero_le _) le_rfl)
    (fun b => .of_runs (hg.band b) fun ok => ok.accounts inner evaluated auditor (min_le_min_right _ (by gcongr <;> simp)) (min_le_right ..)) ?_
  have := inner.small.1
  --> this : group.thin.subgraph.graph.vertices ≤ 262144  ⊢ (long)
  simp only [bandOf, Graph.sum_cycles, hg.thin.index_eq le_rfl, ← hg.thin.vertices_eq]
  congr 2 <;> omega

theorem near_estimate {result : Draw → ℕ} (likely : Likely result) (passes : ∀ d, result d = 0 → ∃ points : Points, points.Ok d ∧ ∃ test : Cycles, test.Ok q v cover it claim points.point (part d 2)) :
    it.Covers cover (2 * it.total q v cover (it.plan.sample cover) - X ^ q.twist * it.estimate) := by
  choose points ok test ht using passes
  --> points : (d : Draw) → result d = 0 → Points;  ok : ∀ (d : Draw) (a : result d = 0), (points d a).Ok d
  --> test : (d : Draw) → result d = 0 → Cycles
  --> ht : ∀ (d : Draw) (a : result d = 0), (test d a).Ok q v cover it claim (points d a).point (part d 2)
  choose entry score using fun d hd => letI ht := ht d hd; (ht.balance ▸ Accounts.sum fun g lt => .of_runs (ht.group g) (h.accounts hq hv (ok d hd).each ht.ladders (mem_range.1 lt))).entry
    ht.score ht.balanced.1 ht.balanced.2 fun j hj => (ht.agrees j hj).1
  --> entry : ∀ (d : Draw) (hd : result d = 0), Entry it.plan.rule cover (points d hd).point (∑ i ∈ range cover.groups, fun θ => 2 * ((v.matrix q.layers v.value fun x => Interpolation.interpolant cover it.plan i x θ) ^ 4).trace) (joined cover.groups (it.kept q v cover)) (test d hd).residue (test d hd).lost
  --> score : ∀ (d : Draw) (hd : result d = 0), (test d hd).score = (joined cover.groups (it.kept q v cover)).2 (part d 2)
  obtain ⟨d, hd⟩ := likely.exists
  --> d : Draw;  hd : result d = 0
  have lt := (ht d hd).balanced.2
  --> lt : (test d hd).lost < 134217728
  have identity := likely.identity (claim := claim) (fun θ => (((Lev.word (by omega)).mul .self).bound (E := ℝ) ((entry d hd).small θ)).sub_series)
    fun d hd j hj => ⟨_, (ok d hd).each hj, ((ht d hd).agrees j hj).2 ▸ ((entry d hd).agrees j hj).mod⟩
  --> identity : (joined cover.groups (it.kept q v cover)).1 = series claim
  refine (congrArg (it.Covers cover) ?_).mpr
    ⟨(entry d hd).near.trans (mul_le_mul (mod_cast lt.le) (le_realLevel _) cap_nn (by simp)), (entry d hd).scores.le likely fun d hd => score d hd ▸ (ht d hd).audited⟩
  --> ⊢ … - X ^ q.twist * it.estimate = it.plan.rule.sum ((∑ i ∈ range cover.groups, fun θ => 2 * ((v.matrix q.layers v.value fun x => Interpolation.interpolant cover it.plan i x θ) ^ 4).trace) - (joined cover.groups (it.kept q v cover)).1)
  rw [identity, map_sub, map_sum, h.estimate, bondPower_eq, mul_div_cancel₀ _ (pow_pos X_pos _).ne']
  --> ⊢ … - (∑ n ∈ range (32768 / (2 * it.plan.points)), it.quadrature n) * ↑(2 * it.plan.points) / (it.plan.scale * dyadic 607) ^ 4 = (∑ x ∈ range cover.groups, it.plan.rule.sum fun θ => 2 * ((v.matrix q.layers v.value fun x_1 => Interpolation.interpolant cover it.plan x x_1 θ) ^ 4).trace) - it.plan.rule.sum (series claim)
  unfold total Interpolation.sample Interpolation.interpolant
  --> ⊢ 2 * ∑ g ∈ range cover.groups, ∑ k ∈ range it.plan.points, ((v.matrix q.layers v.value fun s => Interpolation.farRung cover it.plan (nodeAngle it.plan.points k) g s 12 / it.plan.scale) ^ 4).trace - … = (∑ x ∈ range cover.groups, it.plan.rule.sum fun θ => 2 * ((v.matrix q.layers v.value fun x_1 => 2 ^ 95 * Interpolation.farRung cover it.plan θ x x_1 12) ^ 4).trace) - it.plan.rule.sum (series claim)
  simp only [Interpolation.rule, Rule.ofNodes, LinearMap.coe_mk, AddHom.coe_mk, h.sum_series, div_eq_inv_mul _ it.plan.scale, hv.trace_smul, ← sum_div, ← mul_sum, dyadic_shift 607 512 95, dyadic_one]
  push_cast
  ring

theorem sound (near : it.Covers cover (2 * it.total q v cover (it.plan.sample cover) - X ^ q.twist * it.estimate)) :
    |∑ r ∈ range q.layers.size, X ^ q.faces r * trace (v.G q r ^ 4) - value| ≤ error := by
  have pos : 0 < X ^ q.twist := pow_pos X_pos _
  have up := h.total_le hv (by positivity) fun _ hk _ hg _ hs => h.plan.near_sample hq hg hs hk
  --> up : (it.total q v cover fun x x_1 x_2 => Interpolation.sample cover it.plan x x_1 x_2) ≤ (it.total q v cover fun x x_1 x_2 => Interpolation.ideal q cover it.plan x x_1 x_2) + 4 * it.size * (339 * ↑it.plan.points / 2 ^ 144) * ((64 * it.total q v cover fun x x_1 x_2 => Interpolation.sample cover it.plan x x_1 x_2) + 32)
  have down := h.total_le hv (by positivity) fun _ hk _ hg _ hs => (abs_sub_comm ..).trans_le (h.plan.near_sample hq hg hs hk)
  --> down : (it.total q v cover fun x x_1 x_2 => Interpolation.ideal q cover it.plan x x_1 x_2) ≤ (it.total q v cover fun x x_1 x_2 => Interpolation.sample cover it.plan x x_1 x_2) + 4 * it.size * (339 * ↑it.plan.points / 2 ^ 144) * ((64 * it.total q v cover fun x x_1 x_2 => Interpolation.ideal q cover it.plan x x_1 x_2) + 32)
  have ideal := h.total_ideal hq hv
  --> ideal : 2 * it.total q v cover (Interpolation.ideal q cover it.plan) = X ^ q.twist * ∑ r ∈ range q.layers.size, X ^ q.faces r * (v.G q r ^ 4).trace
  obtain ⟨close, small, top⟩ := h.close
  --> close : |cover.scale| * (↑134217728 * realLevel cover.unit) < it.margin - it.offset
  --> small : error ≤ 1e-3;  top : value ≤ 1.09
  have nn : 0 ≤ it.size * it.plan.points := by positivity [(sum_nonneg' fun _ => abs_nonneg _).trans (h.size_ge hv)]
  have pruned : |cover.scale * (2 * it.total q v cover (it.plan.sample cover) - X ^ q.twist * value)| ≤ it.margin := by
    have both := And.intro (abs_le.1 (norm_mul_le_of_le (α := ℝ) (r₁ := |cover.scale|) le_rfl near.1)) (And.intro near.2 (bondPower_eq _ ▸ h.offset))
    push_cast at close
    --> close : |cover.scale| * (134217728 * realLevel cover.unit) < it.margin - it.offset
    exact abs_le.2 (by constructor <;> linarith only [both, close])
  rw [h.margin, abs_mul, bondPower_eq, dyadic_inv 386 126, mul_le_mul_iff_right₀ (abs_pos.2 fun zero => by simp [h.margin, h.offset, zero] at close), abs_le] at pruned
  --> pruned : -(X ^ q.twist * error - it.size * ↑it.plan.points * (1 / 2 ^ 126)) ≤ … - X ^ q.twist * value ∧ 2 * it.total q v cover (Interpolation.sample cover it.plan) - X ^ q.twist * value ≤ X ^ q.twist * error - it.size * ↑it.plan.points * (1 / 2 ^ 126)
  have large := (mul_le_mul_of_nonneg_left (add_le_add small top) pos.le).trans (mul_le_of_le_one_left (by norm_num) (pow_le_one₀ X_nn X_le_one))
  --> large : X ^ q.twist * (error + value) ≤ 1e-3 + 1.09
  replace small := (mul_le_mul_of_nonneg_left small pos.le).trans (mul_le_of_le_one_left (by norm_num) (pow_le_one₀ X_nn X_le_one))
  --> small : X ^ q.twist * error ≤ 1e-3
  generalize it.total q v cover (it.plan.sample cover) = U, it.total q v cover (it.plan.ideal q cover) = W at *
  --> U W : ℝ;  near : it.Covers cover (2 * U - X ^ q.twist * it.estimate)
  --> up : U ≤ W + 4 * it.size * (339 * ↑it.plan.points / 2 ^ 144) * (64 * U + 32)
  --> down : W ≤ U + 4 * it.size * (339 * ↑it.plan.points / 2 ^ 144) * (64 * W + 32)
  --> ideal : 2 * W = X ^ q.twist * ∑ r ∈ range q.layers.size, X ^ q.faces r * (v.G q r ^ 4).trace
  --> pruned : … ≤ 2 * U - X ^ q.twist * value ∧ 2 * U - X ^ q.twist * value ≤ …
  have hU : U ≤ 0.55 := by linarith
  have hW : W ≤ 0.6 := le_of_not_gt fun lt => by linarith [mul_nonneg (sub_pos.2 lt).le (show 0 ≤ 2 ^ 117 - it.size * it.plan.points by linarith)]
  refine abs_sub_le_iff.2 ⟨le_of_mul_le_mul_left ?_ pos, le_of_mul_le_mul_left ?_ pos⟩ <;> linarith [mul_le_mul_of_nonneg_left hU nn, mul_le_mul_of_nonneg_left hW nn]

end Quartic.Ok

end
end Check
end

section -- P.Certificate
/-! A certificate that is likely to pass is an approximate fixed point. -/
namespace Check
open Finset Matrix Ising
noncomputable section
set_option maxHeartbeats 200000
set_option maxRecDepth 512
set_option autoImplicit false

variable {it : Certificates} {sites : ℕ → Site} {views : ℕ → View} {metric : Metric} {witness : ℕ → Witness} {inflation : ℕ → Inflation} {c : ℕ}

lemma Metric.Ok.heavy {layers} (h : metric.Ok views inflation) (hc : c < 2) (hv : (views c).Ok layers) (a) : (views c).C layers a a = metric.corner.diagonal c (a / 2) ∧
    |metric.first _ c a| ≤ cap 1 (metric.weight c (a / 2)) ∧ (views c).C layers a a ≤ dyadic 461 * cap 1 (metric.weight c (a / 2)) ^ 2 := by
  have small := View.state_lt a
  --> small : ↑a / 2 < (views c).orbits
  obtain ⟨lt, orbit, slice⟩ := hv.corner small
  --> lt : cornerLine (views c) (↑a / 2) < (views c).lines
  --> orbit : (views c).orbit (cornerLine (views c) (↑a / 2)) = ↑a / 2
  --> slice : (views c).slice (cornerLine (views c) (↑a / 2)) = layers.size
  have even : ((views c).twin a a).1 = 2 * (a / 2) := by simp only [View.twin, stateOf, flip]; /-> ⊢ ↑a / 2 * 2 + (↑a + ↑a) % 2 - min ((↑a / 2 * 2 + (↑a + ↑a) % 2) % 2) ((views c).kind ((↑a / 2 * 2 + (↑a + ↑a) % 2) / 2)) = 2 * (↑a / 2) -/ omega
  have own := hv.columnSum_eq lt _ ((views c).twin a a) (orbit ▸ even)
  --> own : columnSum (views c) (spanOf (views c).firstEntry (cornerLine (views c) (↑a / 2))) ↑((views c).twin (↑a) a) = (views c).B layers ((views c).slice (cornerLine (views c) (↑a / 2))) ((views c).twin (↑a) a) ((views c).twin (↑a) a)
  rw [even, slice, ← cornerEntries, ← (h.corner.diag hc _ small).1] at own
  --> own : metric.corner.diagonal c (↑a / 2) = (views c).B layers layers.size ((views c).twin (↑a) a) ((views c).twin (↑a) a)
  have same : (views c).C layers a a = metric.corner.diagonal c (a / 2) := by
    simpa [View.mirror_twin, ← mul_assoc, ← mul_pow, own] using congrFun (View.reflects_iff.1 (hv.corner_reflects (w := (views c).value) a) a) a
  obtain ⟨first, second⟩ := h.isHeavy .. ▸ (h.first c hc _ small).2
  --> first : ↑(metric.divisor c (↑a / 2)) ≤ lowLevel (metric.weight c (↑a / 2)) * ↑131072
  --> second : metric.corner.diagonal c (↑a / 2) * ↑2251799813685248 ≤ lowLevel (metric.weight c (↑a / 2)) ^ 2
  have := lowLevel_pos (metric.weight c (a / 2))
  --> this : 0 < lowLevel (metric.weight c (↑a / 2))
  grw [lowLevel_le] at first second
  --> first : ↑(metric.divisor c (↑a / 2)) ≤ cap 1 (metric.weight c (↑a / 2)) * ↑131072
  --> second : metric.corner.diagonal c (↑a / 2) * ↑2251799813685248 ≤ cap 1 (metric.weight c (↑a / 2)) ^ 2
  rw [same, Metric.first, abs_of_nonneg (by positivity), dyadic_inv 461 51]
  --> ⊢ metric.corner.diagonal c (↑a / 2) = metric.corner.diagonal c (↑a / 2) ∧ ↑(metric.divisor c (↑a / 2)) / 2 ^ 17 ≤ cap 1 (metric.weight c (↑a / 2)) ∧ metric.corner.diagonal c (↑a / 2) ≤ 1 / 2 ^ 51 * …
  push_cast at first second
  --> first : ↑(metric.divisor c (↑a / 2)) ≤ cap 1 (metric.weight c (↑a / 2)) * 131072
  --> second : metric.corner.diagonal c (↑a / 2) * 2251799813685248 ≤ cap 1 (metric.weight c (↑a / 2)) ^ 2
  exact ⟨rfl, by linarith only [first], by linarith only [second]⟩

theorem Certificates.Ok.candidate (h : it.Ok sites views metric witness) (hc : c < 2) (hq : (sites c).Ok) (hv : (views c).Ok (sites c).layers) (hm : metric.Ok views inflation)
    (a0 : 0 ≤ (inflation c).cross 0) (b0 : 0 ≤ (inflation c).defect 0) (likely : Likely (it.identities c)) :
    letI q := sites c; letI v := views c; letI bounds := (witness c).bounds
    ∃ k, (0 < it.kappa c 0 ∧ it.kappa c 0 ≤ k ∧ k ≤ it.kappa c 1) ∧ Candidate q.root q.w (v.slices q) (v.C q.layers) (X ^ distance · 0) k bounds.gap bounds.mass bounds.defect (metric.first v c) := by
  obtain ⟨⟨e0, e1⟩, one, kappa, ρ⟩ := (h.isNormalised c).mp (h.normalised c hc)
  --> e0 : |√(claimed ((witness c).claims 1) 0 * dyadic 0 * dyadic 383) + (witness c).bounds.loss| ≤ (witness c).bounds.defect
  --> e1 : (witness c).bounds.defect ≤ 1e-10;  one : 1 ≤ it.trace2 c 0;  kappa : 1.001 ≤ it.kappa c 0
  --> ρ : 0 < (witness c).bounds.gap ∧ (witness c).bounds.gap ≤ 0.5
  obtain ⟨gap, hg, -⟩ := (h.gap c).of_eq (h.gapped c hc) zero_ne_one
  --> gap : Gap
  --> hg : gap.Ok (sites c) (views c) (metric.corner.diagonal c 0) (metric.floor c) (witness c).lumping (0.999 * (witness c).bounds.gap) (0.999 * (witness c).bounds.gap * it.kappa c 0 ^ 2) (witness c).bounds.mass
  obtain ⟨test, ok, likely⟩ := (h.identities c).likely likely
  --> test : Identities;  ok : test.Ok (sites c) (views c) (it.scales c) (witness c)
  --> likely : Likely test.result
  have passes (d) (hd : test.result d = 0) := (ok.result d).of_eq hd zero_ne_one |>.imp fun _ h => And.intro h.1 (add_eq_zero.1 (h.1.result ▸ h.2))
  --> passes : ∀ (d : Chance.Draw), test.result d = 0 → ∃ a, a.Ok (sites c) (views c) (it.scales c) (witness c) test.quartic d ∧ a.quadratic 0 = 0 ∧ a.cycles 0 = 0
  obtain ⟨⟨_, links⟩, claimed, defect⟩ := likely.quadratic hv fun d hd => (passes d hd).elim fun _ h => ⟨_, h.1.points, (h.1.quadratic 0).of_eq h.2.1 zero_ne_one⟩
  --> w✝ : Links;  links : w✝.Ok (sites c).layers (views c) (it.scales c)
  --> claimed : ((views c).C (sites c).layers * (2 • (views c).defect (sites c).layers (it.scales c) + (views c).cube (sites c).layers (it.scales c) (sites c).layers.size)).trace = claimedTrace (witness c).claims
  --> defect : sandwich (fun a => ↑((it.scales c).divisor (↑a / 2)) / 2 ^ 17) ((views c).defect (sites c).layers (it.scales c)) ^ 2 ≤ Check.claimed ((witness c).claims 1) 0 * dyadic 0 * dyadic 383
  have near := abs_le.1 <| ok.quartic.sound hq hv <| ok.quartic.near_estimate hq hv likely fun d hd => (passes d hd).elim fun _ h =>
    ⟨_, h.1.points, ((h.1.cycles 0).of_eq h.2.2 zero_ne_one).imp fun _ => And.left⟩
  --> near : -(witness c).bounds.error ≤ ∑ r ∈ range (sites c).layers.size, X ^ (sites c).faces r * ((views c).G (sites c) r ^ 4).trace - (witness c).bounds.quartic ∧ ∑ r ∈ range (sites c).layers.size, X ^ (sites c).faces r * ((views c).G (sites c) r ^ 4).trace - (witness c).bounds.quartic ≤ (witness c).bounds.error
  have definite : ((views c).C (sites c).layers).PosDef := .of_dotProduct_mulVec_pos View.part_symm fun x ne => (hm.floor_le hc hv x).trans_lt' <|
    sum_pos' (fun a _ => by positivity [hg.templates.floor_pos a]) <| (Function.ne_iff.1 ne).imp fun a ne => ⟨mem_univ a, mul_pos (sq_pos_iff.2 ne) (hg.templates.floor_pos a)⟩
  obtain ⟨trace, residual⟩ := links.near (d := metric.first _ c) hv definite.posSemidef fun a => h.scales c ▸ (hm.heavy hc hv a).2
  --> trace : |quadraticTrace (fun s => (views c).B (sites c).layers ↑s) ((views c).C (sites c).layers) - ((views c).C (sites c).layers * (2 • (views c).defect (sites c).layers (it.scales c) + (views c).cube (sites c).layers (it.scales c) (sites c).layers.size)).trace| ≤ (it.scales c).loss * dyadic 462
  --> residual : sandwich (metric.first (views c) c) (E0 (fun s => (views c).B (sites c).layers ↑s) ((views c).C (sites c).layers)) ≤ sandwich (metric.first (views c) c) ((views c).defect (sites c).layers (it.scales c)) + (it.scales c).loss
  rw [claimed, abs_le] at trace
  --> trace : -((it.scales c).loss * dyadic 462) ≤ … - claimedTrace (witness c).claims ∧ quadraticTrace (fun s => (views c).B (sites c).layers ↑s) ((views c).C (sites c).layers) - claimedTrace (witness c).claims ≤ (it.scales c).loss * dyadic 462
  simp only [h.scales] at trace residual defect
  --> trace : -((witness c).bounds.loss * dyadic 462) ≤ … ∧ … ≤ (witness c).bounds.loss * dyadic 462
  --> residual : … ≤ sandwich (metric.first (views c) c) ((views c).defect (sites c).layers { divisor := metric.divisor c, weight := metric.weight c, lanes := (witness c).lanes, cutoff := (witness c).cutoff, loss := (witness c).bounds.loss }) + (witness c).bounds.loss
  --> defect : sandwich (fun a => ↑(metric.divisor c (↑a / 2)) / 2 ^ 17) ((views c).defect (sites c).layers { divisor := metric.divisor c, weight := metric.weight c, lanes := (witness c).lanes, cutoff := (witness c).cutoff, loss := (witness c).bounds.loss }) ^ 2 ≤ …
  generalize quadratic : quadraticTrace (S := Fin (sites c).layers.size) _ ((views c).C _) = T at trace
  --> T : ℝ
  --> quadratic : quadraticTrace (fun s => (views c).B (sites c).layers ↑s) ((views c).C (sites c).layers) = T
  --> trace : … ≤ T - claimedTrace (witness c).claims ∧ T - claimedTrace (witness c).claims ≤ …
  replace trace : it.trace2 c 0 ≤ T ∧ T ≤ it.trace2 c 1 := by
    push_cast [h.trace2]
    --> ⊢ claimedTrace (witness c).claims + (2 * 0 - 1) * ((witness c).bounds.loss * dyadic 462) ≤ T ∧ T ≤ claimedTrace (witness c).claims + (2 * 1 - 1) * ((witness c).bounds.loss * dyadic 462)
    constructor <;> linarith only [trace]
  simp only [sum_range, ← hv.mix_eq hq] at near
  --> near : -(witness c).bounds.error ≤ ∑ x, X ^ (sites c).faces ↑x * (mix (sites c).root ((views c).slices (sites c)) x ^ 4).trace - (witness c).bounds.quartic ∧ ∑ x, X ^ (sites c).faces ↑x * (mix (sites c).root ((views c).slices (sites c)) x ^ 4).trace - (witness c).bounds.quartic ≤ (witness c).bounds.error
  generalize quartic : (∑ r : Fin (sites c).layers.size, _ : ℝ) = V at near
  --> V : ℝ
  --> quartic : ∑ r, X ^ (sites c).faces ↑r * (mix (sites c).root ((views c).slices (sites c)) r ^ 4).trace = V
  --> near : -(witness c).bounds.error ≤ V - (witness c).bounds.quartic ∧ V - (witness c).bounds.quartic ≤ (witness c).bounds.error
  have pos := one_pos.trans_le one
  --> pos : 0 < it.trace2 c 0
  have V0 : 0 ≤ (witness c).bounds.quartic - (witness c).bounds.error := by
    push_cast [h.kappa, short_eq, le_div_iff₀ (show 0 < it.trace2 c 1 by linarith only [pos, trace])] at kappa
    --> kappa : 1.001 * it.trace2 c 1 ≤ (witness c).bounds.quartic + (2 * 0 - 1) * (witness c).bounds.error
    linarith only [pos, trace, kappa]
  have between : it.kappa c 0 ≤ V / T ∧ V / T ≤ it.kappa c 1 := by
    push_cast [h.kappa, short_eq]
    --> ⊢ ((witness c).bounds.quartic + (2 * 0 - 1) * (witness c).bounds.error) / it.trace2 c 1 ≤ V / T ∧ V / T ≤ ((witness c).bounds.quartic + (2 * 1 - 1) * (witness c).bounds.error) / it.trace2 c 0
    constructor <;> apply div_le_div₀ <;> linarith only [near, V0, pos, trace]
  have low : 0 < it.kappa c 0 := by linarith only [kappa]
  have small := residual.trans ((le_of_abs_le e0).trans' (add_le_add_left (Real.le_sqrt_of_sq_le defect) _))
  --> small : sandwich (metric.first (views c) c) (E0 (fun s => (views c).B (sites c).layers ↑s) ((views c).C (sites c).layers)) ≤ (witness c).bounds.defect
  have ρ0 := ρ.1.le
  --> ρ0 : 0 ≤ (witness c).bounds.gap
  have dominates := hm.dominates hc hv definite a0 b0 fun a => (hm.le_first hc a).1
  --> dominates : Dominates ((views c).C (sites c).layers) ((inflation c).cross 0) ((inflation c).defect 0) (metric.first (views c) c) (metric.first (views c) c)
  exact ⟨_, ⟨low, between⟩, {
    symm _ := View.part_symm
    pos := definite
    one := (one.trans trace.1).trans quadratic.ge
    quartic := by rw [quadratic, div_mul_cancel₀ _ (pos.trans_le trace.1).ne', ← quartic]
    kappa := kappa.trans between.1
    gap := ⟨ρ0, ρ.2⟩
    aligned := ⟨hv.vacuum, fun r => by simpa only [hv.mix_eq hq, (hm.heavy hc hv _).1, show hv.vacuum.1 / 2 = 0 from Nat.zero_div 2] using hg.vacuum.le hq hv r.2⟩
    stable := hg.stable hq hv (by grw [between.1]) (hm.floor_le hc hv)
    spread r := by simpa only [hq.square, sum_range] using hg.lumped.spread_le hq r.2
    metric := ⟨dominates.pos, fun x => (dominates.bound x).trans' (by gcongr)⟩
    defect := ⟨small, (pow_le_pow_left₀ (small.trans' (by unfold sandwich; exact open Norms.Frobenius in norm_nonneg _)) e1 2).trans (by norm_num)⟩ }⟩

end
end Check
end

section -- P.Fractions
/-! The rounding errors of arithmetic with limbs of 32 bits. -/
namespace Check
open Finset Classical
noncomputable section
set_option maxHeartbeats 200000
set_option maxRecDepth 512
set_option autoImplicit false

variable {a b c : Fraction} {size value : Wide} {d k m n half style count left right own : ℕ} {e x y γ : ℝ}

lemma abs_mul_le {u v : ℝ} (hx : |x| ≤ u) (hy : |y| ≤ v) : |x * y| ≤ u * v := norm_mul_le_of_le (α := ℝ) hx hy

def IsLimb (n : ℕ) (e x : ℝ) : Prop := n < TOP ∧ |2 * n + 1 - (x + 1) * TOP| ≤ e

lemma IsLimb.mono (h : IsLimb n e x) (le : e ≤ y) : IsLimb n y x := ⟨h.1, h.2.trans le⟩

lemma IsLimb.product (hm : IsLimb m 1 x) (hn : IsLimb n 1 y) (le : |y| ≤ 1) : IsLimb (limbProduct m n) 7 (x * y) := by
  have : m * n ≤ m * 4294967295 ∧ m * n ≤ 4294967295 * n ∧ 4294967295 * (m + n) ≤ m * n + 4294967295 * 4294967295 := by
    obtain ⟨i, hi⟩ := Nat.exists_eq_add_of_le (Nat.le_of_lt_succ hm.1)
    --> i : ℕ;  hi : 4294967295 = m + i
    have := And.intro (Nat.mul_le_mul_left m (Nat.le_of_lt_succ hn.1)) (Nat.mul_le_mul_left i (Nat.le_of_lt_succ hn.1))
    --> this : m * n ≤ m * 4294967295 ∧ i * n ≤ i * 4294967295
    have := congr($hi * n).trans (add_mul ..)
    --> this : 4294967295 * n = m * n + i * n
    omega
  have near : limbProduct m n < TOP ∧ limbProduct m n + m + n = m * n / 2147483648 + 4294967295 := by have := hm.1; have := hn.1; unfold limbProduct; /-> this✝ : m < 4294967296;  this : n < 4294967296  ⊢ (m * n / 2147483648 + 8589934591 - (m + n)) % 4294967296 < 4294967296 ∧ (m * n / 2147483648 + 8589934591 - (m + n)) % 4294967296 + m + n = m * n / 2147483648 + 4294967295 -/ omega
  have floor := div_near (m * n) (b := 2147483648) (by decide)
  --> floor : ↑(m * n / 2147483648) * ↑2147483648 ≤ ↑(m * n) ∧ ↑(m * n) + 1 ≤ (↑(m * n / 2147483648) + 1) * ↑2147483648
  refine ⟨near.1, ?_⟩
  --> ⊢ |2 * ↑(limbProduct m n) + 1 - (x * y + 1) * 4294967296| ≤ 7
  simp only [IsLimb, abs_le] at hm hn
  --> hm : m < 4294967296 ∧ -1 ≤ 2 * ↑m + 1 - (x + 1) * 4294967296 ∧ 2 * ↑m + 1 - (x + 1) * 4294967296 ≤ 1
  --> hn : n < 4294967296 ∧ -1 ≤ 2 * ↑n + 1 - (y + 1) * 4294967296 ∧ 2 * ↑n + 1 - (y + 1) * 4294967296 ≤ 1
  generalize m * n / _ = k at near floor
  --> k : ℕ;  near : limbProduct m n < 4294967296 ∧ limbProduct m n + m + n = k + 4294967295
  --> floor : ↑k * ↑2147483648 ≤ ↑(m * n) ∧ ↑(m * n) + 1 ≤ (↑k + 1) * ↑2147483648
  rify [Nat.lt_iff_add_one_le] at hm hn near floor
  --> hm : ↑m + 1 ≤ 4294967296 ∧ -1 ≤ 2 * ↑m + 1 - (x + 1) * 4294967296 ∧ 2 * ↑m + 1 - (x + 1) * 4294967296 ≤ 1
  --> hn : ↑n + 1 ≤ 4294967296 ∧ -1 ≤ 2 * ↑n + 1 - (y + 1) * 4294967296 ∧ 2 * ↑n + 1 - (y + 1) * 4294967296 ≤ 1
  --> near : ↑(limbProduct m n) + 1 ≤ 4294967296 ∧ ↑(limbProduct m n) + ↑m + ↑n = ↑k + 4294967295
  --> floor : ↑k * 2147483648 ≤ ↑m * ↑n ∧ ↑m * ↑n + 1 ≤ (↑k + 1) * 2147483648
  have first : |(x - (m / 2 ^ 31 - 1)) * y| ≤ 1 / 2 ^ 31 * 1 := abs_mul_le (abs_le.2 (by constructor <;> linarith only [hm])) le
  have second : |(m / 2 ^ 31 - 1 : ℝ) * (y - (n / 2 ^ 31 - 1))| ≤ 1 * (1 / 2 ^ 31) := by apply abs_mul_le <;> apply abs_le.2 <;> constructor <;> linarith only [hm, hn, m.cast_nonneg (α := ℝ)]
  rw [abs_le] at *
  --> le : -1 ≤ y ∧ y ≤ 1
  --> first : -(1 / 2 ^ 31 * 1) ≤ (x - (↑m / 2 ^ 31 - 1)) * y ∧ (x - (↑m / 2 ^ 31 - 1)) * y ≤ 1 / 2 ^ 31 * 1
  --> second : -(1 * (1 / 2 ^ 31)) ≤ … ∧ (↑m / 2 ^ 31 - 1) * (y - (↑n / 2 ^ 31 - 1)) ≤ 1 * (1 / 2 ^ 31)
  --> ⊢ -7 ≤ … ∧ 2 * ↑(limbProduct m n) + 1 - (x * y + 1) * 4294967296 ≤ 7
  constructor <;> linarith only [first, second, near.2, floor]

/-- The left factor of a term, in units of its range. -/
def leftFactor (style : ℕ) (x : ℝ) : ℝ := if style = 0 then 1 else x

lemma leftFactor_le (le : |x| ≤ 1) : |leftFactor style x| ≤ 1 := by unfold leftFactor; /-> ⊢ |if style = 0 then 1 else x| ≤ 1 -/ split_ifs <;> simp [le]

namespace Fraction

def nat (a : Fraction) : ℕ := (a.top * TOP + a.middle) * TOP + a.bottom

def Fits (a : Fraction) : Prop := a.top < TOP ∧ a.middle < TOP ∧ a.bottom < TOP

def real (a : Fraction) : ℝ := (2 * a.nat + 1) / 2 ^ 96 - 1

def times (a b : Fraction) : ℕ := partialProduct True a b * TOP + partialProduct False a b

def Near (a : Fraction) (x : ℝ) : Prop := a.Fits ∧ |a.real - x| ≤ 32 / 2 ^ 96

def Weighs (c : Fraction) (γ : ℝ) : Prop := c.Fits ∧ |c.nat - γ * 2 ^ 96| ≤ 14

namespace Fits
variable (ha : a.Fits) (hb : b.Fits)
include ha

lemma bounds : (0 : ℝ) ≤ a.nat ∧ (a.nat + 1 : ℝ) ≤ 2 ^ 96 := by
  have : a.nat + 1 ≤ 2 ^ 96 := by rw [nat, Fits] at *; /-> ha : a.top < 4294967296 ∧ a.middle < 4294967296 ∧ a.bottom < 4294967296  ⊢ (a.top * 4294967296 + a.middle) * 4294967296 + a.bottom + 1 ≤ 2 ^ 96 -/ omega
  rify at this
  --> this : ↑a.nat + 1 ≤ 2 ^ 96
  exact ⟨Nat.cast_nonneg _, by linarith only [this]⟩

lemma abs_le : |a.real| ≤ 1 := by rw [_root_.abs_le, real]; /-> ⊢ -1 ≤ (2 * ↑a.nat + 1) / 2 ^ 96 - 1 ∧ (2 * ↑a.nat + 1) / 2 ^ 96 - 1 ≤ 1 -/ constructor <;> linarith only [ha.bounds]

lemma top : IsLimb a.top 1 a.real := by
  have : a.top * 2 ^ 64 ≤ a.nat ∧ a.nat + 1 ≤ (a.top + 1) * 2 ^ 64 := by rw [nat, Fits] at *; /-> ha : a.top < 4294967296 ∧ a.middle < 4294967296 ∧ a.bottom < 4294967296  ⊢ a.top * 2 ^ 64 ≤ (a.top * 4294967296 + a.middle) * 4294967296 + a.bottom ∧ (a.top * 4294967296 + a.middle) * 4294967296 + a.bottom + 1 ≤ (a.top + 1) * 2 ^ 64 -/ omega
  rify at this
  --> this : ↑a.top * 2 ^ 64 ≤ ↑a.nat ∧ ↑a.nat + 1 ≤ (↑a.top + 1) * 2 ^ 64
  exact ⟨ha.1, by rw [_root_.abs_le, real]; /-> ⊢ -1 ≤ 2 * ↑a.top + 1 - ((2 * ↑a.nat + 1) / 2 ^ 96 - 1 + 1) * 4294967296 ∧ 2 * ↑a.top + 1 - ((2 * ↑a.nat + 1) / 2 ^ 96 - 1 + 1) * 4294967296 ≤ 1 -/ constructor <;> linarith only [this]⟩

lemma signed (n : ℕ) : (signedFraction n a).Fits ∧ (signedFraction n a).real = (-1) ^ n * a.real := by
  rw [neg_one_pow_eq_pow_mod_two]
  --> ⊢ (signedFraction n a).Fits ∧ (signedFraction n a).real = (-1) ^ (n % 2) * a.real
  obtain e | e := n.mod_two_eq_zero_or_one
  --> e : n % 2 = 0
  · simpa [signedFraction, e]
  --> e : n % 2 = 1
  obtain ⟨fits, sum⟩ : (signedFraction n a).Fits ∧ (signedFraction n a).nat + a.nat + 1 = 2 ^ 96 := by simp only [signedFraction, e, one_ne_zero, if_false, nat, Fits] at ha ⊢; /-> ha : a.top < 4294967296 ∧ a.middle < 4294967296 ∧ a.bottom < 4294967296  ⊢ (4294967295 - a.top < 4294967296 ∧ 4294967295 - a.middle < 4294967296 ∧ 4294967295 - a.bottom < 4294967296) ∧ ((4294967295 - a.top) * 4294967296 + (4294967295 - a.middle)) * 4294967296 + (4294967295 - a.bottom) + ((a.top * 4294967296 + a.middle) * 4294967296 + a.bottom) + 1 = 2 ^ 96 -/ omega
  rify at sum
  --> sum : ↑(signedFraction n a).nat + ↑a.nat + 1 = 2 ^ 96
  exact ⟨fits, by rw [e, real, real]; /-> ⊢ (2 * ↑(signedFraction n a).nat + 1) / 2 ^ 96 - 1 = (-1) ^ 1 * ((2 * ↑a.nat + 1) / 2 ^ 96 - 1) -/ linarith only [sum]⟩

include hb

lemma times_near : times a b * 2 ^ 96 ≤ a.nat * b.nat ∧ a.nat * b.nat ≤ (times a b + 6) * 2 ^ 96 ∧ partialProduct False a b ≤ 5 * TOP := by
  have : a.nat * b.nat = (((a.top * b.top * TOP + a.top * b.middle + a.middle * b.top) * TOP + a.top * b.bottom + a.middle * b.middle + a.bottom * b.top) * TOP +
    a.middle * b.bottom + a.bottom * b.middle) * TOP + a.bottom * b.bottom := by unfold nat; /-> ⊢ ((a.top * 4294967296 + a.middle) * 4294967296 + a.bottom) * ((b.top * 4294967296 + b.middle) * 4294967296 + b.bottom) = … -/ ring
  have lt {m} (hm : m < TOP) := And.intro (Nat.mul_lt_mul'' hm hb.1) (And.intro (Nat.mul_lt_mul'' hm hb.2.1) (Nat.mul_lt_mul'' hm hb.2.2))
  --> lt : ∀ {m : ℕ}, m < 4294967296 → m * b.top < 4294967296 * 4294967296 ∧ m * b.middle < 4294967296 * 4294967296 ∧ m * b.bottom < 4294967296 * 4294967296
  have := ha.imp lt (And.imp lt lt)
  --> this : (a.top * b.top < 4294967296 * 4294967296 ∧ a.top * b.middle < 4294967296 * 4294967296 ∧ a.top * b.bottom < 4294967296 * 4294967296) ∧ (a.middle * b.top < 4294967296 * 4294967296 ∧ a.middle * b.middle < 4294967296 * 4294967296 ∧ a.middle * b.bottom < 4294967296 * 4294967296) ∧ a.bottom * b.top < 4294967296 * 4294967296 ∧ a.bottom * b.middle < 4294967296 * 4294967296 ∧ a.bottom * b.bottom < 4294967296 * 4294967296
  simp only [times, partialProduct, if_true, if_false]
  omega

lemma product : (signedProduct a b).Near (a.real * b.real) := by
  have e : (signedProduct a b).nat = times a b + times (signedFraction 1 a) (signedFraction 1 b) := by simp only [signedProduct, nat, times, zero_ne_one]; omega
  have near := And.intro (ha.times_near hb) ((ha.signed 1).1.times_near (hb.signed 1).1)
  have other {a : Fraction} (h : a.Fits) : ((signedFraction 1 a).nat : ℝ) = 2 ^ 96 - 1 - a.nat := by have := (h.signed 1).2; unfold real at this; /-> this : (2 * ↑(signedFraction 1 a).nat + 1) / 2 ^ 96 - 1 = (-1) ^ 1 * ((2 * ↑a.nat + 1) / 2 ^ 96 - 1) -/ linarith only [this]
  rify [other ha, other hb] at e near
  --> e : ↑(signedProduct a b).nat = ↑(a.times b) + ↑((signedFraction 1 a).times (signedFraction 1 b))
  have lt : (signedProduct a b).nat < 2 ^ 96 := by rify; /-> ⊢ ↑(signedProduct a b).nat < 2 ^ 96 -/ nlinarith only [e, near.1.1, near.2.1, ha.bounds, hb.bounds]
  refine ⟨⟨by unfold nat at lt; omega, Nat.mod_lt _ (by decide), Nat.mod_lt _ (by decide)⟩, ?_⟩
  --> ⊢ |(signedProduct a b).real - a.real * b.real| ≤ 32 / 2 ^ 96
  simp only [_root_.abs_le, real]
  --> ⊢ -(32 / 2 ^ 96) ≤ (2 * ↑(signedProduct a b).nat + 1) / 2 ^ 96 - 1 - ((2 * ↑a.nat + 1) / 2 ^ 96 - 1) * ((2 * ↑b.nat + 1) / 2 ^ 96 - 1) ∧ (2 * ↑(signedProduct a b).nat + 1) / 2 ^ 96 - 1 - ((2 * ↑a.nat + 1) / 2 ^ 96 - 1) * ((2 * ↑b.nat + 1) / 2 ^ 96 - 1) ≤ 32 / 2 ^ 96
  constructor <;> linarith only [e, near]

end Fits

def narrow (style : ℕ) (a b : Fraction) : ℕ := if style = 0 then b.top else limbProduct a.top b.top

def wide (style : ℕ) (a b : Fraction) : Fraction := if style = 0 then b else signedProduct a b

lemma Fits.operands (ha : a.Fits) (hb : b.Fits) (style) : letI x := leftFactor style a.real * b.real
    |x| ≤ 1 ∧ IsLimb (narrow style a b) (1 + 6 * (min style 1 : ℕ)) x ∧ (wide style a b).Near x := by
  refine ⟨(abs_mul_le (leftFactor_le ha.abs_le) hb.abs_le).trans_eq (mul_one _), ?_⟩
  --> ⊢ IsLimb (narrow style a b) (1 + 6 * ↑(min style 1)) (leftFactor style a.real * b.real) ∧ (wide style a b).Near (leftFactor style a.real * b.real)
  rw [narrow, wide, leftFactor]
  --> ⊢ IsLimb (if style = 0 then b.top else limbProduct a.top b.top) (1 + 6 * ↑(min style 1)) ((if style = 0 then 1 else a.real) * b.real) ∧ (if style = 0 then b else signedProduct a b).Near ((if style = 0 then 1 else a.real) * b.real)
  split_ifs with c
  --> c : style = 0  ⊢ IsLimb b.top (1 + 6 * ↑(min style 1)) (1 * b.real) ∧ b.Near (1 * b.real)
  · rw [show min style 1 = 0 by omega, one_mul]
    --> ⊢ IsLimb b.top (1 + 6 * ↑0) b.real ∧ b.Near b.real
    exact ⟨hb.top.mono (by norm_num), hb, by norm_num⟩
  --> c : ¬style = 0
  --> ⊢ IsLimb (limbProduct a.top b.top) (1 + 6 * ↑(min style 1)) (a.real * b.real) ∧ (signedProduct a b).Near (a.real * b.real)
  · rw [show min style 1 = 1 by omega]
    --> ⊢ IsLimb (limbProduct a.top b.top) (1 + 6 * ↑1) (a.real * b.real) ∧ (signedProduct a b).Near (a.real * b.real)
    exact ⟨(ha.top.product hb.top hb.abs_le).mono (by norm_num), ha.product hb⟩

lemma Weighs.term (hc : c.Weighs γ) (hb : b.Near x) (le : |x| ≤ 1) : |2 * times c b - (c.nat + γ * x * 2 ^ 96)| ≤ 64 := by
  have first := abs_mul_le hc.2 le
  --> first : |(↑c.nat - γ * 2 ^ 96) * x| ≤ 14 * 1
  have second := abs_mul_le (Nat.abs_cast c.nat).le hb.2
  --> second : |↑c.nat * (b.real - x)| ≤ ↑c.nat * (32 / 2 ^ 96)
  have near := hc.1.times_near hb.1
  --> near : c.times b * 2 ^ 96 ≤ c.nat * b.nat ∧ c.nat * b.nat ≤ (c.times b + 6) * 2 ^ 96 ∧ partialProduct False c b ≤ 5 * 4294967296
  rify at near
  --> near : ↑(c.times b) * 2 ^ 96 ≤ ↑c.nat * ↑b.nat ∧ ↑c.nat * ↑b.nat ≤ (↑(c.times b) + 6) * 2 ^ 96 ∧ ↑(partialProduct False c b) ≤ 5 * 4294967296
  rw [abs_le, real] at *
  --> le : -1 ≤ x ∧ x ≤ 1
  --> first : -(14 * 1) ≤ (↑c.nat - γ * 2 ^ 96) * x ∧ (↑c.nat - γ * 2 ^ 96) * x ≤ 14 * 1
  --> second : -(↑c.nat * (32 / 2 ^ 96)) ≤ ↑c.nat * ((2 * ↑b.nat + 1) / 2 ^ 96 - 1 - x) ∧ ↑c.nat * ((2 * ↑b.nat + 1) / 2 ^ 96 - 1 - x) ≤ ↑c.nat * (32 / 2 ^ 96)
  --> ⊢ -64 ≤ 2 * ↑(c.times b) - (↑c.nat + γ * x * 2 ^ 96) ∧ 2 * ↑(c.times b) - (↑c.nat + γ * x * 2 ^ 96) ≤ 64
  constructor <;> linarith only [first, second, near, hc.1.bounds]

end Fraction

lemma IsLimb.sum {c n : ℕ → ℕ} {γ x : ℕ → ℝ} (convex : ∑ k ∈ range count, (c k + 1) < TOP) (nn : 0 ≤ e) (h : ∀ k < count, |c k - γ k * TOP| ≤ 0.5004 ∧ |x k| ≤ 1 ∧ IsLimb (n k) e (x k)) :
    IsLimb ((TOP - ∑ k ∈ range count, (c k + 1)) / 2 + count + ∑ k ∈ range count, c k * n k / TOP) (1.5004 * count + 1 + e) (∑ k ∈ range count, γ k * x k) := by
  have le : ∑ k ∈ range count, c k * n k / TOP ≤ ∑ k ∈ range count, c k :=
    sum_le_sum fun k hk => by have := Nat.mul_le_mul_left (c k) (h k (mem_range.1 hk)).2.2.1.le; /-> k : ℕ;  hk : k ∈ range count;  this : c k * n k ≤ c k * 4294967296  ⊢ c k * n k / 4294967296 ≤ c k -/ omega
  have near (k) (hk : k ∈ range count) : |2 * (c k * n k / TOP : ℕ) + 1 - ((1 - 1 / TOP) * c k + TOP * (γ k * x k))| ≤ 1.5004 + e / TOP * c k := by
    obtain ⟨hc, le, -, hn⟩ := h k (mem_range.1 hk)
    --> hc : |↑(c k) - γ k * 4294967296| ≤ 0.5004;  le : |x k| ≤ 1
    --> hn : |2 * ↑(n k) + 1 - (x k + 1) * 4294967296| ≤ e
    have errors := And.intro (abs_mul_le hc le) (abs_mul_le (Nat.abs_cast (c k)).le hn)
    --> errors : |(↑(c k) - γ k * 4294967296) * x k| ≤ 0.5004 * 1 ∧ |↑(c k) * (2 * ↑(n k) + 1 - (x k + 1) * 4294967296)| ≤ ↑(c k) * e
    have floor := div_near (c k * n k) (b := TOP) (by decide)
    --> floor : ↑(c k * n k / 4294967296) * ↑4294967296 ≤ ↑(c k * n k) ∧ ↑(c k * n k) + 1 ≤ (↑(c k * n k / 4294967296) + 1) * ↑4294967296
    push_cast [abs_le] at errors floor ⊢
    --> errors : (-(0.5004 * 1) ≤ (↑(c k) - γ k * 4294967296) * x k ∧ (↑(c k) - γ k * 4294967296) * x k ≤ 0.5004 * 1) ∧ -(↑(c k) * e) ≤ … ∧ ↑(c k) * (2 * ↑(n k) + 1 - (x k + 1) * 4294967296) ≤ ↑(c k) * e
    --> floor : ↑(c k * n k / 4294967296) * 4294967296 ≤ ↑(c k) * ↑(n k) ∧ ↑(c k) * ↑(n k) + 1 ≤ (↑(c k * n k / 4294967296) + 1) * 4294967296
    --> ⊢ -(1.5004 + e / 4294967296 * ↑(c k)) ≤ … ∧ 2 * ↑(c k * n k / 4294967296) + 1 - ((1 - 1 / 4294967296) * ↑(c k) + 4294967296 * (γ k * x k)) ≤ 1.5004 + e / 4294967296 * ↑(c k)
    constructor <;> linarith only [errors, floor]
  replace near := near_sum near
  --> near : |∑ i ∈ range count, (2 * ↑(c i * n i / 4294967296) + 1) - ∑ i ∈ range count, ((1 - 1 / 4294967296) * ↑(c i) + 4294967296 * (γ i * x i))| ≤ ∑ i ∈ range count, (1.5004 + e / 4294967296 * ↑(c i))
  simp only [sum_add_distrib, ← mul_sum, ← Nat.cast_sum, sum_const, card_range, nsmul_eq_mul, Nat.cast_id, abs_le, IsLimb] at near convex ⊢
  --> convex : ∑ x ∈ range count, c x + count * 1 < 4294967296  ⊢ (long)
  generalize ∑ k ∈ range count, c k = total at *
  --> total : ℕ;  le : ∑ k ∈ range count, c k * n k / 4294967296 ≤ total
  --> near : -(↑count * 1.5004 + e / 4294967296 * ↑total) ≤ 2 * ↑(∑ x ∈ range count, c x * n x / 4294967296) + ↑count * 1 - ((1 - 1 / 4294967296) * ↑total + 4294967296 * ∑ i ∈ range count, γ i * x i) ∧ 2 * ↑(∑ x ∈ range count, c x * n x / 4294967296) + ↑count * 1 - ((1 - 1 / 4294967296) * ↑total + 4294967296 * ∑ i ∈ range count, γ i * x i) ≤ ↑count * 1.5004 + e / 4294967296 * ↑total
  --> convex : total + count * 1 < 4294967296  ⊢ (long)
  generalize eq : (TOP - (total + count * 1)) / 2 = base
  --> base : ℕ;  eq : (4294967296 - (total + count * 1)) / 2 = base
  --> ⊢ base + count + … < 4294967296 ∧ -(1.5004 * ↑count + 1 + e) ≤ 2 * ↑(base + count + ∑ k ∈ range count, c k * n k / 4294967296) + 1 - (∑ k ∈ range count, γ k * x k + 1) * 4294967296 ∧ 2 * ↑(base + count + ∑ k ∈ range count, c k * n k / 4294967296) + 1 - (∑ k ∈ range count, γ k * x k + 1) * 4294967296 ≤ 1.5004 * ↑count + 1 + e
  have : 2 * base + total + count ≤ TOP ∧ TOP ≤ 2 * base + total + count + 1 ∧ total ≤ TOP := by omega
  refine ⟨by omega, ?_⟩
  --> ⊢ -(1.5004 * ↑count + 1 + e) ≤ 2 * ↑(base + count + ∑ k ∈ range count, c k * n k / 4294967296) + 1 - (∑ k ∈ range count, γ k * x k + 1) * 4294967296 ∧ 2 * ↑(base + count + ∑ k ∈ range count, c k * n k / 4294967296) + 1 - (∑ k ∈ range count, γ k * x k + 1) * 4294967296 ≤ 1.5004 * ↑count + 1 + e
  rify at this
  --> this : 2 * ↑base + ↑total + ↑count ≤ 4294967296 ∧ 4294967296 ≤ 2 * ↑base + ↑total + ↑count + 1 ∧ ↑total ≤ 4294967296
  simp only [Nat.cast_add]
  --> ⊢ -(1.5004 * ↑count + 1 + e) ≤ 2 * (↑base + ↑count + ↑(∑ k ∈ range count, c k * n k / 4294967296)) + 1 - … ∧ 2 * (↑base + ↑count + ↑(∑ k ∈ range count, c k * n k / 4294967296)) + 1 - … ≤ 1.5004 * ↑count + 1 + e
  constructor <;> linarith only [this, near, mul_le_mul_of_nonneg_left this.2.2 nn, total.cast_nonneg (α := ℝ)]

def narrowCell (count : ℕ) (c : ℕ → ℕ) (n : ℕ → ℕ → ℕ) : ℕ := narrowBase count (∑ k ∈ range count, (c k + 1)) + ∑ k ∈ range count, pairOf ⟨c k * n 0 k, c k * n 1 k⟩

lemma narrowBase_eq (convex : narrowBase count n ≠ BAD) : n < TOP ∧ 0 < count ∧ narrowBase count n = ((TOP - n) / 2 + count) * 4294967297 := by
  simp only [narrowBase] at *
  --> convex : (if min (4294967296 - n) count = 0 then 18446744073709551615 else ((4294967296 - n) / 2 + count) * 4294967297) ≠ 18446744073709551615
  --> ⊢ n < 4294967296 ∧ 0 < count ∧ (if min (4294967296 - n) count = 0 then 18446744073709551615 else …) = ((4294967296 - n) / 2 + count) * 4294967297
  split_ifs at * <;> omega

theorem narrowCell_near {c : ℕ → ℕ} {n : ℕ → ℕ → ℕ} {γ : ℕ → ℝ} {x : ℕ → ℕ → ℝ} (convex : narrowBase count (∑ k ∈ range count, (c k + 1)) ≠ BAD) (nn : 0 ≤ e)
    (h : ∀ half, ∀ k < count, |c k - γ k * TOP| ≤ 0.5004 ∧ |x half k| ≤ 1 ∧ IsLimb (n half k) e (x half k)) (two : half < 2) :
    narrowCell count c n ≤ MAX ∧ IsLimb (halfOf (narrowCell count c n) half) (1.5004 * count + 1 + e) (∑ k ∈ range count, γ k * x half k) := by
  obtain ⟨lt, -, base⟩ := narrowBase_eq convex
  --> lt : ∑ k ∈ range count, (c k + 1) < 4294967296
  --> base : narrowBase count (∑ k ∈ range count, (c k + 1)) = ((4294967296 - ∑ k ∈ range count, (c k + 1)) / 2 + count) * 4294967297
  have near (half) := IsLimb.sum lt nn (h half)
  --> near : ∀ (half : ℕ), IsLimb ((4294967296 - ∑ k ∈ range count, (c k + 1)) / 2 + count + ∑ k ∈ range count, c k * n half k / 4294967296) (1.5004 * ↑count + 1 + e) (∑ k ∈ range count, γ k * x half k)
  have := And.intro (near 0).1 (near 1).1
  --> this : (4294967296 - ∑ k ∈ range count, (c k + 1)) / 2 + count + ∑ k ∈ range count, c k * n 0 k / 4294967296 < 4294967296 ∧ (4294967296 - ∑ k ∈ range count, (c k + 1)) / 2 + count + ∑ k ∈ range count, c k * n 1 k / 4294967296 < 4294967296
  simp only [narrowCell, base, pairOf]
  rw [sum_add_distrib (f := fun _ => _ * TOP), ← sum_mul]
  refine ⟨by omega, ?_⟩
  --> ⊢ IsLimb (halfOf (((4294967296 - ∑ k ∈ range count, (c k + 1)) / 2 + count) * 4294967297 + ((∑ i ∈ range count, c i * n 1 i / 4294967296) * 4294967296 + ∑ x ∈ range count, c x * n 0 x / 4294967296)) half) (1.5004 * ↑count + 1 + e) (∑ k ∈ range count, γ k * x half k)
  convert near half
  --> ⊢ halfOf … half = (4294967296 - ∑ k ∈ range count, (c k + 1)) / 2 + count + ∑ k ∈ range count, c k * n half k / 4294967296
  interval_cases half <;> simp only [halfOf, Nat.reduceMod, one_ne_zero, if_true, if_false] <;> omega

variable {ι : Type} {s : Finset ι}

def wideCell (isUpper : Prop) (s : Finset ι) (c b : ι → Fraction) : ℕ := wideBase isUpper (∑ k ∈ s, usage · (c k)) + ∑ k ∈ s, partialProduct isUpper (c k) (b k)

theorem wideCell_near {c b : ι → Fraction} {γ x : ι → ℝ} {p : Prop} (convex : wideBase p (∑ k ∈ s, usage · (c k)) ≠ BAD) (h : ∀ k ∈ s, (c k).Weighs (γ k) ∧ (b k).Near (x k) ∧ |x k| ≤ 1) :
    letI total : ℕ := wideCell True s c b * TOP + wideCell False s c b
    total < 2 ^ 96 ∧ wideCell False s c b ≤ (6 * #s + 1) * TOP ∧ |2 * total + 1 - (∑ k ∈ s, γ k * x k + 1) * 2 ^ 96| ≤ (64 * #s + 1 : ℝ) := by
  have each (k) (hk : k ∈ s) : (c k).times (b k) ≤ (c k).nat ∧ usage 1 (c k) + partialProduct False (c k) (b k) ≤ 6 * TOP ∧ usage 0 (c k) * TOP = (c k).nat + usage 1 (c k) := by
    obtain ⟨⟨hc, -⟩, ⟨hb, -⟩, -⟩ := h k hk
    --> hc : (c k).Fits;  hb : (b k).Fits
    have := And.intro (hc.times_near hb) (Nat.mul_le_mul_left (c k).nat (show (b k).nat ≤ 2 ^ 96 by rify; /-> ⊢ ↑(b k).nat ≤ 2 ^ 96 -/ linarith only [hb.bounds]))
    --> this : ((c k).times (b k) * 2 ^ 96 ≤ (c k).nat * (b k).nat ∧ (c k).nat * (b k).nat ≤ ((c k).times (b k) + 6) * 2 ^ 96 ∧ partialProduct False (c k) (b k) ≤ 5 * 4294967296) ∧ (c k).nat * (b k).nat ≤ (c k).nat * 2 ^ 96
    have := And.intro hc.2.2 (Fraction.nat.eq_1 (c k))
    --> this : (c k).bottom < 4294967296 ∧ (c k).nat = ((c k).top * 4294967296 + (c k).middle) * 4294967296 + (c k).bottom
    simp only [usage, one_ne_zero, if_true, if_false]
    --> ⊢ (c k).times (b k) ≤ (c k).nat ∧ 4294967296 - (c k).bottom + partialProduct False (c k) (b k) ≤ 6 * 4294967296 ∧ ((c k).top * 4294967296 + (c k).middle + 1) * 4294967296 = (c k).nat + (4294967296 - (c k).bottom)
    omega
  have sums := And.intro (sum_le_sum fun k hk => (each k hk).1) (And.intro (sum_le_sum fun k hk => (each k hk).2.1) (sum_congr rfl fun k hk => (each k hk).2.2))
  --> sums : ∑ i ∈ s, (c i).times (b i) ≤ ∑ i ∈ s, (c i).nat ∧ ∑ i ∈ s, (usage 1 (c i) + partialProduct False (c i) (b i)) ≤ ∑ i ∈ s, 6 * 4294967296 ∧ ∑ k ∈ s, usage 0 (c k) * 4294967296 = ∑ k ∈ s, ((c k).nat + usage 1 (c k))
  have near := near_sum fun k hk => (h k hk).1.term (h k hk).2.1 (h k hk).2.2
  --> near : |∑ i ∈ s, 2 * ↑((c i).times (b i)) - ∑ i ∈ s, (↑(c i).nat + γ i * x i * 2 ^ 96)| ≤ ∑ i ∈ s, 64
  have parts := sum_congr (s₁ := s) rfl fun k _ => Fraction.times.eq_1 (c k) (b k)
  --> parts : ∑ k ∈ s, (c k).times (b k) = ∑ k ∈ s, (partialProduct True (c k) (b k) * 4294967296 + partialProduct False (c k) (b k))
  simp only [sum_add_distrib, ← mul_sum, ← sum_mul, ← Nat.cast_sum, sum_const, nsmul_eq_mul, Nat.cast_id, abs_le] at near sums parts ⊢
  --> near : -(↑(#s) * 64) ≤ 2 * ↑(∑ x ∈ s, (c x).times (b x)) - (↑(∑ x ∈ s, (c x).nat) + (∑ i ∈ s, γ i * x i) * 2 ^ 96) ∧ 2 * ↑(∑ x ∈ s, (c x).times (b x)) - (↑(∑ x ∈ s, (c x).nat) + (∑ i ∈ s, γ i * x i) * 2 ^ 96) ≤ ↑(#s) * 64
  --> sums : … ∧ ∑ x ∈ s, usage 1 (c x) + ∑ x ∈ s, partialProduct False (c x) (b x) ≤ 6 * (#s * 4294967296) ∧ (∑ i ∈ s, usage 0 (c i)) * 4294967296 = ∑ i ∈ s, (c i).nat + ∑ x ∈ s, usage 1 (c x)
  --> parts : ∑ k ∈ s, (c k).times (b k) = (∑ i ∈ s, partialProduct True (c i) (b i)) * 4294967296 + ∑ x ∈ s, partialProduct False (c x) (b x)
  --> ⊢ … ∧ … ∧ -(64 * ↑(#s) + 1) ≤ … ∧ 2 * ↑(wideCell True s c b * 4294967296 + wideCell False s c b) + 1 - (∑ k ∈ s, γ k * x k + 1) * 2 ^ 96 ≤ 64 * ↑(#s) + 1
  have rest : MAX - ∑ k ∈ s, usage 0 (c k) ≠ 0 := fun e => convex (if_pos e)
  generalize e : wideCell True s c b * TOP + wideCell False s c b = total
  --> total : ℕ;  e : wideCell True s c b * 4294967296 + wideCell False s c b = total
  --> ⊢ total < 2 ^ 96 ∧ … ∧ -(64 * ↑(#s) + 1) ≤ 2 * ↑total + 1 - (∑ k ∈ s, γ k * x k + 1) * 2 ^ 96 ∧ 2 * ↑total + 1 - (∑ k ∈ s, γ k * x k + 1) * 2 ^ 96 ≤ 64 * ↑(#s) + 1
  obtain ⟨lt, le, close⟩ : total < 2 ^ 96 ∧ wideCell False s c b ≤ (6 * #s + 1) * TOP ∧ 2 * ∑ k ∈ s, (c k).times (b k) + 2 ^ 96 ∈ Icc (2 * total + ∑ k ∈ s, (c k).nat) (2 * total + ∑ k ∈ s, (c k).nat + 1) := by
    simp only [wideCell, wideBase, rest, if_true, if_false, mem_Icc] at e ⊢
    --> e : ((18446744073709551615 - ∑ k ∈ s, usage 0 (c k)) / 2 + ∑ k ∈ s, partialProduct True (c k) (b k)) * 4294967296 + ((((18446744073709551615 - ∑ k ∈ s, usage 0 (c k)) % 2 + 1) * 4294967296 + ∑ k ∈ s, usage 1 (c k)) / 2 + ∑ k ∈ s, partialProduct False (c k) (b k)) = total
    --> ⊢ total < 2 ^ 96 ∧ (((18446744073709551615 - ∑ k ∈ s, usage 0 (c k)) % 2 + 1) * 4294967296 + ∑ k ∈ s, usage 1 (c k)) / 2 + ∑ k ∈ s, partialProduct False (c k) (b k) ≤ (6 * #s + 1) * 4294967296 ∧ 2 * total + ∑ k ∈ s, (c k).nat ≤ … ∧ 2 * ∑ k ∈ s, (c k).times (b k) + 2 ^ 96 ≤ 2 * total + ∑ k ∈ s, (c k).nat + 1
    omega
  rw [mem_Icc] at close
  --> close : 2 * total + ∑ k ∈ s, (c k).nat ≤ … ∧ 2 * ∑ k ∈ s, (c k).times (b k) + 2 ^ 96 ≤ 2 * total + ∑ k ∈ s, (c k).nat + 1
  rify at close near
  --> close : 2 * ↑total + ∑ x ∈ s, ↑(c x).nat ≤ 2 * ∑ x ∈ s, ↑((c x).times (b x)) + 2 ^ 96 ∧ 2 * ∑ x ∈ s, ↑((c x).times (b x)) + 2 ^ 96 ≤ 2 * ↑total + ∑ x ∈ s, ↑(c x).nat + 1
  --> near : -(↑(#s) * 64) ≤ 2 * ∑ x ∈ s, ↑((c x).times (b x)) - (∑ x ∈ s, ↑(c x).nat + (∑ i ∈ s, γ i * x i) * 2 ^ 96) ∧ 2 * ∑ x ∈ s, ↑((c x).times (b x)) - (∑ x ∈ s, ↑(c x).nat + (∑ i ∈ s, γ i * x i) * 2 ^ 96) ≤ ↑(#s) * 64
  exact ⟨lt, le, by constructor <;> linarith only [close, near]⟩

def Floors (n : ℕ) (e x : ℝ) : Prop := n ≤ x ∧ x ≤ n + e

namespace Floors

lemma div (n : ℕ) (pos : 0 < d) : Floors (n / d) 1 (n / d) := ⟨Nat.cast_div_le, (div_le_iff₀ (Nat.cast_pos.2 pos)).2 (by linarith only [div_near n pos])⟩

lemma shift (n m k : ℕ) : Floors (n * 2 ^ m / 2 ^ k) 1 (n * 2 ^ (m - k : ℤ)) := by simpa [zpow_sub₀, mul_div_assoc] using div (n * 2 ^ m) k.two_pow_pos

lemma ratio (h : Floors n e x) (k : ℕ) (large : 16384 ≤ d) : Floors (n * mantissa (k % 128) / d) (2 * e + 1) (x * (mantissa (k % 128) / d)) := by
  have le : (mantissa (k % 128) / d : ℝ) ≤ 2 := div_le_of_le_mul₀ d.cast_nonneg zero_le_two (by have := (mantissa_near k).2.1; rify at this large; /-> this : ↑(mantissa (k % 128)) < 32768;  large : 16384 ≤ ↑d  ⊢ ↑(mantissa (k % 128)) ≤ 2 * ↑d -/ linarith only [this, large])
  have nn : (0 : ℝ) ≤ mantissa (k % 128) / d := by positivity
  have near := div (n * mantissa (k % 128)) (d := d) (by omega)
  --> near : Floors (n * mantissa (k % 128) / d) 1 (↑(n * mantissa (k % 128)) / ↑d)
  rw [Nat.cast_mul, mul_div_assoc] at near
  --> near : Floors (n * mantissa (k % 128) / d) 1 (↑n * (↑(mantissa (k % 128)) / ↑d))
  exact ⟨by grw [near.1, h.1], by nlinarith only [near.2, h.1, h.2, le, nn]⟩

end Floors

lemma shift_eq (n m k : ℕ) : n * 2 ^ m / 2 ^ k = n * 2 ^ (m - k) / 2 ^ (k - m) := by
  rw [← Nat.mul_div_mul_right _ (2 ^ (k - m)) (min m k).two_pow_pos, mul_assoc, ← pow_add, ← pow_add]
  congr <;> omega

lemma shiftedDown_eq (fits : size.Fits) (e : m = 1008) (lt : size.nat * LIMB * 2 ^ m / 2 ^ k < 2 ^ 96) : (shiftedDown size k).nat = size.nat * LIMB * 2 ^ m / 2 ^ k := by
  unfold shiftedDown
  --> ⊢ (have down := power (k % 48); have up := power (48 - k % 48); have high := size.high / down; have middle := size.high % down * up + size.low / down; have low := size.low % down * up; have limb := fun k => if k = 23 then high else if k = 22 then middle else if k = 21 then low else 0; { high := limb (k / 48 + 1), low := limb (k / 48) }).nat = …
  extract_lets down up high middle low limb
  --> down up high middle low : ℕ;  limb : ℕ → ℕ
  --> ⊢ { high := limb (k / 48 + 1), low := limb (k / 48) }.nat = size.nat * 281474976710656 * 2 ^ m / 2 ^ k
  have both : down * up = LIMB := by simp only [down, up, power, ← pow_add, show k % 48 + (48 - k % 48) = 48 by omega, Nat.reducePow]
  have pos : 0 < down ∧ 0 < up := ⟨Nat.two_pow_pos _, Nat.two_pow_pos _⟩
  have parts {n} (lt : n < LIMB) : (n / down < up ∧ n % down * up + up ≤ LIMB) ∧ (n / down * LIMB + n % down * up) * down = n * LIMB := by
    rw [← both] at lt ⊢
    --> lt : n < down * up
    --> ⊢ (n / down < up ∧ n % down * up + up ≤ down * up) ∧ (n / down * (down * up) + n % down * up) * down = n * (down * up)
    exact ⟨⟨Nat.div_lt_of_lt_mul lt, Nat.succ_mul .. ▸ Nat.mul_le_mul_right up (n.mod_lt pos.1)⟩, by linear_combination down * up * n.div_add_mod down⟩
  have all : size.nat * LIMB = ((high * LIMB + middle) * LIMB + low) * down := by unfold Wide.nat; /-> ⊢ (size.high * 281474976710656 + size.low) * 281474976710656 = … -/ linear_combination LIMB * (parts fits.1).2.symm + (parts fits.2).2.symm
  have small : high < LIMB ∧ middle < LIMB ∧ low < LIMB := by have := And.intro (parts fits.1).1 (parts fits.2).1; /-> this : (size.high / down < up ∧ size.high % down * up + up ≤ 281474976710656) ∧ size.low / down < up ∧ size.low % down * up + up ≤ 281474976710656 -/ omega
  rw [all, show 2 ^ k = 2 ^ (48 * (k / 48)) * down by simp only [down, power, ← pow_add, Nat.div_add_mod], mul_right_comm _ down, Nat.mul_div_mul_right _ _ pos.1, shift_eq, e] at lt ⊢
  --> lt : ((high * 281474976710656 + middle) * 281474976710656 + low) * 2 ^ (1008 - 48 * (k / 48)) / 2 ^ (48 * (k / 48) - 1008) < 2 ^ 96
  --> ⊢ … = ((high * 281474976710656 + middle) * 281474976710656 + low) * 2 ^ (1008 - 48 * (k / 48)) / 2 ^ (48 * (k / 48) - 1008)
  simp only [Wide.nat, limb]
  --> ⊢ ((if k / 48 + 1 = 23 then high else if k / 48 + 1 = 22 then middle else if k / 48 + 1 = 21 then low else 0) * 281474976710656 + if k / 48 = 23 then high else if k / 48 = 22 then middle else if k / 48 = 21 then low else 0) = …
  clear_value high middle low
  generalize k / 48 = j at lt ⊢
  --> j : ℕ;  lt : … * 2 ^ (1008 - 48 * j) / 2 ^ (48 * j - 1008) < 2 ^ 96
  --> ⊢ ((if j + 1 = 23 then high else if j + 1 = 22 then middle else if j + 1 = 21 then low else 0) * 281474976710656 + if j = 23 then high else if j = 22 then middle else if j = 21 then low else 0) = … * 2 ^ (1008 - 48 * j) / 2 ^ (48 * j - 1008)
  clear * - lt small
  obtain le | le | ⟨first, last⟩ : j ≤ 19 ∨ 24 ≤ j ∨ 20 ≤ j ∧ j < 24 := by omega
  · grw [show 48 * j - 1008 = 0 by omega, pow_zero, Nat.div_one, ← Nat.pow_le_pow_right two_pos (show 96 ≤ 1008 - 48 * j by omega)] at lt
    --> lt : ((high * 281474976710656 + middle) * 281474976710656 + low) * 2 ^ 96 < 2 ^ 96
    simp [show high = 0 ∧ middle = 0 ∧ low = 0 by omega]
  · have := Nat.pow_le_pow_right two_pos (show 144 ≤ 48 * j - 1008 by omega)
    --> this : 2 ^ 144 ≤ 2 ^ (48 * j - 1008)
    rw [show 1008 - 48 * j = 0 by omega, Nat.div_eq_of_lt (by omega)]
    --> ⊢ ((if j + 1 = 23 then high else if j + 1 = 22 then middle else if j + 1 = 21 then low else 0) * 281474976710656 + if j = 23 then high else if j = 22 then middle else if j = 21 then low else 0) = 0
    simp (disch := omega) only [if_neg]
  · interval_cases j <;> norm_num at lt ⊢ <;> omega

lemma nat_ratioOf (pos : 0 < d) : (ratioOf size n d).nat = size.nat * n / d := by
  rw [ratioOf, nat_carried, ← Nat.mul_add_div pos, Wide.nat]
  --> ⊢ (d * (size.high * n / d * 281474976710656) + (size.high * n % d * 281474976710656 + size.low * n)) / d = (size.high * 281474976710656 + size.low) * n / d
  congr 1
  --> ⊢ d * (size.high * n / d * 281474976710656) + (size.high * n % d * 281474976710656 + size.low * n) = (size.high * 281474976710656 + size.low) * n
  linear_combination LIMB * (size.high * n).div_add_mod d

def relative (value : Wide) (left right own : ℕ) : ℝ := |realOf value| * lowLevel left * lowLevel right / lowLevel own

namespace Wide.Fits
variable (h : value.Fits)
include h

lemma magnitude : (magnitude value).Fits := by simp only [Fits, Check.magnitude, carried] at *; /-> h : value.high < 281474976710656 ∧ value.low < 281474976710656  ⊢ value.high - 140737488355328 + (140737488355327 - value.high) + (if value.high < 140737488355328 then 281474976710656 - value.low else value.low) / 281474976710656 < 281474976710656 ∧ (if value.high < 140737488355328 then 281474976710656 - value.low else value.low) % 281474976710656 < 281474976710656 -/ split_ifs <;> omega

lemma relative_eq (z : ℤ) (e : z = (left / 128 + right / 128 : ℕ) - (own / 128 + 304 : ℕ)) :
    relative value left right own * 2 ^ 61 = (Check.magnitude value).nat * 2 ^ z * (mantissa (left % 128) / mantissa (own % 128)) * mantissa (right % 128) := by
  have scale (k) : dyadic (k + 242) = 2 ^ (k - 304 : ℤ) * 2 ^ (34 : ℤ) := by
    rw [← zpow_add₀ two_ne_zero, dyadic_eq, cap, lv, ← Real.rpow_intCast]
    --> ⊢ 2 ^ (↑(↑(128 * (k + 242)) - 32768 * ↑2) / 128) = 2 ^ ↑(↑k - 304 + 34)
    congr 1
    --> ⊢ ↑(↑(128 * (k + 242)) - 32768 * ↑2) / 128 = ↑(↑k - 304 + 34)
    push_cast
    --> ⊢ (128 * (↑k + 242) - 65536) / 128 = ↑k - 304 + 34
    ring
  rw [show z = (↑(left / 128) - 304) + (↑(right / 128) - 304) - (↑(own / 128) - 304) by omega, zpow_sub₀ two_ne_zero, zpow_add₀ two_ne_zero]
  --> ⊢ … = ↑(Check.magnitude value).nat * (2 ^ (↑(left / 128) - 304) * 2 ^ (↑(right / 128) - 304) / 2 ^ (↑(own / 128) - 304)) * … * ↑(mantissa (right % 128))
  simp only [relative, magnitude_eq h, lowLevel, scale]
  --> ⊢ |realOf value| * (↑(mantissa (left % 128)) * (2 ^ (↑(left / 128) - 304) * 2 ^ 34)) * (↑(mantissa (right % 128)) * (2 ^ (↑(right / 128) - 304) * 2 ^ 34)) / (↑(mantissa (own % 128)) * (2 ^ (↑(own / 128) - 304) * 2 ^ 34)) * 2 ^ 61 = |realOf value| * 2 ^ 95 * … * … * ↑(mantissa (right % 128))
  field_simp

theorem rescaled_near (lt : left < 65536 ∧ right < 65536) (small : relative value left right own < 1) : Floors (rescaled (Check.magnitude value) left right own).nat 7 (relative value left right own * 2 ^ 95) := by
  obtain ⟨m, e⟩ : ∃ m, m = 1008 := ⟨_, rfl⟩
  have large := (mantissa_near own).1
  --> large : 16384 ≤ mantissa (own % 128)
  rw [rescaled, nat_ratioOf (by decide), nat_ratioOf (by omega)]
  --> ⊢ Floors ((shiftedDown (Check.magnitude value) (own / 128 + 1312 - (left / 128 + right / 128))).nat * mantissa (left % 128) / mantissa (own % 128) * mantissa (right % 128) / 16384) 7 …
  generalize shift : own / 128 + 1312 - _ = k
  --> k : ℕ;  shift : own / 128 + 1312 - (left / 128 + right / 128) = k
  --> ⊢ Floors ((shiftedDown (Check.magnitude value) k).nat * mantissa (left % 128) / mantissa (own % 128) * mantissa (right % 128) / 16384) 7 …
  have near := ((Floors.shift ((Check.magnitude value).nat * LIMB) m k).ratio left large).ratio right le_rfl
  --> near : Floors ((Check.magnitude value).nat * 281474976710656 * 2 ^ m / 2 ^ k * mantissa (left % 128) / mantissa (own % 128) * mantissa (right % 128) / 16384) (2 * (2 * 1 + 1) + 1) (↑((Check.magnitude value).nat * 281474976710656) * 2 ^ (↑m - ↑k) * (↑(mantissa (left % 128)) / ↑(mantissa (own % 128))) * (↑(mantissa (right % 128)) / ↑16384))
  rw [show (_ * _ * _ * _ : ℝ) = relative value left right own * 2 ^ 95 by push_cast; linarith only [h.relative_eq (left := left) (right := right) (own := own) (m - k) (by omega)]] at near
  --> near : Floors … (2 * (2 * 1 + 1) + 1) (relative value left right own * 2 ^ 95)
  rw [shiftedDown_eq h.magnitude e (lt_of_not_ge fun le => ?_)]
  --> ⊢ Floors ((Check.magnitude value).nat * 281474976710656 * 2 ^ m / 2 ^ k * mantissa (left % 128) / mantissa (own % 128) * mantissa (right % 128) / 16384) 7 …
  · exact ⟨near.1, by linarith only [near.2]⟩
  --> le : 2 ^ 96 ≤ (Check.magnitude value).nat * 281474976710656 * 2 ^ m / 2 ^ k  ⊢ False
  have := near.1
  --> this : ↑((Check.magnitude value).nat * 281474976710656 * 2 ^ m / 2 ^ k * mantissa (left % 128) / mantissa (own % 128) * mantissa (right % 128) / 16384) ≤ relative value left right own * 2 ^ 95
  grw [← le, ← (mantissa_near left).1, ← (mantissa_near right).1, Nat.div_le_div_left (mantissa_near own).2.1.le (by omega) |>.ge] at this
  --> this : ↑(2 ^ 96 * 16384 / 32768 * 16384 / 16384) ≤ relative value left right own * 2 ^ 95
  norm_num at this
  --> this : 1 ≤ relative value left right own
  linarith only [this, small]

theorem narrow_near (lt : own < 65536) : |narrowCoefficient value left right own - relative value left right own * TOP| ≤ 0.5004 := by
  unfold narrowCoefficient
  --> ⊢ |↑(have size := Check.magnitude value; have exponent := left / 128 + right / 128 + 512 - own / 128; have part := fun limb unit => limb * power (min limb 1 * (exponent - unit)) / power (min (unit - exponent) 48); ((part size.high 768 + part size.low 816) * mantissa (left % 128) / mantissa (own % 128) * mantissa (right % 128) + 268435456) / 536870912) - …| ≤ 0.5004
  extract_lets size m part
  --> size : Wide;  m : ℕ;  part : ℕ → ℕ → ℕ  ⊢ |↑(… / 536870912) - …| ≤ 0.5004
  have shift {n} (lt : n < LIMB) (k) : part n k = n * 2 ^ m / 2 ^ k := by
    simp only [part, power, shift_eq n m]
    --> ⊢ n * 2 ^ (min n 1 * (m - k)) / 2 ^ min (k - m) 48 = n * 2 ^ (m - k) / 2 ^ (k - m)
    obtain rfl | pos := n.eq_zero_or_pos
    --> lt : 0 < 281474976710656
    --> ⊢ 0 * 2 ^ (min 0 1 * (m - k)) / 2 ^ min (k - m) 48 = 0 * 2 ^ (m - k) / 2 ^ (k - m)
    · simp
    --> pos : n > 0
    rw [min_eq_right pos, one_mul]
    --> ⊢ n * 2 ^ (m - k) / 2 ^ min (k - m) 48 = n * 2 ^ (m - k) / 2 ^ (k - m)
    obtain le | le := le_total (k - m) 48
    --> le : k - m ≤ 48
    · rw [min_eq_left le]
    --> le : 48 ≤ k - m
    · have := Nat.pow_le_pow_right two_pos le
      --> this : 2 ^ 48 ≤ 2 ^ (k - m)
      rw [min_eq_right le, show m - k = 0 by omega, Nat.div_eq_of_lt (by omega), Nat.div_eq_of_lt (by omega)]
  have sum : Floors (part size.high 768 + part size.low 816) 2 (size.nat * 2 ^ (m - 816 : ℤ)) := by
    have near := And.intro (Floors.shift size.high m 768) (Floors.shift size.low m 816)
    --> near : Floors (size.high * 2 ^ m / 2 ^ 768) 1 (↑size.high * 2 ^ (↑m - ↑768)) ∧ Floors (size.low * 2 ^ m / 2 ^ 816) 1 (↑size.low * 2 ^ (↑m - ↑816))
    rw [← shift h.magnitude.1, ← shift h.magnitude.2, show (m - (768 : ℕ) : ℤ) = m - 816 + 48 by omega, zpow_add₀ two_ne_zero, zpow_ofNat] at near
    --> near : Floors (part (Check.magnitude value).high 768) 1 (↑size.high * (2 ^ (↑m - 816) * 2 ^ 48)) ∧ Floors (part (Check.magnitude value).low 816) 1 (↑size.low * 2 ^ (↑m - ↑816))
    push_cast [Floors, nat] at near ⊢
    --> near : (↑… ≤ ↑size.high * (2 ^ (↑m - 816) * 2 ^ 48) ∧ ↑size.high * (2 ^ (↑m - 816) * 2 ^ 48) ≤ ↑(part (Check.magnitude value).high 768) + 1) ∧ ↑… ≤ ↑size.low * 2 ^ (↑m - 816) ∧ ↑size.low * 2 ^ (↑m - 816) ≤ ↑(part (Check.magnitude value).low 816) + 1
    --> ⊢ ↑(part size.high 768) + ↑(part size.low 816) ≤ (↑size.high * 281474976710656 + ↑size.low) * 2 ^ (↑m - 816) ∧ (↑size.high * 281474976710656 + ↑size.low) * 2 ^ (↑m - 816) ≤ ↑(part size.high 768) + ↑(part size.low 816) + 2
    constructor <;> linarith only [near]
  obtain ⟨low, high⟩ := sum.ratio left (mantissa_near own).1
  --> low : ↑((part size.high 768 + part size.low 816) * mantissa (left % 128) / mantissa (own % 128)) ≤ ↑size.nat * 2 ^ (↑m - 816) * (↑(mantissa (left % 128)) / ↑(mantissa (own % 128)))
  --> high : ↑size.nat * 2 ^ (↑m - 816) * (↑(mantissa (left % 128)) / ↑(mantissa (own % 128))) ≤ ↑((part size.high 768 + part size.low 816) * mantissa (left % 128) / mantissa (own % 128)) + (2 * 2 + 1)
  generalize _ * mantissa (left % 128) / mantissa (own % 128) = n at low high ⊢
  --> n : ℕ;  low : ↑n ≤ ↑size.nat * 2 ^ (↑m - 816) * (↑(mantissa (left % 128)) / ↑(mantissa (own % 128)))
  --> high : ↑size.nat * 2 ^ (↑m - 816) * (↑(mantissa (left % 128)) / ↑(mantissa (own % 128))) ≤ ↑n + (2 * 2 + 1)
  --> ⊢ |↑((n * mantissa (right % 128) + 268435456) / 536870912) - …| ≤ 0.5004
  have round := And.intro (div_near (n * mantissa (right % 128) + 268435456) (b := 536870912) (by decide)) (mantissa_near right).2.1
  --> round : (↑((n * mantissa (right % 128) + 268435456) / 536870912) * ↑536870912 ≤ ↑(n * mantissa (right % 128) + 268435456) ∧ ↑(n * mantissa (right % 128) + 268435456) + 1 ≤ (↑((n * mantissa (right % 128) + 268435456) / 536870912) + 1) * ↑536870912) ∧ mantissa (right % 128) < 32768
  rify at round
  --> round : (… * 536870912 ≤ ↑n * ↑(mantissa (right % 128)) + 268435456 ∧ ↑n * ↑(mantissa (right % 128)) + 268435456 + 1 ≤ … * 536870912) ∧ ↑(mantissa (right % 128)) < 32768
  have nn := (mantissa (right % 128)).cast_nonneg (α := ℝ)
  --> nn : 0 ≤ ↑(mantissa (right % 128))
  have e := h.relative_eq (left := left) (right := right) (own := own) (m - 816) (by omega)
  --> e : relative value left right own * 2 ^ 61 = ↑(Check.magnitude value).nat * 2 ^ (↑m - 816) * (↑(mantissa (left % 128)) / ↑(mantissa (own % 128))) * ↑(mantissa (right % 128))
  exact _root_.abs_le.2 (by constructor <;> linarith only [round, e, mul_le_mul_of_nonneg_right low nn, mul_le_mul_of_nonneg_right high nn])

end Wide.Fits

end
end Check
end

section -- P.Signals
/-! The error of a signal bounds its distance from an ideal value. -/
namespace Check
open Finset Classical
noncomputable section
set_option maxHeartbeats 200000
set_option maxRecDepth 512
set_option autoImplicit false

variable {i k n half style info length lost step : ℕ} {s : Signal} {c : Coefficient} {t : Term} {x : ℝ} {U V : ℕ → ℝ}

lemma rangeOf_lt (info) : rangeOf info < LEVELS := Nat.mod_lt _ (by decide)

lemma scaleOf_lt (info wide) : scaleOf info wide < LEVELS := by unfold scaleOf rangeOf narrowOf; /-> ⊢ (if wide then info / 65536 % 65536 else if 9223372036854775808 ≤ info then info / 4294967296 % 65536 else info / 65536 % 65536) < 65536 -/ split_ifs <;> omega

lemma rangeOf_exact : rangeOf (exact n i).info = n % LEVELS := by simp only [exact, rangeOf]; /-> ⊢ n % 65536 * 65536 / 65536 % 65536 = n % 65536 -/ omega

lemma Lev.low (k) : Lev 1 k (lowLevel k) := .of_le (lowLevel_pos k).le (lowLevel_le k)

/-- The value of each row and half, as a multiple of its range. -/
structure Reading where
  read : ℕ → ℕ → ℝ
  abs_le (id half : ℕ) : |read id half| ≤ 1

variable {L R : Reading}

namespace Reading

def value (R : Reading) (s : Signal) (half : ℕ) : ℝ := lowLevel (rangeOf s.info) * R.read s.id ((s.half + half) % 2)

lemma lev (R : Reading) (s half) : Lev 1 (rangeOf s.info) (R.value s half) := (Lev.low _).below ((abs_mul_le le_rfl (R.abs_le ..)).trans_eq (mul_one _))

def Carries (R : Reading) (s : Signal) (V : ℕ → ℝ) : Prop := ∀ half < 2, Lev 1 (errorOf s.info) (V half - R.value s half)

namespace Carries

lemma congr (h : R.Carries s U) (e : ∀ half < 2, U half = V half) : R.Carries s V := fun half two => e half two ▸ h half two

lemma viewed (h : R.Carries s V) (zero : s.half = 0) (n) : R.Carries (viewed n s) fun half => V ((n + half) % 2) := fun half _ => by
  --> ⊢ Lev 1 (errorOf (Check.viewed n s).info) ((fun half => V ((n + half) % 2)) half - R.value (Check.viewed n s) half)
  simpa only [value, zero, zero_add, Nat.mod_mod, Check.viewed] using h _ ((n + half).mod_lt two_pos)

lemma lev (h : R.Carries s V) (two : half < 2) : Lev 1 (sizeBound s.info) (V half) := ((R.lev s half).add (h half two)).cast (add_sub_cancel ..)

lemma zero (e : s.info = 0) : R.Carries s 0 := fun half _ => by simpa [e, rangeOf, errorOf] using (R.lev s half).neg

lemma missing (lt : n + BIT < LEVELS) (h : ∀ half < 2, Lev 1 n (V half)) : R.Carries ⟨n + BIT, i, k⟩ V := fun half two => by
  --> ⊢ Lev 1 (errorOf { info := n + 128, id := i, half := k }.info) (V half - R.value { info := n + 128, id := i, half := k } half)
  have := ((R.lev ⟨n + BIT, i, k⟩ half).mono (m := 1) (l := n) (by simp only [rangeOf]; omega)).le
  --> this : ‖R.value { info := n + 128, id := i, half := k } half‖ ≤ cap 1 n
  exact ⟨by grw [norm_sub_le, this, (h half two).le, errorOf, Nat.mod_eq_of_lt lt, cap_double 1, pow_one, two_mul]⟩

end Carries
end Reading

namespace Term

def value (t : Term) (style : ℕ) (L R : Reading) (half : ℕ) : ℝ :=
  (-1) ^ t.coefficient.sign * realOf t.coefficient.value * (lowLevel (rangeOf t.left.info) * leftFactor style (L.read t.left.id (half % 2))) * R.value t.right half

def Sized (t : Term) : Prop := t.coefficient.value.Fits ∧ Lev 1 t.coefficient.level (realOf t.coefficient.value)

structure Means (t : Term) (style : ℕ) (L R : Reading) (V : ℕ → ℝ) : Prop where
  sized : t.Sized
  error : rangeOf (infoOf style t) < 65535 → ∀ half < 2, Lev 1 (errorOf (infoOf style t)) (V half - t.value style L R half)

lemma info_lt : infoOf style t < TOP := by
  unfold infoOf termInfo
  extract_lets size _ passed
  --> size passed : ℕ
  --> ⊢ (if max size passed < 65536 then size * 65536 + passed else 4294967295) < 4294967296
  split_ifs <;> omega

lemma info_eq (lt : rangeOf (infoOf style t) < 65535) : letI ofRight := plus (t.coefficient.error + rangeOf t.right.info) (t.coefficient.level + errorOf t.right.info) + rangeOf t.left.info
    rangeOf (infoOf style t) = termSize t.coefficient.level (rangeOf t.left.info) (rangeOf t.right.info) ∧
    errorOf (infoOf style t) = (if style = PLAIN then ofRight else plus ofRight (t.coefficient.level + errorOf t.left.info + sizeBound t.right.info)) - 65536 := by
  suffices ∀ n size error, n = (if max size error < LEVELS then size * LEVELS + error else 4294967295) → rangeOf n < 65535 → rangeOf n = size ∧ errorOf n = error from this _ _ _ rfl lt
  --> ⊢ ∀ (n size error : ℕ), (n = if max size error < 65536 then size * 65536 + error else 4294967295) → rangeOf n < 65535 → rangeOf n = size ∧ errorOf n = error
  grind only [rangeOf, errorOf, max_def]

lemma Means.plain (hc : c.Means x) (h : R.Carries s V) : Means ⟨c, exact n i, s⟩ PLAIN L R fun half => x * lowLevel (n % LEVELS) * V half := by
  refine ⟨⟨hc.fits, hc.rounded⟩, fun lt half two => ?_⟩
  --> lt : rangeOf (infoOf 0 { coefficient := c, left := exact n i, right := s }) < 65535;  half : ℕ
  --> two : half < 2
  --> ⊢ Lev 1 (errorOf (infoOf 0 …)) (x * lowLevel (n % 65536) * V half - { coefficient := c, left := exact n i, right := s }.value 0 L R half)
  rw [(info_eq lt).2, if_pos rfl]
  --> ⊢ Lev 1 (plus (….coefficient.error + rangeOf ….right.info) ({ coefficient := c, left := exact n i, right := s }.coefficient.level + errorOf { coefficient := c, left := exact n i, right := s }.right.info) + rangeOf { coefficient := c, left := exact n i, right := s }.left.info - 65536) (x * lowLevel (n % 65536) * V half - { coefficient := c, left := exact n i, right := s }.value 0 L R half)
  exact ((((hc.error.mul (R.lev s half)).add (hc.exact.mul (h half two))).mul (.low _)).reduce 3).cast (by simp only [value, leftFactor, if_true, rangeOf_exact]; /-> ⊢ ((x - (-1) ^ c.sign * realOf c.value) * R.value s half + x * (V half - R.value s half)) * lowLevel (n % 65536) = x * lowLevel (n % 65536) * V half - (-1) ^ c.sign * realOf c.value * (lowLevel (n % 65536) * 1) * R.value s half -/ ring)

lemma Means.linear (hc : c.Means x) (h : R.Carries s V) : Means (linear c s) PLAIN L R fun half => x * V half := by simpa [Check.linear] using plain (n := ONE) hc h

lemma Means.product {left : Signal} (hc : c.Means x) (hl : L.Carries left U) (h : R.Carries s V) (zero : left.half = 0) (ne : style ≠ PLAIN := by decide) :
    Means ⟨c, left, s⟩ style L R fun half => x * U half * V half := by
  refine ⟨⟨hc.fits, hc.rounded⟩, fun lt half two => ?_⟩
  --> lt : rangeOf (infoOf style { coefficient := c, left := left, right := s }) < 65535;  half : ℕ
  --> two : half < 2
  --> ⊢ Lev 1 (errorOf (infoOf style …)) (x * U half * V half - { coefficient := c, left := left, right := s }.value style L R half)
  rw [(info_eq lt).2, if_neg ne]
  refine (((((hc.error.mul (R.lev s half)).add (hc.exact.mul (h half two))).mul (L.lev left half)).add ((hc.exact.mul (hl half two)).mul (h.lev two))).reduce 3).cast ?_
  --> ⊢ ((x - (-1) ^ c.sign * realOf c.value) * R.value s half + x * (V half - R.value s half)) * L.value left half + x * (U half - L.value left half) * V half = x * U half * V half - …
  simp only [value, leftFactor, if_neg ne, Reading.value, zero, zero_add]
  ring

def sign (t : Term) : ℕ := (t.coefficient.sign + signOf t.coefficient.value) % 2

def flags (t : Term) : ℕ := t.sign * 2 + t.right.half % 2

/-- What the magnitude of the coefficient is multiplied by. -/
def operand (t : Term) (style : ℕ) (L R : Reading) (half : ℕ) : ℝ := leftFactor style (L.read t.left.id (half % 2)) * ((-1) ^ t.sign * R.read t.right.id ((t.right.half + half) % 2))

end Term

lemma relative_le {value : Wide} {left right own : ℕ} (h : Lev 1 n (realOf value)) (lt : n + left + right - 65536 < own) : relative value left right own ≤ 0.999 := by
  have := ((Lev.number 1.005 1).mul ((h.abs.mul (.low left)).mul (.low right))).mono (m := 1) (l := own) |>.real
  --> this : 1.005 * (|realOf value| * lowLevel left * lowLevel right) ≤ cap 1 own
  rw [relative, div_le_iff₀ (lowLevel_pos _)]
  --> ⊢ |realOf value| * lowLevel left * lowLevel right ≤ 0.999 * lowLevel own
  linarith only [this, le_lowLevel own, lowLevel_pos own]

lemma Wide.Fits.weighs {value : Wide} {left right own : ℕ} (h : value.Fits) (lt : left < LEVELS ∧ right < LEVELS) (small : relative value left right own ≤ 0.999) :
    letI word field := wideCoefficient field value.high value.low left right own
    word TOP_WORD < TOP ∧ (fractionOf (word TOP_WORD) (word LOW_WORD)).Weighs (relative value left right own) := by
  obtain ⟨low, high⟩ := h.rescaled_near lt (small.trans_lt (by norm_num))
  --> low : ↑(rescaled (Check.magnitude value) left right own).nat ≤ relative value left right own * 2 ^ 95
  --> high : relative value left right own * 2 ^ 95 ≤ ↑(rescaled (Check.magnitude value) left right own).nat + 7
  simp only [wideCoefficient, Nat.reduceEqDiff, if_true, if_false]
  have lt : (rescaled (Check.magnitude value) left right own).low < LIMB := by rw [rescaled, ratioOf, carried]; exact Nat.mod_lt _ (by decide)
  generalize rescaled .. = size at low high lt ⊢
  --> size : Wide;  low : ↑size.nat ≤ relative value left right own * 2 ^ 95
  --> high : relative value left right own * 2 ^ 95 ≤ ↑size.nat + 7;  lt : size.low < 281474976710656
  --> ⊢ size.high / 32768 < 4294967296 ∧ (fractionOf (size.high / 32768) (size.high % 32768 * 562949953421312 + 2 * size.low)).Weighs (relative value left right own)
  have : size.nat < 2 ^ 95 := by rify; /-> ⊢ ↑size.nat < 2 ^ 95 -/ linarith only [low, small]
  generalize e : fractionOf .. = a
  --> a : Fraction
  --> e : fractionOf (size.high / 32768) (size.high % 32768 * 562949953421312 + 2 * size.low) = a
  --> ⊢ size.high / 32768 < 4294967296 ∧ a.Weighs (relative value left right own)
  obtain ⟨top, fits, double⟩ : size.high / 32768 < TOP ∧ a.Fits ∧ a.nat = 2 * size.nat := by simp only [← e, fractionOf, Fraction.Fits, Fraction.nat, nat] at this ⊢; /-> this : size.high * 281474976710656 + size.low < 2 ^ 95  ⊢ (long) -/ omega
  rify at double
  --> double : ↑a.nat = 2 * ↑size.nat
  exact ⟨top, fits, _root_.abs_le.2 (by constructor <;> linarith only [low, high, double])⟩

lemma Wide.Fits.signed {value : Wide} (h : value.Fits) : realOf value = (-1) ^ signOf value * |realOf value| := by
  obtain ⟨e, le⟩ | ⟨e, le⟩ : signOf value = 0 ∧ 2 ^ 95 ≤ value.nat ∨ signOf value = 1 ∧ value.nat ≤ 2 ^ 95 := by rw [signOf, nat, Fits] at *; /-> h : value.high < 281474976710656 ∧ value.low < 281474976710656  ⊢ 1 - value.high / 140737488355328 = 0 ∧ 2 ^ 95 ≤ value.high * 281474976710656 + value.low ∨ 1 - value.high / 140737488355328 = 1 ∧ value.high * 281474976710656 + value.low ≤ 2 ^ 95 -/ omega
  all_goals rify at le
  --> le : 2 ^ 95 ≤ ↑value.nat
  · rw [e, abs_of_nonneg (by linarith only [realOf_eq value, le]), pow_zero, one_mul]
  --> e : signOf value = 1;  le : ↑value.nat ≤ 2 ^ 95
  · rw [e, abs_of_nonpos (by linarith only [realOf_eq value, le]), pow_one, neg_one_mul, neg_neg]

def quantum (info : ℕ) : ℝ := 1.5004 / TOP * lowLevel (scaleOf info False) + if info / TIER = 1 then 0 else lowLevel (rangeOf info) / 2 ^ (30 * (info / TIER))

lemma withError_eq (info n) : isWide (withError info n) = isWide info ∧ scaleOf (withError info n) = scaleOf info ∧ quantum (withError info n) = quantum info := by
  have : withError info n / LEVELS = info / LEVELS := by rw [withError]; /-> ⊢ (info / 65536 * 65536 + if n < 65536 then n else 0) / 65536 = info / 65536 -/ split_ifs <;> omega
  generalize withError info n = new at this
  --> new : ℕ;  this : new / 65536 = info / 65536
  --> ⊢ isWide new = isWide info ∧ scaleOf new = scaleOf info ∧ quantum new = quantum info
  have : rangeOf new = rangeOf info ∧ narrowOf new = narrowOf info ∧ splitOf new = splitOf info ∧ new / TIER = info / TIER ∧ (9223372036854775808 ≤ new ↔ 9223372036854775808 ≤ info) := by
    simp only [rangeOf, narrowOf, splitOf]
    --> ⊢ new / 65536 % 65536 = info / 65536 % 65536 ∧ new / 4294967296 % 65536 = info / 4294967296 % 65536 ∧ new / 281474976710656 % 16384 * 4 = info / 281474976710656 % 16384 * 4 ∧ …
    omega
  simp only [funext_iff, isWide, quantum, scaleOf, this, if_false, implies_true, and_self]

/-- The words of its terms start at `first`. -/
structure Row where
  (id style info first count : ℕ)
  term : ℕ → Term

namespace Row
variable (row : Row)

def size (k : ℕ) : ℕ := rangeOf (infoOf row.style (row.term k))

def position (k : ℕ) : ℕ := row.first + k * widthOf row.style

def word (field k : ℕ) : ℕ := wordOf field row.info (row.term k)

def weight (wide : Prop) (k : ℕ) : ℝ :=
  if isWide row.info (row.size k) ↔ wide then relative (row.term k).coefficient.value (rangeOf (row.term k).left.info) (rangeOf (row.term k).right.info) (scaleOf row.info wide) else 0

def rounding : ℝ := ((row.count + 4 * min row.style 1 + 1 : ℕ) + 1) * quantum row.info

def Ranged : Prop := row.count < LONGEST ∧ ∀ k < row.count, row.size k < scaleOf row.info (isWide row.info (row.size k))

def Fits : Prop := row.Ranged ∧ row.style ≤ CROSSED ∧ ∀ k < row.count, (row.term k).Sized

def Summarised (lost : ℕ) : Prop :=
  errorOf row.info ≠ 0 → row.Ranged ∧ ∑ k ∈ range row.count, cap 1 (errorOf (infoOf row.style (row.term k))) + (cap 1 lost + row.rounding) ≤ cap 1 (errorOf row.info)

structure Encodes (k : ℕ) : Prop where
  operand : row.word NARROW_WORD k / TOP = (row.term k).flags * ROWS + (row.term k).right.id % ROWS
  narrow : |(row.word NARROW_WORD k % TOP : ℕ) - row.weight False k * TOP| ≤ 0.5004
  marked : row.word NARROW_WORD k % TOP ≠ 0 → row.weight True k = 0
  wide : row.word TOP_WORD k < TOP ∧ (fractionOf (row.word TOP_WORD k) (row.word LOW_WORD k)).Weighs (row.weight True k)

variable {row}

theorem Fits.encodes (h : row.Fits) (hk : k < row.count) : row.Encodes k := by
  obtain ⟨fits, level⟩ := h.2.2 k hk
  --> fits : (row.term k).coefficient.value.Fits
  --> level : Lev 1 (row.term k).coefficient.level (realOf (row.term k).coefficient.value)
  have lt := h.1.2 k hk
  --> lt : row.size k < scaleOf row.info (isWide row.info (row.size k))
  have size : _ = row.size k := (Term.info_eq (lt.trans_le (Nat.le_of_lt_succ (scaleOf_lt ..)))).1.symm
  --> size : termSize (row.term k).coefficient.level (rangeOf (row.term k).left.info) (rangeOf (row.term k).right.info) = row.size k
  have small := relative_le level (size.trans_lt lt)
  --> small : relative (row.term k).coefficient.value (rangeOf (row.term k).left.info) (rangeOf (row.term k).right.info) (scaleOf row.info (isWide row.info (row.size k))) ≤ 0.999
  have near := fits.narrow_near (left := rangeOf (row.term k).left.info) (right := rangeOf (row.term k).right.info) (scaleOf_lt row.info False)
  --> near : |↑(narrowCoefficient (row.term k).coefficient.value (rangeOf (row.term k).left.info) (rangeOf (row.term k).right.info) (scaleOf row.info False)) - relative (row.term k).coefficient.value (rangeOf (row.term k).left.info) (rangeOf (row.term k).right.info) (scaleOf row.info False) * 4294967296| ≤ 0.5004
  generalize e : narrowCoefficient .. = n at near
  --> n : ℕ
  --> e : narrowCoefficient (row.term k).coefficient.value (rangeOf (row.term k).left.info) (rangeOf (row.term k).right.info) (scaleOf row.info False) = n
  --> near : |↑n - …| ≤ 0.5004
  have first : row.word NARROW_WORD k = ((row.term k).flags * ROWS + (row.term k).right.id % ROWS) * TOP + if isWide row.info (row.size k) then 0 else n := by
    simp only [word, wordOf, termWord, size, if_true, Nat.mod_eq_of_lt (rangeOf_lt _), Nat.mod_eq_of_lt fits.1, Nat.mod_eq_of_lt fits.2, zero_ne_one, e, Term.flags, Term.sign]
    omega
  by_cases c : isWide row.info (row.size k) <;> simp only [c, if_true, if_false] at first small
  --> c : isWide row.info (row.size k)
  --> first : row.word 0 k = ((row.term k).flags * 1073741824 + (row.term k).right.id % 1073741824) * 4294967296 + 0
  --> small : relative (row.term k).coefficient.value (rangeOf (row.term k).left.info) (rangeOf (row.term k).right.info) (scaleOf row.info True) ≤ 0.999
  · refine ⟨by omega, by norm_num [show row.word 0 k % TOP = 0 by omega, weight, c], by omega, ?_⟩
    --> ⊢ row.word 1 k < 4294967296 ∧ (fractionOf (row.word 1 k) (row.word 2 k)).Weighs (row.weight True k)
    simpa only [word, wordOf, termWord, size, weight, c, if_true, if_false, Nat.reduceEqDiff, scaleOf] using fits.weighs ⟨rangeOf_lt _, rangeOf_lt _⟩ small
  --> c : ¬isWide row.info (row.size k)
  --> first : row.word 0 k = ((row.term k).flags * 1073741824 + (row.term k).right.id % 1073741824) * 4294967296 + n
  --> small : relative (row.term k).coefficient.value (rangeOf (row.term k).left.info) (rangeOf (row.term k).right.info) (scaleOf row.info False) ≤ 0.999
  · obtain ⟨high, low⟩ := (pair_eq (by rify; linarith only [abs_le.1 near, small])).1 first
    --> high : row.word 0 k / 4294967296 = (row.term k).flags * 1073741824 + (row.term k).right.id % 1073741824
    --> low : row.word 0 k % 4294967296 = n
    refine ⟨high, by simpa only [low, weight, c, if_true], by simp [weight, c], ?_⟩
    --> ⊢ row.word 1 k < 4294967296 ∧ (fractionOf (row.word 1 k) (row.word 2 k)).Weighs (row.weight True k)
    simp [word, wordOf, termWord, size, weight, c, fractionOf, Fraction.Weighs, Fraction.Fits, Fraction.nat]

lemma Fits.value (h : row.Fits) (hk : k < row.count) : (row.term k).value row.style L R half =
    lowLevel (scaleOf row.info False) * (row.weight False k * (row.term k).operand row.style L R half) + lowLevel (scaleOf row.info True) * (row.weight True k * (row.term k).operand row.style L R half) := by
  have := lowLevel_pos (scaleOf row.info (isWide row.info (row.size k)))
  --> this : 0 < lowLevel (scaleOf row.info (isWide row.info (row.size k)))
  rw [Term.value, (h.2.2 k hk).1.signed, Term.operand, Term.sign, ← neg_one_pow_eq_pow_mod_two, Reading.value]
  by_cases c : isWide row.info (row.size k) <;> simp only [weight, relative, c, iff_true, iff_false, not_true, if_true, if_false] at this ⊢ <;> field

lemma clipped (row : Row) (shift) : Clipped 1 shift (Check.rounding row.info (shift + logAbove (row.count + 4 * min row.style 1 + 1))) row.rounding := by
  have unit (j : ℕ) : 1 / 2 ^ j ≤ lv (-128 * j) := by rw [div_le_iff₀ (by positivity), two_pow_eq, ← lv_add]; /-> ⊢ 1 ≤ lv (-128 * ↑j + 128 * ↑j) -/ simp [lv]
  rw [rounding, quantum, mul_add, Check.rounding]
  simp only [zero_ne_one]
  generalize _ + 1 = n
  --> n : ℕ  ⊢ (long)
  refine .add (.clip ((mul_le_lv (((Lev.succ n).mul (.number 1.5004 75)).mul (.low (scaleOf row.info False))).real (unit 32) (by positivity)).trans_eq' (by ring))) ?_
  --> ⊢ Clipped 1 shift (if row.info / 4611686018427387904 = 1 then 0 else clip (rangeOf row.info + (shift + logAbove n) - 3840 * (row.info / 4611686018427387904))) ((↑n + 1) * if row.info / 4611686018427387904 = 1 then 0 else lowLevel (rangeOf row.info) / 2 ^ (30 * (row.info / 4611686018427387904)))
  split_ifs
  --> h✝ : row.info / 4611686018427387904 = 1  ⊢ Clipped 1 shift 0 ((↑n + 1) * 0)
  · simpa using Clipped.zero
  --> h✝ : ¬row.info / 4611686018427387904 = 1
  --> ⊢ Clipped 1 shift (clip …) ((↑n + 1) * (lowLevel (rangeOf row.info) / …))
  · exact .clip ((mul_le_lv ((Lev.succ n).mul (.low (rangeOf row.info))).real (unit (30 * (row.info / TIER))) (by positivity)).trans_eq' (by ring))

def shares (row : Row) (step known shift : ℕ) : ℕ := ∑ k ∈ range row.count, shareOf step known shift (infoOf row.style (row.term k))

lemma refines (le : ERROR_STEP ≤ step) : Summarised { row with info := refined row.style row.count lost step row.info (row.shares step row.info (shiftOf step row.info)) } lost := by
  have error {shift n} (ne : errorOf (withError row.info (unclipped shift n)) ≠ 0) : n < CLIP ∧ levelOfSum n shift ≤ errorOf (withError row.info (unclipped shift n)) := by
    simp only [withError, errorOf, unclipped] at ne ⊢
    --> ne : (row.info / 65536 * 65536 + if (if n < 8796093022208 then levelOfSum n shift + 2 else 0) < 65536 then if n < 8796093022208 then levelOfSum n shift + 2 else 0 else 0) % 65536 ≠ 0
    --> ⊢ n < 8796093022208 ∧ levelOfSum n shift ≤ (row.info / 65536 * 65536 + if (if n < 8796093022208 then levelOfSum n shift + 2 else 0) < 65536 then if n < 8796093022208 then levelOfSum n shift + 2 else 0 else 0) % 65536
    split_ifs at ne ⊢ <;> omega
  simp only [refined, shares, if_neg le.not_gt, if_neg (show step ≠ 0 by omega)]
  --> ⊢ { id := row.id, style := row.style, info := withError row.info (unclipped (shiftOf step row.info) (∑ k ∈ range row.count, shareOf step row.info (shiftOf step row.info) (infoOf row.style (row.term k)) + rowError row.style row.count lost row.info (shiftOf step row.info))), first := row.first, count := row.count, term := row.term }.Summarised lost
  generalize shiftOf .. = shift
  --> shift : ℕ
  --> ⊢ { id := row.id, style := row.style, info := withError row.info (unclipped shift (∑ k ∈ range row.count, shareOf step row.info shift (infoOf row.style (row.term k)) + rowError row.style row.count lost row.info shift)), first := row.first, count := row.count, term := row.term }.Summarised lost
  intro ne
  --> ne : errorOf { id := row.id, style := row.style, info := withError row.info (unclipped shift (∑ k ∈ range row.count, shareOf step row.info shift (infoOf row.style (row.term k)) + rowError row.style row.count lost row.info shift)), first := row.first, count := row.count, term := row.term }.info ≠ 0
  --> ⊢ (long)
  obtain ⟨lt, bound⟩ := error ne
  --> lt : ∑ k ∈ range row.count, shareOf step row.info shift (infoOf row.style (row.term k)) + rowError row.style row.count lost row.info shift < 8796093022208
  --> bound : levelOfSum (∑ k ∈ range row.count, shareOf step row.info shift (infoOf row.style (row.term k)) + rowError row.style row.count lost row.info shift) shift ≤ errorOf (withError row.info (unclipped shift (∑ k ∈ range row.count, shareOf step row.info shift (infoOf row.style (row.term k)) + rowError row.style row.count lost row.info shift)))
  --> ⊢ (long)
  have ranged : row.Ranged := ⟨by_contra fun c => by rw [rowError, if_neg c] at lt; omega, fun k hk => by_contra fun c => by
    --> k : ℕ;  hk : k < row.count;  c : ¬row.size k < scaleOf row.info (isWide row.info (row.size k))
    --> ⊢ False
    grw [← single_le_sum_of_canonicallyOrdered (mem_range.2 hk), shareOf, if_neg le.not_gt, ← size, if_neg c] at lt; /-> lt : 8796093022208 + rowError row.style row.count lost row.info shift < 8796093022208 -/ omega⟩
  refine ⟨by simpa only [Ranged, size, withError_eq] using ranged, (Clipped.le (.add (.sum fun k hk => ?_) ?_) lt).trans (cap_le (Nat.add_le_add_right bound _))⟩
  --> k : ℕ;  hk : k ∈ range row.count
  --> ⊢ Clipped 1 shift (shareOf step row.info shift (infoOf row.style (row.term k))) (cap 1 (errorOf (infoOf ….style ({ id := row.id, style := row.style, info := withError row.info (unclipped shift (∑ k ∈ range row.count, shareOf step row.info shift (infoOf row.style (row.term k)) + rowError row.style row.count lost row.info shift)), first := row.first, count := row.count, term := row.term }.term k))))
  · rw [mem_range] at hk
    --> hk : k < row.count
    simp only [shareOf, if_neg le.not_gt, ← size.eq_1, if_pos (ranged.2 k hk)]
    --> ⊢ Clipped 1 shift (clip (errorOf (infoOf row.style (row.term k)) + shift)) (cap 1 (errorOf (infoOf row.style (row.term k))))
    exact .clip lv_le
  --> ⊢ Clipped 1 shift (rowError row.style row.count lost row.info shift) (cap 1 lost + ….rounding)
  · rw [rowError, if_pos ranged.1, rounding, (withError_eq ..).2.2]
    exact .add (.clip lv_le) (row.clipped shift)

theorem summarised (row : Row) (cutoff) : Summarised { row with info := rowInfo row.style row.count lost cutoff row.shares } lost := by
  unfold rowInfo
  extract_lets refine next three
  --> refine next three : ℕ → ℕ → ℕ
  --> ⊢ { id := row.id, style := row.style, info := three 6 (refine 5 (three 2 (next 1 (refine 0 (firstInfo cutoff row.count))))), first := row.first, count := row.count, term := row.term }.Summarised lost
  let P info := Summarised { row with info } lost
  have found {step known} (le : ERROR_STEP ≤ step := by decide) : P (refine step known) := refines (row := { row with info := known }) le
  exact ite_cases (P := P) (fun _ => ite_cases (P := P) (fun _ => found) fun _ => ite_cases (P := P) (fun _ => found) fun _ => found) fun _ => found

end Row

end
end Check
end

section -- P.Stages
/-! If the rows of a stage are executed, its signals carry the sums of the values of their terms. -/
namespace Check
open Finset Classical
noncomputable section
set_option maxHeartbeats 200000
set_option maxRecDepth 512
set_option autoImplicit false

variable {j k r count style : ℕ} {row : Row} {L R O : Reading} {styles : Finset ℕ} {first last previous segment : Segment} {U : ℕ → ℕ → ℝ} {V : ℕ → ℝ}

lemma widthOf_cases (style) : style = PLAIN ∧ widthOf style = 1 ∨ style ≠ PLAIN ∧ widthOf style = 2 := by unfold widthOf; /-> ⊢ style = 0 ∧ 1 + min style 1 = 1 ∨ style ≠ 0 ∧ 1 + min style 1 = 2 -/ omega

lemma widthOf_pos : 0 < widthOf style := by unfold widthOf; /-> ⊢ 0 < 1 + min style 1 -/ omega

lemma Row.position_lt (hk : k < row.count) (hj : j < widthOf row.style) : row.position k + j < row.position row.count := by have := pair_lt hk hj; unfold position; /-> this : k * widthOf row.style + j < row.count * widthOf row.style  ⊢ row.first + k * widthOf row.style + j < row.first + row.count * widthOf row.style -/ omega

structure Segment.Has (it : Segment) (row : Row) : Prop where
  id : row.id < it.rows
  words : row.position row.count ≤ it.words
  info : it.describe INFO row.id = row.info
  shape : it.describe SHAPE row.id = shapeOf row.style row.first row.count
  word {k j field : ℕ} : k < row.count → j < widthOf row.style → field < INFO → it.describe field (row.position k + j) = if j = 1 then leftWord (row.term k) else row.word field k

instance : Preorder Segment := .lift fun it => (it.rows, it.Has)

/-- The rows between two segments read their factors from `L` and `R`, and write to `O`. -/
def Executes (styles : Finset ℕ) (L R O : Reading) (first last : Segment) : Prop := ∀ row, last.Has row → first.rows ≤ row.id → row.style ∈ styles →
  errorOf row.info ≠ 0 ∧ (row.Fits → ∀ half < 2, |lowLevel (rangeOf row.info) * O.read row.id half - ∑ k ∈ range row.count, (row.term k).value row.style L R half| ≤ row.rounding)

abbrev Parallel (L R : Reading) : Segment → Segment → Prop := Executes {PLAIN, PRODUCT} L R R

lemma Executes.mono (h : Executes styles L R O first last) (before : first ≤ previous := by order) (after : segment ≤ last := by order) : Executes styles L R O previous segment :=
  fun row has le => h row (after.2 row has) (before.1.trans le)

namespace Stage.Ok
variable {it : Stage} {lists : Lists} {term : ℕ → ℕ → Term} {lost cutoff : ℕ → ℕ} {kept : ℕ → Finset ℕ} {index : ℕ → ℕ → ℕ} (h : it.Ok previous ⟨lists, term, lost, cutoff, style⟩)
include h

lemma signal (r) : it.segment.signal r = ⟨it.info r, previous.rows + r, 0⟩ := by rw [h.segment]

lemma half (r) : (it.segment.signal r).half = 0 := by rw [h.signal]

lemma rows : it.segment.rows = previous.rows + lists.rows := by rw [h.segment, h.lists]

lemma le : previous ≤ it.segment := by
  refine h.segment ▸ ⟨le_self_add, fun row has => ⟨has.id.trans_le le_self_add, has.words.trans le_self_add, ?_, ?_, fun hk hj lt => ?_⟩⟩
  --> row : Row;  has : ((fun it => (it.rows, it.Has)) previous).2 row
  --> ⊢ { rows := previous.rows + it.lists.rows, words := previous.words + it.width * it.count, describe := it.describe, signal := fun r => { info := it.info r, id := previous.rows + r, half := 0 } }.describe 3 row.id = row.info
  · simp [h.describe, has.id, has.info]
  --> row : Row;  has : ((fun it => (it.rows, it.Has)) previous).2 row
  --> ⊢ { rows := previous.rows + it.lists.rows, words := previous.words + it.width * it.count, describe := it.describe, signal := fun r => { info := it.info r, id := previous.rows + r, half := 0 } }.describe 4 row.id = shapeOf row.style row.first row.count
  · simp [h.describe, has.id, has.shape]
  --> row : Row;  has : ((fun it => (it.rows, it.Has)) previous).2 row;  hk : k✝ < row.count
  --> hj : j✝ < widthOf row.style;  lt : field✝ < 3
  --> ⊢ { rows := previous.rows + it.lists.rows, words := previous.words + it.width * it.count, describe := it.describe, signal := fun r => { info := it.info r, id := previous.rows + r, half := 0 } }.describe field✝ (row.position k✝ + j✝) = if j✝ = 1 then leftWord (row.term k✝) else row.word field✝ k✝
  · simp [h.describe, lt, (Row.position_lt hk hj).trans_le has.words, has.word hk hj lt]

variable (run : Executes styles L R O previous it.segment) (has : lists.Has count kept index) (hr : r < count) (terms : ∀ t ∈ kept r, (term r t).Means style L R (U t))
include run has hr terms

theorem carries (near : ∀ half < 2, Lev 1 (lost r) (V half - ∑ t ∈ kept r, U t half)) (allowed : style ∈ styles ∧ style ≤ CROSSED := by decide) : O.Carries (it.segment.signal r) V := by
  let n := lengthOf (spanOf lists.start r)
  let t k := lists.candidate r (lists.start r + k)
  let row : Row := ⟨previous.rows + r, style, it.info r, previous.words + widthOf style * lists.start r, n, fun k => term r (t k)⟩
  have next : lists.start r + n = lists.start (r + 1) := Nat.add_sub_cancel' (has.divides.step r hr)
  have choice {k} (hk : k < n) : t k ∈ kept r ∧ choiceOf (lists.packed (lists.start r + k)) = ⟨r, t k⟩ := by
    obtain ⟨u, hu, e⟩ := mem_image.1 (has.members hr ▸ (mem_members (t := lists.start r + k)).2 (by omega))
    --> u : ℕ;  hu : u ∈ kept r;  e : index r u = lists.start r + k
    simp only [t, ← e, has.choice hr hu, hu, and_self]
  have described : it.segment.Has row := by
    rw [h.segment, h.count, h.lists, has.rows, h.width]
    --> ⊢ { rows := previous.rows + count, words := previous.words + widthOf { lists := lists, term := term, lost := lost, cutoff := cutoff, style := style }.style * { lists := lists, term := term, lost := lost, cutoff := cutoff, style := style }.lists.start count, describe := it.describe, signal := fun r => { info := it.info r, id := previous.rows + r, half := 0 } }.Has row
    refine ⟨by simpa [row], ?_, by simp [row, h.describe, h.own], by simp [row, n, h.describe, h.own, h.shape, h.lists, h.width, spanOf], fun {k j field} hk hj lt => ?_⟩
    --> ⊢ row.position row.count ≤ ….words
    · simp only [Row.position, row]
      --> ⊢ previous.words + widthOf style * lists.start r + n * widthOf style ≤ previous.words + widthOf style * lists.start count
      linear_combination widthOf style * next.trans_le (has.divides.le hr)
    --> k j field : ℕ;  hk : k < row.count;  hj : j < widthOf row.style;  lt : field < 3
    --> ⊢ ….describe field (row.position k + j) = if j = 1 then leftWord (row.term k) else row.word field k
    · rw [show row.position k + j = previous.words + ((lists.start r + k) * widthOf style + j) by simp only [Row.position, row]; /-> ⊢ previous.words + widthOf style * lists.start r + k * widthOf style + j = … -/ ring]
      --> ⊢ … field (previous.words + ((lists.start r + k) * widthOf style + j)) = …
      simp only [h.describe, h.own, lt, if_true, le_self_add.not_gt, if_false, Nat.add_sub_cancel_left, h.word, h.width, divmod (show j < widthOf style from hj), h.lists, choice hk, Row.word, row]
  have summarised : row.Summarised (lost r) := by
    convert row.summarised (cutoff r) using 1
    --> ⊢ row = { id := row.id, style := row.style, info := rowInfo row.style row.count (lost r) (cutoff r) row.shares, first := row.first, count := row.count, term := row.term }
    exact congrArg (Row.mk _ _ · _ _ _) ((h.info r).trans (by rw [h.lists]; rfl))
  obtain ⟨ne, close⟩ := run _ described le_self_add allowed.1
  --> ne : errorOf row.info ≠ 0
  --> close : row.Fits → ∀ half < 2, |lowLevel (rangeOf row.info) * O.read row.id half - ∑ k ∈ range row.count, (row.term k).value row.style L R half| ≤ row.rounding
  obtain ⟨ranged, bound⟩ := summarised ne
  --> ranged : row.Ranged
  --> bound : ∑ k ∈ range row.count, cap 1 (errorOf (infoOf row.style (row.term k))) + (cap 1 (lost r) + row.rounding) ≤ cap 1 (errorOf row.info)
  intro half two
  --> half : ℕ;  two : half < 2
  --> ⊢ Lev 1 (errorOf (it.segment.signal r).info) (V half - O.value (it.segment.signal r) half)
  replace close := close ⟨ranged, allowed.2, fun k hk => (terms _ (choice hk).1).sized⟩ half two
  --> close : |lowLevel (rangeOf row.info) * O.read row.id half - ∑ k ∈ range row.count, (row.term k).value row.style L R half| ≤ row.rounding
  have passed := near_sum fun k (hk : k ∈ range n) => ((terms _ (choice (mem_range.1 hk)).1).error ((ranged.2 k (mem_range.1 hk)).trans_le (Nat.le_of_lt_succ (scaleOf_lt ..))) half two).le
  --> passed : |∑ i ∈ range n, U (t i) half - ∑ i ∈ range n, (term r (t i)).value style L R half| ≤ ∑ i ∈ range n, cap 1 (errorOf (infoOf style (term r (t i))))
  rw [show ∑ k ∈ range n, U (t k) half = ∑ t ∈ kept r, U t half from
    (sum_indices (span := spanOf lists.start r) fun k => U (lists.candidate r k) half).symm.trans ((has.sum hr _).trans (sum_congr rfl fun t ht => by rw [(has.choice hr ht).2]))] at passed
  --> passed : |∑ t ∈ kept r, U t half - …| ≤ …
  replace near := (near half two).le
  --> near : ‖V half - ∑ t ∈ kept r, U t half‖ ≤ cap 1 (lost r)
  refine ⟨?_⟩
  --> ⊢ ‖V half - O.value (it.segment.signal r) half‖ ≤ cap 1 (errorOf (it.segment.signal r).info)
  simp only [h.signal, Reading.value, zero_add, Nat.mod_eq_of_lt two, Real.norm_eq_abs, abs_le, row] at close passed near bound ⊢
  --> passed : -… ≤ ∑ t ∈ kept r, U t half - ∑ i ∈ range n, (term r (t i)).value style L R half ∧ ∑ t ∈ kept r, U t half - ∑ i ∈ range n, (term r (t i)).value style L R half ≤ ∑ i ∈ range n, cap 1 (errorOf (infoOf style (term r (t i))))
  --> near : -cap 1 (lost r) ≤ V half - ∑ t ∈ kept r, U t half ∧ V half - ∑ t ∈ kept r, U t half ≤ cap 1 (lost r)
  --> bound : ∑ x ∈ range n, cap 1 (errorOf (infoOf style (term r (t x)))) + (cap 1 (lost r) + { id := previous.rows + r, style := style, info := it.info r, first := previous.words + widthOf style * lists.start r, count := n, term := fun k => term r (t k) }.rounding) ≤ cap 1 (errorOf (it.info r))
  --> ⊢ -cap 1 (errorOf (it.info r)) ≤ V half - lowLevel (rangeOf (it.info r)) * O.read (previous.rows + r) half ∧ V half - lowLevel (rangeOf (it.info r)) * O.read (previous.rows + r) half ≤ cap 1 (errorOf (it.info r))
  constructor <;> linarith only [close, passed, near, bound]

theorem sum (allowed : style ∈ styles ∧ style ≤ CROSSED := by decide) : O.Carries (it.segment.signal r) fun half => ∑ t ∈ kept r, U t half := h.carries run has hr terms (by simp) allowed

end Stage.Ok

lemma Select.Ok.near {it : Select} {span n} {limit : ℕ → ℕ} {level : ℕ → ℕ → ℕ} (h : it.Ok count span CHUNK fun r => sieve (limit r) (level r)) (hr : r < count)
    (small : ∀ t ∈ indices (span r), ¬limit r ≤ level r t → Lev n (level r t) (V t)) :
    Lev n (droppedBy it (limit r) (members it.chunks.start r)) (∑ t ∈ indices (span r), V t - ∑ t ∈ indices (span r) with limit r ≤ level r t, V t) := by
  constructor
  --> ⊢ ‖∑ t ∈ indices (span r), V t - …‖ ≤ cap n (droppedBy it (limit r) (members it.chunks.start r))
  grw [← le_droppedBy, ← h.dropped hr, sum_filter, ← sum_sub_distrib]
  --> ⊢ ‖∑ x ∈ indices (span r), (V x - if limit r ≤ level r x then V x else 0)‖ ≤ ∑ t ∈ indices (span r), if limit r ≤ level r t then 0 else cap n (level r t)
  refine norm_sum_le_of_le _ fun t ht => ?_
  --> t : ℕ;  ht : t ∈ indices (span r)
  --> ⊢ ‖V t - if limit r ≤ level r t then V t else 0‖ ≤ if limit r ≤ level r t then 0 else cap n (level r t)
  split_ifs with c
  --> c : limit r ≤ level r t  ⊢ ‖V t - V t‖ ≤ 0
  exacts [by simp, by simpa only [sub_zero] using (small t ht c).le]

namespace Sparse.Ok
variable {it : Sparse} {width start cutoff : ℕ → ℕ} {gate : ℕ → ℕ → Coefficient} {source : ℕ → Signal} (h : it.Ok previous count width gate k source start cutoff)
include h

lemma le : previous ≤ it.segment := h.segment ▸ h.stage.le

lemma half (r) : (it.segment.signal r).half = 0 := h.segment ▸ h.stage.half r

theorem carries (run : Parallel L R previous it.segment) (hr : r < count) {g : ℕ → ℝ} (terms : ∀ t < width r, (gate r t).Means (g t) ∧ R.Carries (source (start r + t)) (U t)) :
    R.Carries (it.segment.signal r) fun half => ∑ t ∈ range (width r), g t * U t half := by
  replace terms (t) (ht : t ∈ indices ⟨0, width r⟩) := terms t (mem_indices.1 ht).2
  --> terms : ∀ t ∈ indices { first := 0, last := width r }, (gate r t).Means (g t) ∧ R.Carries (source (start r + t)) (U t)
  rw [h.segment] at run ⊢
  --> run : Parallel L R previous it.stage.segment
  --> ⊢ R.Carries (it.stage.segment.signal r) fun half => ∑ t ∈ range (width r), g t * U t half
  refine h.stage.carries run h.kept.sieved.has hr (fun t ht => (terms t (mem_filter.1 ht).1).elim .linear) fun half two => ?_
  --> half : ℕ;  two : half < 2
  --> ⊢ Lev 1 (it.lost r) (… - ∑ t ∈ indices { first := 0, last := width r } with cutoff r + 32768 ≤ it.level r t, g t * U t half)
  rw [h.lost, range_eq_Ico]
  --> ⊢ Lev 1 (droppedBy it.kept (cutoff r + 32768) (members it.kept.chunks.start r) - 32768) (∑ t ∈ Ico 0 (width r), g t * U t half - …)
  exact .reduce 2 (h.kept.near hr fun t ht _ => by simpa only [h.level, shifted, h.size] using (terms t ht).1.exact.mul ((terms t ht).2.lev two))

end Sparse.Ok

end
end Check
end

section -- P.Cells
/-! The cells of a row hold the sum of its terms. -/
namespace Check
open Finset Classical
noncomputable section
set_option maxHeartbeats 200000
set_option maxRecDepth 512
set_option autoImplicit false

namespace Row
variable (row : Row) (left right : ℕ → ℕ → Fraction) (v : ℕ → ℕ) {k half : ℕ}

def slots : ℕ := slotsOf row.info

def narrow (k : ℕ) : ℕ := row.word NARROW_WORD k % TOP

def link (field : ℕ) : ℕ := wideCoefficient field 0 0 ONE (narrowOf row.info) (rangeOf row.info)

def marked : Finset ℕ := {k ∈ range row.count | row.narrow k = 0}

/-- Among the wide terms, `none` stands for the sum of the narrow ones. -/
def coefficient (k : Option ℕ) : Fraction := k.elim (fractionOf (row.link TOP_WORD) (row.link LOW_WORD)) fun k => fractionOf (row.word TOP_WORD k) (row.word LOW_WORD k)

def operand (half : ℕ) (k : Option ℕ) : Fraction := k.elim ⟨halfOf (v 0) half, 0, 0⟩ fun k => .wide row.style (left half k) (right half k)

def firstBase : ℕ := narrowBase row.count (∑ k ∈ range row.count, (row.narrow k + 1))

def laterBase (isUpper : Prop) : ℕ := wideBase isUpper (∑ k ∈ row.marked.insertNone, usage · (row.coefficient k))

/-- Cell `j`, if the earlier ones are `v`. -/
def cell (j : ℕ) : ℕ :=
  if j = 0 then narrowCell row.count row.narrow fun half k => (left half k).narrow row.style (right half k)
  else if row.slots - 1 - j = 0 then v (j - 2) / TOP * TOP + v (j - 1) / TOP
  else wideCell (row.slots - 1 - j ≤ 2) row.marked.insertNone row.coefficient (row.operand left right v (j % 2)) + if j ≤ 2 then 0 else v (j - 2) / TOP

structure Checked : Prop where
  fits : row.Fits
  narrower : narrowOf row.info < rangeOf row.info
  info : row.info ≤ MAX

def Convex : Prop := (0 < row.slots → row.firstBase ≠ BAD) ∧ (2 < row.slots → ∃ p, row.laterBase p ≠ BAD)

def Holds (half : ℕ) (a : Fraction) : Prop :=
  (0 < row.slots → a.top = halfOf (v (row.slots - 1)) half) ∧ (4 ≤ row.slots → a.middle = v (row.slots - 2 - half) % TOP) ∧ (6 ≤ row.slots → a.bottom = v (row.slots - 4 - half) % TOP)

namespace Checked
variable {row left right v} {a : Fraction} (h : row.Checked)
include h

lemma depths : row.info / TIER = 0 ∧ row.slots = 0 ∨ row.info / TIER = 1 ∧ row.slots = 1 ∨ row.info / TIER = 2 ∧ row.slots = 4 ∨ row.info / TIER = 3 ∧ row.slots = 6 := by
  have : row.info / TIER < 4 := by have := h.info; /-> this : row.info ≤ 18446744073709551615 -/ omega
  rw [slots, slotsOf, show row.info / 9223372036854775808 = row.info / TIER / 2 by omega]
  interval_cases row.info / TIER <;> decide

lemma link : row.link TOP_WORD < TOP ∧ (row.coefficient none).Weighs (lowLevel (narrowOf row.info) / lowLevel (rangeOf row.info)) := by
  have one : realOf ⟨0, 0⟩ = -1 := by norm_num [realOf_eq, Wide.nat]
  have := Wide.Fits.weighs (value := ⟨0, 0⟩) (left := ONE) (right := narrowOf row.info) (own := rangeOf row.info) ⟨by decide, by decide⟩ ⟨by decide, Nat.mod_lt _ (by decide)⟩
    (relative_le ((Lev.low ONE).neg.cast (by rw [one, lowLevel_one])) (by have := h.narrower; /-> this : narrowOf row.info < rangeOf row.info  ⊢ 32768 + 32768 + narrowOf row.info - 65536 < rangeOf row.info -/ omega))
  rw [relative, one, abs_neg, abs_one, lowLevel_one, one_mul, one_mul] at this
  rwa [coefficient, Option.elim, Row.link, Row.link]

variable (cells : ∀ j < row.slots, v j = min (row.cell left right v j) MAX) (two : half < 2) (fits : a.Fits) (holds : row.Holds v half a)
include cells two fits holds

lemma deep (le : 4 ≤ row.slots) {x : ℝ} {n high low total : ℕ} (upper : wideCell True row.marked.insertNone row.coefficient (row.operand left right v half) = high)
    (lower : wideCell False row.marked.insertNone row.coefficient (row.operand left right v half) = low) (e : high * TOP + low = total)
    (near : total < 2 ^ 96 ∧ low ≤ (6 * n + 1) * TOP ∧ |2 * total + 1 - (x + 1) * 2 ^ 96| ≤ (64 * n + 1 : ℝ)) (few : n ≤ row.count + 1) :
    |a.real - x| ≤ (row.count + 2) / 2 ^ (30 * (row.info / TIER)) := by
  have depths := h.depths
  --> depths : row.info / 4611686018427387904 = 0 ∧ row.slots = 0 ∨ row.info / 4611686018427387904 = 1 ∧ row.slots = 1 ∨ row.info / 4611686018427387904 = 2 ∧ row.slots = 4 ∨ row.info / 4611686018427387904 = 3 ∧ row.slots = 6
  have small : v (row.slots - 2) ≤ MAX ∧ v (row.slots - 3) ≤ MAX := by constructor <;> exact (cells _ (by omega)).trans_le (min_le_right ..)
  have last := cells (row.slots - 1) (by omega)
  --> last : v (row.slots - 1) = min (row.cell left right v (row.slots - 1)) 18446744073709551615
  have middle := cells (row.slots - 2 - half) (by omega)
  --> middle : v (row.slots - 2 - half) = min (row.cell left right v (row.slots - 2 - half)) 18446744073709551615
  rw [cell, if_neg (by omega), if_pos (by omega), Nat.sub_sub, Nat.sub_sub, min_eq_left (by simp only [Nat.reduceAdd]; omega), pair_eq (by simp only [Nat.reduceAdd]; omega)] at last
  --> last : v (row.slots - 1) / 4294967296 = v (row.slots - (1 + 2)) / 4294967296 ∧ v (row.slots - 1) % 4294967296 = v (row.slots - (1 + 1)) / 4294967296
  rw [cell, if_neg (by omega), if_neg (by omega), eq_true (show row.slots - 1 - _ ≤ 2 by omega), show _ % 2 = half by omega, upper, show _ - half - 2 = row.slots - 4 - half by omega] at middle
  --> middle : v (row.slots - 2 - half) = min (high + if row.slots - 2 - half ≤ 2 then 0 else v (row.slots - 4 - half) / 4294967296) 18446744073709551615
  have top : a.top = v (row.slots - 2 - half) / TOP := by
    rw [holds.1 (by omega), halfOf]
    --> ⊢ (if half % 2 = 0 then v (row.slots - 1) % 4294967296 else v (row.slots - 1) / 4294967296) = …
    interval_cases half <;> simp only [last, Nat.sub_sub, Nat.reduceAdd, Nat.reduceMod, one_ne_zero, if_true, if_false]
  obtain ⟨lt, bound, near⟩ := near
  --> lt : total < 2 ^ 96;  bound : low ≤ (6 * n + 1) * 4294967296
  --> near : |2 * ↑total + 1 - (x + 1) * 2 ^ 96| ≤ 64 * ↑n + 1
  have := And.intro (holds.2.1 le) (And.intro (And.intro fits.2.2 (few.trans h.fits.1.1)) (Fraction.nat.eq_1 a))
  --> this : a.middle = v (row.slots - 2 - half) % 4294967296 ∧ (a.bottom < 4294967296 ∧ n ≤ 33554432) ∧ a.nat = (a.top * 4294967296 + a.middle) * 4294967296 + a.bottom
  rify at few
  --> few : ↑n ≤ ↑row.count + 1
  clear last small
  obtain ⟨depth, slots⟩ | ⟨depth, slots⟩ := (depths.resolve_left (by omega)).resolve_left (by omega) <;> rw [depth, abs_le, Fraction.real]
  --> depth : row.info / 4611686018427387904 = 2;  slots : row.slots = 4
  --> ⊢ -((↑row.count + 2) / 2 ^ (30 * 2)) ≤ (2 * ↑a.nat + 1) / 2 ^ 96 - 1 - x ∧ (2 * ↑a.nat + 1) / 2 ^ 96 - 1 - x ≤ (↑row.count + 2) / 2 ^ (30 * 2)
  · rw [if_pos (by omega)] at middle
    --> middle : v (row.slots - 2 - half) = min (high + 0) 18446744073709551615
    have : a.nat ≤ total + TOP ∧ total ≤ a.nat + (6 * n + 1) * TOP := by omega
    rify at this
    --> this : ↑a.nat ≤ ↑total + 4294967296 ∧ ↑total ≤ ↑a.nat + (6 * ↑n + 1) * 4294967296
    constructor <;> linarith only [this, abs_le.1 near, few, n.cast_nonneg (α := ℝ)]
  --> depth : row.info / 4611686018427387904 = 3;  slots : row.slots = 6
  --> ⊢ -((↑row.count + 2) / 2 ^ (30 * 3)) ≤ (2 * ↑a.nat + 1) / 2 ^ 96 - 1 - x ∧ (2 * ↑a.nat + 1) / 2 ^ 96 - 1 - x ≤ (↑row.count + 2) / 2 ^ (30 * 3)
  · have bottom := And.intro (cells (row.slots - 4 - half) (by omega)) (holds.2.2 slots.ge)
    --> bottom : v (row.slots - 4 - half) = min (row.cell left right v (row.slots - 4 - half)) 18446744073709551615 ∧ a.bottom = v (row.slots - 4 - half) % 4294967296
    rw [cell, if_neg (by omega), if_neg (by omega), if_pos (by omega), eq_false (show ¬row.slots - 1 - _ ≤ 2 by omega), show _ % 2 = half by omega, lower] at bottom
    --> bottom : v (row.slots - 4 - half) = min (low + 0) 18446744073709551615 ∧ …
    rw [min_eq_left (by omega), add_zero] at bottom
    --> bottom : v (row.slots - 4 - half) = low ∧ a.bottom = v (row.slots - 4 - half) % 4294967296
    rw [if_neg (by omega), bottom.1, min_eq_left (by omega)] at middle
    --> middle : v (row.slots - 2 - half) = high + low / 4294967296
    rw [show a.nat = total by omega]
    --> ⊢ -((↑row.count + 2) / 2 ^ (30 * 3)) ≤ (2 * ↑total + 1) / 2 ^ 96 - 1 - x ∧ (2 * ↑total + 1) / 2 ^ 96 - 1 - x ≤ (↑row.count + 2) / 2 ^ (30 * 3)
    constructor <;> linarith only [abs_le.1 near, few]

theorem near (convex : row.Convex) {L R : Reading} (factors : ∀ half k, (left half k).Fits ∧ (right half k).Fits)
    (value : ∀ half k, leftFactor row.style (left half k).real * (right half k).real = (row.term k).operand row.style L R half) :
    |lowLevel (rangeOf row.info) * a.real - ∑ k ∈ range row.count, (row.term k).value row.style L R half| ≤ row.rounding := by
  have operands (half k) := value half k ▸ (factors half k).1.operands (factors half k).2 row.style
  --> operands : ∀ (half k : ℕ), |(row.term k).operand row.style L R half| ≤ 1 ∧ IsLimb (Fraction.narrow row.style (left half k) (right half k)) (1 + 6 * ↑(min row.style 1)) ((row.term k).operand row.style L R half) ∧ (Fraction.wide row.style (left half k) (right half k)).Near ((row.term k).operand row.style L R half)
  have scaled (k) {x e : ℝ} (le : |x| ≤ e) := abs_le.1 (abs_mul_le (abs_of_pos (lowLevel_pos k)).le le)
  --> scaled : ∀ (k : ℕ) {x e : ℝ}, |x| ≤ e → -(lowLevel k * e) ≤ lowLevel k * x ∧ lowLevel k * x ≤ lowLevel k * e
  have pos := And.intro (lowLevel_pos (rangeOf row.info)) (lowLevel_pos (narrowOf row.info))
  --> pos : 0 < lowLevel (rangeOf row.info) ∧ 0 < lowLevel (narrowOf row.info)
  have nn (k n : ℕ) : 0 ≤ n * lowLevel k := mul_nonneg n.cast_nonneg (lowLevel_pos k).le
  have first (lt : 0 < row.slots) : IsLimb (halfOf (v 0) half) (1.5004 * row.count + 1 + (1 + 6 * (min row.style 1 : ℕ))) (∑ k ∈ range row.count, row.weight False k * (row.term k).operand row.style L R half) := by
    obtain ⟨le, near⟩ := narrowCell_near (convex.1 lt) (by positivity) (fun half k hk => ⟨(h.fits.encodes hk).narrow, (operands half k).1, (operands half k).2.1⟩) two
    --> le : (narrowCell row.count row.narrow fun half k => Fraction.narrow row.style (left half k) (right half k)) ≤ 18446744073709551615
    --> near : IsLimb (halfOf (narrowCell row.count row.narrow fun half k => Fraction.narrow row.style (left half k) (right half k)) half) (1.5004 * ↑row.count + 1 + (1 + 6 * ↑(min row.style 1))) (∑ k ∈ range row.count, row.weight False k * (row.term k).operand row.style L R half)
    rwa [cells 0 lt, cell, if_pos rfl, min_eq_left le]
  rw [sum_ext fun _ => h.fits.value, sum_add_distrib, ← mul_sum, ← mul_sum, rounding, quantum]
  simp only [Nat.cast_add, Nat.cast_mul, Nat.cast_one, Nat.cast_ofNat, scaleOf, if_true, if_false]
  have depths := h.depths
  --> depths : row.info / 4611686018427387904 = 0 ∧ row.slots = 0 ∨ row.info / 4611686018427387904 = 1 ∧ row.slots = 1 ∨ row.info / 4611686018427387904 = 2 ∧ row.slots = 4 ∨ row.info / 4611686018427387904 = 3 ∧ row.slots = 6
  --> ⊢ (long)
  by_cases deep : 9223372036854775808 ≤ row.info
  --> deep : 9223372036854775808 ≤ row.info  ⊢ (long)
  · rw [if_pos deep, if_neg (by omega), ← sum_filter_of_ne (f := fun k => row.weight True k * _) (p := (row.narrow · = 0)) fun k hk ne => by_contra fun c =>
      ne (mul_eq_zero_of_left ((h.fits.encodes (mem_range.1 hk)).marked c) _), ← marked]
    --> ⊢ |… - (lowLevel (narrowOf row.info) * ∑ i ∈ range row.count, row.weight False i * (row.term i).operand row.style L R half + lowLevel (rangeOf row.info) * ∑ x ∈ row.marked, row.weight True x * (row.term x).operand row.style L R half)| ≤ (↑row.count + 4 * ↑(min row.style 1) + 1 + 1) * (1.5004 / 4294967296 * lowLevel (narrowOf row.info) + lowLevel (rangeOf row.info) / 2 ^ (30 * (row.info / 4611686018427387904)))
    obtain ⟨lt, first⟩ := first (by omega)
    --> lt : halfOf (v 0) half < 4294967296
    --> first : |2 * ↑(halfOf (v 0) half) + 1 - (∑ k ∈ range row.count, … + 1) * 4294967296| ≤ 1.5004 * ↑row.count + 1 + (1 + 6 * ↑(min row.style 1))
    have sum : Fraction.Fits ⟨halfOf (v 0) half, 0, 0⟩ := ⟨lt, by simp⟩
    have near := h.deep cells two fits holds (by omega) rfl rfl rfl <| wideCell_near (γ := (Option.elim · (lowLevel (narrowOf row.info) / lowLevel (rangeOf row.info)) (row.weight True)))
      (x := (Option.elim · (Fraction.real ⟨halfOf (v 0) half, 0, 0⟩) fun k => (row.term k).operand row.style L R half)) (convex.2 (by omega)).choose_spec <| by
      rintro (_ | k) hk
      --> hk : none ∈ insertNone row.marked
      --> ⊢ (row.coefficient none).Weighs (none.elim (lowLevel (narrowOf row.info) / lowLevel (rangeOf row.info)) (row.weight True)) ∧ (row.operand left right v half none).Near (none.elim { top := halfOf (v 0) half, middle := 0, bottom := 0 }.real fun k => (row.term k).operand row.style L R half) ∧ |none.elim { top := halfOf (v 0) half, middle := 0, bottom := 0 }.real fun k => (row.term k).operand row.style L R half| ≤ 1
      · exact ⟨h.link.2, ⟨sum, by norm_num [operand]⟩, sum.abs_le⟩
      --> k : ℕ;  hk : some k ∈ insertNone row.marked  ⊢ (long)
      · rw [coefficient, operand]
        repeat rw [Option.elim]
        --> ⊢ (fractionOf (row.word 1 k) (row.word 2 k)).Weighs (row.weight True k) ∧ (Fraction.wide row.style (left half k) (right half k)).Near ((row.term k).operand row.style L R half) ∧ |(row.term k).operand row.style L R half| ≤ 1
        exact ⟨(h.fits.encodes (mem_range.1 (mem_filter.1 (some_mem_insertNone.1 hk)).1)).wide.2, (operands half k).2.2, (operands half k).1⟩
    --> near : #(insertNone row.marked) ≤ row.count + 1 → |a.real - ∑ k ∈ insertNone row.marked, k.elim (lowLevel (narrowOf row.info) / lowLevel (rangeOf row.info)) (row.weight True) * k.elim { top := halfOf (v 0) half, middle := 0, bottom := 0 }.real fun k => (row.term k).operand row.style L R half| ≤ (↑row.count + 2) / 2 ^ (30 * (row.info / 4611686018427387904))
    have top : IsLimb (halfOf (v 0) half) 1 _ := sum.top
    --> top : IsLimb (halfOf (v 0) half) 1 { top := halfOf (v 0) half, middle := 0, bottom := 0 }.real
    replace near := scaled (rangeOf row.info) (near (by grw [card_insertNone, marked, card_filter_le, card_range]))
    simp only [sum_insertNone, Option.elim, mul_sub, mul_add, ← mul_assoc, mul_div_cancel₀ _ pos.1.ne'] at near
    have := div_nonneg (nn (rangeOf row.info) (min row.style 1)) (pow_nonneg zero_le_two (30 * (row.info / TIER)))
    --> this : 0 ≤ ↑(min row.style 1) * lowLevel (rangeOf row.info) / 2 ^ (30 * (row.info / 4611686018427387904))
    simp only [div_eq_mul_inv _ (2 ^ (_ : ℕ) : ℝ)] at near this ⊢
    --> this : 0 ≤ ↑(min row.style 1) * lowLevel (rangeOf row.info) * (2 ^ (30 * (row.info / 4611686018427387904)))⁻¹
    --> ⊢ … ≤ … * (… + lowLevel (rangeOf row.info) * (2 ^ …)⁻¹)
    exact abs_le.2 (by constructor <;> linarith only [near, scaled (narrowOf row.info) first, scaled (narrowOf row.info) top.2, this, pos, nn (narrowOf row.info) (min row.style 1)])
  --> deep : ¬9223372036854775808 ≤ row.info  ⊢ (long)
  rw [if_neg deep, sum_vanish (f := fun k => row.weight True k * _) fun k _ => by rw [weight, if_neg fun c => deep (c.2 trivial).1, zero_mul], abs_le]
  have := nn (rangeOf row.info) (min row.style 1)
  --> this : 0 ≤ ↑(min row.style 1) * lowLevel (rangeOf row.info)  ⊢ (long)
  split_ifs with depth
  --> depth : row.info / 4611686018427387904 = 1  ⊢ (long)
  · replace first := (first (by omega)).2
    --> first : |2 * ↑(halfOf (v 0) half) + 1 - (∑ k ∈ range row.count, … + 1) * 4294967296| ≤ 1.5004 * ↑row.count + 1 + (1 + 6 * ↑(min row.style 1))
    --> ⊢ (long)
    rw [show 0 = row.slots - 1 by omega, ← holds.1 (by omega)] at first
    --> first : |2 * ↑a.top + 1 - …| ≤ …  ⊢ (long)
    constructor <;> linarith only [scaled (rangeOf row.info) first, scaled (rangeOf row.info) fits.top.2, pos, this]
  --> depth : ¬row.info / 4611686018427387904 = 1  ⊢ (long)
  · have each (k) (hk : k ∈ range row.count) : |row.weight False k| ≤ 1 := by
      have lt : ((row.word NARROW_WORD k % TOP : ℕ) : ℝ) ≤ (4294967295 : ℕ) := Nat.cast_le.2 (by omega)
      rw [Nat.cast_ofNat] at lt
      --> lt : ↑(row.word 0 k % 4294967296) ≤ 4294967295
      exact abs_le.2 (by constructor <;> linarith only [lt, abs_le.1 (h.fits.encodes (mem_range.1 hk)).narrow, Nat.cast_nonneg (α := ℝ) (row.word NARROW_WORD k % TOP)])
    have sum := (abs_sum_le_sum_abs ..).trans (sum_le_sum fun k hk => abs_mul_le (each k hk) (operands half k).1)
    --> sum : |∑ i ∈ range row.count, row.weight False i * (row.term i).operand row.style L R half| ≤ ∑ i ∈ range row.count, 1 * 1
    --> ⊢ (long)
    rw [sum_const, card_range, nsmul_eq_mul] at sum
    --> sum : |∑ i ∈ range row.count, row.weight False i * (row.term i).operand row.style L R half| ≤ ↑row.count * (1 * 1)
    --> ⊢ (long)
    rw [show row.info / TIER = 0 by omega]
    constructor <;> linarith only [scaled (rangeOf row.info) sum, scaled (rangeOf row.info) fits.abs_le, pos, this, nn (rangeOf row.info) row.count]

end Checked
end Row

end
end Check
end

section -- P.Program
/-! The words, heads and bases of a row. -/
namespace Check
open Finset Classical
noncomputable section
set_option maxHeartbeats 200000
set_option maxRecDepth 512
set_option autoImplicit false

variable {it : Program} {circuit : Segment} {row : Row} {j k first count style before after inputs firstCoupled : ℕ}

lemma headOf_eq (lt : first < ROWS ∧ count < 2 * LONGEST ∧ style < 4 ∧ after < 8) : headOf (before * 2305843009213693952 + 8 * shapeOf style first count + after) = ⟨first, count, style, before, after⟩ := by
  simp only [headOf, shapeOf, Head.mk.injEq]
  omega

namespace Program

def pointer (it : Program) (t : Term) : ℕ := t.flags * ROWS + it.address t.right.id

/-- The words `right` and `left` point to the factors of term `k`. -/
def Points (it : Program) (row : Row) (k right left : ℕ) : Prop := right / TOP = it.pointer (row.term k) ∧ (row.style ≠ PLAIN → left / TOP = it.address (row.term k).left.id)

structure Widens (it : Program) (row : Row) (first count : ℕ) : Prop where
  small : first + count < ROWS ∧ count < 2 * LONGEST
  sum {f g : ℕ → ℕ} : (∀ k < row.count, ∀ t, fractionOf (it.wideWord t) (it.wideWord (t + 1)) = row.coefficient (some k) → it.Points row k (it.wideWord t) (it.wideWord (t + 2)) → f t = g k) →
    ∑ j ∈ range count, f (3 * (first + j)) = ∑ k ∈ row.marked, g k

namespace Ok
variable (h : it.Ok inputs firstCoupled circuit)
include h

lemma address_lt (id) : it.address id < ROWS := by
  have := And.intro h.small.1 (h.slots.divides.le (min_le_right (id % ROWS + 1) _))
  --> this : it.firstCell it.slots.count ≤ 1073741824 ∧ it.slots.start (min (id % 1073741824 + 1) circuit.rows) ≤ it.slots.count
  simp only [h.address, h.firstCell] at this ⊢
  --> this : 6 + 8 * it.slots.count + 20 * (it.slots.count - it.uncoupled) ≤ 1073741824 ∧ …
  --> ⊢ 6 + 8 * (it.slots.start (min (id % 1073741824 + 1) circuit.rows) - 1) + 20 * (it.slots.start (min (id % 1073741824 + 1) circuit.rows) - 1 - it.uncoupled) < 1073741824
  omega

lemma address_congr (e : j % ROWS = k % ROWS) : it.address j = it.address k := by simp only [h.address, e]

lemma address_eq (lt : k < circuit.rows) : it.address k = it.firstCell (it.slots.start (k + 1) - 1) := by rw [h.address, Nat.mod_eq_of_lt (lt.trans h.slots.small.1), min_eq_left lt]

lemma start_input (le : k ≤ inputs) (enough : inputs ≤ circuit.rows) : it.slots.start k = INPUT_SLOTS * k := by
  induction k with
  --> le : 0 ≤ inputs  ⊢ it.slots.start 0 = 5 * 0
  | zero => exact h.slots.divides.zero
  --> ih : k ≤ inputs → it.slots.start k = 5 * k;  le : k + 1 ≤ inputs
  --> ⊢ it.slots.start (k + 1) = 5 * (k + 1)
  | succ k ih => rw [h.slots.next (by omega), if_pos (by omega), ih (by omega), mul_add_one]

variable (has : circuit.Has row) (late : inputs ≤ row.id)
include has late

lemma isChecked : errorOf row.info ≠ 0 ∧ (row.Fits → row.Checked) := by
  have := h.summarised row.id (mem_Ico.2 ⟨late, has.id⟩)
  --> this : it.isSummarised (it.describe 3 row.id)
  rw [h.isSummarised, h.describe, has.info] at this
  --> this : errorOf row.info ≠ 0 ∧ narrowOf row.info < rangeOf row.info ∧ row.info ≤ 18446744073709551615
  exact ⟨this.1, (⟨·, this.2.1, this.2.2⟩)⟩

lemma next : it.slots.start (row.id + 1) = it.slots.start row.id + row.slots := by rw [h.slots.next has.id, if_neg late.not_gt, h.describe, has.info, Row.slots]

lemma slot (hj : j < row.slots) : letI slot := it.slots.start row.id + j
    it.slots.owner slot = row.id ∧ ¬slot < it.firstSlot ∧ slot < it.slots.count ∧ (slot < it.uncoupled ↔ row.id < firstCoupled) ∧ ∀ field, it.link field slot = row.link field := by
  have next := h.next has late
  --> next : it.slots.start (row.id + 1) = it.slots.start row.id + row.slots
  have mem : it.slots.start row.id + j ∈ members it.slots.start row.id := mem_members.2 (by omega)
  have := And.intro (h.start_input le_rfl (late.trans has.id.le)) (h.slots.mono late)
  --> this : it.slots.start inputs = 5 * inputs ∧ it.slots.start inputs ≤ it.slots.start row.id
  have := And.intro (@h.slots.mono _ _ _ (row.id + 1) firstCoupled) (@h.slots.mono _ _ _ firstCoupled row.id)
  --> this : (row.id + 1 ≤ firstCoupled → it.slots.start (row.id + 1) ≤ it.slots.start firstCoupled) ∧ (firstCoupled ≤ row.id → it.slots.start firstCoupled ≤ it.slots.start row.id)
  refine ⟨h.slots.owner_eq has.id mem, by rw [h.firstSlot]; omega, h.slots.divides.lt has.id mem, by rw [h.uncoupled]; omega, fun field => ?_⟩
  --> field : ℕ
  simp only [h.link, h.slots.owner_eq has.id mem, h.describe, has.info, Row.link]

omit late
variable (fits : row.Fits)
include fits

lemma word_eq (hk : k < row.count) : it.word (row.position k) = it.pointer (row.term k) * TOP + row.narrow k := by
  have e := And.intro ((Row.position_lt hk widthOf_pos).trans_le has.words) (has.word hk widthOf_pos three_pos)
  --> e : row.position k + 0 < circuit.words ∧ circuit.describe 0 (row.position k + 0) = if 0 = 1 then leftWord (row.term k) else row.word 0 k
  have := (fits.encodes hk).operand
  --> this : row.word 0 k / 4294967296 = (row.term k).flags * 1073741824 + (row.term k).right.id % 1073741824
  simp only [add_zero, zero_ne_one, if_false] at e
  --> e : row.position k < circuit.words ∧ circuit.describe 0 (row.position k) = row.word 0 k
  simp only [h.word, e, if_true, h.describe]
  --> ⊢ (row.word 0 k / 4611686018427387904 * 1073741824 + it.address (row.word 0 k / 4294967296)) * 4294967296 + row.word 0 k % 4294967296 = …
  rw [pointer, Row.narrow, h.address_congr (k := (row.term k).right.id)] <;> omega

lemma left_eq (hk : k < row.count) (ne : row.style ≠ PLAIN) : it.word (row.position k + 1) = it.address (row.term k).left.id * TOP + 1 := by
  have lt : 1 < widthOf row.style := by unfold widthOf; /-> ⊢ 1 < 1 + min row.style 1 -/ omega
  simp only [h.word, (Row.position_lt hk lt).trans_le has.words, has.word hk lt three_pos, if_true, h.describe, leftWord]
  --> ⊢ (((row.term k).left.id % 1073741824 * 4294967296 + 1) / 4611686018427387904 * 1073741824 + it.address (((row.term k).left.id % 1073741824 * 4294967296 + 1) / 4294967296)) * 4294967296 + ((row.term k).left.id % 1073741824 * 4294967296 + 1) % 4294967296 = …
  rw [h.address_congr (k := (row.term k).left.id)] <;> omega

lemma points (hk : k < row.count) : it.Points row k (it.word (row.position k)) (it.word (row.position k + 1)) ∧ it.word (row.position k) % TOP = row.narrow k := by
  have := And.intro (h.word_eq has fits hk) (h.left_eq has fits hk)
  --> this : it.word (row.position k) = it.pointer (row.term k) * 4294967296 + row.narrow k ∧ (row.style ≠ 0 → it.word (row.position k + 1) = it.address (row.term k).left.id * 4294967296 + 1)
  rw [Points, Row.narrow] at *
  --> this : it.word (row.position k) = … + row.word 0 k % 4294967296 ∧ …
  --> ⊢ (it.word (row.position k) / 4294967296 = it.pointer (row.term k) ∧ (row.style ≠ 0 → it.word (row.position k + 1) / 4294967296 = it.address (row.term k).left.id)) ∧ … = row.word 0 k % 4294967296
  omega

lemma bounds : row.first + row.count * widthOf row.style ≤ circuit.words ∧ circuit.words < ROWS ∧ row.count * widthOf row.style ≤ row.count * 2 ∧ row.count < LONGEST ∧ row.style ≤ CROSSED :=
  ⟨has.words, h.small.2, Nat.mul_le_mul_left _ (by unfold widthOf; omega), fits.1.1, fits.2.1⟩

lemma widens : ∃ first count, it.Widens row first count ∧ it.widened (headOf (8 * shapeOf row.style row.first row.count)) = shapeOf row.style first count := by
  have bounds := h.bounds has fits
  --> bounds : row.first + row.count * widthOf row.style ≤ circuit.words ∧ circuit.words < 1073741824 ∧ row.count * widthOf row.style ≤ row.count * 2 ∧ row.count < 33554432 ∧ row.style ≤ 2
  let P k := it.word k % TOP = 0
  have := And.intro (rank_le (P := P) (n := row.first)) (rank_le (P := fun j => P (row.first + j)) (n := row.count * widthOf row.style))
  --> this : rank P row.first ≤ row.first ∧ rank (fun j => P (row.first + j)) (row.count * widthOf row.style) ≤ row.count * widthOf row.style
  refine ⟨rank P row.first, rank (fun j => P (row.first + j)) (row.count * widthOf row.style), ⟨by omega, fun {f g} e => ?_⟩, ?_⟩
  --> f g : ℕ → ℕ
  --> e : ∀ k < row.count, ∀ (t : ℕ), fractionOf (it.wideWord t) (it.wideWord (t + 1)) = row.coefficient (some k) → it.Points row k (it.wideWord t) (it.wideWord (t + 2)) → f t = g k
  --> ⊢ ∑ j ∈ range (rank (fun j => P (row.first + j)) (row.count * widthOf row.style)), f (3 * (rank P row.first + j)) = ∑ k ∈ row.marked, g k
  · rw [sum_rank, sum_pairs, Row.marked, sum_filter]
    --> ⊢ (∑ i ∈ range row.count, ∑ j ∈ range (widthOf row.style), if P (row.first + (i * widthOf row.style + j)) then f (3 * (rank P row.first + rank (fun j => P (row.first + j)) (i * widthOf row.style + j))) else 0) = ∑ a ∈ range row.count, if row.narrow a = 0 then g a else 0
    refine sum_ext fun k hk => (sum_only widthOf_pos fun j hj ne => if_neg ?_).trans ?_
    --> k : ℕ;  hk : k < row.count;  j : ℕ;  hj : j < widthOf row.style;  ne : j ≠ 0
    --> ⊢ ¬P (row.first + (k * widthOf row.style + j))
    · obtain ⟨rfl, product⟩ : j = 1 ∧ row.style ≠ PLAIN := by unfold widthOf at hj; /-> hj : j < 1 + min row.style 1 -/ omega
      --> ⊢ ¬P (row.first + (k * widthOf row.style + 1))
      simp only [P, ← add_assoc, ← Row.position.eq_1, h.left_eq has fits hk product]
      --> ⊢ ¬(it.address (row.term k).left.id * 4294967296 + 1) % 4294967296 = 0
      omega
    --> k : ℕ;  hk : k < row.count
    --> ⊢ (if P (row.first + (k * widthOf row.style + 0)) then f (3 * (rank P row.first + rank (fun j => P (row.first + j)) (k * widthOf row.style + 0))) else 0) = if row.narrow k = 0 then g k else 0
    obtain ⟨points, low⟩ := h.points has fits hk
    --> points : it.Points row k (it.word (row.position k)) (it.word (row.position k + 1))
    --> low : it.word (row.position k) % 4294967296 = row.narrow k
    rw [add_zero, ← rank_add, ← Row.position, ← low]
    --> ⊢ (if P (row.position k) then f (3 * rank P (row.position k)) else 0) = if it.word (row.position k) % 4294967296 = 0 then g k else 0
    refine ite_congr rfl (fun zero => ?_) fun _ => rfl
    --> zero : it.word (row.position k) % 4294967296 = 0  ⊢ f (3 * rank P (row.position k)) = g k
    have position := (h.wide.placed (p := row.position k) ((Row.position_lt hk widthOf_pos).le.trans has.words)).position ⟨(Row.position_lt hk widthOf_pos).trans_le has.words, zero⟩
    --> position : it.wide.bits.position (rank (fun k => it.word k % 4294967296 = 0) (row.position k)) = row.position k
    obtain ⟨t, ht⟩ : ∃ t, 3 * rank P (row.position k) = t := ⟨_, rfl⟩
    have thirds : (t % 3 = 0 ∧ (t + 1) % 3 = 1 ∧ (t + 2) % 3 = 2) ∧ (t + 1) / 3 = t / 3 ∧ (t + 2) / 3 = t / 3 ∧ t / 3 = rank P (row.position k) := by omega
    have given {field} (lt : field < INFO) : circuit.describe field (row.position k) = row.word field k := (has.word hk widthOf_pos lt).trans (if_neg zero_ne_one)
    have := And.intro (fits.encodes hk).wide.1 points.1
    --> this : row.word 1 k < 4294967296 ∧ it.word (row.position k) / 4294967296 = it.pointer (row.term k)
    refine e k hk _ ?_ ⟨?_, ?_⟩ <;> simp only [ht, h.wideWord, thirds, h.widePosition, h.describe] <;>
      simp only [P, position, Nat.reduceAdd, Nat.reduceLT, given, Nat.reduceEqDiff, if_true, if_false, add_zero, Row.coefficient, Option.elim, fractionOf, Fraction.mk.injEq, and_true]
    --> ⊢ (row.word 1 k + it.word (row.position k)) % 4294967296 = row.word 1 k % 4294967296
    exacts [by omega, by omega, points.2]
  --> ⊢ … = shapeOf row.style (rank P row.first) (rank (fun j => P (row.first + j)) (row.count * widthOf row.style))
  · have head := headOf_eq (before := 0) (after := 0) (style := row.style) (first := row.first) (count := row.count) (by omega)
    --> head : headOf (0 * 2305843009213693952 + 8 * shapeOf row.style row.first row.count + 0) = { first := row.first, count := row.count, style := row.style, before := 0, after := 0 }
    rw [zero_mul, zero_add, add_zero] at head
    --> head : headOf (8 * …) = …
    have find {p} (le : p ≤ circuit.words) : it.wide.bits.find p / 2 = rank P p := by rw [(h.wide.placed le).find]; unfold P; /-> ⊢ (2 * rank (fun k => it.word k % 4294967296 = 0) p + if p < circuit.words ∧ it.word p % 4294967296 = 0 then 1 else 0) / 2 = rank (fun k => it.word k % 4294967296 = 0) p -/ split_ifs <;> omega
    simp only [head, h.widened, find bounds.1, find (le_self_add.trans bounds.1), rank_add, Nat.add_sub_cancel_left]

include late

lemma head_eq (hj : j < row.slots) : it.head (it.slots.start row.id + j) = j * 2305843009213693952 + 8 * (if j = 0 then shapeOf row.style row.first row.count
    else if row.slots - 1 - j = 0 then row.link TOP_WORD else it.widened (headOf (8 * shapeOf row.style row.first row.count))) + (row.slots - 1 - j) ∧ row.slots ≤ 6 := by
  refine ⟨?_, by have := ((h.isChecked has late).2 fits).depths; /-> this : row.info / 4611686018427387904 = 0 ∧ row.slots = 0 ∨ row.info / 4611686018427387904 = 1 ∧ row.slots = 1 ∨ row.info / 4611686018427387904 = 2 ∧ row.slots = 4 ∨ row.info / 4611686018427387904 = 3 ∧ row.slots = 6  ⊢ row.slots ≤ 6 -/ omega⟩
  --> ⊢ it.head (it.slots.start row.id + j) = (j * 2305843009213693952 + 8 * if j = 0 then shapeOf row.style row.first row.count else if row.slots - 1 - j = 0 then row.link 1 else it.widened (headOf (8 * shapeOf row.style row.first row.count))) + (row.slots - 1 - j)
  simp only [h.head, h.rowHead, h.slot has late hj, if_false, h.next has late, h.describe, has.shape, Nat.add_sub_cancel_left, show ∀ n, n + row.slots - 1 - (n + j) = row.slots - 1 - j by omega]

theorem first_slot (pos : 0 < row.slots) : letI slot := it.slots.start row.id
    headOf (it.head slot) = ⟨row.first, row.count, row.style, 0, row.slots - 1⟩ ∧ it.base slot = row.firstBase ∧
    ∀ k < row.count, it.address (row.term k).right.id < it.firstCell slot ∧ (row.style ≠ PLAIN → it.address (row.term k).left.id < it.firstCell slot) := by
  obtain ⟨head, le⟩ := h.head_eq has late fits pos
  --> head : it.head (it.slots.start row.id + 0) = (0 * 2305843009213693952 + 8 * if 0 = 0 then shapeOf row.style row.first row.count else if row.slots - 1 - 0 = 0 then row.link 1 else it.widened (headOf (8 * shapeOf row.style row.first row.count))) + (row.slots - 1 - 0)
  --> le : row.slots ≤ 6
  have slot := h.slot has late pos
  --> slot : it.slots.owner (it.slots.start row.id + 0) = row.id ∧ ¬it.slots.start row.id + 0 < it.firstSlot ∧ it.slots.start row.id + 0 < it.slots.count ∧ (it.slots.start row.id + 0 < it.uncoupled ↔ row.id < firstCoupled) ∧ ∀ (field : ℕ), it.link field (it.slots.start row.id + 0) = row.link field
  have bounds := h.bounds has fits
  --> bounds : row.first + row.count * widthOf row.style ≤ circuit.words ∧ circuit.words < 1073741824 ∧ row.count * widthOf row.style ≤ row.count * 2 ∧ row.count < 33554432 ∧ row.style ≤ 2
  replace head := congrArg headOf head
  --> head : headOf (it.head (it.slots.start row.id + 0)) = headOf (… + (row.slots - 1 - 0))
  rw [if_pos rfl, headOf_eq (by omega)] at head
  --> head : … = { first := row.first, count := row.count, style := row.style, before := 0, after := row.slots - 1 - 0 }
  rw [add_zero] at head slot
  --> slot : it.slots.owner (it.slots.start row.id) = row.id ∧ ¬it.slots.start row.id < it.firstSlot ∧ it.slots.start row.id < it.slots.count ∧ (it.slots.start row.id < it.uncoupled ↔ row.id < firstCoupled) ∧ ∀ (field : ℕ), it.link field (it.slots.start row.id) = row.link field
  --> head : headOf (it.head (it.slots.start row.id)) = …
  have base := h.base (it.slots.start row.id)
  --> base : it.base (it.slots.start row.id) = let own := headOf (it.head (it.slots.start row.id)); if it.slots.start row.id < it.firstSlot then 0 else if own.before = 0 then it.firstBase (it.firstCell (it.slots.start row.id)) own else if own.after = 0 then it.link 2 (it.slots.start row.id) else it.laterBase (it.slots.start row.id) own
  simp only [head, slot, if_true, if_false, h.firstBase, ← Row.position.eq_1] at base
  --> base : it.base (it.slots.start row.id) = narrowBase row.count (∑ x ∈ range row.count, if max (addressOf (it.word (row.position x))) (addressOf (it.word (row.position x + min row.style 1))) < it.firstCell (it.slots.start row.id) then it.word (row.position x) % 4294967296 + 1 else 4294967296)
  have lt := (narrowBase_eq (base ▸ h.convex _ slot.2.2.1)).1
  --> lt : (∑ x ∈ range row.count, if max (addressOf (it.word (row.position x))) (addressOf (it.word (row.position x + min row.style 1))) < it.firstCell (it.slots.start row.id) then it.word (row.position x) % 4294967296 + 1 else 4294967296) < 4294967296
  have earlier (k) (hk : k < row.count) : max (addressOf (it.word (row.position k))) (addressOf (it.word (row.position k + min row.style 1))) < it.firstCell (it.slots.start row.id) := by
    by_contra c
    --> c : ¬max (addressOf (it.word (row.position k))) (addressOf (it.word (row.position k + min row.style 1))) < it.firstCell (it.slots.start row.id)
    --> ⊢ False
    grw [← single_le_sum_of_canonicallyOrdered (mem_range.2 hk), if_neg c] at lt
    --> lt : 4294967296 < 4294967296
    omega
  refine ⟨head, base.trans (congrArg _ (sum_ext fun k hk => by rw [if_pos (earlier k hk), (h.points has fits hk).2])), fun k hk => ?_⟩
  --> k : ℕ;  hk : k < row.count
  have := And.intro (earlier k hk) (And.intro (h.points has fits hk).1 (And.intro (h.address_lt (row.term k).left.id) (h.address_lt (row.term k).right.id)))
  --> this : max (addressOf (it.word (row.position k))) (addressOf (it.word (row.position k + min row.style 1))) < it.firstCell (it.slots.start row.id) ∧ it.Points row k (it.word (row.position k)) (it.word (row.position k + 1)) ∧ it.address (row.term k).left.id < 1073741824 ∧ it.address (row.term k).right.id < 1073741824
  simp only [Points, pointer, addressOf] at this
  --> this : max (it.word (row.position k) / 4294967296 % 1073741824) (it.word (row.position k + min row.style 1) / 4294967296 % 1073741824) < … ∧ (it.word (row.position k) / 4294967296 = (row.term k).flags * 1073741824 + it.address (row.term k).right.id ∧ (row.style ≠ 0 → it.word (row.position k + 1) / 4294967296 = it.address (row.term k).left.id)) ∧ …
  exact ⟨by omega, fun ne => by rw [min_eq_right (by omega)] at this; /-> this : max … (… % 1073741824) < it.firstCell (it.slots.start row.id) ∧ (it.word (row.position k) / 4294967296 = (row.term k).flags * 1073741824 + it.address (row.term k).right.id ∧ (row.style ≠ 0 → it.word (row.position k + 1) / 4294967296 = it.address (row.term k).left.id)) ∧ …;  ne : row.style ≠ 0  ⊢ it.address (row.term k).left.id < it.firstCell (it.slots.start row.id) -/ omega⟩

theorem later_slot (pos : j ≠ 0) (ne : row.slots - 1 - j ≠ 0) : letI slot := it.slots.start row.id + j
    it.base slot = row.laterBase (row.slots - 1 - j ≤ 2) ∧ ∃ first count, it.Widens row first count ∧ headOf (it.head slot) = ⟨first, count, row.style, j, row.slots - 1 - j⟩ := by
  obtain ⟨first, count, widens, e⟩ := h.widens has fits
  --> first count : ℕ;  widens : it.Widens row first count
  --> e : it.widened (headOf (8 * shapeOf row.style row.first row.count)) = shapeOf row.style first count
  obtain ⟨head, le⟩ := h.head_eq (j := j) has late fits (by omega)
  --> head : it.head (it.slots.start row.id + j) = (j * 2305843009213693952 + 8 * if j = 0 then shapeOf row.style row.first row.count else if row.slots - 1 - j = 0 then row.link 1 else it.widened (headOf (8 * shapeOf row.style row.first row.count))) + (row.slots - 1 - j)
  --> le : row.slots ≤ 6
  replace head := congrArg headOf head
  --> head : headOf (it.head (it.slots.start row.id + j)) = headOf (… + (row.slots - 1 - j))
  rw [if_neg pos, if_neg ne, e, headOf_eq (by have := widens.small; have := fits.2.1; omega)] at head
  --> head : … = { first := first, count := count, style := row.style, before := j, after := row.slots - 1 - j }
  refine ⟨?_, _, _, widens, head⟩
  --> ⊢ it.base (it.slots.start row.id + j) = row.laterBase (row.slots - 1 - j ≤ 2)
  simp only [h.base, head, h.slot (j := j) has late (by omega), pos, ne, if_false, h.laterBase, Row.laterBase, sum_insertNone]
  --> ⊢ (wideBase (row.slots - 1 - j ≤ 2) fun isLower => usage isLower (fractionOf (row.link 1) (row.link 2)) + ∑ x ∈ range count, usage isLower (fractionOf (it.wideWord (3 * (first + x))) (it.wideWord (3 * (first + x) + 1)))) = wideBase (row.slots - 1 - j ≤ 2) fun x => usage x (row.coefficient none) + ∑ x_1 ∈ row.marked, usage x (row.coefficient (some x_1))
  exact congrArg _ (funext fun isLower => congrArg₂ _ (by rw [Row.coefficient, Option.elim]) (widens.sum (f := fun t => usage isLower (fractionOf (it.wideWord t) (it.wideWord (t + 1)))) fun _ _ _ e _ => by rw [e]))

theorem last_slot (pos : j ≠ 0) (e : j + 1 = row.slots) : letI slot := it.slots.start row.id + j
    ((headOf (it.head slot)).before ≠ 0 ∧ (headOf (it.head slot)).after = 0) ∧ fractionOf (it.head slot / 8) (it.base slot) = row.coefficient none := by
  have head := (h.head_eq (j := j) has late fits (by omega)).1
  --> head : it.head (it.slots.start row.id + j) = (j * 2305843009213693952 + 8 * if j = 0 then shapeOf row.style row.first row.count else if row.slots - 1 - j = 0 then row.link 1 else it.widened (headOf (8 * shapeOf row.style row.first row.count))) + (row.slots - 1 - j)
  have lt := ((h.isChecked has late).2 fits).link.1
  --> lt : row.link 1 < 4294967296
  rw [if_neg pos, if_pos (by omega)] at head
  --> head : it.head (it.slots.start row.id + j) = j * 2305843009213693952 + 8 * row.link 1 + (row.slots - 1 - j)
  simp only [h.base, h.slot (j := j) has late (by omega), if_false, headOf, Row.coefficient, Option.elim]
  rw [if_neg (by omega), if_pos (by omega)]
  --> ⊢ (it.head (it.slots.start row.id + j) / 2305843009213693952 ≠ 0 ∧ it.head (it.slots.start row.id + j) % 8 = 0) ∧ fractionOf … (row.link 2) = fractionOf (row.link 1) (row.link 2)
  simp only [fractionOf, Fraction.mk.injEq, and_true]
  --> ⊢ … ∧ it.head (it.slots.start row.id + j) / 8 % 4294967296 = row.link 1 % 4294967296
  omega

theorem isConvex : row.Convex :=
  ⟨fun pos => (h.first_slot has late fits pos).2.1 ▸ h.convex _ (h.slot has late pos).2.2.1,
    fun lt => ⟨_, (h.later_slot has late fits one_ne_zero (by omega)).1 ▸ h.convex _ (h.slot has late (by omega)).2.2.1⟩⟩

end Ok
end Program

end
end Check
end

section -- P.Machine
/-! The machine executes a circuit, for each lane and for each couple. -/
namespace Check
open Finset Classical
noncomputable section
set_option maxHeartbeats 200000
set_option maxRecDepth 512
set_option autoImplicit false

variable {program : Program} {circuit first last : Segment} {row : Row} {cells : Operands} {head : Head} {given : ℕ → ℕ → ℕ → ℕ} {i j k half word address sample stride earlier inputs firstCoupled : ℕ}

lemma laneOf_lt : ∀ couple < COUPLES, laneOf couple 0 < LANES ∧ laneOf couple 1 < LANES := by decide +kernel

lemma exists_couple : ∀ q < LANES, ∀ p < q, ∃ couple < COUPLES, laneOf couple 0 = p ∧ laneOf couple 1 = q := by decide +kernel

namespace Operands

def Bounded (cells : Operands) : Prop := ∀ j, cells.read j ≤ MAX

def left (cells : Operands) (earlier half word : ℕ) : Fraction := fractionAt ⟨cells.read, earlier, LANES⟩ (word / TOP) half

def terms (cells : Operands) (program : Program) (head : Head) (earlier : ℕ) : ℕ := if head.style = PLAIN then plainSum program head fun _ => cells else productSum program head earlier fun _ => cells

namespace Bounded
variable (h : cells.Bounded)
include h

lemma fits (address half) : (fractionAt cells address half).Fits := by
  have := h (address + cells.sample % 32)
  --> this : cells.read (address + cells.sample % 32) ≤ 18446744073709551615
  simp only [fractionAt, Fraction.Fits, halfOf]
  --> ⊢ (if half % 2 = 0 then cells.read (address + cells.sample % 32) % 4294967296 else cells.read (address + cells.sample % 32) / 4294967296) < 4294967296 ∧ cells.read (address + cells.sample % 32 - cells.stride % 32 - half % 2 * (cells.stride % 32)) % 4294967296 < 4294967296 ∧ cells.read (address + cells.sample % 32 - cells.stride % 32 - half % 2 * (cells.stride % 32) - 2 * (cells.stride % 32)) % 4294967296 < 4294967296
  split_ifs <;> omega

lemma limbs (word) : plainLimbs cells word = ⟨(plainFraction cells 0 word).top, (plainFraction cells 1 word).top⟩ := by
  have : signedPair word (cells.read (addressOf word + cells.sample % 32)) ≤ MAX := by rw [signedPair]; /-> ⊢ (if word < 9223372036854775808 then cells.read … else 18446744073709551615 - cells.read (addressOf word + cells.sample % 32)) ≤ 18446744073709551615 -/ exact ite_cases (fun _ => h _) fun _ => Nat.sub_le ..
  simp only [plainLimbs, plainFraction, fractionAt, rightOperands, limbsOf, halfOf, Limbs.mk.injEq]
  split_ifs <;> omega

lemma right {t : Term} (e : word / TOP = t.flags * ROWS + address) (lt : address < ROWS) (half) :
    plainFraction cells half word = signedFraction t.sign (fractionAt cells address ((t.right.half + half) % 2)) := by
  have : addressOf word = address ∧ (word / TIER + half % 2) % 2 = (t.right.half + half) % 2 ∧ (word < 9223372036854775808 ↔ t.sign % 2 = 0) := by
    simp only [addressOf, Term.flags, Term.sign] at e ⊢
    --> e : word / 4294967296 = ((t.coefficient.sign + signOf t.coefficient.value) % 2 * 2 + t.right.half % 2) * 1073741824 + address
    --> ⊢ word / 4294967296 % 1073741824 = address ∧ … ∧ (word < 9223372036854775808 ↔ (t.coefficient.sign + signOf t.coefficient.value) % 2 % 2 = 0)
    omega
  have complement (j) : (MAX - cells.read j) % TOP = 4294967295 - cells.read j % TOP ∧ (MAX - cells.read j) / TOP = 4294967295 - cells.read j / TOP := by have := h j; /-> this : cells.read j ≤ 18446744073709551615 -/ omega
  simp only [plainFraction, fractionAt, rightOperands, signedFraction, halfOf, signedPair, this, Nat.mod_mod]
  split_ifs <;> simp only [complement]

lemma terms_eq : cells.terms program head earlier = if head.before = 0 then narrowSum head (widthOf head.style) fun k =>
      letI part half := program.word k % TOP * (cells.left earlier half (program.word (k + 1))).narrow head.style (plainFraction cells half (program.word k))
      pairOf ⟨part 0, part 1⟩
    else wideSum (head.after ≤ 2) program head fun t word => (cells.left earlier head.before (program.wideWord (t + 2))).wide head.style (plainFraction cells head.before word) := by
  obtain ⟨c, e⟩ | ⟨c, e⟩ := widthOf_cases head.style
  --> c : head.style = 0;  e : widthOf head.style = 1
  · simp only [terms, Fraction.narrow, Fraction.wide, if_pos c, e, plainSum, plainTerm, narrowTerm, h.limbs]
    by_cases upper : head.after ≤ 2 <;> simp only [upper, if_true, if_false, zero_ne_one]
  --> c : head.style ≠ 0;  e : widthOf head.style = 2
  · simp only [terms, Fraction.narrow, Fraction.wide, if_neg c, e, productSum, productTerm, narrowTerm, productLimbs, h.limbs, left]
    simp only [fractionAt, halfOf, Nat.reduceMod, one_ne_zero, if_true, if_false]

end Bounded
end Operands

lemma anyCell_eq {cells : ℕ → ℕ → Operands} {general : ℕ → ℕ → ℕ} (same : plainTerm program (cells sample 0) = plainTerm program (cells sample stride))
    (plain : letI head := headOf (program.head j); head.before = 0 → head.style = PLAIN → 0 < head.count ∧ general j sample = program.base j + plainSum program head fun _ => cells sample stride) :
    anyCell program cells general j sample = general j sample := by
  simp only [anyCell, same]
  --> ⊢ (if program.head j < 25769803776 then program.base j + plainTerm program (cells sample stride) (program.head j / 8 % 1073741824) + if 17179869184 ≤ program.head j then plainTerm program (cells sample stride) (program.head j / 8 % 1073741824 + 1) else 0 else general j sample) = general j sample
  refine ite_eq_right_iff.2 fun lt => ?_
  --> lt : program.head j < 25769803776  ⊢ (… + …) = general j sample
  simp only [headOf, plainSum, narrowSum, Nat.mod_mod] at plain
  obtain ⟨pos, e⟩ := plain (by omega) (by omega)
  --> pos : 0 < program.head j / 8589934592 % 67108864
  rw [e, if_pos (show program.head j / 2305843009213693952 = 0 by omega)]
  --> ⊢ … = program.base j + ∑ k ∈ range (program.head j / 8589934592 % 67108864), plainTerm program (cells sample stride) (program.head j / 8 % 1073741824 + k % 1073741824 * 1)
  split_ifs
  --> h✝ : 17179869184 ≤ program.head j
  --> ⊢ program.base j + plainTerm program (cells sample stride) (program.head j / 8 % 1073741824) + plainTerm program (cells sample stride) (program.head j / 8 % 1073741824 + 1) = program.base j + ∑ k ∈ range (program.head j / 8589934592 % 67108864), plainTerm program (cells sample stride) (program.head j / 8 % 1073741824 + k % 1073741824 * 1)
  · simp [show program.head j / 8589934592 = 2 by omega, sum_range_succ, add_assoc]
  --> h✝ : ¬17179869184 ≤ program.head j
  --> ⊢ program.base j + plainTerm program (cells sample stride) (program.head j / 8 % 1073741824) + 0 = program.base j + ∑ k ∈ range (program.head j / 8589934592 % 67108864), plainTerm program (cells sample stride) (program.head j / 8 % 1073741824 + k % 1073741824 * 1)
  · simp [show program.head j / 8589934592 = 1 by omega]

namespace Machine

def memory (it : Machine) (j : ℕ) : ℕ := min (it.cell j) MAX

def visible (it : Machine) (i j : ℕ) : ℕ := min (if j < i then if j < i then it.cell j else i else overflow j) MAX

def fraction (it : Machine) (program : Program) (sample stride id half : ℕ) : Fraction := fractionAt ⟨it.memory, sample, stride⟩ (program.address id) half

variable {it : Machine}

lemma fraction_fits : (it.fraction program sample stride i half).Fits := by rw [fraction]; /-> ⊢ (fractionAt { read := it.memory, sample := sample, stride := stride } (program.address i) half).Fits -/ exact Operands.Bounded.fits (fun _ => min_le_right ..) ..

def reading (it : Machine) (program : Program) (sample stride : ℕ) : Reading := ⟨fun id half => (it.fraction program sample stride id half).real, fun _ _ => fraction_fits.abs_le⟩

lemma bounded : Operands.Bounded ⟨it.visible i, sample, stride⟩ := fun _ => min_le_right ..

lemma visible_eq (lt : j < i) : it.visible i j = it.memory j := by rw [visible, if_pos lt, if_pos lt, memory]

lemma fraction_eq (lt : program.address k + sample < i) (half) : fractionAt ⟨it.visible i, sample, stride⟩ (program.address k) half = it.fraction program sample stride k (half % 2) := by
  simp (disch := omega) only [fraction, fractionAt, visible_eq, halfOf, Nat.mod_mod]

def left (it : Machine) (program : Program) (row : Row) (earlier half k : ℕ) : Fraction := it.fraction program earlier LANES (row.term k).left.id (half % 2)

def right (it : Machine) (program : Program) (row : Row) (sample stride half k : ℕ) : Fraction :=
  signedFraction (row.term k).sign (it.fraction program sample stride (row.term k).right.id (((row.term k).right.half + half) % 2))

variable (compiled : program.Ok inputs firstCoupled circuit) (has : circuit.Has row) (late : inputs ≤ row.id) (fits : row.Fits)

include compiled has late fits in
lemma sum_terms (pos : 0 < row.slots) (before : ∀ k, program.address k < program.firstCell (program.slots.start row.id) → program.address k + max earlier sample < i) (c : j = 0 ∨ row.slots - 1 - j ≠ 0) :
    letI slot := program.slots.start row.id + j; letI left := it.left program row earlier; letI right := it.right program row sample stride
    program.base slot + Operands.terms ⟨it.visible i, sample, stride⟩ program (headOf (program.head slot)) earlier =
      if j = 0 then narrowCell row.count row.narrow fun half k => (left half k).narrow row.style (right half k)
      else row.laterBase (row.slots - 1 - j ≤ 2) + ∑ k ∈ row.marked, partialProduct (row.slots - 1 - j ≤ 2) (row.coefficient (some k)) ((left (j % 2) k).wide row.style (right (j % 2) k)) := by
  obtain ⟨head, base, lt⟩ := compiled.first_slot has late fits pos
  --> head : headOf (program.head (program.slots.start row.id)) = { first := row.first, count := row.count, style := row.style, before := 0, after := row.slots - 1 }
  --> base : program.base (program.slots.start row.id) = row.firstBase
  --> lt : ∀ k < row.count, program.address (row.term k).right.id < program.firstCell (program.slots.start row.id) ∧ (row.style ≠ 0 → program.address (row.term k).left.id < program.firstCell (program.slots.start row.id))
  have factors {k right left} (hk : k < row.count) (points : program.Points row k right left) (half) :
      plainFraction ⟨it.visible i, sample, stride⟩ half right = it.right program row sample stride (half % 2) k ∧
      (row.style ≠ PLAIN → Operands.left ⟨it.visible i, sample, stride⟩ earlier half left = it.left program row earlier (half % 2) k) := by
    refine ⟨?_, fun ne => ?_⟩
    --> ⊢ plainFraction { read := it.visible i, sample := sample, stride := stride } half right = it.right program row sample stride (half % 2) k
    · rw [bounded.right points.1 (compiled.address_lt _), fraction_eq (by have := before _ (lt k hk).1; omega), Machine.right, Nat.mod_mod, Nat.add_mod_mod]
    --> ne : row.style ≠ 0
    --> ⊢ { read := it.visible i, sample := sample, stride := stride }.left earlier half left = it.left program row earlier (half % 2) k
    · rw [Operands.left, points.2 ne, fraction_eq (by have := before _ ((lt k hk).2 ne); omega), Machine.left, Nat.mod_mod]
  rw [bounded.terms_eq]
  obtain rfl | ne := eq_or_ne j 0
  --> c : 0 = 0 ∨ row.slots - 1 - 0 ≠ 0  ⊢ (long)
  · simp only [add_zero, head, base, if_true, narrowCell, Row.firstBase, narrowSum]
    refine congrArg _ (sum_ext fun k hk => ?_)
    --> k : ℕ;  hk : k < row.count  ⊢ (long)
    obtain ⟨points, low⟩ := compiled.points has fits hk
    --> points : program.Points row k (program.word (row.position k)) (program.word (row.position k + 1))
    --> low : program.word (row.position k) % 4294967296 = row.narrow k  ⊢ (long)
    have := compiled.bounds has fits
    --> this : row.first + row.count * widthOf row.style ≤ circuit.words ∧ circuit.words < 1073741824 ∧ row.count * widthOf row.style ≤ row.count * 2 ∧ row.count < 33554432 ∧ row.style ≤ 2
    --> ⊢ (long)
    rw [Nat.mod_eq_of_lt (a := k) (by omega), Nat.mod_eq_of_lt (a := row.first) (by omega), ← Row.position]
    simp +contextual only [low, Fraction.narrow, factors hk points, ne_eq, not_false_eq_true, Nat.reduceMod]
  --> ne : j ≠ 0  ⊢ (long)
  · obtain ⟨base, first, count, widens, head⟩ := compiled.later_slot has late fits ne (c.resolve_left ne)
    --> base : program.base (program.slots.start row.id + j) = row.laterBase (row.slots - 1 - j ≤ 2)
    --> first count : ℕ;  widens : program.Widens row first count
    --> head : headOf (program.head (program.slots.start row.id + j)) = { first := first, count := count, style := row.style, before := j, after := row.slots - 1 - j }
    --> ⊢ (long)
    have := widens.small
    --> this : first + count < 1073741824 ∧ count < 2 * 33554432  ⊢ (long)
    simp only [head, base, if_neg ne]
    --> ⊢ (… + wideSum (row.slots - 1 - j ≤ 2) program { first := first, count := count, style := row.style, before := j, after := row.slots - 1 - j } fun t word => Fraction.wide row.style ({ read := it.visible i, sample := sample, stride := stride }.left earlier j (program.wideWord (t + 2))) (plainFraction { read := it.visible i, sample := sample, stride := stride } j word)) = row.laterBase (row.slots - 1 - j ≤ 2) + …
    unfold wideSum
    extract_lets term
    --> term : ℕ → ℕ
    --> ⊢ … + ∑ k ∈ range ….count, term (3 * ({ first := first, count := count, style := row.style, before := j, after := row.slots - 1 - j }.first % 1073741824 + k % 1073741824)) = …
    refine congrArg _ ((sum_ext fun k (hk : k < count) => congrArg term (by dsimp only; omega)).trans (widens.sum fun k hk t e points => ?_))
    --> k : ℕ;  hk : k < row.count;  t : ℕ
    --> e : fractionOf (program.wideWord t) (program.wideWord (t + 1)) = row.coefficient (some k)
    --> points : program.Points row k (program.wideWord t) (program.wideWord (t + 2))  ⊢ term t = …
    simp +contextual only [term, e, Fraction.wide, factors hk points, ne_eq, not_false_eq_true]

namespace Ok
variable (h : it.Ok program given)
include compiled h

lemma cell_eq (lt : j < program.slots.count) (e : stride = if j < program.uncoupled then LANES else COUPLES) (inside : sample < stride) (index : i = program.firstCell j + sample) :
    it.cell i = anyCell program (Operands.mk (it.visible i)) (fun j sample => if j < program.firstSlot then inputCell (given (j / INPUT_SLOTS) sample) j else rowCell program (Operands.mk (it.visible i)) i j sample) j sample := by
  have := compiled.small.1
  --> this : program.firstCell program.slots.count ≤ 1073741824
  rw [compiled.firstCell] at this index
  --> index : i = 6 + 8 * j + 20 * (j - program.uncoupled) + sample
  --> this : 6 + 8 * program.slots.count + 20 * (program.slots.count - program.uncoupled) ≤ 1073741824
  have zone : program.uncoupled ≤ (i - FIRST_CELL) / LANES ↔ ¬j < program.uncoupled := by split_ifs at e <;> omega
  rw [h.cell]
  simp only [← visible.eq_1, zone]
  rw [if_neg (by omega)]
  split_ifs at e ⊢
  --> h✝ : j < program.uncoupled;  e : stride = 8
  --> ⊢ anyCell program (fun sample stride => { read := fun j => it.visible i j, sample := sample, stride := stride }) (fun slot sample => if slot < program.firstSlot then inputCell (given (slot / 5) sample) slot else rowCell program (fun sample stride => { read := fun j => it.visible i j, sample := sample, stride := stride }) i slot sample) ((i - 6) / 8) ((i - 6) % 8) = …
  · apply congrArg₂ <;> omega
  --> h✝ : ¬j < program.uncoupled;  e : stride = 28  ⊢ (long)
  · rw [Nat.mod_eq_of_lt (a := program.uncoupled) (by omega)]
    --> ⊢ anyCell program (fun sample stride => { read := fun j => it.visible i j, sample := sample, stride := stride }) (fun slot sample => if slot < program.firstSlot then inputCell (given (slot / 5) sample) slot else rowCell program (fun sample stride => { read := fun j => it.visible i j, sample := sample, stride := stride }) i slot sample) ((i - 6 + program.uncoupled * 20) / 28) ((i - 6 + program.uncoupled * 20) % 28) = …
    apply congrArg₂ <;> omega

theorem input (lt : k < inputs) (le : inputs ≤ firstCoupled ∧ inputs ≤ circuit.rows) (inside : sample < LANES) (two : half < 2) (small : ∀ half, given k sample half < TOP) :
    it.fraction program sample LANES k half = ⟨given k sample half, 0, 0⟩ := by
  have := And.intro (compiled.start_input le_rfl le.2) (And.intro (compiled.uncoupled ▸ compiled.slots.mono le.1) (compiled.slots.divides.le le.2))
  --> this : program.slots.start inputs = 5 * inputs ∧ program.slots.start inputs ≤ program.uncoupled ∧ program.slots.start inputs ≤ program.slots.count
  have cell (j) (hj : j < INPUT_SLOTS) {i} (e : i = FIRST_CELL + LANES * (k * INPUT_SLOTS + j) + sample) : it.cell i = if j = 4 then given k sample 1 * TOP + given k sample 0 else 0 := by
    have early : k * INPUT_SLOTS + j < program.firstSlot := by rw [compiled.firstSlot]; /-> ⊢ k * 5 + j < 5 * inputs -/ omega
    rw [h.cell_eq (j := k * INPUT_SLOTS + j) compiled (by omega) (if_pos (by omega)).symm inside (by rw [compiled.firstCell]; omega), anyCell_eq rfl (by simp [compiled.head, early, headOf])]
    --> ⊢ (if k * 5 + j < program.firstSlot then inputCell (given ((k * 5 + j) / 5) sample) (k * 5 + j) else rowCell program (Operands.mk (it.visible i)) i (k * 5 + j) sample) = …
    simp only [if_pos early, inputCell, divmod hj]
  have address := compiled.address_eq (lt.trans_le le.2)
  --> address : program.address k = program.firstCell (program.slots.start (k + 1) - 1)
  rw [compiled.start_input lt le.2, compiled.firstCell] at address
  --> address : program.address k = 6 + 8 * (5 * k.succ - 1) + 20 * (5 * k.succ - 1 - program.uncoupled)
  simp only [fraction, fractionAt, memory, Nat.reduceMod]
  --> ⊢ { top := halfOf (min (it.cell (program.address k + sample % 32)) 18446744073709551615) half, middle := min (it.cell (program.address k + sample % 32 - 8 - half % 2 * 8)) 18446744073709551615 % 4294967296, bottom := min (it.cell (program.address k + sample % 32 - 8 - half % 2 * 8 - 2 * 8)) 18446744073709551615 % 4294967296 } = …
  rw [cell 4 (by decide) (by omega), cell (3 - half) (by omega) (by omega), cell (1 - half) (by omega) (by omega), if_pos rfl, if_neg (by omega), if_neg (by omega),
    min_eq_left (by have := And.intro (small 0) (small 1); /-> this : given k sample 0 < 4294967296 ∧ given k sample 1 < 4294967296  ⊢ given k sample 1 * 4294967296 + given k sample 0 ≤ 18446744073709551615 -/ omega)]
  --> ⊢ { top := halfOf (given k sample 1 * 4294967296 + given k sample 0) half, middle := min 0 18446744073709551615 % 4294967296, bottom := min 0 18446744073709551615 % 4294967296 } = …
  interval_cases half <;> simp [halfOf, divmod (small 0)]

include has late fits

theorem row_cells {right rightStride : ℕ} (own : stride = if row.id < firstCoupled then LANES else COUPLES) (inside : sample < stride) (first : earlier = if stride = LANES then sample else laneOf sample 0)
    (second : right = if row.style = CROSSED then laneOf sample 1 else sample) (third : rightStride = if row.style = CROSSED then LANES else stride) (hj : j < row.slots) :
    letI v j := it.memory (program.firstCell (program.slots.start row.id) + j * stride + sample)
    program.firstCell (program.slots.start row.id + j) = program.firstCell (program.slots.start row.id) + j * stride ∧
      v j = min (row.cell (it.left program row earlier) (it.right program row right rightStride) v j) MAX := by
  obtain ⟨-, early, lt, zone, -⟩ := compiled.slot has late hj
  --> early : ¬program.slots.start row.id + j < program.firstSlot
  --> lt : program.slots.start row.id + j < program.slots.count
  --> zone : program.slots.start row.id + j < program.uncoupled ↔ row.id < firstCoupled
  have pos : 0 < row.slots := by omega
  have index : program.firstCell (program.slots.start row.id + j) = program.firstCell (program.slots.start row.id) + j * stride := by
    have := (compiled.slot has late pos).2.2.2.1
    --> this : program.slots.start row.id + 0 < program.uncoupled ↔ row.id < firstCoupled
    simp only [compiled.firstCell, own]
    --> ⊢ 6 + 8 * (program.slots.start row.id + j) + 20 * (program.slots.start row.id + j - program.uncoupled) = 6 + 8 * program.slots.start row.id + 20 * (program.slots.start row.id - program.uncoupled) + j * if row.id < firstCoupled then 8 else 28
    split_ifs <;> omega
  have strides : stride = LANES ∨ stride = COUPLES := by split_ifs at own <;> omega
  refine ⟨index, congrArg (min · MAX) ?_⟩
  --> ⊢ it.cell … = row.cell (it.left program row earlier) … … j
  generalize e : _ + j * stride + sample = i
  --> i : ℕ;  e : program.firstCell (program.slots.start row.id) + j * stride + sample = i  ⊢ it.cell i = …
  have previous (n) (le : 0 < n ∧ n ≤ j) : it.visible i (i - n * stride) = it.memory (program.firstCell (program.slots.start row.id) + (j - n) * stride + sample) := by
    obtain rfl | rfl := strides <;> exact (visible_eq (by omega)).trans (congrArg _ (by omega))
  have sum := it.sum_terms (i := i) (j := j) (earlier := earlier) (sample := right) (stride := rightStride) compiled has late fits pos fun k => by
    --> k : ℕ
    --> ⊢ program.address k < program.firstCell (program.slots.start row.id) → program.address k + max earlier right < i
    have : max earlier right < LANES ∨ max earlier right = sample := by have := laneOf_lt sample (by omega); /-> this : laneOf sample 0 < 8 ∧ laneOf sample 1 < 8 -/ split_ifs at first second <;> omega
    simp only [← e, compiled.address, compiled.firstCell]
    omega
  set slot := program.slots.start row.id + j
  have general {head} (same : headOf (program.head slot) = head) (style : head.style = row.style) (c : ¬(head.before ≠ 0 ∧ head.after = 0)) : rowCell program (Operands.mk (it.visible i)) i slot sample =
      (if head.before = 0 then 0 else carries program (fun n => it.visible i (i - n * stride)) slot head) + (program.base slot + Operands.terms ⟨it.visible i, right, rightStride⟩ program head earlier) := by
    simp only [rowCell, same, if_neg c, zone, ← own, ← first, style, ← second, ← third, Operands.terms, add_assoc]
    by_cases plain : row.style = PLAIN <;> simp only [second, third, plain, Nat.reduceEqDiff, if_true, if_false]
  have slow := anyCell_eq (program := program) (cells := Operands.mk (it.visible i)) (j := slot) (sample := sample) (stride := stride)
    (general := fun j sample => if j < program.firstSlot then inputCell (given (j / INPUT_SLOTS) sample) j else rowCell program (Operands.mk (it.visible i)) i j sample) (by unfold plainTerm plainLimbs; rfl)
  rw [← h.cell_eq compiled lt (by simp only [own, zone]) inside (by omega)] at slow
  simp only [if_neg early] at slow
  --> slow : ((headOf (program.head slot)).before = 0 → (headOf (program.head slot)).style = 0 → 0 < (headOf (program.head slot)).count ∧ rowCell program (Operands.mk (it.visible i)) i slot sample = program.base slot + plainSum program (headOf (program.head slot)) fun x => { read := it.visible i, sample := sample, stride := stride }) → it.cell i = rowCell program (Operands.mk (it.visible i)) i slot sample
  rw [Row.cell]
  by_cases zero : j = 0
  --> zero : j = 0  ⊢ (long)
  · obtain ⟨head, -⟩ := compiled.first_slot has late fits pos
    --> head : headOf (program.head (program.slots.start row.id)) = { first := row.first, count := row.count, style := row.style, before := 0, after := row.slots - 1 }
    --> ⊢ (long)
    rw [show program.slots.start row.id = slot by omega] at head
    --> head : headOf (program.head slot) = …  ⊢ (long)
    simp only [general head rfl (by simp), if_true, zero_add, head] at slow sum
    --> sum : j = 0 ∨ row.slots - 1 - j ≠ 0 → program.base slot + … program { first := row.first, count := row.count, style := row.style, before := 0, after := row.slots - 1 } earlier = …
    --> ⊢ (long)
    rw [slow fun _ plain => ⟨(narrowBase_eq ((compiled.isConvex has late fits).1 pos)).2.1, by simp [Operands.terms, second, third, plain]⟩, sum (.inl zero), if_pos zero, if_pos zero]
  --> zero : ¬j = 0  ⊢ (long)
  by_cases last : row.slots - 1 - j = 0
  --> last : row.slots - 1 - j = 0  ⊢ (long)
  · have head := (compiled.last_slot has late fits zero (by omega)).1
    --> head : (headOf (program.head (program.slots.start row.id + j))).before ≠ 0 ∧ (headOf (program.head (program.slots.start row.id + j))).after = 0
    --> ⊢ (long)
    rw [slow (absurd · head.1), if_neg zero, if_pos last, ← previous 2 (by have := ((compiled.isChecked has late).2 fits).depths; omega), ← previous 1 (by omega)]
    --> ⊢ rowCell program (Operands.mk (it.visible i)) i slot sample = it.visible i (i - 2 * stride) / 4294967296 * 4294967296 + it.visible i (i - 1 * stride) / 4294967296
    simp only [rowCell, zone, ← own]
    rw [if_pos head]
  --> last : ¬row.slots - 1 - j = 0  ⊢ (long)
  obtain ⟨-, _, _, -, head⟩ := compiled.later_slot has late fits zero last
  --> head : headOf (program.head (program.slots.start row.id + j)) = { first := w✝¹, count := w✝, style := row.style, before := j, after := row.slots - 1 - j }
  --> ⊢ (long)
  rw [slow (by rw [head]; exact (absurd · zero)), general rfl (by rw [head]) (by rw [head]; exact (last ·.2)), sum (.inr last), head]
  simp only [if_neg zero, if_neg last, carries, slot, add_assoc, (compiled.last_slot (j := j + (row.slots - 1 - j)) has late fits (by omega) (by omega)).2]
  simp +contextual (disch := omega) only [previous, wideCell, Row.laterBase, sum_insertNone (fun _ => partialProduct ..), Row.operand, Option.elim, halfOf, Nat.mod_mod, Nat.sub_self, add_assoc]
  ac_rfl

omit has late fits

theorem executes {styles : Finset ℕ} {right rightStride : ℕ} (le : last ≤ circuit) (late : inputs ≤ first.rows) (inside : sample < stride)
    (own : ∀ id, first.rows ≤ id → id < last.rows → stride = if id < firstCoupled then LANES else COUPLES) (left : earlier = if stride = LANES then sample else laneOf sample 0)
    (wired : ∀ style ∈ styles, right = (if style = CROSSED then laneOf sample 1 else sample) ∧ rightStride = if style = CROSSED then LANES else stride) :
    Executes styles (it.reading program earlier LANES) (it.reading program right rightStride) (it.reading program sample stride) first last := by
  intro row has after allowed
  --> row : Row;  has : last.Has row;  after : first.rows ≤ row.id;  allowed : row.style ∈ styles
  --> ⊢ errorOf row.info ≠ 0 ∧ (row.Fits → ∀ half < 2, |lowLevel (rangeOf row.info) * (it.reading program sample stride).read row.id half - ∑ k ∈ range row.count, (row.term k).value row.style (it.reading program earlier 8) … half| ≤ row.rounding)
  replace own := own _ after has.id
  --> own : stride = if row.id < firstCoupled then 8 else 28
  replace has := le.2 row has
  --> has : ((fun it => (it.rows, it.Has)) circuit).2 row
  replace late := late.trans after
  --> late : inputs ≤ row.id
  refine (compiled.isChecked has late).imp_right fun checked fits half two => ?_
  --> checked : row.Fits → row.Checked;  fits : row.Fits;  half : ℕ;  two : half < 2
  --> ⊢ |lowLevel (rangeOf row.info) * (it.reading program sample stride).read row.id half - ∑ k ∈ range row.count, (row.term k).value row.style (it.reading program earlier 8) (it.reading program right rightStride) half| ≤ row.rounding
  have cells {j} := h.row_cells (j := j) compiled has late fits own inside left (wired _ allowed).1 (wired _ allowed).2
  refine (checked fits).near (fun _ hj => (cells hj).2) two fraction_fits ?_ (compiled.isConvex has late fits) (fun _ _ => ⟨fraction_fits, (fraction_fits.signed _).1⟩)
    fun _ _ => by rw [Machine.right, (fraction_fits.signed _).2, Machine.left, Term.operand, reading, reading]
  --> ⊢ row.Holds (fun j => it.memory (program.firstCell (program.slots.start row.id) + j * stride + sample)) half (it.fraction program sample stride row.id half)
  have address (pos : 0 < row.slots) : program.address row.id = program.firstCell (program.slots.start row.id) + (row.slots - 1) * stride := by
    rw [compiled.address_eq has.id, compiled.next has late, Nat.add_sub_assoc pos, (cells (Nat.sub_one_lt pos.ne')).1]
  simp only [Row.Holds, fraction, fractionAt]
  obtain rfl | rfl : stride = LANES ∨ stride = COUPLES := by split_ifs at own <;> omega
  all_goals exact ⟨fun _ => congrArg (halfOf · half) (congrArg _ (by omega)), fun _ => congrArg (· % TOP) (congrArg _ (by omega)), fun _ => congrArg (· % TOP) (congrArg _ (by omega))⟩

end Ok
end Machine

end
end Check
end

section -- P.Frames
/-! A calculus for the test of Schur. A vector is bounded entrywise by the geometric mean of a share and a mass.

Both add up. So if the shares of some vectors add up to at most 1, the squared norm of their sum is at most the sum of their masses. -/
namespace Check
open Finset Matrix Ising Classical
noncomputable section
set_option maxHeartbeats 200000
set_option maxRecDepth 512
set_option autoImplicit false

structure Cone (p u m : ℝ) : Prop where
  left : 0 ≤ p
  right : 0 ≤ m
  sq : u ^ 2 ≤ p * m

namespace Cone
variable {p p' u u' m m' : ℝ}

lemma of_le (le : |u| ≤ p) (le' : |u| ≤ m) : Cone p u m := ⟨(abs_nonneg _).trans le, (abs_nonneg _).trans le', by rw [← sq_abs, _root_.sq]; /-> ⊢ |u| * |u| ≤ p * m -/ exact mul_le_mul le le' (abs_nonneg _) ((abs_nonneg _).trans le)⟩

lemma square (c : ℝ) (le : |c| ≤ m) : Cone 1 c (m ^ 2) := ⟨zero_le_one, sq_nonneg _, by grw [← sq_abs, le, one_mul]⟩

lemma inv (pos : 0 < p) : Cone p 1 p⁻¹ := ⟨pos.le, by positivity, by simp [pos.ne']⟩

lemma zero (left : 0 ≤ p) (right : 0 ≤ m) : Cone p 0 m := of_le (by simpa) (by simpa)

lemma add : Cone p u m → Cone p' u' m' → Cone (p + p') (u + u') (m + m')
  | ⟨_, _, h⟩, ⟨_, _, h'⟩ => by
    --> ⊢ Cone (p + p') (u + u') (m + m')
    have : 2 * u * u' ≤ p * m' + p' * m := le_of_sq_le_sq (by linarith [mul_le_mul h h' (sq_nonneg _) (by positivity), sq_nonneg (p * m' - p' * m)]) (by positivity)
    exact ⟨by positivity, by positivity, by linarith⟩

lemma mul : Cone p u m → Cone p' u' m' → Cone (p * p') (u * u') (m * m')
  | ⟨_, _, h⟩, ⟨_, _, h'⟩ => ⟨by positivity, by positivity, by grw [mul_pow, h, h', mul_mul_mul_comm]⟩

lemma sum {ι : Type} {s : Finset ι} {p u m : ι → ℝ} (h : ∀ i ∈ s, Cone (p i) (u i) (m i)) : Cone (∑ i ∈ s, p i) (∑ i ∈ s, u i) (∑ i ∈ s, m i) := by
  induction s using cons_induction <;> simp_all [zero, add]

lemma weighted (le : |u| ≤ m) (pos : 0 < p) (x : ℝ) : Cone (m * p) (u * x) (m / p * x ^ 2) := by simpa [div_eq_mul_inv] using ((of_le le le).mul (inv pos)).mul (square x le_rfl)

end Cone

variable {ι κ : Type} [Fintype ι] {d p p' u u' U U' : ι → ℝ} {a b c m m' n n' : ℝ}

def Framed (d p u : ι → ℝ) (mass : ℝ) : Prop := ∃ μ : ι → ℝ, (∀ i, Cone (p i) (u i) (μ i)) ∧ ∑ i, d i ^ 2 * μ i ≤ mass

namespace Framed

lemma nn : Framed d p u m → 0 ≤ p ∧ 0 ≤ m
  | ⟨_, h, le⟩ => ⟨(h · |>.left), le.trans' (sum_nonneg fun i _ => mul_nonneg (sq_nonneg _) (h i).right)⟩

lemma zero (left : 0 ≤ p) (right : 0 ≤ m) : Framed d p 0 m := ⟨0, fun i => .zero (left i) le_rfl, by simpa⟩

lemma add : Framed d p u m → Framed d p' u' m' → Framed d (p + p') (u + u') (m + m')
  | ⟨μ, h, le⟩, ⟨μ', h', le'⟩ => ⟨μ + μ', fun i => (h i).add (h' i), by simpa [mul_add, sum_add_distrib] using add_le_add le le'⟩

lemma mono (h : Framed d p u m) (left : ∀ i, p i ≤ p' i) (e : ∀ i, u i = u' i) (right : m ≤ m') : Framed d p' u' m' := by
  simpa [funext e] using h.add (zero (sub_nonneg.2 left) (sub_nonneg.2 right))

lemma sum {s : Finset κ} {p u : κ → ι → ℝ} {m : κ → ℝ} (h : ∀ k ∈ s, Framed d (p k) (u k) (m k)) : Framed d (∑ k ∈ s, p k) (∑ k ∈ s, u k) (∑ k ∈ s, m k) := by
  induction s using cons_induction <;> simp_all [zero, add]

lemma scale (cone : Cone a b c) : Framed d p u m → Framed d (a • p) (b • u) (c * m)
  | ⟨μ, h, le⟩ => ⟨c • μ, fun i => cone.mul (h i), by simpa [mul_sum, mul_left_comm c] using mul_le_mul_of_nonneg_left le cone.right⟩

lemma comp (σ : Equiv.Perm ι) (same : ∀ i, d (σ i) = d i) {ε : ι → ℝ} (sign : ∀ i, |ε i| ≤ 1) : Framed d p u m → Framed d (p ∘ σ) (ε * u ∘ σ) m
  | ⟨μ, h, le⟩ => ⟨μ ∘ σ, fun i => by simpa using (Cone.square _ (sign i)).mul (h (σ i)), by simpa [same] using (Equiv.sum_comp σ _).trans_le le⟩

lemma tensor (first : Framed d p u m) : Framed d p' u' m' → Framed (fun i : ι × ι => d i.1 * d i.2) (fun i => p i.1 * p' i.2) (fun i => u i.1 * u' i.2) (m * m')
  | ⟨μ', h', le'⟩ => by
    --> ⊢ Framed (fun i => d i.1 * d i.2) (fun i => p i.1 * p' i.2) (fun i => u i.1 * u' i.2) (m * m')
    have ⟨μ, h, le⟩ := first
    --> μ : ι → ℝ;  h : ∀ (i : ι), Cone (p i) (u i) (μ i);  le : ∑ i, d i ^ 2 * μ i ≤ m
    refine ⟨_, fun i => (h _).mul (h' _), (mul_le_mul le le' (sum_nonneg fun i _ => mul_nonneg (sq_nonneg _) (h' i).right) first.nn.2).trans_eq' ?_⟩
    --> ⊢ (∑ i, d i ^ 2 * μ i) * ∑ i, d i ^ 2 * μ' i = ∑ i, (fun i => d i.1 * d i.2) i ^ 2 * (μ i.1 * μ' i.2)
    simp only [sum_mul_sum, Fintype.sum_prod_type, mul_pow, mul_mul_mul_comm _ (μ _)]

lemma bound (one : ∀ i, p i ≤ 1) : Framed d p u m → ∑ i, d i ^ 2 * u i ^ 2 ≤ m
  | ⟨μ, h, le⟩ => le.trans' (by gcongr with i; /-> i : ι;  a✝ : i ∈ univ  ⊢ u i ^ 2 ≤ μ i -/ exact (h i).sq.trans (mul_le_of_le_one_left (h i).right (one i)))

end Framed

/-- `exact` is the sum of two parts with separate shares: `kept`, and one whose mass is at most `lost`. -/
def Pruned (d p exact kept : ι → ℝ) (mass lost : ℝ) : Prop := ∃ q m, Framed d (p - q) kept (mass - m) ∧ Framed d q (exact - kept) m ∧ m ≤ lost

namespace Pruned

lemma framed : Pruned d p U u n m → Framed d p U n
  | ⟨_, _, kept, lost, _⟩ => by simpa using kept.add lost

lemma nn : Pruned d p U u n m → 0 ≤ m
  | ⟨_, _, _, lost, le⟩ => lost.nn.2.trans le

lemma zero (nn : 0 ≤ p) : Pruned d p 0 0 0 0 := ⟨0, 0, by simp [Framed.zero, nn]⟩

lemma drop (h : Pruned d p U u n m) : Pruned d p U 0 n n := ⟨p, n, by simp [Framed.zero, h.framed]⟩

lemma mono (h : Pruned d p U u n m) (share : ∀ i, p i ≤ p' i) (exact : U = U') (kept : u = u') (mass : n ≤ n') (lost : m ≤ m') : Pruned d p' U' u' n' m' :=
  exact ▸ kept ▸ h.imp fun _ => .imp fun _ h => ⟨h.1.mono (by simpa) (by simp) (by simpa), h.2.1, h.2.2.trans lost⟩

lemma ite (h : Pruned d p U u n m) (c : Prop) [Decidable c] : Pruned d p U (if c then u else 0) n (m + if c then 0 else n) := by
  split_ifs
  --> h✝ : c  ⊢ Pruned d p U u n (m + 0)
  exacts [by simpa, h.drop.mono (by simp) rfl rfl le_rfl (by simpa using h.nn)]

lemma sum {s : Finset ℕ} {p U u : ℕ → ι → ℝ} {c b n m : ℕ → ℝ} (h : ∀ k ∈ s, |c k| ≤ b k ∧ Pruned d (p k) (U k) (u k) (n k) (m k)) :
    Pruned d (∑ k ∈ s, p k) (∑ k ∈ s, c k • U k) (∑ k ∈ s, c k • u k) (∑ k ∈ s, b k ^ 2 * n k) (∑ k ∈ s, b k ^ 2 * m k) := by
  choose! le q μ kept lost small using h
  --> le : ∀ k ∈ s, |c k| ≤ b k;  q : ℕ → ι → ℝ;  μ : ℕ → ℝ
  --> kept : ∀ k ∈ s, Framed d (p k - q k) (u k) (n k - μ k)
  --> lost : ∀ k ∈ s, Framed d (q k) (U k - u k) (μ k);  small : ∀ k ∈ s, μ k ≤ m k
  refine ⟨∑ k ∈ s, q k, ∑ k ∈ s, b k ^ 2 * μ k, ?_, ?_, by gcongr with k hk; exact small k hk⟩ <;> simp only [← sum_sub_distrib, ← mul_sub, ← smul_sub] <;> refine .sum fun k hk => ?_
  --> k : ℕ;  hk : k ∈ s  ⊢ Framed d (p k - q k) (c k • u k) (b k ^ 2 * (n k - μ k))
  exacts [one_smul ℝ (p k - q k) ▸ (kept k hk).scale (.square _ (le k hk)), one_smul ℝ (q k) ▸ (lost k hk).scale (.square _ (le k hk))]

lemma product (first : Pruned d p U u n m) (second : Pruned d p' U' u' n' m') (a b : ℝ) :
    Framed (fun i : ι × ι => d i.1 * d i.2) (fun i => p i.1 * p' i.2) (fun i => a * U i.1 * U' i.2 - b * u i.1 * u' i.2) (a ^ 2 * (m * n' + n * m') + (a - b) ^ 2 * (n * n')) := by
  have ⟨⟨_, μ, kept, lost, le⟩, _, μ', kept', lost', le'⟩ := And.intro first second
  --> μ : ℝ;  kept : Framed d (p - w✝¹) u (n - μ);  lost : Framed d w✝¹ (U - u) μ;  le : μ ≤ m;  μ' : ℝ
  --> kept' : Framed d (p' - w✝) u' (n' - μ');  lost' : Framed d w✝ (U' - u') μ';  le' : μ' ≤ m'
  refine (((kept.tensor kept').scale (.square (a - b) le_rfl)).add (((lost.tensor second.framed).add (kept.tensor lost')).scale (.square a le_rfl))).mono
    (fun _ => by simp; linarith) (fun _ => by simp; ring) ?_
  --> ⊢ |a - b| ^ 2 * ((n - μ) * (n' - μ')) + |a| ^ 2 * (μ * n' + (n - μ) * μ') ≤ a ^ 2 * (m * n' + n * m') + (a - b) ^ 2 * (n * n')
  have ⟨_, _, _, _, _⟩ : _ ∧ _ ∧ _ ∧ _ ∧ _ := ⟨lost.nn.2, lost'.nn.2, kept'.nn.2, first.framed.nn.2, second.framed.nn.2⟩
  --> left✝³ : 0 ≤ μ;  left✝² : 0 ≤ μ';  left✝¹ : 0 ≤ n' - μ';  left✝ : 0 ≤ n;  right✝ : 0 ≤ n'
  rw [sq_abs, sq_abs, add_comm]
  --> ⊢ a ^ 2 * (μ * n' + (n - μ) * μ') + (a - b) ^ 2 * ((n - μ) * (n' - μ')) ≤ …
  gcongr <;> simpa

end Pruned

namespace View
variable {v : View} {half : ℕ} {A B : Matrix v.states v.states ℝ}

def sign (v : View) (half : ℕ) (a : v.states) : ℝ := (-1) ^ parityOf v.kind (flip a half)

lemma flip_state (a : v.states) : letI b := stateOf v.kind (flip a half); stateOf v.kind (flip b half) = a ∧ parityOf v.kind (flip b half) = parityOf v.kind (flip a half) := by
  have := (state_eq a).1
  --> this : stateOf v.kind ↑a = ↑a
  simp only [parityOf, flip_div, stateOf_div]
  --> ⊢ … ∧ flip (stateOf v.kind (flip (↑a) half)) half % 2 * (v.kind (↑a / 2) / 2) = flip (↑a) half % 2 * (v.kind (↑a / 2) / 2)
  rw [stateOf, flip_div, stateOf_div, stateOf, flip_div, mul_eq_mul_right_iff]
  --> ⊢ flip (flip (↑a) half - min (flip (↑a) half % 2) (v.kind (↑a / 2))) half - min (flip (flip (↑a) half - min (flip (↑a) half % 2) (v.kind (↑a / 2))) half % 2) (v.kind (↑a / 2)) = ↑a ∧ (flip (flip (↑a) half - min (flip (↑a) half % 2) (v.kind (↑a / 2))) half % 2 = flip (↑a) half % 2 ∨ v.kind (↑a / 2) / 2 = 0)
  simp only [stateOf, flip] at this ⊢
  --> this : ↑a - min (↑a % 2) (v.kind (↑a / 2)) = ↑a  ⊢ (long)
  omega

def image (v : View) (half : ℕ) : Equiv.Perm v.states :=
  Function.Involutive.toPerm (fun a => ⟨stateOf v.kind (flip a half), stateOf_mem.2 (flip_div.trans_lt (state_lt a))⟩) fun a => Subtype.ext (flip_state a).1

lemma image_val (a) : v.image half a = stateOf v.kind (flip a half) := rfl

@[simp] lemma image_facts (a) : v.image half (v.image half a) = a ∧ (v.image half a).1 / 2 = a / 2 ∧ v.sign half (v.image half a) = v.sign half a ∧ v.sign half a ^ 2 = 1 :=
  ⟨Subtype.ext (flip_state a).1, by simp [image_val], congrArg ((-1 : ℝ) ^ ·) (flip_state a).2, by simp [sign, pow_right_comm _ _ 2]⟩

lemma mirror_apply (x : v.states → ℝ) (a) : v.mirror half x a = v.sign half a * x (v.image half a) := (vec_dot _).trans (congrArg _ (dif_pos _))

def reflect (v : View) (half : ℕ) (A : Matrix v.states v.states ℝ) : Matrix v.states v.states ℝ := of fun a b => v.sign half a * v.sign half b * A (v.image half a) (v.image half b)

lemma reflect_mulVec (x) : v.reflect half A *ᵥ x = v.mirror half (A *ᵥ v.mirror half x) := by
  ext a
  --> a : ↥v.states  ⊢ (v.reflect half A *ᵥ x) a = v.mirror half (A *ᵥ v.mirror half x) a
  simp only [mirror_apply, mulVec, dotProduct, reflect, mul_sum]
  --> ⊢ ∑ i, of (fun a b => v.sign half a * v.sign half b * A ((v.image half) a) ((v.image half) b)) a i * x i = ∑ i, v.sign half a * (A ((v.image half) a) i * (v.sign half i * x ((v.image half) i)))
  exact Fintype.sum_equiv (v.image half) _ _ fun b => by simp; /-> b : ↥v.states  ⊢ … * x b = v.sign half a * (A ((v.image half) a) ((v.image half) b) * (v.sign half b * x b)) -/ ring

lemma dot_reflect (x y) : x ⬝ᵥ v.reflect half A *ᵥ y = v.mirror half x ⬝ᵥ A *ᵥ v.mirror half y := by rw [reflect_mulVec, ← mirror_dot (h := half), mirror_twice]

lemma Reflects.apply (h : v.Reflects half A B) (a b) : B (v.image half a) (v.image half b) = v.sign half a * v.sign half b * A a b := by
  rw [← show v.reflect half B = A from ext_dot fun x y => by rw [dot_reflect, h, mirror_dot], reflect, of_apply, ← mul_assoc, ← sq]
  --> ⊢ … = (v.sign half a * v.sign half b) ^ 2 * B ((v.image half) a) ((v.image half) b)
  simp [mul_pow]

lemma _root_.Check.Pruned.mirror {d : ℕ → ℝ} {p U u : v.states → ℝ} (sign : |c| ≤ 1) (half) :
    Pruned (fun b : v.states => d (b / 2)) p U u n m → Pruned (fun b : v.states => d (b / 2)) (p ∘ v.image half) (c • v.mirror half U) (c • v.mirror half u) n m
  | ⟨q, m, kept, lost, le⟩ => by
    --> ⊢ Pruned (fun b => d (↑b / 2)) (p ∘ ⇑(v.image half)) (c • v.mirror half U) (c • v.mirror half u) n m✝
    have signs (b) : |c * v.sign half b| ≤ 1 := by simpa [View.sign]
    exact ⟨q ∘ v.image half, m, (kept.comp (v.image half) (by simp) signs).mono (by simp) (by simp [mirror_apply, mul_assoc]) le_rfl,
      (lost.comp (v.image half) (by simp) signs).mono (by simp) (by simp [mirror_apply, mul_assoc, mul_sub]) le_rfl, le⟩

/-- Each entry of a symmetric matrix is shared out between its transpose and its mirror images. -/
structure Shares (v : View) (γ : ℕ → v.states → v.states → ℝ) : Prop where
  nn : ∀ half a b, 0 ≤ γ half a b
  one : ∀ a b, ∑ half ∈ range 2, (γ half (v.image half a) (v.image half b) + γ half (v.image half b) (v.image half a)) = 1

def assemble (v : View) (T : ℕ → Matrix v.states v.states ℝ) : Matrix v.states v.states ℝ := ∑ half ∈ range 2, v.reflect half (T half + (T half)ᵀ)

namespace Shares
variable {γ : ℕ → v.states → v.states → ℝ} (h : v.Shares γ)
include h

lemma sum {ψ : ℕ → v.states → v.states → ℝ} (φ : v.states → v.states → ℝ) (e : ∀ half < 2, ∀ a b, ψ half (v.image half a) (v.image half b) = φ a b + φ b a) :
    ∑ half ∈ range 2, ∑ a, ∑ b, γ half a b * ψ half a b = ∑ a, ∑ b, φ a b := calc
  _ = ∑ half ∈ range 2, ∑ a, ∑ b, (γ half (v.image half a) (v.image half b) + γ half (v.image half b) (v.image half a)) * φ a b := sum_ext fun half two => by
    --> ⊢ ∑ a, ∑ b, γ half a b * ψ half a b = ∑ a, ∑ b, (γ half ((v.image half) a) ((v.image half) b) + γ half ((v.image half) b) ((v.image half) a)) * φ a b
    rw [← Equiv.sum_comp (v.image half), sum_congr rfl fun _ _ => (Equiv.sum_comp (v.image half) _).symm]
    --> ⊢ ∑ x, ∑ i, γ half ((v.image half) x) ((v.image half) i) * ψ half ((v.image half) x) ((v.image half) i) = …
    simp only [e half two, mul_add, add_mul, sum_add_distrib]
    --> ⊢ ∑ x, ∑ x_1, γ half ((v.image half) x) ((v.image half) x_1) * φ x x_1 + ∑ x, ∑ x_1, γ half ((v.image half) x) ((v.image half) x_1) * φ x_1 x = ∑ x, ∑ x_1, γ half ((v.image half) x) ((v.image half) x_1) * φ x x_1 + ∑ x, ∑ x_1, γ half ((v.image half) x_1) ((v.image half) x) * φ x x_1
    exact congrArg _ sum_comm
  _ = _ := by simp only [sum_comm (s := range 2), ← sum_mul, h.one, one_mul]

theorem bound {d : ℕ → ℝ} {P : v.states → v.states → ℝ} {G H K L : ℕ → Matrix v.states v.states ℝ} {n m : ℕ → v.states → ℝ} (frame : ∀ b, ∑ a, P a b ≤ 1) (symm : ∀ a b, B a b = B b a)
    (mirrored : ∀ half < 2, v.Reflects half A (G half) ∧ v.Reflects half B (H half) ∧ ∀ a, n half (v.image half a) = n 0 a ∧ m half (v.image half a) = m 0 a ∧ ∀ b, P (v.image half a) (v.image half b) = P a b)
    (pruned : ∀ half < 2, ∀ a, Pruned (fun b : v.states => d (b / 2)) (P a) (G half a) (L half a) (n half a) (m half a)) :
    sandwich (fun b : v.states => d (b / 2)) (Aᵀ * (B * A) - v.assemble fun half => (L half)ᵀ * (of (γ half) ⊙ K half * L half)) ^ 2 ≤
      2 * (∑ a, ∑ b, m 0 a * (B a b ^ 2 * n 0 b) + ∑ half ∈ range 2, ∑ a, ∑ b, γ half a b * ((H half a b - K half a b) ^ 2 * (n half a * n half b))) := by
  have part (half) (two : half ∈ range 2) := Framed.sum fun a (_ : a ∈ univ) => .sum fun b (_ : b ∈ univ) =>
    ((pruned half (mem_range.1 two) a).product (pruned half (mem_range.1 two) b) (H half a b) (K half a b)).scale (.of_le (abs_of_nonneg (h.nn half a b)).le (abs_of_nonneg (h.nn ..)).le)
  --> part : ∀ half ∈ range 2, Framed (fun i => d (↑i.1 / 2) * d (↑i.2 / 2)) (∑ k, ∑ k_1, γ half k k_1 • fun i => P k i.1 * P k_1 i.2) (∑ k, ∑ k_1, γ half k k_1 • fun i => H half k k_1 * G half k i.1 * G half k_1 i.2 - K half k k_1 * L half k i.1 * L half k_1 i.2) (∑ k, ∑ k_1, γ half k k_1 * (H half k k_1 ^ 2 * (m half k * n half k_1 + n half k * m half k_1) + (H half k k_1 - K half k k_1) ^ 2 * (n half k * n half k_1)))
  have all := Framed.sum fun half two => ((part half two).add ((part half two).comp (ε := 1) (.prodComm ..) (fun _ => mul_comm ..) (by simp))).comp
    (ε := fun i => v.sign half i.1 * v.sign half i.2) ((v.image half).prodCongr (v.image half)) (by simp) (by simp [sign])
  convert all.bound fun ⟨i, j⟩ => ?_ using 1
  · rw [sandwich_sq, Fintype.sum_prod_type]
    congr! 2 with i _ j
    --> i : ↥v.states;  a✝¹ : i ∈ univ;  j : ↥v.states;  a✝ : j ∈ univ  ⊢ (long)
    have e := h.sum (ψ := fun half a b => v.sign half i * v.sign half j * H half a b * (G half a (v.image half i) * G half b (v.image half j) + G half a (v.image half j) * G half b (v.image half i)))
      (fun a b => A a i * (B a b * A b j)) fun half two a b => by
        --> half : ℕ;  two : half < 2;  a b : ↥v.states
        --> ⊢ v.sign half i * v.sign half j * H half ((v.image half) a) ((v.image half) b) * (G half ((v.image half) a) ((v.image half) i) * G half ((v.image half) b) ((v.image half) j) + G half ((v.image half) a) ((v.image half) j) * G half ((v.image half) b) ((v.image half) i)) = A a i * (B a b * A b j) + A b i * (B b a * A a j)
        simp only [(mirrored half two).1.apply, (mirrored half two).2.1.apply, symm b]
        --> ⊢ v.sign half i * v.sign half j * (v.sign half a * v.sign half b * B a b) * (v.sign half a * v.sign half i * A a i * (v.sign half b * v.sign half j * A b j) + v.sign half a * v.sign half j * A a j * (v.sign half b * v.sign half i * A b i)) = A a i * (B a b * A b j) + A b i * (B a b * A a j)
        ring_nf
        --> ⊢ v.sign half i ^ 2 * v.sign half j ^ 2 * v.sign half a ^ 2 * v.sign half b ^ 2 * B a b * A a i * A b j + v.sign half i ^ 2 * v.sign half j ^ 2 * v.sign half a ^ 2 * v.sign half b ^ 2 * B a b * A a j * A b i = B a b * A a i * A b j + B a b * A a j * A b i
        simp
    --> e : ∑ half ∈ range 2, ∑ a, ∑ b, γ half a b * (v.sign half i * v.sign half j * H half a b * (G half a ((v.image half) i) * G half b ((v.image half) j) + G half a ((v.image half) j) * G half b ((v.image half) i))) = ∑ a, ∑ b, A a i * (B a b * A b j)
    --> ⊢ (long)
    rw [mul_right_comm, mul_pow]
    congr 2
    --> ⊢ … i j = (∑ k ∈ range 2, (fun i => v.sign k i.1 * v.sign k i.2) * ((∑ k_1, ∑ k_2, γ k k_1 k_2 • fun i => H k k_1 k_2 * G k k_1 i.1 * G k k_2 i.2 - K k k_1 k_2 * L k k_1 i.1 * L k k_2 i.2) + 1 * (∑ k_1, ∑ k_2, γ k k_1 k_2 • fun i => H k k_1 k_2 * G k k_1 i.1 * G k k_2 i.2 - K k k_1 k_2 * L k k_1 i.1 * L k k_2 i.2) ∘ ⇑(Equiv.prodComm ↥v.states ↥v.states)) ∘ ⇑(Equiv.prodCongr (v.image k) (v.image k))) (i, j)
    simp only [Matrix.sub_apply, mul_apply, transpose_apply, mul_sum, ← e, assemble, Matrix.sum_apply, reflect, of_apply, Matrix.add_apply, hadamard_apply, Finset.sum_apply, Pi.mul_apply, Function.comp, Pi.add_apply,
      Pi.smul_apply, smul_eq_mul, one_mul, ← sum_add_distrib, ← sum_sub_distrib, Equiv.prodCongr_apply, Prod.map, Equiv.prodComm_apply, Prod.swap]
    congr! 3
    --> x✝² : ℕ;  a✝² : x✝² ∈ range 2;  a✝¹ : x✝¹ ∈ univ;  a✝ : x✝ ∈ univ  ⊢ (long)
    ring
  --> ⊢ … = ∑ k ∈ range 2, (∑ k_1, ∑ k_2, γ k k_1 k_2 * (H k k_1 k_2 ^ 2 * (m k k_1 * n k k_2 + n k k_1 * m k k_2) + (H k k_1 k_2 - K k k_1 k_2) ^ 2 * (n k k_1 * n k k_2)) + ∑ k_1, ∑ k_2, γ k k_1 k_2 * (H k k_1 k_2 ^ 2 * (m k k_1 * n k k_2 + n k k_1 * m k k_2) + (H k k_1 k_2 - K k k_1 k_2) ^ 2 * (n k k_1 * n k k_2)))
  · rw [← h.sum (ψ := fun half a b => H half a b ^ 2 * (m half a * n half b + n half a * m half b)) _ fun half two a b => by
      --> half : ℕ;  two : half < 2;  a b : ↥v.states
      --> ⊢ H half ((v.image half) a) ((v.image half) b) ^ 2 * (m half ((v.image half) a) * n half ((v.image half) b) + n half ((v.image half) a) * m half ((v.image half) b)) = m 0 a * (B a b ^ 2 * n 0 b) + m 0 b * (B b a ^ 2 * n 0 a)
      simp only [(mirrored half two).2.2, (mirrored half two).2.1.apply, symm b, mul_pow, image_facts]; /-> ⊢ 1 * 1 * B a b ^ 2 * (m 0 a * n 0 b + n 0 a * m 0 b) = m 0 a * (B a b ^ 2 * n 0 b) + m 0 b * (B a b ^ 2 * n 0 a) -/ ring]
    --> ⊢ 2 * (∑ half ∈ range 2, ∑ a, ∑ b, γ half a b * (H half a b ^ 2 * (m half a * n half b + n half a * m half b)) + …) = …
    simp only [mul_add (γ ..), sum_add_distrib, two_mul]
  --> x✝ : ↥v.states × ↥v.states;  i j : ↥v.states
  --> ⊢ (∑ k ∈ range 2, ((∑ k_1, ∑ k_2, γ k k_1 k_2 • fun i => P k_1 i.1 * P k_2 i.2) + (∑ k_1, ∑ k_2, γ k k_1 k_2 • fun i => P k_1 i.1 * P k_2 i.2) ∘ ⇑(Equiv.prodComm ↥v.states ↥v.states)) ∘ ⇑(Equiv.prodCongr (v.image k) (v.image k))) (i, j) ≤ 1
  · refine (mul_le_one₀ (frame i) (sum_nonneg fun a _ => (pruned 0 two_pos a).framed.nn.1 j) (frame j)).trans_eq' ?_
    --> ⊢ (∑ a, P a i) * ∑ i, P i j = …
    rw [sum_mul_sum, ← h.sum (ψ := fun half a b => P a (v.image half i) * P b (v.image half j) + P a (v.image half j) * P b (v.image half i)) _ fun half two a b => by
      --> half : ℕ;  two : half < 2;  a b : ↥v.states
      --> ⊢ P ((v.image half) a) ((v.image half) i) * P ((v.image half) b) ((v.image half) j) + P ((v.image half) a) ((v.image half) j) * P ((v.image half) b) ((v.image half) i) = P a i * P b j + P b i * P a j
      simp only [(mirrored half two).2.2, mul_comm]]
    --> ⊢ ∑ half ∈ range 2, ∑ a, ∑ b, γ half a b * (P a ((v.image half) i) * P b ((v.image half) j) + P a ((v.image half) j) * P b ((v.image half) i)) = …
    simp [-univ_eq_attach, mul_add, sum_add_distrib]

end Shares
end View

end
end Check
end

section -- P.Masses
/-! The masses of the lines, and the effects of losing them. -/
namespace Check
open Finset Matrix Ising Classical
noncomputable section
set_option maxHeartbeats 200000
set_option maxRecDepth 512
set_option autoImplicit false

variable {q : Site} {v : View} {layers : Layers} {gate : Gate} {i j k l m n r s t u half test limit rows : ℕ} {terms : Finset ℕ} {term emphasis tuning probe : ℕ → ℕ} {f : ℕ → ℝ} {x : ℝ}

def Gate.bound (gate : Gate) : Mat := fun i l => cap 1 (gate.number i l).level

abbrev Gate.height (gate : Gate) (i : ℕ) : ℝ := cap 1 (gate.scale i)

def Site.bound (q : Site) : Mat := q.layers.product q.near.bound q.far.bound

lemma lv_div (y z : ℤ) : lv y / lv z = lv (y - z) := by rw [div_eq_iff (lv_pos z).ne', ← lv_add, sub_add_cancel]

/-- Compares two products by their levels. -/
macro "levels" : tactic => `(tactic| (simp only [Gate.bound, Gate.height, cap, lv_pow, ← lv_add, lv_div]; exact lv_le))

open Lean Meta Qq Mathlib.Meta.Positivity in
@[positivity cap _ _] def evalCap : PositivityExt where eval {u α} _ order e := match order with | none => pure .none | some _ => do
  match u, α, e with
  | 0, ~q(ℝ), ~q(cap $n $k) => assertInstancesCommute; pure (.positive q(cap_pos $n $k))
  | _, _, _ => throwError "not a cap"

lemma le_totalBelow (h : ∀ t ∈ terms, f t ≤ cap n (term t)) : ∑ t ∈ terms, f t ≤ cap n (totalBelow m terms term) := (sum_le_sum h).trans cap_totalBelow

lemma sum_le_total (h : ∀ t ∈ terms, f t ≤ cap n (term t)) : ∑ t ∈ terms, f t ≤ cap n (total m terms term) := (sum_le_sum h).trans (Lev.total fun _ _ => .self).real

lemma le_capped (lt : capped limit terms term < limit) : ∑ t ∈ terms, cap n (term t) ≤ cap n (capped limit terms term) := by
  unfold capped at *
  --> lt : (have shift := 199168 - limit; have n := ∑ t ∈ terms, clip (term t + shift); if n < 8796093022208 then levelOfSum n shift else limit) < limit
  --> ⊢ ∑ t ∈ terms, cap n (term t) ≤ cap n (have shift := 199168 - limit; have n := ∑ t ∈ terms, clip (term t + shift); if n < 8796093022208 then levelOfSum n shift else limit)
  extract_lets shift _ at *
  --> shift : ℕ;  lt : (if n✝ < 8796093022208 then levelOfSum n✝ shift else limit) < limit
  --> ⊢ ∑ t ∈ terms, cap n (term t) ≤ cap n (if n✝ < 8796093022208 then levelOfSum n✝ shift else limit)
  split_ifs at * with small
  --> small : n✝ < 8796093022208;  lt : levelOfSum n✝ shift < limit
  --> ⊢ ∑ t ∈ terms, cap n (term t) ≤ cap n (levelOfSum n✝ shift)
  exacts [Clipped.le (.sum fun _ _ => .clip lv_le) small, lt.false.elim]

lemma Gate.Ok.le_bound (h : gate.Ok layers n) (hi : i < n) (hl : l ≤ n) : |gate.exact i l| ≤ gate.bound i l := (h.stores i hi l hl).exact.le

lemma Gate.Ok.bound_le (h : gate.Ok layers n) (hi : i < n) (hl : l ≤ n) : gate.bound i l ≤ gate.height i * cap 1 (gate.column l) := by have := h.bounded i hi l hl; /-> this : (gate.number i l).level + 32768 ≤ gate.scale i + gate.column l ∧ (gate.number i l).level + gate.profile i ≤ gate.peak l + 32768 -/ levels

namespace Site.Ok
variable (h : q.Ok)
include h

lemma slice_le (hs : s < q.layers.size + 1) : s % NODES ≤ NODES ∧ s / NODES ≤ q.layers.leaves := by have := h.layers.size; /-> this : q.layers.size = 256 * q.layers.leaves -/ omega

lemma column_lt (hi : i < NODES) (hj : j < q.layers.leaves) : i * q.layers.leaves + j < q.layers.size := h.layers.size ▸ pair_lt hi hj

lemma sum_columns (f : ℕ → ℝ) : ∑ r ∈ range q.layers.size, f r = ∑ i ∈ range NODES, ∑ j ∈ range q.layers.leaves, f (i * q.layers.leaves + j) := by rw [h.layers.size, sum_pairs]

lemma le_bound (hr : r < q.layers.size) (hs : s < q.layers.size + 1) : |q.Q r s| ≤ q.bound r s :=
  norm_mul_le_of_le (α := ℝ) (h.near.le_bound (h.layers.column_lt hr).1 (h.slice_le hs).1) (h.far.le_bound (h.layers.column_lt hr).2 (h.slice_le hs).2)

end Site.Ok

lemma schur_columns {A : Mat} {u e w : ℕ → ℝ} (pos : ∀ r, 0 < u r) (nn : ∀ s, 0 ≤ e s) (le : ∀ r ∈ terms, ∑ s ∈ range n, |A s r| * ((∑ t ∈ terms, |A s t| * u t) * e s) ≤ w r * u r) (x : ℕ → ℝ) :
    ∑ s ∈ range n, e s * (∑ r ∈ terms, A s r * x r) ^ 2 ≤ ∑ r ∈ terms, w r * x r ^ 2 := by
  refine (sum_le_sum fun s _ => mul_le_mul_of_nonneg_left (Cone.sum fun r _ => .weighted le_rfl (pos r) _).sq (nn s)).trans
    ((sum_le_sum fun r hr => mul_le_mul_of_nonneg_right ((div_le_iff₀ (pos r)).2 (le r hr)) (sq_nonneg _)).trans_eq' ?_)
  --> ⊢ ∑ i ∈ terms, (∑ s ∈ range n, |A s i| * ((∑ t ∈ terms, |A s t| * u t) * e s)) / u i * x i ^ 2 = ∑ i ∈ range n, e i * ((∑ i_1 ∈ terms, |A i i_1| * u i_1) * ∑ i_1 ∈ terms, |A i i_1| / u i_1 * x i_1 ^ 2)
  simp only [sum_div, sum_mul (range n), ← sum_comm (s := range n), mul_sum _ fun _ => _ * x _ ^ 2, ← mul_assoc]
  --> ⊢ ∑ x_1 ∈ range n, ∑ y ∈ terms, (|A x_1 y| * ∑ t ∈ terms, |A x_1 t| * u t) * e x_1 / u y * x y ^ 2 = ∑ x_1 ∈ range n, ∑ x_2 ∈ terms, (e x_1 * ∑ i ∈ terms, |A x_1 i| * u i) * (|A x_1 x_2| / u x_2) * x x_2 ^ 2
  congr! 2
  --> a✝¹ : x✝¹ ∈ range n;  a✝ : x✝ ∈ terms
  --> ⊢ (|A x✝¹ x✝| * ∑ t ∈ terms, |A x✝¹ t| * u t) * e x✝¹ / u x✝ * x x✝ ^ 2 = (e x✝¹ * ∑ i ∈ terms, |A x✝¹ i| * u i) * (|A x✝¹ x✝| / u x✝) * x x✝ ^ 2
  ring

namespace Columns.Ok
variable {it : Columns} (h : it.Ok q emphasis tuning) (hq : q.Ok)
include h

include hq in
theorem schur {A B : ℕ → Mat} (hA : q.near.Factors q.layers NODES A) (hB : q.far.Factors q.layers q.layers.leaves B) (x : ℕ → ℝ) :
    ∑ s ∈ range q.layers.size, cap 0 (emphasis s) * (∑ r ∈ range q.layers.size, q.layers.product (A 0) (B 0) s (r % q.layers.leaves * NODES + r / q.layers.leaves) * (X ^ q.faces r * x r)) ^ 2 ≤
      ∑ r ∈ range q.layers.size, cap 1 (it.weight r) * x r ^ 2 := by
  have near {i l} (hi hl) := h.factor .. ▸ Above.stored (hA.stores 0 two_pos i hi l hl)
  --> near : ∀ {i l : ℕ}, i < 256 → l < 256 → Above (it.factor q.near i l) |A 0 i l|
  have far {i l} (hi hl) := h.factor .. ▸ Above.stored (hB.stores 0 two_pos i hi l hl)
  --> far : ∀ {i l : ℕ}, i < q.layers.leaves → l < q.layers.leaves → Above (it.factor q.far i l) |B 0 i l|
  refine (schur_columns (u := fun r => (it.vector r + 1 : ℕ) / SCALE) (w := fun r => it.back.entry r / (it.vector r + 1 : ℕ)) (fun _ => by positivity) (by simp) (fun r hr => ?_) _).trans (sum_mono fun r _ => ?_)
  --> r : ℕ;  hr : r ∈ range q.layers.size
  --> ⊢ ∑ s ∈ range q.layers.size, |…| * ((∑ t ∈ range q.layers.size, |q.layers.product (A 0) (B 0) s (t % q.layers.leaves * 256 + t / q.layers.leaves)| * (↑(it.vector t + 1) / 1073741824)) * cap 0 (emphasis s)) ≤ ↑(it.back.entry r) / ↑(it.vector r + 1) * (↑(it.vector r + 1) / 1073741824)
  · obtain ⟨i, hi, j, hj, rfl⟩ := unpair (hq.layers.size ▸ mem_range.1 hr)
    --> i : ℕ;  hi : i < 256;  j : ℕ;  hj : j < q.layers.leaves
    --> hr : i * q.layers.leaves + j ∈ range q.layers.size
    --> ⊢ ∑ s ∈ range q.layers.size, |q.layers.product (A 0) (B 0) s ((i * q.layers.leaves + j) % q.layers.leaves * 256 + (i * q.layers.leaves + j) / q.layers.leaves)| * … ≤ ↑(it.back.entry (i * q.layers.leaves + j)) / ↑(it.vector (i * q.layers.leaves + j) + 1) * (↑(it.vector (i * q.layers.leaves + j) + 1) / 1073741824)
    have stressed (l) (hl : l < NODES) (k) (hk : k < q.layers.leaves) : Above (it.stressed (l * q.layers.leaves + k))
        ((∑ i ∈ range NODES, ∑ j ∈ range q.layers.leaves, |A 0 l i| * |B 0 k j| * ((it.vector (i * q.layers.leaves + j) + 1 : ℕ) / SCALE)) * cap 0 (emphasis (l * q.layers.leaves + k))) := by
      have first := (h.leaves ▸ h.image).above (c := 0) hl hk (fun _ => near hl) (fun _ => far hk) fun _ _ _ _ => .self
      --> first : Above (it.image.entry ((0 * 256 + l) * q.layers.leaves + k)) (∑ l_1 ∈ range 256, ∑ h ∈ range q.layers.leaves, |A 0 l l_1| * |B 0 k h| * (↑(it.vector (l_1 * q.layers.leaves + h) + 1) / 1073741824))
      rw [zero_mul, zero_add] at first
      --> first : Above (it.image.entry (l * q.layers.leaves + k)) …
      generalize l * _ + k = s at *
      --> s : ℕ;  first : Above (it.image.entry s) …  ⊢ Above (it.stressed s) (… * cap 0 (emphasis s))
      have second : cap 0 (emphasis s) * 2 ^ 16 ≤ antilog (198656 + emphasis s) := (le_antilog _).trans' (by rw [two_pow_eq]; /-> ⊢ cap 0 (emphasis s) * lv (128 * ↑16) ≤ lv (↑(198656 + emphasis s) - 196608) -/ levels)
      exact (first.mul (n := antilog (198656 + emphasis s) * 16384) ⟨by rw [abs_of_nonneg cap_nn]; push_cast; linarith only [second]⟩).mono (by rw [h.stressed, ← mul_assoc]; /-> ⊢ it.image.entry s * antilog (198656 + emphasis s) * 16384 / 1073741824 + 1 ≤ it.image.entry s * antilog (198656 + emphasis s) / 65536 + 1 -/ omega)
    have := ((h.leaves ▸ h.back).above (c := 0) hi hj (fun _ hl => near hl hi) (fun _ hk => far hk hj) stressed).real
    --> this : ∑ l ∈ range 256, ∑ h ∈ range q.layers.leaves, |A 0 l i| * |B 0 h j| * ((∑ i ∈ range 256, ∑ j ∈ range q.layers.leaves, |A 0 l i| * |B 0 h j| * (↑(it.vector (i * q.layers.leaves + j) + 1) / 1073741824)) * cap 0 (emphasis (l * q.layers.leaves + h))) ≤ ↑(it.back.entry ((0 * 256 + i) * q.layers.leaves + j)) / 1073741824
    rw [zero_mul, zero_add] at this
    --> this : … ≤ ↑(it.back.entry (i * q.layers.leaves + j)) / 1073741824
    rw [div_mul_div_cancel₀ (by positivity)]
    --> ⊢ … ≤ … / 1073741824
    refine this.trans_eq' ?_
    --> ⊢ ∑ l ∈ range 256, ∑ h ∈ range q.layers.leaves, |A 0 l i| * |B 0 h j| * ((∑ i ∈ range 256, ∑ j ∈ range q.layers.leaves, |A 0 l i| * |B 0 h j| * (↑(it.vector (i * q.layers.leaves + j) + 1) / 1073741824)) * cap 0 (emphasis (l * q.layers.leaves + h))) = …
    simp +contextual only [hq.sum_columns, Layers.product, abs_mul, divmod hi, divmod hj, fun {k n} (lt : k ∈ range n) => divmod (mem_range.1 lt)]
  --> r : ℕ;  x✝ : r < q.layers.size
  --> ⊢ ↑(it.back.entry r) / ↑(it.vector r + 1) * (X ^ q.faces r * x r) ^ 2 ≤ cap 1 (it.weight r) * x r ^ 2
  have le : (it.back.entry r / (it.vector r + 1 : ℕ) : ℝ) ≤ ((it.back.entry r * 65536 / (it.vector r + 1) : ℕ) + 1) * dyadic 496 := by
    have := (div_near (it.back.entry r * 65536) (it.vector r).succ_pos).2
    --> this : ↑(it.back.entry r * 65536) + 1 ≤ (↑(it.back.entry r * 65536 / (it.vector r).succ) + 1) * ↑(it.vector r).succ
    rw [Nat.cast_mul, Nat.cast_ofNat] at this
    --> this : ↑(it.back.entry r) * 65536 + 1 ≤ (↑(it.back.entry r * 65536 / (it.vector r).succ) + 1) * ↑(it.vector r).succ
    rw [div_le_iff₀ (by positivity), dyadic_inv 496 16]
    --> ⊢ ↑(it.back.entry r) ≤ (↑(it.back.entry r * 65536 / (it.vector r + 1)) + 1) * (1 / 2 ^ 16) * ↑(it.vector r + 1)
    linarith only [this]
  rw [mul_pow, ← mul_assoc, ← pow_mul', mul_comm _ (X ^ _), h.weight]
  --> ⊢ X ^ (2 * q.faces r) * (↑(it.back.entry r) / ↑(it.vector r + 1)) * x r ^ 2 ≤ cap 1 (logAbove (it.back.entry r * 65536 / (it.vector r + 1)) + 30720 - 442 * q.faces r) * x r ^ 2
  gcongr
  --> ⊢ X ^ (2 * q.faces r) * (↑(it.back.entry r) / ↑(it.vector r + 1)) ≤ cap 1 (logAbove (it.back.entry r * 65536 / (it.vector r + 1)) + 30720 - 442 * q.faces r)
  exact ((((((Lev.succ _).mul (.dyadic 496)).bound ((abs_of_nonneg (by positivity)).trans_le le)).mono (m := 1) (l := logAbove (it.back.entry r * 65536 / (it.vector r + 1)) + 30720)).bonds _).mono).real

lemma weight_le (two : test < 2) (e : s = r ∨ s = mirrorColumn q.layers r 1) : letI scale := q.far.height (r % q.layers.leaves)
    cap 1 (it.weight s) * scale ^ 2 * (if test = 0 then scale ^ 2 else cap 1 (tuning SQUARE_WEIGHT)) ≤ cap 1 (it.leaf r test) := by
  simp only [h.leaf, h.leafWeights, mul_comm 2 r, divmod two, h.leaves]
  --> ⊢ … ≤ cap 1 ((max (it.weight r) (it.weight (mirrorColumn q.layers r 1)) + 2 * q.far.scale (r % q.layers.leaves) + if test = 0 then 2 * q.far.scale (r % q.layers.leaves) else tuning 7 + 32768) - 131072)
  obtain rfl | rfl := e <;> split_ifs <;> levels

lemma node_eq (hl : l ≤ q.layers.leaves) (lt : test < 3) : it.node i l test = it.overLeaves (test % 2) (test / 2 * INFLATED) i l := by
  simp only [h.node, h.nodeWeights, h.leaves, mul_comm 3, divmod lt, divmod (Nat.lt_add_one_of_le hl)]

lemma le_node (hl : l ≤ q.layers.leaves) (two : test < 2) : ∑ j ∈ range q.layers.leaves, cap 1 (it.leaf (i * q.layers.leaves + j) test) * q.far.bound j l ^ 2 ≤ cap 1 (it.node i l test) := by
  simp only [h.node_eq hl (Nat.lt_succ_of_lt two), h.overLeaves, Nat.mod_eq_of_lt two, Nat.div_eq_of_lt two, zero_mul, if_true, h.leaves]
  --> ⊢ … ≤ cap 1 ((total 3 (range q.layers.leaves) fun j => it.leaf (i * q.layers.leaves + j) test + 2 * (q.far.number j l).level) - 65536)
  exact le_reduced 3 (sum_le_total fun _ _ => by levels)

lemma le_block : ∑ j ∈ range q.layers.leaves, cap 1 (it.leaf (i * q.layers.leaves + j) test) * q.far.height j ^ 2 ≤ cap 1 (it.block i test) := by
  simp only [h.block, h.overLeaves, one_ne_zero, if_true, if_false, h.leaves]
  --> ⊢ … ≤ cap 1 ((total 3 (range q.layers.leaves) fun j => it.leaf (i * q.layers.leaves + j) test + 2 * q.far.scale j) - 65536)
  exact le_reduced 3 (sum_le_total fun _ _ => by levels)

include hq in
theorem inflated {column : ℕ → ℕ} (inj : Set.InjOn column terms) (le : ∀ t ∈ terms, column t ≤ q.layers.leaves) (x : ℕ → ℝ) :
    ∑ j ∈ range q.layers.leaves, cap 1 (it.leaf (i * q.layers.leaves + j) 0) * (∑ t ∈ terms, q.far.exact j (column t) * x t) ^ 2 ≤ ∑ t ∈ terms, cap 1 (it.node i (column t) INFLATED) * x t ^ 2 := by
  refine schur_columns (u := fun t => cap 1 (it.balance (column t))) (fun _ => cap_pos ..) (by simp) (fun t ht => ?_) x
  --> t : ℕ;  ht : t ∈ terms
  --> ⊢ ∑ s ∈ range q.layers.leaves, |q.far.exact s (column t)| * ((∑ t ∈ terms, |q.far.exact s (column t)| * cap 1 (it.balance (column t))) * cap 1 (it.leaf (i * q.layers.leaves + s) 0)) ≤ cap 1 (it.node i (column t) 2) * cap 1 (it.balance (column t))
  simp only [h.node_eq (le t ht) (lt_add_one 2), h.overLeaves, Nat.reduceMod, Nat.reduceDiv, one_mul, Nat.reduceEqDiff, if_false, h.leaves]
  --> ⊢ … ≤ cap 1 ((total 3 (range q.layers.leaves) fun j => it.leaf (i * q.layers.leaves + j) 0 + ((q.far.number j (column t)).level + it.spread j - (it.balance (column t) + 32768))) - 65536) * cap 1 (it.balance (column t))
  rw [← div_le_iff₀ (cap_pos ..), sum_div]
  --> ⊢ ∑ i_1 ∈ range q.layers.leaves, |q.far.exact i_1 (column t)| * ((∑ t ∈ terms, |q.far.exact i_1 (column t)| * cap 1 (it.balance (column t))) * cap 1 (it.leaf (i * q.layers.leaves + i_1) 0)) / cap 1 (it.balance (column t)) ≤ …
  refine le_reduced 3 (sum_le_total fun j hj => ?_)
  --> j : ℕ;  hj : j ∈ range q.layers.leaves
  --> ⊢ |q.far.exact j (column t)| * ((∑ t ∈ terms, |q.far.exact j (column t)| * cap 1 (it.balance (column t))) * cap 1 (it.leaf (i * q.layers.leaves + j) 0)) / cap 1 (it.balance (column t)) ≤ cap 3 (it.leaf (i * q.layers.leaves + j) 0 + …)
  have spread : ∑ t ∈ terms, |q.far.exact j (column t)| * cap 1 (it.balance (column t)) ≤ cap 3 (it.spread j) := h.spread j ▸ (sum_le_total fun _ _ => le_rfl).trans' <|
    sum_le_of_inj column inj (by simp) fun t ht => ⟨by simp [h.leaves, le t ht], by grw [hq.far.le_bound (mem_range.1 hj) (le t ht)]; /-> ht✝ : t✝ ∈ terms  ⊢ q.far.bound j (column t) * cap 1 (it.balance (column t)) ≤ cap 3 ((q.far.number j (column t)).level + it.balance (column t) + 32768) -/ levels⟩
  grw [spread, hq.far.le_bound (mem_range.1 hj) (le t ht)]
  --> ⊢ q.far.bound j (column t) * (cap 3 (it.spread j) * …) / cap 1 (it.balance (column t)) ≤ …
  levels

lemma le_slice (two : test < 2) : ∑ i ∈ range NODES, q.near.bound i (s % NODES) ^ 2 * cap 1 (it.node i (s / NODES) test) * q.near.height i ^ (4 - 2 * test) ≤ cap 1 (it.slice s test) := by
  simp only [h.slice]
  --> ⊢ … ≤ cap 1 ((total 3 (range 256) fun i => 2 * (q.near.number i (s % 256)).level + it.node i (s / 256) test + (4 - 2 * test) * q.near.scale i - (4 - 2 * test) * 32768) - 65536)
  exact le_reduced 3 (sum_le_total fun _ _ => by interval_cases test <;> simp only [Nat.reduceMul, Nat.reduceSub] <;> levels)

end Columns.Ok

def View.spread (v : View) (q : Site) (exponent : ℕ) (size : ℕ → ℕ) (i k : ℕ) : ℝ :=
  ∑ r ∈ members v.firstLine k, (q.near.bound i (v.slice r % NODES) * cap 1 (q.far.column (v.slice r / NODES))) ^ exponent * cap 1 (size r)

@[simp] lemma View.spread_nn : 0 ≤ v.spread q n term i k := by unfold spread Gate.bound; /-> ⊢ 0 ≤ ∑ r ∈ members v.firstLine k, (cap 1 (q.near.number i (v.slice r % 256)).level * cap 1 (q.far.column (v.slice r / 256))) ^ n * cap 1 (term r) -/ nonneg

namespace View.Ok
variable (h : v.Ok q.layers) (hq : q.Ok)
include h

lemma slice_lt (hk : k < v.orbits) (hr : r ∈ members v.firstLine k) : v.slice r < q.layers.size + 1 := (h.line_lt ((h.mem hk).1 hr).1).2

lemma sum_members {M : Type} [AddCommMonoid M] (hk : k < v.orbits) (f : ℕ → M) (zero : ∀ s < q.layers.size + 1, v.Absent k s → f s = 0) :
    ∑ r ∈ members v.firstLine k, f (v.slice r) = ∑ s ∈ range (q.layers.size + 1), f s := by
  convert h.sum_lines (fun j s => if j = k then f s else 0) (by grind) using 1
  --> ⊢ ∑ r ∈ members v.firstLine k, f (v.slice r) = ∑ r ∈ range v.lines, if v.orbit r = k then f (v.slice r) else 0
  · exact .trans (sum_congr (by ext; simp [h.mem hk]) fun _ _ => rfl) (sum_filter ..)
  --> ⊢ … = ∑ k_1 ∈ range v.orbits, ∑ s ∈ range (q.layers.size + 1), if k_1 = k then f s else 0
  · simp [hk]

lemma part_absent {w : ℕ → ℝ} {a : v.states} (e : a = 2 * k) (hs : s < q.layers.size + 1) (absent : v.Absent k s) : v.part q.layers w s a = 0 :=
  funext fun b => by simpa [← e] using h.absent (x := Pi.single b 1) (w := w) (by have := state_lt a; omega) hs absent

lemma part_line (w : ℕ → ℝ) (hr : r < v.lines) {a : v.states} (e : a = 2 * v.orbit r) (b : v.states) :
    v.part q.layers w (v.slice r) a b = ∑ t ∈ members v.firstEntry r with b = (v.entry t).column, (-1) ^ (v.entry t).sign * w (v.entry t).source := by
  rw [sum_filter]
  --> ⊢ v.part q.layers w (v.slice r) a b = ∑ a ∈ members v.firstEntry r, if ↑b = (v.entry a).column then (-1) ^ (v.entry a).sign * w (v.entry a).source else 0
  refine .trans (by simp [← e]) ((h.line (w := w) (x := Pi.single b 1) hr).trans (sum_congr rfl fun t ht => ?_))
  --> t : ℕ;  ht : t ∈ members v.firstEntry r
  --> ⊢ w (v.entry t).source * v.term (v.entry t) (Pi.single b 1) = if ↑b = (v.entry t).column then (-1) ^ (v.entry t).sign * w (v.entry t).source else 0
  simp [View.term, vec, state_eq ⟨_, (h.entry hr ht).1⟩, mul_comm]

lemma sum_entries (hr : r < v.lines) (f : ℕ → ℕ → ℝ) : ∑ b : v.states, ∑ t ∈ members v.firstEntry r with b = (v.entry t).column, f t b = ∑ t ∈ members v.firstEntry r, f t (v.entry t).column := by
  simp only [sum_filter, sum_comm (s := univ)]
  --> ⊢ (∑ y ∈ members v.firstEntry r, ∑ x, if ↑x = (v.entry y).column then f y ↑x else 0) = …
  exact sum_congr rfl fun t ht => (sum_coe_sort v.states fun b => if b = _ then f t b else 0).trans (by simp [(h.entry hr ht).1])

include hq

lemma G_row (hr : r < q.layers.size) (hk : k < v.orbits) {a : v.states} (e : a = 2 * k) : v.G q r a = ∑ l ∈ members v.firstLine k, q.Q r (v.slice l) • v.B q.layers (v.slice l) a := by
  rw [h.sum_members hk (fun s => q.Q r s • v.B q.layers s a) fun s hs absent => by rw [B, h.part_absent e hs absent, smul_zero], G, h.matrix_eq]
  --> ⊢ (∑ s ∈ range (q.layers.size + 1), q.Q r s • v.part q.layers v.value s) a = ∑ s ∈ range (q.layers.size + 1), q.Q r s • v.B q.layers s a
  exact Finset.sum_apply ..

lemma le_spread (hr : r < q.layers.size) (hk : k < v.orbits) :
    ∑ l ∈ members v.firstLine k, q.bound r (v.slice l) ^ n * cap 1 (term l) ≤ v.spread q n term (r / q.layers.leaves) k * q.far.height (r % q.layers.leaves) ^ n := by
  rw [spread, sum_mul]
  --> ⊢ … ≤ ∑ i ∈ members v.firstLine k, (q.near.bound (r / q.layers.leaves) (v.slice i % 256) * cap 1 (q.far.column (v.slice i / 256))) ^ n * cap 1 (term i) * …
  refine sum_le_sum fun l hl => ?_
  --> l : ℕ;  hl : l ∈ members v.firstLine k
  --> ⊢ … ≤ (q.near.bound (r / q.layers.leaves) (v.slice l % 256) * cap 1 (q.far.column (v.slice l / 256))) ^ n * cap 1 (term l) * …
  rw [mul_right_comm, ← mul_pow, Site.bound, Layers.product]
  --> ⊢ (… * q.far.bound (r % q.layers.leaves) (v.slice l / 256)) ^ n * cap 1 (term l) ≤ (q.near.bound (r / q.layers.leaves) (v.slice l % 256) * … * q.far.height (r % q.layers.leaves)) ^ n * cap 1 (term l)
  have := hq.far.bounded _ (hq.layers.column_lt hr).2 _ (hq.slice_le (h.slice_lt hk hl)).2
  --> this : (q.far.number (r % q.layers.leaves) (v.slice l / 256)).level + 32768 ≤ q.far.scale (r % q.layers.leaves) + q.far.column (v.slice l / 256) ∧ (q.far.number (r % q.layers.leaves) (v.slice l / 256)).level + q.far.profile (r % q.layers.leaves) ≤ q.far.peak (v.slice l / 256) + 32768
  unfold Gate.bound
  --> ⊢ (cap 1 (q.near.number (r / q.layers.leaves) (v.slice l % 256)).level * cap 1 (q.far.number (r % q.layers.leaves) (v.slice l / 256)).level) ^ n * cap 1 (term l) ≤ (cap 1 (q.near.number (r / q.layers.leaves) (v.slice l % 256)).level * … * q.far.height (r % q.layers.leaves)) ^ n * cap 1 (term l)
  gcongr ?_ ^ _ * _
  --> ⊢ … * … ≤ … * q.far.height (r % q.layers.leaves)
  levels

end View.Ok

namespace Spread.Ok
variable {it : Spread} (h : it.Ok q v n term)
include h

lemma le_weighted (factor : ℕ → ℕ) : (cap 1 (factor (v.slice r % NODES)) * cap 1 (q.far.column (v.slice r / NODES))) ^ n * cap 1 (term r) ≤ cap (1 + n) (it.weighted factor r) := by
  simp only [h.weighted, h.line, divmod ((v.slice r).mod_lt (y := NODES) (by decide))]
  --> ⊢ … ≤ cap (1 + n) (term r + n * q.far.column (v.slice r / 256) - n * 32768 + n * factor (v.slice r % 256))
  exact ((((Lev.self.mul .self).pow n).mul .self).mono (by rw [mul_add n]; omega)).real

lemma le_bound : v.spread q n term i k ≤ cap 1 (it.bound i k) := by
  rw [h.bound]
  --> ⊢ v.spread q n term i k ≤ cap 1 (let row := q.near.number i; totalBelow (it.rough k + n * q.near.scale i) (members v.firstLine k) (it.weighted fun l => (row l).level) - n * 32768)
  exact le_reduced (1 + n) (le_totalBelow fun _ _ => h.le_weighted fun l => (q.near.number i l).level)

lemma le_rough (hq : q.Ok) (hi : i < NODES) : v.spread q n term i k ≤ cap 1 (it.rough k) * q.near.height i ^ n := by
  grw [h.rough, ← le_reduced (1 + n) (sum_le_total fun _ _ => h.le_weighted _), sum_mul]
  --> ⊢ v.spread q n term i k ≤ ∑ i_1 ∈ members v.firstLine k, (cap 1 (q.near.column (v.slice i_1 % 256)) * cap 1 (q.far.column (v.slice i_1 / 256))) ^ n * cap 1 (term i_1) * q.near.height i ^ n
  refine sum_le_sum fun r _ => ?_
  --> r : ℕ;  x✝ : r ∈ members v.firstLine k
  --> ⊢ (q.near.bound i (v.slice r % 256) * cap 1 (q.far.column (v.slice r / 256))) ^ n * cap 1 (term r) ≤ (cap 1 (q.near.column (v.slice r % 256)) * cap 1 (q.far.column (v.slice r / 256))) ^ n * cap 1 (term r) * q.near.height i ^ n
  rw [mul_right_comm, ← mul_pow, Gate.bound]
  --> ⊢ (cap 1 (q.near.number i (v.slice r % 256)).level * …) ^ n * cap 1 (term r) ≤ (… * … * q.near.height i) ^ n * cap 1 (term r)
  have := hq.near.bounded i hi (v.slice r % NODES) (by omega)
  --> this : (q.near.number i (v.slice r % 256)).level + 32768 ≤ q.near.scale i + q.near.column (v.slice r % 256) ∧ (q.near.number i (v.slice r % 256)).level + q.near.profile i ≤ q.near.peak (v.slice r % 256) + 32768
  gcongr ?_ ^ _ * _
  --> ⊢ … * … ≤ … * q.near.height i
  levels

end Spread.Ok

namespace View

def sources (v : View) : Finset ℕ := (range v.lines).biUnion fun r => (members v.firstEntry r).image fun t => (v.entry t).source

def piece (v : View) (layers : Layers) (s u : ℕ) : Matrix v.states v.states ℝ := v.part layers (fun k => if k = u then v.value k else 0) s

lemma Ok.pieces (h : v.Ok q.layers) (hr : r < v.lines) {a : v.states} (e : a = 2 * v.orbit r) (b : v.states) (P : ℕ → Prop) [DecidablePred P] :
    letI size := ∑ u ∈ v.sources with P (v.item u).level, |v.piece q.layers (v.slice r) u a b|
    letI entries := {t ∈ {t ∈ members v.firstEntry r | b = (v.entry t).column} | P (v.entry t).level}
    |∑ t ∈ entries, valueOf v (v.entry t)| ≤ size ∧ size ≤ ∑ t ∈ entries, cap 1 (v.entry t).level := by
  have group (f : ℕ → ℝ) : ∑ t ∈ {t ∈ members v.firstEntry r | b = (v.entry t).column} with P (v.entry t).level, f t =
      ∑ u ∈ v.sources with P (v.item u).level, ∑ t ∈ {t ∈ members v.firstEntry r | b = (v.entry t).column} with (v.entry t).source = u, f t := by
    rw [sum_fiberwise_eq_sum_filter]
    --> ⊢ … = ∑ i ∈ … with (v.entry i).source ∈ {u ∈ v.sources | P (v.item u).level}, f i
    refine sum_congr (filter_congr fun t ht => ?_) fun _ _ => rfl
    --> t : ℕ;  ht : t ∈ {t ∈ members v.firstEntry r | ↑b = (v.entry t).column}
    --> ⊢ P (v.entry t).level ↔ (v.entry t).source ∈ {u ∈ v.sources | P (v.item u).level}
    replace ht := (mem_filter.1 ht).1
    --> ht : t ∈ members v.firstEntry r
    rw [mem_filter, (h.entry hr ht).2.2]
    --> ⊢ P (v.item (v.entry t).source).level ↔ (v.entry t).source ∈ v.sources ∧ P (v.item (v.entry t).source).level
    exact (and_iff_right (mem_biUnion.2 ⟨r, mem_range.2 hr, mem_image_of_mem _ ht⟩)).symm
  have eq (u) : v.piece q.layers (v.slice r) u a b = ∑ t ∈ {t ∈ members v.firstEntry r | b = (v.entry t).column} with (v.entry t).source = u, valueOf v (v.entry t) := by
    simp +contextual only [piece, h.part_line _ hr e, sum_filter, h.valueOf_eq hr, mul_ite, mul_zero]
  simp only [group, eq]
  exact ⟨abs_sum_le_sum_abs .., sum_le_sum fun u _ => norm_sum_le_of_le (E := ℝ) _ fun t ht => (h.means hr (mem_filter.1 (mem_filter.1 ht).1).1).exact.le⟩

abbrev scales (v : View) (probe : ℕ → ℕ) (b : v.states) : ℝ := lowLevel (probe (b / 2))

end View

namespace Masses.Ok
variable {it : Masses} (h : it.Ok q v probe emphasis tuning) (hq : q.Ok) (hv : v.Ok q.layers)

def rowMass (_ : it.Ok q v probe emphasis tuning) : Mat := v.spread q 2 it.effects.mass

def secondSize (_ : it.Ok q v probe emphasis tuning) (r : ℕ) : ℕ := lineTotal v r (fun level k => level + (it.effects.first.rough k + ONE + 1) / 2) - ONE

def partnerMass (test i k : ℕ) : ℝ := if test = 0 then (v.spread q 1 h.secondSize i k * q.near.height i) ^ 2 else h.rowMass i k

def effect (r k : ℕ) : ℝ := ∑ test ∈ range 2, h.partnerMass test (r / q.layers.leaves) k * cap 1 (it.columns.leaf r test)

@[simp] lemma rowMass_nn : 0 ≤ h.rowMass i k := View.spread_nn

@[simp] lemma partnerMass_nn : 0 ≤ h.partnerMass test i k := ite_nonneg (sq_nonneg _) h.rowMass_nn

lemma effect_nn : 0 ≤ h.effect r k := sum_nonneg fun _ _ => mul_nonneg h.partnerMass_nn cap_nn

lemma le_norm (hk : k < v.orbits) : h.rowMass i k ≤ cap 1 (it.norm i k) := by simpa only [h.norm, h.norms, divmod hk, rowMass] using h.effects.first.le_bound

lemma le_partner (hk : k < v.orbits) : h.partnerMass test i k ≤ cap 1 (it.partner i k test) := by
  simp only [partnerMass, h.partner, h.squares, divmod hk]
  --> ⊢ (if test = 0 then (v.spread q 1 h.secondSize i k * q.near.height i) ^ 2 else h.rowMass i k) ≤ cap 1 (if test = 0 then 2 * (it.effects.second.bound i k + q.near.scale i) - 98304 else it.norm i k)
  split_ifs
  --> h✝ : test = 0  ⊢ … ≤ cap 1 (… - 98304)
  exacts [(((Lev.of_le View.spread_nn h.effects.second.le_bound).mul .self).pow 2).mono.real, h.le_norm hk]

lemma sum_effect (f : ℕ → ℝ) {level : ℕ → ℕ} (le : ∀ test < 2, ∑ j ∈ range q.layers.leaves, cap 1 (it.columns.leaf (i * q.layers.leaves + j) test) * f j ≤ cap 1 (level test)) :
    ∑ j ∈ range q.layers.leaves, h.effect (i * q.layers.leaves + j) k * f j ≤ ∑ test ∈ range 2, h.partnerMass test i k * cap 1 (level test) := by
  refine (sum_mono fun test two => mul_le_mul_of_nonneg_left (le test two) h.partnerMass_nn).trans_eq' ?_
  --> ⊢ ∑ i_1 ∈ range 2, h.partnerMass i_1 i k * ∑ j ∈ range q.layers.leaves, cap 1 (it.columns.leaf (i * q.layers.leaves + j) i_1) * f j = …
  simp only [mul_sum, sum_comm (s := range 2)]
  --> ⊢ ∑ y ∈ range q.layers.leaves, ∑ x ∈ range 2, h.partnerMass x i k * (cap 1 (it.columns.leaf (i * q.layers.leaves + y) x) * f y) = …
  exact sum_ext fun j hj => by simp only [effect, divmod hj, sum_mul, mul_assoc]

lemma le_both (hk : k < v.orbits) (level : ℕ → ℕ) : ∑ test ∈ range 2, h.partnerMass test i k * cap 1 (level test) ≤ cap 2 (ofBothTests fun test => it.partner i k test + level test) := by
  grw [sum_range_succ, sum_range_one, h.le_partner hk, h.le_partner hk, cap_mul, cap_mul, cap_plus, ofBothTests]

/-- The share of line `(a, s)` in the state `b`. -/
def portion (_ : it.Ok q v probe emphasis tuning) (s : ℕ) (a b : v.states) : ℝ :=
  (∑ u ∈ v.sources, |v.piece q.layers s u a b|) * (cap 1 (it.share a s (mirrorSlice q.layers s 1)) * (v.scales probe b ^ 2 / cap 1 (it.load (b / 2))))

def frame (a b : v.states) : ℝ := ∑ s ∈ range (q.layers.size + 1), h.portion s a b

def entryMass (_ : it.Ok q v probe emphasis tuning) (r t : ℕ) : ℝ := cap 1 (v.entry t).level * cap 1 (it.load ((v.entry t).column / 2)) / cap 1 (it.lineShare r)

include hq hv in
lemma frame_image (two : half < 2) (a b) : h.frame (v.image half a) (v.image half b) = h.frame a b := by
  refine (hq.layers.all.sum two _).symm.trans (sum_ext fun s hs => ?_)
  --> s : ℕ;  hs : s < q.layers.size + 1
  --> ⊢ h.portion (mirrorSlice q.layers s half) ((v.image half) a) ((v.image half) b) = h.portion s a b
  have : it.share (v.image half a) (mirrorSlice q.layers s half) (mirrorSlice q.layers (mirrorSlice q.layers s half) 1) = it.share a s (mirrorSlice q.layers s 1) := by
    simp only [h.share, View.image_facts]
    --> ⊢ it.chosen (↑a / 2) (if v.kind (↑a / 2) ≠ 0 then min (mirrorSlice q.layers s half) … else if ↑((v.image half) a) % 2 = 0 then mirrorSlice q.layers s half else mirrorSlice q.layers (mirrorSlice q.layers s half) 1) = it.chosen (↑a / 2) (if v.kind (↑a / 2) ≠ 0 then min s (mirrorSlice q.layers s 1) else if ↑a % 2 = 0 then s else mirrorSlice q.layers s 1)
    congr 1
    --> ⊢ … = if v.kind (↑a / 2) ≠ 0 then min s (mirrorSlice q.layers s 1) else …
    obtain rfl | rfl := two_cases two <;> simp only [hq.layers.all.zero hs, hq.layers.all.back hs, View.image_val, stateOf, flip_div] <;> unfold flip <;> split_ifs <;> omega
  simp only [portion, this, View.scales, View.image_facts, View.piece, (hv.reflects hs two).apply]
  simp [View.sign]

include hv

theorem line (hr : r < v.lines) {a : v.states} (e : a = 2 * v.orbit r) (P : ℕ → ℕ → Prop) [DecidableRel P] :
    Pruned (v.scales probe) (h.portion (v.slice r) a) (v.B q.layers (v.slice r) a) (∑ t ∈ members v.firstEntry r with P (v.entry t).column (v.entry t).level, valueOf v (v.entry t) • v.vec (v.entry t).column)
      (cap 1 (it.effects.mass r)) (∑ t ∈ members v.firstEntry r with ¬P (v.entry t).column (v.entry t).level, h.entryMass r t) := by
  let ratio (b : ℕ) := cap 1 (it.lineShare r) * (lowLevel (probe (b / 2)) ^ 2 / cap 1 (it.load (b / 2)))
  have entries (P : ℕ → ℕ → Prop) [DecidableRel P] (b : v.states) : (∑ t ∈ members v.firstEntry r with P (v.entry t).column (v.entry t).level, valueOf v (v.entry t) • v.vec (v.entry t).column) b =
      ∑ t ∈ {t ∈ members v.firstEntry r | b = (v.entry t).column} with P b (v.entry t).level, valueOf v (v.entry t) := by
    rw [Finset.sum_apply]
    --> ⊢ ∑ c ∈ members v.firstEntry r with P (v.entry c).column (v.entry c).level, (valueOf v (v.entry c) • v.vec (v.entry c).column) b = …
    simp only [sum_filter]
    --> ⊢ (∑ a ∈ members v.firstEntry r, if P (v.entry a).column (v.entry a).level then (valueOf v (v.entry a) • v.vec (v.entry a).column) b else 0) = ∑ a ∈ members v.firstEntry r, if ↑b = (v.entry a).column then if P (↑b) (v.entry a).level then valueOf v (v.entry a) else 0 else 0
    exact sum_congr rfl fun t ht => by by_cases c : b = (v.entry t).column <;> simp [View.vec, View.state_eq ⟨_, (hv.entry hr ht).1⟩, c]
  have part (P : ℕ → ℕ → Prop) [DecidableRel P] : Framed (v.scales probe) (fun b => (∑ u ∈ v.sources with P b (v.item u).level, |v.piece q.layers (v.slice r) u a b|) * ratio b)
      (∑ t ∈ members v.firstEntry r with P (v.entry t).column (v.entry t).level, valueOf v (v.entry t) • v.vec (v.entry t).column) (∑ t ∈ members v.firstEntry r with P (v.entry t).column (v.entry t).level, h.entryMass r t) := by
    have cone (b) := (hv.pieces hr e b (P b)).elim fun low high => (Cone.of_le low (low.trans high)).mul (.inv (p := ratio b) (by have := lowLevel_pos (probe (b / 2)); positivity))
    --> cone : ∀ (b : ↥v.states), Cone ((∑ u ∈ v.sources with P (↑b) (v.item u).level, |v.piece q.layers (v.slice r) u a b|) * ratio ↑b) ((∑ t ∈ {t ∈ members v.firstEntry r | ↑b = (v.entry t).column} with P (↑b) (v.entry t).level, valueOf v (v.entry t)) * 1) ((∑ t ∈ {t ∈ members v.firstEntry r | ↑b = (v.entry t).column} with P (↑b) (v.entry t).level, cap 1 (v.entry t).level) * (ratio ↑b)⁻¹)
    simp only [mul_one, ← entries P] at cone
    --> cone : ∀ (b : ↥v.states), Cone … ((∑ t ∈ members v.firstEntry r with P (v.entry t).column (v.entry t).level, valueOf v (v.entry t) • v.vec (v.entry t).column) b) …
    refine ⟨_, cone, le_of_eq ?_⟩
    --> ⊢ ∑ i, v.scales probe i ^ 2 * ((∑ t ∈ {t ∈ members v.firstEntry r | ↑i = (v.entry t).column} with P (↑i) (v.entry t).level, cap 1 (v.entry t).level) * (ratio ↑i)⁻¹) = ∑ t ∈ members v.firstEntry r with …, h.entryMass r t
    simp only [sum_filter fun _ => P _ _, sum_mul, mul_sum]
    --> ⊢ ∑ x, ∑ i ∈ members v.firstEntry r with ↑x = (v.entry i).column, v.scales probe x ^ 2 * ((if P (↑x) (v.entry i).level then cap 1 (v.entry i).level else 0) * (ratio ↑x)⁻¹) = ∑ a ∈ members v.firstEntry r, if P (v.entry a).column (v.entry a).level then h.entryMass r a else 0
    refine (hv.sum_entries hr fun t b => lowLevel (probe (b / 2)) ^ 2 * ((if P b (v.entry t).level then cap 1 (v.entry t).level else 0) * (ratio b)⁻¹)).trans (sum_congr rfl fun t _ => ?_)
    --> t : ℕ;  x✝ : t ∈ members v.firstEntry r
    --> ⊢ lowLevel (probe ((v.entry t).column / 2)) ^ 2 * ((if P (v.entry t).column (v.entry t).level then cap 1 (v.entry t).level else 0) * (ratio (v.entry t).column)⁻¹) = if P (v.entry t).column (v.entry t).level then h.entryMass r t else 0
    have := lowLevel_pos (probe ((v.entry t).column / 2))
    --> this : 0 < lowLevel (probe ((v.entry t).column / 2))
    split_ifs <;> simp only [ratio, entryMass] <;> field
  refine ⟨_, _, (part P).mono (fun b => le_of_eq ?_) (by simp) ?_, (part (¬P · ·)).mono (fun _ => le_rfl) (fun b => ?_) le_rfl, le_rfl⟩
  --> b : ↥v.states
  --> ⊢ (∑ u ∈ v.sources with P (↑b) (v.item u).level, |v.piece q.layers (v.slice r) u a b|) * ratio ↑b = (h.portion (v.slice r) a - fun x => (∑ u ∈ v.sources with ¬P (↑x) (v.item u).level, |v.piece q.layers (v.slice r) u a x|) * ratio ↑x) b
  · rw [Pi.sub_apply, eq_sub_iff_add_eq, ← add_mul, sum_filter_add_sum_filter_not, portion, e, ← h.lineShare]
  --> ⊢ ∑ t ∈ members v.firstEntry r with …, h.entryMass r t ≤ cap 1 (it.effects.mass r) - ∑ t ∈ members v.firstEntry r with …, h.entryMass r t
  · simp only [le_sub_iff_add_le, sum_filter_add_sum_filter_not, h.effects.mass]
    --> ⊢ ∑ t ∈ members v.firstEntry r, h.entryMass r t ≤ cap 1 ((lineTotal v r fun level k => level + it.load k) - it.lineShare r)
    simp only [entryMass, ← sum_div]
    --> ⊢ (∑ i ∈ members v.firstEntry r, cap 1 (v.entry i).level * cap 1 (it.load ((v.entry i).column / 2))) / cap 1 (it.lineShare r) ≤ …
    exact ((Lev.total fun _ _ => Lev.self.mul .self).div _).real
  --> b : ↥v.states
  --> ⊢ (∑ t ∈ members v.firstEntry r with …, valueOf v (v.entry t) • v.vec (v.entry t).column) b = (v.B q.layers (v.slice r) a - ∑ t ∈ members v.firstEntry r with P (v.entry t).column (v.entry t).level, valueOf v (v.entry t) • v.vec (v.entry t).column) b
  · rw [Pi.sub_apply, entries P, entries (¬P · ·), eq_sub_iff_add_eq', sum_filter_add_sum_filter_not, View.B, hv.part_line _ hr e]
    --> ⊢ ∑ x ∈ members v.firstEntry r with ↑b = (v.entry x).column, valueOf v (v.entry x) = ∑ t ∈ members v.firstEntry r with ↑b = (v.entry t).column, (-1) ^ (v.entry t).sign * v.value (v.entry t).source
    exact sum_congr rfl fun t ht => hv.valueOf_eq hr (mem_filter.1 ht).1

include hq

theorem frame_le (b : v.states) : ∑ a, h.frame a b ≤ 1 := by
  wlog e : b = 2 * (b.1 / 2) generalizing b
  --> this : ∀ (b : ↥v.states), ↑b = 2 * (↑b / 2) → ∑ a, h.frame a b ≤ 1;  e : ¬↑b = 2 * (↑b / 2)
  · have := this (v.image (b % 2) b) (by rw [(View.image_facts b).2.1, View.image_val, stateOf, flip]; /-> ⊢ ↑b / 2 * 2 + (↑b + ↑b % 2) % 2 - min ((↑b / 2 * 2 + (↑b + ↑b % 2) % 2) % 2) (v.kind ((↑b / 2 * 2 + (↑b + ↑b % 2) % 2) / 2)) = 2 * (↑b / 2) -/ omega)
    --> this : ∑ a, h.frame a ((v.image (↑b % 2)) b) ≤ 1
    simpa only [← Equiv.sum_comp (v.image (b % 2)) (h.frame · (v.image _ b)), h.frame_image hq hv (mod_two _)]
  --> e : ↑b = 2 * (↑b / 2)
  have lt := View.state_lt b
  --> lt : ↑b / 2 < v.orbits
  simp only [frame, portion, ← mul_assoc, ← sum_mul, sum_comm (s := univ), View.piece, show ∀ w s a, v.part (R := ℝ) q.layers w s a b = v.part q.layers w s b a from fun _ _ => congrFun₂ View.part_symm b]
  --> ⊢ (∑ y ∈ range (q.layers.size + 1), ∑ x, (∑ x_1 ∈ v.sources, |v.part q.layers (fun k => if k = x_1 then v.value k else 0) y b x|) * cap 1 (it.share (↑x) y (mirrorSlice q.layers y 1))) * (v.scales probe b ^ 2 / cap 1 (it.load (↑b / 2))) ≤ 1
  rw [← hv.sum_members lt _ fun s hs absent => by simp [hv.part_absent e hs absent], ← mul_div_assoc, div_le_one (cap_pos ..), h.load]
  --> ⊢ (∑ r ∈ members v.firstLine (↑b / 2), ∑ x, (∑ x_1 ∈ v.sources, |v.part q.layers … (v.slice r) b x|) * cap 1 (it.share (↑x) (v.slice r) (mirrorSlice q.layers (v.slice r) 1))) * v.scales probe b ^ 2 ≤ cap 1 (total 2 (members v.firstLine (↑b / 2)) it.lineLoad + 2 * probe (↑b / 2) - 98304)
  refine le_reduced 4 ((mul_le_mul (sum_le_total (n := 2) fun r hr => ?_) ((Lev.of_le (lowLevel_pos _).le (lowLevel_le _)).pow 2).real (sq_nonneg _) cap_nn).trans cap_mul.le)
  --> r : ℕ;  hr : r ∈ members v.firstLine (↑b / 2)  ⊢ … ≤ cap 2 (it.lineLoad r)
  obtain ⟨hr, orbit⟩ := (hv.mem lt).1 hr
  --> hr : r < v.lines;  orbit : v.orbit r = ↑b / 2
  simp only [h.lineLoad]
  --> ⊢ … ≤ cap 2 (totalBelow (100352 - probe (v.orbit r)) (members v.firstEntry r) fun t => (v.entry t).level + it.share (v.entry t).column (v.slice r) (mirrorSlice q.layers (v.slice r) 1))
  refine (le_totalBelow fun _ _ => (cap_mul (n := 1) (m := 1)).le).trans' ?_
  --> ⊢ … ≤ ∑ t ∈ members v.firstEntry r, cap 1 (v.entry t).level * cap 1 (it.share (v.entry t).column (v.slice r) …)
  rw [← hv.sum_entries hr fun t a => cap 1 (v.entry t).level * cap 1 (it.share a (v.slice r) (mirrorSlice q.layers (v.slice r) 1))]
  --> ⊢ … ≤ ∑ b, ∑ t ∈ members v.firstEntry r with ↑b = (v.entry t).column, cap 1 (v.entry t).level * cap 1 (it.share (↑b) (v.slice r) …)
  simp only [← sum_mul]
  --> ⊢ … ≤ ∑ x, (∑ i ∈ members v.firstEntry r with ↑x = (v.entry i).column, cap 1 (v.entry i).level) * cap 1 (it.share (↑x) (v.slice r) …)
  gcongr 2 with a
  --> a : ↥v.states;  a✝ : a ∈ univ
  --> ⊢ ∑ x ∈ v.sources, |v.part q.layers (fun k => if k = x then v.value k else 0) (v.slice r) b a| ≤ ∑ i ∈ members v.firstEntry r with ↑a = (v.entry i).column, cap 1 (v.entry i).level
  simpa only [filter_true, View.piece] using (hv.pieces hr (orbit ▸ e) a fun _ => True).2

theorem row (hr : r < q.layers.size) (hk : k < v.orbits) {a : v.states} (e : a = 2 * k) {kept : ℕ → v.states → ℝ} {lost : ℕ → ℝ}
    (lines : ∀ l ∈ members v.firstLine k, Pruned (v.scales probe) (h.portion (v.slice l) a) (v.B q.layers (v.slice l) a) (kept l) (cap 1 (it.effects.mass l)) (lost l)) :
    Pruned (v.scales probe) (h.frame a) (v.G q r a) (∑ l ∈ members v.firstLine k, q.Q r (v.slice l) • kept l) (h.rowMass (r / q.layers.leaves) k * q.far.height (r % q.layers.leaves) ^ 2)
      (∑ l ∈ members v.firstLine k, q.bound r (v.slice l) ^ 2 * lost l) :=
  (Pruned.sum fun l hl => ⟨hq.le_bound hr (hv.slice_lt hk hl), lines l hl⟩).mono
    (fun b => ((Finset.sum_apply ..).trans (hv.sum_members hk (h.portion · a b) fun s hs absent => by simp [portion, View.piece, hv.part_absent e hs absent])).le)
    (hv.G_row hq hr hk e).symm rfl (hv.le_spread hq hr hk) le_rfl

theorem squares_le (hr : r < q.layers.size) (hk : k < v.orbits) {a : v.states} (e : a = 2 * k) :
    ∑ b, v.G q r a b ^ 2 * cap 1 (it.effects.first.rough (b / 2)) ≤ (v.spread q 1 h.secondSize (r / q.layers.leaves) k * q.far.height (r % q.layers.leaves) ^ 1) ^ 2 := by
  let root k := cap 1 ((it.effects.first.rough k + ONE + 1) / 2)
  trans ∑ b, (|v.G q r a b| * root (b / 2)) ^ 2
  --> ⊢ ∑ b, v.G q r a b ^ 2 * cap 1 (it.effects.first.rough (↑b / 2)) ≤ ∑ b, (|v.G q r a b| * root (↑b / 2)) ^ 2
  · simp only [mul_pow, sq_abs, root]
    --> ⊢ … ≤ ∑ x, v.G q r a x ^ 2 * cap 1 ((it.effects.first.rough (↑x / 2) + 32768 + 1) / 2) ^ 2
    gcongr
    --> b : ↥v.states;  a✝ : b ∈ univ
    --> ⊢ cap 1 (it.effects.first.rough (↑b / 2)) ≤ cap 1 ((it.effects.first.rough (↑b / 2) + 32768 + 1) / 2) ^ 2
    levels
  --> ⊢ ∑ b, (|v.G q r a b| * root (↑b / 2)) ^ 2 ≤ …
  refine (sum_sq_le_sq_sum_of_nonneg (by nonneg)).trans (pow_le_pow_left₀ (by nonneg) (abs_row (by nonneg) fun z (below : v.Below z root) => (hv.le_spread hq hr hk).trans' ?_) 2)
  --> z : ↥v.states → ℝ;  below : v.Below z root
  --> ⊢ |v.G q r a ⬝ᵥ z| ≤ ∑ l ∈ members v.firstLine k, q.bound r (v.slice l) ^ 1 * cap 1 (h.secondSize l)
  rw [hv.G_row hq hr hk e, sum_dotProduct]
  --> ⊢ |∑ i ∈ members v.firstLine k, q.Q r (v.slice i) • v.B q.layers (v.slice i) a ⬝ᵥ z| ≤ …
  refine norm_sum_le_of_le (E := ℝ) _ fun l hl => ?_
  --> l : ℕ;  hl : l ∈ members v.firstLine k
  --> ⊢ ‖q.Q r (v.slice l) • v.B q.layers (v.slice l) a ⬝ᵥ z‖ ≤ q.bound r (v.slice l) ^ 1 * cap 1 (h.secondSize l)
  rw [smul_dotProduct, pow_one]
  --> ⊢ ‖q.Q r (v.slice l) • (v.B q.layers (v.slice l) a ⬝ᵥ z)‖ ≤ q.bound r (v.slice l) * cap 1 (h.secondSize l)
  obtain ⟨lt, rfl⟩ := (hv.mem hk).1 hl
  --> lt : l < v.lines;  hk : v.orbit l < v.orbits;  e : ↑a = 2 * v.orbit l
  --> hl : l ∈ members v.firstLine (v.orbit l)
  refine norm_mul_le_of_le (hq.le_bound hr (hv.slice_lt hk hl)) (Lev.reduce 2 ((Lev.total fun t ht => (hv.means lt ht).exact.mul ⟨below.code (hv.column_lt lt ht)⟩).cast ?_)).le
  --> ⊢ ∑ t ∈ members v.firstEntry l, valueOf v (v.entry t) * v.vec (v.entry t).column ⬝ᵥ z = v.B q.layers (v.slice l) a ⬝ᵥ z
  rw [← hv.row lt, ← e, View.vec_state, mulVec]

theorem le_line (hl : l < v.lines) : ∑ r ∈ range q.layers.size, h.effect r (v.orbit l) * q.bound r (v.slice l) ^ 2 ≤ cap 1 (it.effects.line l) := by
  have part (test) (two : test < 2) : ∑ i ∈ range NODES, q.near.bound i (v.slice l % NODES) ^ 2 * (h.partnerMass test i (v.orbit l) * cap 1 (it.columns.node i (v.slice l / NODES) test)) ≤
      cap 3 (it.columns.slice (v.slice l) test + if test = 0 then 2 * it.effects.second.rough (v.orbit l) else it.effects.first.rough (v.orbit l) + ONE) := by
    grw [← cap_mul (n := 1) (m := 2), ← h.columns.le_slice two, sum_mul]
    --> ⊢ … ≤ ∑ i ∈ range 256, q.near.bound i (v.slice l % 256) ^ 2 * cap 1 (it.columns.node i (v.slice l / 256) test) * q.near.height i ^ (4 - 2 * test) * cap 2 (if test = 0 then … else …)
    refine sum_mono fun i hi => ?_
    --> i : ℕ;  hi : i < 256
    --> ⊢ q.near.bound i (v.slice l % 256) ^ 2 * (h.partnerMass test i (v.orbit l) * cap 1 (it.columns.node i (v.slice l / 256) test)) ≤ q.near.bound i (v.slice l % 256) ^ 2 * cap 1 (it.columns.node i (v.slice l / 256) test) * q.near.height i ^ (4 - 2 * test) * cap 2 (if test = 0 then 2 * it.effects.second.rough (v.orbit l) else it.effects.first.rough (v.orbit l) + 32768)
    rw [mul_assoc, mul_assoc, mul_comm (h.partnerMass ..), partnerMass]
    --> ⊢ … * (… * if test = 0 then (v.spread q 1 h.secondSize i (v.orbit l) * q.near.height i) ^ 2 else h.rowMass i (v.orbit l)) ≤ … * (… * (q.near.height i ^ (4 - 2 * test) * …))
    gcongr
    --> ⊢ (if test = 0 then … else h.rowMass i (v.orbit l)) ≤ q.near.height i ^ (4 - 2 * test) * …
    interval_cases test <;> simp only [one_ne_zero, if_true, if_false, Nat.reduceMul, Nat.reduceSub]
    --> two : 0 < 2  ⊢ … ≤ q.near.height i ^ 4 * cap 2 (2 * it.effects.second.rough (v.orbit l))
    · have : 0 ≤ v.spread q 1 h.secondSize i (v.orbit l) := View.spread_nn
      grw [Spread.Ok.le_rough (term := h.secondSize) h.effects.second hq hi]
      --> ⊢ (cap 1 (it.effects.second.rough (v.orbit l)) * q.near.height i ^ 1 * q.near.height i) ^ 2 ≤ …
      levels
    --> two : 1 < 2
    --> ⊢ h.rowMass i (v.orbit l) ≤ q.near.height i ^ 2 * cap 2 (it.effects.first.rough (v.orbit l) + 32768)
    · grw [rowMass, h.effects.first.le_rough hq hi]
      --> ⊢ cap 1 (it.effects.first.rough (v.orbit l)) * q.near.height i ^ 2 ≤ …
      levels
  simp only [h.effects.line]
  --> ⊢ … ≤ cap 1 ((ofBothTests fun test => it.columns.slice (v.slice l) test + if test = 0 then 2 * it.effects.second.rough (v.orbit l) else it.effects.first.rough (v.orbit l) + 32768) - 65536)
  refine le_reduced 3 (((add_le_add (part 0 two_pos) (part 1 one_lt_two)).trans cap_plus).trans' ?_)
  --> ⊢ … ≤ ∑ i ∈ range 256, q.near.bound i (v.slice l % 256) ^ 2 * (h.partnerMass 0 i (v.orbit l) * cap 1 (it.columns.node i (v.slice l / 256) 0)) + ∑ i ∈ range 256, q.near.bound i (v.slice l % 256) ^ 2 * (h.partnerMass 1 i (v.orbit l) * cap 1 (it.columns.node i (v.slice l / 256) 1))
  rw [hq.sum_columns, ← sum_add_distrib]
  --> ⊢ ∑ i ∈ range 256, ∑ j ∈ range q.layers.leaves, h.effect (i * q.layers.leaves + j) (v.orbit l) * q.bound (i * q.layers.leaves + j) (v.slice l) ^ 2 ≤ ∑ x ∈ range 256, (q.near.bound x (v.slice l % 256) ^ 2 * (h.partnerMass 0 x (v.orbit l) * cap 1 (it.columns.node x (v.slice l / 256) 0)) + q.near.bound x (v.slice l % 256) ^ 2 * (h.partnerMass 1 x (v.orbit l) * cap 1 (it.columns.node x (v.slice l / 256) 1)))
  refine sum_mono fun i _ => ?_
  --> i : ℕ;  x✝ : i < 256
  --> ⊢ … ≤ q.near.bound i (v.slice l % 256) ^ 2 * (h.partnerMass 0 i (v.orbit l) * cap 1 (it.columns.node i (v.slice l / 256) 0)) + q.near.bound i (v.slice l % 256) ^ 2 * (h.partnerMass 1 i (v.orbit l) * cap 1 (it.columns.node i (v.slice l / 256) 1))
  have := h.sum_effect (i := i) (k := v.orbit l) _ fun _ => h.columns.le_node (hq.slice_le (hv.line_lt hl).2).2
  --> this : ∑ j ∈ range q.layers.leaves, h.effect (i * q.layers.leaves + j) (v.orbit l) * q.far.bound j (v.slice l / 256) ^ 2 ≤ ∑ test ∈ range 2, h.partnerMass test i (v.orbit l) * cap 1 (it.columns.node i (v.slice l / 256) test)
  rw [sum_range_succ _ 1, sum_range_one] at this
  --> this : … ≤ h.partnerMass 0 i (v.orbit l) * cap 1 (it.columns.node i (v.slice l / 256) 0) + h.partnerMass 1 i (v.orbit l) * cap 1 (it.columns.node i (v.slice l / 256) 1)
  grw [← mul_add, ← this, mul_sum]
  --> ⊢ … ≤ ∑ i_1 ∈ range q.layers.leaves, … * (h.effect (i * q.layers.leaves + i_1) (v.orbit l) * q.far.bound i_1 (v.slice l / 256) ^ 2)
  exact sum_mono fun j hj => by simp only [Site.bound, Layers.product, divmod hj]; /-> j : ℕ;  hj : j < q.layers.leaves  ⊢ … * (q.near.bound i (v.slice l % 256) * q.far.bound j (v.slice l / 256)) ^ 2 ≤ … * (h.effect (i * q.layers.leaves + j) (v.orbit l) * q.far.bound j (v.slice l / 256) ^ 2) -/ linarith only

end Masses.Ok

end
end Check
end

section -- P.Solve
/-! Each estimate of the method of Gauss and Seidel carries the exact solution. -/
namespace Check
open Finset Matrix Classical
noncomputable section
set_option maxHeartbeats 200000
set_option maxRecDepth 512
set_option autoImplicit false

variable {L R : Reading} {v : View} {previous : Segment} {signal : ℕ → Signal} {c n : ℕ}

lemma Reading.Carries.code {s x} (h : R.Carries s fun half => v.vec (2 * (c / 2)) ⬝ᵥ v.mirror half x) (zero : s.half = 0) : R.Carries (Check.viewed (c % 2) s) fun half => v.vec c ⬝ᵥ v.mirror half x :=
  (h.viewed zero _).congr fun _ _ => by rw [View.mirror_mod, ← View.mirror_mirror, View.mirror_mod, View.vec_first]

def Reading.Vector (R : Reading) (v : View) (signal : ℕ → Signal) (x : v.states → ℝ) : Prop :=
  ∀ k < v.orbits, (signal k).half = 0 ∧ R.Carries (signal k) fun half => v.vec (2 * k) ⬝ᵥ v.mirror half x

lemma Reading.Vector.code {x} (h : R.Vector v signal x) (lt : c / 2 < v.orbits) : R.Carries (viewed (c % 2) (signal (c / 2))) fun half => v.vec c ⬝ᵥ v.mirror half x :=
  (h _ lt).2.code (h _ lt).1

lemma unitOver_means (e : n = 1 ∨ n = 2) : (unitOver n).Means (1 / n) := by
  have value : realOf (unitOver n).value = -(1 / n) := by obtain rfl | rfl := e <;> norm_num [unitOver, realOf_eq, Wide.nat]
  have level : Lev 1 (unitOver n).level (1 / n : ℝ) := by
    obtain rfl | rfl := e
    --> value : realOf (unitOver 1).value = -(1 / ↑1)  ⊢ Lev 1 (unitOver 1).level (1 / ↑1)
    · exact ((Lev.dyadic 512).cast (by simp)).mono le_rfl
    --> value : realOf (unitOver 2).value = -(1 / ↑2)  ⊢ Lev 1 (unitOver 2).level (1 / ↑2)
    · exact ((Lev.dyadic 511).cast (by simp [dyadic_inv 511 1])).mono le_rfl
  exact ⟨by simp only [unitOver, Wide.Fits]; omega, level, value ▸ level.neg, by rw [value]; /-> ⊢ Lev 1 (unitOver n).error (1 / ↑n - (-1) ^ (unitOver n).sign * -(1 / ↑n)) -/ simp [unitOver]⟩

lemma Coefficient.Means.either {a b : Coefficient} {x y : ℝ} {p : Prop} {_ : Decidable p} (ha : p → a.Means x) (hb : ¬p → b.Means y) : (eitherCoefficient p a b).Means (if p then x else y) := by
  by_cases c : p <;> simp only [eitherCoefficient, c, if_true, if_false]
  --> c : p
  --> ⊢ { value := { high := a.value.high, low := a.value.low }, sign := a.sign, level := a.level, error := a.error }.Means x
  exacts [ha c, hb c]

lemma Coefficient.Means.zero : Means ⟨⟨140737488355328, 0⟩, 0, 0, 0⟩ 0 := by constructor <;> norm_num [realOf_eq, Wide.nat, Wide.Fits]

namespace Solve.Ok
variable {it : Solve} {views : ℕ → View} {layers : Layers} {corner : Corner} {sweeps : ℕ} {cutoff : ℕ → ℕ → ℕ → ℕ} (h : it.Ok previous (views 0) corner sweeps cutoff)
include h

lemma le : previous ≤ it.segment := h.segment ▸ h.stage.le

variable (hv : (views 0).Ok layers) (hc : corner.Ok views)
include hv hc

lemma below {x} (source : R.Vector (views 0) previous.signal ((views 0).C layers *ᵥ (views 0).C layers *ᵥ x)) :
    (views 0).Below ((views 0).C layers *ᵥ x) (fun k => cap 1 (it.priors.level 0 0 k)) ∧ (views 0).Below x fun k => cap 1 (it.priors.level 0 1 k) := by
  have step {m x} (hm : m < 2) (given) := (h.priors.principle (x := x) one_pos hv (hc.diag two_pos) hm given).mono (h.priors.bound_le one_pos hm)
  --> step : ∀ {m : ℕ} {x : ↥(views 0).states → ℝ}, m < 2 → ((views 0).Below ((views 0).C layers *ᵥ x) fun k => cap 2 ((if m = 0 then sizeBound (it.source k) else 32768) + if m = 0 then 32768 else it.priors.level 0 (m - 1) k)) → (views 0).Below x fun k => cap 1 (it.priors.level 0 m k)
  have first := step (x := (views 0).C layers *ᵥ x) two_pos fun a => by
    --> a : ↥(views 0).states
    --> ⊢ |((views 0).C layers *ᵥ (views 0).C layers *ᵥ x) a| ≤ (fun k => cap 2 ((if 0 = 0 then sizeBound (it.source k) else 32768) + if 0 = 0 then 32768 else it.priors.level 0 (0 - 1) k)) (↑a / 2)
    have := ((source.code (View.state_lt a)).lev two_pos).le
    --> this : ‖(views 0).vec ↑a ⬝ᵥ (views 0).mirror 0 ((views 0).C layers *ᵥ (views 0).C layers *ᵥ x)‖ ≤ cap 1 (sizeBound (viewed (↑a % 2) (previous.signal (↑a / 2))).info)
    rw [View.vec_state, View.mirror_zero] at this
    --> this : ‖((views 0).C layers *ᵥ (views 0).C layers *ᵥ x) a‖ ≤ cap 1 (sizeBound (viewed (↑a % 2) (previous.signal (↑a / 2))).info)
    exact this.trans (cap_le (by simp only [h.source, viewed, if_true]; /-> ⊢ sizeBound (previous.signal (↑a / 2)).info + 32768 * 2 ≤ sizeBound (previous.signal (↑a / 2)).info + 32768 + 32768 * 1 -/ omega))
  --> first : (views 0).Below ((views 0).C layers *ᵥ x) fun k => cap 1 (it.priors.level 0 0 k)
  exact ⟨first, step one_lt_two (first.mono fun k _ => cap_le (by simp only [one_ne_zero, if_false, Nat.sub_self]; /-> k : ℕ;  x✝ : k < (views 0).orbits  ⊢ it.priors.level 0 0 k + 32768 * 2 ≤ 32768 + it.priors.level 0 0 k + 32768 * 1 -/ omega))⟩

variable (run : Parallel L R previous it.segment)
include run

lemma relax {r k x} (hr : r < 2 * it.size) (e : r % (views 0).orbits = k) (hk : k < (views 0).orbits) (below : (views 0).Below x fun k => cap 1 (it.prior r k))
    (operands : letI v := views 0; letI last := (cornerEntries v k).last; ∀ t, (cornerEntries v k).first ≤ t → R.Carries (it.term it.info r t).right fun half =>
      v.vec (if t < last then (v.entry t).column else 2 * k) ⬝ᵥ v.mirror half (if last < t then v.C layers *ᵥ x else x)) :
    R.Carries (it.segment.signal r) fun half => (views 0).vec (2 * k) ⬝ᵥ (views 0).mirror half x := by
  obtain ⟨diagonal, pos, -⟩ := hc.diag two_pos k hk
  --> diagonal : corner.diagonal 0 k = columnSum (views 0) (cornerEntries (views 0) k) (2 * k)
  --> pos : 0 < corner.diagonal 0 k
  have le : (cornerEntries (views 0) k).first ≤ (cornerEntries (views 0) k).last := (nonempty_Ico.1 (nonempty_of_sum_ne_zero (diagonal ▸ pos).ne')).le
  rw [h.segment] at run ⊢
  --> run : Parallel L R previous it.stage.segment
  --> ⊢ R.Carries (it.stage.segment.signal r) fun half => (views 0).vec (2 * k) ⬝ᵥ (views 0).mirror half x
  have row (half) := hv.corner_row (x := (views 0).mirror half x) hk
  --> row : ∀ (half : ℕ), (views 0).vec (2 * k) ⬝ᵥ (views 0).C layers *ᵥ (views 0).mirror half x = columnSum (views 0) (cornerEntries (views 0) k) (2 * k) * (views 0).vec (2 * k) ⬝ᵥ (views 0).mirror half x + ∑ t ∈ indices (cornerEntries (views 0) k), if ((views 0).entry t).column = 2 * k then 0 else valueOf (views 0) ((views 0).entry t) * (views 0).vec ((views 0).entry t).column ⬝ᵥ (views 0).mirror half x
  generalize views 0 = v at *
  --> v : View;  h : it.Ok previous v corner sweeps cutoff;  hv : v.Ok layers;  x : ↥v.states → ℝ
  --> e : r % v.orbits = k;  hk : k < v.orbits;  below : v.Below x fun k => cap 1 (it.prior r k)
  --> operands : ∀ (t : ℕ), (cornerEntries v k).first ≤ t → R.Carries (it.term it.info r t).right fun half => v.vec (if t < (cornerEntries v k).last then (v.entry t).column else 2 * k) ⬝ᵥ v.mirror half (if (cornerEntries v k).last < t then v.C layers *ᵥ x else x)
  --> diagonal : corner.diagonal 0 k = columnSum v (cornerEntries v k) (2 * k)
  --> le : (cornerEntries v k).first ≤ (cornerEntries v k).last
  --> row : ∀ (half : ℕ), v.vec (2 * k) ⬝ᵥ v.C layers *ᵥ v.mirror half x = columnSum v (cornerEntries v k) (2 * k) * v.vec (2 * k) ⬝ᵥ v.mirror half x + ∑ t ∈ indices (cornerEntries v k), if (v.entry t).column = 2 * k then 0 else valueOf v (v.entry t) * v.vec (v.entry t).column ⬝ᵥ v.mirror half x
  --> ⊢ R.Carries (it.stage.segment.signal r) fun half => v.vec (2 * k) ⬝ᵥ v.mirror half x
  generalize entries : cornerEntries v k = span at *
  --> span : Span;  entries : cornerEntries v k = span
  --> operands : ∀ (t : ℕ), span.first ≤ t → R.Carries (it.term it.info r t).right fun half => v.vec (if t < span.last then (v.entry t).column else 2 * k) ⬝ᵥ v.mirror half (if span.last < t then v.C layers *ᵥ x else x)
  --> diagonal : corner.diagonal 0 k = columnSum v span (2 * k);  le : span.first ≤ span.last
  --> row : ∀ (half : ℕ), … = columnSum v span (2 * k) * v.vec (2 * k) ⬝ᵥ v.mirror half x + ∑ t ∈ indices span, …
  let inverse := lowLevel (corner.inverseLevel 0 k % LEVELS)
  let coefficient t := if t < span.last then if (v.entry t).column = 2 * k then 0 else (-1) ^ 1 * valueOf v (v.entry t) else if t = span.last then 1 - inverse * corner.diagonal 0 k else 1 / (1 : ℕ)
  have candidates : it.candidates r = ⟨span.first, if it.slack r = 0 then span.last + 2 else 0⟩ := by simp only [h.candidates, e, entries]
  have after {t} : t ∈ indices (it.candidates r) → span.first ≤ t := candidates ▸ fun ht => (mem_indices.1 ht).1
  have mem {t} (ht : t ∈ indices (it.candidates r)) (lt : t < span.last) : t ∈ indices (cornerEntries v k) := entries ▸ mem_indices.2 ⟨after ht, lt⟩
  have has : Lists.Has ⟨2 * it.size, it.kept.start, it.kept.packed, fun _ => it.candidate⟩ _ _ _ := funext h.candidate ▸ h.kept.lists ▸ h.kept.sieved.has
  --> has : { rows := 2 * it.size, start := it.kept.start, packed := it.kept.packed, candidate := fun x => it.candidate }.Has (2 * it.size) (fun r => {t ∈ indices (it.candidates r) | it.limit r ≤ it.level r t}) it.kept.index
  let U t half := coefficient t * lowLevel ((if t = span.last then ONE else corner.inverseLevel 0 k) % LEVELS) *
    v.vec (if t < span.last then (v.entry t).column else 2 * k) ⬝ᵥ v.mirror half (if span.last < t then v.C layers *ᵥ x else x)
  refine h.stage.carries run has hr (U := U) (fun t ht => ?_) fun half _ => ?_
  --> t : ℕ;  ht : t ∈ {t ∈ indices (it.candidates r) | it.limit r ≤ it.level r t}
  --> ⊢ (it.term it.info r t).Means 0 L R (U t)
  · replace ht := (mem_filter.1 ht).1
    --> ht : t ∈ indices (it.candidates r)
    have right := operands t (after ht)
    --> right : R.Carries (it.term it.info r t).right fun half => v.vec (if t < span.last then (v.entry t).column else 2 * k) ⬝ᵥ v.mirror half (if span.last < t then v.C layers *ᵥ x else x)
    simp only [h.term, e, entries] at right ⊢
    refine .plain (.either (fun lt => ?_) fun _ => .either (fun _ => (h.remainders.stores hk).means) fun _ => unitOver_means (.inl rfl)) right
    --> lt : t < span.last
    --> ⊢ (eitherCoefficient ((v.entry (min t (span.last - 1))).column = 2 * k) { value := { high := 140737488355328, low := 0 }, sign := 0, level := 0, error := 0 } (negated 1 (coefficientOf v (v.entry (min t (span.last - 1)))))).Means (if (v.entry t).column = 2 * k then 0 else (-1) ^ 1 * valueOf v (v.entry t))
    rw [min_eq_left (Nat.le_sub_one_of_lt lt)]
    --> ⊢ (eitherCoefficient ((v.entry t).column = 2 * k) … (negated 1 (coefficientOf v (v.entry t)))).Means …
    exact .either (fun _ => .zero) fun _ => (hv.means (hv.corner hk).1 (mem ht lt)).negated 1
  --> half : ℕ;  x✝ : half < 2
  --> ⊢ Lev 1 (it.lost r) (v.vec (2 * k) ⬝ᵥ v.mirror half x - ∑ t ∈ indices (it.candidates r) with it.limit r ≤ it.level r t, U t half)
  simp only [h.lost, e]
  --> ⊢ Lev 1 (if it.slack r = 0 then droppedBy it.kept (it.limit r) (members it.kept.chunks.start r) + corner.inverseLevel 0 k - 65536 else it.prior r k) …
  split_ifs at candidates ⊢
  swap
  --> h✝ : ¬it.slack r = 0;  candidates : it.candidates r = { first := span.first, last := 0 }
  --> ⊢ Lev 1 (it.prior r k) …
  · simpa [candidates, indices] using Lev.mk (E := ℝ) ((below.mirror half).code (c := 2 * k) (by omega))
  --> h✝ : it.slack r = 0;  candidates : it.candidates r = { first := span.first, last := span.last + 2 }
  --> ⊢ Lev 1 (… - 65536) …
  have ne : inverse ≠ 0 := (lowLevel_pos _).ne'
  refine .reduce 3 (((h.kept.near (n := 2) (V := (U · half / inverse)) hr fun t ht dropped => ?_).mul (y := inverse) (m := 1) (Lev.low _).mono).cast ?_)
  --> t : ℕ;  ht : t ∈ indices (it.candidates r);  dropped : ¬it.limit r ≤ it.level r t
  --> ⊢ Lev 2 (it.level r t) (U t half / inverse)
  · simp only [h.level, e, entries, offDiagonal] at dropped ⊢
    --> dropped : ¬it.limit r ≤ if t < span.last then if (v.entry t).column = 2 * k then 0 else (v.entry t).level + it.prior r ((v.entry t).column / 2) else it.limit r
    --> ⊢ Lev 2 (if t < span.last then if (v.entry t).column = 2 * k then 0 else (v.entry t).level + it.prior r ((v.entry t).column / 2) else it.limit r) (U t half / inverse)
    have lt : t < span.last := by_contra fun c => dropped (if_neg c).ge
    simp only [U, coefficient, lt, lt.ne, lt.not_gt, if_true, if_false]
    --> ⊢ Lev 2 (if (v.entry t).column = 2 * k then 0 else …) ((if (v.entry t).column = 2 * k then 0 else (-1) ^ 1 * valueOf v (v.entry t)) * lowLevel (corner.inverseLevel 0 k % 65536) * v.vec (v.entry t).column ⬝ᵥ v.mirror half x / inverse)
    rw [mul_right_comm, mul_div_cancel_right₀ _ ne]
    --> ⊢ Lev 2 (if (v.entry t).column = 2 * k then 0 else (v.entry t).level + it.prior r ((v.entry t).column / 2)) ((if (v.entry t).column = 2 * k then 0 else (-1) ^ 1 * valueOf v (v.entry t)) * v.vec (v.entry t).column ⬝ᵥ v.mirror half x)
    split_ifs
    --> h✝ : (v.entry t).column = 2 * k  ⊢ Lev 2 0 (0 * v.vec (v.entry t).column ⬝ᵥ v.mirror half x)
    · simp
    --> h✝ : ¬(v.entry t).column = 2 * k
    --> ⊢ Lev 2 ((v.entry t).level + it.prior r ((v.entry t).column / 2)) ((-1) ^ 1 * valueOf v (v.entry t) * …)
    · exact ((hv.means (hv.corner hk).1 (mem ht lt)).negated 1).exact.mul ⟨(below.mirror half).code (hv.column_lt (hv.corner hk).1 (mem ht lt))⟩
  --> ⊢ (∑ t ∈ indices (it.candidates r), U t half / inverse - ∑ t ∈ indices (it.candidates r) with it.limit r ≤ it.level r t, U t half / inverse) * inverse = v.vec (2 * k) ⬝ᵥ v.mirror half x - …
  rw [← sum_div, ← sum_div, ← sub_div, div_mul_cancel₀ _ ne, sub_left_inj]
  --> ⊢ ∑ i ∈ indices (it.candidates r), U i half = v.vec (2 * k) ⬝ᵥ v.mirror half x
  replace row := congrArg (-inverse * ·) (sub_eq_of_eq_add' (row half))
  --> row : -inverse * (… - …) = -inverse * …
  rw [hv.corner_reflects, ← diagonal, mul_sum] at row
  --> row : -inverse * (v.vec (2 * k) ⬝ᵥ v.mirror half (v.part layers v.value layers.size *ᵥ x) - corner.diagonal 0 k * v.vec (2 * k) ⬝ᵥ v.mirror half x) = ∑ i ∈ indices span, -inverse * if (v.entry i).column = 2 * k then 0 else valueOf v (v.entry i) * v.vec (v.entry i).column ⬝ᵥ v.mirror half x
  rw [candidates, indices, sum_Ico_succ_top (le.trans le_self_add), sum_Ico_succ_top le, add_assoc, ← eq_sub_iff_add_eq]
  --> ⊢ ∑ k ∈ Ico span.first span.last, U k half = v.vec (2 * k) ⬝ᵥ v.mirror half x - (U span.last half + U (span.last + 1) half)
  refine .trans (sum_congr rfl fun t ht => ?_) (row.symm.trans (by simp [U, coefficient, inverse]; ring))
  --> t : ℕ;  ht : t ∈ Ico span.first span.last
  --> ⊢ U t half = -inverse * if (v.entry t).column = 2 * k then 0 else valueOf v (v.entry t) * v.vec (v.entry t).column ⬝ᵥ v.mirror half x
  have lt := (mem_indices.1 ht).2
  --> lt : t < span.last
  simp only [U, coefficient, inverse, lt, lt.ne, lt.not_gt, if_true, if_false]
  --> ⊢ (if (v.entry t).column = 2 * k then 0 else (-1) ^ 1 * valueOf v (v.entry t)) * lowLevel (corner.inverseLevel 0 k % 65536) * … = -lowLevel (corner.inverseLevel 0 k % 65536) * if (v.entry t).column = 2 * k then 0 else valueOf v (v.entry t) * v.vec (v.entry t).column ⬝ᵥ v.mirror half x
  split_ifs <;> ring

theorem vector {x} (pos : 0 < sweeps) (last : ∀ k, (previous.signal k).id = previous.rows - (views 0).orbits + k) (enough : (views 0).orbits ≤ previous.rows)
    (source : R.Vector (views 0) previous.signal ((views 0).C layers *ᵥ (views 0).C layers *ᵥ x)) : R.Vector (views 0) it.result x := by
  have below := h.below hv hc source
  --> below : ((views 0).Below ((views 0).C layers *ᵥ x) fun k => cap 1 (it.priors.level 0 0 k)) ∧ (views 0).Below x fun k => cap 1 (it.priors.level 0 1 k)
  have relax {r k x} := h.relax (r := r) (k := k) (x := x) hv hc run
  generalize views 0 = v at *
  --> v : View;  h : it.Ok previous v corner sweeps cutoff;  hv : v.Ok layers;  x : ↥v.states → ℝ
  --> last : ∀ (k : ℕ), (previous.signal k).id = previous.rows - v.orbits + k
  --> enough : v.orbits ≤ previous.rows
  --> source : R.Vector v previous.signal (v.C layers *ᵥ v.C layers *ᵥ x)
  --> below : (v.Below (v.C layers *ᵥ x) …) ∧ v.Below x …  ⊢ R.Vector v it.result x
  let X n := if n < sweeps then v.C layers *ᵥ x else x
  suffices ∀ n < 2 * sweeps, ∀ k < v.orbits, R.Carries (it.segment.signal (n * v.orbits + k)) fun half => v.vec (2 * k) ⬝ᵥ v.mirror half (X n) by
    --> this : ∀ n < 2 * sweeps, ∀ k < v.orbits, R.Carries (it.segment.signal (n * v.orbits + k)) fun half => v.vec (2 * k) ⬝ᵥ v.mirror half (X n)
    refine fun k hk => h.result k ▸ ⟨h.segment ▸ h.stage.half _, ?_⟩
    --> k : ℕ;  hk : k < v.orbits
    --> ⊢ R.Carries (it.segment.signal (2 * it.size - v.orbits + k)) fun half => v.vec (2 * k) ⬝ᵥ v.mirror half x
    simpa only [X, if_neg (show ¬2 * sweeps - 1 < sweeps by omega), Nat.sub_one_mul, h.size, mul_assoc] using this (2 * sweeps - 1) (by omega) k hk
  intro n hn
  --> n : ℕ;  hn : n < 2 * sweeps
  induction n using Nat.strong_induction_on with | _ n before
  --> before : ∀ m < n, m < 2 * sweeps → ∀ k < v.orbits, R.Carries (it.segment.signal (m * v.orbits + k)) fun half => v.vec (2 * k) ⬝ᵥ v.mirror half (X m)
  intro k hk
  --> k : ℕ;  hk : k < v.orbits
  induction k using Nat.strong_induction_on with | _ k current
  --> current : ∀ m < k, m < v.orbits → R.Carries (it.segment.signal (n * v.orbits + m)) fun half => v.vec (2 * m) ⬝ᵥ v.mirror half (X n)
  have lt {n k} (hn : n < 2 * sweeps) (hk : k < v.orbits) : n * v.orbits + k < 2 * it.size := by rw [h.size, ← mul_assoc]; /-> ⊢ n * v.orbits + k < 2 * sweeps * v.orbits -/ exact pair_lt hn hk
  have solution {k} (hk : k < v.orbits) : (n * v.orbits + k) / it.size = if n < sweeps then 0 else 1 := by
    rw [h.size, mul_comm sweeps, ← Nat.div_div_eq_div_mul, (divmod hk n).1]
    --> ⊢ n / sweeps = if n < sweeps then 0 else 1
    split_ifs <;> apply Nat.div_eq_of_lt_le <;> omega
  have known {m c} (hm : m < 2 * sweeps) (hc : c / 2 < v.orbits) (earlier : m < n ∨ m = n ∧ c / 2 < k) {j} (e : j = c / 2 + (m * v.orbits + v.orbits)) :
      R.Carries ⟨if j < v.orbits then it.source j else it.info (j - v.orbits), previous.rows - v.orbits + j, c % 2⟩ fun half => v.vec c ⬝ᵥ v.mirror half (X m) := by
    have := earlier.elim (before m · hm _ hc) fun ⟨e, lt⟩ => e ▸ current _ lt hc
    --> this : R.Carries (it.segment.signal (m * v.orbits + c / 2)) fun half => v.vec (2 * (c / 2)) ⬝ᵥ v.mirror half (X m)
    rw [h.segment, h.stage.signal, ← (h.summarised _ (lt hm hc)).1] at this
    --> this : R.Carries { info := it.info (m * v.orbits + c / 2), id := previous.rows + (m * v.orbits + c / 2), half := 0 } …
    convert this.code rfl using 1
    --> ⊢ … = viewed (c % 2) { info := it.info (m * v.orbits + c / 2), id := previous.rows + (m * v.orbits + c / 2), half := 0 }
    simp only [viewed, show j = m * v.orbits + c / 2 + v.orbits by omega, le_add_self.not_gt, if_false, Nat.add_sub_cancel, Signal.mk.injEq, true_and, and_true]
    --> ⊢ previous.rows - v.orbits + (m * v.orbits + c / 2 + v.orbits) = previous.rows + (m * v.orbits + c / 2)
    omega
  have prior {k b} (hk : k < v.orbits) (hb : b < v.orbits) : it.prior (n * v.orbits + k) b = it.priors.level 0 (if n < sweeps then 0 else 1) b + BIT := by
    simp only [h.prior, shifted, h.bounds, solution hk, divmod hb]
  replace below : v.Below (X n) fun k => cap 1 (it.priors.level 0 (if n < sweeps then 0 else 1) k) := by
    unfold X
    --> ⊢ v.Below (if n < sweeps then v.C layers *ᵥ x else x) …
    split_ifs
    --> h✝ : n < sweeps  ⊢ v.Below (v.C layers *ᵥ x) fun k => cap 1 (it.priors.level 0 0 k)
    exacts [below.1, below.2]
  refine relax (lt hn hk) (divmod hk n).2 hk (below.mono fun b hb => prior hk hb ▸ cap_le) fun t le => ?_
  --> t : ℕ;  le : (cornerEntries v k).first ≤ t
  --> ⊢ R.Carries (it.term it.info (n * v.orbits + k) t).right fun half => v.vec (if t < (cornerEntries v k).last then (v.entry t).column else 2 * k) ⬝ᵥ v.mirror half (if (cornerEntries v k).last < t then v.C layers *ᵥ X n else X n)
  simp only [h.term, divmod hk, solution hk, Nat.add_sub_cancel]
  by_cases given : (cornerEntries v k).last < t
  --> given : (cornerEntries v k).last < t  ⊢ (long)
  · simp only [given, given.not_gt, given.not_ge, false_and, if_true, if_false]
    --> ⊢ R.Carries { info := if 2 * k / 2 + (if n < sweeps then 0 else 1) * it.size < v.orbits then it.source (2 * k / 2 + (if n < sweeps then 0 else 1) * it.size) else it.info (2 * k / 2 + (if n < sweeps then 0 else 1) * it.size - v.orbits), id := previous.rows - v.orbits + (2 * k / 2 + (if n < sweeps then 0 else 1) * it.size), half := 2 * k % 2 } fun half => v.vec (2 * k) ⬝ᵥ v.mirror half (v.C layers *ᵥ X n)
    by_cases first : n < sweeps
    --> first : n < sweeps
    · simpa [hk, X, first, h.source, viewed, last] using source.code (c := 2 * k) (by omega)
    --> first : ¬n < sweeps
    · simpa only [X, if_neg first, if_pos (Nat.sub_one_lt pos.ne'), ← add_one_mul, Nat.sub_one_add_one pos.ne', h.size, one_mul] using known (m := sweeps - 1) (c := 2 * k) (by omega) (by omega) (by omega) rfl
  --> given : ¬(cornerEntries v k).last < t  ⊢ (long)
  simp +contextual only [min_eq_left, Nat.le_sub_one_of_lt, given, not_lt.1 given, true_and, if_false]
  have column : (if t < (cornerEntries v k).last then (v.entry t).column else 2 * k) / 2 < v.orbits :=
    ite_cases (fun lt => hv.column_lt (hv.corner hk).1 (mem_indices.2 ⟨le, lt⟩)) (by omega)
  generalize (if t < (cornerEntries v k).last then (v.entry t).column else 2 * k) = c at column ⊢
  --> c : ℕ;  column : c / 2 < v.orbits  ⊢ (long)
  refine ite_cases (P := (R.Carries ⟨·, _, _⟩ _)) (fun _ => ?_) fun found => ?_
  --> x✝ : c / 2 + (n * v.orbits + if c / 2 < k then v.orbits else 0) < (if n < sweeps then 0 else 1) * it.size + v.orbits
  --> ⊢ R.Carries { info := it.prior (n * v.orbits + k) (c / 2), id := previous.rows - v.orbits + (c / 2 + (n * v.orbits + if c / 2 < k then v.orbits else 0)), half := c % 2 } fun half => v.vec c ⬝ᵥ v.mirror half (X n)
  · rw [prior hk column]
    --> ⊢ R.Carries { info := it.priors.level 0 (if n < sweeps then 0 else 1) (c / 2) + 128, id := …, half := c % 2 } …
    exact .missing (by simpa only [divmod column, prior column column] using (h.summarised _ (lt hn column)).2) fun half _ => ⟨(below.mirror half).code column⟩
  --> found : ¬c / 2 + (n * v.orbits + if c / 2 < k then v.orbits else 0) < (if n < sweeps then 0 else 1) * it.size + v.orbits
  --> ⊢ R.Carries { info := if c / 2 + (n * v.orbits + if c / 2 < k then v.orbits else 0) < v.orbits then it.source (c / 2 + (n * v.orbits + if c / 2 < k then v.orbits else 0)) else it.info (c / 2 + (n * v.orbits + if c / 2 < k then v.orbits else 0) - v.orbits), id := previous.rows - v.orbits + (c / 2 + (n * v.orbits + if c / 2 < k then v.orbits else 0)), half := c % 2 } fun half => v.vec c ⬝ᵥ v.mirror half (X n)
  by_cases early : c / 2 < k
  --> early : c / 2 < k
  · exact known hn column (by omega) (by rw [if_pos early])
  --> early : ¬c / 2 < k
  rw [if_neg early] at found ⊢
  --> found : ¬c / 2 + (n * v.orbits + 0) < (if n < sweeps then 0 else 1) * it.size + v.orbits
  --> ⊢ R.Carries { info := if c / 2 + (n * v.orbits + 0) < v.orbits then it.source (c / 2 + (n * v.orbits + 0)) else it.info (c / 2 + (n * v.orbits + 0) - v.orbits), id := previous.rows - v.orbits + (c / 2 + (n * v.orbits + 0)), half := c % 2 } …
  obtain _ | m := n
  --> before : ∀ m < 0, m < 2 * sweeps → ∀ k < v.orbits, R.Carries (it.segment.signal (m * v.orbits + k)) fun half => v.vec (2 * k) ⬝ᵥ v.mirror half (X m)
  --> hn : 0 < 2 * sweeps
  --> current : ∀ m < k, m < v.orbits → R.Carries (it.segment.signal (0 * v.orbits + m)) fun half => v.vec (2 * m) ⬝ᵥ v.mirror half (X 0)
  --> solution : ∀ {k : ℕ}, k < v.orbits → (0 * v.orbits + k) / it.size = if 0 < sweeps then 0 else 1
  --> known : ∀ {m c : ℕ}, m < 2 * sweeps → c / 2 < v.orbits → m < 0 ∨ m = 0 ∧ c / 2 < k → …
  --> prior : ∀ {k b : ℕ}, k < v.orbits → b < v.orbits → it.prior (0 * v.orbits + k) b = it.priors.level 0 (if 0 < sweeps then 0 else 1) b + 128
  --> below : v.Below (X 0) fun k => cap 1 (it.priors.level 0 (if 0 < sweeps then 0 else 1) k)
  --> found : ¬c / 2 + (0 * v.orbits + 0) < (if 0 < sweeps then 0 else 1) * it.size + v.orbits
  --> ⊢ R.Carries { info := if c / 2 + (0 * v.orbits + 0) < v.orbits then it.source (c / 2 + (0 * v.orbits + 0)) else it.info (c / 2 + (0 * v.orbits + 0) - v.orbits), id := previous.rows - v.orbits + (c / 2 + (0 * v.orbits + 0)), half := c % 2 } fun half => v.vec c ⬝ᵥ v.mirror half (X 0)
  · omega
  --> m : ℕ
  --> before : ∀ m_1 < m + 1, m_1 < 2 * sweeps → ∀ k < v.orbits, R.Carries (it.segment.signal (m_1 * v.orbits + k)) fun half => v.vec (2 * k) ⬝ᵥ v.mirror half (X m_1)
  --> hn : m + 1 < 2 * sweeps
  --> current : ∀ m_1 < k, m_1 < v.orbits → R.Carries (it.segment.signal ((m + 1) * v.orbits + m_1)) fun half => v.vec (2 * m_1) ⬝ᵥ v.mirror half (X (m + 1))
  --> solution : ∀ {k : ℕ}, k < v.orbits → ((m + 1) * v.orbits + k) / it.size = if m + 1 < sweeps then 0 else 1
  --> known : ∀ {m_1 c : ℕ}, m_1 < 2 * sweeps → c / 2 < v.orbits → m_1 < m + 1 ∨ m_1 = m + 1 ∧ c / 2 < k → ∀ {j : ℕ}, j = c / 2 + (m_1 * v.orbits + v.orbits) → R.Carries … fun half => v.vec c ⬝ᵥ v.mirror half (X m_1)
  --> prior : ∀ {k b : ℕ}, k < v.orbits → b < v.orbits → it.prior ((m + 1) * v.orbits + k) b = it.priors.level 0 (if m + 1 < sweeps then 0 else 1) b + 128
  --> below : v.Below (X (m + 1)) fun k => cap 1 (it.priors.level 0 (if m + 1 < sweeps then 0 else 1) k)
  --> found : ¬c / 2 + ((m + 1) * v.orbits + 0) < (if m + 1 < sweeps then 0 else 1) * it.size + v.orbits
  --> ⊢ R.Carries { info := if c / 2 + ((m + 1) * v.orbits + 0) < v.orbits then it.source (c / 2 + ((m + 1) * v.orbits + 0)) else it.info (c / 2 + ((m + 1) * v.orbits + 0) - v.orbits), id := previous.rows - v.orbits + (c / 2 + ((m + 1) * v.orbits + 0)), half := c % 2 } fun half => v.vec c ⬝ᵥ v.mirror half (X (m + 1))
  convert known (m := m) (j := c / 2 + ((m + 1) * v.orbits + 0)) (by omega) column (by omega) (by ring) using 4
  --> ⊢ X (m + 1) = X m
  refine if_congr ⟨by omega, fun _ => lt_of_le_of_ne ‹_› fun e => found ?_⟩ rfl rfl
  --> x✝ : m < sweeps;  e : m + 1 = sweeps
  --> ⊢ c / 2 + ((m + 1) * v.orbits + 0) < (if m + 1 < sweeps then 0 else 1) * it.size + v.orbits
  rw [if_neg e.not_lt, h.size, ← e]
  --> ⊢ c / 2 + ((m + 1) * v.orbits + 0) < 1 * ((m + 1) * v.orbits) + v.orbits
  omega

end Solve.Ok

end
end Check
end

section -- P.Tree
/-! The leaves carry pruned rows of `G`, and `lost` bounds the effect of what they lack. -/
namespace Check
open Finset Matrix Classical
noncomputable section
set_option maxHeartbeats 200000
set_option maxRecDepth 512
set_option autoImplicit false

variable {q : Site} {v : View} {masses : Masses} {previous : Segment} {L R : Reading} {signal : ℕ → Signal} {emphasis tuning probe : ℕ → ℕ} {b g i k l n r t : ℕ}

lemma ite_le_self {p : Prop} {_ : Decidable p} {x : ℝ} (nn : 0 ≤ x) : (if p then x else 0) ≤ x := by split_ifs <;> simp [nn]

lemma halfFor_lt : halfFor v k r n < 2 := by unfold halfFor; /-> ⊢ (if v.kind (k / 2) = 0 then k % 2 else min (r - n) 1) < 2 -/ split_ifs <;> omega

lemma halfFor_even : halfFor v (2 * k) r n = if n < r ∧ v.kind k ≠ 0 then 1 else 0 := by rw [halfFor, Nat.mul_div_right _ two_pos]; /-> ⊢ (if v.kind k = 0 then 2 * k % 2 else min (r - n) 1) = if n < r ∧ v.kind k ≠ 0 then 1 else 0 -/ split_ifs <;> omega

def View.side (v : View) (q : Site) (r a : ℕ) : ℕ := halfFor v a r (mirrorColumn q.layers r 1)

lemma Site.Ok.mirror_order (h : q.Ok) (hr : r < q.layers.size) : letI image := mirrorColumn q.layers r 1; letI i := r / q.layers.leaves
    (r ≤ image → i ≤ q.layers.mirror i 1) ∧ (image ≤ r → q.layers.mirror i 1 ≤ i) :=
  (h.layers.mirrorColumn_eq hr one_lt_two).1 ▸ ⟨Nat.div_le_div_right, Nat.div_le_div_right⟩

lemma Reading.Vector.lineTerm {layers x} (h : R.Vector v signal x) (hv : v.Ok layers) (hr : r < v.lines) (ht : t ∈ members v.firstEntry r) :
    (lineTerm v signal t).Means PLAIN L R fun half => valueOf v (v.entry t) * v.vec (v.entry t).column ⬝ᵥ v.mirror half x :=
  .linear (hv.means hr ht) (h.code (hv.column_lt hr ht))

def Groups.owner (it : Groups) (t : ℕ) : ℕ := epsilon fun g => g < it.count ∧ t ∈ members it.start g

lemma Groups.Ok.owner_eq {it : Groups} {key} (h : it.Ok n key) (hg : g < it.count) (ht : t ∈ members it.start g) : it.owner t = g :=
  (epsilon_spec (p := fun g => g < it.count ∧ t ∈ members it.start g) ⟨g, hg, ht⟩).elim (h.divided.divides.unique · hg · ht)

namespace Nodes.Ok
variable {it : Nodes} (h : it.Ok q v masses tuning) (hm : masses.Ok q v probe emphasis tuning) (hq : q.Ok) (hv : v.Ok q.layers)
include h

lemma block_eq (c : h.blocks.At i k b) : choiceOf (it.block b) = ⟨i, k⟩ ∧ it.row b = i ∧ it.orbit b = k ∧ k < v.orbits := by simp [h.row, h.orbit, h.block, c.packed, (mem_indices.1 c.mem).2]

lemma node_eq (c : h.nodes.At b g n) : choiceOf (it.node n) = ⟨b, g⟩ ∧ indices (it.lines n) = members it.groups.start g ∧ it.nodeEffect n = it.effect b g ∧
    it.word n / WIDTH = total 3 (members it.groups.start g) (it.lineMass b 0) - 65536 ∧ it.word n % WIDTH = it.groups.key g % WIDTH := by
  simp only [h.word, h.nodeEffect, h.lines, h.node, c.packed, members, divmod ((it.groups.key g).mod_lt (y := WIDTH) (by decide)), and_self]

def deficit (b g : ℕ) : ℝ := ∑ l ∈ members it.groups.start g, if h.nodes.Passes b g ∧ h.terms.Passes (it.nodes.kept.index b g) l then 0 else cap 3 (it.lineMass b 0 l)

lemma deficit_nn : 0 ≤ h.deficit b g := sum_nonneg fun _ _ => ite_nonneg le_rfl cap_nn

include hq hv

lemma key_eq (hl : l < v.lines) : (v.orbit l * WIDTH + v.slice l / NODES) / WIDTH = v.orbit l ∧ (v.orbit l * WIDTH + v.slice l / NODES) % WIDTH = v.slice l / NODES :=
  divmod (by have := hq.layers.sizes; have := hv.line_lt hl; omega) _

lemma group (hk : k < v.orbits) (hg : g ∈ members it.orbits.start k) (hl : l ∈ members it.groups.start g) :
    l < v.lines ∧ it.groups.key g % WIDTH ≤ q.layers.leaves ∧ v.slice l / NODES = it.groups.key g % WIDTH ∧ it.groups.owner l = g := by
  replace hg := h.orbits.divided.divides.lt hk hg
  --> hg : g < it.groups.count
  obtain ⟨lt, e⟩ := (h.groups.divided.mem hg).1 hl
  --> lt : l < v.lines;  e : v.orbit l * 2048 + v.slice l / 256 = it.groups.key g
  simp only [← e, h.key_eq hq hv lt, lt, hq.slice_le (hv.line_lt lt).2, h.groups.owner_eq hg hl, and_self]

lemma sum_groups {M : Type} [AddCommMonoid M] (hk : k < v.orbits) (f : ℕ → M) : ∑ l ∈ members v.firstLine k, f l = ∑ g ∈ members it.orbits.start k, ∑ l ∈ members it.groups.start g, f l := by
  rw [h.orbits.divided.sum hk, h.groups.divided.lookup (· / WIDTH)]
  --> ⊢ ∑ l ∈ members v.firstLine k, f l = lookup v.lines (fun t => (v.orbit t * 2048 + v.slice t / 256) / 2048) f k
  exact sum_congr (by ext; simp +contextual only [hv.mem hk, mem_filter, mem_range, and_congr_right_iff, h.key_eq hq hv, implies_true]) fun _ _ => rfl

lemma column_le (block : h.blocks.At i k b) (c : h.nodes.At b g n) : it.groups.key g % WIDTH ≤ q.layers.leaves := by
  obtain ⟨-, -, rfl, hk⟩ := h.block_eq block
  --> block : ⋯.At i (it.orbit b) b;  hk : it.orbit b < v.orbits
  obtain e | ⟨l, hl⟩ := (members it.groups.start g).eq_empty_or_nonempty
  --> e : members it.groups.start g = ∅
  · simpa [Prune.Ok.Passes, e, capped, levelOfSum, h.limit] using c.passes
  --> l : ℕ;  hl : l ∈ members it.groups.start g
  · exact (h.group hq hv hk c.mem hl).2.1

lemma node_loss (block : h.blocks.At i k b) (hg : g ∈ members it.orbits.start (it.orbit b)) :
    (∑ j ∈ range q.layers.leaves, hm.effect (i * q.layers.leaves + j) k * q.far.bound j (it.groups.key g % WIDTH) ^ 2) * h.deficit b g ≤ h.nodes.loss 4 (h.terms.rowLoss 4 0) b g := by
  obtain ⟨-, rfl, rfl, hk⟩ := h.block_eq block
  --> block : ⋯.At (it.row b) (it.orbit b) b;  hk : it.orbit b < v.orbits
  --> ⊢ (∑ j ∈ range q.layers.leaves, hm.effect (it.row b * q.layers.leaves + j) (it.orbit b) * …) * h.deficit b g ≤ ⋯.loss 4 (⋯.rowLoss 4 0) b g
  trans ∑ l ∈ members it.groups.start g, if h.nodes.Passes b g ∧ h.terms.Passes (it.nodes.kept.index b g) l then 0 else cap 5 (it.lineMass b (it.effect b g) l)
  --> ⊢ … ≤ ∑ l ∈ members it.groups.start g, if ⋯.Passes b g ∧ ⋯.Passes (it.nodes.kept.index b g) l then 0 else cap 5 (it.lineMass b (it.effect b g) l)
  · refine (mul_sum ..).trans_le (sum_le_sum fun l hl => ?_)
    --> l : ℕ;  hl : l ∈ members it.groups.start g
    --> ⊢ (… * if … then 0 else cap 3 (it.lineMass b 0 l)) ≤ if ⋯.Passes b g ∧ ⋯.Passes (it.nodes.kept.index b g) l then 0 else …
    split_ifs
    --> h✝ : ⋯.Passes b g ∧ ⋯.Passes (it.nodes.kept.index b g) l
    --> ⊢ (∑ j ∈ range q.layers.leaves, hm.effect (it.row b * q.layers.leaves + j) (it.orbit b) * q.far.bound j (it.groups.key g % 2048) ^ 2) * 0 ≤ 0
    · simp
    --> h✝ : ¬(⋯.Passes b g ∧ ⋯.Passes (it.nodes.kept.index b g) l)  ⊢ … * cap 3 (it.lineMass b 0 l) ≤ …
    grw [hm.sum_effect _ fun _ => hm.columns.le_node (h.group hq hv hk hg hl).2.1, hm.le_both hk, ← h.effect, h.lineMass, h.lineMass]
    --> ⊢ cap 2 (it.effect b g) * cap 3 ((let gate := q.near.number (it.row b); fun r => 2 * (gate (v.slice r % 256)).level + masses.effects.mass r + 0) l) ≤ cap 5 ((let gate := q.near.number (it.row b); fun r => 2 * (gate (v.slice r % 256)).level + masses.effects.mass r + it.effect b g) l)
    levels
  --> ⊢ (∑ l ∈ members it.groups.start g, if ⋯.Passes b g ∧ ⋯.Passes (it.nodes.kept.index b g) l then 0 else cap 5 (it.lineMass b (it.effect b g) l)) ≤ ⋯.loss 4 (⋯.rowLoss 4 0) b g
  by_cases passes : h.nodes.Passes b g
  --> passes : ⋯.Passes b g
  · simp only [Prune.Ok.rowLoss, Prune.Ok.loss, passes, true_and, if_true]
    --> ⊢ (∑ x ∈ members it.groups.start g, if ⋯.Passes (it.nodes.kept.index b g) x then 0 else cap 5 (it.lineMass b (it.effect b g) x)) ≤ ∑ t ∈ indices (it.lines (it.nodes.kept.index b g)), if ⋯.Passes (it.nodes.kept.index b g) t then 0 (it.terms.kept.index (it.nodes.kept.index b g) t) else cap (4 + 1) (it.lineMass (choiceOf (it.node (it.nodes.kept.index b g))).row (it.nodeEffect (it.nodes.kept.index b g)) t)
    simp only [h.node_eq ⟨block.lt, hg, passes, rfl⟩, Pi.zero_apply, Nat.reduceAdd, le_rfl]
  --> passes : ¬⋯.Passes b g
  · simpa only [Prune.Ok.loss, passes, false_and, if_false] using le_capped (not_le.1 passes)

end Nodes.Ok

lemma Leaves.Ok.le_product {it : Leaves} {near : Nodes} {test} (h : it.Ok q v masses near tuning) (hm : masses.Ok q v probe emphasis tuning) (lt : near.orbit b < v.orbits) (two : test < 2) :
    hm.partnerMass test (near.row b) (near.orbit b) * cap 1 (masses.columns.leaf r test) * (hm.rowMass (near.row b) (near.orbit b) * q.far.height (r % q.layers.leaves) ^ 2) ≤
      cap 5 (it.product (2 * b + test) + it.weight r test) := by
  have := hm.rowMass_nn (i := near.row b) (k := near.orbit b)
  --> this : 0 ≤ hm.rowMass (near.row b) (near.orbit b)
  grw [hm.le_partner lt, hm.le_norm lt]
  --> ⊢ cap 1 (masses.partner (near.row b) (near.orbit b) test) * cap 1 (masses.columns.leaf r test) * (cap 1 (masses.norm (near.row b) (near.orbit b)) * …) ≤ …
  simp only [h.product, h.weight, mul_comm 2 b, divmod two]
  --> ⊢ … ≤ cap 5 (masses.norm (near.row b) (near.orbit b) + masses.partner (near.row b) (near.orbit b) test + (masses.columns.leaf r test + 2 * q.far.scale (r % q.layers.leaves)))
  levels

namespace Tree.Ok
variable {it : Tree} (h : it.Ok previous q v masses signal tuning) (hm : masses.Ok q v probe emphasis tuning) (hq : q.Ok) (hv : v.Ok q.layers)

abbrev Present (r k : ℕ) : Prop := h.near.blocks.Passes (r / q.layers.leaves) k ∧ h.far.leaves.Passes r (it.near.blocks.kept.index (r / q.layers.leaves) k)

def index (_ : it.Ok previous q v masses signal tuning) (r k : ℕ) : ℕ := it.far.leaves.kept.index r (it.near.blocks.kept.index (r / q.layers.leaves) k)

def Alive (r k : ℕ) : Prop := h.Present r k ∧ ¬isEmpty it.far.terms.kept.lists (h.index r k)

def Survives (r k l : ℕ) : Prop := letI b := it.near.blocks.kept.index (r / q.layers.leaves) k; letI n := it.near.nodes.kept.index b (it.near.groups.owner l)
  h.Present r k ∧ h.far.terms.Passes (it.far.leaves.kept.index r b) n ∧ h.near.nodes.Passes b (it.near.groups.owner l) ∧ h.near.terms.Passes n l

def line (l : ℕ) : v.states → ℝ := ∑ t ∈ members v.firstEntry l with h.entries.Passes l t, valueOf v (v.entry t) • v.vec (v.entry t).column

def leaf (r k : ℕ) : v.states → ℝ := ∑ l ∈ members v.firstLine k, q.Q r (v.slice l) • if h.Survives r k l then h.line l else 0

def lineDeficit (l : ℕ) : ℝ := ∑ t ∈ members v.firstEntry l with ¬h.entries.Passes l t, hm.entryMass l t

def dropped (r k : ℕ) : ℝ := ∑ l ∈ members v.firstLine k, q.bound r (v.slice l) ^ 2 * if h.Survives r k l then 0 else cap 1 (masses.effects.mass l)

def deficit (r k : ℕ) : ℝ := ∑ l ∈ members v.firstLine k, q.bound r (v.slice l) ^ 2 * h.lineDeficit hm l + h.dropped r k

/-- Leaf `t` is in column `r` and in the block `b` of orbit `k`. -/
structure At (r k b t : ℕ) : Prop where
  block : h.near.blocks.At (r / q.layers.leaves) k b
  leaf : h.far.leaves.At r b t

lemma leaf_fields (c : h.At r k b t) : it.far.column t = r ∧ it.far.block t = b ∧ it.far.orbit t = k := by
  simp only [h.far.orbit, h.far.column, h.far.block, h.far.leaf, c.leaf.packed, h.near.block_eq c.block, and_self]

variable {h} in
lemma At.present (c : h.At r k b t) : h.Present r k ∧ h.index r k = t := by simp only [Present, index, c.block.index, c.leaf.index, c.block.passes, c.leaf.passes, and_self]

lemma leaf_absent (none : ¬h.Present r k) : h.leaf r k = 0 := sum_eq_zero fun l _ => by rw [if_neg (none ·.1), smul_zero]

include h

lemma le : previous ≤ it.segment := h.segment ▸ h.lines.le.trans (h.nodes.le.trans h.leaves.le)

lemma half (t) : (it.segment.signal t).half = 0 := h.segment ▸ h.leaves.half t

include hq

lemma at_of_mem (hr : r < q.layers.size) (ht : t ∈ members it.far.leaves.kept.start r) : h.At r (it.far.orbit t) (it.far.block t) t := by
  obtain ⟨b, leaf⟩ := h.far.leaves.at_of_mem hr ht
  --> b : ℕ;  leaf : ⋯.At r b t
  obtain ⟨k, block⟩ := h.near.blocks.at_of_mem (hq.layers.column_lt hr).1 leaf.mem
  --> k : ℕ;  block : ⋯.At (r / q.layers.leaves) k b
  simpa only [h.leaf_fields ⟨block, leaf⟩] using At.mk block leaf

lemma at_index (hr : r < q.layers.size) (hk : k < v.orbits) (present : h.Present r k) : h.At r k (it.near.blocks.kept.index (r / q.layers.leaves) k) (h.index r k) :=
  have block : h.near.blocks.At _ k _ := ⟨(hq.layers.column_lt hr).1, mem_indices.2 ⟨k.zero_le, hk⟩, present.1, rfl⟩
  ⟨block, hr, block.member, present.2, rfl⟩

lemma sum_leaves (hr : r < q.layers.size) (f : ℕ → ℝ) : ∑ t ∈ members it.far.leaves.kept.start r, f t = ∑ k ∈ range v.orbits, if h.Present r k then f (h.index r k) else 0 := by
  rw [h.far.leaves.keeps.sum_index hr, ← members, h.near.blocks.keeps.sum_index (hq.layers.column_lt hr).1]
  --> ⊢ (∑ t ∈ indices { first := 0, last := v.orbits }, if ⋯.Passes (r / q.layers.leaves) t then if ⋯.Passes r (it.near.blocks.kept.index (r / q.layers.leaves) t) then f (it.far.leaves.kept.index r (it.near.blocks.kept.index (r / q.layers.leaves) t)) else 0 else 0) = …
  simp only [indices, range_eq_Ico, ite_and, index]

include hv

theorem pruned (hr : r < q.layers.size) (hk : k < v.orbits) {a : v.states} (e : a = 2 * k) :
    Pruned (v.scales probe) (hm.frame a) (v.G q r a) (h.leaf r k) (hm.rowMass (r / q.layers.leaves) k * q.far.height (r % q.layers.leaves) ^ 2) (h.deficit hm r k) := by
  simp only [deficit, dropped, ← sum_add_distrib, ← mul_add]
  --> ⊢ Pruned (v.scales probe) (hm.frame a) (v.G q r a) (h.leaf r k) … (∑ x ∈ members v.firstLine k, q.bound r (v.slice x) ^ 2 * (h.lineDeficit hm x + if h.Survives r k x then 0 else cap 1 (masses.effects.mass x)))
  refine hm.row hq hv hr hk e fun l hl => .ite ?_ _
  --> l : ℕ;  hl : l ∈ members v.firstLine k
  --> ⊢ Pruned (v.scales probe) (hm.portion (v.slice l) a) (v.B q.layers (v.slice l) a) (h.line l) (cap 1 (masses.effects.mass l)) (h.lineDeficit hm l)
  obtain ⟨lt, rfl⟩ := (hv.mem hk).1 hl
  --> lt : l < v.lines;  hk : v.orbit l < v.orbits;  e : ↑a = 2 * v.orbit l
  --> hl : l ∈ members v.firstLine (v.orbit l)
  simpa only [line, lineDeficit, Prune.Ok.Passes, h.entryMass] using
    hm.line hv lt e fun column level => tuning ENTRY_MASS + 98304 ≤ level + masses.load (column / 2) + (masses.effects.line l + 65536 - masses.lineShare l)

lemma survives (c : h.At r k b t) (hg : g ∈ members it.near.orbits.start k) (hl : l ∈ members it.near.groups.start g) : letI n := it.near.nodes.kept.index b g
    (h.Survives r k l ↔ h.far.terms.Passes t n ∧ h.near.nodes.Passes b g ∧ h.near.terms.Passes n l) ∧ v.slice l / NODES = it.near.groups.key g % WIDTH := by
  simp only [Survives, c.block.index, c.leaf.index, eq_true c.present.1, h.near.group hq hv (h.near.block_eq c.block).2.2.2 hg hl, true_and]

lemma leaf_eq (c : h.At r k b t) : h.leaf r k = ∑ n ∈ indices (spanOf it.near.nodes.kept.start (it.far.block t)) with h.far.terms.Passes t n, q.far.exact (r % q.layers.leaves) (it.near.word n % WIDTH) •
    ∑ l ∈ indices (it.near.lines n) with h.near.terms.Passes n l, q.near.exact (r / q.layers.leaves) (v.slice l % NODES) • h.line l := by
  obtain ⟨-, -, rfl, hk⟩ := h.near.block_eq c.block
  --> c : h.At r (it.near.orbit b) b t;  hk : it.near.orbit b < v.orbits  ⊢ h.leaf r (it.near.orbit b) = …
  rw [leaf, h.near.sum_groups hq hv hk, sum_filter, (h.leaf_fields c).2.1, ← members, h.near.nodes.keeps.sum_index c.block.lt]
  refine sum_congr rfl fun g hg => ?_
  --> g : ℕ;  hg : g ∈ indices (spanOf it.near.orbits.start (it.near.orbit b))
  --> ⊢ (∑ l ∈ members it.near.groups.start g, q.Q r (v.slice l) • if h.Survives r (it.near.orbit b) l then h.line l else 0) = if ⋯.Passes b g then if ⋯.Passes t (it.near.nodes.kept.index b g) then q.far.exact (r % q.layers.leaves) (it.near.word (it.near.nodes.kept.index b g) % 2048) • ∑ l ∈ indices (it.near.lines (it.near.nodes.kept.index b g)) with ⋯.Passes (it.near.nodes.kept.index b g) l, … else 0 else 0
  simp +contextual only [Site.Q, Layers.product, h.survives hq hv c hg]
  --> ⊢ (∑ x ∈ members it.near.groups.start g, (q.near.exact (r / q.layers.leaves) (v.slice x % 256) * q.far.exact (r % q.layers.leaves) (it.near.groups.key g % 2048)) • if … ∧ ⋯.Passes b g ∧ ⋯.Passes (it.near.nodes.kept.index b g) x then h.line x else 0) = if ⋯.Passes b g then if ⋯.Passes t (it.near.nodes.kept.index b g) then … else 0 else 0
  split_ifs with node far
  --> node : ⋯.Passes b g;  far : ⋯.Passes t (it.near.nodes.kept.index b g)  ⊢ (long)
  · simp only [node, far, true_and, sum_filter, h.near.node_eq ⟨c.block.lt, hg, node, rfl⟩, smul_sum, smul_ite, smul_zero, smul_smul, mul_comm (q.far.exact ..)]
  --> node : ⋯.Passes b g;  far : ¬⋯.Passes t (it.near.nodes.kept.index b g)
  --> ⊢ (∑ x ∈ members it.near.groups.start g, (q.near.exact (r / q.layers.leaves) (v.slice x % 256) * q.far.exact (r % q.layers.leaves) (it.near.groups.key g % 2048)) • if ⋯.Passes t (it.near.nodes.kept.index b g) ∧ ⋯.Passes b g ∧ ⋯.Passes (it.near.nodes.kept.index b g) x then h.line x else 0) = 0
  all_goals exact sum_eq_zero fun _ _ => by rw [if_neg (by tauto), smul_zero]

lemma leaf_dead (hr : r < q.layers.size) (hk : k < v.orbits) (dead : ¬h.Alive r k) : h.leaf r k = 0 := by
  refine byCases (fun present => ?_) h.leaf_absent
  --> present : h.Present r k
  have c := h.at_index hq hr hk present
  --> c : h.At r k (it.near.blocks.kept.index (r / q.layers.leaves) k) (h.index r k)
  rw [h.leaf_eq hq hv c, h.far.terms.none_passes (h.far.count ▸ c.leaf.lt) (not_not.1 (dead ⟨present, ·⟩)), sum_empty]

theorem carries {x} (run : Parallel L R previous it.segment) (given : R.Vector v signal x) (c : h.At r k b t) : R.Carries (it.segment.signal t) fun half => h.leaf r k ⬝ᵥ v.mirror half x := by
  have ⟨_, _, _⟩ : _ ∧ _ ∧ _ := ⟨h.lines.le, h.nodes.le, h.leaves.le⟩
  --> left✝¹ : previous ≤ it.lines.segment;  left✝ : it.lines.segment ≤ it.nodes.segment
  --> right✝ : it.nodes.segment ≤ it.leaves.segment
  obtain ⟨-, row, rfl, hk⟩ := h.near.block_eq c.block
  --> row : it.near.row b = r / q.layers.leaves;  c : h.At r (it.near.orbit b) b t
  --> hk : it.near.orbit b < v.orbits
  --> ⊢ R.Carries (it.segment.signal t) fun half => h.leaf r (it.near.orbit b) ⬝ᵥ v.mirror half x
  rw [h.segment] at run ⊢
  --> run : Parallel L R previous it.leaves.segment
  --> ⊢ R.Carries (it.leaves.segment.signal t) fun half => h.leaf r (it.near.orbit b) ⬝ᵥ v.mirror half x
  simp only [h.leaf_eq hq hv c, line, sum_dotProduct, smul_dotProduct]
  refine h.leaves.sum run.mono h.far.terms.keeps.has (h.far.count ▸ c.leaf.lt) fun n hn => ?_
  --> n : ℕ;  hn : n ∈ {t_1 ∈ indices (spanOf it.near.nodes.kept.start (it.far.block t)) | ⋯.Passes t t_1}
  --> ⊢ (gateTerm (it.farTerm t) it.nodes.segment.signal n).Means 0 L R fun half => q.far.exact (r % q.layers.leaves) (it.near.word n % 2048) • ∑ x_1 ∈ indices (it.near.lines n) with ⋯.Passes n x_1, q.near.exact (r / q.layers.leaves) (v.slice x_1 % 256) • ∑ x_2 ∈ members v.firstEntry x_1 with ⋯.Passes x_1 x_2, valueOf v (v.entry x_2) • (v.vec (v.entry x_2).column ⬝ᵥ v.mirror half x)
  obtain ⟨g, node⟩ := h.near.nodes.at_of_mem c.block.lt ((h.leaf_fields c).2.1 ▸ (mem_filter.1 hn).1)
  --> g : ℕ;  node : ⋯.At b g n
  refine .linear ?_ (h.nodes.sum run.mono h.near.terms.keeps.has node.lt fun l hl => .linear ?_ ?_)
  --> ⊢ (it.farTerm t n).Means (q.far.exact (r % q.layers.leaves) (it.near.word n % 2048))
  · simpa only [h.farTerm, h.far.gate, h.leaf_fields c, h.near.node_eq node] using (hq.far.stores _ (hq.layers.column_lt c.leaf.row).2 _ (h.near.column_le hq hv c.block node)).means
  --> l : ℕ;  hl : l ∈ {t ∈ indices (it.near.lines n) | ⋯.Passes n t}
  --> ⊢ (it.nearTerm n l).Means (q.near.exact (r / q.layers.leaves) (v.slice l % 256))
  · simpa only [h.nearTerm, h.near.node_eq node, row] using (hq.near.stores _ c.block.row (v.slice l % NODES) (by omega)).means
  --> l : ℕ;  hl : l ∈ {t ∈ indices (it.near.lines n) | ⋯.Passes n t}
  --> ⊢ R.Carries (it.lines.segment.signal l) fun half => ∑ x_1 ∈ members v.firstEntry l with ⋯.Passes l x_1, valueOf v (v.entry x_1) • (v.vec (v.entry x_1).column ⬝ᵥ v.mirror half x)
  · have lt := (h.near.group hq hv hk node.mem ((h.near.node_eq node).2.1 ▸ (mem_filter.1 hl).1)).1
    --> lt : l < v.lines
    exact h.lines.sum run.mono h.entries.keeps.has lt fun t ht => given.lineTerm hv lt (mem_filter.1 ht).1

lemma dropped_le (hr : r < q.layers.size) (hk : k < v.orbits) : h.dropped r k ≤ hm.rowMass (r / q.layers.leaves) k * q.far.height (r % q.layers.leaves) ^ 2 :=
  (hv.le_spread hq hr hk).trans' (sum_le_sum fun _ _ => mul_le_mul_of_nonneg_left (ite_cases (fun _ => cap_nn) fun _ => le_rfl) (sq_nonneg _))

lemma leaf_loss (hr : r < q.layers.size) (block : h.near.blocks.At (r / q.layers.leaves) k b) : (if v.side q r (2 * k) = 0 then hm.effect r k * h.dropped r k else 0) ≤
    ∑ g ∈ members it.near.orbits.start (it.near.orbit b), hm.effect r k * q.far.bound (r % q.layers.leaves) (it.near.groups.key g % WIDTH) ^ 2 * h.near.deficit b g +
      h.far.leaves.loss 4 (h.far.terms.rowLoss 4 0) r b := by
  obtain ⟨choice, row, rfl, hk⟩ := h.near.block_eq block
  --> row : it.near.row b = r / q.layers.leaves;  block : ⋯.At (r / q.layers.leaves) (it.near.orbit b) b
  --> choice : choiceOf (it.near.block b) = { row := r / q.layers.leaves, candidate := it.near.orbit b }
  --> hk : it.near.orbit b < v.orbits
  --> ⊢ (if v.side q r (2 * it.near.orbit b) = 0 then hm.effect r (it.near.orbit b) * h.dropped r (it.near.orbit b) else 0) ≤ ∑ g ∈ …, hm.effect r (it.near.orbit b) * … * ⋯.deficit b g + ⋯.loss 4 (⋯.rowLoss 4 0) r b
  have nn := hm.effect_nn (r := r) (k := it.near.orbit b)
  --> nn : 0 ≤ hm.effect r (it.near.orbit b)
  have first (g) (x : ℝ) := mul_nonneg (mul_nonneg nn (sq_nonneg x)) (h.near.deficit_nn (b := b) (g := g))
  --> first : ∀ (g : ℕ) (x : ℝ), 0 ≤ hm.effect r (it.near.orbit b) * x ^ 2 * ⋯.deficit b g
  refine ite_cases (fun owned => ?_) fun _ => add_nonneg (sum_nonneg fun _ _ => first ..) (h.far.leaves.loss_nn h.far.terms.rowLoss_nn)
  --> owned : v.side q r (2 * it.near.orbit b) = 0
  --> ⊢ hm.effect r (it.near.orbit b) * h.dropped r (it.near.orbit b) ≤ ∑ g ∈ members it.near.orbits.start (it.near.orbit b), hm.effect r (it.near.orbit b) * q.far.bound (r % q.layers.leaves) (it.near.groups.key g % 2048) ^ 2 * ⋯.deficit b g + ⋯.loss 4 (⋯.rowLoss 4 0) r b
  rw [Prune.Ok.loss]
  --> ⊢ … ≤ … + if ⋯.Passes r b then ⋯.rowLoss 4 0 (it.far.leaves.kept.index r b) else cap (4 + 1) (it.far.leafMass r b)
  refine ite_cases (fun passes => ?_) fun _ => le_add_of_nonneg_of_le (sum_nonneg fun _ _ => first ..) ?_
  swap
  --> x✝ : ¬⋯.Passes r b
  --> ⊢ hm.effect r (it.near.orbit b) * h.dropped r (it.near.orbit b) ≤ cap (4 + 1) (it.far.leafMass r b)
  · grw [h.dropped_le hm hq hv hr hk, Masses.Ok.effect, sum_mul, ← row, sum_mono fun _ => h.far.le_product hm hk, sum_le_card_nsmul _ _ (cap 5 (it.far.leafMass r b) / 2 ^ 1)]
    --> ⊢ #(range 2) • (cap 5 (it.far.leafMass r b) / 2 ^ 1) ≤ cap (4 + 1) (it.far.leafMass r b)
    · simp [mul_div_cancel₀]
    --> ⊢ ∀ x ∈ range 2, cap 5 (it.far.product (2 * b + x) + it.far.weight r x) ≤ cap 5 (it.far.leafMass r b) / 2 ^ 1
    intro test two
    --> test : ℕ;  two : test ∈ range 2
    --> ⊢ cap 5 (it.far.product (2 * b + test) + it.far.weight r test) ≤ cap 5 (it.far.leafMass r b) / 2 ^ 1
    simp only [h.far.leafMass, two_pow_eq]
    --> ⊢ … ≤ cap 5 (if mirrorColumn q.layers r 1 < r ∧ v.kind (it.near.orbit b) ≠ 0 then 0 else max (it.far.product (2 * b) + (it.far.weight r 0 + 128)) (it.far.product (2 * b + 1) + (it.far.weight r 1 + 128))) / lv (128 * ↑1)
    rw [if_neg (by simpa [View.side, halfFor_even] using owned)]
    --> ⊢ … ≤ cap 5 (max … …) / lv (128 * ↑1)
    obtain rfl | rfl := two_cases (mem_range.1 two) <;> [rw [add_zero]; skip] <;> levels
  --> passes : ⋯.Passes r b
  --> ⊢ hm.effect r (it.near.orbit b) * h.dropped r (it.near.orbit b) ≤ ∑ g ∈ members it.near.orbits.start (it.near.orbit b), hm.effect r (it.near.orbit b) * q.far.bound (r % q.layers.leaves) (it.near.groups.key g % 2048) ^ 2 * ⋯.deficit b g + ⋯.rowLoss 4 0 (it.far.leaves.kept.index r b)
  obtain ⟨t, c⟩ : ∃ t, h.At r (it.near.orbit b) b t := ⟨_, block, hr, block.member, passes, rfl⟩
  rw [c.leaf.index, Prune.Ok.rowLoss, (h.leaf_fields c).2.1, ← members, h.near.nodes.keeps.sum_index block.lt, ← members, ← sum_add_distrib, dropped, h.near.sum_groups hq hv hk, mul_sum]
  refine sum_le_sum fun g hg => ?_
  --> g : ℕ;  hg : g ∈ members it.near.orbits.start (it.near.orbit b)
  --> ⊢ (hm.effect r (it.near.orbit b) * ∑ l ∈ members it.near.groups.start g, q.bound r (v.slice l) ^ 2 * if h.Survives r (it.near.orbit b) l then 0 else cap 1 (masses.effects.mass l)) ≤ … + if ⋯.Passes b g then ⋯.loss 4 0 t (it.near.nodes.kept.index b g) else 0
  have mass (l) : cap 3 (it.near.lineMass b 0 l) = q.near.bound (r / q.layers.leaves) (v.slice l % NODES) ^ 2 * cap 1 (masses.effects.mass l) := by
    rw [h.near.lineMass, row]
    --> ⊢ cap 3 ((let gate := q.near.number (r / q.layers.leaves); fun r => 2 * (gate (v.slice r % 256)).level + masses.effects.mass r + 0) l) = …
    apply le_antisymm <;> levels
  simp +contextual only [Site.bound, Layers.product, h.survives hq hv c hg, mul_comm (q.near.bound ..), mul_pow, mul_assoc, mul_ite _ (q.near.bound .. ^ 2), mul_zero, ← mass, ← mul_sum]
  --> ⊢ hm.effect r (it.near.orbit b) * (… * ∑ i ∈ members it.near.groups.start g, if ⋯.Passes t (it.near.nodes.kept.index b g) ∧ ⋯.Passes b g ∧ ⋯.Passes (it.near.nodes.kept.index b g) i then 0 else cap 3 (it.near.lineMass b 0 i)) ≤ hm.effect r (it.near.orbit b) * (q.far.bound (r % q.layers.leaves) (it.near.groups.key g % 2048) ^ 2 * ⋯.deficit b g) + …
  by_cases cut : h.near.nodes.Passes b g → h.far.terms.Passes t (it.near.nodes.kept.index b g)
  --> cut : ⋯.Passes b g → ⋯.Passes t (it.near.nodes.kept.index b g)
  · simp only [← and_assoc, and_iff_right_of_imp cut]
    --> ⊢ hm.effect r (it.near.orbit b) * (… * ∑ x ∈ members it.near.groups.start g, if ⋯.Passes b g ∧ ⋯.Passes (it.near.nodes.kept.index b g) x then 0 else cap 3 (it.near.lineMass b 0 x)) ≤ …
    exact le_add_of_nonneg_right (ite_nonneg (h.far.terms.loss_nn fun _ => le_rfl) le_rfl)
  --> cut : ¬(⋯.Passes b g → ⋯.Passes t (it.near.nodes.kept.index b g))
  obtain ⟨node, cut⟩ := Classical.not_imp.1 cut
  --> node : ⋯.Passes b g;  cut : ¬⋯.Passes t (it.near.nodes.kept.index b g)
  refine le_add_of_nonneg_of_le ((first ..).trans_eq (mul_assoc ..)) ?_
  --> ⊢ hm.effect r (it.near.orbit b) * (q.far.bound (r % q.layers.leaves) (it.near.groups.key g % 2048) ^ 2 * ∑ i ∈ members it.near.groups.start g, if ⋯.Passes t (it.near.nodes.kept.index b g) ∧ ⋯.Passes b g ∧ ⋯.Passes (it.near.nodes.kept.index b g) i then 0 else cap 3 (it.near.lineMass b 0 i)) ≤ if ⋯.Passes b g then ⋯.loss 4 0 t (it.near.nodes.kept.index b g) else 0
  simp only [Prune.Ok.loss, node, cut, false_and, if_true, if_false]
  --> ⊢ hm.effect r (it.near.orbit b) * (… * ∑ x ∈ members it.near.groups.start g, cap 3 (it.near.lineMass b 0 x)) ≤ cap (4 + 1) (it.far.nodeMass t (it.near.nodes.kept.index b g))
  simp only [h.far.nodeMass, composed, h.far.gate, h.far.effect, h.leaf_fields c, choice, h.near.node_eq ⟨block.lt, hg, node, rfl⟩]
  --> ⊢ … ≤ cap (4 + 1) (2 * (q.far.number (r % q.layers.leaves) (it.near.groups.key g % 2048)).level + (total 3 (members it.near.groups.start g) (it.near.lineMass b 0) - 65536) + ofBothTests fun test => masses.partner (r / q.layers.leaves) (it.near.orbit b) test + masses.columns.leaf r test)
  grw [sum_le_total (m := 3) (term := it.near.lineMass b 0) fun _ _ => le_rfl, Masses.Ok.effect, hm.le_both hk]
  levels

lemma block_loss (hi : i < NODES) (hk : k < v.orbits) : letI r j := i * q.layers.leaves + j
    (∑ j ∈ range q.layers.leaves, if v.side q (r j) (2 * k) = 0 then hm.effect (r j) k * h.dropped (r j) k else 0) ≤ h.near.blocks.loss 2 (fun b =>
      h.near.nodes.rowLoss 4 (h.near.terms.rowLoss 4 0) b + ∑ j ∈ range q.layers.leaves, h.far.leaves.loss 4 (h.far.terms.rowLoss 4 0) (it.near.row b * q.layers.leaves + j) b) i k := by
  rw [Prune.Ok.loss]
  --> ⊢ … ≤ if ⋯.Passes i k then ⋯.rowLoss 4 (⋯.rowLoss 4 0) (it.near.blocks.kept.index i k) + ∑ j ∈ range q.layers.leaves, ⋯.loss 4 (⋯.rowLoss 4 0) (it.near.row (it.near.blocks.kept.index i k) * q.layers.leaves + j) (it.near.blocks.kept.index i k) else cap (2 + 1) (it.near.blockMass i k)
  refine ite_cases (fun passes => ?_) fun _ => h.near.blockMass .. ▸ ite_cases (fun other => ?_) fun _ => ?_
  --> passes : ⋯.Passes i k  ⊢ (long)
  · have block : h.near.blocks.At i k _ := ⟨hi, mem_indices.2 ⟨k.zero_le, hk⟩, passes, rfl⟩
    --> block : ⋯.At i k (it.near.blocks.kept.index i k)  ⊢ (long)
    grw [sum_mono fun j hj => h.leaf_loss (b := it.near.blocks.kept.index i k) (k := k) hm hq hv (hq.column_lt hi hj) (by rwa [(divmod hj i).1]), sum_add_distrib, (h.near.block_eq block).2.1, add_le_add_iff_right, sum_comm]
    --> ⊢ ∑ y ∈ members it.near.orbits.start (it.near.orbit (it.near.blocks.kept.index i k)), ∑ x ∈ range q.layers.leaves, hm.effect (i * q.layers.leaves + x) k * q.far.bound ((i * q.layers.leaves + x) % q.layers.leaves) (it.near.groups.key y % 2048) ^ 2 * ⋯.deficit (it.near.blocks.kept.index i k) y ≤ …
    exact sum_le_sum fun g hg => (h.near.node_loss hm hq hv block hg).trans_eq' ((sum_mul ..).trans (sum_ext fun j hj => by rw [(divmod hj i).2]))
  --> x✝ : ¬⋯.Passes i k;  other : halfFor v (2 * k) i (q.layers.mirror i 1) = 1  ⊢ … ≤ cap (2 + 1) 0
  · refine (sum_vanish fun j hj => if_neg ?_).trans_le cap_nn
    --> j : ℕ;  hj : j < q.layers.leaves  ⊢ ¬v.side q ((fun j => i * q.layers.leaves + j) j) (2 * k) = 0
    have := hq.mirror_order (hq.column_lt hi hj)
    --> this : (i * q.layers.leaves + j ≤ mirrorColumn q.layers (i * q.layers.leaves + j) 1 → (i * q.layers.leaves + j) / q.layers.leaves ≤ q.layers.mirror ((i * q.layers.leaves + j) / q.layers.leaves) 1) ∧ (mirrorColumn q.layers (i * q.layers.leaves + j) 1 ≤ i * q.layers.leaves + j → q.layers.mirror ((i * q.layers.leaves + j) / q.layers.leaves) 1 ≤ (i * q.layers.leaves + j) / q.layers.leaves)
    simp only [View.side, halfFor_even, divmod hj] at other this ⊢
    --> other : (if q.layers.mirror i 1 < i ∧ v.kind k ≠ 0 then 1 else 0) = 1
    --> this : (… → i ≤ q.layers.mirror i 1) ∧ (… → q.layers.mirror i 1 ≤ i)
    --> ⊢ ¬(if mirrorColumn q.layers (i * q.layers.leaves + j) 1 < i * q.layers.leaves + j ∧ v.kind k ≠ 0 then 1 else 0) = 0
    rw [if_pos (by have := (Ne.ite_eq_left_iff one_ne_zero).1 other; /-> this : q.layers.mirror i 1 < i ∧ v.kind k ≠ 0  ⊢ mirrorColumn q.layers (i * q.layers.leaves + j) 1 < i * q.layers.leaves + j ∧ v.kind k ≠ 0 -/ omega)]
    --> ⊢ ¬1 = 0
    exact one_ne_zero
  --> x✝¹ : ¬⋯.Passes i k;  x✝ : ¬halfFor v (2 * k) i (q.layers.mirror i 1) = 1
  --> ⊢ … ≤ cap (2 + 1) (masses.norm i k + ofBothTests fun test => masses.partner i k test + masses.columns.block i test)
  · trans (∑ j ∈ range q.layers.leaves, hm.effect (i * q.layers.leaves + j) k * q.far.height j ^ 2) * cap 1 (masses.norm i k)
    --> ⊢ … ≤ (∑ j ∈ range q.layers.leaves, hm.effect (i * q.layers.leaves + j) k * q.far.height j ^ 2) * cap 1 (masses.norm i k)
    · refine (sum_mono fun j hj => ?_).trans (sum_mul ..).ge
      --> j : ℕ;  hj : j < q.layers.leaves  ⊢ (if … then … else 0) ≤ … * cap 1 (masses.norm i k)
      have := hm.effect_nn (r := i * q.layers.leaves + j) (k := k)
      --> this : 0 ≤ hm.effect (i * q.layers.leaves + j) k
      refine ite_cases (fun _ => ?_) fun _ => by positivity
      --> x✝ : v.side q ((fun j => i * q.layers.leaves + j) j) (2 * k) = 0
      --> ⊢ hm.effect ((fun j => i * q.layers.leaves + j) j) k * h.dropped ((fun j => i * q.layers.leaves + j) j) k ≤ hm.effect (i * q.layers.leaves + j) k * q.far.height j ^ 2 * cap 1 (masses.norm i k)
      grw [h.dropped_le hm hq hv (hq.column_lt hi hj) hk, hm.le_norm hk, (divmod hj i).1, (divmod hj i).2, mul_assoc, mul_comm (cap ..)]
    --> ⊢ (∑ j ∈ range q.layers.leaves, hm.effect (i * q.layers.leaves + j) k * q.far.height j ^ 2) * cap 1 (masses.norm i k) ≤ …
    · grw [hm.sum_effect _ fun _ _ => hm.columns.le_block, hm.le_both hk]
      --> ⊢ cap 2 (ofBothTests …) * cap 1 (masses.norm i k) ≤ cap (2 + 1) (masses.norm i k + ofBothTests fun test => masses.partner i k test + masses.columns.block i test)
      levels

theorem sum_deficits : (∑ r ∈ range q.layers.size, ∑ k ∈ range v.orbits, if v.side q r (2 * k) = 0 then hm.effect r k * h.deficit hm r k else 0) ≤ it.lost := by
  simp only [deficit, mul_add, ite_add_zero, sum_add_distrib, h.lost, add_assoc]
  apply add_le_add
  --> ⊢ (∑ x ∈ range q.layers.size, ∑ x_1 ∈ range v.orbits, if v.side q x (2 * x_1) = 0 then hm.effect x x_1 * ∑ l ∈ members v.firstLine x_1, q.bound x (v.slice l) ^ 2 * h.lineDeficit hm l else 0) ≤ lostBy it.entries 3
  · have nn (l) : 0 ≤ h.lineDeficit hm l := sum_nonneg fun _ _ => div_nonneg (mul_nonneg cap_nn cap_nn) cap_nn
    refine (sum_mono fun r _ => sum_mono fun k _ => ite_le_self (mul_nonneg hm.effect_nn (sum_nonneg fun _ _ => mul_nonneg (sq_nonneg _) (nn _)))).trans ?_
    --> ⊢ ∑ i ∈ range q.layers.size, ∑ i_1 ∈ range v.orbits, hm.effect i i_1 * ∑ i_2 ∈ members v.firstLine i_1, q.bound i (v.slice i_2) ^ 2 * h.lineDeficit hm i_2 ≤ lostBy it.entries 3
    grw [← h.entries.sum_last, ← sum_lookup fun l hl => (hv.line_lt hl).1, sum_comm]
    --> ⊢ ∑ y ∈ range v.orbits, ∑ x ∈ range q.layers.size, hm.effect x y * ∑ i ∈ members v.firstLine y, q.bound x (v.slice i) ^ 2 * h.lineDeficit hm i ≤ ∑ k ∈ range v.orbits, lookup v.lines v.orbit (⋯.rowLoss 3 0) k
    refine sum_mono fun k hk => ?_
    --> k : ℕ;  hk : k < v.orbits
    --> ⊢ ∑ x ∈ range q.layers.size, hm.effect x k * ∑ i ∈ members v.firstLine k, … ≤ …
    simp only [lookup, show {l ∈ range v.lines | v.orbit l = k} = members v.firstLine k by ext; simp [hv.mem hk], mul_sum, sum_comm (s := range _), ← mul_assoc, ← sum_mul]
    --> ⊢ ∑ x ∈ members v.firstLine k, (∑ i ∈ range q.layers.size, hm.effect i k * q.bound i (v.slice x) ^ 2) * h.lineDeficit hm x ≤ ∑ x ∈ members v.firstLine k, ⋯.rowLoss 3 0 x
    refine sum_le_sum fun l hl => ?_
    --> l : ℕ;  hl : l ∈ members v.firstLine k
    --> ⊢ (∑ i ∈ range q.layers.size, hm.effect i k * q.bound i (v.slice l) ^ 2) * h.lineDeficit hm l ≤ ⋯.rowLoss 3 0 l
    obtain ⟨lt, rfl⟩ := (hv.mem hk).1 hl
    --> lt : l < v.lines;  hk : v.orbit l < v.orbits;  hl : l ∈ members v.firstLine (v.orbit l)
    --> ⊢ (∑ i ∈ range q.layers.size, hm.effect i (v.orbit l) * q.bound i (v.slice l) ^ 2) * h.lineDeficit hm l ≤ ⋯.rowLoss 3 0 l
    refine (mul_le_mul_of_nonneg_right (hm.le_line hq hv lt) (nn _)).trans ?_
    --> ⊢ cap 1 (masses.effects.line l) * h.lineDeficit hm l ≤ ⋯.rowLoss 3 0 l
    simp only [lineDeficit, sum_filter, mul_sum, Prune.Ok.rowLoss, Prune.Ok.loss]
    --> ⊢ (∑ i ∈ members v.firstEntry l, cap 1 (masses.effects.line l) * if ¬⋯.Passes l i then hm.entryMass l i else 0) ≤ ∑ t ∈ indices (spanOf v.firstEntry l), if ⋯.Passes l t then 0 (it.entries.kept.index l t) else cap (3 + 1) (it.entryMass l t)
    refine sum_le_sum fun t _ => ?_
    --> t : ℕ;  x✝ : t ∈ members v.firstEntry l
    --> ⊢ (cap 1 (masses.effects.line l) * if ¬⋯.Passes l t then hm.entryMass l t else 0) ≤ …
    split_ifs
    --> h✝ : ⋯.Passes l t  ⊢ cap 1 (masses.effects.line l) * 0 ≤ 0 (it.entries.kept.index l t)
    · simp
    --> h✝ : ¬⋯.Passes l t
    --> ⊢ cap 1 (masses.effects.line l) * hm.entryMass l t ≤ cap (3 + 1) (it.entryMass l t)
    · rw [Masses.Ok.entryMass, h.entryMass]
      --> ⊢ cap 1 (masses.effects.line l) * (cap 1 (v.entry t).level * cap 1 (masses.load ((v.entry t).column / 2)) / cap 1 (masses.lineShare l)) ≤ cap (3 + 1) ((let effect := masses.effects.line l + 65536 - masses.lineShare l; let of := fun entry => entry.level + masses.load (entry.column / 2) + effect; fun t => of (v.entry t)) t)
      levels
  --> ⊢ (∑ x ∈ range q.layers.size, ∑ x_1 ∈ range v.orbits, if v.side q x (2 * x_1) = 0 then hm.effect x x_1 * h.dropped x x_1 else 0) ≤ lostBy it.near.blocks 2 + (lostBy it.near.nodes 4 + (lostBy it.near.terms 4 + (lostBy it.far.leaves 4 + lostBy it.far.terms 4)))
  · rw [hq.sum_columns]
    --> ⊢ (∑ i ∈ range 256, ∑ j ∈ range q.layers.leaves, ∑ x ∈ range v.orbits, if v.side q (i * q.layers.leaves + j) (2 * x) = 0 then hm.effect (i * q.layers.leaves + j) x * h.dropped (i * q.layers.leaves + j) x else 0) ≤ …
    refine (sum_mono fun i hi => sum_comm.trans_le ((sum_mono fun _ => h.block_loss hm hq hv hi).trans_eq (by rw [range_eq_Ico v.orbits]; rfl))).trans ((h.near.blocks.sum_loss ..).trans ?_)
    --> ⊢ lostBy it.near.blocks 2 + ∑ k ∈ range it.near.blocks.kept.count, (⋯.rowLoss 4 (⋯.rowLoss 4 0) k + ∑ j ∈ range q.layers.leaves, ⋯.loss 4 (⋯.rowLoss 4 0) (it.near.row k * q.layers.leaves + j) k) ≤ …
    grw [sum_add_distrib, h.near.nodes.sum_loss, h.near.terms.sum_last, add_assoc, ← h.far.terms.sum_last]
    --> ⊢ lostBy it.near.blocks 2 + (lostBy it.near.nodes 4 + (lostBy it.near.terms 4 + ∑ x ∈ range it.near.blocks.kept.count, ∑ j ∈ range q.layers.leaves, ⋯.loss 4 (⋯.rowLoss 4 0) (it.near.row x * q.layers.leaves + j) x)) ≤ lostBy it.near.blocks 2 + (lostBy it.near.nodes 4 + (lostBy it.near.terms 4 + (lostBy it.far.leaves 4 + ∑ r ∈ range it.far.count, ⋯.rowLoss 4 0 r)))
    gcongr
    --> ⊢ … ≤ lostBy it.far.leaves 4 + …
    refine ((h.far.leaves.sum_loss 4 (h.far.terms.rowLoss 4 0)).trans_eq (by simp only [h.far.count])).trans_eq' ?_
    --> ⊢ ∑ r ∈ range q.layers.size, ⋯.rowLoss 4 (⋯.rowLoss 4 0) r = …
    rw [hq.sum_columns, ← h.near.blocks.keeps.divides.sum]
    --> ⊢ ∑ i ∈ range 256, ∑ j ∈ range q.layers.leaves, ⋯.rowLoss 4 (⋯.rowLoss 4 0) (i * q.layers.leaves + j) = ∑ r ∈ range 256, ∑ t ∈ members it.near.blocks.kept.start r, ∑ j ∈ range q.layers.leaves, ⋯.loss 4 (⋯.rowLoss 4 0) (it.near.row t * q.layers.leaves + j) t
    refine sum_ext fun i hi => (sum_ext fun j hj => sum_congr (by simp only [divmod hj, members]) fun b hb => ?_).trans sum_comm
    --> i : ℕ;  hi : i < 256;  j : ℕ;  hj : j < q.layers.leaves;  b : ℕ
    --> hb : b ∈ members it.near.blocks.kept.start i
    --> ⊢ ⋯.loss 4 (⋯.rowLoss 4 0) (i * q.layers.leaves + j) b = ⋯.loss 4 (⋯.rowLoss 4 0) (it.near.row b * q.layers.leaves + j) b
    rw [(h.near.block_eq (h.near.blocks.at_of_mem hi hb).choose_spec).2.1]

end Tree.Ok

end
end Check
end

section -- P.Owners
/-! Each row of `G r` is owned by column `r` or by its mirror image. A product `G H G` is approximated by a sum over the owned rows, and a triangle of `H`. -/
namespace Check
open Finset Matrix Ising Classical
noncomputable section
set_option maxHeartbeats 200000
set_option maxRecDepth 512
set_option autoImplicit false

variable {q : Site} {v : View} {masses : Masses} {previous : Segment} {L R : Reading} {signal : ℕ → Signal} {emphasis tuning probe : ℕ → ℕ} {b c k l r t half : ℕ}

def triangle (k l : ℕ) : ℝ := if k ≤ l then if l = k then 1 / 2 else 1 else 0

lemma triangle_nn : 0 ≤ triangle k l := by unfold triangle; /-> ⊢ 0 ≤ if k ≤ l then if l = k then 1 / 2 else 1 else 0 -/ positivity

lemma triangle_add : triangle k l + triangle l k = 1 := by grind [triangle]

namespace View

def home (v : View) (q : Site) (r a : ℕ) : ℕ := mirrorColumn q.layers r (v.side q r a)

def owned (v : View) (q : Site) (r a : ℕ) : ℝ := if v.side q r a = 0 then 1 / (if v.kind (a / 2) ≠ 0 ∧ mirrorColumn q.layers r 1 = r then 2 else 1 : ℕ) else 0

lemma owned_nn : 0 ≤ v.owned q r c := by unfold owned; /-> ⊢ 0 ≤ if v.side q r c = 0 then 1 / ↑(if v.kind (c / 2) ≠ 0 ∧ mirrorColumn q.layers r 1 = r then 2 else 1) else 0 -/ positivity

lemma image_side (a : v.states) : v.image (v.side q r a) a = 2 * (a.1 / 2) := by
  rw [image_val, stateOf, flip_div, flip, side, halfFor]
  --> ⊢ ↑a / 2 * 2 + (↑a + if v.kind (↑a / 2) = 0 then ↑a % 2 else min (r - mirrorColumn q.layers r 1) 1) % 2 - min ((↑a / 2 * 2 + (↑a + if v.kind (↑a / 2) = 0 then ↑a % 2 else min (r - mirrorColumn q.layers r 1) 1) % 2) % 2) (v.kind (↑a / 2)) = 2 * (↑a / 2)
  split_ifs <;> omega

lemma sign_eq (a : v.states) (two : half < 2) : v.sign half a = (-1) ^ (half * (v.kind (a / 2) / 2)) := by
  have := (state_eq a).1
  --> this : stateOf v.kind ↑a = ↑a
  refine congrArg ((-1 : ℝ) ^ ·) ?_
  --> ⊢ parityOf v.kind (flip (↑a) half) = half * (v.kind (↑a / 2) / 2)
  rw [parityOf, flip_div, mul_eq_mul_right_iff, flip]
  --> ⊢ (↑a / 2 * 2 + (↑a + half) % 2) % 2 = half ∨ v.kind (↑a / 2) / 2 = 0
  unfold stateOf at this
  --> this : ↑a - min (↑a % 2) (v.kind (↑a / 2)) = ↑a
  omega

lemma sum_owned (f : ℕ → ℝ) : ∑ a : v.states, v.owned q r a * f a = ∑ k ∈ range v.orbits, v.owned q r (2 * k) * f (2 * k) :=
  (sum_states fun a => v.owned q r a * f a).trans (sum_ext fun k _ => add_eq_left.2 (by simp +contextual [owned, side, halfFor, Nat.mul_add_div]))

end View

namespace Site.Ok
variable (h : q.Ok) (hr : r < q.layers.size)
include h hr

lemma home_lt : v.home q r c < q.layers.size := h.layers.columns.lt hr halfFor_lt

lemma home_image (two : half < 2) (a) : v.home q (mirrorColumn q.layers r half) (v.image half a) = v.home q r a := by
  have := h.layers.columns.zero hr
  --> this : mirrorColumn q.layers r 0 = r
  simp only [View.home, View.side, h.layers.columns.comp hr two halfFor_lt]
  --> ⊢ mirrorColumn q.layers r ((half + halfFor v (↑((v.image half) a)) (mirrorColumn q.layers r half) (mirrorColumn q.layers (mirrorColumn q.layers r half) 1)) % 2) = mirrorColumn q.layers r (halfFor v (↑a) r (mirrorColumn q.layers r 1))
  simp only [halfFor, View.image_facts]
  --> ⊢ mirrorColumn q.layers r ((half + if v.kind (↑a / 2) = 0 then ↑((v.image half) a) % 2 else min (mirrorColumn q.layers r half - mirrorColumn q.layers (mirrorColumn q.layers r half) 1) 1) % 2) = mirrorColumn q.layers r (if v.kind (↑a / 2) = 0 then ↑a % 2 else min (r - mirrorColumn q.layers r 1) 1)
  simp only [View.image_val, stateOf, flip_div]
  --> ⊢ mirrorColumn q.layers r ((half + if v.kind (↑a / 2) = 0 then (flip (↑a) half - min (flip (↑a) half % 2) (v.kind (↑a / 2))) % 2 else …) % 2) = …
  by_cases e : mirrorColumn q.layers r 1 = r
  --> e : mirrorColumn q.layers r 1 = r
  · have same {half} (two : half < 2) : mirrorColumn q.layers r half = r := by interval_cases half <;> assumption
    rw [same (mod_two _), same (by split_ifs <;> omega)]
  --> e : ¬mirrorColumn q.layers r 1 = r
  congr 1
  --> ⊢ … % 2 = if v.kind (↑a / 2) = 0 then ↑a % 2 else …
  interval_cases half <;> simp only [this, h.layers.columns.back hr, flip] <;> split_ifs <;> omega

lemma sum_owned (a) : ∑ half ∈ range 2, v.owned q (mirrorColumn q.layers r half) (v.image half a) = 1 := by
  simp only [sum_range_succ, sum_range_zero, View.owned, View.side, halfFor, View.image_facts, h.layers.columns.zero hr, h.layers.columns.back hr]
  --> ⊢ ((0 + if (if v.kind (↑a / 2) = 0 then ↑((v.image 0) a) % 2 else min (r - mirrorColumn q.layers r 1) 1) = 0 then 1 / ↑(if v.kind (↑a / 2) ≠ 0 ∧ mirrorColumn q.layers r 1 = r then 2 else 1) else 0) + if (if v.kind (↑a / 2) = 0 then ↑((v.image 1) a) % 2 else min (mirrorColumn q.layers r 1 - r) 1) = 0 then 1 / ↑(if v.kind (↑a / 2) ≠ 0 ∧ r = mirrorColumn q.layers r 1 then 2 else 1) else 0) = 1
  simp only [View.image_val, stateOf, flip_div]
  --> ⊢ ((0 + if (if v.kind (↑a / 2) = 0 then (flip (↑a) 0 - min (flip (↑a) 0 % 2) (v.kind (↑a / 2))) % 2 else …) = 0 then … else 0) + if (if v.kind (↑a / 2) = 0 then (flip (↑a) 1 - min (flip (↑a) 1 % 2) (v.kind (↑a / 2))) % 2 else …) = 0 then … else 0) = 1
  by_cases kind : v.kind (a / 2) = 0
  --> kind : v.kind (↑a / 2) = 0
  · obtain e | e := Nat.mod_two_eq_zero_or_one a <;> simp [kind, flip, Nat.add_mod, e]
  --> kind : ¬v.kind (↑a / 2) = 0
  · obtain lt | e | lt := lt_trichotomy (mirrorColumn q.layers r 1) r
    --> lt : mirrorColumn q.layers r 1 < r
    exacts [by simp [kind, lt.ne', lt.le, lt, Nat.sub_eq_zero_iff_le], by norm_num [kind, e], by simp [kind, lt.ne', lt.le, lt, Nat.sub_eq_zero_iff_le]]

lemma shares : v.Shares fun half a b => v.owned q (mirrorColumn q.layers r half) a * triangle (a / 2) (b / 2) :=
  ⟨fun _ _ _ => mul_nonneg View.owned_nn triangle_nn, fun a b => by simp only [View.image_facts, sum_add_distrib, ← sum_mul, h.sum_owned hr, one_mul, triangle_add]⟩

lemma home_eq : letI i := r / q.layers.leaves; v.home q r c / q.layers.leaves = q.layers.mirror i (halfFor v c i (q.layers.mirror i 1)) := by
  have := And.intro (h.mirror_order hr) (h.layers.near.zero (h.layers.column_lt hr).1)
  --> this : ((r ≤ mirrorColumn q.layers r 1 → r / q.layers.leaves ≤ q.layers.mirror (r / q.layers.leaves) 1) ∧ (mirrorColumn q.layers r 1 ≤ r → q.layers.mirror (r / q.layers.leaves) 1 ≤ r / q.layers.leaves)) ∧ q.layers.mirror (r / q.layers.leaves) 0 = r / q.layers.leaves
  rw [View.home, View.side, (h.layers.mirrorColumn_eq hr halfFor_lt).1]
  --> ⊢ q.layers.mirror (r / q.layers.leaves) (halfFor v c r (mirrorColumn q.layers r 1)) = …
  by_cases e : q.layers.mirror (r / q.layers.leaves) 1 = r / q.layers.leaves
  --> e : q.layers.mirror (r / q.layers.leaves) 1 = r / q.layers.leaves
  · have same {half} (two : half < 2) : q.layers.mirror (r / q.layers.leaves) half = r / q.layers.leaves := by interval_cases half <;> omega
    rw [same halfFor_lt, same halfFor_lt]
  --> e : ¬q.layers.mirror (r / q.layers.leaves) 1 = r / q.layers.leaves
  · exact congrArg _ (if_congr .rfl rfl (by omega))

lemma home_scales : q.near.scale (v.home q r c / q.layers.leaves) = q.near.scale (r / q.layers.leaves) ∧ q.far.scale (v.home q r c % q.layers.leaves) = q.far.scale (r % q.layers.leaves) := by
  simp only [View.home, View.side, h.layers.mirrorColumn_eq hr halfFor_lt]
  --> ⊢ q.near.scale (q.layers.mirror (r / q.layers.leaves) (halfFor v c r (mirrorColumn q.layers r 1))) = q.near.scale (r / q.layers.leaves) ∧ q.far.scale (q.layers.mirror (r % q.layers.leaves) (halfFor v c r (mirrorColumn q.layers r 1))) = q.far.scale (r % q.layers.leaves)
  exact (h.layers.column_lt hr).imp (h.near.scaled _ · |>.2 _ halfFor_lt) (h.far.scaled _ · |>.2 _ halfFor_lt)

end Site.Ok

/-- Without the scale of the far gate. -/
def Masses.Ok.stateMass (h : masses.Ok q v probe emphasis tuning) (r a : ℕ) : ℝ := h.rowMass (v.home q r a / q.layers.leaves) (a / 2)

lemma Masses.Ok.le_partnerMass (h : masses.Ok q v probe emphasis tuning) (hq : q.Ok) (hv : v.Ok q.layers) (hr : r < q.layers.size) (hk : k < v.orbits) {a : v.states} (e : a = 2 * k) :
    ∑ b : v.states, v.G q r a b ^ 2 * h.stateMass r b ≤ h.partnerMass 0 (r / q.layers.leaves) k * q.far.height (r % q.layers.leaves) ^ 2 := by
  refine le_trans ?_ ((mul_le_mul_of_nonneg_right (h.squares_le hq hv hr hk e) (sq_nonneg (q.near.height (r / q.layers.leaves)))).trans_eq (by rw [partnerMass, if_pos rfl]; /-> ⊢ (v.spread q 1 h.secondSize (r / q.layers.leaves) k * q.far.height (r % q.layers.leaves) ^ 1) ^ 2 * q.near.height (r / q.layers.leaves) ^ 2 = (v.spread q 1 h.secondSize (r / q.layers.leaves) k * q.near.height (r / q.layers.leaves)) ^ 2 * … -/ ring))
  --> ⊢ … ≤ (∑ b, v.G q r a b ^ 2 * cap 1 (masses.effects.first.rough (↑b / 2))) * q.near.height (r / q.layers.leaves) ^ 2
  rw [sum_mul]
  --> ⊢ … ≤ ∑ i, v.G q r a i ^ 2 * cap 1 (masses.effects.first.rough (↑i / 2)) * …
  refine sum_le_sum fun b _ => ?_
  --> b : ↥v.states;  x✝ : b ∈ univ
  --> ⊢ v.G q r a b ^ 2 * h.stateMass r ↑b ≤ v.G q r a b ^ 2 * cap 1 (masses.effects.first.rough (↑b / 2)) * …
  grw [stateMass, rowMass, h.effects.first.le_rough hq (hq.layers.column_lt (hq.home_lt hr)).1, Gate.height, (hq.home_scales hr).1, mul_assoc]

namespace Tree.Ok
variable {it : Tree} (h : it.Ok previous q v masses signal tuning) (hm : masses.Ok q v probe emphasis tuning) (hq : q.Ok) (hv : v.Ok q.layers) (K : ℕ → ℕ → v.states → ℝ)

def row (r a : ℕ) : v.states → ℝ := (-1 : ℝ) ^ (v.side q r a * (v.kind (a / 2) / 2)) • v.mirror (v.side q r a) (h.leaf (v.home q r a) (a / 2))

def rows (r : ℕ) : Matrix v.states v.states ℝ := of fun a => h.row r a

def anchor (r k : ℕ) (x : v.states → ℝ) : ℝ := ∑ b : v.states, triangle k (b / 2) * (K r k b * h.row r b ⬝ᵥ x)

def pairing (r : ℕ) (x x' : v.states → ℝ) : ℝ := ∑ k ∈ range v.orbits, v.owned q r (2 * k) * (h.leaf r k ⬝ᵥ x' * h.anchor K r k x + h.leaf r k ⬝ᵥ x * h.anchor K r k x')

def form (r : ℕ) : Matrix v.states v.states ℝ := v.assemble fun half => letI s := mirrorColumn q.layers r half
  (h.rows s)ᵀ * (of (fun a b : v.states => v.owned q s a * triangle (a / 2) (b / 2)) ⊙ of (fun a : v.states => K s (a / 2)) * h.rows s)

def defect (H : ℕ → Matrix v.states v.states ℝ) (r : ℕ) (a : v.states) : ℝ := ∑ b : v.states, triangle (a / 2) (b / 2) * ((H r a b - K r (a / 2) b) ^ 2 * (hm.stateMass r a * hm.stateMass r b))

variable {h} in
lemma At.side (c : h.At r k b t) : v.side q r (2 * k) = 0 :=
  halfFor_even.trans (if_neg fun other => by simpa [Prune.Ok.Passes, h.far.leafMass, h.near.block_eq c.block, other] using c.leaf.passes)

include hq

lemma row_eq (hr : r < q.layers.size) (own : v.side q r (2 * k) = 0) : h.row r (2 * k) = h.leaf r k ∧ v.home q r (2 * k) = r := by simp [row, View.home, own, hq.layers.columns.zero hr]

theorem dot_form (hr : r < q.layers.size) (x x') : x' ⬝ᵥ h.form K r *ᵥ x = ∑ half ∈ range 2, h.pairing K (mirrorColumn q.layers r half) (v.mirror half x) (v.mirror half x') := by
  have part {s} (hs : s < q.layers.size) (x x') : x' ⬝ᵥ ((h.rows s)ᵀ * (of (fun a b : v.states => v.owned q s a * triangle (a / 2) (b / 2)) ⊙ of (fun a : v.states => K s (a / 2)) * h.rows s)) *ᵥ x =
      ∑ k ∈ range v.orbits, v.owned q s (2 * k) * (h.leaf s k ⬝ᵥ x' * h.anchor K s k x) := by
    refine .trans ?_ ((v.sum_owned (q := q) (r := s) fun a => h.row s a ⬝ᵥ x' * h.anchor K s (a / 2) x).trans (sum_ext fun k _ => ?_))
    --> ⊢ … = ∑ a, v.owned q s ↑a * (h.row s ↑a ⬝ᵥ x' * h.anchor K s (↑a / 2) x)
    · rw [← mulVec_mulVec, dotProduct_mulVec, vecMul_transpose, ← mulVec_mulVec]
      --> ⊢ h.rows s *ᵥ x' ⬝ᵥ … *ᵥ h.rows s *ᵥ x = …
      refine sum_congr rfl fun a _ => ?_
      --> a : ↥v.states;  x✝ : a ∈ univ  ⊢ (h.rows s *ᵥ x') a * (… *ᵥ h.rows s *ᵥ x) a = …
      rw [mulVec.eq_1 (_ ⊙ _), dotProduct]
      --> ⊢ (h.rows s *ᵥ x') a * ∑ i, … a i * (h.rows s *ᵥ x) i = …
      simp only [anchor, mul_sum, mulVec, rows, hadamard_apply, of_apply]
      --> ⊢ ∑ i, (fun j => h.row s (↑a) j) ⬝ᵥ x' * (v.owned q s ↑a * triangle (↑a / 2) (↑i / 2) * K s (↑a / 2) i * (fun j => h.row s (↑i) j) ⬝ᵥ x) = ∑ i, v.owned q s ↑a * (h.row s ↑a ⬝ᵥ x' * (triangle (↑a / 2) (↑i / 2) * (K s (↑a / 2) i * h.row s ↑i ⬝ᵥ x)))
      exact sum_congr rfl fun _ _ => by ring
    --> k : ℕ;  x✝ : k < v.orbits
    --> ⊢ v.owned q s (2 * k) * (h.row s (2 * k) ⬝ᵥ x' * h.anchor K s (2 * k / 2) x) = …
    · by_cases own : v.side q s (2 * k) = 0 <;> simp only [View.owned, own, h.row_eq hq hs, Nat.mul_div_right _ two_pos, if_false, zero_mul]
  rw [form, View.assemble, sum_mulVec, dotProduct_sum]
  refine sum_ext fun half two => ?_
  --> half : ℕ;  two : half < 2  ⊢ (long)
  rw [View.dot_reflect, add_mulVec, dotProduct_add, dotProduct_transpose_mulVec]
  simp only [part (hq.layers.columns.lt hr two), pairing, mul_add, sum_add_distrib]

include hv

lemma pruned_row (hr : r < q.layers.size) (a : v.states) :
    Pruned (v.scales probe) (hm.frame a) (v.G q r a) (h.row r a) (hm.stateMass r a * q.far.height (r % q.layers.leaves) ^ 2) (h.deficit hm (v.home q r a) (a / 2)) := by
  have two : v.side q r a < 2 := halfFor_lt
  refine ((h.pruned hm hq hv (hq.home_lt hr) (View.state_lt a) (v.image_side (q := q) (r := r) a)).mirror (d := (lowLevel <| probe ·)) (by simp) _).mono
    (fun _ => (hm.frame_image hq hv two ..).le) (funext fun b => ?_) rfl (by rw [Gate.height, (hq.home_scales hr).2]; rfl) le_rfl
  --> b : ↥v.states
  --> ⊢ ((-1) ^ (v.side q r ↑a * (v.kind (↑a / 2) / 2)) • v.mirror (v.side q r ↑a) (v.G q (v.home q r ↑a) ((v.image (v.side q r ↑a)) a))) b = v.G q r a b
  rw [← View.sign_eq a two, Pi.smul_apply, View.mirror_apply, View.home, (hv.G_reflects hq hr two).apply, smul_eq_mul]
  --> ⊢ v.sign (v.side q r ↑a) a * (v.sign (v.side q r ↑a) b * (v.sign (v.side q r ↑a) a * v.sign (v.side q r ↑a) b * v.G q r a b)) = v.G q r a b
  ring_nf
  --> ⊢ v.sign (v.side q r ↑a) a ^ 2 * v.sign (v.side q r ↑a) b ^ 2 * v.G q r a b = v.G q r a b
  simp

def loss (test r k : ℕ) : ℝ := hm.partnerMass test (r / q.layers.leaves) k * cap 1 (masses.columns.leaf r test) * h.deficit hm r k

lemma deficit_nn (hr : r < q.layers.size) (hk : k < v.orbits) : 0 ≤ h.deficit hm r k := (h.pruned hm hq hv hr hk (a := ⟨2 * k, by simpa [View.mem_states]⟩) rfl).nn

lemma loss_nn (hr : r < q.layers.size) (hk : k < v.orbits) : 0 ≤ h.loss hm t r k := mul_nonneg (mul_nonneg hm.partnerMass_nn cap_nn) (h.deficit_nn hm hq hv hr hk)

lemma sum_loss (two : t < 2) : (∑ r ∈ range q.layers.size, ∑ k ∈ range v.orbits, if v.side q r (2 * k) = 0 then h.loss hm t r k else 0) ≤ it.lost :=
  (h.sum_deficits hm hq hv).trans' <| sum_mono fun r hr => sum_mono fun k hk => by
    --> ⊢ (if v.side q r (2 * k) = 0 then h.loss hm t r k else 0) ≤ if v.side q r (2 * k) = 0 then hm.effect r k * h.deficit hm r k else 0
    split_ifs
    --> h✝ : v.side q r (2 * k) = 0  ⊢ h.loss hm t r k ≤ hm.effect r k * h.deficit hm r k
    exacts [mul_le_mul_of_nonneg_right (single_le_sum (f := fun t => hm.partnerMass t _ k * cap 1 (masses.columns.leaf r t)) (fun _ _ => mul_nonneg hm.partnerMass_nn cap_nn) (mem_range.2 two))
      (h.deficit_nn hm hq hv hr hk), le_rfl]

variable {H : ℕ → Matrix v.states v.states ℝ} (symm : ∀ r, (H r)ᵀ = H r) (reflects : ∀ {r half}, r < q.layers.size → half < 2 → v.Reflects half (H r) (H (mirrorColumn q.layers r half)))

variable (H) in
def error (r : ℕ) (a : v.states) : ℝ := letI scale := q.far.height (r % q.layers.leaves) ^ 2
  h.deficit hm (v.home q r a) (a / 2) * (∑ b : v.states, H r a b ^ 2 * hm.stateMass r b) * scale + defect hm K H r a * scale * scale

include symm reflects

lemma form_near (hr : r < q.layers.size) :
    sandwich (v.scales probe) (v.G q r * H r * v.G q r - h.form K r) ^ 2 ≤ 2 * ∑ half ∈ range 2, ∑ a : v.states, v.owned q (mirrorColumn q.layers r half) a * h.error hm K H (mirrorColumn q.layers r half) a := by
  have scale {half} (two : half < 2) : q.far.height (mirrorColumn q.layers r half % q.layers.leaves) = q.far.height (r % q.layers.leaves) := by
    rw [Gate.height, (hq.layers.mirrorColumn_eq hr two).2, (hq.far.scaled _ (hq.layers.column_lt hr).2).2 _ two]
  convert (hq.shares hr).bound (d := (lowLevel <| probe ·)) (A := v.G q r) (B := H r) (G := (v.G q <| mirrorColumn q.layers r ·)) (H := (H <| mirrorColumn q.layers r ·)) (L := (h.rows <| mirrorColumn q.layers r ·))
    (K := fun half => of fun a => K (mirrorColumn q.layers r half) (a / 2)) (hm.frame_le hq hv) (fun a b => congrFun₂ (symm r) b a) (fun half two => ⟨hv.G_reflects hq hr two, reflects hr two, fun a => ?_⟩)
    fun half two => h.pruned_row hm hq hv (hq.layers.columns.lt hr two) using 2
  --> ⊢ … = sandwich (fun b => lowLevel (probe (↑b / 2))) ((v.G q r)ᵀ * (H r * v.G q r) - v.assemble fun half => (h.rows (mirrorColumn q.layers r half))ᵀ * (((of fun a b => … * triangle (↑a / 2) (↑b / 2)) ⊙ of fun a => K (mirrorColumn q.layers r half) (↑a / 2)) * h.rows (mirrorColumn q.layers r half)))
  · rw [View.G, View.matrix_symm, mul_assoc]
    --> ⊢ sandwich (v.scales probe) (v.matrix q.layers v.value (q.Q r) * (H r * v.matrix q.layers v.value (q.Q r)) - h.form K r) = sandwich … (v.matrix q.layers v.value (q.Q r) * (H r * v.matrix q.layers v.value (q.Q r)) - …)
    rfl
  · conv_rhs => enter [1, 2, a]; rw [← one_mul (∑ _, _), ← hq.sum_owned hr a, hq.layers.columns.zero hr]
    simp only [error, mul_add, sum_add_distrib, sum_mul (range 2), sum_comm (t := range 2)]
    congr 1 <;> refine sum_ext fun half two => ?_
    --> half : ℕ;  two : half < 2  ⊢ (long)
    · refine (Fintype.sum_equiv (v.image half) _ _ fun a => ?_).symm
      --> a : ↥v.states  ⊢ (long)
      rw [← Equiv.sum_comp (v.image half) fun b => _ * hm.stateMass _ b]
      simp only [Masses.Ok.stateMass, hq.home_image hr two, (reflects hr two).apply, mul_pow, View.image_facts, scale two, one_mul, mul_sum, sum_mul, mul_assoc]
    --> half : ℕ;  two : half < 2  ⊢ (long)
    · simp only [defect, mul_sum, sum_mul, of_apply]
      congr! 2
      --> x✝¹ : ↥v.states;  a✝¹ : x✝¹ ∈ univ;  x✝ : ↥v.states;  a✝ : x✝ ∈ univ  ⊢ (long)
      ring
  --> half : ℕ;  two : half < 2;  a : ↥v.states  ⊢ (long)
  · simp only [Masses.Ok.stateMass, hq.home_image hr two, View.image_facts, scale two, hq.layers.columns.zero hr, hm.frame_image hq hv two, implies_true, and_self]

theorem sum_errors {w : ℕ → ℝ} {F : Mat} (nn : ∀ r, 0 ≤ w r) (positive : ∀ r < q.layers.size, ∀ k < v.orbits, 0 ≤ F r k)
    (le : ∀ r < q.layers.size, ∀ k < v.orbits, v.side q r (2 * k) = 0 → ∀ a : v.states, a = 2 * k → ∀ s, s = r ∨ s = mirrorColumn q.layers r 1 → w s * h.error hm K H r a ≤ F r k) :
    ∑ r ∈ range q.layers.size, w r * sandwich (v.scales probe) (v.G q r * H r * v.G q r - h.form K r) ^ 2 ≤ 4 * ∑ r ∈ range q.layers.size, ∑ k ∈ range v.orbits, if v.side q r (2 * k) = 0 then F r k else 0 := by
  refine (sum_mono fun r hr => mul_le_mul_of_nonneg_left (h.form_near hm hq hv K symm reflects hr) (nn r)).trans ?_
  --> ⊢ ∑ i ∈ range q.layers.size, w i * (2 * ∑ half ∈ range 2, ∑ a, v.owned q (mirrorColumn q.layers i half) ↑a * h.error hm K H (mirrorColumn q.layers i half) a) ≤ …
  simp only [mul_left_comm _ (2 : ℝ), ← mul_sum _ _ (2 : ℝ), mul_sum _ _ (w _), sum_comm (t := range 2)]
  --> ⊢ 2 * ∑ y ∈ range 2, ∑ x ∈ range q.layers.size, ∑ i, w x * (v.owned q (mirrorColumn q.layers x y) ↑i * h.error hm K H (mirrorColumn q.layers x y) i) ≤ …
  rw [show ∀ x : ℝ, 4 * x = 2 * ∑ _ ∈ range 2, x by simp [← mul_assoc]; /-> ⊢ ∀ (x : ℝ), 4 = 2 * 2 ∨ x = 0 -/ norm_num]
  --> ⊢ … ≤ 2 * ∑ x ∈ range 2, …
  refine mul_le_mul_of_nonneg_left (sum_mono fun half two => (hq.layers.columns.sum two _).ge.trans (sum_mono fun r hr => ?_)) two_pos.le
  --> half : ℕ;  two : half < 2;  r : ℕ;  hr : r < q.layers.size
  --> ⊢ ∑ i, w (mirrorColumn q.layers r half) * (v.owned q (mirrorColumn q.layers (mirrorColumn q.layers r half) half) ↑i * h.error hm K H (mirrorColumn q.layers (mirrorColumn q.layers r half) half) i) ≤ …
  simp only [hq.layers.columns.twice hr two, mul_left_comm (w _)]
  --> ⊢ ∑ x, v.owned q r ↑x * (w (mirrorColumn q.layers r half) * h.error hm K H r x) ≤ …
  refine le_trans (sum_le_sum fun a _ => ?_) ((v.sum_owned (q := q) (r := r) fun a => F r (a / 2)).trans_le (sum_mono fun k hk => ?_))
  --> a : ↥v.states;  x✝ : a ∈ univ
  --> ⊢ v.owned q r ↑a * (w (mirrorColumn q.layers r half) * h.error hm K H r a) ≤ v.owned q r ↑a * F r (↑a / 2)
  · by_cases own : v.side q r a = 0
    --> own : v.side q r ↑a = 0
    · have e : a = 2 * (a.1 / 2) := by simpa [own, View.image_val, View.state_eq] using v.image_side (q := q) (r := r) a
      exact mul_le_mul_of_nonneg_left (le r hr _ (View.state_lt a) (e ▸ own) a e _ (by interval_cases half <;> simp [hq.layers.columns.zero hr])) View.owned_nn
    --> own : ¬v.side q r ↑a = 0
    · simp [View.owned, own]
  --> k : ℕ;  hk : k < v.orbits
  --> ⊢ v.owned q r (2 * k) * F r (2 * k / 2) ≤ if v.side q r (2 * k) = 0 then F r k else 0
  · have := positive r hr k hk
    --> this : 0 ≤ F r k
    rw [View.owned, Nat.mul_div_right _ two_pos]
    --> ⊢ (if v.side q r (2 * k) = 0 then 1 / ↑(if v.kind k ≠ 0 ∧ mirrorColumn q.layers r 1 = r then 2 else 1) else 0) * F r k ≤ …
    split_ifs <;> push_cast <;> linarith only [this]

theorem sum_near {F : Mat} (two : t < 2) (nn : ∀ r k, 0 ≤ F r k) (le : ∀ r < q.layers.size, ∀ k < v.orbits, v.side q r (2 * k) = 0 → ∀ a : v.states, a = 2 * k →
    ∑ b : v.states, H r a b ^ 2 * hm.stateMass r b ≤ hm.partnerMass t (r / q.layers.leaves) k * (if t = 0 then q.far.height (r % q.layers.leaves) ^ 2 else 1) ∧
    cap 1 (masses.columns.leaf r t) * (defect hm K H r a * if t = 0 then 1 else q.far.height (r % q.layers.leaves) ^ 2) ≤ F r k) :
    (if t = 0 then 1 else cap 1 (tuning SQUARE_WEIGHT)) * ∑ r ∈ range q.layers.size, cap 1 (masses.columns.weight r) * sandwich (v.scales probe) (v.G q r * H r * v.G q r - h.form K r) ^ 2 ≤
      4 * (it.lost + ∑ r ∈ range q.layers.size, ∑ k ∈ range v.orbits, F r k) := by
  grw [mul_sum, ← h.sum_loss hm hq hv two]
  --> ⊢ ∑ i ∈ range q.layers.size, … * (cap 1 (masses.columns.weight i) * sandwich (v.scales probe) (v.G q i * H i * v.G q i - h.form K i) ^ 2) ≤ 4 * ((∑ r ∈ range q.layers.size, ∑ k ∈ range v.orbits, if v.side q r (2 * k) = 0 then h.loss hm t r k else 0) + …)
  simp only [← mul_assoc, ← sum_add_distrib]
  --> ⊢ ∑ x ∈ range q.layers.size, … * cap 1 (masses.columns.weight x) * sandwich (v.scales probe) (v.G q x * H x * v.G q x - h.form K x) ^ 2 ≤ 4 * ∑ x ∈ range q.layers.size, ∑ x_1 ∈ range v.orbits, ((if v.side q x (2 * x_1) = 0 then h.loss hm t x x_1 else 0) + F x x_1)
  refine (h.sum_errors hm hq hv K symm reflects (F := fun r k => h.loss hm t r k + F r k) (fun _ => by positivity) (fun _ hr _ hk => add_nonneg (h.loss_nn hm hq hv hr hk) (nn ..)) ?_).trans
    (mul_le_mul_of_nonneg_left (sum_mono fun _ _ => sum_mono fun _ _ => by split_ifs <;> simp [nn]) zero_le_four)
  --> ⊢ ∀ r < q.layers.size, ∀ k < v.orbits, v.side q r (2 * k) = 0 → ∀ (a : ↥v.states), ↑a = 2 * k → ∀ (s : ℕ), s = r ∨ s = mirrorColumn q.layers r 1 → … * cap 1 (masses.columns.weight s) * h.error hm K H r a ≤ h.loss hm t r k + F r k
  intro r hr k hk own a e s image
  --> r : ℕ;  hr : r < q.layers.size;  k : ℕ;  hk : k < v.orbits;  own : v.side q r (2 * k) = 0
  --> a : ↥v.states;  e : ↑a = 2 * k;  s : ℕ;  image : s = r ∨ s = mirrorColumn q.layers r 1
  obtain ⟨first, second⟩ := le r hr k hk own a e
  --> first : ∑ b, H r a b ^ 2 * hm.stateMass r ↑b ≤ hm.partnerMass t (r / q.layers.leaves) k * if t = 0 then q.far.height (r % q.layers.leaves) ^ 2 else 1
  --> second : cap 1 (masses.columns.leaf r t) * (defect hm K H r a * if t = 0 then 1 else q.far.height (r % q.layers.leaves) ^ 2) ≤ F r k
  have ⟨_, _, _⟩ : _ ∧ 0 ≤ hm.partnerMass t (r / q.layers.leaves) k ∧ 0 ≤ defect hm K H r a :=
    ⟨h.deficit_nn hm hq hv hr hk, hm.partnerMass_nn, sum_nonneg fun _ _ => mul_nonneg triangle_nn (mul_nonneg (sq_nonneg _) (mul_nonneg hm.rowMass_nn hm.rowMass_nn))⟩
  --> left✝¹ : 0 ≤ h.deficit hm r k;  left✝ : 0 ≤ hm.partnerMass t (r / q.layers.leaves) k
  --> right✝ : 0 ≤ defect hm K H r a
  grw [error, e, (h.row_eq hq hr own).2, Nat.mul_div_right _ two_pos, first, ← second, loss, ← hm.columns.weight_le two image]
  split_ifs <;> linarith only

end Tree.Ok

end
end Check
end

section -- P.Strands
/-! An entry of `G` is a sum over edges, and each edge is a sum over strands. -/
namespace Check
open Finset Matrix Ising Classical
noncomputable section
set_option maxHeartbeats 200000
set_option maxRecDepth 512
set_option autoImplicit false

variable {q : Site} {v : View} {masses : Masses} {tensor : Tensor} {near : Nodes} {gate : Gate} {layers : Layers} {edge : Image} {emphasis tuning probe pair : ℕ → ℕ} {b e f i j k l n p r t bits half : ℕ} {x : ℕ → ℝ}

def Vectors.dot (it : Vectors) (gate : Gate) (x : ℕ → ℝ) (i f : ℕ) : ℝ := ∑ t ∈ members it.start f, gate.exact i (it.column t) * x t

structure Vectors.Holds (it : Vectors) (n bits : ℕ) (x : ℕ → ℝ) (f : ℕ) : Prop where
  card : #(members it.start f) ≤ n + 1
  entry : ∀ t ∈ members it.start f, it.column t ≤ n ∧ (it.number t).Stores bits (x t)

namespace Vectors.Holds
variable {it : Vectors} (h : it.Holds n bits x f) (ok : gate.Ok layers n) (hi : i < n)
include h ok hi

lemma term (t) (ht : t ∈ members it.start f) : Lev 2 ((gate.number i (it.column t)).level + (it.number t).level) (gate.exact i (it.column t) * x t) :=
  (ok.stores i hi _ (h.entry t ht).1).exact.mul (h.entry t ht).2.exact

lemma size : Lev 2 (vectorSize gate it f + gate.scale i) (it.dot gate x i f) := by
  refine ((Lev.reduce 2 (n := 1) (.total fun _ _ => .self)).mul (.self (n := 1))).bound ?_
  --> ⊢ ‖it.dot gate x i f‖ ≤ (∑ t ∈ members it.start f, cap 2 (gate.column (it.column t) + (it.number t).level)) * cap 1 (gate.scale i)
  rw [sum_mul]
  --> ⊢ ‖it.dot gate x i f‖ ≤ ∑ i_1 ∈ members it.start f, cap 2 (gate.column (it.column i_1) + (it.number i_1).level) * cap 1 (gate.scale i)
  refine norm_sum_le_of_le _ fun t ht => (h.term ok hi t ht).le.trans ?_
  --> t : ℕ;  ht : t ∈ members it.start f
  --> ⊢ cap 2 ((gate.number i (it.column t)).level + (it.number t).level) ≤ cap 2 (gate.column (it.column t) + (it.number t).level) * cap 1 (gate.scale i)
  have := ok.bounded i hi _ (h.entry t ht).1
  --> this : (gate.number i (it.column t)).level + 32768 ≤ gate.scale i + gate.column (it.column t) ∧ (gate.number i (it.column t)).level + gate.profile i ≤ gate.peak (it.column t) + 32768
  levels

lemma mass {limit weight} (lt : dotMass limit weight (dotOf gate it i f) < limit) : it.dot gate x i f ^ 2 * cap 1 weight ≤ cap 5 (dotMass limit weight (dotOf gate it i f)) := by
  unfold dotMass at *
  --> lt : (2 * capped ((limit + 1 - weight) / 2) (dotOf gate it i f).terms fun t => ((dotOf gate it i f).left t).level + ((dotOf gate it i f).right t).level) + weight < limit
  --> ⊢ … ≤ cap 5 ((2 * capped ((limit + 1 - weight) / 2) (dotOf gate it i f).terms fun t => ((dotOf gate it i f).left t).level + ((dotOf gate it i f).right t).level) + weight)
  have : Lev 2 (capped ((limit + 1 - weight) / 2) _ _) (it.dot gate x i f) := ⟨(norm_sum_le_of_le _ fun t ht => (h.term ok hi t ht).le).trans (le_capped (by simp only [dotOf] at lt; /-> lt : (2 * capped ((limit + 1 - weight) / 2) (members it.start f) fun t => (gate.number i (it.column t)).level + (it.number t).level) + weight < limit  ⊢ (capped ((limit + 1 - weight) / 2) (members it.start f) fun b => (gate.number i (it.column b)).level + (it.number b).level) < (limit + 1 - weight) / 2 -/ omega))⟩
  --> this : Lev 2 (capped ((limit + 1 - weight) / 2) (members it.start f) fun b => (gate.number i (it.column b)).level + (it.number b).level) (it.dot gate x i f)
  exact ((this.pow 2).mul .self).real

lemma stores {dots : Dots} {count all lost} (computed : dots.Ok count all lost) (lt : k < count) (e : all k = dotOf gate it i f) (small : bits ≤ 95 ∧ (n + 1) * (2 ^ bits + 12) ≤ 2 ^ lost := by omega) :
    (dots.numbers.number k).Stores lost (it.dot gate x i f) := by
  have := @computed.stores (n := n + 1) (m := bits) (x := fun t => gate.exact i (it.column t)) (y := x) (hk := lt)
  --> this : #(all k).terms ≤ n + 1 → (∀ t ∈ (all k).terms, ((all k).left t).Stores 1 (gate.exact i (it.column t)) ∧ ((all k).right t).Stores bits (x t)) → autoParam (bits ≤ 95 ∧ (n + 1) * (2 ^ bits + 12) ≤ 2 ^ lost) Dots.Ok.stores._auto_1 → (dots.numbers.number k).Stores lost (∑ t ∈ (all k).terms, gate.exact i (it.column t) * x t)
  rw [e] at this
  --> this : #(dotOf gate it i f).terms ≤ n + 1 → (∀ t ∈ (dotOf gate it i f).terms, ((dotOf gate it i f).left t).Stores 1 (gate.exact i (it.column t)) ∧ ((dotOf gate it i f).right t).Stores bits (x t)) → … → (dots.numbers.number k).Stores lost (∑ t ∈ (dotOf gate it i f).terms, gate.exact i (it.column t) * x t)
  exact this h.card (fun t ht => (h.entry t ht).imp_left (ok.stores i hi _)) small

end Vectors.Holds

structure Fibres.Splits (it : Fibres) (q : Site) (v : View) (p : ℕ) : Prop where
  sum (g : ℕ → ℝ) : ∑ u ∈ members v.firstItem p, g u = ∑ f ∈ members it.first p, ∑ u ∈ members it.vectors.start f, g u
  inj : Set.InjOn it.column (members it.first p)
  fibre : ∀ f ∈ members it.first p, it.column f ≤ q.layers.leaves ∧ it.vectors.Holds NODES 0 v.value f
  key : ∀ f ∈ members it.first p, ∀ u ∈ members it.vectors.start f, v.key u % SLICES / NODES = it.column f ∧ v.key u % SLICES % NODES = it.vectors.column u

theorem Fibres.Ok.splits {it : Fibres} {data} (h : it.Ok q tensor) (ok : tensor.Ok q.layers data) (hq : q.Ok) (hp : p < (viewOf tensor 0).pairs) : it.Splits q (viewOf tensor 0) p := by
  replace hp : p < tensor.pairs.count := hp.trans_le (ok.certificates.divided.divides.le one_le_two)
  obtain ⟨-, -, first⟩ := (h.isFirst p).mp (h.nested p (by omega))
  --> first : tensor.fibres.start (it.first p) = tensor.pairs.start p
  obtain ⟨le, step, last⟩ := (h.isFirst _).mp (h.nested (p + 1) (by omega))
  --> le : it.first (p + 1) ≤ tensor.fibres.count;  step : it.first (p + 1 - 1) ≤ it.first (p + 1)
  --> last : tensor.fibres.start (it.first (p + 1)) = tensor.pairs.start (p + 1)
  have lt {f} (hf : f ∈ members it.first p) := (mem_members.1 hf).2.trans_le le
  --> lt : ∀ {f : ℕ}, f ∈ members it.first p → f < tensor.fibres.count
  have key {f} (hf : f ∈ members it.first p) : tensor.fibres.key f / WIDTH = tensor.pairs.key p ∧ tensor.fibres.key f % WIDTH ≤ q.layers.leaves := by
    have mem : tensor.fibres.start f ∈ members tensor.fibres.start f := mem_members.2 ⟨le_rfl, Nat.lt_of_sub_pos (h.short f (lt hf)).1⟩
    have iff {i} := ok.fibres.divided.divides.lt_iff (i := i) (lt hf) mem
    --> iff : ∀ {i : ℕ}, i ≤ tensor.fibres.count → (tensor.fibres.start f < tensor.fibres.start i ↔ f < i)
    have inside := (ok.pairs.divided.mem hp).1 (by rwa [mem_members, ← first, ← last, ← not_lt, iff le, iff (i := it.first p) (step.trans le), not_lt, ← mem_members])
    --> inside : tensor.fibres.start f < data.count ∧ data.key (tensor.fibres.start f) / 524288 = tensor.pairs.key p
    have : _ ∧ _ ∧ _ := ⟨ok.fibres.divided.key_eq (lt hf) mem, (ok.item (c := 0) inside.1 0).1, hq.layers.size⟩
    --> this : data.key (tensor.fibres.start f) / 256 = tensor.fibres.key f ∧ data.key (tensor.fibres.start f) % 524288 < q.layers.size + 1 ∧ q.layers.size = 256 * q.layers.leaves
    omega
  refine ⟨fun g => ?_, fun f hf g hg e => ok.fibres.divided.sorted.inj (lt hf) (lt hg) ?_, fun f hf => ⟨(h.column f).trans_le (key hf).2, ?_⟩, fun f hf => ?_⟩
  --> g : ℕ → ℝ
  --> ⊢ ∑ u ∈ members (viewOf tensor 0).firstItem p, g u = ∑ f ∈ members it.first p, ∑ u ∈ members it.vectors.start f, g u
  · simpa [viewOf, members, indices, spanOf, first, last, h.vectors] using (ok.fibres.divided.divides.sum_Ico g step le).symm
  --> f : ℕ;  hf : f ∈ ↑(members it.first p);  g : ℕ;  hg : g ∈ ↑(members it.first p)
  --> e : it.column f = it.column g  ⊢ tensor.fibres.key f = tensor.fibres.key g
  · have := And.intro (key hf) (key hg)
    --> this : (tensor.fibres.key f / 2048 = tensor.pairs.key p ∧ tensor.fibres.key f % 2048 ≤ q.layers.leaves) ∧ tensor.fibres.key g / 2048 = tensor.pairs.key p ∧ tensor.fibres.key g % 2048 ≤ q.layers.leaves
    simp only [h.column] at e
    --> e : tensor.fibres.key f % 2048 = tensor.fibres.key g % 2048
    omega
  --> f : ℕ;  hf : f ∈ members it.first p  ⊢ it.vectors.Holds 256 0 (viewOf tensor 0).value f
  · rw [h.vectors]
    --> ⊢ { start := tensor.fibres.start, column := fun u => tensor.stored.key u % 256, number := tensor.items.number }.Holds 256 0 (viewOf tensor 0).value f
    exact ⟨(Nat.card_Ico ..).trans_le (h.short f (lt hf)).2.step, fun u _ => ⟨(Nat.mod_lt _ (by decide)).le, by simpa [viewOf] using (ok.view hq.layers two_pos).stores u⟩⟩
  --> f : ℕ;  hf : f ∈ members it.first p
  --> ⊢ ∀ u ∈ members it.vectors.start f, (viewOf tensor 0).key u % 524288 / 256 = it.column f ∧ (viewOf tensor 0).key u % 524288 % 256 = it.vectors.column u
  · simp only [h.vectors, h.column, viewOf, shifted, if_true, zero_add, ok.stored]
    --> ⊢ ∀ u ∈ members tensor.fibres.start f, data.key u % 524288 / 256 = tensor.fibres.key f % 2048 ∧ data.key u % 524288 % 256 = data.key u % 256
    exact fun u hu => by have := ok.fibres.divided.key_eq (lt hf) hu; /-> u : ℕ;  hu : u ∈ members tensor.fibres.start f;  this : data.key u / 256 = tensor.fibres.key f -/ omega

namespace Fibres
variable (it : Fibres) (q v)

def strand (i : ℕ) (edge : Image) : ℕ → ℝ := it.vectors.dot q.near v.value (q.layers.mirror i edge.half)

def whole (i j : ℕ) (edge : Image) : ℝ := ∑ f ∈ members it.first edge.source, q.far.exact j (q.layers.mirror (it.column f) edge.half) * it.strand q v i edge f

end Fibres

lemma Layers.Ok.extended (h : layers.Ok n) : Mirrors (layers.leaves + 1) layers.mirror :=
  ⟨fun lt => (Nat.lt_succ_iff_lt_or_eq.1 lt).elim (Nat.lt_succ_of_lt ∘ h.far.closed) fun e => by simp [e, h.mirrored.1], (h.involutive _ · |>.1), (h.involutive _ · |>.2)⟩

lemma Site.Ok.far_mirror (h : q.Ok) (hj : j < q.layers.leaves) (hl : l ≤ q.layers.leaves) (two : half < 2) : q.far.exact j (q.layers.mirror l half) = q.far.exact (q.layers.mirror j half) l := by
  have image := h.layers.far.lt hj two
  --> image : q.layers.mirror j half < q.layers.leaves
  obtain lt | rfl := hl.lt_or_eq
  --> lt : l < q.layers.leaves
  · rw [← h.far.commutes _ image l lt half two, h.layers.far.twice hj two]
  --> hl : q.layers.leaves ≤ q.layers.leaves
  --> ⊢ q.far.exact j (q.layers.mirror q.layers.leaves half) = q.far.exact (q.layers.mirror j half) q.layers.leaves
  · rw [h.far.zero _ image]
    --> ⊢ q.far.exact j (q.layers.mirror q.layers.leaves half) = 0
    interval_cases half <;> simp [h.layers.involutive, h.layers.mirrored.1, h.far.zero _ hj]

namespace Fibres.Splits
variable {it : Fibres} (h : it.Splits q v edge.source) (hq : q.Ok) (two : edge.half < 2)
include h hq two

lemma column_le (f) (hf : f ∈ members it.first edge.source) : q.layers.mirror (it.column f) edge.half ≤ q.layers.leaves :=
  Nat.le_of_lt_succ (hq.layers.extended.lt (Nat.lt_succ_of_le (h.fibre f hf).1) two)

lemma whole_eq (hr : r < q.layers.size) : v.combine q.layers (q.Q r) edge.source edge.half = it.whole q v (r / q.layers.leaves) (r % q.layers.leaves) edge := by
  refine (h.sum _).trans (sum_congr rfl fun f hf => (sum_congr rfl fun u hu => ?_).trans (mul_sum ..).symm)
  --> f : ℕ;  hf : f ∈ members it.first edge.source;  u : ℕ;  hu : u ∈ members it.vectors.start f
  --> ⊢ v.value u * q.Q r (mirrorSlice q.layers (v.key u % 524288) edge.half) = q.far.exact (r % q.layers.leaves) (q.layers.mirror (it.column f) edge.half) * (q.near.exact (q.layers.mirror (r / q.layers.leaves) edge.half) (it.vectors.column u) * v.value u)
  have lt := (hq.layers.column_lt hr).1
  --> lt : r / q.layers.leaves < 256
  have := hq.near.commutes _ (hq.layers.near.lt lt two) (v.key u % SLICES % NODES) (by omega) _ two
  --> this : q.near.exact (q.layers.mirror (q.layers.mirror (r / q.layers.leaves) edge.half) edge.half) (q.layers.mirror (v.key u % 524288 % 256) edge.half) = q.near.exact (q.layers.mirror (r / q.layers.leaves) edge.half) (v.key u % 524288 % 256)
  simp only [Site.Q, Layers.product, hq.layers.mirrorSlice_eq _ two, h.key f hf u hu, hq.layers.near.twice lt two] at this ⊢
  --> this : q.near.exact (r / q.layers.leaves) (q.layers.mirror (it.vectors.column u) edge.half) = q.near.exact … (it.vectors.column u)
  --> ⊢ v.value u * (q.near.exact (r / q.layers.leaves) (q.layers.mirror (it.vectors.column u) edge.half) * …) = q.far.exact (r % q.layers.leaves) (q.layers.mirror (it.column f) edge.half) * …
  rw [this]
  --> ⊢ v.value u * (… * q.far.exact (r % q.layers.leaves) (q.layers.mirror (it.column f) edge.half)) = q.far.exact (r % q.layers.leaves) (q.layers.mirror (it.column f) edge.half) * (q.near.exact (q.layers.mirror (r / q.layers.leaves) edge.half) (it.vectors.column u) * v.value u)
  ring

lemma whole_le (ok : it.Ok q tensor) (hi : i < NODES) (hj : j < q.layers.leaves) : Lev 3 (it.pairSize edge.source + (q.near.scale i + q.far.scale j)) (it.whole q v i j edge) := by
  rw [ok.pairSize]
  --> ⊢ Lev 3 ((total 2 (members it.first edge.source) fun f => q.far.column (it.column f) + it.size f) - 32768 + (q.near.scale i + q.far.scale j)) (whole q v it i j edge)
  refine ((Lev.reduce 2 (n := 1) (.total fun _ _ => .self)).mul (.self (n := 2))).bound ?_
  --> ⊢ ‖whole q v it i j edge‖ ≤ (∑ t ∈ members it.first edge.source, cap 2 (q.far.column (it.column t) + it.size t)) * cap 2 (q.near.scale i + q.far.scale j)
  rw [sum_mul]
  --> ⊢ ‖whole q v it i j edge‖ ≤ ∑ i_1 ∈ members it.first edge.source, cap 2 (q.far.column (it.column i_1) + it.size i_1) * …
  refine norm_sum_le_of_le _ fun f hf => ?_
  --> f : ℕ;  hf : f ∈ members it.first edge.source
  --> ⊢ ‖q.far.exact j (q.layers.mirror (it.column f) edge.half) * strand q v it i edge f‖ ≤ cap 2 (q.far.column (it.column f) + it.size f) * …
  obtain ⟨le, holds⟩ := h.fibre f hf
  --> le : it.column f ≤ q.layers.leaves;  holds : it.vectors.Holds 256 0 v.value f
  have image := hq.layers.far.lt hj two
  --> image : q.layers.mirror j edge.half < q.layers.leaves
  have := hq.far.bounded _ image _ le
  --> this : (q.far.number (q.layers.mirror j edge.half) (it.column f)).level + 32768 ≤ q.far.scale (q.layers.mirror j edge.half) + q.far.column (it.column f) ∧ (q.far.number (q.layers.mirror j edge.half) (it.column f)).level + q.far.profile (q.layers.mirror j edge.half) ≤ q.far.peak (it.column f) + 32768
  grw [hq.far_mirror hj le two, strand, ((hq.far.stores _ image _ le).exact.mul (holds.size hq.near (hq.layers.near.lt hi two))).le, ok.size, (hq.near.scaled i hi).2 _ two, ← (hq.far.scaled j hj).2 _ two]
  --> ⊢ cap (1 + 2) ((q.far.number (q.layers.mirror j edge.half) (it.column f)).level + (vectorSize q.near it.vectors f + q.near.scale i)) ≤ cap 2 (q.far.column (it.column f) + vectorSize q.near it.vectors f) * cap 2 (q.near.scale i + q.far.scale (q.layers.mirror j edge.half))
  levels

end Fibres.Splits

def View.edgeRow (v : View) (k : ℕ) (x : ℕ → ℝ) (b : v.states) : ℝ := ∑ e ∈ members v.firstEdge k with b = (v.edge e).column, (-1) ^ (v.edge e).sign * x e

lemma View.HasPairs.G_row (h : v.HasPairs pair) {a : v.states} (e : a = 2 * k) : v.G q r a = v.edgeRow k fun e => v.combine q.layers (q.Q r) (v.edge e).source (v.edge e).half := by
  have lt : k < v.orbits := by have := state_lt a; /-> this : ↑a / 2 < v.orbits -/ omega
  ext b
  --> b : ↥v.states
  --> ⊢ v.G q r a b = v.edgeRow k (fun e => v.combine q.layers (q.Q r) (v.edge e).source (v.edge e).half) b
  rw [G, ← h.matrix_eq, graph, edgeRow, sum_filter]
  --> ⊢ (∑ p ∈ range v.pairs, v.images (pair p) (v.combine q.layers (q.Q r) p)) a b = ∑ a ∈ members v.firstEdge k, if ↑b = (v.edge a).column then (-1) ^ (v.edge a).sign * v.combine q.layers (q.Q r) (v.edge a).source (v.edge a).half else 0
  refine .trans (by simp [← e]) ((h.row (v.combine q.layers (q.Q r)) (Pi.single b 1) k lt).trans (sum_congr rfl fun t ht => ?_))
  --> t : ℕ;  ht : t ∈ members v.firstEdge k
  --> ⊢ v.combine q.layers (q.Q r) (v.edge t).source (v.edge t).half * v.term (v.edge t) (Pi.single b 1) = if ↑b = (v.edge t).column then (-1) ^ (v.edge t).sign * v.combine q.layers (q.Q r) (v.edge t).source (v.edge t).half else 0
  simp [View.term, vec, state_eq ⟨_, (h.edge k lt t ht).2.column⟩, mul_comm]

namespace Triangle.Ok
variable {it : Triangle} (h : it.Ok tensor v) (hk : k < v.orbits) (hg : v.HasPairs pair)
include h hk

lemma mem : e ∈ indices (it.edges k) ↔ e ∈ members v.firstEdge k ∧ k ≤ (v.edge e).column / 2 := by
  have := ((h.isFirst k).mp (h.upper k hk)).imp_right (· e)
  --> this : v.firstEdge k ≤ it.first k ∧ (e ∈ members v.firstEdge k → min (it.first k - e) 1 = min (k - (v.edge e).column / 2) 1)
  simp only [h.edges, mem_indices, mem_members] at this ⊢
  --> this : v.firstEdge k ≤ it.first k ∧ (v.firstEdge k ≤ e ∧ e < v.firstEdge (k + 1) → …)
  --> ⊢ it.first k ≤ e ∧ e < v.firstEdge (k + 1) ↔ (v.firstEdge k ≤ e ∧ e < v.firstEdge (k + 1)) ∧ k ≤ (v.edge e).column / 2
  omega

lemma card_le (b) : #{e ∈ indices (it.edges k) | b = (v.edge e).column} ≤ 2 ^ it.bits k b := by
  refine (card_le_card_of_injOn (it.tag k · % 2 ^ it.bits k b) (fun _ _ => mem_range.2 (Nat.mod_lt _ (by positivity))) fun e he f hf same => ?_).trans (card_range _).le
  --> e : ℕ;  he : e ∈ ↑({e ∈ indices (it.edges k) | b = (v.edge e).column});  f : ℕ
  --> hf : f ∈ ↑({e ∈ indices (it.edges k) | b = (v.edge e).column})
  --> same : (fun x => it.tag k x % 2 ^ it.bits k b) e = (fun x => it.tag k x % 2 ^ it.bits k b) f  ⊢ e = f
  have sorted := (sorted_of (h.distinct k hk)).inj (i := e - it.first k) (j := f - it.first k)
  --> sorted : e - it.first k < lengthOf (it.edges k) → f - it.first k < lengthOf (it.edges k) → it.key k (e - it.first k) = it.key k (f - it.first k) → e - it.first k = f - it.first k
  simp only [h.edges, lengthOf, mem_coe, mem_filter, mem_indices] at he hf sorted same
  --> same : it.tag k e % 2 ^ it.bits k b = it.tag k f % 2 ^ it.bits k b
  --> he : (it.first k ≤ e ∧ e < v.firstEdge (k + 1)) ∧ b = (v.edge e).column
  --> hf : (it.first k ≤ f ∧ f < v.firstEdge (k + 1)) ∧ b = (v.edge f).column
  --> sorted : e - it.first k < v.firstEdge (k + 1) - it.first k → f - it.first k < v.firstEdge (k + 1) - it.first k → …
  simp only [h.key, Nat.add_sub_cancel' he.1.1, Nat.add_sub_cancel' hf.1.1, ← he.2, ← hf.2, power, same, true_implies] at sorted
  --> sorted : … → … → e - it.first k = f - it.first k
  omega

include hg

lemma sum (F : Mat) : ∑ b : v.states, triangle k (b / 2) * ∑ e ∈ members v.firstEdge k with b = (v.edge e).column, F e b = ∑ e ∈ indices (it.edges k), triangle k ((v.edge e).column / 2) * F e (v.edge e).column := by
  rw [sum_subset (fun _ he => ((h.mem hk).1 he).1) fun e he none => by rw [triangle, if_neg (by rwa [h.mem hk, and_iff_right he] at none), zero_mul]]
  --> ⊢ … = ∑ x ∈ members v.firstEdge k, triangle k ((v.edge x).column / 2) * F x (v.edge x).column
  simp only [mul_sum]
  --> ⊢ ∑ x, ∑ i ∈ members v.firstEdge k with ↑x = (v.edge i).column, triangle k (↑x / 2) * F i ↑x = …
  simp only [sum_filter, sum_comm (s := univ)]
  --> ⊢ (∑ y ∈ members v.firstEdge k, ∑ x, if ↑x = (v.edge y).column then triangle k (↑x / 2) * F y ↑x else 0) = …
  exact sum_congr rfl fun e he => (sum_coe_sort v.states fun b => if b = _ then triangle k (b / 2) * F e b else 0).trans (by simp [(hg.edge k hk e he).2.column])

lemma sum_row (x y : ℕ → ℝ) : ∑ b : v.states, triangle k (b / 2) * (v.edgeRow k x b * y b) = ∑ e ∈ indices (it.edges k), (-1) ^ (v.edge e).sign * x e * triangle k ((v.edge e).column / 2) * y (v.edge e).column := by
  simp only [View.edgeRow, sum_mul]
  --> ⊢ ∑ x_1, triangle k (↑x_1 / 2) * ∑ i ∈ members v.firstEdge k with ↑x_1 = (v.edge i).column, (-1) ^ (v.edge i).sign * x i * y ↑x_1 = …
  exact (h.sum hk hg fun e b => _ * y b).trans (sum_congr rfl fun _ _ => by ring)

lemma sum_squares {y : ℕ → ℝ} {level : ℕ → ℕ} (x) (le : ∀ b : v.states, y b ≤ cap n (level b)) : ∑ b : v.states, triangle k (b / 2) * (v.edgeRow k x b ^ 2 * y b) ≤
    ∑ e ∈ indices (it.edges k), letI b := (v.edge e).column; x e ^ 2 * cap n (level b + BIT * (it.bits k b - diagonalBit k b)) := by
  refine le_trans (sum_le_sum fun b _ => ?_) ((h.sum hk hg fun e b => 2 ^ it.bits k b * x e ^ 2 * cap n (level b)).trans_le (sum_le_sum fun e _ => ?_))
  --> b : ↥v.states;  x✝ : b ∈ univ
  --> ⊢ … ≤ triangle k (↑b / 2) * ∑ e ∈ members v.firstEdge k with ↑b = (v.edge e).column, 2 ^ it.bits k ↑b * x e ^ 2 * cap n (level ↑b)
  · by_cases upper : k ≤ b / 2
    --> upper : k ≤ ↑b / 2
    · have card := h.card_le hk b
      --> card : #({e ∈ indices (it.edges k) | ↑b = (v.edge e).column}) ≤ 2 ^ it.bits k ↑b
      rw [show {e ∈ indices (it.edges k) | b = (v.edge e).column} = {e ∈ members v.firstEdge k | b = (v.edge e).column} by ext; simp +contextual [h.mem hk, eq_comm (a := b.1), upper]] at card
      --> card : #({e ∈ members v.firstEdge k | ↑b = (v.edge e).column}) ≤ 2 ^ it.bits k ↑b
      refine mul_le_mul_of_nonneg_left ?_ triangle_nn
      --> ⊢ v.edgeRow k x b ^ 2 * y ↑b ≤ …
      grw [le, View.edgeRow, sq_sum_le_card_mul_sum_sq, card]
      --> ⊢ (↑(2 ^ it.bits k ↑b) * ∑ i ∈ members v.firstEdge k with ↑b = (v.edge i).column, ((-1) ^ (v.edge i).sign * x i) ^ 2) * cap n (level ↑b) ≤ …
      simp [mul_pow, pow_right_comm _ _ 2, mul_sum, sum_mul]
    --> upper : ¬k ≤ ↑b / 2
    · simp [triangle, upper]
  --> e : ℕ;  x✝ : e ∈ indices (it.edges k)
  --> ⊢ triangle k ((v.edge e).column / 2) * (2 ^ it.bits k (v.edge e).column * x e ^ 2 * cap n (level (v.edge e).column)) ≤ …
  generalize (v.edge e).column = b
  --> b : ℕ
  --> ⊢ triangle k (b / 2) * (2 ^ it.bits k b * x e ^ 2 * cap n (level b)) ≤ x e ^ 2 * cap n (level b + 128 * (it.bits k b - diagonalBit k b))
  have : triangle k (b / 2) * 2 ^ it.bits k b ≤ 2 ^ (it.bits k b - diagonalBit k b) := by
    unfold triangle diagonalBit
    --> ⊢ (if k ≤ b / 2 then if b / 2 = k then 1 / 2 else 1 else 0) * 2 ^ it.bits k b ≤ 2 ^ (it.bits k b - if b / 2 = k then 1 else 0)
    split_ifs <;> cases it.bits k b <;> norm_num [pow_succ', ← mul_assoc]
  grw [cap_double, ← this]
  --> ⊢ … ≤ x e ^ 2 * (triangle k (b / 2) * 2 ^ it.bits k b * cap n (level b))
  linarith only

end Triangle.Ok

namespace Strands.Ok
variable {it : Strands} (h : it.Ok q tensor v masses near tuning) (hm : masses.Ok q v probe emphasis tuning) (hq : q.Ok)

def value (_ : it.Ok q tensor v masses near tuning) (t : ℕ) : ℝ := letI c := choiceOf (it.strand t); it.fibres.strand q v (it.row c.row) (it.edge c.row) c.candidate

def kept : Mat := it.vectors.dot q.far h.value

lemma bundle_eq (c : h.bundles.At b e n) : it.edge n = v.edge e ∧ it.row n = near.row b ∧ it.weight n = it.ends b (v.edge e).column := by simp only [h.weight, h.edge, h.row, h.bundle, c.packed, and_self]

structure Bundle (_ : it.Ok q tensor v masses near tuning) (n : ℕ) : Prop where
  lt : n < it.bundles.kept.count
  row : it.row n < NODES
  two : (it.edge n).half < 2
  splits : it.fibres.Splits q v (it.edge n).source

namespace Bundle
variable {h} (c : h.Bundle n)
include c hq

lemma holds : it.vectors.Holds q.layers.leaves 12 h.value n := by
  rw [h.vectors]
  --> ⊢ { start := it.strands.kept.start, column := it.column, number := it.values.numbers.number }.Holds q.layers.leaves 12 h.value n
  refine ⟨?_, fun t ht => ?_⟩
  --> ⊢ #(members ….start n) ≤ q.layers.leaves + 1
  · grw [← show _ = it.strands.kept.start from congrArg Lists.start h.strands.keeps.lists, h.strands.keeps.has.members c.lt, card_image_le, card_filter_le, ← card_range (_ + 1)]
    --> ⊢ #(indices (spanOf it.fibres.first (it.edge n).source)) ≤ #(range (q.layers.leaves + 1))
    exact card_le_card_of_injOn _ (fun f hf => mem_range_succ_iff.2 (c.splits.fibre f hf).1) c.splits.inj
  --> t : ℕ
  --> ht : t ∈ members { start := it.strands.kept.start, column := it.column, number := it.values.numbers.number }.start n
  --> ⊢ ….column t ≤ q.layers.leaves ∧ ({ start := it.strands.kept.start, column := it.column, number := it.values.numbers.number }.number t).Stores 12 (h.value t)
  obtain ⟨f, strand⟩ := h.strands.at_of_mem c.lt ht
  --> f : ℕ;  strand : ⋯.At n f t
  simp only [value, h.column, h.strand, strand.packed]
  --> ⊢ q.layers.mirror (it.fibres.column f) (it.edge n).half ≤ q.layers.leaves ∧ (it.values.numbers.number t).Stores 12 (Fibres.strand q v it.fibres (it.row n) (it.edge n) f)
  exact ⟨c.splits.column_le hq c.two f strand.mem, (c.splits.fibre f strand.mem).2.stores hq.near (hq.layers.near.lt c.row c.two) h.values strand.lt (by simp only [h.strand, strand.packed, h.dot])⟩

lemma kept_le (hj : j < q.layers.leaves) : h.kept j n ^ 2 * cap 2 (it.weight n) ≤ q.far.height j ^ 2 * cap 2 (it.mass n) := by
  grw [kept, (((c.holds hq).size hq.far hj).pow 2).real, h.mass]
  --> ⊢ cap (2 * 2) (2 * (vectorSize q.far it.vectors n + q.far.scale j)) * cap 2 (it.weight n) ≤ q.far.height j ^ 2 * cap 2 (2 * vectorSize q.far it.vectors n + it.weight n - 65536)
  levels

include hm in
theorem rest_le : (∑ j ∈ range q.layers.leaves, cap 1 (masses.columns.leaf (it.row n * q.layers.leaves + j) 0) * (it.fibres.whole q v (it.row n) j (it.edge n) - h.kept j n) ^ 2) * cap 2 (it.weight n) ≤
    h.strands.rowLoss 4 0 n := by
  have rest (j) : it.fibres.whole q v (it.row n) j (it.edge n) - h.kept j n = ∑ f ∈ members it.fibres.first (it.edge n).source with ¬h.strands.Passes n f,
      q.far.exact j (q.layers.mirror (it.fibres.column f) (it.edge n).half) * it.fibres.strand q v (it.row n) (it.edge n) f := by
    simp only [kept, Vectors.dot, h.vectors, value, h.column, h.strand, h.strands.keeps.sum_index c.lt]
    simp +contextual only [h.strands.keeps.packed c.lt]
    --> ⊢ (… - ∑ x ∈ indices (spanOf it.fibres.first (it.edge n).source), if ⋯.Passes n x then q.far.exact j (q.layers.mirror (it.fibres.column x) (it.edge n).half) * Fibres.strand q v it.fibres (it.row n) (it.edge n) x else 0) = …
    rw [← sum_filter, sub_eq_iff_eq_add', ← members, sum_filter_add_sum_filter_not, Fibres.whole]
  simp only [rest]
  --> ⊢ (∑ x ∈ range q.layers.leaves, cap 1 (masses.columns.leaf (it.row n * q.layers.leaves + x) 0) * (∑ f ∈ members it.fibres.first (it.edge n).source with ¬⋯.Passes n f, q.far.exact x (q.layers.mirror (it.fibres.column f) (it.edge n).half) * Fibres.strand q v it.fibres (it.row n) (it.edge n) f) ^ 2) * cap 2 (it.weight n) ≤ ⋯.rowLoss 4 0 n
  grw [hm.columns.inflated hq ?_ fun f hf => c.splits.column_le hq c.two f (mem_filter.1 hf).1, sum_mul, sum_filter]
  --> ⊢ (∑ a ∈ …, if ¬⋯.Passes n a then cap 1 (masses.columns.node (it.row n) (q.layers.mirror (it.fibres.column a) (it.edge n).half) 2) * Fibres.strand q v it.fibres (it.row n) (it.edge n) a ^ 2 * cap 2 (it.weight n) else 0) ≤ ⋯.rowLoss 4 0 n
  · refine sum_le_sum fun f hf => ?_
    --> f : ℕ;  hf : f ∈ members it.fibres.first (it.edge n).source
    --> ⊢ (if ¬⋯.Passes n f then cap 1 (masses.columns.node (it.row n) (q.layers.mirror (it.fibres.column f) (it.edge n).half) 2) * Fibres.strand q v it.fibres (it.row n) (it.edge n) f ^ 2 * cap 2 (it.weight n) else 0) ≤ ⋯.loss 4 0 n f
    rw [Prune.Ok.loss]
    --> ⊢ … ≤ if ⋯.Passes n f then 0 (it.strands.kept.index n f) else cap (4 + 1) (it.strandMass n f)
    split_ifs with fails
    --> fails : ⋯.Passes n f  ⊢ 0 ≤ 0 (it.strands.kept.index n f)
    · rfl
    --> fails : ¬⋯.Passes n f  ⊢ … ≤ cap (4 + 1) (it.strandMass n f)
    have holds := (c.splits.fibre f hf).2
    --> holds : it.fibres.vectors.Holds 256 0 v.value f
    have lt := hq.layers.near.lt c.row c.two
    --> lt : q.layers.mirror (it.row n) (it.edge n).half < 256
    rw [mul_comm (cap ..), mul_assoc, cap_mul, add_comm (masses.columns.node ..)]
    --> ⊢ … * cap (1 + 2) (it.weight n + masses.columns.node (it.row n) (q.layers.mirror (it.fibres.column f) (it.edge n).half) 2) ≤ cap (4 + 1) (it.strandMass n f)
    refine (mul_le_mul_of_nonneg_left (le_reduced (m := 1) (l := 65536) 3 le_rfl) (sq_nonneg _)).trans ?_
    --> ⊢ … * cap 1 (it.weight n + … - 65536) ≤ cap (4 + 1) (it.strandMass n f)
    simp only [Prune.Ok.Passes, not_le, h.strandMass, h.exactMass, h.fibres.size] at fails ⊢
    split_ifs at fails ⊢
    --> h✝ fails : 2 * (vectorSize q.near it.fibres.vectors f + q.near.scale (q.layers.mirror (it.row n) (it.edge n).half)) + (it.weight n + masses.columns.node (it.row n) (q.layers.mirror (it.fibres.column f) (it.edge n).half) 2 - 65536) < it.limit
    --> ⊢ … ≤ cap (4 + 1) (2 * (vectorSize q.near it.fibres.vectors f + q.near.scale (q.layers.mirror (it.row n) (it.edge n).half)) + (it.weight n + masses.columns.node (it.row n) (q.layers.mirror (it.fibres.column f) (it.edge n).half) 2 - 65536))
    exacts [(((holds.size hq.near lt).pow 2).mul .self).real, holds.mass hq.near lt fails]
  --> ⊢ Set.InjOn (fun f => q.layers.mirror (it.fibres.column f) (it.edge n).half) ↑({f ∈ … | ¬⋯.Passes n f})
  · refine fun f hf g hg e => c.splits.inj (mem_filter.1 hf).1 (mem_filter.1 hg).1 ?_
    --> f : ℕ;  hf : f ∈ ↑({f ∈ members it.fibres.first (it.edge n).source | ¬⋯.Passes n f});  g : ℕ
    --> hg : g ∈ ↑({f ∈ members it.fibres.first (it.edge n).source | ¬⋯.Passes n f})
    --> e : (fun f => q.layers.mirror (it.fibres.column f) (it.edge n).half) f = (fun f => q.layers.mirror (it.fibres.column f) (it.edge n).half) g
    --> ⊢ it.fibres.column f = it.fibres.column g
    have back (f hf) := hq.layers.extended.twice (Nat.lt_succ_of_le (c.splits.fibre f hf).1) c.two
    --> back : ∀ f ∈ members it.fibres.first (it.edge n).source, q.layers.mirror (q.layers.mirror (it.fibres.column f) (it.edge n).half) (it.edge n).half = it.fibres.column f
    simpa only [back f (mem_filter.1 hf).1, back g (mem_filter.1 hg).1] using congrArg (q.layers.mirror · (it.edge n).half) e

end Bundle
end Strands.Ok

end
end Check
end

section -- P.Middle
/-! The anchors use a pruned `G`, and `lost` bounds the effect of what it lacks. -/
namespace Check
open Finset Matrix Ising Classical
noncomputable section
set_option maxHeartbeats 200000
set_option maxRecDepth 512
set_option autoImplicit false

variable {q : Site} {v : View} {masses : Masses} {tensor : Tensor} {tree : Tree} {previous : Segment} {L R : Reading} {signal : ℕ → Signal} {emphasis tuning probe pair : ℕ → ℕ} {b c e i j k m n r t : ℕ}

lemma lowLevel_triangle (le : k ≤ c / 2) : lowLevel ((ONE - diagonalBit k c * BIT) % LEVELS) = triangle k (c / 2) := by
  have := lowLevel_double 32640 1
  --> this : lowLevel (32640 + 128 * 1) = 2 ^ 1 * lowLevel 32640
  rw [triangle, if_pos le, diagonalBit]
  --> ⊢ lowLevel ((32768 - (if c / 2 = k then 1 else 0) * 128) % 65536) = if c / 2 = k then 1 / 2 else 1
  split_ifs <;> norm_num at this ⊢
  --> h✝ : c / 2 = k;  this : 1 = 2 * lowLevel 32640  ⊢ lowLevel 32640 = 1 / 2
  linarith only [this]

lemma Tree.Ok.operand (h : tree.Ok previous q v masses signal tuning) (hq : q.Ok) {x} (leaves : ∀ {r k b t}, h.At r k b t → R.Carries (tree.segment.signal t) fun half => h.leaf r k ⬝ᵥ v.mirror half x)
    (hr : r < q.layers.size) (hk : k < v.orbits) (half) : letI block := tree.near.blocks.kept.find (r / q.layers.leaves) k % TOP; letI found := if block % 2 = 0 then 0 else tree.far.leaves.kept.find r (block / 2)
    letI leaf := tree.segment.signal (found / 2 * (found % 2)); R.Carries ⟨found % 2 * leaf.info, leaf.id, half⟩ fun other => v.mirror half (h.leaf r k) ⬝ᵥ v.mirror other x := by
  by_cases present : h.Present r k
  --> present : h.Present r k
  · have c := h.at_index hq hr hk present
    --> c : h.At r k (tree.near.blocks.kept.index (r / q.layers.leaves) k) (h.index r k)
    have := c.block.small
    --> this : tree.near.blocks.kept.index (r / q.layers.leaves) k < 1073741824
    rw [c.block.find, Nat.mod_eq_of_lt (b := TOP) (by omega)]
    simp only [mul_comm 2, divmod one_lt_two, one_ne_zero, if_false, c.leaf.find, one_mul, mul_one]
    --> ⊢ R.Carries { info := (tree.segment.signal (h.index r k)).info, id := (tree.segment.signal (h.index r k)).id, half := half } …
    exact ((leaves c).viewed (h.half _) half).congr fun _ _ => by rw [View.mirror_mod, ← View.mirror_mirror, ← View.mirror_dot (h := half), View.mirror_twice]
  --> present : ¬h.Present r k
  refine (Reading.Carries.zero (mul_eq_zero_of_left (Nat.mod_two_ne_one.1 fun odd => present ?_) _)).congr fun _ _ => by simp [h.leaf_absent present, View.mirror, dotProduct]
  --> odd : (if tree.near.blocks.kept.find (r / q.layers.leaves) k % 4294967296 % 2 = 0 then 0 else tree.far.leaves.kept.find r (tree.near.blocks.kept.find (r / q.layers.leaves) k % 4294967296 / 2)) % 2 = 1
  --> ⊢ h.Present r k
  split_ifs at odd
  --> h✝ : ¬tree.near.blocks.kept.find (r / q.layers.leaves) k % 4294967296 % 2 = 0
  --> odd : tree.far.leaves.kept.find r (tree.near.blocks.kept.find (r / q.layers.leaves) k % 4294967296 / 2) % 2 = 1
  have ⟨row, mem⟩ := And.intro (hq.layers.column_lt hr).1 ((mem_indices (span := ⟨0, _⟩)).2 ⟨k.zero_le, hk⟩)
  --> row : r / q.layers.leaves < 256;  mem : k ∈ indices { first := 0, last := v.1 }
  have block : h.near.blocks.At _ k _ := ⟨row, mem, (h.near.blocks.keeps.found row mem).1 (by omega), rfl⟩
  --> block : ⋯.At (r / q.layers.leaves) k (tree.near.blocks.kept.index (r / q.layers.leaves) k)
  have := And.intro block.small block.find
  --> this : tree.near.blocks.kept.index (r / q.layers.leaves) k < 1073741824 ∧ tree.near.blocks.kept.find (r / q.layers.leaves) k = 2 * tree.near.blocks.kept.index (r / q.layers.leaves) k + 1
  exact ⟨block.passes, (h.far.leaves.keeps.found hr block.member).1 (by convert odd; /-> ⊢ tree.near.blocks.kept.index (r / q.layers.leaves) k = tree.near.blocks.kept.find (r / q.layers.leaves) k % 4294967296 / 2 -/ omega)⟩

namespace Middle.Ok
variable {it : Middle} (h : it.Ok q tensor v masses tree tuning) (ht : tree.Ok previous q v masses signal tuning) (hm : masses.Ok q v probe emphasis tuning) (hq : q.Ok) (hg : v.HasPairs pair)
  (splits : ∀ p < v.pairs, it.near.fibres.Splits q v p)

def value (r k e : ℕ) : ℝ := letI b := tree.near.blocks.kept.index (r / q.layers.leaves) k; letI n := it.near.bundles.kept.index b e
  if ht.Alive r k then if h.near.bundles.Passes b e ∧ h.sheaves.Passes b n ∧ h.entries.Passes (ht.index r k) (it.sheaves.kept.index b n) then h.near.kept (r % q.layers.leaves) n else 0
  else it.near.fibres.whole q v (r / q.layers.leaves) (r % q.layers.leaves) (v.edge e)

def matrix (r k : ℕ) : v.states → ℝ := v.edgeRow k (h.value ht r k)

def summand (j : ℕ) (x : v.states → ℝ) : ℝ := letI c := choiceOf (it.entry j); letI n := it.sheaf c.candidate % ROWS; letI r := tree.far.column c.row; letI edge := it.near.edge n
  (-1) ^ edge.sign * h.near.kept (r % q.layers.leaves) n * triangle (tree.far.orbit c.row) (edge.column / 2) * ht.row r edge.column ⬝ᵥ x

lemma sheaf_eq (bundle : h.near.bundles.At b e n) (c : h.sheaves.At b n m) : it.sheaf m / ROWS = it.near.mass n ∧ it.sheaf m % ROWS = n := by simp only [h.sheaf, c.packed, divmod bundle.small, and_self]

include h

lemma le : tree.segment ≤ it.segment := h.segment ▸ h.anchors.le

lemma half (t) : (it.segment.signal t).half = 0 := h.segment ▸ h.anchors.half t

lemma candidates_eq (c : ht.At r k b t) : indices (it.candidates t) = if ht.Alive r k then members it.sheaves.kept.start b else ∅ := by
  simp only [h.candidates, ht.leaf_fields c, Tree.Ok.Alive, eq_true c.present.1, c.present.2, true_and]
  --> ⊢ indices { first := (spanOf it.sheaves.kept.start b).first, last := if isEmpty tree.far.terms.kept.lists t then (spanOf it.sheaves.kept.start b).first else (spanOf it.sheaves.kept.start b).last } = if ¬isEmpty tree.far.terms.kept.lists t then members it.sheaves.kept.start b else ∅
  split_ifs
  --> h✝ : isEmpty tree.far.terms.kept.lists t  ⊢ indices { first := …, last := … } = ∅
  exacts [Ico_self _, rfl]

lemma has : it.lists.Has tree.far.count (members it.entries.kept.start) fun _ j => j := by
  have divides := h.entries.keeps.divides
  --> divides : Divides tree.far.count it.entries.kept.count it.entries.kept.start
  refine h.lists ▸ ⟨rfl, by simpa only [divides.last], fun lt mem => ?_, by simp⟩
  --> r✝ t✝ : ℕ;  lt : r✝ < tree.far.count;  mem : t✝ ∈ members it.entries.kept.start r✝
  --> ⊢ choiceOf ({ rows := tree.far.count, start := it.entries.kept.start, packed := fun k => k * 1073741824 + (choiceOf (it.entry k)).row, candidate := fun t k => k }.packed t✝) = { row := r✝, candidate := t✝ } ∧ { rows := tree.far.count, start := it.entries.kept.start, packed := fun k => k * 1073741824 + (choiceOf (it.entry k)).row, candidate := fun t k => k }.candidate r✝ t✝ = t✝
  obtain ⟨m, c⟩ := h.entries.at_of_mem lt mem
  --> m : ℕ;  c : ⋯.At r✝ m t✝
  simp only [and_self, h.entry, c.packed, choiceOf_eq (lt.trans h.entries.kept.chunks.small.1)]

include hg splits

lemma bundle (block : ht.near.blocks.At i k b) (c : h.near.bundles.At b e n) : h.near.Bundle n ∧ k ≤ (v.edge e).column / 2 ∧ (v.edge e).column / 2 < v.orbits := by
  obtain ⟨-, row, rfl, hk⟩ := ht.near.block_eq block
  --> row : tree.near.row b = i;  block : ⋯.At i (tree.near.orbit b) b;  hk : tree.near.orbit b < v.orbits
  --> ⊢ ⋯.Bundle n ∧ tree.near.orbit b ≤ (v.edge e).column / 2 ∧ (v.edge e).column / 2 < v.orbits
  obtain ⟨mem, le⟩ := (h.near.triangle.mem hk).1 c.mem
  --> mem : e ∈ members v.firstEdge (tree.near.orbit b);  le : tree.near.orbit b ≤ (v.edge e).column / 2
  refine ⟨⟨c.lt, ?_, ?_, ?_⟩, le, hg.column_lt hk mem⟩ <;> simp only [h.near.bundle_eq c, row]
  --> ⊢ i < 256
  exacts [block.row, (hg.edge _ hk e mem).2.bits.2, splits _ (hg.edge _ hk e mem).1]

include hq

theorem carries {x} (run : Parallel L R tree.segment it.segment) (leaves : ∀ {r k b t}, ht.At r k b t → R.Carries (tree.segment.signal t) fun half => ht.leaf r k ⬝ᵥ v.mirror half x) (c : ht.At r k b t) :
    R.Carries (it.segment.signal t) fun half => ∑ j ∈ members it.entries.kept.start t, h.summand ht j (v.mirror half x) := by
  rw [h.segment] at run ⊢
  --> run : Parallel L R tree.segment it.anchors.segment  ⊢ R.Carries (it.anchors.segment.signal t) …
  refine h.anchors.sum run h.has (ht.far.count ▸ c.leaf.lt) fun j hj => ?_
  --> j : ℕ;  hj : j ∈ members it.entries.kept.start t
  --> ⊢ (it.term j).Means 0 L R fun half => h.summand ht j (v.mirror half x)
  obtain ⟨m, entry⟩ := h.entries.at_of_mem (ht.far.count ▸ c.leaf.lt) hj
  --> m : ℕ;  entry : ⋯.At t m j
  obtain ⟨n, sheaf⟩ := h.sheaves.at_of_mem (k := m) c.block.lt (by have := h.candidates_eq ht c ▸ entry.mem; /-> this : m ∈ if ht.Alive r k then members it.sheaves.kept.start b else ∅  ⊢ m ∈ members it.sheaves.kept.start b -/ split_ifs at this <;> trivial)
  --> n : ℕ;  sheaf : ⋯.At b n m
  obtain ⟨e, edge⟩ := h.near.bundles.at_of_mem c.block.lt sheaf.mem
  --> e : ℕ;  edge : ⋯.At b e n
  obtain ⟨bundle, le, lt⟩ := h.bundle ht hg splits c.block edge
  --> bundle : ⋯.Bundle n;  le : k ≤ (v.edge e).column / 2;  lt : (v.edge e).column / 2 < v.orbits
  have stores := (bundle.holds hq).stores hq.far (hq.layers.column_lt c.leaf.row).2 h.values entry.lt (by simp only [h.entry, entry.packed, h.dot, ht.leaf_fields c, h.sheaf_eq edge sheaf])
    (by have := hq.layers.sizes; /-> this : 256 ≤ q.layers.leaves ∧ q.layers.leaves ≤ 1024 ∧ q.layers.size = 256 * q.layers.leaves  ⊢ 12 ≤ 95 ∧ (q.layers.leaves + 1) * (2 ^ 12 + 12) ≤ 2 ^ 23 -/ omega)
  --> stores : (it.values.numbers.number j).Stores 23 (it.near.vectors.dot q.far ⋯.value (r % q.layers.leaves) n)
  have operand := ht.operand hq leaves (hq.home_lt (v := v) (c := (v.edge e).column) c.leaf.row) lt (v.side q r (v.edge e).column)
  have two : v.side q r (v.edge e).column < 2 := halfFor_lt
  have home : (if v.side q r (v.edge e).column = 0 then r else mirrorColumn q.layers r 1) = v.home q r (v.edge e).column := by
    obtain e | e := two_cases two <;> simp [View.home, e, hq.layers.columns.zero c.leaf.row]
  have fields (found sign) : letI word := 8 * found + 4 * v.side q r (v.edge e).column + sign % 2 * 2 + diagonalBit k (v.edge e).column
      word / 16 = found / 2 ∧ word / 8 % 2 = found % 2 ∧ word / 4 % 2 = v.side q r (v.edge e).column ∧ word / 2 % 2 = sign % 2 ∧ word % 2 = diagonalBit k (v.edge e).column := by
    unfold diagonalBit
    --> ⊢ (… + if (v.edge e).column / 2 = k then 1 else 0) / 16 = found / 2 ∧ (… + if (v.edge e).column / 2 = k then 1 else 0) / 8 % 2 = found % 2 ∧ (… + if (v.edge e).column / 2 = k then 1 else 0) / 4 % 2 = v.side q r (v.edge e).column ∧ (… + if (v.edge e).column / 2 = k then 1 else 0) / 2 % 2 = sign % 2 ∧ (… + if (v.edge e).column / 2 = k then 1 else 0) % 2 = if (v.edge e).column / 2 = k then 1 else 0
    split_ifs <;> omega
  simp only [h.term, h.operand, summand, h.entry, entry.packed, h.partner, ht.leaf_fields c, h.sheaf_eq edge sheaf, h.near.bundle_eq edge, ht.near.block_eq c.block, Nat.mul_add_mod',
    ← hq.home_eq c.leaf.row, ← View.side.eq_1, home, fields]
  convert Term.Means.plain (stores.means.negated _) operand using 2
  rw [lowLevel_triangle le, ← neg_one_pow_eq_pow_mod_two, Tree.Ok.row, smul_dotProduct, smul_eq_mul, Strands.Ok.kept, pow_add]
  ring

omit splits hq in
theorem anchor_eq (c : ht.At r k b t) (alive : ht.Alive r k) (x) : ∑ j ∈ members it.entries.kept.start t, h.summand ht j x = ht.anchor (h.matrix ht) r k x := by
  obtain ⟨-, -, orbit, hk⟩ := ht.near.block_eq c.block
  --> orbit : tree.near.orbit b = k;  hk : k < v.orbits
  have lt := ht.far.count ▸ c.leaf.lt
  --> lt : t < tree.far.count
  have candidates := (h.candidates_eq ht c).trans (if_pos alive)
  --> candidates : indices (it.candidates t) = members it.sheaves.kept.start b
  rw [h.entries.keeps.sum_index lt, candidates, h.sheaves.keeps.sum_index c.block.lt, ← members, h.near.bundles.keeps.sum_index c.block.lt, orbit]
  --> ⊢ (∑ t_1 ∈ indices (it.near.triangle.edges k), if ⋯.Passes b t_1 then if ⋯.Passes b (it.near.bundles.kept.index b t_1) then if ⋯.Passes t (it.sheaves.kept.index b (it.near.bundles.kept.index b t_1)) then h.summand ht (it.entries.kept.index t (it.sheaves.kept.index b (it.near.bundles.kept.index b t_1))) x else 0 else 0 else 0) = ht.anchor (h.matrix ht) r k x
  refine .trans (sum_congr rfl fun e he => ?_) (h.near.triangle.sum_row hk hg _ (ht.row r · ⬝ᵥ x)).symm
  --> e : ℕ;  he : e ∈ indices (it.near.triangle.edges k)
  --> ⊢ (if ⋯.Passes b e then if ⋯.Passes b (it.near.bundles.kept.index b e) then if ⋯.Passes t (it.sheaves.kept.index b (it.near.bundles.kept.index b e)) then h.summand ht (it.entries.kept.index t (it.sheaves.kept.index b (it.near.bundles.kept.index b e))) x else 0 else 0 else 0) = (-1) ^ (v.edge e).sign * h.value ht r k e * triangle k ((v.edge e).column / 2) * ht.row r (v.edge e).column ⬝ᵥ x
  simp only [value, if_pos alive, c.block.index, c.present, ite_and]
  --> ⊢ … = ((-1) ^ (v.edge e).sign * if ⋯.Passes b e then if ⋯.Passes b (it.near.bundles.kept.index b e) then if ⋯.Passes t (it.sheaves.kept.index b (it.near.bundles.kept.index b e)) then ⋯.kept (r % q.layers.leaves) (it.near.bundles.kept.index b e) else 0 else 0 else 0) * triangle k ((v.edge e).column / 2) * ht.row r (v.edge e).column ⬝ᵥ x
  split_ifs with first second third <;> try simp only [mul_zero, zero_mul]
  --> first : ⋯.Passes b e;  second : ⋯.Passes b (it.near.bundles.kept.index b e)
  --> third : ⋯.Passes t (it.sheaves.kept.index b (it.near.bundles.kept.index b e))
  --> ⊢ … = (-1) ^ (v.edge e).sign * … * triangle k ((v.edge e).column / 2) * ht.row r (v.edge e).column ⬝ᵥ x
  have edge : h.near.bundles.At b e _ := ⟨c.block.lt, orbit ▸ he, first, rfl⟩
  --> edge : ⋯.At b e (it.near.bundles.kept.index b e)
  have sheaf : h.sheaves.At b _ _ := ⟨c.block.lt, edge.member, second, rfl⟩
  --> sheaf : ⋯.At b (it.near.bundles.kept.index b e) (it.sheaves.kept.index b (it.near.bundles.kept.index b e))
  simp only [summand, h.entry, h.entries.keeps.packed lt (candidates ▸ sheaf.member) third, ht.leaf_fields c, h.sheaf_eq edge sheaf, h.near.bundle_eq edge]

def entryLoss (r k m : ℕ) : ℝ := if ht.Alive r k then h.entries.loss 4 0 (ht.index r k) m else 0

include hm

lemma sheaf_loss (block : ht.near.blocks.At i k b) (edge : h.near.bundles.At b e n) : letI r j := i * q.layers.leaves + j
    (∑ j ∈ range q.layers.leaves, if ht.Alive (r j) k ∧ ¬(h.sheaves.Passes b n ∧ h.entries.Passes (ht.index (r j) k) (it.sheaves.kept.index b n))
      then cap 1 (masses.columns.leaf (r j) 0) * (h.near.kept j n ^ 2 * cap 2 (it.near.weight n)) else 0) ≤ h.sheaves.loss 2 (fun m => ∑ j ∈ range q.layers.leaves, h.entryLoss ht (r j) k m) b n := by
  have bundle := (h.bundle ht hg splits block edge).1
  --> bundle : ⋯.Bundle n
  by_cases passes : h.sheaves.Passes b n
  swap
  --> passes : ¬⋯.Passes b n
  · refine (sum_mono fun j hj => (ite_le_self (by positivity)).trans (mul_le_mul_of_nonneg_left (bundle.kept_le hq hj) cap_nn)).trans ?_
    --> ⊢ ∑ i_1 ∈ range q.layers.leaves, cap 1 (masses.columns.leaf ((fun j => i * q.layers.leaves + j) i_1) 0) * (q.far.height i_1 ^ 2 * cap 2 (it.near.mass n)) ≤ …
    simp only [← mul_assoc, ← sum_mul]
    --> ⊢ (∑ i_1 ∈ range q.layers.leaves, cap 1 (masses.columns.leaf (i * q.layers.leaves + i_1) 0) * q.far.height i_1 ^ 2) * cap 2 (it.near.mass n) ≤ ⋯.loss 2 (fun m => ∑ x ∈ range q.layers.leaves, h.entryLoss ht (i * q.layers.leaves + x) k m) b n
    grw [Prune.Ok.loss, if_neg passes, h.sheafMass, (ht.near.block_eq block).2.1, hm.columns.le_block]
    --> ⊢ cap 1 (masses.columns.block i 0) * cap 2 (it.near.mass n) ≤ cap (2 + 1) ((let weight := masses.columns.block i 0; fun n => it.near.mass n + weight) n)
    levels
  --> passes : ⋯.Passes b n
  obtain ⟨m, sheaf⟩ : ∃ m, h.sheaves.At b n m := ⟨_, block.lt, edge.member, passes, rfl⟩
  simp only [Prune.Ok.loss, entryLoss, passes, true_and, if_true, sheaf.index, ite_and, ite_not]
  refine sum_mono fun j hj => ?_
  --> j : ℕ;  hj : j < q.layers.leaves  ⊢ (long)
  split_ifs with alive fails <;> try rfl
  --> alive : ht.Alive (i * q.layers.leaves + j) k
  --> fails : ¬⋯.Passes (ht.index (i * q.layers.leaves + j) k) m
  --> ⊢ cap 1 (masses.columns.leaf (i * q.layers.leaves + j) 0) * … ≤ cap (4 + 1) (it.entryMass (ht.index (i * q.layers.leaves + j) k) m)
  simp only [Prune.Ok.Passes, not_le, h.entryMass, h.exactMass, ht.leaf_fields (ht.at_index hq (hq.column_lt block.row hj) (ht.near.block_eq block).2.2.2 alive.1), h.sheaf_eq edge sheaf, ht.far.weight, divmod hj] at fails ⊢
  --> fails : (if it.near.mass n + (masses.columns.leaf (i * q.layers.leaves + j) 0 + 2 * q.far.scale j) < it.limit then it.near.mass n + (masses.columns.leaf (i * q.layers.leaves + j) 0 + 2 * q.far.scale j) else dotMass it.limit (it.partner m / 4294967296 + masses.columns.leaf (i * q.layers.leaves + j) 0 - 65536) (dotOf q.far it.near.vectors j n)) < it.limit
  --> ⊢ … ≤ cap (4 + 1) (if it.near.mass n + (masses.columns.leaf (i * q.layers.leaves + j) 0 + 2 * q.far.scale j) < it.limit then it.near.mass n + (masses.columns.leaf (i * q.layers.leaves + j) 0 + 2 * q.far.scale j) else dotMass it.limit (it.partner m / 4294967296 + masses.columns.leaf (i * q.layers.leaves + j) 0 - 65536) (dotOf q.far it.near.vectors j n))
  split_ifs at fails ⊢
  --> h✝ fails : it.near.mass n + (masses.columns.leaf (i * q.layers.leaves + j) 0 + 2 * q.far.scale j) < it.limit
  --> ⊢ … ≤ cap (4 + 1) (it.near.mass n + …)
  · grw [bundle.kept_le hq hj]
    --> ⊢ … * (q.far.height j ^ 2 * cap 2 (it.near.mass n)) ≤ …
    levels
  --> h✝ : ¬it.near.mass n + (masses.columns.leaf (i * q.layers.leaves + j) 0 + 2 * q.far.scale j) < it.limit
  --> fails : … < it.limit  ⊢ … ≤ cap (4 + 1) (dotMass it.limit … (dotOf q.far it.near.vectors j n))
  grw [← (bundle.holds hq).mass hq.far hj fails, mul_left_comm]
  --> ⊢ ⋯.kept j n ^ 2 * (… * cap 2 (it.near.weight n)) ≤ it.near.vectors.dot q.far ⋯.value j n ^ 2 * cap 1 …
  refine mul_le_mul_of_nonneg_left ?_ (sq_nonneg _)
  --> ⊢ … * cap 2 (it.near.weight n) ≤ …
  simp only [h.partner, h.sheaf_eq edge sheaf]
  --> ⊢ … ≤ cap 1 ((it.near.weight n * 4294967296 + tree.near.blocks.kept.find (q.layers.mirror (it.near.row n) (halfFor v (it.near.edge n).column (it.near.row n) (q.layers.mirror (it.near.row n) 1))) ((it.near.edge n).column / 2)) / 4294967296 + … - 65536)
  levels

lemma edge_loss (block : ht.near.blocks.At i k b) (he : e ∈ indices (it.near.triangle.edges (tree.near.orbit b))) : letI r j := i * q.layers.leaves + j
    (∑ j ∈ range q.layers.leaves, cap 1 (masses.columns.leaf (r j) 0) * (it.near.fibres.whole q v i j (v.edge e) - h.value ht (r j) k e) ^ 2) * cap 2 (it.near.ends b (v.edge e).column) ≤
      h.near.bundles.loss 4 (fun n => 5 * h.near.strands.rowLoss 4 0 n + 1.25 * h.sheaves.loss 2 (fun m => ∑ j ∈ range q.layers.leaves, h.entryLoss ht (r j) k m) b n) b e := by
  obtain ⟨-, rfl, rfl, hk⟩ := ht.near.block_eq block
  --> block : ⋯.At (tree.near.row b) (tree.near.orbit b) b;  hk : tree.near.orbit b < v.orbits  ⊢ (long)
  rw [Prune.Ok.loss]
  refine ite_cases (fun passes => ?_) fun fails => ?_
  --> passes : ⋯.Passes b e  ⊢ (long)
  · obtain ⟨n, edge⟩ : ∃ n, h.near.bundles.At b e n := ⟨_, block.lt, he, passes, rfl⟩
    grw [edge.index, ← h.sheaf_loss ht hm hq hg splits block edge, ← (h.bundle ht hg splits block edge).1.rest_le hm hq]
    simp only [h.near.bundle_eq edge, sum_mul, mul_sum, ← sum_add_distrib]
    refine sum_mono fun j hj => ?_
    --> j : ℕ;  hj : j < q.layers.leaves  ⊢ (long)
    simp only [value, divmod hj, block.index, edge.index, passes, true_and]
    have nn (x : ℝ) : 0 ≤ cap 1 (masses.columns.leaf (tree.near.row b * q.layers.leaves + j) 0) * x ^ 2 * cap 2 (it.near.ends b (v.edge e).column) := by positivity
    generalize it.near.fibres.whole .. = x, h.near.kept j n = y
    --> x y : ℝ  ⊢ (long)
    split_ifs <;> first | linarith only [nn (x - y), nn y, nn (4 * x - 5 * y)] | tauto
  --> fails : ¬⋯.Passes b e
  --> ⊢ (∑ j ∈ range q.layers.leaves, cap 1 (masses.columns.leaf ((fun j => tree.near.row b * q.layers.leaves + j) j) 0) * (Fibres.whole q v it.near.fibres (tree.near.row b) j (v.edge e) - h.value ht ((fun j => tree.near.row b * q.layers.leaves + j) j) (tree.near.orbit b) e) ^ 2) * … ≤ cap (4 + 1) (it.near.bundleMass b e)
  obtain ⟨source, image⟩ := hg.edge _ hk e ((h.near.triangle.mem hk).1 he).1
  --> source : (v.edge e).source < v.pairs
  --> image : v.IsImage (pair (v.edge e).source) (tree.near.orbit b) (v.edge e)
  trans (∑ j ∈ range q.layers.leaves, cap 1 (masses.columns.leaf (tree.near.row b * q.layers.leaves + j) 0) * q.far.height j ^ 2) *
    cap 2 (it.near.fibres.pairSize (v.edge e).source + q.near.scale (tree.near.row b)) ^ 2 * cap 2 (it.near.ends b (v.edge e).column)
  --> ⊢ … ≤ (∑ j ∈ range q.layers.leaves, cap 1 (masses.columns.leaf (tree.near.row b * q.layers.leaves + j) 0) * q.far.height j ^ 2) * cap 2 (it.near.fibres.pairSize (v.edge e).source + q.near.scale (tree.near.row b)) ^ 2 * cap 2 (it.near.ends b (v.edge e).column)
  · refine mul_le_mul_of_nonneg_right ((sum_mono fun j hj => ?_).trans (sum_mul ..).ge) cap_nn
    --> j : ℕ;  hj : j < q.layers.leaves  ⊢ (long)
    rw [mul_assoc]
    --> ⊢ … ≤ … * (q.far.height j ^ 2 * …)
    refine mul_le_mul_of_nonneg_left (le_trans ?_ ((((splits _ source).whole_le hq image.bits.2 h.near.fibres block.row hj).pow 2).real.trans (by levels))) cap_nn
    --> ⊢ … ≤ Fibres.whole q v it.near.fibres (tree.near.row b) j (v.edge e) ^ 2
    simp only [value, divmod hj, block.index, fails, false_and, if_false]
    --> ⊢ (… - if ht.Alive (tree.near.row b * q.layers.leaves + j) (tree.near.orbit b) then 0 else …) ^ 2 ≤ Fibres.whole q v it.near.fibres (tree.near.row b) j (v.edge e) ^ 2
    split_ifs <;> simp [sq_nonneg]
  --> ⊢ (∑ j ∈ range q.layers.leaves, cap 1 (masses.columns.leaf (tree.near.row b * q.layers.leaves + j) 0) * q.far.height j ^ 2) * cap 2 (it.near.fibres.pairSize (v.edge e).source + q.near.scale (tree.near.row b)) ^ 2 * … ≤ …
  · grw [hm.columns.le_block, h.near.bundleMass]
    --> ⊢ cap 1 (masses.columns.block (tree.near.row b) 0) * … * … ≤ cap (4 + 1) ((let k := tree.near.orbit b; let ofEnds := it.near.ends b; let weight := masses.columns.block (tree.near.row b) 0 + 2 * q.near.scale (tree.near.row b) - 65536; let of := fun edge => 2 * it.near.fibres.pairSize edge.source + ofEnds edge.column + weight; fun e => of (v.edge e)) e)
    levels

def rowError (r k : ℕ) : ℝ := letI i := r / q.layers.leaves; if ht.near.blocks.Passes i k then ∑ e ∈ indices (it.near.triangle.edges k), cap 1 (masses.columns.leaf r 0) *
  (it.near.fibres.whole q v i (r % q.layers.leaves) (v.edge e) - h.value ht r k e) ^ 2 * cap 2 (it.near.ends (tree.near.blocks.kept.index i k) (v.edge e).column) else 0

lemma defect_le (hr : r < q.layers.size) (hk : k < v.orbits) (own : v.side q r (2 * k) = 0) {a : v.states} (e : a = 2 * k) :
    cap 1 (masses.columns.leaf r 0) * Tree.Ok.defect hm (h.matrix ht) (v.G q) r a ≤ h.rowError ht r k := by
  have hi := (hq.layers.column_lt hr).1
  --> hi : r / q.layers.leaves < 256
  have sub (b) : v.G q r a b - h.matrix ht r k b = v.edgeRow k (fun e => it.near.fibres.whole q v (r / q.layers.leaves) (r % q.layers.leaves) (v.edge e) - h.value ht r k e) b := by
    simp only [hg.G_row e, matrix, View.edgeRow, ← sum_sub_distrib, mul_sub]
    --> ⊢ ∑ x ∈ members v.firstEdge k with ↑b = (v.edge x).column, ((-1) ^ (v.edge x).sign * v.combine q.layers (q.Q r) (v.edge x).source (v.edge x).half - (-1) ^ (v.edge x).sign * h.value ht r k x) = ∑ x ∈ members v.firstEdge k with ↑b = (v.edge x).column, ((-1) ^ (v.edge x).sign * Fibres.whole q v it.near.fibres (r / q.layers.leaves) (r % q.layers.leaves) (v.edge x) - (-1) ^ (v.edge x).sign * h.value ht r k x)
    refine sum_congr rfl fun e he => ?_
    --> e : ℕ;  he : e ∈ {e ∈ members v.firstEdge k | ↑b = (v.edge e).column}
    --> ⊢ (-1) ^ (v.edge e).sign * v.combine q.layers (q.Q r) (v.edge e).source (v.edge e).half - (-1) ^ (v.edge e).sign * h.value ht r k e = (-1) ^ (v.edge e).sign * Fibres.whole q v it.near.fibres (r / q.layers.leaves) (r % q.layers.leaves) (v.edge e) - (-1) ^ (v.edge e).sign * h.value ht r k e
    obtain ⟨source, image⟩ := hg.edge k hk e (mem_filter.1 he).1
    --> source : (v.edge e).source < v.pairs;  image : v.IsImage (pair (v.edge e).source) k (v.edge e)
    rw [(splits _ source).whole_eq hq image.bits.2 hr]
  simp only [Tree.Ok.defect, e, Nat.mul_div_right _ two_pos, sub, rowError]
  split_ifs with passes
  swap
  --> passes : ¬⋯.Passes (r / q.layers.leaves) k
  --> ⊢ cap 1 (masses.columns.leaf r 0) * ∑ x, triangle k (↑x / 2) * (v.edgeRow k (fun e => Fibres.whole q v it.near.fibres (r / q.layers.leaves) (r % q.layers.leaves) (v.edge e) - h.value ht r k e) x ^ 2 * (hm.stateMass r (2 * k) * hm.stateMass r ↑x)) ≤ 0
  · simp [View.edgeRow, value, show ¬ht.Alive r k from (passes ·.1.1)]
  --> passes : ⋯.Passes (r / q.layers.leaves) k  ⊢ (long)
  grw [h.near.triangle.sum_squares hk hg (y := fun b => hm.stateMass r (2 * k) * hm.stateMass r b) (n := 2) (level := fun b => masses.norm (r / q.layers.leaves) k + masses.norm (v.home q r b / q.layers.leaves) (b / 2)), mul_sum]
  · refine sum_le_sum fun e _ => ?_
    --> e : ℕ;  x✝ : e ∈ indices (it.near.triangle.edges k)  ⊢ (long)
    simp only [h.near.ends, ht.near.block_eq ⟨hi, mem_indices.2 ⟨k.zero_le, hk⟩, passes, rfl⟩, hq.home_eq hr, mul_assoc]
    obtain e | e := two_cases (halfFor_lt (v := v) (k := (v.edge e).column) (r := r / q.layers.leaves) (n := q.layers.mirror (r / q.layers.leaves) 1)) <;> simp [e, hq.layers.near.zero hi]
  --> ⊢ ∀ (b : ↥v.states), hm.stateMass r (2 * k) * hm.stateMass r ↑b ≤ cap 2 (masses.norm (r / q.layers.leaves) k + masses.norm (v.home q r ↑b / q.layers.leaves) (↑b / 2))
  · intro b
    --> b : ↥v.states
    simp only [Masses.Ok.stateMass, ht.row_eq hq hr own, Nat.mul_div_right _ two_pos]
    --> ⊢ hm.rowMass (r / q.layers.leaves) k * hm.rowMass (v.home q r ↑b / q.layers.leaves) (↑b / 2) ≤ …
    exact (mul_le_mul (hm.le_norm hk) (hm.le_norm (View.state_lt b)) hm.rowMass_nn cap_nn).trans cap_mul.le

lemma block_loss (block : ht.near.blocks.At i k b) : letI r j := i * q.layers.leaves + j; ∑ j ∈ range q.layers.leaves, h.rowError ht (r j) k ≤
    h.near.bundles.rowLoss 4 (5 * h.near.strands.rowLoss 4 0 ·) b + 1.25 * h.sheaves.rowLoss 2 0 b + 1.25 * ∑ j ∈ range q.layers.leaves, if ht.Present (r j) k then h.entries.rowLoss 4 0 (ht.index (r j) k) else 0 := by
  obtain ⟨-, -, rfl, hk⟩ := ht.near.block_eq block
  --> block : ⋯.At i (tree.near.orbit b) b;  hk : tree.near.orbit b < v.orbits
  --> ⊢ ∑ j ∈ range q.layers.leaves, h.rowError ht … (tree.near.orbit b) ≤ … + 1.25 * ∑ j ∈ range q.layers.leaves, if ht.Present … (tree.near.orbit b) then ⋯.rowLoss 4 0 (ht.index … (tree.near.orbit b)) else 0
  refine ((sum_le_sum fun _ => h.edge_loss ht hm hq hg splits block).trans_eq' ?_).trans_eq ((h.near.bundles.rowLoss_eq block.lt _).trans ?_)
  --> ⊢ ∑ i_1 ∈ indices (it.near.triangle.edges (tree.near.orbit b)), (∑ j ∈ range q.layers.leaves, cap 1 (masses.columns.leaf … 0) * (Fibres.whole q v it.near.fibres i j (v.edge i_1) - h.value ht … (tree.near.orbit b) i_1) ^ 2) * cap 2 (it.near.ends b (v.edge i_1).column) = ∑ j ∈ range q.layers.leaves, h.rowError ht … (tree.near.orbit b)
  · simp only [sum_mul, sum_comm (t := range _)]
    --> ⊢ ∑ y ∈ range q.layers.leaves, ∑ x ∈ …, cap 1 (masses.columns.leaf (i * q.layers.leaves + y) 0) * (Fibres.whole q v it.near.fibres i y (v.edge x) - h.value ht (i * q.layers.leaves + y) (tree.near.orbit b) x) ^ 2 * cap 2 (it.near.ends b (v.edge x).column) = ∑ x ∈ range q.layers.leaves, h.rowError ht (i * q.layers.leaves + x) (tree.near.orbit b)
    exact sum_ext fun j hj => by simp only [rowError, divmod hj, block.passes, block.index, if_true]
  --> ⊢ ⋯.rowLoss 4 0 b + ∑ k ∈ members it.near.bundles.kept.start b, (5 * ⋯.rowLoss 4 0 k + 1.25 * ⋯.loss 2 (fun m => ∑ j ∈ range q.layers.leaves, h.entryLoss ht … (tree.near.orbit b) m) b k) = …
  rw [h.near.bundles.rowLoss_eq block.lt (5 * h.near.strands.rowLoss 4 0 ·), sum_add_distrib, ← mul_sum _ _ 1.25, add_assoc, ← mul_add, add_assoc]
  --> ⊢ ⋯.rowLoss 4 0 b + (∑ x ∈ …, 5 * ⋯.rowLoss 4 0 x + 1.25 * ∑ i_1 ∈ members it.near.bundles.kept.start b, ⋯.loss 2 … b i_1) = ⋯.rowLoss 4 0 b + (∑ k ∈ members it.near.bundles.kept.start b, 5 * ⋯.rowLoss 4 0 k + 1.25 * (⋯.rowLoss 2 0 b + …))
  congr 3
  --> ⊢ … = ⋯.rowLoss 2 0 b + …
  refine (h.sheaves.rowLoss_eq block.lt _).trans (congrArg _ (sum_comm.trans (sum_ext fun j hj => ?_)))
  --> j : ℕ;  hj : j < q.layers.leaves
  --> ⊢ ∑ x ∈ members it.sheaves.kept.start b, h.entryLoss ht … (tree.near.orbit b) x = …
  split_ifs with present
  --> present : ht.Present ((fun j => i * q.layers.leaves + j) j) (tree.near.orbit b)
  --> ⊢ ∑ x ∈ members it.sheaves.kept.start b, h.entryLoss ht ((fun j => i * q.layers.leaves + j) j) (tree.near.orbit b) x = ⋯.rowLoss 4 0 (ht.index ((fun j => i * q.layers.leaves + j) j) (tree.near.orbit b))
  · simp only [Prune.Ok.rowLoss, h.candidates_eq ht (ht.at_index hq (hq.column_lt block.row hj) hk present), entryLoss, divmod hj, block.index]
    --> ⊢ (∑ x ∈ members it.sheaves.kept.start b, if ht.Alive (i * q.layers.leaves + j) (tree.near.orbit b) then ⋯.loss 4 0 (ht.index (i * q.layers.leaves + j) (tree.near.orbit b)) x else 0) = ∑ x ∈ if ht.Alive (i * q.layers.leaves + j) (tree.near.orbit b) then members it.sheaves.kept.start b else ∅, ⋯.loss 4 0 (ht.index (i * q.layers.leaves + j) (tree.near.orbit b)) x
    split_ifs
    --> h✝ : ht.Alive (i * q.layers.leaves + j) (tree.near.orbit b)
    --> ⊢ ∑ x ∈ members it.sheaves.kept.start b, … = ∑ x ∈ members it.sheaves.kept.start b, …
    exacts [rfl, sum_const_zero]
  --> present : ¬ht.Present ((fun j => i * q.layers.leaves + j) j) (tree.near.orbit b)
  --> ⊢ ∑ x ∈ members it.sheaves.kept.start b, h.entryLoss ht ((fun j => i * q.layers.leaves + j) j) (tree.near.orbit b) x = 0
  · exact sum_eq_zero fun _ _ => if_neg (present ·.1)

lemma sum_errors : ∑ r ∈ range q.layers.size, ∑ k ∈ range v.orbits, h.rowError ht r k ≤ it.lost := by
  grw [h.lost, ← h.near.strands.sum_last, mul_sum, ← h.near.bundles.sum_loss, ← h.sheaves.sum_last, ← h.entries.sum_last, mul_add, ← add_assoc, mul_sum, ← sum_add_distrib,
    ← ht.near.blocks.keeps.divides.sum, congrArg range ht.far.count, ← ht.far.leaves.keeps.divides.sum, sum_ext fun _ hr => ht.sum_leaves hq hr _, hq.sum_columns, hq.sum_columns, mul_sum, ← sum_add_distrib]
  --> ⊢ ∑ i ∈ range 256, ∑ j ∈ range q.layers.leaves, ∑ k ∈ range v.orbits, h.rowError ht (i * q.layers.leaves + j) k ≤ ∑ x ∈ range 256, (∑ t ∈ members tree.near.blocks.kept.start x, (⋯.rowLoss 4 (fun i => 5 * ⋯.rowLoss 4 0 i) t + 1.25 * ⋯.rowLoss 2 0 t) + 1.25 * ∑ j ∈ range q.layers.leaves, ∑ k ∈ range v.orbits, if ht.Present (x * q.layers.leaves + j) k then ⋯.rowLoss 4 0 (ht.index (x * q.layers.leaves + j) k) else 0)
  refine sum_mono fun i hi => ?_
  --> i : ℕ;  hi : i < 256
  --> ⊢ … ≤ ∑ t ∈ members tree.near.blocks.kept.start i, … + 1.25 * ∑ j ∈ range q.layers.leaves, ∑ k ∈ range v.orbits, if ht.Present (i * q.layers.leaves + j) k then ⋯.rowLoss 4 0 (ht.index (i * q.layers.leaves + j) k) else 0
  rw [ht.near.blocks.keeps.sum_index hi, indices, ← range_eq_Ico, sum_comm, sum_comm (t := range v.orbits), mul_sum, ← sum_add_distrib]
  refine sum_mono fun k hk => ?_
  --> k : ℕ;  hk : k < v.orbits
  --> ⊢ ∑ x ∈ range q.layers.leaves, h.rowError ht (i * q.layers.leaves + x) k ≤ (if ⋯.Passes i k then ⋯.rowLoss 4 (fun i => 5 * ⋯.rowLoss 4 0 i) (tree.near.blocks.kept.index i k) + 1.25 * ⋯.rowLoss 2 0 (tree.near.blocks.kept.index i k) else 0) + 1.25 * ∑ x ∈ range q.layers.leaves, if ht.Present (i * q.layers.leaves + x) k then ⋯.rowLoss 4 0 (ht.index (i * q.layers.leaves + x) k) else 0
  split_ifs with passes
  --> passes : ⋯.Passes i k
  --> ⊢ ∑ x ∈ range q.layers.leaves, h.rowError ht (i * q.layers.leaves + x) k ≤ ⋯.rowLoss 4 (fun i => 5 * ⋯.rowLoss 4 0 i) (tree.near.blocks.kept.index i k) + 1.25 * ⋯.rowLoss 2 0 (tree.near.blocks.kept.index i k) + 1.25 * ∑ x ∈ range q.layers.leaves, if ht.Present (i * q.layers.leaves + x) k then ⋯.rowLoss 4 0 (ht.index (i * q.layers.leaves + x) k) else 0
  · exact h.block_loss ht hm hq hg splits ⟨hi, mem_indices.2 ⟨k.zero_le, hk⟩, passes, rfl⟩
  --> passes : ¬⋯.Passes i k
  --> ⊢ ∑ x ∈ range q.layers.leaves, h.rowError ht (i * q.layers.leaves + x) k ≤ 0 + 1.25 * ∑ x ∈ range q.layers.leaves, if ht.Present (i * q.layers.leaves + x) k then ⋯.rowLoss 4 0 (ht.index (i * q.layers.leaves + x) k) else 0
  · rw [zero_add, mul_sum]
    --> ⊢ … ≤ ∑ i_1 ∈ range q.layers.leaves, 1.25 * if ht.Present (i * q.layers.leaves + i_1) k then ⋯.rowLoss 4 0 (ht.index (i * q.layers.leaves + i_1) k) else 0
    exact sum_mono fun j hj => by simp only [rowError, Tree.Ok.Present, divmod hj, passes, false_and, if_false, mul_zero, le_rfl]

theorem sum_near (hv : v.Ok q.layers) :
    ∑ r ∈ range q.layers.size, cap 1 (masses.columns.weight r) * sandwich (v.scales probe) (v.G q r * v.G q r * v.G q r - ht.form (h.matrix ht) r) ^ 2 ≤ 4 * (tree.lost + it.lost) := by
  grw [← h.sum_errors ht hm hq hg splits]
  --> ⊢ … ≤ 4 * (tree.lost + ∑ r ∈ range q.layers.size, ∑ k ∈ range v.orbits, h.rowError ht r k)
  refine (one_mul _).ge.trans (ht.sum_near hm hq hv _ (H := v.G q) (fun _ => View.matrix_symm) (hv.G_reflects hq) two_pos (fun _ _ => ite_nonneg (by nonneg) le_rfl) fun r hr k hk own a e => ?_)
  --> r : ℕ;  hr : r < q.layers.size;  k : ℕ;  hk : k < v.orbits;  own : v.side q r (2 * k) = 0
  --> a : ↥v.states;  e : ↑a = 2 * k
  --> ⊢ (∑ b, v.G q r a b ^ 2 * hm.stateMass r ↑b ≤ hm.partnerMass 0 (r / q.layers.leaves) k * if 0 = 0 then q.far.height (r % q.layers.leaves) ^ 2 else 1) ∧ cap 1 (masses.columns.leaf r 0) * (Tree.Ok.defect hm (h.matrix ht) (v.G q) r a * if 0 = 0 then 1 else q.far.height (r % q.layers.leaves) ^ 2) ≤ h.rowError ht r k
  simpa only [if_true, mul_one] using And.intro (hm.le_partnerMass hq hv hr hk e) (h.defect_le ht hm hq hg splits hr hk own e)

end Middle.Ok

end
end Check
end

section -- P.Products
/-! The stages of the circuit up to the sums of products over each column and slice. -/
namespace Check
open Finset Matrix Ising Classical
noncomputable section
set_option maxHeartbeats 200000
set_option maxRecDepth 512
set_option autoImplicit false

variable {q : Site} {v : View} {masses : Masses} {tensor : Tensor} {tree : Tree} {middle : Middle} {edges : Edges} {metric : Metric} {layers : Layers} {previous first : Segment} {L R O : Reading} {signal : ℕ → Signal}
  {emphasis tuning probe pair : ℕ → ℕ} {b i j k n r s t half test : ℕ} {x x' : v.states → ℝ} {y y' : ℕ → ℝ}

lemma either_eq (p : Prop) [Decidable p] (a b) : either p a b = if p then a else b := by unfold either; /-> ⊢ { info := if p then a.info else b.info, id := if p then a.id else b.id, half := if p then a.half else b.half } = if p then a else b -/ split_ifs <;> rfl

lemma sum_doubled (span : Span) (f : ℕ → ℝ) : ∑ t ∈ indices ⟨2 * span.first, 2 * span.last⟩, f t = ∑ t ∈ indices span, ∑ k ∈ range 2, f (t * 2 + k) := by
  rw [← sum_product']
  --> ⊢ … = ∑ x ∈ indices span ×ˢ range 2, f (x.1 * 2 + x.2)
  refine sum_nbij' (fun t => (t / 2, t % 2)) (fun p => p.1 * 2 + p.2) ?_ ?_ ?_ ?_ ?_ <;> simp [mem_indices, Nat.div_add_mod'] <;> omega

lemma Mirrors.sum_mul {image} {A : Mat} (h : Mirrors n image) (two : half < 2) (e : ∀ l < n, A j (image l half) = A i l) (f : ℕ → ℝ) : ∑ l ∈ range n, A i l * f (image l half) = ∑ l ∈ range n, A j l * f l :=
  (sum_ext fun l hl => by rw [e l hl]).trans (h.sum two _)

structure Reading.Probes (R : Reading) (q : Site) (v : View) (probe : ℕ → ℕ) (x : v.states → ℝ) (y : ℕ → ℝ) : Prop where
  constant : ∀ k < 2, R.Carries (constant (ONE + k * BIT)) fun _ => 2 ^ k
  vector : R.Vector v (probeSignal probe) x
  field : ∀ s < q.layers.size, R.Carries (fieldSignal v s) fun half => y (mirrorSlice q.layers s half)

def Site.field (q : Site) (y : ℕ → ℝ) (r : ℕ) : ℝ := ∑ s ∈ range q.layers.size, q.Q r s * y s

def Reading.Halved (R : Reading) (layers : Layers) (signal : ℕ → ℕ → Signal) (f : Mat) : Prop :=
  ∀ i < NODES, ∀ j < layers.leaves, (signal i j).half = 0 ∧ (i ≤ layers.mirror i 1 → R.Carries (signal i j) fun half => f (layers.mirror i half) (layers.mirror j half))

lemma Reading.Halved.carries {signal f} (h : R.Halved layers signal f) (ok : layers.Ok b) (hi : i < NODES) (hj : j < layers.leaves) :
    R.Carries (halvedSignal layers signal i j) fun half => f (layers.mirror i half) (layers.mirror j half) := by
  have two : min (i - layers.mirror i 1) 1 < 2 := by omega
  obtain ⟨zero, carries⟩ := h _ (ok.near.lt hi two) _ (ok.far.lt hj two)
  --> zero : (signal (layers.mirror i (min (i - layers.mirror i 1) 1)) (layers.mirror j (min (i - layers.mirror i 1) 1))).half = 0
  --> carries : layers.mirror i (min (i - layers.mirror i 1) 1) ≤ layers.mirror (layers.mirror i (min (i - layers.mirror i 1) 1)) 1 → R.Carries (signal (layers.mirror i (min (i - layers.mirror i 1) 1)) (layers.mirror j (min (i - layers.mirror i 1) 1))) fun half => f (layers.mirror (layers.mirror i (min (i - layers.mirror i 1) 1)) half) (layers.mirror (layers.mirror j (min (i - layers.mirror i 1) 1)) half)
  refine ((carries ?_).viewed zero _).congr fun _ lt => by rw [ok.near.comp hi two (mod_two _), ok.far.comp hj two (mod_two _)]; /-> lt : x✝ < 2  ⊢ f (layers.mirror i ((min (i - layers.mirror i 1) 1 + (min (i - layers.mirror i 1) 1 + x✝) % 2) % 2)) (layers.mirror j ((min (i - layers.mirror i 1) 1 + (min (i - layers.mirror i 1) 1 + x✝) % 2) % 2)) = f (layers.mirror i x✝) (layers.mirror j x✝) -/ congr <;> omega
  --> ⊢ layers.mirror i (min (i - layers.mirror i 1) 1) ≤ layers.mirror (layers.mirror i (min (i - layers.mirror i 1) 1)) 1
  obtain e | e := two_cases two <;> simp only [e, ok.near.zero hi, ok.near.back hi] <;> omega

lemma mirrorColumn_pair (hj : j < layers.leaves) : mirrorColumn layers (i * layers.leaves + j) half = layers.mirror i half * layers.leaves + layers.mirror j half := by simp only [mirrorColumn, divmod hj]

namespace Field.Ok
variable {it : Field} (h : it.Ok previous q v tuning)
include h

lemma le : previous ≤ it.segment := h.segment ▸ h.near.le.trans h.far.le

theorem halved (hq : q.Ok) (run : Parallel L R previous it.segment) (given : R.Probes q v probe x y) :
    R.Halved q.layers (fun i j => it.segment.signal (i * q.layers.leaves + j)) fun i j => q.field y (i * q.layers.leaves + j) := by
  have ⟨_, _⟩ := And.intro h.near.le h.far.le
  --> left✝ : previous ≤ it.near.segment;  right✝ : it.near.segment ≤ it.far.segment
  have ⟨size, leaves, near, node, far, segment⟩ := h
  --> size : it.size = q.layers.size;  leaves : it.leaves = q.layers.leaves
  --> near : it.near.Ok previous it.size (nearWidth q.layers) (fun r => q.near.number (r % 256)) it.size (fieldSignal v) (fun r => r / 256 * 256) it.nearCutoff
  --> node : ∀ (t : ℕ), it.node t = it.near.segment.signal (t % it.leaves * 256 + t / it.leaves)
  --> far : it.far.Ok it.near.segment it.size (fun r => Check.halved q.layers it.leaves (r / it.leaves)) (fun r => q.far.number (r % it.leaves)) it.size it.node (fun r => r / it.leaves * it.leaves) it.farCutoff
  --> segment : it.segment = it.far.segment
  simp only [size, leaves, segment] at near node far run ⊢
  --> near : it.near.Ok previous q.layers.size (nearWidth q.layers) (fun r => q.near.number (r % 256)) q.layers.size (fieldSignal v) (fun r => r / 256 * 256) it.nearCutoff
  --> node : ∀ (t : ℕ), it.node t = it.near.segment.signal (t % q.layers.leaves * 256 + t / q.layers.leaves)
  --> far : it.far.Ok it.near.segment q.layers.size (fun r => Check.halved q.layers q.layers.leaves (r / q.layers.leaves)) (fun r => q.far.number (r % q.layers.leaves)) q.layers.size it.node (fun r => r / q.layers.leaves * q.layers.leaves) it.farCutoff
  --> run : Parallel L R previous it.far.segment
  --> ⊢ R.Halved q.layers (fun i j => it.far.segment.signal (i * q.layers.leaves + j)) …
  refine fun i hi j hj => ⟨far.half _, fun le => ?_⟩
  --> i : ℕ;  hi : i < 256;  j : ℕ;  hj : j < q.layers.leaves;  le : i ≤ q.layers.mirror i 1
  --> ⊢ R.Carries (… i j) fun half => (fun i j => q.field y (i * q.layers.leaves + j)) (q.layers.mirror i half) (q.layers.mirror j half)
  refine (far.carries run.mono (hq.column_lt hi hj) (g := q.far.exact j) (U := fun t half => ∑ l ∈ range NODES, q.near.exact i l * y (mirrorSlice q.layers (t * NODES + l) half)) ?_).congr ?_ <;>
    simp only [Check.halved, divmod hj, le, if_true]
  --> ⊢ ∀ t < q.layers.leaves, (q.far.number j t).Means (q.far.exact j t) ∧ R.Carries (it.node (i * q.layers.leaves + t)) fun half => ∑ l ∈ range 256, q.near.exact i l * y (mirrorSlice q.layers (t * 256 + l) half)
  · refine fun t ht => ⟨(hq.far.stores j hj t ht.le).means, ?_⟩
    --> t : ℕ;  ht : t < q.layers.leaves
    --> ⊢ R.Carries (it.node (i * q.layers.leaves + t)) fun half => ∑ l ∈ range 256, q.near.exact i l * y (mirrorSlice q.layers (t * 256 + l) half)
    have size := hq.layers.size
    --> size : q.layers.size = 256 * q.layers.leaves
    have := @near.carries (run := run.mono) (r := t * NODES + i) (hr := by omega) (g := q.near.exact i) (U := fun l half => y (mirrorSlice q.layers (t * NODES + l) half))
    --> this : (∀ t_1 < nearWidth q.layers (t * 256 + i), (q.near.number ((t * 256 + i) % 256) t_1).Means (q.near.exact i t_1) ∧ R.Carries (fieldSignal v ((t * 256 + i) / 256 * 256 + t_1)) fun half => y (mirrorSlice q.layers (t * 256 + t_1) half)) → R.Carries (it.near.segment.signal (t * 256 + i)) fun half => ∑ t_1 ∈ range (nearWidth q.layers (t * 256 + i)), q.near.exact i t_1 * y (mirrorSlice q.layers (t * 256 + t_1) half)
    simp only [nearWidth, Check.halved, divmod hi, divmod ht, le, if_true, node] at this ⊢
    --> this : (∀ t_1 < 256, (q.near.number i t_1).Means (q.near.exact i t_1) ∧ R.Carries (fieldSignal v (t * 256 + t_1)) …) → R.Carries … fun half => ∑ x ∈ range 256, q.near.exact i x * y (mirrorSlice q.layers (t * 256 + x) half)
    --> ⊢ R.Carries (it.near.segment.signal (t * 256 + i)) …
    exact this fun l hl => ⟨(hq.near.stores i hi l hl.le).means, given.field _ (by omega)⟩
  --> ⊢ ∀ half < 2, ∑ x ∈ range q.layers.leaves, q.far.exact j x * ∑ l ∈ range 256, q.near.exact i l * y (mirrorSlice q.layers (x * 256 + l) half) = q.field y (q.layers.mirror i half * q.layers.leaves + q.layers.mirror j half)
  · intro half two
    --> half : ℕ;  two : half < 2
    rw [← mirrorColumn_pair hj, Site.field, ← hq.layers.slices.sum_mul two fun s hs => hq.mirror (hq.column_lt hi hj) hs two]
    --> ⊢ … = ∑ l ∈ range q.layers.size, q.Q (i * q.layers.leaves + j) l * y (mirrorSlice q.layers l half)
    simpa only [divmod hj, smul_eq_mul, Site.Q] using (hq.layers.product_smul (r := i * q.layers.leaves + j) q.near.exact q.far.exact (y <| mirrorSlice q.layers · half)).symm

end Field.Ok

/-- What `B s C x'` is multiplied by. -/
def View.partner (v : View) (layers : Layers) (x : v.states → ℝ) (y : ℕ → ℝ) (test : ℕ) : v.states → ℝ :=
  if test = 0 then v.C layers *ᵥ x else (v.C layers)⁻¹ *ᵥ (v.C layers)⁻¹ *ᵥ ∑ t ∈ range layers.size, y t • v.B layers t *ᵥ v.C layers *ᵥ x

namespace Edges.Ok
variable {it : Edges} (h : it.Ok previous q.layers.size v metric tuning) (hv : v.Ok q.layers) (run : Parallel R R previous it.segment) (given : R.Probes q v metric.level x y)
include h

lemma ordered : previous ≤ it.corner.segment ∧ it.corner.segment ≤ it.lines.segment ∧ it.lines.segment ≤ it.source.segment ∧ it.source.segment ≤ it.segment :=
  ⟨h.corner.le, h.lines.le, h.source.le, h.segment ▸ h.solve.le (views := fun _ => v)⟩

include hv run given

lemma corners : R.Vector v it.corner.segment.signal (v.C q.layers *ᵥ x) := fun k hk => by
  --> ⊢ (it.corner.segment.signal k).half = 0 ∧ R.Carries (it.corner.segment.signal k) fun half => v.vec (2 * k) ⬝ᵥ v.mirror half (v.C q.layers *ᵥ x)
  have := h.ordered
  --> this : previous ≤ it.corner.segment ∧ it.corner.segment ≤ it.lines.segment ∧ it.lines.segment ≤ it.source.segment ∧ it.source.segment ≤ it.segment
  obtain ⟨lt, orbit, slice⟩ := hv.corner hk
  --> lt : cornerLine v k < v.lines;  orbit : v.orbit (cornerLine v k) = k
  --> slice : v.slice (cornerLine v k) = q.layers.size
  refine ⟨h.corner.half k, (h.corner.sum run.mono h.cornerLists.has hk fun _ => given.vector.lineTerm hv lt).congr fun half _ => (hv.row lt).symm.trans ?_⟩
  --> half : ℕ;  x✝ : half < 2
  --> ⊢ v.vec (2 * v.orbit (cornerLine v k)) ⬝ᵥ v.B q.layers (v.slice (cornerLine v k)) *ᵥ v.mirror half x = …
  rw [orbit, slice, View.B, hv.corner_reflects]

lemma line (ht : t < v.lines) (hs : v.slice (v.bySlice t) < q.layers.size) :
    R.Carries (it.lines.segment.signal t) fun half => v.vec (2 * v.orbit (v.bySlice t)) ⬝ᵥ v.B q.layers (v.slice (v.bySlice t)) *ᵥ v.mirror half (v.C q.layers *ᵥ x) := by
  have := h.ordered
  --> this : previous ≤ it.corner.segment ∧ it.corner.segment ≤ it.lines.segment ∧ it.lines.segment ≤ it.source.segment ∧ it.source.segment ≤ it.segment
  have lt := (hv.permuted ht).1
  --> lt : v.bySlice t < v.lines
  exact (h.lines.sum run.mono h.lineLists.has (hv.before_corner.2 ⟨ht, hs⟩) fun _ => (h.corners hv run given).lineTerm hv lt).congr fun half _ => (hv.row lt).symm

lemma sources : R.Vector v it.source.segment.signal (∑ t ∈ range q.layers.size, y t • v.B q.layers t *ᵥ v.C q.layers *ᵥ x) := fun k hk => by
  --> ⊢ (it.source.segment.signal k).half = 0 ∧ R.Carries (it.source.segment.signal k) fun half => v.vec (2 * k) ⬝ᵥ v.mirror half (∑ t ∈ range q.layers.size, y t • v.B q.layers t *ᵥ v.C q.layers *ᵥ x)
  have := h.ordered
  --> this : previous ≤ it.corner.segment ∧ it.corner.segment ≤ it.lines.segment ∧ it.lines.segment ≤ it.source.segment ∧ it.source.segment ≤ it.segment
  let U (half s) : ℝ := 1 / (1 : ℕ) * y (mirrorSlice q.layers s half) * v.vec (2 * k) ⬝ᵥ v.B q.layers s *ᵥ v.mirror half (v.C q.layers *ᵥ x)
  refine ⟨h.source.half k, (h.source.sum (U := fun r half => U half (v.slice r)) run.mono h.sourceLists.has hk fun r hr => ?_).congr fun half two => (hv.sum_orbit hk (U half) fun s hs absent => ?_).trans ?_⟩
  --> r : ℕ;  hr : r ∈ indices { first := v.firstLine k, last := cornerLine v k }
  --> ⊢ { coefficient := unitOver 1, left := fieldSignal v (v.slice r), right := it.lines.segment.signal (v.position r) }.Means 1 R R fun half => U half (v.slice r)
  · obtain ⟨lt, orbit, slice⟩ := (hv.mem_orbit hk).1 hr
    --> lt : r < v.lines;  orbit : v.orbit r = k;  slice : v.slice r < q.layers.size
    obtain ⟨inside, line⟩ := hv.position lt
    --> inside : v.position r < v.lines;  line : v.bySlice (v.position r) = r
    exact .product (unitOver_means (.inl rfl)) (given.field _ slice) (by simpa only [line, orbit] using h.line hv run given inside (line.symm ▸ slice)) rfl
  --> half : ℕ;  two : half < 2;  s : ℕ;  hs : s < q.layers.size + 1;  absent : v.Absent k s
  --> ⊢ U half s = 0
  · exact mul_eq_zero_of_right _ (hv.absent hk hs absent)
  --> half : ℕ;  two : half < 2  ⊢ ∑ s ∈ range q.layers.size, U half s = …
  · rw [View.vec_mirror, dotProduct_sum, ← hv.layers.slices.sum two]
    --> ⊢ ∑ j ∈ range q.layers.size, U half (mirrorSlice q.layers j half) = ∑ i ∈ range q.layers.size, v.vec (flip (2 * k) half) ⬝ᵥ y i • v.B q.layers i *ᵥ v.C q.layers *ᵥ x
    refine sum_ext fun s hs => ?_
    --> s : ℕ;  hs : s < q.layers.size
    --> ⊢ U half (mirrorSlice q.layers s half) = v.vec (flip (2 * k) half) ⬝ᵥ y s • v.B q.layers s *ᵥ v.C q.layers *ᵥ x
    simp only [U, hv.reflects (Nat.lt_succ_of_lt hs) two _, hv.layers.slices.twice hs two, View.vec_mirror, dotProduct_smul, smul_eq_mul, Nat.cast_one, div_one, one_mul]

lemma partners {views} (hc : metric.corner.Ok views) (e : views 0 = v) (pos : (v.C q.layers).PosDef) (test) :
    R.Vector v (fun k => either (test = 0) (it.corner.segment.signal k) (it.solve.result k)) (v.partner q.layers x y test) := by
  have := h.ordered
  --> this : previous ≤ it.corner.segment ∧ it.corner.segment ≤ it.lines.segment ∧ it.lines.segment ≤ it.source.segment ∧ it.source.segment ≤ it.segment
  simp only [either_eq, View.partner]
  --> ⊢ R.Vector v (fun k => if test = 0 then it.corner.segment.signal k else it.solve.result k) (if test = 0 then v.C q.layers *ᵥ x else (v.C q.layers)⁻¹ *ᵥ (v.C q.layers)⁻¹ *ᵥ ∑ t ∈ range q.layers.size, y t • v.B q.layers t *ᵥ v.C q.layers *ᵥ x)
  split_ifs
  --> h✝ : test = 0  ⊢ R.Vector v (fun k => it.corner.segment.signal k) (v.C q.layers *ᵥ x)
  · exact h.corners hv run given
  --> h✝ : ¬test = 0  ⊢ R.Vector v (fun k => it.solve.result k) ((v.C q.layers)⁻¹ *ᵥ …)
  subst e
  --> x : ↥(views 0).states → ℝ;  h : it.Ok previous q.layers.size (views 0) metric tuning
  --> hv : (views 0).Ok q.layers;  given : R.Probes q (views 0) metric.level x y
  --> pos : ((views 0).C q.layers).PosDef
  --> ⊢ R.Vector (views 0) (fun k => it.solve.result k) (((views 0).C q.layers)⁻¹ *ᵥ ((views 0).C q.layers)⁻¹ *ᵥ ∑ t ∈ range q.layers.size, y t • (views 0).B q.layers t *ᵥ (views 0).C q.layers *ᵥ x)
  refine h.solve.vector hv hc (run.mono (after := h.segment.ge)) (by omega) (by simp [h.source.signal, h.source.rows, h.sourceLists.has.rows]) (by simp [h.source.rows, h.sourceLists.has.rows]) ?_
  --> ⊢ R.Vector (views 0) it.source.segment.signal ((views 0).C q.layers *ᵥ (views 0).C q.layers *ᵥ ((views 0).C q.layers)⁻¹ *ᵥ …)
  have cancel (x) : (views 0).C q.layers *ᵥ ((views 0).C q.layers)⁻¹ *ᵥ x = x := by rw [mulVec_mulVec, mul_nonsing_inv _ ((isUnit_iff_isUnit_det _).1 pos.isUnit), one_mulVec]
  simpa only [cancel] using h.sources hv run given

end Edges.Ok

/-- `f r` is the sum of one half of row `r` and the other half of its mirror image. -/
def Reading.Split (R : Reading) (n : ℕ) (image : ℕ → ℕ → ℕ) (signal : ℕ → Signal) (f : ℕ → ℝ) : Prop :=
  ∃ V : Mat, ∀ r < n, (signal r).half = 0 ∧ R.Carries (signal r) (V r) ∧ f r = ∑ half ∈ range 2, V (image r half) half

lemma Term.Means.crossed {p : Prop} [Decidable p] {a b : Signal} {U V} (earlier : L.Carries b U) (later : R.Carries a V) (zero : b.half = 0) :
    (Check.product p a b).Means CROSSED L R fun half => 1 / (if p then 2 else 1 : ℕ) * U half * V half :=
  .product (by convert unitOver_means (ite_eq_or_eq p 2 1).symm) earlier later zero

namespace Products.Ok
variable {it : Products} (h : it.Ok previous q v edges tree middle tuning) (ht : tree.Ok first q v masses signal tuning) (hm : masses.Ok q v probe emphasis tuning) (hq : q.Ok) (hv : v.Ok q.layers)

def diagonal (r k : ℕ) (b : v.states) : ℝ := if b = 2 * k ∧ (ht.Alive r k → h.squared.Passes r (ht.index r k)) then 1 else 0

include h

lemma ordered : previous ≤ it.cubes.segment ∧ it.cubes.segment ≤ it.squares.segment ∧ it.squares.segment ≤ it.segment := ⟨h.cubes.le, h.squares.le, h.segment ▸ h.slices.le⟩

include hv

theorem split_slices (he : edges.Ok first q.layers.size v metric tuning) (run : Executes {CROSSED} L R O previous it.segment) (lane : Parallel R R first edges.segment) (given : R.Probes q v metric.level x' y')
    (two : test < 2) (partners : L.Vector v (fun k => either (test = 0) (edges.corner.segment.signal k) (edges.solve.result k)) x) :
    O.Split q.layers.size (mirrorSlice q.layers) (fun s => it.segment.signal (2 * s + test)) fun s => x ⬝ᵥ v.B q.layers s *ᵥ v.C q.layers *ᵥ x' := by
  have := h.ordered
  --> this : previous ≤ it.cubes.segment ∧ it.cubes.segment ≤ it.squares.segment ∧ it.squares.segment ≤ it.segment
  let U (s half k) : ℝ := 1 / (if v.kind k ≠ 0 then 2 else 1 : ℕ) * v.vec (2 * k) ⬝ᵥ v.mirror half x * v.vec (2 * k) ⬝ᵥ v.B q.layers s *ᵥ v.mirror half (v.C q.layers *ᵥ x')
  simp only [h.segment, mul_comm 2] at run this ⊢
  --> run : Executes {2} L R O previous it.slices.segment
  --> this : previous ≤ it.cubes.segment ∧ it.cubes.segment ≤ it.squares.segment ∧ it.squares.segment ≤ it.slices.segment
  --> ⊢ O.Split q.layers.size (mirrorSlice q.layers) (fun s => it.slices.segment.signal (s * 2 + test)) …
  refine ⟨fun s half => ∑ k ∈ range v.orbits, U s half k, fun s hs => ⟨h.slices.half _, ?_, ?_⟩⟩
  --> s : ℕ;  hs : s < q.layers.size
  --> ⊢ O.Carries (… s) ((fun s half => ∑ k ∈ range v.orbits, U s half k) s)
  · refine (h.slices.sum (U := fun t half => U s half (v.orbit (v.bySlice t))) run.mono h.sliceLists.has (by have := h.size; omega) ?_).congr ?_ <;> simp only [h.sliceTerm, divmod two]
    --> ⊢ ∀ t ∈ indices (spanOf v.firstPosition s), (product (v.kind (v.orbit (v.bySlice t)) ≠ 0) (edges.lines.segment.signal t) (either (test = 0) (edges.corner.segment.signal (v.orbit (v.bySlice t))) (edges.solve.result (v.orbit (v.bySlice t))))).Means 2 L R fun half => U s half (v.orbit (v.bySlice t))
    · intro t mem
      --> t : ℕ;  mem : t ∈ indices (spanOf v.firstPosition s)
      obtain ⟨lt, rfl⟩ := (hv.slices.mem (Nat.lt_succ_of_lt hs)).1 mem
      --> lt : t < v.lines;  hs : v.slice (v.bySlice t) < q.layers.size
      --> mem : t ∈ indices (spanOf v.firstPosition (v.slice (v.bySlice t)))
      --> ⊢ … 2 L R fun half => U (v.slice (v.bySlice t)) half (v.orbit (v.bySlice t))
      exact (partners _ (hv.line_lt (hv.permuted lt).1).1).elim fun zero earlier => .crossed earlier (he.line hv lane given lt hs) zero
    --> ⊢ ∀ half < 2, ∑ x ∈ indices (spanOf v.firstPosition s), U s half (v.orbit (v.bySlice x)) = ∑ k ∈ range v.orbits, U s half k
    · exact fun half _ => hv.sum_slice hs _ fun k hk absent => mul_eq_zero_of_right _ (hv.absent hk (Nat.lt_succ_of_lt hs) absent)
  --> s : ℕ;  hs : s < q.layers.size
  --> ⊢ (fun s => …) s = ∑ half ∈ range 2, (fun s half => ∑ k ∈ range v.orbits, U s half k) (mirrorSlice q.layers s half) half
  refine (View.dot_eq ..).trans (.trans (sum_ext fun k _ => ?_) sum_comm)
  --> k : ℕ;  x✝ : k < v.orbits
  --> ⊢ (v.vec (2 * k) ⬝ᵥ x * v.vec (2 * k) ⬝ᵥ … + if v.kind k = 0 then v.vec (2 * k + 1) ⬝ᵥ x * v.vec (2 * k + 1) ⬝ᵥ v.B q.layers s *ᵥ v.C q.layers *ᵥ x' else 0) = ∑ y ∈ range 2, U (mirrorSlice q.layers s y) y k
  simp only [U, sum_range_succ, sum_range_zero, hv.reflects (Nat.lt_succ_of_lt hs) two_pos _, hv.reflects (Nat.lt_succ_of_lt hs) one_lt_two _, View.vec_mirror, flip_even]
  --> ⊢ … = 0 + 1 / ↑(if v.kind k ≠ 0 then 2 else 1) * v.vec (2 * k + 0 % 2) ⬝ᵥ x * v.vec (2 * k + 0 % 2) ⬝ᵥ v.part q.layers v.value s *ᵥ v.C q.layers *ᵥ x' + 1 / ↑(if v.kind k ≠ 0 then 2 else 1) * v.vec (2 * k + 1 % 2) ⬝ᵥ x * v.vec (2 * k + 1 % 2) ⬝ᵥ v.part q.layers v.value s *ᵥ v.C q.layers *ᵥ x'
  by_cases kind : v.kind k = 0
  --> kind : v.kind k = 0
  · simp [kind]
  --> kind : ¬v.kind k = 0
  · simp only [kind, ne_eq, not_false_eq_true, if_true, if_false, Nat.reduceMod, add_zero, View.vec_odd kind, smul_dotProduct, smul_eq_mul]
    --> ⊢ … = 0 + 1 / ↑2 * v.vec (2 * k) ⬝ᵥ x * v.vec (2 * k) ⬝ᵥ … + 1 / ↑2 * ((-1) ^ (v.kind k / 2) * v.vec (2 * k) ⬝ᵥ x) * ((-1) ^ (v.kind k / 2) * v.vec (2 * k) ⬝ᵥ …)
    obtain e | e := neg_one_pow_eq_or ℝ (v.kind k / 2) <;> rw [e] <;> ring

include hq

lemma sum_leaves (hr : r < q.layers.size) (K) (f : ℕ → ℝ) (dead : ∀ k b t, ht.At r k b t → ¬ht.Alive r k → f t = 0)
    (alive : ∀ k b t, ht.At r k b t → ht.Alive r k → f t = 1 / (if it.isShared r t then 2 else 1 : ℕ) * (ht.leaf r k ⬝ᵥ x' * ht.anchor K r k x + ht.leaf r k ⬝ᵥ x * ht.anchor K r k x')) :
    ∑ t ∈ indices (it.leaves r), f t = ht.pairing K r x x' := by
  rw [h.leaves, ← members, ht.sum_leaves hq hr]
  --> ⊢ (∑ k ∈ range v.orbits, if ht.Present r k then f (ht.index r k) else 0) = ht.pairing K r x x'
  refine sum_ext fun k hk => ?_
  --> k : ℕ;  hk : k < v.orbits
  --> ⊢ (if ht.Present r k then f (ht.index r k) else 0) = v.owned q r (2 * k) * (ht.leaf r k ⬝ᵥ x' * ht.anchor K r k x + ht.leaf r k ⬝ᵥ x * ht.anchor K r k x')
  by_cases c : ht.Alive r k
  --> c : ht.Alive r k
  · have leaf := ht.at_index hq hr hk c.1
    --> leaf : ht.At r k (tree.near.blocks.kept.index (r / q.layers.leaves) k) (ht.index r k)
    simp only [if_pos c.1, alive _ _ _ leaf c, h.isShared, View.owned, leaf.side, if_true, ht.leaf_fields leaf, Nat.mul_div_right _ two_pos]
  --> c : ¬ht.Alive r k
  · simp only [ht.leaf_dead hq hv hr hk c, zero_dotProduct, zero_mul, add_zero, mul_zero]
    --> ⊢ (if ht.Present r k then f (ht.index r k) else 0) = 0
    exact ite_eq_right_iff.2 fun present => dead _ _ _ (ht.at_index hq hr hk present) c

include hm in
theorem sum_near : cap 1 (tuning SQUARE_WEIGHT) * ∑ r ∈ range q.layers.size, cap 1 (masses.columns.weight r) * sandwich (v.scales probe) (v.G q r * 1 * v.G q r - ht.form (h.diagonal ht) r) ^ 2 ≤
    4 * (tree.lost + lostBy it.squared 4 / 2) := by
  grw [← h.squared.sum_last, congrArg range h.size, sum_div]
  --> ⊢ … ≤ 4 * (tree.lost + ∑ i ∈ range q.layers.size, ⋯.rowLoss 4 0 i / 2)
  refine (ht.sum_near hm hq hv _ (H := fun _ => 1) (F := fun r k => (if ht.Present r k then h.squared.loss 4 0 r (ht.index r k) else 0) / 2) (by simp) (by simp [View.Reflects]) one_lt_two
    (fun _ _ => div_nonneg (ite_nonneg (h.squared.loss_nn fun _ => le_rfl) le_rfl) two_pos.le) fun r hr k hk own a e => ?_).trans_eq ?_
  swap
  --> ⊢ 4 * (tree.lost + ∑ r ∈ range q.layers.size, ∑ k ∈ range v.orbits, (if ht.Present r k then ⋯.loss 4 0 r (ht.index r k) else 0) / 2) = …
  · congr 2
    --> ⊢ ∑ r ∈ range q.layers.size, ∑ k ∈ range v.orbits, (if ht.Present r k then ⋯.loss 4 0 r (ht.index r k) else 0) / 2 = ∑ i ∈ range q.layers.size, ⋯.rowLoss 4 0 i / 2
    exact sum_ext fun r hr => by rw [← sum_div, ← ht.sum_leaves hq hr, members, ← h.leaves, Prune.Ok.rowLoss]
  --> r : ℕ;  hr : r < q.layers.size;  k : ℕ;  hk : k < v.orbits;  own : v.side q r (2 * k) = 0
  --> a : ↥v.states;  e : ↑a = 2 * k
  --> ⊢ (∑ b, 1 a b ^ 2 * hm.stateMass r ↑b ≤ hm.partnerMass 1 (r / q.layers.leaves) k * if 1 = 0 then q.far.height (r % q.layers.leaves) ^ 2 else 1) ∧ cap 1 (masses.columns.leaf r 1) * (Tree.Ok.defect hm (h.diagonal ht) (fun x => 1) r a * if 1 = 0 then 1 else q.far.height (r % q.layers.leaves) ^ 2) ≤ (if ht.Present r k then ⋯.loss 4 0 r (ht.index r k) else 0) / 2
  have mass : hm.stateMass r a = hm.partnerMass 1 (r / q.layers.leaves) k := by simp [Masses.Ok.stateMass, Masses.Ok.partnerMass, e, ht.row_eq hq hr own]
  refine ⟨by simp [one_apply, mass], ?_⟩
  --> ⊢ cap 1 (masses.columns.leaf r 1) * (Tree.Ok.defect hm (h.diagonal ht) (fun x => 1) r a * if 1 = 0 then 1 else q.far.height (r % q.layers.leaves) ^ 2) ≤ (if ht.Present r k then ⋯.loss 4 0 r (ht.index r k) else 0) / 2
  rw [Tree.Ok.defect, show a.1 / 2 = k by omega, Fintype.sum_eq_single a fun b ne => by simp [diagonal, ← e, ne, ne.symm], mass]
  --> ⊢ cap 1 (masses.columns.leaf r 1) * (triangle k (↑a / 2) * ((1 a a - h.diagonal ht r k a) ^ 2 * (hm.partnerMass 1 (r / q.layers.leaves) k * hm.partnerMass 1 (r / q.layers.leaves) k)) * …) ≤ …
  simp only [triangle, diagonal, e, Nat.mul_div_right _ two_pos, le_rfl, if_true, one_ne_zero, if_false, one_apply_eq, true_and]
  --> ⊢ cap 1 (masses.columns.leaf r 1) * (1 / 2 * ((1 - if ht.Alive r k → ⋯.Passes r (ht.index r k) then 1 else 0) ^ 2 * …) * …) ≤ …
  by_cases kept : ht.Alive r k → h.squared.Passes r (ht.index r k)
  --> kept : ht.Alive r k → ⋯.Passes r (ht.index r k)
  · rw [if_pos kept]
    --> ⊢ cap 1 (masses.columns.leaf r 1) * (1 / 2 * ((1 - 1) ^ 2 * …) * …) ≤ …
    exact le_trans (by simp) (div_nonneg (ite_nonneg (h.squared.loss_nn fun _ => le_rfl) le_rfl) two_pos.le)
  --> kept : ¬(ht.Alive r k → ⋯.Passes r (ht.index r k))
  obtain ⟨alive, fails⟩ := Classical.not_imp.1 kept
  --> alive : ht.Alive r k;  fails : ¬⋯.Passes r (ht.index r k)
  have c := ht.at_index hq hr hk alive.1
  --> c : ht.At r k (tree.near.blocks.kept.index (r / q.layers.leaves) k) (ht.index r k)
  grw [if_neg kept, if_pos alive.1, Prune.Ok.loss, if_neg fails]
  --> ⊢ cap 1 (masses.columns.leaf r 1) * (1 / 2 * ((1 - 0) ^ 2 * …) * …) ≤ cap (4 + 1) (it.squareMass r (ht.index r k)) / 2
  simp only [h.squareMass, if_neg alive.2, ht.leaf_fields c]
  --> ⊢ … ≤ cap (4 + 1) (tree.far.product (2 * tree.near.blocks.kept.index (r / q.layers.leaves) k + 1) + tree.far.weight r 1) / 2
  grw [← ht.far.le_product hm (by simp only [ht.near.block_eq c.block]) one_lt_two]
  --> ⊢ … ≤ hm.partnerMass 1 (tree.near.row (tree.near.blocks.kept.index (r / q.layers.leaves) k)) (tree.near.orbit (tree.near.blocks.kept.index (r / q.layers.leaves) k)) * cap 1 (masses.columns.leaf r 1) * (hm.rowMass (tree.near.row (tree.near.blocks.kept.index (r / q.layers.leaves) k)) (tree.near.orbit (tree.near.blocks.kept.index (r / q.layers.leaves) k)) * q.far.height (r % q.layers.leaves) ^ 2) / 2
  simp only [ht.near.block_eq c.block, Masses.Ok.partnerMass, one_ne_zero, if_false]
  --> ⊢ cap 1 (masses.columns.leaf r 1) * (1 / 2 * ((1 - 0) ^ 2 * (hm.rowMass (r / q.layers.leaves) k * hm.rowMass (r / q.layers.leaves) k)) * …) ≤ hm.rowMass (r / q.layers.leaves) k * cap 1 (masses.columns.leaf r 1) * (hm.rowMass (r / q.layers.leaves) k * …) / 2
  linarith only

variable (run : Executes {CROSSED} L R O previous it.segment) (earlier : Parallel L L first middle.segment ∧ L.Vector v signal x) (later : Parallel R R first middle.segment ∧ R.Vector v signal x')
  (ok : middle.Ok q tensor v masses tree tuning)
include run earlier later ok

theorem split_squares : O.Split q.layers.size (mirrorColumn q.layers) it.squares.segment.signal fun r => x' ⬝ᵥ ht.form (h.diagonal ht) r *ᵥ x := by
  have := And.intro h.ordered ok.le
  --> this : (previous ≤ it.cubes.segment ∧ it.cubes.segment ≤ it.squares.segment ∧ it.squares.segment ≤ it.segment) ∧ tree.segment ≤ middle.segment
  refine ⟨fun r half => ht.pairing (h.diagonal ht) r (v.mirror half x) (v.mirror half x'), fun r hr => ⟨h.squares.half r, ?_, ht.dot_form hq _ hr x x'⟩⟩
  --> r : ℕ;  hr : r < q.layers.size
  --> ⊢ O.Carries (it.squares.segment.signal r) ((fun r half => ht.pairing (h.diagonal ht) r (v.mirror half x) (v.mirror half x')) r)
  refine (h.squares.sum (U := fun t half => 1 / (if it.isShared r t then 2 else 1 : ℕ) * ht.leaf r (tree.far.orbit t) ⬝ᵥ v.mirror half x * ht.leaf r (tree.far.orbit t) ⬝ᵥ v.mirror half x')
    run.mono h.squared.keeps.has (h.size ▸ hr) fun t mem => ?_).congr fun half _ => (sum_filter ..).trans (h.sum_leaves ht hq hv hr _ _ (fun k b t c dead => ?_) fun k b t c alive => ?_)
  --> t : ℕ;  mem : t ∈ {t ∈ indices (it.leaves r) | ⋯.Passes r t}
  --> ⊢ (it.squareTerm r t).Means 2 L R fun half => 1 / ↑(if it.isShared r t then 2 else 1) * ht.leaf r (tree.far.orbit t) ⬝ᵥ v.mirror half x * ht.leaf r (tree.far.orbit t) ⬝ᵥ v.mirror half x'
  · have c := ht.at_of_mem hq hr (t := t) (by rw [members, ← h.leaves]; /-> ⊢ t ∈ indices (it.leaves r) -/ exact (mem_filter.1 mem).1)
    --> c : ht.At r (tree.far.orbit t) (tree.far.block t) t
    rw [h.squareTerm]
    --> ⊢ (let leaf := tree.segment.signal t; product (it.isShared r t) leaf leaf).Means 2 L R …
    exact .crossed (ht.carries hq hv earlier.1.mono earlier.2 c) (ht.carries hq hv later.1.mono later.2 c) (ht.half t)
  --> half : ℕ;  x✝ : half < 2;  k b t : ℕ;  c : ht.At r k b t;  dead : ¬ht.Alive r k
  --> ⊢ (if ⋯.Passes r t then 1 / ↑(if it.isShared r t then 2 else 1) * ht.leaf r (tree.far.orbit t) ⬝ᵥ v.mirror half x * ht.leaf r (tree.far.orbit t) ⬝ᵥ v.mirror half x' else 0) = 0
  · simp [ht.leaf_fields c, ht.leaf_dead hq hv hr (ht.near.block_eq c.block).2.2.2 dead]
  --> half : ℕ;  x✝ : half < 2;  k b t : ℕ;  c : ht.At r k b t;  alive : ht.Alive r k
  --> ⊢ (if ⋯.Passes r t then 1 / ↑(if it.isShared r t then 2 else 1) * ht.leaf r (tree.far.orbit t) ⬝ᵥ v.mirror half x * ht.leaf r (tree.far.orbit t) ⬝ᵥ v.mirror half x' else 0) = 1 / ↑(if it.isShared r t then 2 else 1) * (ht.leaf r k ⬝ᵥ v.mirror half x' * ht.anchor (h.diagonal ht) r k (v.mirror half x) + ht.leaf r k ⬝ᵥ v.mirror half x * ht.anchor (h.diagonal ht) r k (v.mirror half x'))
  have anchor (x) : ht.anchor (h.diagonal ht) r k x = if h.squared.Passes r t then ht.leaf r k ⬝ᵥ x / 2 else 0 := by
    rw [Tree.Ok.anchor, Fintype.sum_eq_single ⟨2 * k, by simp [View.mem_states, ht.near.block_eq c.block]⟩ fun b ne => by rw [diagonal, if_neg fun e => ne (Subtype.ext e.1), zero_mul, mul_zero]]
    --> ⊢ triangle k (↑⟨2 * k, ⋯⟩ / 2) * (h.diagonal ht r k ⟨2 * k, ⋯⟩ * ht.row r ↑⟨2 * k, ⋯⟩ ⬝ᵥ x) = …
    simp [diagonal, triangle, alive, c.present, ht.row_eq hq hr c.side, inv_mul_eq_div]
  simp only [anchor, ht.leaf_fields c]
  --> ⊢ (if ⋯.Passes r t then … * ht.leaf r k ⬝ᵥ v.mirror half x * ht.leaf r k ⬝ᵥ v.mirror half x' else 0) = … * ((ht.leaf r k ⬝ᵥ v.mirror half x' * if ⋯.Passes r t then ht.leaf r k ⬝ᵥ v.mirror half x / 2 else 0) + ht.leaf r k ⬝ᵥ v.mirror half x * if ⋯.Passes r t then ht.leaf r k ⬝ᵥ v.mirror half x' / 2 else 0)
  split_ifs <;> ring

theorem split_cubes (hg : v.HasPairs pair) (splits : ∀ p < v.pairs, middle.near.fibres.Splits q v p) : O.Split q.layers.size (mirrorColumn q.layers) it.cubes.segment.signal fun r => x' ⬝ᵥ ht.form (ok.matrix ht) r *ᵥ x := by
  have := And.intro h.ordered (And.intro ok.le ht.le)
  --> this : (previous ≤ it.cubes.segment ∧ it.cubes.segment ≤ it.squares.segment ∧ it.squares.segment ≤ it.segment) ∧ tree.segment ≤ middle.segment ∧ first ≤ tree.segment
  refine ⟨fun r half => ht.pairing (ok.matrix ht) r (v.mirror half x) (v.mirror half x'), fun r hr => ⟨h.cubes.half r, ?_, ht.dot_form hq _ hr x x'⟩⟩
  --> r : ℕ;  hr : r < q.layers.size
  --> ⊢ O.Carries (it.cubes.segment.signal r) ((fun r half => ht.pairing (ok.matrix ht) r (v.mirror half x) (v.mirror half x')) r)
  let value (isLeaf : Prop) (t x) : ℝ := if isLeaf then ht.leaf r (tree.far.orbit t) ⬝ᵥ x else ∑ j ∈ members middle.entries.kept.start t, ok.summand ht j x
  refine (h.cubes.sum (U := fun t half => 1 / (if it.isShared r (t / 2) then 2 else 1 : ℕ) * value (t % 2 ≠ 0) (t / 2) (v.mirror half x) * value (t % 2 = 0) (t / 2) (v.mirror half x'))
    run.mono h.anchors.masks.has (h.size ▸ hr) fun t mem => ?_).congr fun half _ => ?_
  --> t : ℕ
  --> mem : t ∈ {t ∈ indices { first := 2 * (it.leaves r).first, last := 2 * (it.leaves r).last } | ¬isEmpty middle.lists (t / 2)}
  --> ⊢ (it.cubeTerm r t).Means 2 L R fun half => 1 / ↑(if it.isShared r (t / 2) then 2 else 1) * value (t % 2 ≠ 0) (t / 2) (v.mirror half x) * value (t % 2 = 0) (t / 2) (v.mirror half x')
  · have c := ht.at_of_mem hq hr (t := t / 2) (by rw [members, ← h.leaves]; simp only [mem_filter, mem_indices] at mem ⊢; /-> mem : (2 * (it.leaves r).first ≤ t ∧ t < 2 * (it.leaves r).last) ∧ ¬isEmpty middle.lists (t / 2)  ⊢ (it.leaves r).first ≤ t / 2 ∧ t / 2 < (it.leaves r).last -/ omega)
    --> c : ht.At r (tree.far.orbit (t / 2)) (tree.far.block (t / 2)) (t / 2)
    have carries {R x} (lane : Parallel R R first middle.segment ∧ R.Vector v signal x) :=
      And.intro (ht.carries hq hv lane.1.mono lane.2 c) (ok.carries ht hq hg splits lane.1.mono (ht.carries hq hv lane.1.mono lane.2) c)
    --> carries : ∀ {R : Reading} {x : ↥v.states → ℝ}, Parallel R R first middle.segment ∧ R.Vector v signal x → (R.Carries (tree.segment.signal (t / 2)) fun half => ht.leaf r (tree.far.orbit (t / 2)) ⬝ᵥ v.mirror half x) ∧ R.Carries (middle.segment.signal (t / 2)) fun half => ∑ j ∈ members middle.entries.kept.start (t / 2), ok.summand ht j (v.mirror half x)
    by_cases even : t % 2 = 0 <;> simp only [h.cubeTerm, either_eq, value, ne_eq, even, not_true, not_false_eq_true, if_true, if_false]
    --> even : t % 2 = 0
    --> ⊢ (product (it.isShared r (t / 2)) (tree.segment.signal (t / 2)) (middle.segment.signal (t / 2))).Means 2 L R fun half => (… * ∑ j ∈ members middle.entries.kept.start (t / 2), ok.summand ht j (v.mirror half x)) * ht.leaf r (tree.far.orbit (t / 2)) ⬝ᵥ v.mirror half x'
    exacts [.crossed (carries earlier).2 (carries later).1 (ok.half _), .crossed (carries earlier).1 (carries later).2 (ht.half _)]
  --> half : ℕ;  x✝ : half < 2
  --> ⊢ ∑ t ∈ indices { first := 2 * (it.leaves r).first, last := 2 * (it.leaves r).last } with ¬isEmpty middle.lists (t / 2), 1 / ↑(if it.isShared r (t / 2) then 2 else 1) * value (t % 2 ≠ 0) (t / 2) (v.mirror half x) * value (t % 2 = 0) (t / 2) (v.mirror half x') = … r half
  rw [sum_filter, sum_doubled]
  --> ⊢ (∑ t ∈ indices (it.leaves r), ∑ k ∈ range 2, if ¬isEmpty middle.lists ((t * 2 + k) / 2) then 1 / ↑(if it.isShared r ((t * 2 + k) / 2) then 2 else 1) * value ((t * 2 + k) % 2 ≠ 0) ((t * 2 + k) / 2) (v.mirror half x) * value ((t * 2 + k) % 2 = 0) ((t * 2 + k) / 2) (v.mirror half x') else 0) = …
  refine h.sum_leaves ht hq hv hr _ _ (fun k b t c dead => ?_) fun k b t c alive => ?_ <;> simp only [sum_range_succ, sum_range_zero, divmod two_pos, divmod one_lt_two, value, ht.leaf_fields c]
  --> k b t : ℕ;  c : ht.At r k b t;  dead : ¬ht.Alive r k  ⊢ (long)
  · simp [ht.leaf_dead hq hv hr (ht.near.block_eq c.block).2.2.2 dead]
  --> k b t : ℕ;  c : ht.At r k b t;  alive : ht.Alive r k  ⊢ (long)
  simp only [← ok.anchor_eq ht hg c alive]
  by_cases empty : isEmpty middle.lists t
  --> empty : isEmpty middle.lists t  ⊢ (long)
  · simp [show members middle.entries.kept.start t = ∅ from Ico_eq_empty_of_le (by rwa [ok.lists] at empty)]
  --> empty : ¬isEmpty middle.lists t  ⊢ (long)
  · simp only [empty, ne_eq, one_ne_zero, not_true, not_false_eq_true, if_true, if_false]
    ring

end Products.Ok

end
end Check
end

section -- P.Circuit
/-! The outputs of the circuit carry bilinear forms, whose matrices are close to the rotated residuals. -/
namespace Check
open Finset Matrix Ising Classical
noncomputable section
set_option maxHeartbeats 200000
set_option maxRecDepth 512
set_option autoImplicit false

variable {M : Type} [AddCommGroup M] [Module ℝ M] {q : Site} {v : View} {tensor : Tensor} {metric : Metric} {products : Products} {machine : Machine} {L O : Reading} {field : ℕ → Signal} {A B : ℕ → Mat} {kappa : ℝ}
  {emphasis tuning probe pair : ℕ → ℕ} {i j k r s t test couple lane : ℕ} {x x' : v.states → ℝ} {y y' : ℕ → ℝ}

structure Site.Rotation (q : Site) where
  (near far : ℕ → Mat)
  ofNear : q.near.Factors q.layers NODES near
  ofFar : q.far.Factors q.layers q.layers.leaves far

namespace Site.Rotation
variable (it : q.Rotation)

abbrev matrix : Mat := q.layers.product (it.near 1) (it.far 1)

abbrev root : Mat := fun s r => q.layers.product (it.near 0) (it.far 0) s (r % q.layers.leaves * NODES + r / q.layers.leaves)

def back (kappa : ℝ) (column slice : ℕ → M) (s : ℕ) : M := ∑ r ∈ range q.layers.size, it.root s r • X ^ q.faces r • column r - ∑ t ∈ range q.layers.size, it.matrix s t • kappa • slice t

end Site.Rotation

theorem Back.Ok.carries {it : Back} {P S η : ℕ → ℝ} (h : it.Ok q field products kappa tuning) (hq : q.Ok) (rotation : q.Rotation) (run : Parallel L O products.segment it.segment) (given : L.Probes q v probe x y)
    (fields : L.Halved q.layers (fun i j => field (i * q.layers.leaves + j)) fun i j => η (i * q.layers.leaves + j))
    (columns : O.Split q.layers.size (mirrorColumn q.layers) (fun r => either (test = 0) (products.cubes.segment.signal r) (products.squares.segment.signal r)) P)
    (slices : O.Split q.layers.size (mirrorSlice q.layers) (fun s => products.segment.signal (2 * s + test)) S) (two : test < 2) (hr : r < q.layers.size) :
    O.Carries (it.output test r) fun half => rotation.back kappa (fun r => (if test = 0 then 1 else η r) * P r) S (mirrorColumn q.layers r half) := by
  have ⟨size, leaves, weights, term, halves, weighted, source, near, gate, node, far, segment, output⟩ := h
  --> size : it.size = q.layers.size;  leaves : it.leaves = q.layers.leaves
  --> weights : it.weights.Ok 32 fun k => if k = 1 then -kappa / 2 else bondPower k
  --> halves : it.halves.Ok (4 * it.size) fun r => { first := 0, last := halved q.layers 2 (r % 256) }
  --> weighted : it.weighted.Ok products.segment (lossless it.halves.lists it.weightedTerm (it.cutoff 2) 1)
  --> source : ∀ (t : ℕ), it.source t = halvedSignal q.layers (fun i h => it.weighted.segment.signal (t / it.size * it.size + h * 256 + i)) (t % 256) (t % it.size / 256)
  --> near : it.near.Ok it.weighted.segment (4 * it.size) (nearWidth q.layers) (fun r => q.near.factor (r / it.size % 2) (r % 256)) (4 * it.size) it.source (fun r => r / 256 * 256) (it.cutoff 1)
  --> gate : ∀ (r : ℕ), it.farGate r = let j := r % it.leaves; fun t => q.far.factor (t % 2) j (t / 2)
  --> node : ∀ (t : ℕ), it.node t = it.near.segment.signal ((t / 2 / it.size * 2 + t % 2) * it.size + t / 2 % it.leaves * 256 + t / 2 / it.leaves % 256)
  --> far : it.far.Ok it.near.segment (2 * it.size) (fun r => halved q.layers (2 * it.leaves) (r / it.leaves % 256)) it.farGate (4 * it.size) it.node (fun r => r / it.leaves * (2 * it.leaves)) (it.cutoff 0)
  --> segment : it.segment = it.far.segment
  --> output : ∀ (test r : ℕ), it.output test r = halvedSignal q.layers (fun i j => it.segment.signal (test * it.size + i * it.leaves + j)) (r / it.leaves) (r % it.leaves)
  have : _ ∧ _ ∧ _ := ⟨weighted.le, near.le, far.le⟩
  --> this : products.segment ≤ it.weighted.segment ∧ it.weighted.segment ≤ it.near.segment ∧ it.near.segment ≤ it.far.segment
  simp only [size, leaves, segment] at term halves source near gate node far output run
  --> halves : it.halves.Ok (4 * q.layers.size) fun r => { first := 0, last := halved q.layers 2 (r % 256) }
  --> source : ∀ (t : ℕ), it.source t = halvedSignal q.layers (fun i h => it.weighted.segment.signal (t / q.layers.size * q.layers.size + h * 256 + i)) (t % 256) (t % q.layers.size / 256)
  --> near : it.near.Ok it.weighted.segment (4 * q.layers.size) (nearWidth q.layers) (fun r => q.near.factor (r / q.layers.size % 2) (r % 256)) (4 * q.layers.size) it.source (fun r => r / 256 * 256) (it.cutoff 1)
  --> gate : ∀ (r : ℕ), it.farGate r = fun t => q.far.factor (t % 2) (r % q.layers.leaves) (t / 2)
  --> node : ∀ (t : ℕ), it.node t = it.near.segment.signal ((t / 2 / q.layers.size * 2 + t % 2) * q.layers.size + t / 2 % q.layers.leaves * 256 + t / 2 / q.layers.leaves % 256)
  --> far : it.far.Ok it.near.segment (2 * q.layers.size) (fun r => halved q.layers (2 * q.layers.leaves) (r / q.layers.leaves % 256)) it.farGate (4 * q.layers.size) it.node (fun r => r / q.layers.leaves * (2 * q.layers.leaves)) (it.cutoff 0)
  --> output : ∀ (test r : ℕ), it.output test r = halvedSignal q.layers (fun i j => it.far.segment.signal (test * q.layers.size + i * q.layers.leaves + j)) (r / q.layers.leaves) (r % q.layers.leaves)
  --> run : Parallel L O products.segment it.far.segment
  replace size := hq.layers.size
  --> size : q.layers.size = 256 * q.layers.leaves
  have place (block) {i j} (hi : i < NODES) (hj : j < q.layers.leaves) : letI row := block * q.layers.size + j * NODES + i
      (row / q.layers.size = block ∧ row % q.layers.size = j * NODES + i) ∧ row % NODES = i ∧ row / NODES * NODES = block * q.layers.size + j * NODES :=
    ⟨add_assoc _ _ i ▸ divmod (by omega) _, by rw [size, mul_left_comm]; /-> block i j : ℕ;  hi : i < 256;  hj : j < q.layers.leaves  ⊢ (256 * (block * q.layers.leaves) + j * 256 + i) % 256 = i ∧ (256 * (block * q.layers.leaves) + j * 256 + i) / 256 * 256 = 256 * (block * q.layers.leaves) + j * 256 -/ omega⟩
  have inside {kind i j} (lt : kind < 2) (hi : i < NODES) (hj : j < q.layers.leaves) : (test * 2 + kind) * q.layers.size + j * NODES + i < 4 * q.layers.size := add_assoc _ _ i ▸ pair_lt (by omega) (by omega)
  let W (kind i j) := letI r := i * q.layers.leaves + j; if kind = 0 then X ^ q.faces r * ((if test = 0 then 1 else η r) * P r) else -(kappa * S (j * NODES + i))
  have first {kind} (lt : kind < 2) : O.Halved q.layers (fun i j => it.weighted.segment.signal ((test * 2 + kind) * q.layers.size + j * NODES + i)) (W kind) := by
    refine fun i hi j hj => ⟨weighted.half _, fun le => ?_⟩
    --> i : ℕ;  hi : i < 256;  j : ℕ;  hj : j < q.layers.leaves;  le : i ≤ q.layers.mirror i 1
    --> ⊢ O.Carries (… i j) fun half => W kind (q.layers.mirror i half) (q.layers.mirror j half)
    have row {n image signal f r c a left U} (split : O.Split n image signal f) (mirrors : Mirrors n image) (hr : r < n) (means : Coefficient.Means c a) (earlier : L.Carries left U) (zero : left.half = 0)
        (e : ∀ t, it.weightedTerm ((test * 2 + kind) * q.layers.size + j * NODES + i) t = ⟨c, left, viewed t (signal (image r t))⟩) :
        O.Carries (it.weighted.segment.signal ((test * 2 + kind) * q.layers.size + j * NODES + i)) fun half => a * (U half * f (image r half)) := by
      obtain ⟨V, split⟩ := split
      --> V : Mat
      --> split : ∀ r < n, (signal r).half = 0 ∧ O.Carries (signal r) (V r) ∧ f r = ∑ half ∈ range 2, V (image r half) half
      refine (weighted.sum (U := fun t half => a * U half * V (image r t) ((t + half) % 2)) run.mono halves.has (inside lt hi hj) ?_).congr ?_ <;> simp only [e, place _ hi hj, halved, le, if_true, indices, ← range_eq_Ico, mem_range]
      --> ⊢ ∀ t < 2, { coefficient := c, left := left, right := viewed t (signal (image r t)) }.Means 1 L O fun half => a * U half * V (image r t) ((t + half) % 2)
      · exact fun t two => (split _ (mirrors.lt hr two)).elim fun right carries => .product means earlier (carries.1.viewed right t) zero
      --> ⊢ ∀ half < 2, ∑ t ∈ range 2, a * U half * V (image r t) ((t + half) % 2) = a * (U half * f (image r half))
      intro half two
      --> half : ℕ;  two : half < 2
      rw [(split _ (mirrors.lt hr two)).2.2, ← mul_sum, mul_assoc]
      --> ⊢ a * (U half * ∑ i ∈ range 2, V (image r i) ((i + half) % 2)) = a * (U half * ∑ half_1 ∈ range 2, V (image (image r half) half_1) half_1)
      obtain rfl | rfl := two_cases two <;> simp [sum_range_succ, mirrors.zero, mirrors.closed, mirrors.back, hr, add_comm]
    obtain rfl | rfl := two_cases lt
    --> lt : 0 < 2
    --> row : ∀ {n : ℕ} {image : ℕ → ℕ → ℕ} {signal : ℕ → Signal} {f : ℕ → ℝ} {r : ℕ} {c : Coefficient} {a : ℝ} {left : Signal} {U : ℕ → ℝ}, O.Split n image signal f → Mirrors n image → r < n → c.Means a → L.Carries left U → left.half = 0 → (∀ (t : ℕ), it.weightedTerm ((test * 2 + 0) * q.layers.size + j * 256 + i) t = …) → O.Carries (it.weighted.segment.signal ((test * 2 + 0) * q.layers.size + j * 256 + i)) …
    --> ⊢ O.Carries ((fun i j => it.weighted.segment.signal ((test * 2 + 0) * q.layers.size + j * 256 + i)) i j) fun half => W 0 (q.layers.mirror i half) (q.layers.mirror j half)
    · have faces : q.faces (i * q.layers.leaves + j) < 32 ∧ q.faces (i * q.layers.leaves + j) ≠ 1 := by
        have := And.intro hq.layers.small (sum_le_card_nsmul (range q.layers.height) (fun z => isBroken q.layers q.twist (i * q.layers.leaves + j) z) 1 fun _ _ => Nat.le_of_lt_succ (mod_two _))
        --> this : (8 ≤ q.layers.height - 8 ∧ q.layers.height - 8 ≤ 10) ∧ ∑ z ∈ range q.layers.height, isBroken q.layers q.twist (i * q.layers.leaves + j) z ≤ #(range q.layers.height) • 1
        rw [card_range, smul_eq_mul] at this
        --> this : … ∧ … ≤ q.layers.height * 1
        rw [hq.faces]
        --> ⊢ (∑ z ∈ range q.layers.height, isBroken q.layers q.twist (i * q.layers.leaves + j) z) / 2 * 2 < 32 ∧ (∑ z ∈ range q.layers.height, isBroken q.layers q.twist (i * q.layers.leaves + j) z) / 2 * 2 ≠ 1
        omega
      have means := (weights.stores faces.1).means
      --> means : (it.weights.numbers.number (q.faces (i * q.layers.leaves + j))).Means (if q.faces (i * q.layers.leaves + j) = 1 then -kappa / 2 else bondPower (q.faces (i * q.layers.leaves + j)))
      rw [if_neg faces.2, bondPower_eq] at means
      --> means : (it.weights.numbers.number (q.faces (i * q.layers.leaves + j))).Means (X ^ q.faces (i * q.layers.leaves + j))
      simp only [W, if_true, ← mirrorColumn_pair hj]
      --> ⊢ O.Carries (it.weighted.segment.signal …) fun half => X ^ q.faces (mirrorColumn q.layers (i * q.layers.leaves + j) half) * ((if test = 0 then 1 else η (mirrorColumn q.layers (i * q.layers.leaves + j) half)) * P (mirrorColumn q.layers (i * q.layers.leaves + j) half))
      refine (row (left := if test = 0 then constant ONE else field (i * q.layers.leaves + j)) (U := fun half => if test = 0 then 1 else η (mirrorColumn q.layers (i * q.layers.leaves + j) half))
        columns hq.layers.columns (hq.column_lt hi hj) means ?_ ?_ fun t => ?_).congr fun half two => by rw [hq.symmetric _ (hq.column_lt hi hj) half two]
      --> ⊢ L.Carries (if test = 0 then constant 32768 else field (i * q.layers.leaves + j)) fun half => if test = 0 then 1 else …
      · split_ifs
        --> h✝ : test = 0  ⊢ L.Carries (constant 32768) fun half => 1
        exacts [given.constant 0 two_pos, by simpa only [mirrorColumn_pair hj] using (fields i hi j hj).2 le]
      --> ⊢ (if test = 0 then constant 32768 else field (i * q.layers.leaves + j)).half = 0
      · split_ifs
        --> h✝ : test = 0  ⊢ (constant 32768).half = 0
        exacts [rfl, (fields i hi j hj).1]
      --> t : ℕ
      --> ⊢ it.weightedTerm … t = { coefficient := it.weights.numbers.number (q.faces (i * q.layers.leaves + j)), left := if test = 0 then constant 32768 else field (i * q.layers.leaves + j), right := viewed t (either (test = 0) (products.cubes.segment.signal (mirrorColumn q.layers (i * q.layers.leaves + j) t)) (products.squares.segment.signal (mirrorColumn q.layers (i * q.layers.leaves + j) t))) }
      · simp only [term, place _ hi hj, divmod hi, divmod lt, either_eq]
        obtain rfl | rfl := two_cases two <;> simp
    --> lt : 1 < 2
    --> row : ∀ {n : ℕ} {image : ℕ → ℕ → ℕ} {signal : ℕ → Signal} {f : ℕ → ℝ} {r : ℕ} {c : Coefficient} {a : ℝ} {left : Signal} {U : ℕ → ℝ}, O.Split n image signal f → Mirrors n image → r < n → c.Means a → L.Carries left U → left.half = 0 → (∀ (t : ℕ), it.weightedTerm ((test * 2 + 1) * q.layers.size + j * 256 + i) t = …) → O.Carries (it.weighted.segment.signal ((test * 2 + 1) * q.layers.size + j * 256 + i)) …
    --> ⊢ O.Carries ((fun i j => it.weighted.segment.signal ((test * 2 + 1) * q.layers.size + j * 256 + i)) i j) fun half => W 1 (q.layers.mirror i half) (q.layers.mirror j half)
    · refine (row (r := j * NODES + i) slices hq.layers.slices (by omega) (weights.stores (k := 1) (by decide)).means (given.constant 1 lt) rfl fun t => ?_).congr fun half _ => ?_
      --> t : ℕ
      --> ⊢ it.weightedTerm … t = { coefficient := it.weights.numbers.number 1, left := constant (32768 + 1 * 128), right := viewed t (products.segment.signal (2 * mirrorSlice q.layers (j * 256 + i) t + test)) }
      · simp only [term, place _ hi hj, divmod hi, divmod lt, either_eq, one_ne_zero, if_false, show test * 2 + 1 ≠ 2 by omega]
      --> half : ℕ;  x✝ : half < 2
      --> ⊢ (if 1 = 1 then -kappa / 2 else bondPower 1) * (2 ^ 1 * S (mirrorSlice q.layers (j * 256 + i) half)) = …
      · simp only [W, one_ne_zero, if_true, if_false, mirrorSlice, divmod hi]
        --> ⊢ -kappa / 2 * (2 ^ 1 * S (q.layers.mirror j half * 256 + q.layers.mirror i half)) = -(kappa * S (q.layers.mirror j half * 256 + q.layers.mirror i half))
        ring
  have second {kind} (lt : kind < 2) : O.Halved q.layers (fun i j => it.near.segment.signal ((test * 2 + kind) * q.layers.size + j * NODES + i)) fun i j => ∑ l ∈ range NODES, rotation.near kind i l * W kind l j := by
    refine fun i hi j hj => ⟨near.half _, fun le => ?_⟩
    --> i : ℕ;  hi : i < 256;  j : ℕ;  hj : j < q.layers.leaves;  le : i ≤ q.layers.mirror i 1
    --> ⊢ O.Carries (… i j) fun half => (fun i j => …) (q.layers.mirror i half) (q.layers.mirror j half)
    refine (near.carries (g := rotation.near kind i) (U := fun l half => W kind (q.layers.mirror l half) (q.layers.mirror j half)) run.mono (inside lt hi hj) ?_).congr ?_ <;>
      simp only [nearWidth, halved, place _ hi hj, divmod lt, le, if_true]
    --> ⊢ ∀ t < 256, (q.near.factor kind i t).Means (rotation.near kind i t) ∧ O.Carries (it.source (… + t)) fun half => W kind (q.layers.mirror t half) (q.layers.mirror j half)
    · exact fun l hl => ⟨(rotation.ofNear.stores _ lt _ hi _ hl).means, by simpa only [source, place _ hl hj, divmod hl] using (first lt).carries hq.layers hl hj⟩
    --> ⊢ ∀ half < 2, ∑ x ∈ range 256, rotation.near kind i x * W kind (q.layers.mirror x half) (q.layers.mirror j half) = ∑ l ∈ range 256, rotation.near kind (q.layers.mirror i half) l * W kind l (q.layers.mirror j half)
    · exact fun half two => hq.layers.near.sum_mul two (fun l hl => rotation.ofNear.commutes kind i hi l hl half two) (W kind · _)
  have third : O.Halved q.layers (fun i j => it.far.segment.signal (test * q.layers.size + i * q.layers.leaves + j))
      fun i j => ∑ kind ∈ range 2, ∑ k ∈ range q.layers.leaves, rotation.far kind j k * ∑ l ∈ range NODES, rotation.near kind i l * W kind l k := by
    refine fun i hi j hj => ⟨far.half _, fun le => ?_⟩
    --> i : ℕ;  hi : i < 256;  j : ℕ;  hj : j < q.layers.leaves;  le : i ≤ q.layers.mirror i 1
    --> ⊢ O.Carries (… i j) fun half => (fun i j => …) (q.layers.mirror i half) (q.layers.mirror j half)
    have spot {j} (hj : j < q.layers.leaves) : letI row := test * q.layers.size + i * q.layers.leaves + j; row / q.layers.size = test ∧ row / q.layers.leaves = test * NODES + i ∧ row % q.layers.leaves = j :=
      ⟨add_assoc _ _ j ▸ (divmod (hq.column_lt hi hj) _).1, (pair_eq hj).1 (by rw [size]; /-> hj✝ : j✝ < q.layers.leaves  ⊢ test * (256 * q.layers.leaves) + i * q.layers.leaves + j = (test * 256 + i) * q.layers.leaves + j -/ ring)⟩
    refine (far.carries (g := fun t => rotation.far (t % 2) j (t / 2)) (U := fun t half => ∑ l ∈ range NODES, rotation.near (t % 2) (q.layers.mirror i half) l * W (t % 2) l (q.layers.mirror (t / 2) half))
      run.mono ((add_assoc _ _ j).trans_lt (pair_lt two (hq.column_lt hi hj))) ?_).congr ?_ <;> simp only [gate, halved, spot hj, divmod hi, le, if_true, mul_comm 2]
    --> ⊢ ∀ t < q.layers.leaves * 2, (q.far.factor (t % 2) j (t / 2)).Means (rotation.far (t % 2) j (t / 2)) ∧ O.Carries (it.node ((test * 256 + i) * (q.layers.leaves * 2) + t)) fun half => ∑ l ∈ range 256, rotation.near (t % 2) (q.layers.mirror i half) l * W (t % 2) l (q.layers.mirror (t / 2) half)
    · intro t ht
      --> t : ℕ;  ht : t < q.layers.leaves * 2
      obtain ⟨k, hk, kind, lt, rfl⟩ := unpair ht
      --> k : ℕ;  hk : k < q.layers.leaves;  kind : ℕ;  lt : kind < 2;  ht : k * 2 + kind < q.layers.leaves * 2
      --> ⊢ (q.far.factor ((k * 2 + kind) % 2) j ((k * 2 + kind) / 2)).Means (rotation.far ((k * 2 + kind) % 2) j ((k * 2 + kind) / 2)) ∧ O.Carries (it.node (… + (k * 2 + kind))) fun half => ∑ l ∈ range 256, rotation.near ((k * 2 + kind) % 2) (q.layers.mirror i half) l * W ((k * 2 + kind) % 2) l (q.layers.mirror ((k * 2 + kind) / 2) half)
      rw [show (test * NODES + i) * _ + _ = (test * q.layers.size + i * q.layers.leaves + k) * 2 + kind by rw [size]; /-> ⊢ … = (test * (256 * q.layers.leaves) + i * q.layers.leaves + k) * 2 + kind -/ ring]
      --> ⊢ … ∧ O.Carries (it.node ((test * q.layers.size + i * q.layers.leaves + k) * 2 + kind)) …
      simp only [node, divmod lt, spot hk, divmod hi]
      --> ⊢ (q.far.factor kind j k).Means (rotation.far kind j k) ∧ O.Carries (it.near.segment.signal ((test * 2 + kind) * q.layers.size + k * 256 + i)) fun half => ∑ x ∈ range 256, rotation.near kind (q.layers.mirror i half) x * W kind x (q.layers.mirror k half)
      exact ⟨(rotation.ofFar.stores _ lt _ hj _ hk).means, (second lt i hi k hk).2 le⟩
    --> ⊢ ∀ half < 2, ∑ x ∈ range (q.layers.leaves * 2), rotation.far (x % 2) j (x / 2) * ∑ l ∈ range 256, rotation.near (x % 2) (q.layers.mirror i half) l * W (x % 2) l (q.layers.mirror (x / 2) half) = ∑ kind ∈ range 2, ∑ k ∈ range q.layers.leaves, rotation.far kind (q.layers.mirror j half) k * ∑ l ∈ range 256, rotation.near kind (q.layers.mirror i half) l * W kind l k
    · refine fun half two => (sum_pairs ..).trans (sum_comm.trans (sum_ext fun kind lt => ?_))
      --> half : ℕ;  two : half < 2;  kind : ℕ;  lt : kind < 2
      --> ⊢ ∑ x ∈ range q.layers.leaves, rotation.far ((x * 2 + kind) % 2) j ((x * 2 + kind) / 2) * ∑ l ∈ range 256, rotation.near ((x * 2 + kind) % 2) (q.layers.mirror i half) l * W ((x * 2 + kind) % 2) l (q.layers.mirror ((x * 2 + kind) / 2) half) = …
      simpa only [divmod lt] using hq.layers.far.sum_mul two (fun l hl => rotation.ofFar.commutes kind j hj l hl half two) fun k => ∑ l ∈ range NODES, rotation.near kind (q.layers.mirror i half) l * W kind l k
  rw [output]
  --> ⊢ O.Carries (halvedSignal q.layers (fun i j => it.far.segment.signal (test * q.layers.size + i * q.layers.leaves + j)) (r / q.layers.leaves) (r % q.layers.leaves)) …
  refine ((hq.layers.column_lt hr).elim (third.carries hq.layers)).congr fun half two => ?_
  --> half : ℕ;  two : half < 2
  --> ⊢ ∑ kind ∈ range 2, ∑ k ∈ range q.layers.leaves, rotation.far kind (q.layers.mirror (r % q.layers.leaves) half) k * ∑ l ∈ range 256, rotation.near kind (q.layers.mirror (r / q.layers.leaves) half) l * W kind l k = …
  rw [Site.Rotation.back, hq.layers.product_smul, sum_range_succ, sum_range_one, hq.sum_columns, sum_comm, sub_eq_add_neg]
  simp only [W, Layers.product, hq.layers.mirrorColumn_eq hr two, one_ne_zero, if_true, if_false, mul_neg, sum_neg_distrib, smul_eq_mul, add_left_inj]
  exact sum_ext fun k hk => (mul_sum ..).trans (sum_ext fun l hl => by simp only [divmod hk, divmod hl]; /-> k : ℕ;  hk : k < q.layers.leaves;  l : ℕ;  hl : l < 256  ⊢ (long) -/ ring)

/-- Test 0 has no second slice, so only `t = 0` contributes. -/
def Site.factor (q : Site) (test r t : ℕ) : ℝ := if test = 0 then if t = 0 then 1 else 0 else q.Q r t

def Site.Rotation.residual (it : q.Rotation) (kappa : ℝ) (test : ℕ) (F : ℕ → Matrix v.states v.states ℝ) (r t : ℕ) : Matrix v.states v.states ℝ := letI C := v.C q.layers
  it.back kappa (fun r => q.factor test r t • F r) (fun s => if test = 0 then if t = 0 then C * v.B q.layers s * C else 0 else C * v.B q.layers s * (C⁻¹ * C⁻¹) * (v.B q.layers t * C)) r

def View.power (v : View) (q : Site) (test r : ℕ) : Matrix v.states v.states ℝ := v.G q r * (if test = 0 then v.G q r else 1) * v.G q r

def stress (emphasis : ℕ → ℕ) (test r : ℕ) : ℝ := √(cap 0 (if test = 0 then emphasis r else 0))

lemma stress_sq : stress emphasis test r ^ 2 = cap 0 (if test = 0 then emphasis r else 0) := Real.sq_sqrt cap_nn

lemma Site.Ok.size_pos (h : q.Ok) : 0 < q.layers.size := by have := h.layers.sizes; omega

lemma Site.Rotation.dot_residual (it : q.Rotation) (hq : q.Ok) (F) : ∑ t ∈ range q.layers.size, (if test = 0 then 1 else y t) * x' ⬝ᵥ it.residual kappa test F r t *ᵥ x =
    it.back kappa (fun r => (if test = 0 then 1 else q.field y r) * x' ⬝ᵥ F r *ᵥ x) (fun s => v.partner q.layers x y test ⬝ᵥ v.B q.layers s *ᵥ v.C q.layers *ᵥ x') r := by
  have swap (s x y) : x ⬝ᵥ v.B q.layers s *ᵥ v.C q.layers *ᵥ y = y ⬝ᵥ v.C q.layers *ᵥ v.B q.layers s *ᵥ x := by
    rw [mulVec_mulVec, mulVec_mulVec, ← dotProduct_transpose_mulVec, transpose_mul, View.part_symm, View.part_symm]
  simp only [residual, back, sub_mulVec, sum_mulVec, smul_mulVec, dotProduct_sub, dotProduct_sum, dotProduct_smul, smul_eq_mul, swap _ _ x', View.partner, Site.factor]
  by_cases e : test = 0 <;> simp only [e, if_true, if_false]
  --> e : test = 0  ⊢ (long)
  · rw [sum_only hq.size_pos fun _ _ ne => by simp [ne]]
    simp [mul_assoc]
  --> e : ¬test = 0  ⊢ (long)
  · simp only [← mulVec_mulVec, mulVec_sum, mulVec_smul, dotProduct_sum, dotProduct_smul, Site.field, smul_eq_mul, mul_sub, sum_sub_distrib, mul_sum, sum_mul]
    congr 1 <;> rw [sum_comm] <;> congr! 2 <;> ring

lemma Fraction.top_near (k : ℕ) : Lev 2 53248 (k / 2 ^ 31 - 1 - real ⟨k, 0, 0⟩) := (Lev.dyadic 416).neg.cast <| by
  --> ⊢ -dyadic 416 = ↑k / 2 ^ 31 - 1 - { top := k, middle := 0, bottom := 0 }.real
  rw [real, nat, dyadic_inv 416 96]
  --> ⊢ -(1 / 2 ^ 96) = ↑k / 2 ^ 31 - 1 - ((2 * ↑((….top * 4294967296 + { top := k, middle := 0, bottom := 0 }.middle) * 4294967296 + { top := k, middle := 0, bottom := 0 }.bottom) + 1) / 2 ^ 96 - 1)
  push_cast
  --> ⊢ -(1 / 2 ^ 96) = ↑k / 2 ^ 31 - 1 - ((2 * ((↑k * 4294967296 + 0) * 4294967296 + 0) + 1) / 2 ^ 96 - 1)
  ring

lemma inputSignal_eq (lt : k < LEVELS) (i) : letI s := inputSignal k i; rangeOf s.info = k ∧ errorOf s.info = k - 12288 ∧ s.id = i ∧ s.half = 0 := by
  have fields {e} (small : e < LEVELS) : letI s := Signal.mk (k * LEVELS + e) i 0; rangeOf s.info = k ∧ errorOf s.info = e ∧ s.id = i ∧ s.half = 0 := by
    simp only [rangeOf, errorOf, divmod small, Nat.mod_eq_of_lt lt, and_self]
  delta inputSignal
  --> ⊢ rangeOf { info := k * 65536 + (k - 12288), id := i, half := 0 }.info = k ∧ errorOf { info := k * 65536 + (k - 12288), id := i, half := 0 }.info = k - 12288 ∧ { info := k * 65536 + (k - 12288), id := i, half := 0 }.id = i ∧ { info := k * 65536 + (k - 12288), id := i, half := 0 }.half = 0
  exact fields (by omega)

namespace Circuit.Ok
variable {it : Circuit} {given : ℕ → ℕ → ℕ → ℕ} (h : it.Ok q tensor v metric kappa emphasis tuning) (hq : q.Ok) (hv : v.Ok q.layers) (rotation : q.Rotation)
  (splits : ∀ p < v.pairs, it.middle.near.fibres.Splits q v p)

def form (test : ℕ) : ℕ → Matrix v.states v.states ℝ := h.tree.form (if test = 0 then h.middle.matrix h.tree else h.products.diagonal h.tree)

include h

lemma ordered : it.field.segment ≤ it.edges.segment ∧ it.edges.segment ≤ it.middle.segment ∧ it.middle.segment ≤ it.products.segment ∧ it.products.segment ≤ it.back.segment := by
  have : _ ∧ _ ∧ _ ∧ _ ∧ _ ∧ _ ∧ _ ∧ _ := ⟨h.edges.ordered, h.tree.le, h.middle.le, h.products.ordered, h.back.weighted.le, h.back.near.le, h.back.far.le, h.back.segment⟩
  refine ⟨?_, ?_, ?_, ?_⟩ <;> order

lemma inputs_le : it.inputs ≤ it.middle.segment.rows ∧ it.inputs ≤ it.back.segment.rows :=
  have ⟨first, second, third, fourth⟩ := h.ordered
  have le := h.field.le.trans (first.trans second)
  ⟨le.1, (le.trans (third.trans fourth)).1⟩

lemma input (ok : machine.Ok it.program given) (inside : lane < LANES) (lt : i < it.inputs) (small : ∀ half, given i lane half < TOP) (short : k < LEVELS) :
    (machine.reading it.program lane LANES).Carries (inputSignal k i) fun half => lowLevel k * (given i lane half / 2 ^ 31 - 1) := fun half two => by
  --> ⊢ Lev 1 (errorOf (inputSignal k i).info) ((fun half => lowLevel k * (↑(given i lane half) / 2 ^ 31 - 1)) half - (machine.reading it.program lane 8).value (inputSignal k i) half)
  obtain ⟨range, error, id, own⟩ := inputSignal_eq short i
  --> range : rangeOf (inputSignal k i).info = k;  error : errorOf (inputSignal k i).info = k - 12288
  --> id : (inputSignal k i).id = i;  own : (inputSignal k i).half = 0
  rw [Reading.value, range, error, id, own, zero_add, Nat.mod_eq_of_lt two, ← mul_sub, show Reading.read .. = _ from congrArg Fraction.real (ok.input h.program lt h.inputs_le inside two small)]
  --> ⊢ Lev 1 (k - 12288) (lowLevel k * (↑(given i lane half) / 2 ^ 31 - 1 - { top := given i lane half, middle := 0, bottom := 0 }.real))
  exact ((Lev.low k).mul (Fraction.top_near _)).mono (by linarith only [le_tsub_add (b := k) (a := 12288)])

include hq hv splits

theorem carries {views} (hc : metric.corner.Ok views) (e : views 0 = v) (pos : (v.C q.layers).PosDef) (ok : machine.Ok it.program given) (inside : couple < COUPLES)
    (earlier : (machine.reading it.program (laneOf couple 0) LANES).Probes q v metric.level x y) (later : (machine.reading it.program (laneOf couple 1) LANES).Probes q v metric.level x' y')
    (two : test < 2) (hr : r < q.layers.size) : letI output := it.back.output test r
    Lev 1 (errorOf output.info) (∑ t ∈ range q.layers.size, (if test = 0 then 1 else y t) * x' ⬝ᵥ rotation.residual kappa test (h.form test) r t *ᵥ x - (machine.reading it.program couple COUPLES).value output 0) := by
  have := And.intro h.field.le h.ordered
  --> this : { rows := it.inputs, words := 0, describe := fun wanted x => 0, signal := constant } ≤ it.field.segment ∧ it.field.segment ≤ it.edges.segment ∧ it.edges.segment ≤ it.middle.segment ∧ it.middle.segment ≤ it.products.segment ∧ it.products.segment ≤ it.back.segment
  have lanes {lane} (lt : lane < LANES) : letI R := machine.reading it.program lane LANES; Parallel R R ⟨it.inputs, 0, fun _ _ => 0, constant⟩ it.middle.segment :=
    ok.executes h.program (by order) le_rfl lt (by simp +contextual) rfl (by simp)
  obtain ⟨first, second⟩ := (laneOf_lt _ inside).imp lanes lanes
  --> first : Parallel (machine.reading it.program (laneOf couple 0) 8) (machine.reading it.program (laneOf couple 0) 8) { rows := it.inputs, words := 0, describe := fun x x_1 => 0, signal := constant } it.middle.segment
  --> second : Parallel (machine.reading it.program (laneOf couple 1) 8) (machine.reading it.program (laneOf couple 1) 8) { rows := it.inputs, words := 0, describe := fun x x_1 => 0, signal := constant } it.middle.segment
  have coupled {styles right stride} := ok.executes (styles := styles) (right := right) (rightStride := stride) (earlier := laneOf couple 0) h.program le_rfl h.inputs_le.1 inside (fun _ le _ => (if_neg le.not_gt).symm) rfl
  --> coupled : ∀ {styles : Finset ℕ} {right stride : ℕ}, (∀ style ∈ styles, (right = if style = 2 then laneOf couple 1 else couple) ∧ stride = if style = 2 then 8 else 28) → Executes styles (machine.reading it.program (laneOf couple 0) 8) (machine.reading it.program right stride) (machine.reading it.program couple 28) it.middle.segment it.back.segment
  have crossed := (coupled (styles := {CROSSED}) (right := laneOf couple 1) (stride := LANES) (by simp)).mono (segment := it.products.segment) le_rfl
  --> crossed : Executes {2} (machine.reading it.program (laneOf couple 0) 8) (machine.reading it.program (laneOf couple 1) 8) (machine.reading it.program couple 28) it.middle.segment it.products.segment
  rw [rotation.dot_residual hq]
  --> ⊢ Lev 1 … (rotation.back kappa (fun r => (if test = 0 then 1 else q.field y r) * x' ⬝ᵥ h.form test r *ᵥ x) (fun s => v.partner q.layers x y test ⬝ᵥ v.B q.layers s *ᵥ v.C q.layers *ᵥ x') r - …)
  refine (h.back.carries (P := fun r => x' ⬝ᵥ h.form test r *ᵥ x) hq rotation (coupled (by simp)).mono earlier (h.field.halved hq first.mono earlier) ?_
    (h.products.split_slices hv h.edges crossed second.mono later two (h.edges.partners hv first.mono earlier hc e pos test)) two hr 0 two_pos).cast (by simp only [hq.layers.columns.zero hr])
  --> ⊢ ….Split q.layers.size (mirrorColumn q.layers) (fun r => either (test = 0) (it.products.cubes.segment.signal r) (it.products.squares.segment.signal r)) fun r => x' ⬝ᵥ h.form test r *ᵥ x
  simp only [either_eq, form]
  --> ⊢ … q.layers.size (mirrorColumn q.layers) (fun r => if test = 0 then it.products.cubes.segment.signal r else it.products.squares.segment.signal r) fun r => x' ⬝ᵥ ⋯.form (if test = 0 then ⋯.matrix ⋯ else ⋯.diagonal ⋯) r *ᵥ x
  split_ifs
  --> h✝ : test = 0
  --> ⊢ … q.layers.size (mirrorColumn q.layers) (fun r => it.products.cubes.segment.signal r) fun r => x' ⬝ᵥ ⋯.form (⋯.matrix ⋯) r *ᵥ x
  · exact h.products.split_cubes h.tree hq hv crossed ⟨first.mono, earlier.vector⟩ ⟨second.mono, later.vector⟩ h.middle hv.graph.choose_spec splits
  --> h✝ : ¬test = 0
  --> ⊢ … q.layers.size (mirrorColumn q.layers) (fun r => …) fun r => x' ⬝ᵥ ⋯.form (⋯.diagonal ⋯) r *ᵥ x
  · exact h.products.split_squares h.tree hq hv crossed ⟨first.mono, earlier.vector⟩ ⟨second.mono, later.vector⟩ h.middle

theorem le_bias : (l2 (range q.layers.size ×ˢ range q.layers.size) fun p =>
    stress emphasis test p.1 * sandwich (v.scales metric.level) (rotation.residual kappa test (v.power q test) p.1 p.2 - rotation.residual kappa test (h.form test) p.1 p.2)) ≤ it.bias test := by
  rw [h.bias]
  --> ⊢ … ≤ √(if test = 0 then it.lost else it.lost / lowLevel (tuning 7))
  apply Real.sqrt_le_sqrt
  --> ⊢ ∑ i ∈ range q.layers.size ×ˢ range q.layers.size, ‖(fun p => …) i‖ ^ 2 ≤ if test = 0 then it.lost else it.lost / lowLevel (tuning 7)
  trans ∑ r ∈ range q.layers.size, cap 1 (it.masses.columns.weight r) * sandwich (v.scales metric.level) (v.power q test r - h.form test r) ^ 2
  --> ⊢ … ≤ ∑ r ∈ range q.layers.size, cap 1 (it.masses.columns.weight r) * sandwich (v.scales metric.level) (v.power q test r - h.form test r) ^ 2
  · have one {r} (hr : r < q.layers.size) : ∑ t ∈ range q.layers.size, q.factor test r t ^ 2 = 1 := by
      by_cases e : test = 0
      --> e : test = 0
      exacts [by simp [Site.factor, e, hq.size_pos], by simpa [Site.factor, e, sq, gram] using hq.gram hr hr]
    have := sum_le_sum fun a (_ : a ∈ univ) => sum_le_sum fun b (_ : b ∈ univ) => sum_mono fun t (_ : t < q.layers.size) =>
      h.masses.columns.schur hq rotation.ofNear rotation.ofFar fun r => q.factor test r t * (v.scales metric.level a * (v.power q test r - h.form test r) a b * v.scales metric.level b)
    refine le_trans ?_ (this.trans_eq ?_) <;> simp only [sum_comm (s := univ) (t := range _), sum_product, Real.norm_eq_abs, sq_abs, mul_pow (stress ..), sandwich_sq, stress_sq] <;> rw [sum_comm]
    · simp only [← mul_sum]
      refine sum_mono fun t _ => sum_mono fun s _ => mul_le_mul (cap_le (by split_ifs <;> omega)) (le_of_eq ?_) (by nonneg) cap_nn
      --> t : ℕ;  x✝¹ : t < q.layers.size;  s : ℕ;  x✝ : s < q.layers.size  ⊢ (long)
      congr! 3
      --> x✝¹ : ↥v.states;  a✝¹ : x✝¹ ∈ univ;  x✝ : ↥v.states;  a✝ : x✝ ∈ univ  ⊢ (long)
      simp only [Site.Rotation.residual, Site.Rotation.back, sub_sub_sub_cancel_right]
      simp only [← sum_sub_distrib, ← smul_sub, Matrix.sum_apply, Matrix.smul_apply, smul_eq_mul, mul_sum, sum_mul]
      exact sum_ext fun _ _ => by ring
    --> ⊢ ∑ y ∈ range q.layers.size, ∑ x ∈ range q.layers.size, ∑ x_1, ∑ x_2, cap 1 (it.masses.columns.weight y) * (q.factor test y x * (v.scales metric.level x_1 * (v.power q test y - h.form test y) x_1 x_2 * v.scales metric.level x_2)) ^ 2 = ∑ x ∈ range q.layers.size, cap 1 (it.masses.columns.weight x) * ∑ a, ∑ b, (v.scales metric.level a * (v.power q test x - h.form test x) a b * v.scales metric.level b) ^ 2
    · exact sum_ext fun r hr => by simp only [mul_pow (q.factor ..), ← mul_sum, ← sum_mul, one hr, one_mul]
  --> ⊢ ∑ r ∈ range q.layers.size, cap 1 (it.masses.columns.weight r) * sandwich (v.scales metric.level) (v.power q test r - h.form test r) ^ 2 ≤ …
  have cubes := h.middle.sum_near h.tree h.masses hq hv.graph.choose_spec splits hv
  --> cubes : ∑ r ∈ range q.layers.size, cap 1 (it.masses.columns.weight r) * sandwich (v.scales metric.level) (v.G q r * v.G q r * v.G q r - ⋯.form (⋯.matrix ⋯) r) ^ 2 ≤ 4 * (it.tree.lost + it.middle.lost)
  have squares := h.products.sum_near h.tree h.masses hq hv
  --> squares : cap 1 (tuning 7) * ∑ r ∈ range q.layers.size, cap 1 (it.masses.columns.weight r) * sandwich (v.scales metric.level) (v.G q r * 1 * v.G q r - ⋯.form (⋯.diagonal ⋯) r) ^ 2 ≤ 4 * (it.tree.lost + lostBy it.products.squared 4 / 2)
  have nn (prune n) : 0 ≤ lostBy prune n := (realLevel_pos _).le
  have : 0 ≤ it.middle.lost := by rw [h.middle.lost]; /-> ⊢ 0 ≤ lostBy it.middle.near.bundles 4 + 5 * lostBy it.middle.near.strands 4 + 1.25 * (lostBy it.middle.sheaves 2 + lostBy it.middle.entries 4) -/ linarith only [nn it.middle.near.bundles 4, nn it.middle.near.strands 4, nn it.middle.sheaves 2, nn it.middle.entries 4]
  simp only [View.power, form, h.lost]
  --> ⊢ ∑ r ∈ range q.layers.size, cap 1 (it.masses.columns.weight r) * sandwich (v.scales metric.level) ((v.G q r * if test = 0 then v.G q r else 1) * v.G q r - ⋯.form (if test = 0 then ⋯.matrix ⋯ else ⋯.diagonal ⋯) r) ^ 2 ≤ if test = 0 then 4 * (it.tree.lost + it.middle.lost) + 2 * lostBy it.products.squared 4 else (4 * (it.tree.lost + it.middle.lost) + 2 * lostBy it.products.squared 4) / lowLevel (tuning 7)
  split_ifs
  --> h✝ : test = 0
  --> ⊢ ∑ x ∈ range q.layers.size, cap 1 (it.masses.columns.weight x) * sandwich (v.scales metric.level) (v.G q x * v.G q x * v.G q x - ⋯.form (⋯.matrix ⋯) x) ^ 2 ≤ …
  · linarith only [cubes, nn it.products.squared 4]
  --> h✝ : ¬test = 0
  --> ⊢ ∑ x ∈ range q.layers.size, cap 1 (it.masses.columns.weight x) * sandwich (v.scales metric.level) (v.G q x * 1 * v.G q x - ⋯.form (⋯.diagonal ⋯) x) ^ 2 ≤ …
  · grw [le_div_iff₀' (lowLevel_pos _), lowLevel_le (tuning _)]
    --> ⊢ cap 1 (tuning 7) * … ≤ 4 * (it.tree.lost + it.middle.lost) + 2 * lostBy it.products.squared 4
    linarith only [squares, this]

end Circuit.Ok

end
end Check
end

section -- P.Probes
/-! A probe is unlikely to find much less than the squared norm of a matrix. -/
namespace Check
open Finset MeasureTheory Chance Real Matrix Classical
noncomputable section
set_option maxHeartbeats 200000
set_option autoImplicit false

variable {ι ι' κ κ' κ'' : Type} [Fintype ι] [Fintype ι'] [Fintype κ] [Fintype κ'] [Fintype κ''] {b k u : ℕ} {share : ℝ} {W : ℕ → ℝ}

def binOf (x : ℝ) : ℕ := ⌊|x| * 2 ^ 17⌋₊ * 2 + if x < 0 then 1 else 0

def bins : Measure ℕ := normal.map binOf

lemma law_binOf : MeasurePreserving binOf normal bins :=
  ⟨.add (.mul_const (.nat_floor (by fun_prop)) 2) (.ite measurableSet_Iio measurable_const measurable_const), rfl⟩

instance : IsProbabilityMeasure bins := Measure.isProbabilityMeasure_map law_binOf.aemeasurable

lemma centre_near (x : ℝ) : |x - centre (binOf x)| ≤ 1 / 2 ^ 18 := by
  have near := And.intro (Nat.floor_le (a := |x| * 2 ^ 17) (by positivity)) (Nat.lt_floor_add_one (|x| * 2 ^ 17))
  --> near : ↑⌊|x| * 2 ^ 17⌋₊ ≤ |x| * 2 ^ 17 ∧ |x| * 2 ^ 17 < ↑⌊|x| * 2 ^ 17⌋₊ + 1
  rw [centre, dyadic_inv 494 18, binOf, abs_le]
  --> ⊢ -(1 / 2 ^ 18) ≤ x - (1 - ↑(2 * ((⌊|x| * 2 ^ 17⌋₊ * 2 + if x < 0 then 1 else 0) % 2))) * ↑((⌊|x| * 2 ^ 17⌋₊ * 2 + if x < 0 then 1 else 0) / 2 * 2 + 1) * (1 / 2 ^ 18) ∧ x - (1 - ↑(2 * ((⌊|x| * 2 ^ 17⌋₊ * 2 + if x < 0 then 1 else 0) % 2))) * ↑((⌊|x| * 2 ^ 17⌋₊ * 2 + if x < 0 then 1 else 0) / 2 * 2 + 1) * (1 / 2 ^ 18) ≤ 1 / 2 ^ 18
  generalize ⌊|x| * 2 ^ 17⌋₊ = n at *
  --> n : ℕ;  near : ↑n ≤ |x| * 2 ^ 17 ∧ |x| * 2 ^ 17 < ↑n + 1
  --> ⊢ -(1 / 2 ^ 18) ≤ x - (1 - ↑(2 * ((n * 2 + if x < 0 then 1 else 0) % 2))) * ↑((n * 2 + if x < 0 then 1 else 0) / 2 * 2 + 1) * (1 / 2 ^ 18) ∧ x - (1 - ↑(2 * ((n * 2 + if x < 0 then 1 else 0) % 2))) * ↑((n * 2 + if x < 0 then 1 else 0) / 2 * 2 + 1) * (1 / 2 ^ 18) ≤ 1 / 2 ^ 18
  split_ifs with c <;> push_cast [divmod one_lt_two, divmod two_pos]
  --> c : x < 0
  --> ⊢ -(1 / 2 ^ 18) ≤ x - (1 - 2) * (↑n * 2 + 1) * (1 / 2 ^ 18) ∧ x - (1 - 2) * (↑n * 2 + 1) * (1 / 2 ^ 18) ≤ 1 / 2 ^ 18
  · constructor <;> linarith [abs_of_neg c]
  --> c : ¬x < 0
  --> ⊢ -(1 / 2 ^ 18) ≤ x - (1 - 0) * (↑n * 2 + 1) * (1 / 2 ^ 18) ∧ x - (1 - 0) * (↑n * 2 + 1) * (1 / 2 ^ 18) ≤ 1 / 2 ^ 18
  · constructor <;> linarith [abs_of_nonneg (not_lt.1 c)]

lemma le_bins (b : ℕ) : exp (-((2 * (b / 2 : ℕ) + 1) / 2 ^ 19) ^ 2) * (1 - 1 / 2 ^ 38) / 2 ^ 18 / √π ≤ bins.real {b} := by
  rw [← law_binOf.measureReal_preimage MeasurableSet.of_discrete.nullMeasurableSet]
  --> ⊢ rexp (-((2 * ↑(b / 2) + 1) / 2 ^ 19) ^ 2) * (1 - 1 / 2 ^ 38) / 2 ^ 18 / √π ≤ normal.real (binOf ⁻¹' {b})
  refine le_trans (le_of_eq ?_) ((le_normal_Ioo (a := centre b / 2) (b := 1 / 2 ^ 19) (by simp)).trans (measureReal_mono fun x hx => ?_))
  --> ⊢ … = 2 * (1 / 2 ^ 19) * rexp (-(centre b / 2) ^ 2) * (1 - (1 / 2 ^ 19) ^ 2) / √π
  · rcases b.mod_two_eq_zero_or_one with e | e <;> rw [centre, dyadic_inv 494 18, e] <;> push_cast <;> ring_nf
  --> x : ℝ;  hx : x ∈ Set.Ioo (2 * (centre b / 2 - 1 / 2 ^ 19)) (2 * (centre b / 2 + 1 / 2 ^ 19))
  --> ⊢ x ∈ binOf ⁻¹' {b}
  have nn := (b / 2).cast_nonneg (α := ℝ)
  --> nn : 0 ≤ ↑(b / 2)
  suffices ⌊|x| * 2 ^ 17⌋₊ = b / 2 ∧ (if x < 0 then 1 else 0) = b % 2 by simp [binOf, this, Nat.div_add_mod']
  rw [Nat.floor_eq_iff (by positivity)]
  --> ⊢ (↑(b / 2) ≤ |x| * 2 ^ 17 ∧ |x| * 2 ^ 17 < ↑(b / 2) + 1) ∧ (if x < 0 then 1 else 0) = b % 2
  rcases b.mod_two_eq_zero_or_one with e | e <;> push_cast [centre, dyadic_inv 494 18, e, Set.mem_Ioo] at hx
  --> e : b % 2 = 0
  --> hx : 2 * ((1 - 0) * (↑(b / 2) * 2 + 1) * (1 / 2 ^ 18) / 2 - 1 / 2 ^ 19) < x ∧ x < 2 * ((1 - 0) * (↑(b / 2) * 2 + 1) * (1 / 2 ^ 18) / 2 + 1 / 2 ^ 19)
  · rw [abs_of_pos (by linarith), if_neg (by linarith)]
    --> ⊢ (↑(b / 2) ≤ x * 2 ^ 17 ∧ x * 2 ^ 17 < ↑(b / 2) + 1) ∧ 0 = b % 2
    exact ⟨⟨by linarith, by linarith⟩, e.symm⟩
  --> e : b % 2 = 1
  --> hx : 2 * ((1 - 2) * (↑(b / 2) * 2 + 1) * (1 / 2 ^ 18) / 2 - 1 / 2 ^ 19) < x ∧ x < 2 * ((1 - 2) * (↑(b / 2) * 2 + 1) * (1 / 2 ^ 18) / 2 + 1 / 2 ^ 19)
  · rw [abs_of_neg (by linarith), if_pos (by linarith)]
    --> ⊢ (↑(b / 2) ≤ -x * 2 ^ 17 ∧ -x * 2 ^ 17 < ↑(b / 2) + 1) ∧ 1 = b % 2
    exact ⟨⟨by linarith, by linarith⟩, e.symm⟩

namespace Gaussian.Ok
variable {it : Gaussian} (h : it.Ok)
include h

lemma weight_le (k : ℕ) : it.weight k ≤ it.weight 0 * exp (-(k * (k + 1)) / 2 ^ 36) := by
  induction k with
  --> ⊢ ↑(it.weight 0) ≤ ↑(it.weight 0) * rexp (-(↑0 * (↑0 + 1)) / 2 ^ 36)
  | zero => simp
  | succ k ih =>
    --> ih : ↑(it.weight k) ≤ ↑(it.weight 0) * rexp (-(↑k * (↑k + 1)) / 2 ^ 36)
    --> ⊢ ↑(it.weight (k + 1)) ≤ ↑(it.weight 0) * rexp (-(↑(k + 1) * (↑(k + 1) + 1)) / 2 ^ 36)
    rcases eq_or_ne (it.weight (k + 1)) 0 with zero | ne
    --> zero : it.weight (k + 1) = 0
    · rw [zero, Nat.cast_zero]; /-> ⊢ 0 ≤ ↑(it.weight 0) * rexp (-(↑(k + 1) * (↑(k + 1) + 1)) / 2 ^ 36) -/ positivity
    --> ne : it.weight (k + 1) ≠ 0
    have step : (it.weight (k + 1) + (2 * (k + 1) * it.weight k / (68719476736 + (k + 1)) : ℕ) + 1 : ℝ) = it.weight k := by
      have := h.weight (k + 1)
      --> this : it.weight (k + 1) = let previous := if 0 < k + 1 then it.weight (k + 1 - 1) else 0; if 0 < k + 1 then previous - (2 * (k + 1) * previous / (68719476736 + (k + 1)) + 1) else 19850656732453
      simp only [k.succ_pos, reduceIte, Nat.add_sub_cancel] at this
      --> this : it.weight (k + 1) = it.weight k - (2 * (k + 1) * it.weight k / (68719476736 + (k + 1)) + 1)
      norm_cast
      --> ⊢ it.weight (k + 1) + 2 * (k + 1) * it.weight k / (68719476736 + (k + 1)) + 1 = it.weight k
      omega
    have lt := (div_near (2 * (k + 1) * it.weight k) (b := 68719476736 + (k + 1)) (by omega)).2
    --> lt : ↑(2 * (k + 1) * it.weight k) + 1 ≤ (↑(2 * (k + 1) * it.weight k / (68719476736 + (k + 1))) + 1) * ↑(68719476736 + (k + 1))
    rw [show (_ / _ : ℕ) + (1 : ℝ) = it.weight k - it.weight (k + 1) from eq_sub_of_add_eq' ((add_assoc ..).symm.trans step)] at lt
    --> lt : ↑(2 * (k + 1) * it.weight k) + 1 ≤ (↑(it.weight k) - ↑(it.weight (k + 1))) * ↑(68719476736 + (k + 1))
    push_cast at lt ⊢
    --> lt : 2 * (↑k + 1) * ↑(it.weight k) + 1 ≤ (↑(it.weight k) - ↑(it.weight (k + 1))) * (68719476736 + (↑k + 1))
    --> ⊢ ↑(it.weight (k + 1)) ≤ ↑(it.weight 0) * rexp (-((↑k + 1) * (↑k + 1 + 1)) / 2 ^ 36)
    have small : (k + 1 : ℝ) / 2 ^ 35 < 2 := by nlinarith [(it.weight k).cast_nonneg (α := ℝ), show (0 : ℝ) ≤ it.weight (k + 1) * (68719476736 + (k + 1)) by positivity]
    grw [show -((k + 1) * (k + 1 + 1) : ℝ) / 2 ^ 36 = -(k * (k + 1)) / 2 ^ 36 - (k + 1) / 2 ^ 35 by ring, exp_sub, ← mul_div_assoc, ← ih, le_div_iff₀ (exp_pos _),
      exp_le_two_add_div_two_sub (by positivity) small, ← mul_div_assoc, div_le_iff₀ (by linarith)]
    --> ⊢ ↑(it.weight (k + 1)) * (2 + (↑k + 1) / 2 ^ 35) ≤ ↑(it.weight k) * (2 - (↑k + 1) / 2 ^ 35)
    linarith

lemma placed (hu : u < 9223372036854775808) : it.bin u < 2 * BINS ∧ it.bin u % 2 = u % 2 ∧ u / 2 ∈ members it.start (it.bin u / 2) := by
  have mono : Monotone it.start := monotone_nat_of_le_succ fun k => by simp [h.start (k + 1)]
  have top := h.normalised.1
  --> top : 4611686018427387904 < it.start 1048576
  have found {u low high} (le : it.start low ≤ u) (lt : u < it.start (high + 1)) (small : high ≤ BINS) (bound : u ≤ 4611686018427387904) :
      it.quantile u low high < BINS ∧ it.start (it.quantile u low high) ≤ u ∧ u < it.start (it.quantile u low high + 1) := by
    obtain ⟨-, passes, fails⟩ : Found low high (it.start · ≤ u) 1 (it.quantile u low high) := h.quantile .. ▸ search_found le (by omega)
    have := @mono (high + 1) (it.quantile u low high + 1)
    --> this : high + 1 ≤ it.quantile u low high + 1 → it.start (high + 1) ≤ it.start (it.quantile u low high + 1)
    exact ⟨mono.reflect_lt (by omega), passes, by omega⟩
  have guide (j) (le : j ≤ 131072) := h.guide j ▸ found (by simp [h.start 0]) ((mono (Nat.le_add_right BINS 1)).trans_lt' (by omega)) le_rfl (by omega : j * 35184372088832 ≤ _) (low := 0)
  --> guide : ∀ j ≤ 131072, it.guide j < 1048576 ∧ it.start (it.guide j) ≤ j * 35184372088832 ∧ j * 35184372088832 < it.start (it.guide j + 1)
  have low := guide (u / 70368744177664) (by omega)
  --> low : it.guide (u / 70368744177664) < 1048576 ∧ it.start (it.guide (u / 70368744177664)) ≤ u / 70368744177664 * 35184372088832 ∧ u / 70368744177664 * 35184372088832 < it.start (it.guide (u / 70368744177664) + 1)
  have high := guide (u / 70368744177664 + 1) (by omega)
  --> high : it.guide (u / 70368744177664 + 1) < 1048576 ∧ it.start (it.guide (u / 70368744177664 + 1)) ≤ (u / 70368744177664 + 1) * 35184372088832 ∧ (u / 70368744177664 + 1) * 35184372088832 < it.start (it.guide (u / 70368744177664 + 1) + 1)
  have := found (u := u / 2) (low.2.1.trans (by omega)) (high.2.2.trans_le' (by omega)) high.1.le (by omega)
  --> this : it.quantile (u / 2) (it.guide (u / 70368744177664)) (it.guide (u / 70368744177664 + 1)) < 1048576 ∧ it.start (it.quantile (u / 2) (it.guide (u / 70368744177664)) (it.guide (u / 70368744177664 + 1))) ≤ u / 2 ∧ u / 2 < it.start (it.quantile (u / 2) (it.guide (u / 70368744177664)) (it.guide (u / 70368744177664 + 1)) + 1)
  simp only [h.bin, mul_comm 2, divmod (u.mod_lt two_pos), mem_members, true_and]
  --> ⊢ it.quantile (u / 2) (it.guide (u / 70368744177664)) (it.guide (u / 70368744177664 + 1)) * 2 + u % 2 < 1048576 * 2 ∧ it.start (it.quantile (u / 2) (it.guide (u / 70368744177664)) (it.guide (u / 70368744177664 + 1))) ≤ u / 2 ∧ u / 2 < it.start (it.quantile (u / 2) (it.guide (u / 70368744177664)) (it.guide (u / 70368744177664 + 1)) + 1)
  omega

lemma law_bin (j b : ℕ) : law.real {d | it.bin (randint d j 9223372036854775808) = b} ≤ 1.0000000251 * bins.real {b} := by
  refine real_le ((law_randint_le j (n := 9223372036854775808) (f := fun u => (u / 2, u % 2)) (s := members it.start (b / 2) ×ˢ {b % 2}) (k := it.weight (b / 2))
    (fun _ _ _ _ e => by rw [Prod.mk_inj] at e; omega) (by simp [members, indices, spanOf, h.start (_ + 1)])).trans ?_) fun d (hd : _ = _) => ?_
  --> ⊢ ↑(it.weight (b / 2)) / ↑9223372036854775808 ≤ 1.0000000251 * bins.real {b}
  · have peak := (le_div_iff₀ (by positivity)).2 h.normalised.2
    --> peak : ↑(it.weight 0) ≤ 1.000000025 * ↑35184372088832 / √π
    grw [← le_bins, h.weight_le, peak, show -((b / 2 : ℕ) * ((b / 2 : ℕ) + 1) : ℝ) / 2 ^ 36 = -((2 * (b / 2 : ℕ) + 1) / 2 ^ 19) ^ 2 + 1 / 2 ^ 38 by ring, exp_add,
      exp_le_two_add_div_two_sub (x := 1 / 2 ^ 38) (by simp) (by norm_num)]
    --> ⊢ 1.000000025 * ↑35184372088832 / √π * (rexp (-((2 * ↑(b / 2) + 1) / 2 ^ 19) ^ 2) * ((2 + 1 / 2 ^ 38) / (2 - 1 / 2 ^ 38))) / ↑9223372036854775808 ≤ 1.0000000251 * (rexp (-((2 * ↑(b / 2) + 1) / 2 ^ 19) ^ 2) * (1 - 1 / 2 ^ 38) / 2 ^ 18 / √π)
    field_simp
    --> ⊢ 1.000000025 * ↑35184372088832 * 2 ^ 56 * (2 ^ 39 + 1) ≤ (2 ^ 39 - 1) * ↑9223372036854775808 * 1.0000000251 * (2 ^ 38 - 1)
    norm_num
  --> d : Draw;  hd : it.bin (randint d j 9223372036854775808) = b
  --> ⊢ d ∈ {d | (randint d j 9223372036854775808 / 2, randint d j 9223372036854775808 % 2) ∈ members it.start (b / 2) ×ˢ {b % 2}}
  · have := (h.placed (randint_lt d j (by decide))).2
    --> this : it.bin (randint d j 9223372036854775808) % 2 = randint d j 9223372036854775808 % 2 ∧ randint d j 9223372036854775808 / 2 ∈ members it.start (it.bin (randint d j 9223372036854775808) / 2)
    rw [hd] at this
    --> this : b % 2 = randint d j 9223372036854775808 % 2 ∧ randint d j 9223372036854775808 / 2 ∈ members it.start (b / 2)
    exact mem_product.2 ⟨this.2, mem_singleton.2 this.1.symm⟩

end Gaussian.Ok

abbrev probes (ι : Type) [Fintype ι] : Measure (ι → ℕ) := .pi fun _ => bins

/-- A constant plus a sum of squares, whose mean is twice `mean`. -/
def IsLimit (limit : (ι → ℝ) → ℝ) (mean : ℝ) : Prop := ∃ l : Option ι → ℝ, 0 ≤ l ∧ (∀ x, limit x = form l x) ∧ mean = ∑ k, l k

namespace IsLimit
variable {f g : (ι → ℝ) → ℝ} {a c : ℝ}

lemma square (k : Option ι) : IsLimit (square k) 1 := ⟨Pi.single k 1, by simp, by simp [-Fintype.sum_option, form, Pi.single_apply]⟩

lemma add : IsLimit f a → IsLimit g c → IsLimit (fun x => f x + g x) (a + c)
  | ⟨l, hl⟩, ⟨m, hm⟩ => ⟨l + m, add_nonneg hl.1 hm.1, by simp [-Fintype.sum_option, hl, hm, form, add_mul, sum_add_distrib]⟩

lemma mul (nn : 0 ≤ c) : IsLimit f a → IsLimit (c * f ·) (c * a)
  | ⟨l, hl⟩ => ⟨c • l, smul_nonneg nn hl.1, by simp [-Fintype.sum_option, hl, form, mul_sum, mul_assoc]⟩

lemma sum {f : ℕ → (ι → ℝ) → ℝ} {a : ℕ → ℝ} (h : ∀ k, IsLimit (f k) (a k)) : ∀ n, IsLimit (∑ k ∈ range n, f k ·) (∑ k ∈ range n, a k)
  | 0 => ⟨0, by simp [form]⟩
  | n + 1 => by simpa only [sum_range_succ] using (sum h n).add (h n)

lemma nn : IsLimit f a → ∀ x, 0 ≤ f x
  | ⟨_, nn, e, _⟩, x => e x ▸ sum_nonneg fun k _ => mul_nonneg (nn k) (by cases k <;> simp [Check.square, sq_nonneg])

lemma envelope (W : ℕ → ℝ) (heavy : ℕ → ι) : IsLimit (fun x => envelope W fun a => x (heavy a) ^ 2) (budget W) := by
  rw [budget, sum_range_succ', add_comm]
  --> ⊢ IsLimit (fun x => Check.envelope W fun a => x (heavy a) ^ 2) (|W 0| + ∑ k ∈ range 256, |W (k + 1)|)
  simpa only [mul_one, Check.square, mul_comm _ (2 : ℝ), Check.envelope] using ((square none).mul (abs_nonneg (W 0))).add (sum (fun a => (square (some (heavy a))).mul (abs_nonneg (W (a + 1)))) HEAVY)

theorem misses (h : IsLimit f a) (A : Matrix κ ι ℝ) (small : Fintype.card ι ≤ 262144) (le : a ≤ share * mass A) :
    (probes ι).real {x | energy A (centre ∘ x) < f (centre ∘ x)} ≤ shortfall share := by
  obtain ⟨l, nn, eq, rfl⟩ := h
  --> l : Option ι → ℝ;  nn : 0 ≤ l;  eq : ∀ (x : ι → ℝ), f x = form l x;  le : ∑ k, l k ≤ share * mass A
  rcases (mass_nn A).eq_or_lt with zero | pos
  --> zero : 0 = mass A
  · obtain rfl : l = 0 := (Fintype.sum_eq_zero_iff_of_nonneg nn).1 ((sum_nonneg' nn).antisymm' (by rwa [← zero, mul_zero] at le))
    simp [eq, form, (energy_nn ..).not_gt, shortfall_nn]
  --> pos : 0 < mass A
  have root (i) := sq_sqrt (nn (some i))
  --> root : ∀ (i : ι), √(l (some i)) ^ 2 = l (some i)
  unfold shortfall
  --> ⊢ … ≤ if 0 < share ∧ share < 0.994 then erf √((share + 6e-3) / 2) else 1
  refine ite_cases (fun range => ?_) fun _ => measureReal_le_one
  --> range : 0 < share ∧ share < 0.994
  --> ⊢ (probes ι).real {x | energy A (centre ∘ x) < f (centre ∘ x)} ≤ erf √((share + 6e-3) / 2)
  rw [← (measurePreserving_pi _ _ fun _ => law_binOf).measureReal_preimage MeasurableSet.of_discrete.nullMeasurableSet]
  --> ⊢ (Measure.pi fun x => normal).real ((fun a i => binOf (a i)) ⁻¹' …) ≤ erf √((share + 6e-3) / 2)
  refine real_le (gauss_tail A (diagonal fun i : ι => √(l i)) (nn none) range.1 range.2 pos (le.trans' ?_)) fun x lt =>
    ⟨_, (sum_le_card_nsmul _ _ _ fun i _ => sq_le_sq.2 ((centre_near (x i)).trans (le_abs_self _))).trans ?_, lt_of_lt_of_eq lt ?_⟩
  --> ⊢ l none + mass (diagonal fun i => √(l (some i))) ≤ ∑ k, l k
  · simp [mass, diagonal_apply, root]
  --> x : ι → ℝ;  lt : x ∈ (fun a i => binOf (a i)) ⁻¹' {x | energy A (centre ∘ x) < f (centre ∘ x)}
  --> ⊢ #univ • (1 / 2 ^ 18) ^ 2 ≤ 1 / 2 ^ 18
  · grw [nsmul_eq_mul, card_univ, small]; /-> ⊢ ↑262144 * (1 / 2 ^ 18) ^ 2 ≤ 1 / 2 ^ 18 -/ norm_num
  --> x : ι → ℝ;  lt : x ∈ (fun a i => binOf (a i)) ⁻¹' {x | energy A (centre ∘ x) < f (centre ∘ x)}
  --> ⊢ f (centre ∘ (fun a i => binOf (a i)) x) = 2 * l none + energy (diagonal fun i => √(l (some i))) fun i => centre (binOf (x i))
  · simp [eq, form, energy, mulVec_diagonal, mul_pow, root, Check.square, mul_comm (l none)]

end IsLimit

/-- The probe `x` is applied to `A`, then `y` to `B x`, and then a later probe to `C x y`. -/
theorem Odds.Ok.couples {it : Odds} {G : Gaussian} {step trials test n} (h : it.Ok step trials (distortion n ^ LANES)) (hG : G.Ok) (two : test < 2) {e : ι ⊕ ι' → ℕ} (inj : e.Injective)
    (size : Fintype.card ι + Fintype.card ι' ≤ n) (small : Fintype.card ι ≤ 262144 ∧ Fintype.card ι' ≤ 262144)
    (A : Matrix κ ι ℝ) (B : (ι → ℝ) → Matrix κ' ι' ℝ) (C : (ι → ℝ) → (ι' → ℝ) → Matrix κ'' ι ℝ)
    (chain : ∀ x y, test = 0 ∧ mass (C x y) = energy A x ∨ test = 1 ∧ mass (B x) = energy A x ∧ mass (C x y) = energy (B x) y)
    {f : ℕ → ℕ → (ι → ℝ) → ℝ} {mean : ℕ → ℕ → ℝ} (limits : ∀ k j, IsLimit (f k j) (mean k j))
    (le : ∑ k ∈ range ENVELOPES, mean k 0 * mean k 1 ≤ (1 + test : ℕ) * step test ^ STEPS * mass A) :
    law.real {d | ∀ q < LANES, ∀ p < q, letI x p i := centre (G.bin (randint (part d p) (e i) 9223372036854775808))
      energy (C (x p ∘ .inl) (x p ∘ .inr)) (x q ∘ .inl) < ∑ k ∈ range ENVELOPES, f k 0 (x p ∘ .inl) * f k 1 (x q ∘ .inl)} ≤ distortion n ^ LANES * (it.missed LANES test LOST / CERTAIN) := by
  have pos := (h.certain test two).1
  --> pos : 0 < step test
  have nn (k) : 0 ≤ mean k 1 := (limits k 1).elim fun _ h => h.2.2 ▸ sum_nonneg' h.1
  have bound := h.bound (n := LANES) (best := LOST) two _ _ (fun p => {x | energy (C (centre ∘ p.1) (centre ∘ p.2)) (centre ∘ x) < ∑ k ∈ range ENVELOPES, f k 0 (centre ∘ p.1) * f k 1 (centre ∘ x)})
    (fun i hi => ((IsLimit.sum (fun k => (limits k 0).mul (nn k)) ENVELOPES).mul (c := ((1 + test : ℕ) * step test ^ (STEPS - i))⁻¹) (by positivity)).misses A small.1 ?first)
    (fun x j => ((IsLimit.square none).mul (mul_nonneg (pow_pos pos j).le (mass_nn (B (centre ∘ x))))).misses _ small.2 (mul_one _).le)
    (fun x y i j k total hx hy => (IsLimit.sum (fun k => (limits k 1).mul ((limits k 0).nn _)) _).misses _ small.1 ?later) .univ le_rfl (by simp)
  case first => rwa [inv_mul_le_iff₀ (by positivity), ← mul_assoc, mul_assoc (Nat.cast _), pow_sub_mul_pow _ hi, sum_ext fun _ _ => mul_comm ..]
  case later =>
    --> x : ι → ℕ;  y : ι' → ℕ;  i j k : ℕ;  total : i + test * j + k = 48
    --> hx : x ∉ {x | energy A (centre ∘ x) < (↑(1 + test) * step test ^ (48 - i))⁻¹ * ∑ k ∈ range 8, mean k 1 * f k 0 (centre ∘ x)}
    --> hy : test ≠ 0 → y ∉ {x_1 | energy (B (centre ∘ x)) (centre ∘ x_1) < step test ^ j * mass (B (centre ∘ x)) * square none (centre ∘ x_1)}
    --> ⊢ ∑ k ∈ range 8, f k 0 (centre ∘ (x, y).1) * mean k 1 ≤ step test ^ k * mass (C (centre ∘ (x, y).1) (centre ∘ (x, y).2))
    simp only [Set.mem_ofPred, not_lt, mul_comm (mean _ _)] at hx hy
    --> hx : … * ∑ x_1 ∈ range 8, f x_1 0 (centre ∘ x) * mean x_1 1 ≤ energy A (centre ∘ x)
    --> hy : test ≠ 0 → … * square none (centre ∘ y) ≤ energy (B (centre ∘ x)) (centre ∘ y)
    grw [(inv_mul_le_iff₀ (by positivity)).1 hx]
    --> ⊢ ↑(1 + test) * step test ^ (48 - i) * energy A (centre ∘ x) ≤ …
    obtain ⟨rfl, e1⟩ | ⟨rfl, e1, e2⟩ := chain (centre ∘ x) (centre ∘ y)
    --> e1 : mass (C (centre ∘ x) (centre ∘ y)) = energy A (centre ∘ x);  two : 0 < 2
    --> chain : ∀ (x : ι → ℝ) (y : ι' → ℝ), 0 = 0 ∧ mass (C x y) = energy A x ∨ 0 = 1 ∧ …
    --> le : ∑ k ∈ range 8, mean k 0 * mean k 1 ≤ ↑(1 + 0) * step 0 ^ 48 * mass A;  pos : 0 < step 0
    --> total : i + 0 * j + k = 48
    --> hx : (↑(1 + 0) * step 0 ^ (48 - i))⁻¹ * ∑ x_1 ∈ range 8, f x_1 0 (centre ∘ x) * mean x_1 1 ≤ energy A (centre ∘ x)
    --> hy : 0 ≠ 0 → step 0 ^ j * mass (B (centre ∘ x)) * square none (centre ∘ y) ≤ energy (B (centre ∘ x)) (centre ∘ y)
    --> ⊢ ↑(1 + 0) * step 0 ^ (48 - i) * energy A (centre ∘ x) ≤ step 0 ^ k * …
    · simp [e1, show STEPS - i = k by omega]
    --> two : 1 < 2;  chain : ∀ (x : ι → ℝ) (y : ι' → ℝ), 1 = 0 ∧ mass (C x y) = energy A x ∨ 1 = 1 ∧ …
    --> le : ∑ k ∈ range 8, mean k 0 * mean k 1 ≤ ↑(1 + 1) * step 1 ^ 48 * mass A;  pos : 0 < step 1
    --> total : i + 1 * j + k = 48
    --> hx : (↑(1 + 1) * step 1 ^ (48 - i))⁻¹ * ∑ x_1 ∈ range 8, f x_1 0 (centre ∘ x) * mean x_1 1 ≤ energy A (centre ∘ x)
    --> hy : 1 ≠ 0 → step 1 ^ j * mass (B (centre ∘ x)) * square none (centre ∘ y) ≤ energy (B (centre ∘ x)) (centre ∘ y)
    --> e1 : mass (B (centre ∘ x)) = energy A (centre ∘ x)
    --> e2 : mass (C (centre ∘ x) (centre ∘ y)) = energy (B (centre ∘ x)) (centre ∘ y)
    --> ⊢ ↑(1 + 1) * step 1 ^ (48 - i) * energy A (centre ∘ x) ≤ step 1 ^ k * …
    · grw [e2, ← hy one_ne_zero, e1, show STEPS - i = k + j by omega, square]
      --> ⊢ ↑(1 + 1) * step 1 ^ (k + j) * energy A (centre ∘ x) ≤ step 1 ^ k * (step 1 ^ j * energy A (centre ∘ x) * 2)
      exact le_of_eq (by ring)
  --> bound : (Measure.pi fun x => (probes ι).prod (probes ι')).real {ω | ∀ (q : Fin 8), (ω q).1 ∈ Set.univ ∧ ∀ p < q, (ω q).1 ∈ {x | energy (C (centre ∘ (ω p).1) (centre ∘ (ω p).2)) (centre ∘ x) < ∑ k ∈ range 8, f k 0 (centre ∘ (ω p).1) * f k 1 (centre ∘ x)}} ≤ ↑(it.missed 8 test 49) / 268435456
  refine real_le ((((((Dominated.digits inj (by norm_num) hG.law_bin).map (measurePreserving_sumPiEquivProdPi _)).parts LANES).bound bound).trans ?_)) fun d hd q => ⟨trivial, fun p => hd q q.2 p⟩
  --> ⊢ (1.0000000251 ^ Fintype.card (ι ⊕ ι')) ^ 8 * … ≤ distortion n ^ 8 * (↑(it.missed 8 test 49) / 268435456)
  rw [distortion, Fintype.card_sum]
  --> ⊢ (1.0000000251 ^ (Fintype.card ι + Fintype.card ι')) ^ 8 * … ≤ (1.0000000251 ^ n) ^ 8 * …
  gcongr
  --> ⊢ 1 ≤ 1.0000000251
  norm_num

end
end Check
end

section -- P.Sketch
/-! If the trials are likely to pass, the residuals are small. -/
namespace Check
open Finset Matrix Chance Ising Classical
noncomputable section
set_option maxHeartbeats 200000
set_option maxRecDepth 512
set_option autoImplicit false

variable {q : Site} {v : View} {tensor : Tensor} {metric : Metric} {circuit : Circuit} {gaussian : Gaussian} {kappa : ℝ} {emphasis tuning : ℕ → ℕ} {weight : ℕ → ℕ → Mat} {b k n r test couple lane : ℕ} {d : Draw}

lemma centre_flip : centre (flip b k) = (-1) ^ k * centre b := by
  rw [centre, centre, flip_div, neg_one_pow_eq_pow_mod_two, flip, Nat.mul_add_mod', Nat.mod_mod, Nat.add_mod]
  --> ⊢ (1 - ↑(2 * ((b % 2 + k % 2) % 2))) * ↑(b / 2 * 2 + 1) * dyadic 494 = (-1) ^ (k % 2) * ((1 - ↑(2 * (b % 2))) * ↑(b / 2 * 2 + 1) * dyadic 494)
  obtain e | e := b.mod_two_eq_zero_or_one <;> obtain f | f := k.mod_two_eq_zero_or_one <;> push_cast [e, f] <;> ring

lemma centreLimb_eq (lt : b < 2 * BINS) : centreLimb b < TOP ∧ (centreLimb b / 2 ^ 31 - 1 : ℝ) = centre b / 8 := by
  have le : (b / 2 * 2 + 1) * 1024 ≤ 2147483648 := by omega
  obtain e | e := b.mod_two_eq_zero_or_one <;> simp only [centreLimb, centre, e, one_ne_zero, if_true, if_false] <;> exact ⟨by omega, by push_cast [le, dyadic_inv 494 18]; ring⟩

lemma Fraction.Fits.lev {a : Fraction} (h : a.Fits) : Lev 1 (levelOfLimbs (a.top * 65536 + a.middle / 65536) (a.middle % 65536 * TOP + a.bottom) 1) a.real := by
  have ⟨_, _, _⟩ := h
  --> left✝¹ : a.top < 4294967296;  left✝ : a.middle < 4294967296;  right✝ : a.bottom < 4294967296
  refine (lev_limbs (a := ⟨_, _⟩) (by simp only [Wide.Fits]; omega) 1).bound ((norm_le_norm_add_norm_sub' ..).trans (add_le_add le_rfl ?_))
  --> ⊢ ‖a.real - realOf { high := a.top * 65536 + a.middle / 65536, low := a.middle % 65536 * 4294967296 + a.bottom }‖ ≤ ↑1 / 2 ^ 95
  rw [realOf_eq, show Wide.nat _ = a.nat by simp only [Wide.nat, Fraction.nat]; omega, Fraction.real]
  --> ⊢ ‖(2 * ↑a.nat + 1) / 2 ^ 96 - 1 - (↑a.nat - 2 ^ 95) / 2 ^ 95‖ ≤ ↑1 / 2 ^ 95
  exact _root_.abs_le.2 ⟨by push_cast; linarith only, by push_cast; /-> ⊢ (2 * ↑a.nat + 1) / 2 ^ 96 - 1 - (↑a.nat - 2 ^ 95) / 2 ^ 95 ≤ 1 / 2 ^ 95 -/ linarith only⟩

lemma l2_le_cap {s : Finset ℕ} {f : ℕ → ℝ} (h : ∑ r ∈ s, f r ^ 2 ≤ cap (2 * n) k) : l2 s f ≤ cap n ((k + 1) / 2) := le_of_sq_le_sq (l2_sq_real.trans_le (h.trans (by levels))) cap_nn

lemma sandwich_le_add (d : v.states → ℝ) (A B) : ‖sandwich d A‖ ≤ sandwich d B + sandwich d (A - B) := by
  let := Matrix.frobeniusNormedAddCommGroup (m := v.states) (n := v.states) (α := ℝ)
  simpa only [sandwich, norm_norm, mul_sub, sub_mul] using norm_le_norm_add_norm_sub' ..

namespace Trial.Ok
variable {it : Trial} (h : it.Ok gaussian q v metric.level circuit weight d) (hg : gaussian.Ok) (hc : circuit.Ok q tensor v metric kappa emphasis tuning)

def vector (_ : it.Ok gaussian q v metric.level circuit weight d) (lane : ℕ) (a : v.states) : ℝ := v.scales metric.level a * centre (it.bin lane a)

include h hc

include hg in
lemma probes (inside : lane < LANES) : (it.machine.reading circuit.program lane LANES).Probes q v metric.level (h.vector lane) fun s => centre (it.bin lane (2 * v.orbits + s)) := by
  have lt (i) : it.bin lane i < 2 * BINS := h.bin .. ▸ (hg.placed (randint_lt _ _ (by decide))).1
  have limbs (i) := And.intro (centreLimb_eq (lt i)) (centreLimb_eq (b := it.probe lane i) (by have := lt (stateOf v.kind i); rw [h.probe, flip]; /-> i : ℕ;  this : it.bin lane (stateOf v.kind i) < 2 * 1048576  ⊢ it.bin lane (stateOf v.kind i) / 2 * 2 + (it.bin lane (stateOf v.kind i) + parityOf v.kind i) % 2 < 2 * 1048576 -/ omega))
  --> limbs : ∀ (i : ℕ), (centreLimb (it.bin lane i) < 4294967296 ∧ ↑(centreLimb (it.bin lane i)) / 2 ^ 31 - 1 = centre (it.bin lane i) / 8) ∧ centreLimb (it.probe lane i) < 4294967296 ∧ ↑(centreLimb (it.probe lane i)) / 2 ^ 31 - 1 = centre (it.probe lane i) / 8
  have input {i k} (lt : i < firstField v + q.layers.size) := hc.input (k := k) h.machine inside (hc.inputs ▸ lt) fun half => by rw [h.input]; /-> i k : ℕ;  lt : i < firstField v + q.layers.size;  half : ℕ  ⊢ (if i = 0 then 3221225472 else centreLimb (if i < firstField v then it.probe lane (2 * (i - 1) + half) else it.bin lane (2 * v.orbits + mirrorSlice q.layers (i - firstField v) half))) < 4294967296 -/ split_ifs <;> simp [limbs]
  --> input : ∀ {i k : ℕ}, i < firstField v + q.layers.size → k < 65536 → (it.machine.reading circuit.program lane 8).Carries (inputSignal k i) fun half => lowLevel k * (↑(it.input i lane half) / 2 ^ 31 - 1)
  refine ⟨fun k two => (input (by simp [firstField]) (by omega)).congr fun _ _ => ?_, fun k hk => ⟨rfl, (input (by unfold firstField; omega) (hc.small k hk)).congr fun half two => ?_⟩,
    fun s hs => (input (by omega) (by decide)).congr fun _ _ => ?_⟩
  --> k : ℕ;  two : k < 2;  x✝ : x✝¹ < 2
  --> ⊢ lowLevel (32768 + k * 128 + 128) * (↑(it.input 0 lane x✝¹) / 2 ^ 31 - 1) = 2 ^ k
  · rw [h.input, if_pos rfl, lowLevel_double _ 1, mul_comm k, lowLevel_double, lowLevel_one]
    --> ⊢ 2 ^ 1 * (2 ^ k * 1) * (↑3221225472 / 2 ^ 31 - 1) = 2 ^ k
    ring
  --> k : ℕ;  hk : k < v.orbits;  half : ℕ;  two : half < 2
  --> ⊢ lowLevel (metric.level k + 384) * (↑(it.input (1 + k) lane half) / 2 ^ 31 - 1) = v.vec (2 * k) ⬝ᵥ v.mirror half (h.vector lane)
  · rw [h.input, if_neg (by omega), if_pos (by unfold firstField; omega), (limbs _).2.2, h.probe, centre_flip, Nat.add_sub_cancel_left, lowLevel_double _ 3, View.vec_mirror, View.vec_dot,
      dif_pos (View.stateOf_mem.2 (by rw [flip_div]; /-> ⊢ 2 * k / 2 < v.orbits -/ omega))]
    --> ⊢ 2 ^ 3 * lowLevel (metric.level k) * ((-1) ^ parityOf v.kind (2 * k + half) * centre (it.bin lane (stateOf v.kind (2 * k + half))) / 8) = (-1) ^ parityOf v.kind (flip (2 * k) half) * h.vector lane ⟨stateOf v.kind (flip (2 * k) half), ⋯⟩
    simp only [vector, View.scales, stateOf_div, flip_div, Nat.mul_div_right _ two_pos]
    --> ⊢ … = … * (lowLevel (metric.level k) * centre (it.bin lane (stateOf v.kind (flip (2 * k) half))))
    rw [flip_even, Nat.mod_eq_of_lt two]
    --> ⊢ … = (-1) ^ parityOf v.kind (2 * k + half) * (lowLevel (metric.level k) * centre (it.bin lane (stateOf v.kind (2 * k + half))))
    ring
  --> s : ℕ;  hs : s < q.layers.size;  x✝ : x✝¹ < 2
  --> ⊢ lowLevel 33152 * (↑(it.input (firstField v + s) lane x✝¹) / 2 ^ 31 - 1) = centre (it.bin lane (2 * v.orbits + mirrorSlice q.layers s x✝¹))
  · rw [h.input, if_neg (by simp [firstField]), if_neg (by omega), (limbs _).1.2, Nat.add_sub_cancel_left, lowLevel_double ONE 3, lowLevel_one]
    --> ⊢ 2 ^ 3 * 1 * (… / 8) = centre (it.bin lane (2 * v.orbits + mirrorSlice q.layers s x✝¹))
    ring

lemma le_found {f : ℕ → ℝ} (near : ∀ r < q.layers.size, Lev 1 (errorOf (circuit.back.output test r).info) (f r - (it.machine.reading circuit.program couple COUPLES).value (circuit.back.output test r) 0)) :
    (l2 (range q.layers.size) fun r => stress emphasis test r * f r) ≤ realLevel ((it.statistic test couple + 1) / 2 - ONE) + realLevel ((circuit.noise test + 1) / 2) := by
  have square {n k r} {x : ℝ} (le : Lev n k x) : (stress emphasis test r * x) ^ 2 ≤ cap (2 * n) (circuit.squared test r k) := by grw [mul_pow, stress_sq, (le.pow 2).real, hc.squared]; /-> ⊢ cap 0 (if test = 0 then emphasis r else 0) * cap (2 * n) (2 * k) ≤ cap (2 * n) (2 * k + if test = 0 then emphasis r else 0) -/ levels
  grw [← le_realLevel, ← le_realLevel]
  --> ⊢ … ≤ cap 1 … + cap 1 ((circuit.noise test + 1) / 2)
  refine (l2_le_add _ fun r => stress emphasis test r * (it.machine.reading circuit.program couple COUPLES).value (circuit.back.output test r) 0).trans (add_le_add (le_reduced 2 (l2_le_cap ?_)) (l2_le_cap ?_))
  --> ⊢ ∑ r ∈ range q.layers.size, (stress emphasis test r * (it.machine.reading circuit.program couple 28).value (circuit.back.output test r) 0) ^ 2 ≤ cap (2 * 2) (it.statistic test couple)
  · simp only [h.statistic]
    refine le_totalBelow fun r _ => (square ((Lev.low _).mul Machine.fraction_fits.lev)).trans ?_
    --> r : ℕ;  x✝ : r ∈ range q.layers.size  ⊢ (long)
    have half (cells address n half) : fractionAt cells address (2 * n + half) = fractionAt cells address ((half + 0) % 2) := by simp only [fractionAt, halfOf, Nat.mul_add_mod, Nat.mod_mod, add_zero]
    have : circuit.squared test r (rangeOf (circuit.back.output test r).info) ≤ circuit.output test r / 2147483648 := by simp only [hc.output]; /-> ⊢ … ≤ ((2 * circuit.squared test r (rangeOf (circuit.back.output test r).info) + (circuit.back.output test r).half) * 1073741824 + circuit.program.address (circuit.back.output test r).id) / 2147483648 -/ omega
    generalize circuit.output test r / 2147483648 = n at this
    --> n : ℕ;  this : circuit.squared test r (rangeOf (circuit.back.output test r).info) ≤ n  ⊢ (long)
    simp only [hc.output, divmod (hc.program.address_lt _), half, hc.squared, Machine.fraction, funext (Machine.memory.eq_1 _)] at this ⊢
    --> this : (2 * rangeOf (circuit.back.output test r).info + if test = 0 then emphasis r else 0) ≤ n
    --> ⊢ (long)
    levels
  --> ⊢ ∑ r ∈ range q.layers.size, (stress emphasis test r * f r - stress emphasis test r * (it.machine.reading circuit.program couple 28).value (circuit.back.output test r) 0) ^ 2 ≤ cap (2 * 1) (circuit.noise test)
  · simp only [hc.noise, ← mul_sub]
    --> ⊢ ∑ x ∈ range q.layers.size, (stress emphasis test x * (f x - … (circuit.back.output test x) 0)) ^ 2 ≤ cap (2 * 1) (total 2 (range q.layers.size) fun r => circuit.squared test r (errorOf (circuit.back.output test r).info))
    exact sum_le_total fun r hr => square (near r (mem_range.1 hr))

end Trial.Ok

namespace Sketch.Ok
variable {it : Sketch} {limits : Limits} (h : it.Ok q tensor metric kappa emphasis tuning limits) (likely : Likely it.result) (hq : q.Ok) (two : test < 2)
include h likely hq two

lemma detects (small : it.view.orbits ≤ ORBITS) (N : ℕ → ℕ → Matrix it.view.states it.view.states ℝ) (zero : test = 0 → ∀ r, ∀ t ≠ 0, N r t = 0)
    (passes : ∀ {d} {trial : Trial}, trial.Ok it.gaussian q it.view metric.level it.circuit it.weight d → ∀ couple < COUPLES, letI x isLater i := centre (trial.bin (laneOf couple isLater) i)
      ∑ r ∈ range q.layers.size, (∑ a, (∑ t ∈ range q.layers.size, (N r t *ᵥ (x 0 ·)) a * if test = 0 then 1 else x 0 (2 * it.view.orbits + t)) * x 1 a) ^ 2 <
        ∑ k ∈ range ENVELOPES, trial.factor test k 0 (laneOf couple 0) * trial.factor test k 1 (laneOf couple 1)) :
    ∑ r ∈ range q.layers.size, ∑ t ∈ range q.layers.size, mass (N r t) ≤ (kappa * limits.bound test - it.circuit.bias test) ^ 2 := by
  refine le_of_not_ge fun large => ?_
  --> large : (kappa * limits.bound test - it.circuit.bias test) ^ 2 ≤ ∑ r ∈ range q.layers.size, ∑ t ∈ range q.layers.size, mass (N r t)
  --> ⊢ False
  have lt (a : it.view.states) : a < 2 * it.view.orbits := by have := View.state_lt a; /-> this : ↑a / 2 < it.view.orbits -/ omega
  have card : Fintype.card it.view.states ≤ 2 * it.view.orbits := (Fintype.card_coe _).trans_le ((card_filter_le ..).trans (card_range _).le)
  let heavy (a) : it.view.states := ⟨stateOf it.view.kind (a % HEAVY), View.stateOf_mem.2 (by have := h.large; /-> a : ℕ;  this : 256 ≤ 2 * it.view.orbits  ⊢ a % 256 / 2 < it.view.orbits -/ omega)⟩
  have := hq.layers.sizes
  --> this : 256 ≤ q.layers.leaves ∧ q.layers.leaves ≤ 1024 ∧ q.layers.size = 256 * q.layers.leaves
  have := h.odds.couples h.gaussian two (ι := it.view.states) (ι' := Fin q.layers.size) (e := Sum.elim (·) (2 * it.view.orbits + ·))
    (Subtype.val_injective.sumElim ((add_right_injective _).comp Fin.val_injective) fun a _ => ((lt a).trans_le le_self_add).ne) (by rw [Fintype.card_fin]; omega) (by rw [Fintype.card_fin]; /-> ⊢ Fintype.card ↥it.view.states ≤ 262144 ∧ q.layers.size ≤ 262144 -/ omega)
    (fun p : Fin q.layers.size × Fin q.layers.size × _ => N p.1 p.2.1 p.2.2) (fun x (p : Fin q.layers.size × _) t => (N p.1 t *ᵥ x) p.2)
    (fun x y (r : Fin q.layers.size) a => ∑ t : Fin _, (N r t *ᵥ x) a * if test = 0 then 1 else y t) (fun x y => ?chain) (fun k j => .envelope (it.weight test k j) heavy)
    (((h.isCertain test).mp (h.certain test two)).2.trans (mul_le_mul_of_nonneg_left (large.trans_eq ?total) (by positivity [(h.odds.certain test two).1])))
  case total => simp only [mass, Fintype.sum_prod_type, sum_range]
  case chain =>
    --> x : ↥it.view.states → ℝ;  y : Fin q.layers.size → ℝ
    --> ⊢ test = 0 ∧ (mass fun r a => ∑ t, (N ↑r ↑t *ᵥ x) a * if test = 0 then 1 else y t) = energy (fun p => N (↑p.1) (↑p.2.1) p.2.2) x ∨ test = 1 ∧ (mass fun p t => (N ↑p.1 ↑t *ᵥ x) p.2) = energy (fun p => N (↑p.1) (↑p.2.1) p.2.2) x ∧ (mass fun r a => ∑ t, (N ↑r ↑t *ᵥ x) a * if test = 0 then 1 else y t) = energy (fun p t => (N ↑p.1 ↑t *ᵥ x) p.2) y
    simp only [mass, energy, Fintype.sum_prod_type]
    obtain rfl | rfl := two_cases two
    --> two : 0 < 2;  zero : 0 = 0 → ∀ (r t : ℕ), t ≠ 0 → N r t = 0
    --> passes : ∀ {d : Draw} {trial : Trial}, … → ∀ couple < 28, ∑ r ∈ range q.layers.size, (∑ a, (∑ t ∈ range q.layers.size, … * if 0 = 0 then 1 else …) * …) ^ 2 < ∑ k ∈ range 8, trial.factor 0 k 0 (laneOf couple 0) * trial.factor 0 k 1 (laneOf couple 1)
    --> large : (kappa * limits.bound 0 - it.circuit.bias 0) ^ 2 ≤ …  ⊢ (long)
    · refine .inl ⟨rfl, sum_congr rfl fun r _ => .trans (sum_congr rfl fun a _ => ?_) sum_comm⟩
      --> r : Fin q.layers.size;  x✝¹ : r ∈ univ;  a : ↥it.view.states;  x✝ : a ∈ univ
      --> ⊢ (∑ t, (N ↑r ↑t *ᵥ x) a * if 0 = 0 then 1 else y t) ^ 2 = ∑ y, ((fun p => N (↑p.1) (↑p.2.1) p.2.2) *ᵥ x) (r, y, a) ^ 2
      rw [Fintype.sum_eq_single ⟨0, hq.size_pos⟩, Fintype.sum_eq_single ⟨0, hq.size_pos⟩] <;> simp +contextual [mulVec, zero rfl, Fin.ext_iff]
    --> two : 1 < 2;  zero : 1 = 0 → ∀ (r t : ℕ), t ≠ 0 → N r t = 0
    --> passes : ∀ {d : Draw} {trial : Trial}, … → ∀ couple < 28, ∑ r ∈ range q.layers.size, (∑ a, (∑ t ∈ range q.layers.size, … * if 1 = 0 then 1 else …) * …) ^ 2 < ∑ k ∈ range 8, trial.factor 1 k 0 (laneOf couple 0) * trial.factor 1 k 1 (laneOf couple 1)
    --> large : (kappa * limits.bound 1 - it.circuit.bias 1) ^ 2 ≤ …  ⊢ (long)
    · exact .inr ⟨rfl, sum_congr rfl fun _ _ => sum_comm, rfl⟩
  refine likely.not_negligible (real_le (law_trials this) fun d hd i hi later hl earlier he => ?_) (h.odds.certain test two).2
  --> d : Draw;  hd : d ∈ {d | it.result d = 0};  i : ℕ;  hi : i < tuning 0;  later : ℕ;  hl : later < 8
  --> earlier : ℕ;  he : earlier < later  ⊢ (long)
  obtain ⟨trial, ok, -⟩ := (h.trial _).of_eq (sum_eq_zero_iff.1 (h.result d ▸ hd.out) i (mem_range.2 hi)) zero_ne_one
  --> trial : Trial;  ok : trial.Ok it.gaussian q it.view metric.level it.circuit it.weight (part d i)
  --> ⊢ (long)
  obtain ⟨couple, inside, rfl, rfl⟩ := exists_couple _ hl _ he
  --> couple : ℕ;  inside : couple < 28;  hl : laneOf couple 1 < 8;  he : laneOf couple 0 < laneOf couple 1
  --> ⊢ (long)
  convert passes ok couple inside using 1
  · simp only [sum_range, ok.bin]
    rfl
  · simp only [ok.factor, envelope, ok.intensity, ok.bin, Function.comp, Sum.elim_inl, heavy]
    congr! 4 with _ _ _ lt _ lt <;> rw [Nat.mod_eq_of_lt (mem_range.1 lt)]

theorem sound {data} (ht : tensor.Ok q.layers data) (hc : metric.corner.Ok (viewOf tensor)) (pos : (it.view.C q.layers).PosDef) (rotation : q.Rotation) :
    (l2 (range q.layers.size ×ˢ range q.layers.size) fun p => stress emphasis test p.1 * sandwich (it.view.scales metric.level) (rotation.residual kappa test (it.view.power q test) p.1 p.2)) ≤
      kappa * limits.bound test := by
  have hv : it.view.Ok q.layers := h.view ▸ ht.view hq.layers two_pos
  have splits : ∀ p < it.view.pairs, it.circuit.middle.near.fibres.Splits q it.view p := h.view ▸ fun _ => h.circuit.middle.near.fibres.splits ht hq
  let D := it.view.scales metric.level
  let N := rotation.residual kappa test (h.circuit.form test)
  have found := h.detects likely hq two hv.orbits.2 (fun r t a b => stress emphasis test r * (D a * N r t a b * D b)) ?_ fun ok couple inside => ?_
  --> found : (∑ r ∈ range q.layers.size, ∑ t ∈ range q.layers.size, mass fun a b => stress emphasis test r * (D a * N r t a b * D b)) ≤ (kappa * limits.bound test - it.circuit.bias test) ^ 2
  · rw [← sub_add_cancel (kappa * _) (it.circuit.bias test)]
    --> ⊢ … ≤ kappa * limits.bound test - it.circuit.bias test + it.circuit.bias test
    refine (l2_mono fun p _ => ?_).trans (l2_add.trans (add_le_add (a := l2 _ fun p : ℕ × ℕ => stress emphasis test p.1 * sandwich D (N p.1 p.2)) ?_ (h.circuit.le_bias hq hv rotation splits)))
    --> p : ℕ × ℕ;  x✝ : p ∈ range q.layers.size ×ˢ range q.layers.size
    --> ⊢ ‖…‖ ≤ stress emphasis test p.1 * sandwich D (N p.1 p.2) + stress emphasis test p.1 * sandwich (it.view.scales metric.level) (rotation.residual kappa test (it.view.power q test) p.1 p.2 - rotation.residual kappa test (⋯.form test) p.1 p.2)
    · exact (norm_mul_le_of_le (Real.norm_of_nonneg (Real.sqrt_nonneg _)).le (sandwich_le_add ..)).trans_eq (mul_add ..)
    --> ⊢ (l2 … fun p => stress emphasis test p.1 * sandwich D (N p.1 p.2)) ≤ …
    · refine le_of_sq_le_sq (found.trans_eq' ?_) ((h.isCertain test).mp (h.certain test two)).1
      --> ⊢ (∑ r ∈ range q.layers.size, ∑ t ∈ range q.layers.size, mass fun a b => stress emphasis test r * (D a * N r t a b * D b)) = … ^ 2
      simp only [l2_sq_real, sum_product, mass, mul_pow (stress ..), sandwich_sq, mul_sum]
  --> ⊢ test = 0 → ∀ (r t : ℕ), t ≠ 0 → (fun a b => stress emphasis test r * (D a * N r t a b * D b)) = 0
  · intro e r t ne
    --> e : test = 0;  r t : ℕ;  ne : t ≠ 0
    ext
    --> i✝ j✝ : ↥it.view.states  ⊢ stress emphasis test r * (D i✝ * N r t i✝ j✝ * D j✝) = 0 i✝ j✝
    simp [N, Site.Rotation.residual, Site.Rotation.back, Site.factor, e, ne]
  --> d✝ : Draw;  trial✝ : Trial;  ok : trial✝.Ok it.gaussian q it.view metric.level it.circuit it.weight d✝
  --> couple : ℕ;  inside : couple < 28  ⊢ (long)
  obtain ⟨earlier, later⟩ := (laneOf_lt _ inside).imp (ok.probes h.gaussian h.circuit) (ok.probes h.gaussian h.circuit)
  --> earlier : (trial✝.machine.reading it.circuit.program (laneOf couple 0) 8).Probes q it.view metric.level (ok.vector (laneOf couple 0)) fun s => centre (trial✝.bin (laneOf couple 0) (2 * it.view.orbits + s))
  --> later : (trial✝.machine.reading it.circuit.program (laneOf couple 1) 8).Probes q it.view metric.level (ok.vector (laneOf couple 1)) fun s => centre (trial✝.bin (laneOf couple 1) (2 * it.view.orbits + s))
  --> ⊢ (long)
  refine ((pow_le_pow_left₀ l2_nn (ok.le_found h.circuit fun _ => h.circuit.carries hq hv rotation splits hc h.view.symm pos ok.machine inside earlier later two) 2).trans_lt
    ((ok.isWithin ..).mp (ok.small test two couple inside))).trans_eq' (l2_sq_real.trans (sum_ext fun r _ => congrArg (· ^ 2) ?_))
  --> r : ℕ;  x✝ : r < q.layers.size  ⊢ (long)
  simp only [mulVec, dotProduct, Trial.Ok.vector, mul_sum, sum_mul, sum_comm (s := range _)]
  congr! 3
  --> x✝² : ↥it.view.states;  a✝² : x✝² ∈ univ;  x✝¹ : ↥it.view.states;  a✝¹ : x✝¹ ∈ univ
  --> a✝ : x✝ ∈ range q.layers.size  ⊢ (long)
  ring

end Sketch.Ok

end
end Check
end

section -- T.Blob
/-! The connected components of a layer, and the patterns of the neighbours of a site. -/
namespace Ising
open Finset
noncomputable section
set_option maxHeartbeats 200000
set_option autoImplicit false

def bitsOf (f : ℕ → Prop) : ℕ := open Classical in ∑ d ∈ range 4, if f d then 2 ^ d else 0

section
variable {f g : ℕ → Prop} {d : ℕ}

lemma bitsOf_spec (f : ℕ → Prop) : bitsOf f < 16 ∧ (∀ d < 4, bitsOf f / 2 ^ d % 2 = 1 ↔ f d) ∧ (bitsOf f = 15 ↔ ∀ d < 4, f d) := by
  simp only [bitsOf, sum_range_succ, Nat.forall_lt_succ_right]
  by_cases h0 : f 0 <;> by_cases h1 : f 1 <;> by_cases h2 : f 2 <;> by_cases h3 : f 3 <;> simp [h0, h1, h2, h3]

lemma bitsOf_lt : bitsOf f < 16 := (bitsOf_spec f).1
lemma bitsOf_bit (h : d < 4) : bitsOf f / 2 ^ d % 2 = 1 ↔ f d := (bitsOf_spec f).2.1 d h
lemma bitsOf_full : bitsOf f = 15 ↔ ∀ d < 4, f d := (bitsOf_spec f).2.2
lemma bitsOf_empty (e : bitsOf f = 0) (h : d < 4) : ¬f d := by simp [← bitsOf_bit (f := f) h, e]
lemma bitsOf_congr (h : ∀ d < 4, f d ↔ g d) : bitsOf f = bitsOf g := sum_congr rfl fun d hd => by rw [propext (h d (mem_range.1 hd))]
end

variable {V : Type} [AddCommGroup V] [HasE V] {η γ K : V → Sp} {a b : V} {d : ℕ}

def nb (a : V) (d : ℕ) : V := a + proj (dv (.ofNat 4 d))

def pat (η : V → Sp) (a : V) : ℕ := bitsOf fun d => η (nb a d) = η a

lemma nb_axis (a : V) (i : Fin 2) : nb a i = a + HasE.e i ∧ nb a (i + 2) = a - HasE.e i := by
  have : dv (.ofNat 4 i) = ee i ∧ dv (.ofNat 4 (i + 2)) = -ee i := by revert i; /-> ⊢ ∀ (i : Fin 2), dv (Fin.ofNat 4 ↑i) = ee i ∧ dv (Fin.ofNat 4 (↑i + 2)) = -ee i -/ decide
  simp only [nb, this, map_neg, proj_ee, sub_eq_add_neg, and_self]

@[simp] lemma pat_shift (u : V) : pat (fun x => η (u + x)) a = pat η (u + a) := by simp [pat, nb, add_assoc]

lemma pat_add {D : Finset (V → Sp)} (h : ∀ δ ∈ D, pat δ a = 15) : pat (γ + ∑ δ ∈ D, δ) a = pat γ a :=
  bitsOf_congr fun d hd => by simp [sum_congr rfl fun δ hδ => bitsOf_full.1 (h δ hδ) d hd]

variable [Fintype V]

abbrev broken (η : V → Sp) := ones (grad η)

lemma mem_broken {e : V × Fin 2} : e ∈ broken η ↔ η (e.1 + HasE.e e.2) ≠ η e.1 := by
  rw [mem_ones, ← Sp.ne_zero, grad, Ne, sp_eq_zero, eq_comm]

lemma broken_subset : broken γ ⊆ broken η ↔ ∀ a, ∀ d < 4, η (nb a d) = η a → γ (nb a d) = γ a := by
  simp only [subset_iff, mem_broken, not_imp_not]
  --> ⊢ (∀ ⦃x : V × Fin 2⦄, η (x.1 + HasE.e x.2) = η x.1 → γ (x.1 + HasE.e x.2) = γ x.1) ↔ …
  refine ⟨fun h a d hd => ?_, fun h e => (nb_axis e.1 e.2).1 ▸ h _ _ (by omega)⟩
  --> h : ∀ ⦃x : V × Fin 2⦄, η (x.1 + HasE.e x.2) = η x.1 → γ (x.1 + HasE.e x.2) = γ x.1;  a : V;  d : ℕ
  --> hd : d < 4
  obtain ⟨i, rfl | rfl⟩ : ∃ i : Fin 2, d = i ∨ d = i + 2 := by revert d; /-> ⊢ ∀ d < 4, ∃ i, d = ↑i ∨ d = ↑i + 2 -/ decide
  --> ⊢ η (nb a ↑i) = η a → γ (nb a ↑i) = γ a
  · simpa only [nb_axis] using @h (a, i)
  --> ⊢ η (nb a (↑i + 2)) = η a → γ (nb a (↑i + 2)) = γ a
  · simpa [nb_axis, eq_comm] using @h (a - HasE.e i, i)

lemma sum_exits (γ : V → Sp) (s : Sp) {c : ℕ → ℝ} {k : ℝ} (h : ∀ i < 2, c i + c (i + 2) ≤ 2 * k) :
    ∑ a, ind (γ a = s) * ∑ d ∈ range 4, ind (γ (nb a d) ≠ γ a) * c d ≤ k * #(broken γ) := by
  have shift (u : V) (f : V → ℝ) : ∑ a, f (a + u) = ∑ a, f a := Equiv.sum_comp (.addRight u) f
  have half (u : V) : ∑ a, ind (γ a = s) * ind (γ (a + u) ≠ γ a) = (∑ a, ind (γ (a + u) ≠ γ a)) / 2 := by
    have (x y : Sp) : ind (x = s) * ind (y ≠ x) = (ind (y ≠ x) + (ind (x = s) - ind (y = s))) / 2 := by
      rcases x.cases with rfl | rfl <;> rcases y.cases with rfl | rfl <;> rcases s.cases with rfl | rfl <;> simp
    simp only [this, ← sum_div, sum_add_distrib, sum_sub_distrib, shift u fun a => ind (γ a = s), sub_self, add_zero]
  have axis (i : Fin 2) : ∑ a, ind (γ a = s) * (ind (γ (nb a i) ≠ γ a) * c i + ind (γ (nb a (i + 2)) ≠ γ a) * c (i + 2)) ≤
      k * ∑ a, ind (γ (a + HasE.e i) ≠ γ a) := by
    simp only [nb_axis, sub_eq_add_neg, mul_add, sum_add_distrib, ← mul_assoc, ← sum_mul, half]
    --> ⊢ (∑ a, ind (γ (a + HasE.e i) ≠ γ a)) / 2 * c ↑i + (∑ a, ind (γ (a + -HasE.e i) ≠ γ a)) / 2 * c (↑i + 2) ≤ …
    rw [← shift (HasE.e i) fun a => ind (γ (a + -HasE.e i) ≠ γ a)]
    --> ⊢ … + (∑ a, ind (γ (a + HasE.e i + -HasE.e i) ≠ γ (a + HasE.e i))) / 2 * c (↑i + 2) ≤ …
    simp only [add_neg_cancel_right, ne_comm]
    --> ⊢ (∑ x, ind (γ x ≠ γ (x + HasE.e i))) / 2 * c ↑i + (∑ x, ind (γ x ≠ γ (x + HasE.e i))) / 2 * c (↑i + 2) ≤ k * ∑ x, ind (γ x ≠ γ (x + HasE.e i))
    nlinarith [h i i.2, sum_ind_nn univ fun a => γ a ≠ γ (a + HasE.e i)]
  simp only [card_ones, ← mem_ones, mem_broken, Fintype.sum_prod_type_right]
  --> ⊢ … ≤ k * ∑ x, ∑ x_1, ind (γ (x_1 + HasE.e x) ≠ γ x_1)
  grw [mul_sum, ← sum_le_sum fun i _ => axis i, sum_comm]
  --> ⊢ … ≤ ∑ y, ∑ x, ind (γ y = s) * (ind (γ (nb y ↑x) ≠ γ y) * c ↑x + ind (γ (nb y (↑x + 2)) ≠ γ y) * c (↑x + 2))
  exact sum_le_sum fun a _ => by simp [sum_range_succ]; /-> a : V;  x✝ : a ∈ univ  ⊢ ind (γ a = s) * ((ind ¬γ (nb a 0) = γ a) * c 0 + (ind ¬γ (nb a 1) = γ a) * c 1 + (ind ¬γ (nb a 2) = γ a) * c 2 + (ind ¬γ (nb a 3) = γ a) * c 3) ≤ ind (γ a = s) * ((ind ¬γ (nb a 0) = γ a) * c 0 + (ind ¬γ (nb a 2) = γ a) * c 2) + ind (γ a = s) * ((ind ¬γ (nb a 1) = γ a) * c 1 + (ind ¬γ (nb a 3) = γ a) * c 3) -/ linarith

lemma Sp.ext : ∀ {s t : Sp}, (s = 1 ↔ t = 1) → s = t := by decide

def comp (η : V → Sp) (a b : V) : Sp := open Classical in if ∀ γ, broken γ ⊆ broken η → γ b = γ a then 1 else 0

lemma comp_one : comp η a b = 1 ↔ ∀ γ, broken γ ⊆ broken η → γ b = γ a := by simp [comp]

@[simp] lemma comp_self : comp η a a = 1 := comp_one.2 fun _ _ => rfl

lemma comp_spin (h : comp η a b = 1) : η b = η a := comp_one.1 h η subset_rfl

lemma comp_eq (h : comp η a b = 1) : comp η b = comp η a := by
  ext; /-> ⊢ comp η b x✝ = comp η a x✝ -/ exact Sp.ext (by simp +contextual only [comp_one, comp_one.1 h])

lemma comp_nb (hd : d < 4) : comp η a (nb a d) = 1 ↔ η (nb a d) = η a := ⟨comp_spin, fun e => comp_one.2 fun _ h => broken_subset.1 h a d hd e⟩

lemma broken_comp : broken (comp η a) ⊆ broken η := broken_subset.2 fun b d hd e =>
  Sp.ext (by simp +contextual only [comp_one, comp_one.1 ((comp_nb hd).2 e)])

lemma pat_comp (h : comp η a b = 1) : pat (comp η a) b = pat η b := bitsOf_congr fun d hd => by rw [h, ← comp_eq h, comp_nb hd]

lemma comp_disjoint {e} (same : η a = η b) (ha : e ∈ broken (comp η a)) (hb : e ∈ broken (comp η b)) : comp η a = comp η b := by
  have ne := broken_comp ha
  --> ne : e ∈ broken η
  suffices ∃ c, comp η a c = 1 ∧ comp η b c = 1 from this.elim fun c h => (comp_eq h.1).symm.trans (comp_eq h.2)
  have one : ∀ {x y : Sp}, x ≠ y → x = 1 ∨ y = 1 := by decide
  rw [mem_broken] at ha hb ne
  --> ha : comp η a (e.1 + HasE.e e.2) ≠ comp η a e.1;  hb : comp η b (e.1 + HasE.e e.2) ≠ comp η b e.1
  --> ne : η (e.1 + HasE.e e.2) ≠ η e.1
  rcases one ha with ha | ha <;> rcases one hb with hb | hb <;> first | exact ⟨_, ha, hb⟩ | simp [comp_spin ha, comp_spin hb, same] at ne

lemma card_isolated (h : pat η a = 0) : #(broken (comp η a)) ≤ 4 := by
  classical
  have alone (b) (hb : comp η a b = 1) : b = a := by
    have ends (i : Fin 2) := And.intro (bitsOf_empty h (d := i) (by omega)) (bitsOf_empty h (d := i + 2) (by omega))
    --> ends : ∀ (i : Fin 2), ¬η (nb a ↑i) = η a ∧ ¬η (nb a (↑i + 2)) = η a
    simp only [nb_axis] at ends
    --> ends : ∀ (i : Fin 2), ¬η (a + HasE.e i) = η a ∧ ¬η (a - HasE.e i) = η a
    simpa using comp_one.1 hb (fun b => if b = a then 1 else 0) fun e => by have := ends e.2; simp only [mem_broken]; /-> e : V × Fin 2;  this : ¬η (a + HasE.e e.2) = η a ∧ ¬η (a - HasE.e e.2) = η a  ⊢ ((if e.1 + HasE.e e.2 = a then 1 else 0) ≠ if e.1 = a then 1 else 0) → η (e.1 + HasE.e e.2) ≠ η e.1 -/ grind [add_sub_cancel_right]
  simp only [← card_univ, ← Nat.cast_le (α := ℝ), card_ones, Fintype.sum_prod_type_right]
  --> ⊢ ∑ y, ∑ x, ind (grad (comp η a) (x, y) = 1) ≤ ↑4
  grw [sum_le_sum fun i _ => sum_ind_le_card univ ![a, a - HasE.e i] fun b hb => ?_]; /-> ⊢ ∑ i, ↑(#univ) ≤ ↑4 -/ · norm_num
  --> i : Fin 2;  x✝ : i ∈ univ;  b : V;  hb : grad (comp η a) (b, i) = 1
  --> ⊢ ∃ c ∈ univ, ![a, a - HasE.e i] c = b
  rcases (by decide : ∀ {x y : Sp}, x + y = 1 → x = 1 ∨ y = 1) hb with e | e <;> simp [← alone _ e]

variable [DecidableEq V] {D : Finset (V → Sp)} {s : Sp}

lemma mem_contours : γ ∈ contours V ↔ ∃ v w, Shape w ∧ γ = push v (3 :: w) ∧ #(broken γ) = w.length + 1 := by simp [contours]

lemma exists_corner (hγ : γ ∈ contours V) {I : V → Prop} (sub : ∀ b, I b → γ b = 1) (ha : I a) : ∃ b, I b ∧ ∀ i : Fin 2, ¬I (b - HasE.e i) := by
  classical
  obtain ⟨v, w, hw, rfl, card⟩ := mem_contours.1 hγ
  --> v : V;  w : Word;  hw : Shape w;  hγ : push v (3 :: w) ∈ contours V
  --> sub : ∀ (b : V), I b → push v (3 :: w) b = 1;  card : #(broken (push v (3 :: w))) = List.length w + 1
  obtain ⟨c, hc, rfl⟩ := push_mem (sub a ha)
  --> c : Pt;  hc : c ∈ inside (3 :: w);  ha : I (v + proj c)
  obtain ⟨c, hc, least⟩ := exists_min_image {c ∈ inside (3 :: w) | I (v + proj c)} (fun c => c.1 + c.2) ⟨c, mem_filter.2 ⟨hc, ha⟩⟩
  --> hc✝ : c✝ ∈ inside (3 :: w);  ha : I (v + proj c✝);  hc : c ∈ {c ∈ inside (3 :: w) | I (v + proj c)}
  --> least : ∀ x' ∈ {c ∈ inside (3 :: w) | I (v + proj c)}, c.1 + c.2 ≤ x'.1 + x'.2
  simp only [mem_filter, mem_inside hw.closed] at hc least
  --> hc : inner (3 :: w) c = 1 ∧ I (v + proj c)
  --> least : ∀ (x' : Pt), inner (3 :: w) x' = 1 ∧ I (v + proj x') → c.1 + c.2 ≤ x'.1 + x'.2
  refine ⟨_, hc.2, fun i hi => ?_⟩
  --> i : Fin 2;  hi : I (v + proj c - HasE.e i)  ⊢ False
  have out : inner (3 :: w) (c - ee i) = 0 := Sp.ne_one.1 fun e => (least _ ⟨e, by simpa [add_sub_assoc] using hi⟩).not_gt (by fin_cases i <;> simp [ee])
  have crossed := stokes hw.closed (c - ee i) i
  --> crossed : inner (3 :: w) (c - ee i) + inner (3 :: w) (c - ee i + ee i) = esum (3 :: w) fun b => if b = (c - ee i, i) then 1 else 0
  rw [out, sub_add_cancel, hc.1, zero_add, eq_comm, ← Sp.ne_zero] at crossed
  --> crossed : (esum (3 :: w) fun b => if b = (c - ee i, i) then 1 else 0) ≠ 0
  have le := card_grad_push v hw.closed
  --> le : #(ones (grad (push v (3 :: w)))) ≤ #(tedges v (3 :: w)) ∧ #(tedges v (3 :: w)) ≤ (3 :: w).length
  refine crossed (List.sum_eq_zero (List.forall_mem_map.2 fun e he => if_neg ?_))
  --> e : Pt × Fin 2;  he : e ∈ edges (3 :: w)  ⊢ ¬e = (c - ee i, i)
  rintro rfl
  --> he : (c - ee i, i) ∈ edges (3 :: w)  ⊢ False
  refine mem_broken.1 ((grad_push v hw.closed (le.2.antisymm (card.ge.trans le.1))).ge (List.mem_toFinset.2 (List.mem_map_of_mem he))) ?_
  --> ⊢ push v (3 :: w) ((trn v (c - ee i, i)).1 + HasE.e (trn v (c - ee i, i)).2) = push v (3 :: w) (trn v (c - ee i, i)).1
  simp [trn, ← add_sub_assoc, sub _ hi, sub _ hc.2]

namespace IsDec
variable (h : IsDec K s D)
include h

lemma cover (ha : K a + s = 1) : ∃ γ ∈ D, γ a = 1 := by
  simpa [Sp.ne_zero] using exists_ne_zero_of_sum_ne_zero (Sp.ne_zero.2 (h.eq a ▸ ha))

lemma area_le : ∑ a, ind (K a + s = 1) ≤ ∑ γ ∈ D, (#(ones γ) : ℝ) := by
  simp only [card_ones]; rw [sum_comm]
  --> ⊢ ∑ a, ind (K a + s = 1) ≤ ∑ y, ∑ x ∈ D, ind (x y = 1)
  exact sum_le_sum fun _ _ => ind_le_sum _ _ h.cover

lemma part {E} (sub : E ⊆ D) : broken (∑ γ ∈ E, γ) ⊆ broken K ∧ kk (grad (∑ γ ∈ E, γ)) = ∏ γ ∈ E, kk (grad γ) := by
  have disj := h.disj.subset (coe_subset.2 sub)
  --> disj : (↑E).PairwiseDisjoint fun γ => ones (grad γ)
  suffices ones (grad (∑ γ ∈ E, γ)) = E.biUnion broken by
    --> this : ones (grad (∑ γ ∈ E, γ)) = E.biUnion broken
    simp only [broken, kk_eq, this, card_biUnion disj, prod_pow_eq_pow_sum, and_true]
    --> ⊢ E.biUnion broken ⊆ ones (grad K)
    exact biUnion_subset.2 fun γ hγ => h.uns γ (sub hγ)
  ext e
  --> e : V × Fin 2  ⊢ e ∈ ones (grad (∑ γ ∈ E, γ)) ↔ e ∈ E.biUnion broken
  rw [mem_ones, show grad (∑ γ ∈ E, γ) e = ∑ γ ∈ E, grad γ e by simp [grad, sum_add_distrib], mem_biUnion]
  --> ⊢ ∑ γ ∈ E, grad γ e = 1 ↔ ∃ a ∈ E, e ∈ broken a
  refine ⟨fun one => by simpa [Sp.ne_zero] using exists_ne_zero_of_sum_ne_zero (Sp.ne_zero.2 one), fun ⟨γ, hγ, he⟩ => ?_⟩
  --> x✝ : ∃ a ∈ E, e ∈ broken a;  γ : V → Sp;  hγ : γ ∈ E;  he : e ∈ broken γ  ⊢ ∑ γ ∈ E, grad γ e = 1
  rwa [sum_eq_single_of_mem γ hγ fun δ hδ ne => Sp.ne_one.1 fun one => disjoint_left.1 (disj hδ hγ ne) (mem_ones.2 one) he, ← mem_ones]
end IsDec

def Tame (η : V → Sp) : Prop := ∀ K, (∀ a, K a = 1 → η a = 1) → broken K ⊆ broken η → ∃ D, IsDec K 0 D

lemma Tame.comp (h : Tame η) (ha : η a = 1) : ∃ D, IsDec (comp η a) 0 D := h _ (fun _ hb => (comp_spin hb).trans ha) broken_comp

variable {Ω ι : Type} [Fintype Ω] [Fintype ι] [DecidableEq ι] {μ : Pr Ω} {η : Ω → ι → V → Sp}

lemma Peierls.flooded (h : Peierls μ η) (F : PolyFacts) (hV : Large V 0.00012) (z : ι) :
    μ.P (fun ω => ∃ K s D, broken K ⊆ broken (η ω z) ∧ IsDec K s D ∧ Fintype.card V / 2 ≤ ∑ γ ∈ D, (#(ones γ) : ℝ)) ≤ 0.00118 := by
  let Both (γ δ ω) := (γ = δ ∨ Disjoint (broken γ) (broken δ)) ∧ broken γ ∪ broken δ ⊆ broken (η ω z)
  have both (γ δ) : μ.P (Both γ δ) ≤ kk (grad γ) * (ind (γ = δ) + kk (grad δ)) := by
    by_cases e : γ = δ ∨ Disjoint (broken γ) (broken δ)
    swap; /-> e : ¬(γ = δ ∨ Disjoint (broken γ) (broken δ)) -/ · simp [Both, e, Pr.P]; /-> ⊢ 0 ≤ kk (grad γ) * (ind (γ = δ) + kk (grad δ)) -/ nonneg
    --> e : γ = δ ∨ Disjoint (broken γ) (broken δ)
    grw [μ.P_mono fun _ => And.right, h.layer]
    --> ⊢ X ^ #(broken γ ∪ broken δ) ≤ kk (grad γ) * (ind (γ = δ) + kk (grad δ))
    rcases e with rfl | e
    --> ⊢ X ^ #(broken γ ∪ broken γ) ≤ kk (grad γ) * (ind (γ = γ) + kk (grad γ))
    · simp [← kk_eq, kk_pos]
    --> e : Disjoint (broken γ) (broken δ)
    · grw [card_union_of_disjoint e, ← ind_nn]; /-> ⊢ X ^ (#(broken γ) + #(broken δ)) ≤ kk (grad γ) * (0 + kk (grad δ)) -/ simp [kk_eq, pow_add]
  refine le_of_mul_le_mul_left (a := (Fintype.card V / 2 : ℝ) ^ 2) ?_ (by nonneg)
  --> ⊢ ((↑(Fintype.card V) / 2) ^ 2 * μ.P …) ≤ (↑(Fintype.card V) / 2) ^ 2 * 118e-5
  calc _ ≤ ∑ γ ∈ contours V, ∑ δ ∈ contours V, #(ones γ) * #(ones δ) * μ.P (Both γ δ) := ?_
    _ ≤ ∑ γ ∈ contours V, kk (grad γ) * #(ones γ) ^ 2 + (∑ γ ∈ contours V, kk (grad γ) * #(ones γ) ^ 1) ^ 2 := ?_
    _ ≤ _ := (add_le_add F.g2.moment (pow_le_pow_left₀ (by nonneg) F.g1.moment 2)).trans (by nlinarith [hV.card])
  --> ⊢ … ≤ ∑ γ ∈ contours V, ∑ δ ∈ contours V, ↑(#(ones γ)) * ↑(#(ones δ)) * μ.P (Both γ δ)
  · simp only [Pr.P, ← Pr.mul, ← Pr.sum]
    --> ⊢ (μ.E fun ω => (↑(Fintype.card V) / 2) ^ 2 * ind (∃ K s D, …)) ≤ μ.E fun ω => ∑ i ∈ contours V, ∑ i_1 ∈ contours V, ↑(#(ones i)) * ↑(#(ones i_1)) * ind (Both i i_1 ω)
    refine μ.mono fun ω => ?_
    --> ω : Ω
    --> ⊢ (↑(Fintype.card V) / 2) ^ 2 * ind (∃ K s D, broken K ⊆ broken (η ω z) ∧ IsDec K s D ∧ ↑(Fintype.card V) / 2 ≤ ∑ γ ∈ D, ↑(#(ones γ))) ≤ ∑ i ∈ contours V, ∑ i_1 ∈ contours V, ↑(#(ones i)) * ↑(#(ones i_1)) * ind (Both i i_1 ω)
    rw [ind]; split_ifs with e
    swap; /-> e : ¬∃ K s D, broken K ⊆ broken (η ω z) ∧ IsDec K s D ∧ ↑(Fintype.card V) / 2 ≤ ∑ γ ∈ D, ↑(#(ones γ))  ⊢ (↑(Fintype.card V) / 2) ^ 2 * 0 ≤ … -/ · rw [mul_zero]; /-> ⊢ 0 ≤ ∑ i ∈ contours V, ∑ i_1 ∈ contours V, ↑(#(ones i)) * ↑(#(ones i_1)) * ind (Both i i_1 ω) -/ nonneg
    --> e : ∃ K s D, broken K ⊆ broken (η ω z) ∧ IsDec K s D ∧ ↑(Fintype.card V) / 2 ≤ ∑ γ ∈ D, ↑(#(ones γ))
    --> ⊢ (↑(Fintype.card V) / 2) ^ 2 * 1 ≤ …
    obtain ⟨K, s, D, sub, dec, le⟩ := e
    --> K : V → Sp;  s : Sp;  D : Finset (V → Sp);  sub : broken K ⊆ broken (η ω z);  dec : IsDec K s D
    --> le : ↑(Fintype.card V) / 2 ≤ ∑ γ ∈ D, ↑(#(ones γ))
    grw [mul_one, le, sq, sum_mul_sum, ← sum_product', ← sum_product']
    --> ⊢ ∑ x ∈ D ×ˢ D, ↑(#(ones x.1)) * ↑(#(ones x.2)) ≤ ∑ x ∈ contours V ×ˢ contours V, ↑(#(ones x.1)) * ↑(#(ones x.2)) * ind (Both x.1 x.2 ω)
    refine sum_le_of_inj id (Set.injOn_id _) (fun _ _ => by nonneg) fun x hx => ⟨product_subset_product dec.sub dec.sub hx, ?_⟩
    --> x : (V → Sp) × (V → Sp);  hx : x ∈ D ×ˢ D
    --> ⊢ ↑(#(ones x.1)) * ↑(#(ones x.2)) ≤ ↑(#(ones (id x).1)) * ↑(#(ones (id x).2)) * ind (Both (id x).1 (id x).2 ω)
    rw [mem_product] at hx
    --> hx : x.1 ∈ D ∧ x.2 ∈ D
    rw [id, ind_pos ⟨(em _).imp_right (dec.disj hx.1 hx.2), (union_subset (dec.uns _ hx.1) (dec.uns _ hx.2)).trans sub⟩, mul_one]
  --> ⊢ ∑ γ ∈ contours V, ∑ δ ∈ contours V, ↑(#(ones γ)) * ↑(#(ones δ)) * μ.P (Both γ δ) ≤ ∑ γ ∈ contours V, kk (grad γ) * ↑(#(ones γ)) ^ 2 + (∑ γ ∈ contours V, kk (grad γ) * ↑(#(ones γ)) ^ 1) ^ 2
  · rw [sq, sum_mul_sum, ← sum_add_distrib]
    --> ⊢ … ≤ ∑ x ∈ contours V, (kk (grad x) * ↑(#(ones x)) ^ 2 + ∑ j ∈ contours V, kk (grad x) * ↑(#(ones x)) ^ 1 * (kk (grad j) * ↑(#(ones j)) ^ 1))
    refine sum_le_sum fun γ hγ => ?_
    --> γ : V → Sp;  hγ : γ ∈ contours V
    --> ⊢ … ≤ kk (grad γ) * ↑(#(ones γ)) ^ 2 + ∑ j ∈ contours V, kk (grad γ) * ↑(#(ones γ)) ^ 1 * (kk (grad j) * ↑(#(ones j)) ^ 1)
    rw [← sum_ite_eq_of_mem _ γ (fun γ => kk (grad γ) * #(ones γ) ^ 2) hγ, ← sum_add_distrib]
    --> ⊢ … ≤ ∑ x ∈ contours V, ((if γ = x then kk (grad x) * ↑(#(ones x)) ^ 2 else 0) + kk (grad γ) * ↑(#(ones γ)) ^ 1 * (kk (grad x) * ↑(#(ones x)) ^ 1))
    refine sum_le_sum fun δ _ => ?_
    --> δ : V → Sp;  x✝ : δ ∈ contours V
    --> ⊢ … ≤ (if γ = δ then kk (grad δ) * ↑(#(ones δ)) ^ 2 else 0) + kk (grad γ) * ↑(#(ones γ)) ^ 1 * (kk (grad δ) * ↑(#(ones δ)) ^ 1)
    grw [both, ind_eq]
    --> ⊢ ↑(#(ones γ)) * ↑(#(ones δ)) * (kk (grad γ) * ((if γ = δ then 1 else 0) + kk (grad δ))) ≤ …
    split_ifs with e <;> subst_vars <;> linarith

theorem Peierls.tame (h : Peierls μ η) (F : PolyFacts) (hV : Large V 0.00012) (z : ι) :
    μ.P (fun ω => (Good (η ω z) ∧ sea (η ω z) = 0) ∧ ¬Tame (η ω z)) ≤ 0.00012 + 0.00118 := by
  obtain ⟨m, wide, small⟩ := hV.wide
  --> m : ℕ;  wide : Wide V m;  small : 500 / 1.55 ^ m * ↑(Fintype.card V) ≤ 12e-5
  grw [← h.flooded F hV z, ← small, ← sum_longs, ← sum_le_sum fun Γ _ => h.layer z Γ, ← μ.union _ _ fun _ => id, ← Pr.add]
  --> ⊢ … ≤ μ.E fun ω => ind ((fun x => ∃ i ∈ longs V m, i ⊆ ones (grad (η x z))) ω) + ind ((fun ω => ∃ K s D, broken K ⊆ broken (η ω z) ∧ IsDec K s D ∧ ↑(Fintype.card V) / 2 ≤ ∑ γ ∈ D, ↑(#(ones γ))) ω)
  refine μ.mono fun ω => ind_le (by nonneg) fun ⟨calm, wild⟩ => ?_
  --> ω : Ω;  x✝ : (fun ω => (Good (η ω z) ∧ sea (η ω z) = 0) ∧ ¬Tame (η ω z)) ω
  --> calm : Good (η ω z) ∧ sea (η ω z) = 0;  wild : ¬Tame (η ω z)
  --> ⊢ 1 ≤ ind ((fun x => ∃ i ∈ longs V m, i ⊆ ones (grad (η x z))) ω) + ind ((fun ω => ∃ K s D, broken K ⊆ broken (η ω z) ∧ IsDec K s D ∧ ↑(Fintype.card V) / 2 ≤ ∑ γ ∈ D, ↑(#(ones γ))) ω)
  by_contra! lt
  --> lt : ind (∃ i ∈ longs V m, i ⊆ ones (grad (η ω z))) + ind (∃ K s D, broken K ⊆ broken (η ω z) ∧ IsDec K s D ∧ ↑(Fintype.card V) / 2 ≤ ∑ γ ∈ D, ↑(#(ones γ))) < 1
  --> ⊢ False
  have none {p q : Prop} (h : ind p + ind q < 1) : ¬p ∧ ¬q := by grind [ind]
  have ⟨short, dry⟩ := none lt
  --> short : ¬∃ i ∈ longs V m, i ⊆ ones (grad (η ω z))
  --> dry : ¬∃ K s D, broken K ⊆ broken (η ω z) ∧ IsDec K s D ∧ ↑(Fintype.card V) / 2 ≤ ∑ γ ∈ D, ↑(#(ones γ))
  push Not at short dry
  --> short : ∀ i ∈ longs V m, ¬i ⊆ ones (grad (η ω z))
  --> dry : ∀ (K : V → Sp) (s : Sp) (D : Finset (V → Sp)), broken K ⊆ broken (η ω z) → IsDec K s D → ∑ γ ∈ D, ↑(#(ones γ)) < ↑(Fintype.card V) / 2
  refine wild fun K minus sub => ?_
  --> K : V → Sp;  minus : ∀ (a : V), K a = 1 → η ω z a = 1;  sub : broken K ⊆ broken (η ω z)
  --> ⊢ ∃ D, IsDec K 0 D
  obtain ⟨s, D, dec⟩ := wide.good K fun Γ hΓ e => short Γ hΓ (e.trans sub)
  --> s : Sp;  D : Finset (V → Sp);  dec : IsDec K s D
  obtain rfl | rfl := s.cases
  --> dec : IsDec K 0 D
  · exact ⟨D, dec⟩
  --> dec : IsDec K 1 D
  refine absurd (add_lt_add (dec.area_le.trans_lt (dry _ _ _ sub dec)) (calm.1.isDec.area_le.trans_lt (dry _ _ _ subset_rfl calm.1.isDec))) ?_
  --> ⊢ ¬∑ a, ind (K a + 1 = 1) + ∑ a, ind (η ω z a + sea (η ω z) = 1) < ↑(Fintype.card V) / 2 + ↑(Fintype.card V) / 2
  rw [not_lt, add_halves, ← sum_add_distrib, Fintype.card, cast_card]
  --> ⊢ ∑ x, 1 ≤ ∑ x, (ind (K x + 1 = 1) + ind (η ω z x + sea (η ω z) = 1))
  exact sum_le_sum fun a _ => by rcases (K a).cases with e | e <;> simp [e, minus a, calm]

theorem Peierls.all_tame (h : Peierls μ η) (F : PolyFacts) (hV : Large V 0.00012) (low : Fintype.card ι ≤ 18) :
    μ.P (fun ω => ∀ z, Good (η ω z) ∧ sea (η ω z) = 0) ≤ μ.P (fun ω => ∀ z, Tame (η ω z)) + 0.0234 := by
  have := (μ.union univ _ fun _ => id).trans ((sum_le_card_nsmul _ _ _ fun z _ => h.tame F hV z).trans (nsmul_le_nsmul_left (by norm_num) low))
  --> this : (μ.P fun x => ∃ i ∈ univ, (Good (η x i) ∧ sea (η x i) = 0) ∧ ¬Tame (η x i)) ≤ 18 • (12e-5 + 118e-5)
  grw [← this.trans (c := 0.0234) (by norm_num), ← Pr.add]
  --> ⊢ … ≤ μ.E fun ω => ind ((fun ω => ∀ (z : ι), Tame (η ω z)) ω) + ind ((fun x => ∃ i ∈ univ, (Good (η x i) ∧ sea (η x i) = 0) ∧ ¬Tame (η x i)) ω)
  refine μ.mono fun ω => ind_le (by nonneg) fun calm => ?_
  --> ω : Ω;  calm : (fun ω => ∀ (z : ι), Good (η ω z) ∧ sea (η ω z) = 0) ω
  --> ⊢ 1 ≤ ind ((fun ω => ∀ (z : ι), Tame (η ω z)) ω) + ind ((fun x => ∃ i ∈ univ, (Good (η x i) ∧ sea (η x i) = 0) ∧ ¬Tame (η x i)) ω)
  by_cases! e : ∀ z, Tame (η ω z) <;> simp [calm, e]

end
end Ising
end

section -- T.Census
/-! Sums over the contours around a site. The small contours are known exactly, and the others only by their length. -/
namespace Ising
open Finset Classical
noncomputable section
set_option maxHeartbeats 200000
set_option autoImplicit false

def Near (k : ℕ) (c : Pt) : Prop := c.1.natAbs ≤ k ∧ c.2.natAbs ≤ k

def planar (w : Word) (c : Pt) : ℕ := bitsOf fun d => c + dv (.ofNat 4 d) ∈ inside (3 :: w)

def overlap (δ : Pt) (w : Word) : ℝ := ∑ c ∈ inside (3 :: w), ind (c + δ ∈ inside (3 :: w))

def Split (P : Word → Prop) (F : Word → ℝ) (G : ℝ → ℝ) (c : ℝ) : Prop := PolySum (fun w => if P w then F w else G (w.length + 1)) c

structure Census (P : Word → Prop) : Prop extends PolyFacts where
  unit : ∀ w, Shape w → w.length ≤ 3 → P w
  short : ∀ w, P w → w.length ≤ 15
  thin : ∀ w, Shape w → P w → ∀ c ∈ inside (3 :: w), planar w c ≠ 15
  lone : Split P (fun w => w.length + 1) (fun n => n + n ^ 2 / 16) 0.0515
  shared : Split P (fun w => (w.length + 1) ^ 2) (fun n => (n + n ^ 2 / 16) ^ 2) 0.34

variable {V : Type} [AddCommGroup V] [HasE V] {P : Word → Prop} {w : Word} {c c' : Pt}

lemma Wide.inj (wide : Wide V 65) (h : Near 64 (c - c')) (e : proj c = (proj c' : V)) : c = c' := by
  have := wide.ker (c - c') (by simp [e])
  --> this : c - c' ≠ 0 → ↑65 ≤ |(c - c').1| ∨ ↑65 ≤ |(c - c').2|
  simp only [sub_ne_zero, Int.abs_eq_natAbs, Near] at *
  --> h : (c - c').1.natAbs ≤ 64 ∧ (c - c').2.natAbs ≤ 64
  --> this : c ≠ c' → ↑65 ≤ ↑(c - c').1.natAbs ∨ ↑65 ≤ ↑(c - c').2.natAbs
  exact by_contra fun ne => absurd (this ne) (by omega)

lemma Census.near (h : Census P) (hw : P w) (hc : c ∈ inside (3 :: w)) : Near 16 c := by
  have := h.short w hw
  --> this : List.length w ≤ 15
  have := inside_box hc
  --> this : (-↑(3 :: w).length ≤ c.1 ∧ c.1 ≤ ↑(3 :: w).length) ∧ -↑(3 :: w).length ≤ c.2 ∧ c.2 ≤ ↑(3 :: w).length
  simp only [Near, List.length_cons] at *
  --> this : (-↑(List.length w + 1) ≤ c.1 ∧ c.1 ≤ ↑(List.length w + 1)) ∧ -↑(List.length w + 1) ≤ c.2 ∧ c.2 ≤ ↑(List.length w + 1)
  --> ⊢ c.1.natAbs ≤ 16 ∧ c.2.natAbs ≤ 16
  omega

variable [Fintype V] [DecidableEq V] {γ η : V → Sp} {a b : V}

def Small (P : Word → Prop) (γ : V → Sp) : Prop := ∃ v w, P w ∧ Shape w ∧ γ = push v (3 :: w) ∧ #(broken γ) = w.length + 1

structure Local (f : (V → Sp) → V → ℝ) : Prop where
  nn : ∀ γ a, 0 ≤ f γ a := by intros; nonneg
  shift : ∀ γ u a, f (fun x => γ (u + x)) a = f γ (u + a) := by simp [add_assoc]

def total (f : Sp → ℕ → ℝ) (γ : V → Sp) : ℝ := ∑ a, f (γ a) (pat γ a)

@[simp] lemma total_shift (f) (u : V) : total f (fun x => γ (u + x)) = total f γ := Fintype.sum_equiv (.addLeft u) _ _ (by simp)

lemma Split.sum_le {F G k} (h : Split P F G k) (f g : (V → Sp) → V → ℝ) (hf : Local f) (hg : Local g)
    (small : ∀ w, Shape w → P w → ∑ a, f (push 0 (3 :: w)) a ≤ F w) (big : ∀ w, Shape w → ∑ a, g (push 0 (3 :: w)) a ≤ G (w.length + 1)) (a : V) :
    ∑ γ ∈ contours V, kk (grad γ) * (if Small P γ then f γ a else g γ a) ≤ k := by
  have roots {f : (V → Sp) → V → ℝ} (hf : Local f) (w) : ∑ v, f (push v w) a = ∑ b, f (push 0 w) b :=
    Fintype.sum_equiv (.subLeft a) _ _ fun v => by simp [sub_eq_neg_add, ← hf.shift, push, eq_neg_add_iff_add_eq, -sum_boole]; /-> hf✝ : Local f✝;  small : ∀ (w : Word), Shape w → P w → ∑ a, f✝ (push 0 (3 :: w)) a ≤ F w;  w : Word;  v : V  ⊢ f (push v w) a = f (fun x => ∑ x_1 ∈ inside w, if v + proj x_1 = x then 1 else 0) a -/ rfl
  refine SumLe.apply h _ (fun v w => push v (3 :: w)) _ (fun v w => X * if Shape w then (if P w then f else g) (push v (3 :: w)) a else 0)
    (fun v w => mul_nonneg X_nn (by split_ifs <;> simp [hf.nn, hg.nn])) (fun γ hγ => ?_) fun w hw => ?_
  --> γ : V → Sp;  hγ : γ ∈ contours V
  --> ⊢ ∃ v w, Shape w ∧ γ = push v (3 :: w) ∧ (kk (grad γ) * if Small P γ then f γ a else g γ a) ≤ X ^ List.length w * (X * if Shape w then (if P w then f else g) (push v (3 :: w)) a else 0)
  · obtain ⟨v, w, same, hw, rfl, card⟩ : ∃ v w, (Small P γ ↔ P w) ∧ Shape w ∧ γ = push v (3 :: w) ∧ #(broken γ) = w.length + 1 := by
      by_cases e : Small P γ
      --> e : Small P γ
      exacts [e.imp fun _ => .imp fun _ => .imp_left (iff_of_true e), (mem_contours.1 hγ).imp fun v => .imp fun w h => ⟨iff_of_false e fun p => e ⟨v, w, p, h⟩, h⟩]
    --> ⊢ ∃ v_1 w_1, Shape w_1 ∧ push v (3 :: w) = push v_1 (3 :: w_1) ∧ (kk (grad (push v (3 :: w))) * if Small P (push v (3 :: w)) then f (push v (3 :: w)) a else g (push v (3 :: w)) a) ≤ X ^ List.length w_1 * (X * if Shape w_1 then (if P w_1 then f else g) (push v_1 (3 :: w_1)) a else 0)
    exact ⟨v, w, hw, rfl, by simp [kk_eq, card, pow_succ, mul_assoc, same, hw, ite_apply]⟩
  --> w : Word;  hw : Shape w
  --> ⊢ (∑ v, X * if Shape w then (if P w then f else g) (push v (3 :: w)) a else 0) ≤ X * (fun w => if P w then F w else G (↑(List.length w) + 1)) w
  · rw [← mul_sum, mul_le_mul_iff_right₀ X_pos]
    --> ⊢ (∑ i, if Shape w then (if P w then f else g) (push i (3 :: w)) a else 0) ≤ …
    by_cases p : P w <;> simp [hw, p, roots hf, roots hg, small, big]

lemma sum_push (w) {f : V → ℝ} (nn : ∀ a, 0 ≤ f a) : ∑ a, ind (push 0 w a = 1) * f a ≤ ∑ c ∈ inside w, f (proj c) := by
  simp only [ind_mul, ← sum_filter]
  --> ⊢ ∑ a with push 0 w a = 1, f a ≤ ∑ c ∈ inside w, f (proj c)
  grw [← sum_image_le_of_nonneg fun a _ => nn a]
  --> ⊢ ∑ a with push 0 w a = 1, f a ≤ ∑ u ∈ image (⇑proj) (inside w), f u
  exact sum_le_sum_of_subset_of_nonneg (fun a ha => by simpa using push_mem (mem_filter.1 ha).2) fun a _ _ => nn a

lemma Shape.size (h : Shape w) : (#(broken (push (0 : V) (3 :: w))) : ℝ) ≤ w.length + 1 ∧ ∑ a : V, ind (push 0 (3 :: w) a = 1) ≤ (w.length + 1) ^ 2 / 16 :=
  have le := card_grad_push (0 : V) h.closed
  ⟨mod_cast le.1.trans le.2, (card_ones _).ge.trans ((push_card ..).trans (area_le w))⟩

/-- The contour may change the pattern of a site of a component that has no small contour around it. -/
def Hole (P : Word → Prop) (δ : V → Sp) (a : V) : Prop := pat δ a ≠ 15 ∧ (Small P δ → δ a = 0)

namespace Census
variable (h : Census P)
include h

lemma sum_holes (a : V) : ∑ δ ∈ contours V, kk (grad δ) * ind (Hole P δ a) ≤ 0.0515 ∧ ∑ δ ∈ contours V, kk (grad δ) * (ind (Hole P δ a) * ∑ b, ind (Hole P δ b)) ≤ 0.34 := by
  let f (p : Prop) (s : Sp) (k : ℕ) := ind (k ≠ 15 ∧ (p → s = 0))
  have nn (p) (γ : V → Sp) : 0 ≤ total (f p) γ := sum_ind_nn ..
  have le (p) {w} (hw : Shape w) : total (f p) (push (0 : V) (3 :: w)) ≤ w.length + 1 + ind (¬p) * ((w.length + 1) ^ 2 / 16) := by
    grw [← (hw.size (V := V)).2, ← (hw.size (V := V)).1, ← one_mul (#_ : ℝ), ← sum_exits _ 0 (c := fun _ => 1) (by norm_num), mul_sum, ← sum_add_distrib]
    --> ⊢ total (f p) (push 0 (3 :: w)) ≤ ∑ x, (ind (push 0 (3 :: w) x = 0) * ∑ d ∈ range 4, ind (push 0 (3 :: w) (nb x d) ≠ push 0 (3 :: w) x) * 1 + (ind ¬p) * ind (push 0 (3 :: w) x = 1))
    generalize push (0 : V) _ = γ
    --> γ : V → Sp
    --> ⊢ total (f p) γ ≤ ∑ x, (ind (γ x = 0) * ∑ d ∈ range 4, ind (γ (nb x d) ≠ γ x) * 1 + (ind ¬p) * ind (γ x = 1))
    refine sum_le_sum fun a _ => ind_le (by nonneg) fun ⟨edge, out⟩ => ?_
    --> x✝¹ : a ∈ univ;  x✝ : pat γ a ≠ 15 ∧ (p → γ a = 0);  edge : pat γ a ≠ 15;  out : p → γ a = 0
    --> ⊢ 1 ≤ ind (γ a = 0) * ∑ d ∈ range 4, ind (γ (nb a d) ≠ γ a) * 1 + (ind ¬p) * ind (γ a = 1)
    rcases (γ a).cases with e | e
    --> e : γ a = 0
    · simpa [e] using ind_le_sum (p := True) (range 4) (fun d => γ (nb a d) ≠ γ a) fun _ => by simpa [pat, bitsOf_full] using edge
    --> e : γ a = 1
    · simp_all
  have one (p) : Local fun γ (a : V) => f p (γ a) (pat γ a) := {}
  have two (p) : Local fun γ (a : V) => f p (γ a) (pat γ a) * total (f p) γ := { nn _ _ := mul_nonneg (ind_nn _) (nn ..) }
  constructor
  --> ⊢ ∑ δ ∈ contours V, kk (grad δ) * ind (Hole P δ a) ≤ 515e-4
  · convert h.lone.sum_le _ _ (one True) (one False) (fun w hw _ => (le _ hw).trans (by simp)) (fun w hw => (le _ hw).trans (by simp)) a using 3 with δ
    --> δ : V → Sp;  a✝ : δ ∈ contours V
    --> ⊢ ind (Hole P δ a) = if Small P δ then f True (δ a) (pat δ a) else f False (δ a) (pat δ a)
    split_ifs with e <;> simp [Hole, f, e]
  --> ⊢ ∑ δ ∈ contours V, kk (grad δ) * (ind (Hole P δ a) * ∑ b, ind (Hole P δ b)) ≤ 0.34
  · convert h.shared.sum_le _ _ (two True) (two False) (fun w hw _ => ?_) (fun w hw => ?_) a using 3 with δ
    --> δ : V → Sp;  a✝ : δ ∈ contours V
    --> ⊢ ind (Hole P δ a) * ∑ b, ind (Hole P δ b) = if Small P δ then f True (δ a) (pat δ a) * total (f True) δ else f False (δ a) (pat δ a) * total (f False) δ
    · split_ifs with e <;> simp [Hole, f, e, total]
    --> w : Word;  hw : Shape w;  x✝ : P w
    --> ⊢ ∑ a, f True (push 0 (3 :: w) a) (pat (push 0 (3 :: w)) a) * total (f True) (push 0 (3 :: w)) ≤ (↑(List.length w) + 1) ^ 2
    all_goals grw [← sum_mul, ← total, ← sq, pow_le_pow_left₀ (nn ..) (le _ hw)]; simp

variable (wide : Wide V 65)
include wide

lemma push_proj (hw : P w) (near : Near 48 c) (v : V) : push v (3 :: w) (v + proj c) = if c ∈ inside (3 :: w) then 1 else 0 := by
  rw [← sum_ite_eq' _ _ fun _ => (1 : Sp)]
  --> ⊢ push v (3 :: w) (v + proj c) = ∑ x ∈ inside (3 :: w), if x = c then 1 else 0
  refine sum_congr rfl fun c' hc => if_congr ⟨fun e => wide.inj ?_ (add_left_cancel e), fun e => e ▸ rfl⟩ rfl rfl
  --> c' : Pt;  hc : c' ∈ inside (3 :: w);  e : v + proj c' = v + proj c  ⊢ Near 64 (c' - c)
  have := h.near hw hc
  --> this : Near 16 c'
  simp only [Near, Prod.fst_sub, Prod.snd_sub] at *
  --> near : c.1.natAbs ≤ 48 ∧ c.2.natAbs ≤ 48;  this : c'.1.natAbs ≤ 16 ∧ c'.2.natAbs ≤ 16
  --> ⊢ (c'.1 - c.1).natAbs ≤ 64 ∧ (c'.2 - c.2).natAbs ≤ 64
  omega

lemma pat_push (hw : P w) (hc : c ∈ inside (3 :: w)) (v : V) : pat (push v (3 :: w)) (v + proj c) = planar w c := bitsOf_congr fun d _ => by
  --> ⊢ push v (3 :: w) (nb (v + proj c) d) = push v (3 :: w) (v + proj c) ↔ c + dv (Fin.ofNat 4 d) ∈ inside (3 :: w)
  have := h.near hw hc
  --> this : Near 16 c
  have := (by unfold Near; decide : ∀ d, Near 1 (dv d)) (.ofNat 4 d)
  --> this : Near 1 (dv (Fin.ofNat 4 d))
  rw [nb, add_assoc, ← map_add, h.push_proj wide hw, h.push_proj wide hw, if_pos hc]; /-> ⊢ (if c + dv (Fin.ofNat 4 d) ∈ inside (3 :: w) then 1 else 0) = 1 ↔ c + dv (Fin.ofNat 4 d) ∈ inside (3 :: w) -/ · simp
  --> ⊢ Near 48 c
  all_goals simp only [Near, Prod.fst_add, Prod.snd_add] at *; omega

lemma small_thin (small : Small P γ) (ha : γ a = 1) : pat γ a ≠ 15 := by
  obtain ⟨v, w, p, hw, rfl, -⟩ := small
  --> v : V;  w : Word;  p : P w;  hw : Shape w;  ha : push v (3 :: w) a = 1
  --> ⊢ pat (push v (3 :: w)) a ≠ 15
  obtain ⟨c, hc, rfl⟩ := push_mem ha
  --> c : Pt;  hc : c ∈ inside (3 :: w);  ha : push v (3 :: w) (v + proj c) = 1
  --> ⊢ pat (push v (3 :: w)) (v + proj c) ≠ 15
  exact h.pat_push wide p hc v ▸ h.thin w hw p c hc

variable {g : ℝ} (pairs : ∀ δ ≠ 0, Near 32 δ → Split P (overlap δ) (· ^ 2 / 16) (g - 0.017 ^ 2)) (ne : a ≠ b)
include pairs ne

lemma sum_pair : ∑ γ ∈ contours V, kk (grad γ) * (ind (γ a = 1) * ind (γ b = 1)) ≤ g - 0.017 ^ 2 := by
  obtain ⟨δ, nonzero, near, only⟩ : ∃ δ ≠ 0, Near 32 δ ∧ ∀ c, Near 32 c → proj c = b - a → c = δ := by
    by_cases! e : ∃ c, Near 32 c ∧ proj c = b - a
    swap; /-> e : ∀ (c : Pt), Near 32 c → proj c ≠ b - a -/ · exact ⟨1, one_ne_zero, by simp [Near], fun c hc same => (e c hc same).elim⟩
    --> e : ∃ c, Near 32 c ∧ proj c = b - a
    obtain ⟨δ, near, e⟩ := e
    --> δ : Pt;  near : Near 32 δ;  e : proj δ = b - a
    refine ⟨δ, fun zero => ne.symm (by simpa [zero, sub_eq_zero] using e.symm), near, fun c hc same => wide.inj ?_ (e ▸ same)⟩
    --> c : Pt;  hc : Near 32 c;  same : proj c = b - a  ⊢ Near 64 (c - δ)
    simp only [Near, Prod.fst_sub, Prod.snd_sub] at near hc ⊢
    --> near : δ.1.natAbs ≤ 32 ∧ δ.2.natAbs ≤ 32;  hc : c.1.natAbs ≤ 32 ∧ c.2.natAbs ≤ 32
    --> ⊢ (c.1 - δ.1).natAbs ≤ 64 ∧ (c.2 - δ.2).natAbs ≤ 64
    omega
  have loc : Local fun γ x => ind (γ x = 1) * ind (γ (x + (b - a)) = 1) := {}
  refine le_trans (by simp) ((pairs δ nonzero near).sum_le _ _ loc loc (fun w _ p => ?_) (fun w hw => ?_) a)
  --> w : Word;  x✝ : Shape w;  p : P w
  --> ⊢ ∑ a_1, ind (push 0 (3 :: w) a_1 = 1) * ind (push 0 (3 :: w) (a_1 + (b - a)) = 1) ≤ overlap δ w
  · refine (sum_push _ fun _ => ind_nn _).trans (sum_le_sum fun c hc => ind_mono fun e => ?_)
    --> c : Pt;  hc : c ∈ inside (3 :: w);  e : push 0 (3 :: w) (proj c + (b - a)) = 1
    --> ⊢ c + δ ∈ inside (3 :: w)
    obtain ⟨c', hc', e⟩ := push_mem e
    --> c' : Pt;  hc' : c' ∈ inside (3 :: w);  e : 0 + proj c' = proj c + (b - a)
    rwa [← only (c' - c) ?_ (by simp_all), add_sub_cancel]
    --> ⊢ Near 32 (c' - c)
    have := And.intro (h.near p hc) (h.near p hc')
    --> this : Near 16 c ∧ Near 16 c'
    simp only [Near, Prod.fst_sub, Prod.snd_sub] at this ⊢
    --> this : (c.1.natAbs ≤ 16 ∧ c.2.natAbs ≤ 16) ∧ c'.1.natAbs ≤ 16 ∧ c'.2.natAbs ≤ 16
    --> ⊢ (c'.1 - c.1).natAbs ≤ 32 ∧ (c'.2 - c.2).natAbs ≤ 32
    omega
  --> w : Word;  hw : Shape w
  --> ⊢ ∑ a_1, ind (push 0 (3 :: w) a_1 = 1) * ind (push 0 (3 :: w) (a_1 + (b - a)) = 1) ≤ (↑(List.length w) + 1) ^ 2 / 16
  · exact (sum_le_sum fun _ _ => mul_le_of_le_one_right (ind_nn _) (ind_le_one _)).trans hw.size.2

theorem cover_pair : ∃ W : Finset (V → Sp), ∑ ζ ∈ W, kk (grad ζ) ≤ g ∧ ∀ η, Tame η → η a = 1 → η b = 1 → ∃ ζ ∈ W, broken ζ ⊆ broken η := by
  let C (a b) := {γ ∈ contours V | γ a = 1 ∧ γ b = 1}
  have e (a b) : ∑ γ ∈ C a b, kk (grad γ) = ∑ γ ∈ contours V, kk (grad γ) * ind (γ a = 1 ∧ γ b = 1) := by simp only [C, sum_filter, mul_comm (kk _), ind_mul]
  have one (a) : ∑ γ ∈ C a a, kk (grad γ) ≤ 0.017 := by simpa only [e, and_self] using h.g1.one (by simpa using area_le) a
  refine ⟨univ.biUnion ![C a b, {x ∈ C a a ×ˢ C b b | kk (grad (x.1 + x.2)) = kk (grad x.1) * kk (grad x.2)}.image fun x => x.1 + x.2], ?_, fun η tame ha hb => ?_⟩
  --> ⊢ ∑ ζ ∈ univ.biUnion ![C a b, image (fun x => x.1 + x.2) ({x ∈ C a a ×ˢ C b b | kk (grad (x.1 + x.2)) = kk (grad x.1) * kk (grad x.2)})], kk (grad ζ) ≤ g
  · grw [sum_biUnion_le _ _ fun _ => kk_nn _, Fin.sum_univ_two]
    --> ⊢ ∑ j ∈ … 0, kk (grad j) + ∑ j ∈ ![C a b, image (fun x => x.1 + x.2) ({x ∈ C a a ×ˢ C b b | kk (grad (x.1 + x.2)) = kk (grad x.1) * kk (grad x.2)})] 1, kk (grad j) ≤ g
    simp only [Matrix.cons_val, e, ind_and]
    --> ⊢ ∑ x ∈ contours V, kk (grad x) * (ind (x a = 1) * ind (x b = 1)) + ∑ j ∈ …, kk (grad j) ≤ g
    grw [h.sum_pair wide pairs ne, sum_image_le_of_nonneg fun _ _ => kk_nn _, sum_congr rfl fun x hx => (mem_filter.1 hx).2,
      sum_le_sum_of_subset_of_nonneg (filter_subset ..) fun _ _ _ => by nonneg, sum_product' _ _ fun γ δ => kk (grad γ) * kk (grad δ), ← sum_mul_sum, one, one]
    --> ⊢ g - 17e-3 ^ 2 + 17e-3 * 17e-3 ≤ g
    linarith
  --> η : V → Sp;  tame : Tame η;  ha : η a = 1;  hb : η b = 1
  --> ⊢ ∃ ζ ∈ univ.biUnion ![C a b, image (fun x => x.1 + x.2) ({x ∈ C a a ×ˢ C b b | kk (grad (x.1 + x.2)) = kk (grad x.1) * kk (grad x.2)})], broken ζ ⊆ broken η
  obtain ⟨D, dec⟩ := tame η (fun _ => id) subset_rfl
  --> D : Finset (V → Sp);  dec : IsDec η 0 D
  obtain ⟨γ, hγ, ha⟩ := dec.cover (a := a) (by simpa)
  --> γ : V → Sp;  hγ : γ ∈ D;  ha : γ a = 1
  obtain ⟨δ, hδ, hb⟩ := dec.cover (a := b) (by simpa)
  --> δ : V → Sp;  hδ : δ ∈ D;  hb : δ b = 1
  obtain rfl | ne := eq_or_ne γ δ
  --> hδ : γ ∈ D;  hb : γ b = 1
  · exact ⟨γ, mem_biUnion.2 ⟨0, by simp [C, ha, hb, dec.sub hγ]⟩, dec.uns γ hγ⟩
  --> ne : γ ≠ δ
  have := dec.part (insert_subset hγ (singleton_subset_iff.2 hδ))
  --> this : broken (∑ γ ∈ {γ, δ}, γ) ⊆ broken η ∧ kk (grad (∑ γ ∈ {γ, δ}, γ)) = ∏ γ ∈ {γ, δ}, kk (grad γ)
  rw [Finset.sum_pair ne, prod_pair ne] at this
  --> this : broken (γ + δ) ⊆ broken η ∧ kk (grad (γ + δ)) = kk (grad γ) * kk (grad δ)
  exact ⟨_, mem_biUnion.2 ⟨1, mem_univ _, mem_image.2 ⟨(γ, δ), by simp [C, ha, hb, dec.sub hγ, dec.sub hδ, this], rfl⟩⟩, this.1⟩

end Census

end
end Ising
end

section -- P.Polygons
/-! The sums over polygons. -/
namespace Check
open Finset Classical Ising
noncomputable section
set_option maxHeartbeats 200000
set_option autoImplicit false

@[simp] def codeOf : Word → ℕ
  | [] => 0
  | d :: w => 4 * codeOf w + d

structure Shapes.Has (shapes : Shapes) (w : Word) (i : ℕ) : Prop where
  short : w.length < 16
  lt : i < shapes.count
  eq : shapes.entry i = 16 * codeOf w + w.length

def Shapes.Mem (shapes : Shapes) (w : Word) : Prop := ∃ i, shapes.Has w i

def closing (P : Word → Prop) (k : ℕ) (w : Word) : ℝ := ind (pos w = (0, 1) ∧ ¬P w) * (w.length + 1) ^ k

def WeightLe (P : Word → Prop) (k : ℕ) (u : Word) (bound : ℕ) : Prop := ∀ n, 2 ^ 28 * rem Step (closing P k) n u ≤ bound

variable {P : Word → Prop} {u : Word} {k memory p code bound : ℕ}

lemma weightLe_closed (h : pos u = (0, 1)) (le : P u ∨ (u.length + 1 : ℝ) ^ k * 2 ^ 28 ≤ bound) : WeightLe P k u bound
  | 0 => by rw [rem, mul_zero]; /-> ⊢ 0 ≤ ↑bound -/ positivity
  | n + 1 => by by_cases e : P u <;> simp_all [rem, Step, closing, mul_comm]

lemma sum_step_le (e : Fin 4) (u : Word) : ∑ d, ind (Step (e :: u) d) ≤ 3 := …  -- left out, as it's much like another proof

lemma weightLe_crude (h : u ≠ []) : WeightLe P 4 u (max (u.length + 1) 40 ^ 4 * 2 ^ 28) := fun n => by
  --> ⊢ 2 ^ 28 * rem Step (closing P 4) n u ≤ ↑(max (List.length u + 1) 40 ^ 4 * 2 ^ 28)
  suffices rem Step (closing P 4) n u ≤ max (u.length + 1 : ℝ) 40 ^ 4 by push_cast; /-> this : rem Step (closing P 4) n u ≤ max (↑(List.length u) + 1) 40 ^ 4  ⊢ 2 ^ 28 * rem Step (closing P 4) n u ≤ max (↑(List.length u) + 1) 40 ^ 4 * 268435456 -/ linarith
  induction n generalizing u with
  --> ⊢ rem Step (closing P 4) 0 u ≤ max (↑(List.length u) + 1) 40 ^ 4
  | zero => rw [rem]; /-> ⊢ 0 ≤ max (↑(List.length u) + 1) 40 ^ 4 -/ positivity
  | succ n ih =>
    --> ih : ∀ {u : Word}, u ≠ [] → rem Step (closing P 4) n u ≤ max (↑(List.length u) + 1) 40 ^ 4
    --> ⊢ rem Step (closing P 4) (n + 1) u ≤ max (↑(List.length u) + 1) 40 ^ 4
    by_cases closed : pos u = (0, 1)
    --> closed : pos u = (0, 1)
    · have := weightLe_closed (P := P) (k := 4) (bound := (u.length + 1) ^ 4 * 2 ^ 28) closed (by norm_num) (n + 1)
      --> this : 2 ^ 28 * rem Step (closing P 4) (n + 1) u ≤ ↑((List.length u + 1) ^ 4 * 2 ^ 28)
      grw [← le_max_left]; push_cast at this; /-> this : 2 ^ 28 * rem Step (closing P 4) (n + 1) u ≤ (↑(List.length u) + 1) ^ 4 * 268435456  ⊢ rem Step (closing P 4) (n + 1) u ≤ (↑(List.length u) + 1) ^ 4 -/ linarith
    --> closed : ¬pos u = (0, 1)
    obtain ⟨e, u, rfl⟩ := u.exists_cons_of_ne_nil h
    --> e : Fin 4;  u : List (Fin 4);  h : e :: u ≠ [];  closed : ¬pos (e :: u) = (0, 1)
    --> ⊢ rem Step (closing P 4) (n + 1) (e :: u) ≤ max (↑(e :: u).length + 1) 40 ^ 4
    have grows (x : ℝ) : max (x + 1) 40 ≤ 1.025 * max x 40 := by grind
    have := X_nn
    --> this : 0 ≤ X
    grw [rem, closing, ind_neg (mt And.left closed), sum_le_sum fun d _ => mul_le_mul_of_nonneg_left (ih (List.cons_ne_nil d _)) (ind_nn _)]
    --> ⊢ 0 * (↑(e :: u).length + 1) ^ 4 + X * ∑ i, ind (Step (e :: u) i) * max (↑(i :: e :: u).length + 1) 40 ^ 4 ≤ max (↑(e :: u).length + 1) 40 ^ 4
    simp only [List.length_cons (as := e :: u), ← sum_mul, Nat.cast_succ]
    --> ⊢ 0 * (↑(e :: u).length + 1) ^ 4 + X * ((∑ i, ind (Step (e :: u) i)) * max (↑(e :: u).length + 1 + 1) 40 ^ 4) ≤ max (↑(e :: u).length + 1) 40 ^ 4
    grw [sum_step_le, grows, X_le]
    --> ⊢ 0 * (↑(e :: u).length + 1) ^ 4 + 0.3012 * (3 * (1.025 * max (↑(e :: u).length + 1) 40) ^ 4) ≤ max (↑(e :: u).length + 1) 40 ^ 4
    linarith [show 0 ≤ max ((e :: u).length + 1 : ℝ) 40 ^ 4 by positivity]

lemma WeightLe.lower (h : WeightLe P 4 u bound) (hk : k ≤ 4) : WeightLe P (4 - k) u (bound / (u.length + 1) ^ k + 1) := fun n => by
  --> ⊢ 2 ^ 28 * rem Step (closing P (4 - k)) n u ≤ ↑(bound / (List.length u + 1) ^ k + 1)
  have scaled (v : Word) (hv : u.length ≤ v.length) : (u.length + 1) ^ k * rem Step (closing P (4 - k)) n v ≤ rem Step (closing P 4) n v := by
    induction n generalizing v with
    --> ⊢ (↑(List.length u) + 1) ^ k * rem Step (closing P (4 - k)) 0 v ≤ rem Step (closing P 4) 0 v
    | zero => simp [rem]
    | succ n ih =>
      --> ih : ∀ (v : Word), List.length u ≤ List.length v → (↑(List.length u) + 1) ^ k * rem Step (closing P (4 - k)) n v ≤ rem Step (closing P 4) n v
      --> ⊢ (↑(List.length u) + 1) ^ k * rem Step (closing P (4 - k)) (n + 1) v ≤ rem Step (closing P 4) (n + 1) v
      simp only [rem, closing, mul_add, mul_sum, mul_left_comm ((u.length + 1 : ℝ) ^ k), ← pow_mul_pow_sub _ hk]
      --> ⊢ ind (pos v = (0, 1) ∧ ¬P v) * ((↑(List.length u) + 1) ^ k * (↑(List.length v) + 1) ^ (4 - k)) + ∑ x, X * (ind (Step v x) * ((↑(List.length u) + 1) ^ k * rem Step (closing P (4 - k)) n (x :: v))) ≤ ind (pos v = (0, 1) ∧ ¬P v) * ((↑(List.length v) + 1) ^ k * (↑(List.length v) + 1) ^ (4 - k)) + ∑ i, X * (ind (Step v i) * rem Step (closing P 4) n (i :: v))
      have := X_nn
      --> this : 0 ≤ X
      gcongr _ * ((?_ + 1) ^ k * _) + ∑ d, X * (_ * ?_)
      --> ⊢ ↑(List.length u) ≤ ↑(List.length v)
      exacts [mod_cast hv, ih _ (hv.trans (by simp))]
  have rounded := (Nat.lt_mul_div_succ bound (b := (u.length + 1) ^ k) (by positivity)).le
  --> rounded : bound ≤ (List.length u + 1) ^ k * (bound / (List.length u + 1) ^ k + 1)
  refine le_of_mul_le_mul_left (a := (u.length + 1 : ℝ) ^ k) ?_ (by positivity)
  --> ⊢ (↑(List.length u) + 1) ^ k * (2 ^ 28 * rem Step (closing P (4 - k)) n u) ≤ (↑(List.length u) + 1) ^ k * …
  generalize bound / _ + 1 = m at *
  --> m : ℕ;  rounded : bound ≤ (List.length u + 1) ^ k * m
  --> ⊢ (↑(List.length u) + 1) ^ k * (2 ^ 28 * rem Step (closing P (4 - k)) n u) ≤ (↑(List.length u) + 1) ^ k * ↑m
  grw [mul_left_comm, scaled u le_rfl, h n, rounded]
  --> ⊢ ↑((List.length u + 1) ^ k * m) ≤ (↑(List.length u) + 1) ^ k * ↑m
  simp

def Recalls : ℕ → ℕ → Word → Prop
  | 0, _, _ => True
  | memory + 1, code, u => ∃ d v, u = d :: v ∧ code % 4 = d ∧ Recalls memory (code / 4) v

lemma Recalls.forget (h : Recalls memory code u) (j : ℕ) : Recalls (min j memory) (code % 4 ^ j) u := …  -- left out, as it's much like another proof

lemma recalls_codeOf : ∀ u, Recalls u.length (codeOf u) u
  | [] => trivial
  | d :: u => ⟨d, u, rfl, by simp, by convert recalls_codeOf u; rw [codeOf]; /-> ⊢ (4 * codeOf u + ↑d) / 4 = codeOf u -/ omega⟩

def placeOf (s : Pt) : ℤ := 64 * s.2 + s.1

lemma moved_eq (p : ℕ) (d : Fin 4) : moved p d = (p + placeOf (dv d)).toNat := by
  fin_cases d <;> simp [moved, placeOf, dv] <;> omega

lemma dv_small : ∀ d, (dv d).1.natAbs + (dv d).2.natAbs = 1 := by decide

structure Located (u : Word) (p : ℕ) : Prop where
  first : [0] <:+ u
  place : p = placeOf (pos u) + 32
  inside : (pos u).1.natAbs ≤ 32 ∧ p < 2048

lemma Located.ne_nil (a : Located u p) : u ≠ [] := a.first.ne_nil (by simp)

lemma Located.closed (a : Located u p) : pos u = (0, 1) ↔ p = 96 := by
  obtain ⟨-, place, inside⟩ := a
  --> place : ↑p = placeOf (pos u) + 32;  inside : (pos u).1.natAbs ≤ 32 ∧ p < 2048
  simp only [placeOf, Prod.ext_iff] at *
  --> place : ↑p = 64 * (pos u).2 + (pos u).1 + 32  ⊢ (pos u).1 = 0 ∧ (pos u).2 = 1 ↔ p = 96
  omega

lemma Located.step {d : Fin 4} (a : Located u p) (open_ : ¬isFinal p) (h : Step u d) : 33 < moved p d ∧ Located (d :: u) (moved p d) := …  -- left out, as it's much like another proof

namespace Polygons.Ok
variable {it : Polygons} {shapes : Shapes} {limits : ℕ → ℕ} (h : it.Ok shapes limits)
include h

lemma returns_eq {s : Pt} (recalls : Recalls memory code u) (near : s.1.natAbs + s.2.natAbs + memory < 64) (place : p = placeOf s + 4096)
    (avoids : ∀ v, v <:+ u.tail → pos v ≠ pos u + s) : it.returns memory code p = 0 := …  -- left out, as it's much like another proof

lemma extended {rest : ℕ → ℕ → ℕ} (a : Located u p) (recalls : Recalls memory code u) (short : memory < 63) (open_ : ¬isFinal p)
    (le : ∀ d q, Located (d :: u) q → Recalls (memory + 1) (4 * code + d) (d :: u) → WeightLe P k (d :: u) (rest q (4 * code + d))) :
    WeightLe P k u (extended it.returns memory p code rest) := by
  rintro (_ | n)
  --> ⊢ 2 ^ 28 * rem Step (closing P k) 0 u ≤ ↑(Check.extended it.returns memory p code rest)
  · rw [rem, mul_zero]; /-> ⊢ 0 ≤ ↑(Check.extended it.returns memory p code rest) -/ positivity
  --> n : ℕ  ⊢ 2 ^ 28 * rem Step (closing P k) (n + 1) u ≤ ↑(Check.extended it.returns memory p code rest)
  have rounded (s : ℕ) : X * s ≤ (s * 25 / 83 + 1 : ℕ) := by
    have : (s * 25 : ℝ) ≤ 83 * (s * 25 / 83 + 1 : ℕ) := by norm_cast; /-> ⊢ s * 25 ≤ 83 * (s * 25 / 83 + 1) -/ omega
    nlinarith [X_le, s.cast_nonneg (α := ℝ)]
  grw [Check.extended, ← rounded, rem, closing, ind_neg fun e : _ ∧ _ => open_ (.inl (a.closed.1 e.1)), zero_mul, zero_add, mul_left_comm, mul_sum, sum_range, Nat.cast_sum]
  --> ⊢ X * ∑ i, 2 ^ 28 * (ind (Step u i) * rem Step (closing P k) n (i :: u)) ≤ X * ∑ x, ↑(if 33 < moved p ↑x ∧ it.returns (memory + 1) (4 * code + ↑x) 4096 = 0 then rest (moved p ↑x) (4 * code + ↑x) else 0)
  refine mul_le_mul_of_nonneg_left (sum_le_sum fun d _ => ?_) X_nn
  --> d : Fin 4;  x✝ : d ∈ univ
  --> ⊢ 2 ^ 28 * (ind (Step u d) * rem Step (closing P k) n (d :: u)) ≤ ↑(if 33 < moved p ↑d ∧ it.returns (memory + 1) (4 * code + ↑d) 4096 = 0 then rest (moved p ↑d) (4 * code + ↑d) else 0)
  by_cases step : Step u d
  --> step : Step u d
  · have longer : Recalls (memory + 1) (4 * code + d) (d :: u) := ⟨d, u, rfl, by omega, by convert recalls; /-> ⊢ (4 * code + ↑d) / 4 = code -/ omega⟩
    rw [ind_pos step, one_mul, if_pos ⟨(a.step open_ step).1, h.returns_eq (s := 0) longer (by simp; omega) rfl (by simpa using step.2.2.2)⟩]
    --> ⊢ 2 ^ 28 * rem Step (closing P k) n (d :: u) ≤ ↑(rest (moved p ↑d) (4 * code + ↑d))
    exact le d _ (a.step open_ step).2 longer n
  --> step : ¬Step u d
  · rw [ind_neg step, zero_mul, mul_zero]; /-> ⊢ 0 ≤ ↑(if 33 < moved p ↑d ∧ it.returns (memory + 1) (4 * code + ↑d) 4096 = 0 then rest (moved p ↑d) (4 * code + ↑d) else 0) -/ positivity

lemma tail_le (left : ℕ) (a : Located u p) (length : left + u.length = 119) (recalls : Recalls memory code u) (enough : min 3 memory = min 3 u.length) :
    WeightLe P 4 u (it.tail (walkState left p code)) := by
  induction left using Nat.strongRec generalizing u p code memory with | ind left ih
  --> ih : ∀ m < left, ∀ {u : Word} {memory p code : ℕ}, Located u p → m + List.length u = 119 → Recalls memory code u → min 3 memory = min 3 (List.length u) → WeightLe P 4 u (it.tail (walkState m p code))
  have small := a.inside.2
  --> small : p < 2048
  have parts : walkState left p code / 131072 = left ∧ walkState left p code / 64 % 2048 = p ∧ walkState left p code % 64 = code % 64 ∧
      120 - left = u.length + 1 ∧ min 3 (119 - left) = min 3 memory := by unfold walkState; /-> ⊢ (left * 131072 + p * 64 + code % 64) / 131072 = left ∧ (left * 131072 + p * 64 + code % 64) / 64 % 2048 = p ∧ (left * 131072 + p * 64 + code % 64) % 64 = code % 64 ∧ … -/ omega
  simp only [h.tail (walkState left p code), parts.1, parts.2]
  --> ⊢ WeightLe P 4 u (if left = 0 ∨ isFinal p ∨ (left + p + p / 64) % 2 = 0 then max (List.length u + 1) (if p = 96 then 0 else 40) ^ 4 * 268435456 else Check.extended it.returns (min 3 memory) p (code % 64) fun q code_1 => if walkState (left - 1) q code_1 < walkState left p code then it.tail (walkState (left - 1) q code_1) else 0)
  refine ite_cases (fun _ => ?_) fun open_ => h.extended a (recalls.forget 3) (by omega) (by tauto) fun d q b recalls => ?_
  --> x✝ : left = 0 ∨ isFinal p ∨ (left + p + p / 64) % 2 = 0
  --> ⊢ WeightLe P 4 u (max (List.length u + 1) (if p = 96 then 0 else 40) ^ 4 * 268435456)
  · split_ifs with closed
    --> closed : p = 96  ⊢ WeightLe P 4 u (max (List.length u + 1) 0 ^ 4 * 268435456)
    exacts [weightLe_closed (a.closed.2 closed) (by norm_num), weightLe_crude a.ne_nil]
  --> open_ : ¬(left = 0 ∨ isFinal p ∨ (left + p + p / 64) % 2 = 0);  d : Fin 4;  q : ℕ
  --> b : Located (d :: u) q;  recalls : Recalls (min 3 memory + 1) (4 * (code % 64) + ↑d) (d :: u)
  --> ⊢ WeightLe P 4 (d :: u) (if walkState (left - 1) q (4 * (code % 64) + ↑d) < walkState left p code then it.tail (walkState (left - 1) q (4 * (code % 64) + ↑d)) else 0)
  · have := b.inside.2
    --> this : q < 2048
    have := (not_or.1 open_).1
    --> this : ¬left = 0
    rw [if_pos (by unfold walkState; /-> ⊢ (left - 1) * 131072 + q * 64 + (4 * (code % 64) + ↑d) % 64 < left * 131072 + p * 64 + code % 64 -/ omega)]
    --> ⊢ WeightLe P 4 (d :: u) (it.tail (walkState (left - 1) q (4 * (code % 64) + ↑d)))
    exact ih _ (by omega) b (by simp; omega) recalls (by simp; /-> ⊢ min 3 (min 3 memory + 1) = min 3 (List.length u + 1) -/ omega)

lemma tree_le (hk : k ≤ 4) (left limit : ℕ) (a : Located u p) (length : left + u.length = 31) : WeightLe shapes.Mem (4 - k) u (it.tree left k p (codeOf u) limit) := by
  induction left using Nat.strongRec generalizing u p limit with | ind left ih
  --> ih : ∀ m < left, ∀ {u : Word} {p : ℕ} (limit : ℕ), Located u p → m + List.length u = 31 → WeightLe shapes.Mem (4 - k) u (it.tree m k p (codeOf u) limit)
  have recalls := recalls_codeOf u
  --> recalls : Recalls (List.length u) (codeOf u) u
  rw [h.tree, show 32 - left = u.length + 1 by omega, show 31 - left = u.length by omega, h.isSmall]
  refine ite_cases (fun e => weightLe_closed (a.closed.2 e.1) (.inl ⟨_, e.2.1, e.2.2.1, e.2.2.2⟩)) fun _ => ?_
  --> x✝ : ¬(p = 96 ∧ List.length u < 16 ∧ it.find (16 * codeOf u + List.length u) < shapes.count ∧ shapes.entry (it.find (16 * codeOf u + List.length u)) = 16 * codeOf u + List.length u)
  --> ⊢ WeightLe shapes.Mem (4 - k) u (if left = 0 ∨ isFinal p ∨ it.tail (walkState (left + 88) p (codeOf u)) < limit then it.tail (walkState (left + 88) p (codeOf u)) / (List.length u + 1) ^ k + 1 else Check.extended it.returns (List.length u) p (codeOf u) fun q longer => if left = 0 then 0 else it.tree (left - 1) k q longer (limit / 3 * 10))
  refine ite_cases (fun _ => (h.tail_le _ a (by omega) recalls rfl).lower hk) fun open_ => h.extended a recalls (by omega) (by tauto) fun d q b recalls => ?_
  --> open_ : ¬(left = 0 ∨ isFinal p ∨ it.tail (walkState (left + 88) p (codeOf u)) < limit);  d : Fin 4
  --> q : ℕ;  b : Located (d :: u) q;  recalls : Recalls (List.length u + 1) (4 * codeOf u + ↑d) (d :: u)
  --> ⊢ WeightLe shapes.Mem (4 - k) (d :: u) (if left = 0 then 0 else it.tree (left - 1) k q (4 * codeOf u + ↑d) (limit / 3 * 10))
  have := (not_or.1 open_).1
  --> this : ¬left = 0
  simp only [if_neg this]
  --> ⊢ WeightLe shapes.Mem (4 - k) (d :: u) (it.tree (left - 1) k q (4 * codeOf u + ↑d) (limit / 3 * 10))
  exact ih _ (by omega) _ b (by simp; /-> ⊢ left - 1 + (List.length u + 1) = 31 -/ omega)

lemma polySum (hk : k ≤ 4) : PolySum (closing shapes.Mem k) (it.moment k) := fun S shapes => by
  --> ⊢ ∑ w ∈ S, X ^ List.length w * (fun w => X * closing shapes✝.Mem k w) w ≤ it.moment k
  have start := h.tree_le (u := [0]) (p := 33) (Nat.sub_le 4 k) 30 (limits k) ⟨by simp, rfl, by decide⟩ rfl
  --> start : WeightLe shapes✝.Mem (4 - (4 - k)) [0] (it.tree 30 (4 - k) 33 (codeOf [0]) (limits k))
  rw [h.moment, if_pos hk, short_eq]
  --> ⊢ … ≤ 0.3012 ^ 2 * ↑(it.tree 30 (4 - k) 33 0 (limits k)) / ↑268435456
  rw [Nat.sub_sub_self hk, show codeOf [0] = 0 from rfl] at start
  --> start : WeightLe shapes✝.Mem k [0] (it.tree 30 (4 - k) 33 0 (limits k))
  generalize it.tree _ _ _ _ _ = bound at start
  --> bound : ℕ;  start : WeightLe shapes✝.Mem k [0] bound
  --> ⊢ ∑ w ∈ S, X ^ List.length w * (fun w => X * closing shapes✝.Mem k w) w ≤ 0.3012 ^ 2 * ↑bound / ↑268435456
  have := X_nn
  --> this : 0 ≤ X
  simp only [mul_left_comm _ X, ← mul_sum]
  --> ⊢ X * ∑ i ∈ S, X ^ List.length i * closing shapes✝.Mem k i ≤ 0.3012 ^ 2 * ↑bound / ↑268435456
  grw [sumLe_of_rem Step _ (by unfold closing; nonneg) (c := X * (bound / 2 ^ 28)) ?_ S fun w hw => (shapes w hw).1, X_le, X_le]
  --> ⊢ 0.3012 * (0.3012 * (↑bound / 2 ^ 28)) ≤ 0.3012 ^ 2 * ↑bound / ↑268435456
  · push_cast; /-> ⊢ 0.3012 * (0.3012 * (↑bound / 2 ^ 28)) ≤ 0.3012 ^ 2 * ↑bound / 268435456 -/ linarith
  --> ⊢ ∀ (n : ℕ), rem Step (closing shapes✝.Mem k) n [] ≤ X * (↑bound / 2 ^ 28)
  rintro (_ | n)
  --> ⊢ rem Step (closing shapes✝.Mem k) 0 [] ≤ X * (↑bound / 2 ^ 28)
  · rw [rem]; /-> ⊢ 0 ≤ X * (↑bound / 2 ^ 28) -/ positivity
  --> n : ℕ  ⊢ rem Step (closing shapes✝.Mem k) (n + 1) [] ≤ X * (↑bound / 2 ^ 28)
  have first (d) : Step [] d ↔ d = 0 := ⟨(·.1 rfl), by simp +contextual +decide [Step, Half]⟩
  grw [← start n]
  --> ⊢ rem Step (closing shapes✝.Mem k) (n + 1) [] ≤ X * (2 ^ 28 * rem Step (closing shapes✝.Mem k) n [0] / 2 ^ 28)
  simp +decide [rem, closing, first, ind_mul]

theorem split {F G s t} (small : Split shapes.Mem F 0 s) (c : Fin 5 → ℝ) (nn : ∀ k, 0 ≤ c k) (eq : ∀ n, G n = ∑ k, c k * n ^ k.val)
    (le : s + ∑ k, c k * it.moment k ≤ t) : Split shapes.Mem F G t := fun S shapes => by
  --> ⊢ ∑ w ∈ S, X ^ List.length w * (fun w => X * (fun w => if shapes✝.Mem w then F w else G (↑(List.length w) + 1)) w) w ≤ t
  grw [← le, ← small S shapes, ← sum_le_sum fun k _ => mul_le_mul_of_nonneg_left (h.polySum k.is_le S shapes) (nn k)]
  --> ⊢ … ≤ ∑ w ∈ S, X ^ List.length w * (fun w => X * (fun w => if shapes✝.Mem w then F w else 0 (↑(List.length w) + 1)) w) w + ∑ i, c i * ∑ w ∈ S, X ^ List.length w * (fun w => X * closing shapes✝.Mem (↑i) w) w
  simp only [mul_sum, sum_comm (t := S), ← sum_add_distrib]
  --> ⊢ ∑ x ∈ S, X ^ List.length x * (X * if shapes✝.Mem x then F x else G (↑(List.length x) + 1)) ≤ ∑ x ∈ S, (X ^ List.length x * (X * if shapes✝.Mem x then F x else 0 (↑(List.length x) + 1)) + ∑ x_1, c x_1 * (X ^ List.length x * (X * closing shapes✝.Mem (↑x_1) x)))
  refine sum_le_sum fun w hw => ?_
  --> w : Word;  hw : w ∈ S
  --> ⊢ X ^ List.length w * (X * if shapes✝.Mem w then F w else G (↑(List.length w) + 1)) ≤ X ^ List.length w * (X * if shapes✝.Mem w then F w else 0 (↑(List.length w) + 1)) + ∑ x, c x * (X ^ List.length w * (X * closing shapes✝.Mem (↑x) w))
  split_ifs with e <;> simp [closing, e, (shapes w hw).2, eq, mul_sum, mul_left_comm (c _)]

end Polygons.Ok

end
end Check
end

section -- P.Census
/-! The tables about the listed polygons describe their interiors. -/
namespace Check
open Finset Ising
noncomputable section
set_option maxHeartbeats 200000
set_option autoImplicit false

variable {shapes : Shapes} {w : Word} {i k : ℕ} {c : Pt}

lemma Shapes.Has.parts (has : shapes.Has w i) : edgesOf shapes i = w.length + 1 ∧ shapes.entry i / 16 = codeOf w := by
  obtain ⟨_, _, _⟩ := has
  --> short✝ : List.length w < 16;  lt✝ : i < shapes.count
  --> eq✝ : shapes.entry i = 16 * codeOf w + List.length w
  unfold edgesOf; /-> ⊢ shapes.entry i % 16 + 1 = List.length w + 1 ∧ shapes.entry i / 16 = codeOf w -/ omega

lemma Shapes.Has.near (has : shapes.Has w i) (hc : c ∈ inside (3 :: w)) : c.1.natAbs ≤ 16 ∧ c.2.natAbs ≤ 16 := by
  have := And.intro has.short (inside_box hc)
  --> this : List.length w < 16 ∧ (-↑(3 :: w).length ≤ c.1 ∧ c.1 ≤ ↑(3 :: w).length) ∧ -↑(3 :: w).length ≤ c.2 ∧ c.2 ≤ ↑(3 :: w).length
  rw [List.length_cons] at this
  --> this : List.length w < 16 ∧ (-↑(List.length w + 1) ≤ c.1 ∧ c.1 ≤ ↑(List.length w + 1)) ∧ -↑(List.length w + 1) ≤ c.2 ∧ c.2 ≤ ↑(List.length w + 1)
  omega

lemma codeOf_inj : ∀ {u v : Word}, u.length = v.length → codeOf u = codeOf v → u = v
  | [], [], _, _ => rfl
  | _ :: _, _ :: _, length, (e : 4 * _ + _ = 4 * _ + _) => congrArg₂ _ (by omega) (codeOf_inj (Nat.succ_injective length) (by omega))

lemma split_listed {F : Word → ℝ} (f : ℕ → ℝ) (nn : ∀ i, 0 ≤ f i) (le : ∀ w i, Shape w → shapes.Has w i → F w ≤ f i) :
    Split shapes.Mem F 0 (∑ i ∈ range shapes.count, bondPower (edgesOf shapes i) * f i) := fun S closed => by
  --> ⊢ ∑ w ∈ S, X ^ List.length w * (fun w => X * (fun w => if shapes.Mem w then F w else 0 (↑(List.length w) + 1)) w) w ≤ ∑ i ∈ range shapes.count, bondPower (edgesOf shapes i) * f i
  choose! index has using fun w (mem : shapes.Mem w) => mem
  --> index : Word → ℕ;  has : ∀ (w : Word), shapes.Mem w → shapes.Has w (index w)
  simp only [Pi.zero_apply, mul_ite, mul_zero, ← sum_filter, bondPower_eq]
  --> ⊢ ∑ a ∈ S with shapes.Mem a, X ^ List.length a * (X * F a) ≤ ∑ x ∈ range shapes.count, X ^ edgesOf shapes x * f x
  have := X_nn
  --> this : 0 ≤ X
  refine sum_le_of_inj index (fun u hu v hv e => ?_) (fun i _ => mul_nonneg (by positivity) (nn i)) fun w hw => ?_
  --> u : Word;  hu : u ∈ ↑({a ∈ S | shapes.Mem a});  v : Word;  hv : v ∈ ↑({a ∈ S | shapes.Mem a})
  --> e : index u = index v  ⊢ u = v
  · have := And.intro (has u (by simp_all)).parts (e ▸ has v (by simp_all)).parts
    --> this : (edgesOf shapes (index u) = List.length u + 1 ∧ shapes.entry (index u) / 16 = codeOf u) ∧ edgesOf shapes (index u) = List.length v + 1 ∧ shapes.entry (index u) / 16 = codeOf v
    exact codeOf_inj (by omega) (by omega)
  --> w : Word;  hw : w ∈ {a ∈ S | shapes.Mem a}
  --> ⊢ index w ∈ range shapes.count ∧ X ^ List.length w * (X * F w) ≤ X ^ edgesOf shapes (index w) * f (index w)
  · simp only [mem_filter] at hw
    --> hw : w ∈ S ∧ shapes.Mem w
    grw [(has w hw.2).parts.1, le w _ (closed w hw.1) (has w hw.2)]
    --> ⊢ index w ∈ range shapes.count ∧ X ^ List.length w * (X * f (index w)) ≤ X ^ (List.length w + 1) * f (index w)
    exact ⟨mem_range.2 (has w hw.2).lt, by rw [pow_succ, mul_assoc]⟩

namespace Survey.Ok
variable {it : Survey} {limits : ℕ → ℕ} {g : ℝ} (h : it.Ok shapes limits g)
include h

lemma crossings_eq (u : Word) {x y : ℕ} (place : x = c.1 - (pos u).1 + 64 ∧ y = c.2 - (pos u).2 + 64 ∧ u.length ≤ min x y) :
    it.crossings u.length (codeOf u) x y = Ising.inner u c := by
  induction u generalizing x y with rw [h.crossings]
  --> place : ↑x = c.1 - (pos []).1 + 64 ∧ ↑y = c.2 - (pos []).2 + 64 ∧ [].length ≤ min x y
  --> ⊢ ↑(let d := codeOf [] % 4; let before := if d % 2 = 0 then y else moved y (d - 1); if [].length = 0 then 0 else (if y + before = 127 ∧ 64 ≤ x then 1 else 0) + it.crossings ([].length - 1) (codeOf [] / 4) (if d % 2 = 0 then moved x d else x) before) = Ising.inner [] c
  | nil => rfl
  | cons d u ih =>
    --> d : Fin 4;  u : List (Fin 4)
    --> ih : ∀ {x y : ℕ}, ↑x = c.1 - (pos u).1 + 64 ∧ ↑y = c.2 - (pos u).2 + 64 ∧ u.length ≤ min x y → ↑(it.crossings u.length (codeOf u) x y) = Ising.inner u c
    --> place : ↑x = c.1 - (pos (d :: u)).1 + 64 ∧ ↑y = c.2 - (pos (d :: u)).2 + 64 ∧ (d :: u).length ≤ min x y
    --> ⊢ ↑(let d_1 := codeOf (d :: u) % 4; let before := if d_1 % 2 = 0 then y else moved y (d_1 - 1); if (d :: u).length = 0 then 0 else (if y + before = 127 ∧ 64 ≤ x then 1 else 0) + it.crossings ((d :: u).length - 1) (codeOf (d :: u) / 4) (if d_1 % 2 = 0 then moved x d_1 else x) before) = Ising.inner (d :: u) c
    simp only [codeOf, show (4 * codeOf u + d) % 4 = d ∧ (4 * codeOf u + d) / 4 = codeOf u by omega, List.length_cons, if_neg u.length.succ_ne_zero, Nat.cast_add]
    --> ⊢ ↑(if (y + if ↑d % 2 = 0 then y else moved y (↑d - 1)) = 127 ∧ 64 ≤ x then 1 else 0) + ↑(it.crossings (u.length + 1 - 1) (codeOf u) (if ↑d % 2 = 0 then moved x ↑d else x) (if ↑d % 2 = 0 then y else moved y (↑d - 1))) = Ising.inner (d :: u) c
    refine congrArg₂ (· + ·) ((Nat.cast_ite ..).trans (if_congr ?_ rfl rfl)) (ih ?_) <;> clear * - place <;> fin_cases d <;> simp [moved, dv, edge] at place ⊢ <;> omega

section
variable (shape : Shape w) (has : shapes.Has w i)
include shape has

lemma filled_eq (c : Pt) (place : c.1.natAbs < 32 ∧ k = 64 * c.2 + c.1 + 2080) : it.filled i k = if c ∈ inside (3 :: w) then 1 else 0 := by
  have := h.crossings_eq (c := c) (3 :: w) (x := k % 64 + 32) (y := k / 64 + 32) (by have := has.short; simp [shape.closed, -pos]; /-> this : List.length w < 16  ⊢ ↑k % 64 + 32 = c.1 + 64 ∧ ↑k / 64 + 32 = c.2 + 64 ∧ List.length w ≤ min (k % 64) (k / 64) + 31 -/ omega)
  --> this : ↑(it.crossings (3 :: w).length (codeOf (3 :: w)) (k % 64 + 32) (k / 64 + 32)) = Ising.inner (3 :: w) c
  erw [h.filled, has.parts.1, has.parts.2, ← ZMod.val_natCast, mul_comm, this]
  --> ⊢ ZMod.val (Ising.inner (3 :: w) c) = if c ∈ inside (3 :: w) then 1 else 0
  rcases (Ising.inner (3 :: w) c).cases with e | e <;> simp +decide [mem_inside shape.closed, e]

lemma sum_inside {F : Pt → ℝ} (f : ℕ → ℝ) (nn : ∀ k, 0 ≤ f k) (le : ∀ c ∈ inside (3 :: w), ∀ k : ℕ, k = 64 * c.2 + c.1 + 2080 → it.filled i k = 1 → F c ≤ f k) :
    ∑ c ∈ inside (3 :: w), F c ≤ ∑ k ∈ range CELLS, f k := by
  refine sum_le_of_inj (fun c => (64 * c.2 + c.1 + 2080).toNat) (fun c hc b hb (e : Int.toNat _ = Int.toNat _) => ?_) (fun k _ => nn k) fun c hc => ?_ <;> have := has.near hc
  --> c : Pt;  hc : c ∈ ↑(inside (3 :: w));  b : Pt;  hb : b ∈ ↑(inside (3 :: w))
  --> e : (64 * c.2 + c.1 + 2080).toNat = (64 * b.2 + b.1 + 2080).toNat
  --> this : c.1.natAbs ≤ 16 ∧ c.2.natAbs ≤ 16  ⊢ c = b
  · have := has.near hb
    --> this : b.1.natAbs ≤ 16 ∧ b.2.natAbs ≤ 16
    ext <;> omega
  --> c : Pt;  hc : c ∈ inside (3 :: w);  this : c.1.natAbs ≤ 16 ∧ c.2.natAbs ≤ 16
  --> ⊢ (64 * c.2 + c.1 + 2080).toNat ∈ range 4096 ∧ F c ≤ f (64 * c.2 + c.1 + 2080).toNat
  · exact ⟨mem_range.2 (by omega), le c hc _ (by omega) ((h.filled_eq shape has c (by omega)).trans (if_pos hc))⟩

lemma sum_planar (v : ℕ → ℝ) (nn : ∀ p, 0 ≤ v p) : ∑ c ∈ inside (3 :: w), v (planar w c) ≤ ∑ p ∈ range 16, v p * it.cells i p := by
  rw [sum_ext fun p hp => by rw [h.cells, if_neg hp.ne, Nat.cast_sum, mul_sum], sum_comm]
  --> ⊢ … ≤ ∑ y ∈ range 4096, ∑ x ∈ range 16, v x * ↑(if it.filled i y = 1 ∧ it.pattern i y = x then 1 else 0)
  refine h.sum_inside shape has _ (fun _ => sum_nonneg fun p _ => mul_nonneg (nn p) (by nonneg)) fun c hc k place filled => ?_
  --> c : Pt;  hc : c ∈ inside (3 :: w);  k : ℕ;  place : ↑k = 64 * c.2 + c.1 + 2080
  --> filled : it.filled i k = 1
  --> ⊢ v (planar w c) ≤ ∑ x ∈ range 16, v x * ↑(if it.filled i k = 1 ∧ it.pattern i k = x then 1 else 0)
  suffices it.pattern i k = planar w c by simp [this, filled, show planar w c < 16 from bitsOf_lt]
  have := has.near hc
  --> this : c.1.natAbs ≤ 16 ∧ c.2.natAbs ≤ 16
  unfold planar bitsOf
  --> ⊢ it.pattern i k = ∑ d ∈ range 4, if (fun d => c + dv (Fin.ofNat 4 d) ∈ inside (3 :: w)) d then 2 ^ d else 0
  refine (h.pattern i k).trans (sum_ext fun d hd => ?_)
  --> d : ℕ;  hd : d < 4  ⊢ 2 ^ d * it.filled i (moved k d % 4096) = …
  rw [h.filled_eq shape has (c + dv (.ofNat 4 d)) (by clear * - this place hd; /-> ⊢ (c + dv (Fin.ofNat 4 d)).1.natAbs < 32 ∧ ↑(moved k d % 4096) = 64 * (c + dv (Fin.ofNat 4 d)).2 + (c + dv (Fin.ofNat 4 d)).1 + 2080 -/ interval_cases d <;> simp [moved, dv, Fin.ofNat, -Fin.ofNat_eq_cast] <;> omega)]
  --> ⊢ (2 ^ d * if … then 1 else 0) = if (fun d => c + dv (Fin.ofNat 4 d) ∈ inside (3 :: w)) d then 2 ^ d else 0
  simp
end

lemma split_power (k : ℕ) : Split shapes.Mem (fun w => (w.length + 1) ^ k) 0 (it.moment k - it.polygons.moment k) := by
  rw [h.moment, add_sub_cancel_right]
  --> ⊢ Split shapes.Mem (fun w => (↑(List.length w) + 1) ^ k) 0 (smallSum shapes fun i => edgesOf shapes i ^ k)
  exact split_listed _ (by nonneg) fun w i _ has => by simp [has.parts]

lemma polySum {c : ℝ} (hk : k ≤ 2) (le : it.moment (2 * k) / 16 ^ k ≤ c) : PolySum (maxArea · ^ k) c := fun S closed => by
  --> ⊢ ∑ w ∈ S, X ^ List.length w * (fun w => X * (fun x => maxArea x ^ k) w) w ≤ c
  grw [← le, ← h.polygons.split (G := (· ^ (2 * k))) (t := it.moment (2 * k)) (h.split_power (2 * k)) (fun j => if j = ⟨2 * k, by omega⟩ then 1 else 0) (by nonneg) (by simp) (by simp) S closed]
  --> ⊢ … ≤ (∑ w ∈ S, X ^ List.length w * (fun w => X * (fun w => if shapes.Mem w then (fun w => (↑(List.length w) + 1) ^ (2 * k)) w else (fun x => x ^ (2 * k)) (↑(List.length w) + 1)) w) w) / 16 ^ k
  simp [maxArea, sum_div, pow_mul, div_pow, mul_div_assoc]

theorem census : Census shapes.Mem where
  g0 := h.polySum (by decide) (by linarith [h.areas.1])
  g1 := h.polySum (by decide) (by linarith [h.areas.2.1])
  g2 := h.polySum (by decide) (by linarith [h.areas.2.2])
  unit w shape short := by_contra fun absent => h.square.not_ge <| by
    --> ⊢ bondPower 4 ≤ it.polygons.moment 0
    grw [← h.polygons.polySum (by decide) {w} (by simpa), bondPower_eq, pow_le_pow_of_le_one X_nn X_le_one (Nat.succ_le_succ short)]
    --> ⊢ X ^ (List.length w).succ ≤ ∑ w ∈ {w}, X ^ List.length w * (fun w => X * closing shapes.Mem 0 w) w
    simp [closing, shape.2, absent, pow_succ]
  short _ := fun ⟨_, has⟩ => Nat.le_of_lt_succ has.short
  thin w shape := fun ⟨i, has⟩ c hc full => by
    --> ⊢ False
    have := (single_le_sum (by simp) hc).trans (h.sum_planar shape has (fun p => ind (p = 15)) (by simp))
    --> this : ind (planar w c = 15) ≤ ∑ p ∈ range 16, ind (p = 15) * ↑(it.cells i p)
    norm_num [ind_mul, full, h.thin i has.lt] at this
  lone := by
    --> ⊢ Split shapes.Mem (fun w => ↑(List.length w) + 1) (fun n => n + n ^ 2 / 16) 515e-4
    refine h.polygons.split (by simpa using h.split_power 1) ![0, 1, 1 / 16, 0, 0] ?_ ?_ ?_ <;> simp [Fin.forall_fin_succ, Fin.sum_univ_five]
    --> ⊢ ∀ (n : ℝ), n ^ 2 / 16 = 16⁻¹ * n ^ 2
    exacts [fun _ => by ring, by linarith [h.holes.1]]
  shared := by
    --> ⊢ Split shapes.Mem (fun w => (↑(List.length w) + 1) ^ 2) (fun n => (n + n ^ 2 / 16) ^ 2) 0.34
    refine h.polygons.split (h.split_power 2) ![0, 0, 1, 1 / 8, 1 / 256] ?_ ?_ ?_ <;> simp [Fin.forall_fin_succ, Fin.sum_univ_five]
    --> ⊢ ∀ (n : ℝ), (n + n ^ 2 / 16) ^ 2 = n ^ 2 + 8⁻¹ * n ^ 3 + 256⁻¹ * n ^ 4
    exacts [fun _ => by ring, by linarith [h.holes.2]]

theorem split_overlap (δ) (ne : δ ≠ 0) (near : Near 32 δ) : Split shapes.Mem (overlap δ) (· ^ 2 / 16) (g - 0.017 ^ 2) := by
  obtain ⟨offset, e⟩ : ∃ k : ℕ, (64 * δ.2 + δ.1) % 4096 = k := Int.eq_ofNat_of_zero_le (by omega)
  have le := h.pairs offset (by simp only [Near, Ne, Prod.ext_iff, Prod.fst_zero, Prod.snd_zero, mem_Ico] at near ne ⊢; /-> near : δ.1.natAbs ≤ 32 ∧ δ.2.natAbs ≤ 32;  ne : ¬(δ.1 = 0 ∧ δ.2 = 0)  ⊢ 1 ≤ offset ∧ offset < 4096 -/ omega)
  --> le : ∑ k ∈ range 4096, it.both k ((k + offset) % 4096) + it.polygons.moment 2 / 16 ≤ g - 17e-3 ^ 2
  have both (k j) : it.both k j = smallSum shapes fun i => it.filled i k * it.filled i j := by
    rw [h.both, ite_eq_right_iff, h.users, h.users, mul_eq_zero, sum_eq_zero_iff, sum_eq_zero_iff]
    --> ⊢ ((∀ i ∈ range shapes.count, it.filled i k = 0) ∨ ∀ i ∈ range shapes.count, it.filled i j = 0) → 0 = …
    rintro (e | e) <;> exact (sum_eq_zero fun i hi => by simp [e i hi]).symm
  simp only [both, smallSum, sum_comm (s := range CELLS), ← mul_sum] at le
  --> le : ∑ x ∈ range shapes.count, bondPower (edgesOf shapes x) * ∑ i ∈ range 4096, ↑(it.filled x i * it.filled x ((i + offset) % 4096)) + it.polygons.moment 2 / 16 ≤ g - 17e-3 ^ 2
  refine h.polygons.split (split_listed _ (by nonneg) fun w i shape has => h.sum_inside shape has
    (fun k => (it.filled i k * it.filled i ((k + offset) % CELLS) : ℕ)) (by nonneg) fun c _ k place filled => ind_le (by nonneg) fun mem => ?_) ![0, 0, 1 / 16, 0, 0] ?_ ?_ (le_trans ?_ le)
  --> w : Word;  i : ℕ;  shape : Shape w;  has : shapes.Has w i;  c : Pt;  x✝ : c ∈ inside (3 :: w);  k : ℕ
  --> place : ↑k = 64 * c.2 + c.1 + 2080;  filled : it.filled i k = 1;  mem : c + δ ∈ inside (3 :: w)
  --> ⊢ 1 ≤ ↑(it.filled i k * it.filled i ((k + offset) % 4096))
  · simp [filled, mem, h.filled_eq (k := (k + offset) % CELLS) shape has (c + δ) (by have := has.near mem; simp at this ⊢; /-> this : (c.1 + δ.1).natAbs ≤ 16 ∧ (c.2 + δ.2).natAbs ≤ 16  ⊢ (c.1 + δ.1).natAbs < 32 ∧ (↑k + ↑offset) % 4096 = 64 * (c.2 + δ.2) + (c.1 + δ.1) + 2080 -/ omega)]
  --> ⊢ ∀ (k : Fin 5), 0 ≤ ![0, 0, 1 / 16, 0, 0] k
  all_goals simp [Fin.forall_fin_succ, Fin.sum_univ_five, inv_mul_eq_div]

end Survey.Ok

end
end Check
end

section -- T.Slots
/-! A facet is a change of spin between two layers. In a twisted ring each column gets one for free, so it is unpaid if all its facets are counted.
Each level has four slots, which may show a facet. In some window of slots few columns are unpaid, and beyond it there are two pillars. -/
namespace Ising
open Finset Classical
noncomputable section
set_option maxHeartbeats 200000
set_option autoImplicit false

/-- The lower spin, the lower layer and the column. -/
abbrev Facet (V : Type) := Sp × ℕ × V

variable {V : Type} [Fintype V] [DecidableEq V] (t : Sp) (h : ℕ) (η : ℕ → V → Sp) (column : ℕ → V) (F : Finset (Facet V)) (s : Sp)

def Flips (y : ℕ) (v : V) : Prop := η y v = s ∧ η (y + 1) v ≠ s
def flips (y y' : ℕ) (v : V) : ℕ := #{x ∈ Ico y y' | Flips η s x v}
def counted (v : V) : ℕ := #{x ∈ F | (x.1, x.2.2) = (s, v)}
def unpaid : Finset V := {v | t = 1 ∧ flips η (s + 1) 0 h v < counted F s v}
def Shown (y y' : ℕ) : Prop := ∀ x ∈ F, x.2.1 ∈ Ico y y' ∧ Flips η x.1 x.2.1 x.2.2
def Sealed (Y : Finset ℕ) (u : V) : Prop := #(unpaid t h η F s) ≤ 1 ∧ ∀ y ∈ Y, ∃ v ∈ unpaid t h η F s, v ≠ u ∧ η y v = 1 ∧ η y u = 1

def facets (I : Finset ℕ) : Finset (Facet V) := {j ∈ I | η (j / 4 + 1) (column j) ≠ η (j / 4) (column j)}.image fun j => (η (j / 4) (column j), j / 4, column j)

structure Window where
  (lo hi : ℕ)
  le : lo ≤ hi ∧ hi ≤ 4 * h
  first : lo = 0 ∨ t = 1 ∧ Flips η 1 ((lo - 1) / 4) (column (lo - 1))
  last : hi = 4 * h ∨ t = 1 ∧ Flips η 0 (hi / 4) (column hi)
  below : Sealed t h η (facets η column (Ico lo hi)) 1 (range ((lo - 1) / 4)) (column (lo - 1))
  above : Sealed t h η (facets η column (Ico lo hi)) 0 (Ioc (hi / 4 + 1) h) (column hi)

variable {t h η column F s} {y y' j : ℕ} {u v : V} {I J : Finset ℕ}

lemma Sealed.mono {Y Y'} (sealed : Sealed t h η F s Y u) (sub : ∀ y ∈ Y', y ∈ Y ∧ u = v) : Sealed t h η F s Y' v :=
  sealed.imp_right fun e y hy => (sub y hy).2 ▸ e y (sub y hy).1

lemma flips_balance (η : ℕ → V → Sp) (s v) (le : y ≤ y') :
    flips η s y y' v + (if η y' v = s then 1 else 0) = flips η (s + 1) y y' v + if η y v = s then 1 else 0 := by
  simp only [flips, card_filter]
  --> ⊢ ((∑ i ∈ Ico y y', if Flips η s i v then 1 else 0) + if η y' v = s then 1 else 0) = (∑ i ∈ Ico y y', if Flips η (s + 1) i v then 1 else 0) + if η y v = s then 1 else 0
  induction y', le using Nat.le_induction with
  --> ⊢ ((∑ i ∈ Ico y y, if Flips η s i v then 1 else 0) + if η y v = s then 1 else 0) = (∑ i ∈ Ico y y, …) + if η y v = s then 1 else 0
  | base => simp
  | succ y' le ih =>
    --> ih : ((∑ i ∈ Ico y y', if Flips η s i v then 1 else 0) + if η y' v = s then 1 else 0) = (∑ i ∈ Ico y y', if Flips η (s + 1) i v then 1 else 0) + if η y v = s then 1 else 0
    --> ⊢ ((∑ i ∈ Ico y (y' + 1), if Flips η s i v then 1 else 0) + if η (y' + 1) v = s then 1 else 0) = (∑ i ∈ Ico y (y' + 1), …) + if η y v = s then 1 else 0
    simp only [sum_Ico_succ_top le]
    --> ⊢ (((∑ i ∈ Ico y y', if Flips η s i v then 1 else 0) + if Flips η s y' v then 1 else 0) + if η (y' + 1) v = s then 1 else 0) = ((∑ i ∈ Ico y y', …) + if Flips η (s + 1) y' v then 1 else 0) + if η y v = s then 1 else 0
    have : Flips η (s + 1) y' v ↔ η y' v ≠ s ∧ η (y' + 1) v = s := by simp [Flips, (by decide : ∀ a s : Sp, a = s + 1 ↔ a ≠ s)]
    by_cases a : η y' v = s <;> by_cases b : η (y' + 1) v = s <;> simp [this, Flips.eq_1 η s y', a, b, -sum_boole] at ih ⊢ <;> omega

lemma Shown.counted_le (shown : Shown η F y y') (s v) : counted F s v ≤ flips η s y y' v :=
  card_le_card_of_injOn (·.2.1) (fun x => by have := shown x; simp_all +contextual; grind) fun _ => by simp +contextual [Prod.ext_iff]

lemma Shown.pillar (shown : Shown η F y y') (le : y ≤ y' ∧ y' ≤ h) (hv : v ∈ unpaid t h η F s) : η y v = s ∧ η y' v ≠ s := by
  have : flips η (s + 1) y y' v ≤ flips η (s + 1) 0 h v := card_le_card (filter_subset_filter _ (Ico_subset_Ico y.zero_le le.2))
  have := (this.trans_lt (mem_filter.1 hv).2.2).trans_le (shown.counted_le s v)
  --> this : flips η (s + 1) y y' v < flips η s y y' v
  have := flips_balance η s v le.1
  --> this : (flips η s y y' v + if η y' v = s then 1 else 0) = flips η (s + 1) y y' v + if η y v = s then 1 else 0
  split_ifs at this <;> first | omega | tauto

lemma shown_facets (sub : ∀ j ∈ I, j / 4 ∈ Ico y y') : Shown η (facets η column I) y y' :=
  forall_mem_image.2 fun j hj => ⟨sub j (mem_filter.1 hj).1, rfl, (mem_filter.1 hj).2⟩

lemma unpaid_mono (hv : v ∈ unpaid t h η (facets η column I) s) (sub : ∀ j ∈ I, column j = v → Flips η s (j / 4) v → j ∈ J) :
    v ∈ unpaid t h η (facets η column J) s := by
  simp only [unpaid, mem_filter_univ] at hv ⊢
  --> hv : t = 1 ∧ flips η (s + 1) 0 h v < counted (facets η column I) s v
  --> ⊢ t = 1 ∧ flips η (s + 1) 0 h v < counted (facets η column J) s v
  refine ⟨hv.1, hv.2.trans_le (card_le_card fun x => ?_)⟩
  --> x : Facet V
  --> ⊢ x ∈ {x ∈ facets η column I | (x.1, x.2.2) = (s, v)} → x ∈ {x ∈ facets η column J | (x.1, x.2.2) = (s, v)}
  simp only [facets, mem_filter, mem_image]
  --> ⊢ (∃ a, (a ∈ I ∧ η (a / 4 + 1) (column a) ≠ η (a / 4) (column a)) ∧ (η (a / 4) (column a), a / 4, column a) = x) ∧ (x.1, x.2.2) = (s, v) → (∃ a, (a ∈ J ∧ η (a / 4 + 1) (column a) ≠ η (a / 4) (column a)) ∧ (η (a / 4) (column a), a / 4, column a) = x) ∧ (x.1, x.2.2) = (s, v)
  rintro ⟨⟨j, hj, rfl⟩, ⟨⟩⟩
  --> j : ℕ;  hj : j ∈ I ∧ η (j / 4 + 1) (column j) ≠ η (j / 4) (column j)
  --> sub : ∀ j_1 ∈ I, column j_1 = (η (j / 4) (column j), j / 4, column j).2.2 → Flips η (η (j / 4) (column j), j / 4, column j).1 (j_1 / 4) (η (j / 4) (column j), j / 4, column j).2.2 → j_1 ∈ J
  --> hv : t = 1 ∧ flips η ((η (j / 4) (column j), j / 4, column j).1 + 1) 0 h (η (j / 4) (column j), j / 4, column j).2.2 < counted (facets η column I) (η (j / 4) (column j), j / 4, column j).1 (η (j / 4) (column j), j / 4, column j).2.2
  --> ⊢ (∃ a, … ∧ … = (η (j / 4) (column j), j / 4, column j)) ∧ ((η (j / 4) (column j), j / 4, column j).1, (η (j / 4) (column j), j / 4, column j).2.2) = ((η (j / 4) (column j), j / 4, column j).1, (η (j / 4) (column j), j / 4, column j).2.2)
  exact ⟨⟨j, ⟨sub j hj.1 rfl ⟨rfl, hj.2⟩, hj.2⟩, rfl⟩, rfl⟩

lemma sealed_of_insert {Y} (few : #(unpaid t h η (facets η column I) s) ≤ 1) (many : ¬#(unpaid t h η (facets η column J) s) ≤ 1) (sub : ∀ i ∈ J, i = j ∨ i ∈ I)
    (pillar : ∀ y ∈ Y, ∀ v ∈ unpaid t h η (facets η column J) s, η y v = 1) :
    (t = 1 ∧ Flips η s (j / 4) (column j)) ∧ Sealed t h η (facets η column I) s Y (column j) := by
  have old {v} (hv : v ∈ unpaid t h η (facets η column J) s) (e : ¬(column j = v ∧ Flips η s (j / 4) v)) : v ∈ unpaid t h η (facets η column I) s :=
    unpaid_mono hv fun i hi same flips => (sub i hi).resolve_left fun eq => e (eq ▸ ⟨same, flips⟩)
  obtain ⟨u, hu, new⟩ := not_subset.1 fun sub => many ((card_le_card sub).trans few)
  --> u : V;  hu : u ∈ unpaid t h η (facets η column J) s;  new : u ∉ unpaid t h η (facets η column I) s
  obtain ⟨rfl, flips⟩ := of_not_not (mt (old hu) new)
  --> hu : column j ∈ unpaid t h η (facets η column J) s
  --> new : column j ∉ unpaid t h η (facets η column I) s;  flips : Flips η s (j / 4) (column j)
  obtain ⟨v, hv, ne⟩ := exists_mem_ne (not_le.1 many) (column j)
  --> v : V;  hv : v ∈ unpaid t h η (facets η column J) s;  ne : v ≠ column j
  exact ⟨⟨(mem_filter.1 hv).2.1, flips⟩, few, fun y hy => ⟨v, old hv (ne ·.1.symm), ne, pillar y hy _ hv, pillar y hy _ hu⟩⟩

lemma exists_least (p : ℕ → Prop) {n} (hn : p n) : ∃ i ≤ n, p i ∧ ∀ j < i, ¬p j :=
  have ex : ∃ i, p i := ⟨n, hn⟩
  ⟨_, Nat.find_min' ex hn, Nat.find_spec ex, @Nat.find_min _ _ ex⟩

lemma exists_last (p : ℕ → Prop) (n) (zero : p 0) : ∃ i ≤ n, p i ∧ (i < n → ¬p (i + 1)) :=
  ⟨_, Nat.findGreatest_le n, Nat.findGreatest_spec n.zero_le zero, Nat.findGreatest_is_greatest (Nat.lt_succ_self _)⟩

instance : Nonempty (Window t h η column) := by
  let Few (s lo hi) := #(unpaid t h η (facets η column (Ico lo hi)) s) ≤ 1
  have empty (s) {lo hi} (le : hi ≤ lo) : Few s lo hi := by simp [Few, unpaid, counted, facets, le]
  choose lo le few least using fun hi => exists_least (Few 1 · hi) (empty 1 le_rfl)
  --> lo : ℕ → ℕ;  le : ∀ (hi : ℕ), lo hi ≤ hi;  few : ∀ (hi : ℕ), Few 1 (lo hi) hi
  --> least : ∀ (hi j : ℕ), j < lo hi → ¬Few 1 j hi
  obtain ⟨hi, top, few', most⟩ := exists_last (fun hi => Few 0 (lo hi) hi) (4 * h) (empty 0 (Nat.zero_le _))
  --> hi : ℕ;  top : hi ≤ 4 * h;  few' : Few 0 (lo hi) hi
  --> most : hi < 4 * h → ¬Few 0 (lo (hi + 1)) (hi + 1)
  have grows : lo hi ≤ lo (hi + 1) := not_lt.1 fun lt => least _ _ lt ((card_le_card fun _ hv => unpaid_mono hv fun _ hj _ _ => Ico_subset_Ico_right hi.le_succ hj).trans (few _))
  specialize le hi
  --> le : lo hi ≤ hi
  have below (e : lo hi ≠ 0) := sealed_of_insert (j := lo hi - 1) (Y := range ((lo hi - 1) / 4)) (few hi) (least hi (lo hi - 1) (by omega)) (by simp; /-> e : lo hi ≠ 0  ⊢ ∀ (i : ℕ), lo hi ≤ i + 1 → i < hi → i = lo hi - 1 ∨ lo hi ≤ i ∧ i < hi -/ omega)
    fun y hy _ hv => ((shown_facets (y' := h) (by simp at hy ⊢; omega)).pillar (by simp at hy; omega) hv).1
  --> below : lo hi ≠ 0 → (t = 1 ∧ Flips η 1 ((lo hi - 1) / 4) (column (lo hi - 1))) ∧ Sealed t h η (facets η column (Ico (lo hi) hi)) 1 (range ((lo hi - 1) / 4)) (column (lo hi - 1))
  have above (e : hi < 4 * h) := sealed_of_insert (j := hi) (Y := Ioc (hi / 4 + 1) h) few' (most e) (by simp; /-> e : hi < 4 * h  ⊢ ∀ (i : ℕ), lo (hi + 1) ≤ i → i ≤ hi → i = hi ∨ lo hi ≤ i ∧ i < hi -/ omega)
    fun y hy _ hv => Sp.ne_zero.1 ((shown_facets (y := 0) (by simp at hy ⊢; omega)).pillar (by simp at hy; omega) hv).2
  --> above : hi < 4 * h → (t = 1 ∧ Flips η 0 (hi / 4) (column hi)) ∧ Sealed t h η (facets η column (Ico (lo hi) hi)) 0 (Ioc (hi / 4 + 1) h) (column hi)
  refine ⟨lo hi, hi, ⟨le, top⟩, (eq_or_ne ..).imp_right (below · |>.1), top.eq_or_lt.imp_right (above · |>.1), ⟨few hi, fun y hy => (below ?_).2.2 y hy⟩,
    few', fun y hy => (above ?_).2.2 y hy⟩ <;> simp at hy <;> omega

end
end Ising
end

section -- T.Route
/-! If the closed bonds do not cut a ring, then a self-avoiding chain of components leads through it. -/
namespace Ising
open Finset Classical
noncomputable section
set_option maxHeartbeats 200000
set_option autoImplicit false

def digit (p d : ℕ) : ℕ := p / 2 ^ d % 2

/-- The patterns have no common neighbour in the directions from `k` on. -/
def Apart (k p q : ℕ) : Prop := ∀ d ∈ Ico k 4, digit p d + digit q d < 2

abbrev Bond (h : ℕ) (V : Type) := Fin (h + 1) × (V ⊕ V × Fin 2)

variable {V : Type} {h : ℕ}

def rung (z : ℕ) (v : V) : Bond h V := (.ofNat _ z, .inl v)
def lay (η : Slab h V) (z : ℕ) : V → Sp := η (.ofNat _ z)

variable [AddCommGroup V] [HasE V] {a : V} {d : ℕ}

lemma digit_pat {η : V → Sp} (ha : η a = 1) (hd : d < 4) : digit (pat η a) d = (η (nb a d)).val := by
  have : digit (pat η a) d = 1 ↔ _ := bitsOf_bit hd
  --> this : digit (pat η a) d = 1 ↔ η (nb a d) = η a
  rcases (η (nb a d)).cases with e | e <;> simpa [e, ha, digit, ZMod.val_one] using this

lemma Wide.nb_inj (wide : Wide V 65) {i j : ℕ} (e : nb a (i % 4) = nb a (j % 4)) : i % 4 = j % 4 := by
  have : ∀ d d', Near 64 (dv d - dv d') ∧ (dv d = dv d' → d.val = d'.val) := by unfold Near; /-> ⊢ ∀ (d d' : Fin 4), ((dv d - dv d').1.natAbs ≤ 64 ∧ (dv d - dv d').2.natAbs ≤ 64) ∧ (dv d = dv d' → ↑d = ↑d') -/ decide
  simpa using (this ..).2 (wide.inj (this ..).1 (add_left_cancel e))

variable [Fintype V] [DecidableEq V]

structure Pivot (η : ℕ → V → Sp) (ω : Bond h V → Bool) (z z' : ℕ) (a : V) : Prop where
  near : z' = z + 1 ∨ z = z' + 1
  minus : η z a = 1 ∧ η z' a = 1
  corner : Apart 2 (pat (η z) a) (pat (η z') a)
  neck : Apart 0 (pat (η z) a) (pat (η z') a) → ω (rung (max z z') a) = false
  passable : ∃ b, comp (η z') a b = 1 ∧ ω (rung (max z z') b) = false

lemma exists_pivot {η : ℕ → V → Sp} {ω : Bond h V → Bool} {z z'} (tame : Tame (η z)) (near : z' = z + 1 ∨ z = z' + 1) (minus : η z a = 1 ∧ η z' a = 1)
    (free : ω (rung (max z z') a) = false) : ∃ b, Pivot η ω z z' b ∧ comp (η z) a b = 1 ∧ comp (η z') a b = 1 := by
  let Both (b) := comp (η z) a b = 1 ∧ comp (η z') a b = 1
  have apart {b k} (hb : Both b) : Apart k (pat (η z) b) (pat (η z') b) ↔ ∀ d ∈ Ico k 4, ¬Both (nb b d) := forall₂_congr fun d hd => by
    --> b : V;  k : ℕ;  hb : Both b;  d : ℕ;  hd : d ∈ Ico k 4
    --> ⊢ digit (pat (η z) b) d + digit (pat (η z') b) d < 2 ↔ ¬Both (nb b d)
    have (η : V → Sp) : comp η b (nb b d) = 1 ↔ digit (pat η b) d = 1 := (comp_nb (mem_Ico.1 hd).2).trans (bitsOf_bit (f := fun d => η (nb b d) = η b) (mem_Ico.1 hd).2).symm
    simp only [Both, ← comp_eq hb.1, ← comp_eq hb.2, this, digit]; /-> ⊢ pat (η z) b / 2 ^ d % 2 + pat (η z') b / 2 ^ d % 2 < 2 ↔ ¬(pat (η z) b / 2 ^ d % 2 = 1 ∧ pat (η z') b / 2 ^ d % 2 = 1) -/ omega
  suffices ∃ b, Both b ∧ (∀ d ∈ Ico 2 4, ¬Both (nb b d)) ∧ ((∀ d ∈ Ico 0 4, ¬Both (nb b d)) → a = b) from this.imp fun b ⟨hb, corner, alone⟩ =>
    ⟨⟨near, by rwa [comp_spin hb.1, comp_spin hb.2], (apart hb).2 corner, fun e => alone ((apart hb).1 e) ▸ free, a, by simp [comp_eq hb.2], free⟩, hb⟩
  by_cases! alone : ∀ d ∈ Ico 0 4, ¬Both (nb a d)
  --> alone : ∀ d ∈ Ico 0 4, ¬Both (nb a d)
  · exact ⟨a, by simp [Both], fun d hd => alone d (by grind), fun _ => rfl⟩
  --> alone : ∃ d ∈ Ico 0 4, Both (nb a d)
  obtain ⟨D, dec⟩ := tame.comp minus.1
  --> D : Finset (V → Sp);  dec : IsDec (comp (η z) a) 0 D
  obtain ⟨γ, hγ, inner⟩ := dec.cover (a := a) (by simp)
  --> γ : V → Sp;  hγ : γ ∈ D;  inner : γ a = 1
  obtain ⟨b, ⟨hb, d, hd, next⟩, corner⟩ := exists_corner (I := fun b => Both b ∧ ∃ d ∈ Ico 0 4, Both (nb b d)) (dec.sub hγ)
    (fun b hb => (comp_one.1 hb.1.1 γ ((dec.uns γ hγ).trans broken_comp)).trans inner) ⟨by simp [Both], alone⟩
  --> b : V;  corner : ∀ (i : Fin 2), ¬(Both (b - HasE.e i) ∧ ∃ d ∈ Ico 0 4, Both (nb (b - HasE.e i) d))
  --> hb : Both b;  d : ℕ;  hd : d ∈ Ico 0 4;  next : Both (nb b d)
  refine ⟨b, hb, fun d hd e => ?_, fun e => (e d hd next).elim⟩
  --> hd✝ : d✝ ∈ Ico 0 4;  next : Both (nb b d✝);  hd : d ∈ Ico 2 4;  e : Both (nb b d)  ⊢ False
  obtain ⟨i, rfl⟩ := (by decide : ∀ d ∈ Ico 2 4, ∃ i : Fin 2, d = i.val + 2) d hd
  --> next : Both (nb b d);  i : Fin 2;  hd : ↑i + 2 ∈ Ico 2 4;  e : Both (nb b (↑i + 2))
  exact corner i ⟨(nb_axis b i).2 ▸ e, i, by grind, by simpa [nb_axis]⟩

variable (h V) in
structure Route where
  η : ℕ → V → Sp
  ω : Bond h V → Bool
  length : ℕ
  layer : ℕ → ℕ
  part : ℕ → V → Sp
  pivot : ℕ → V
  tame : ∀ z, Tame (η z)
  start : layer 0 = 0
  stop : layer length = h
  step : ∀ i < length, Pivot η ω (layer i) (layer (i + 1)) (pivot i)
  left : ∀ i < length, comp (η (layer i)) (pivot i) = part i
  right : ∀ i < length, comp (η (layer (i + 1))) (pivot i) = part (i + 1)
  fresh : ∀ i < length, ∀ j ≤ i, layer j = layer (i + 1) → Disjoint (broken (part j)) (broken (part (i + 1)))

theorem exists_route {t : Sp} {η : Slab h V} {ω} (tame : ∀ z, Tame (η z)) (uncut : ¬Cuts (close t η) ω) : ∃ c : Route V h, c.η = lay η ∧ c.ω = ω := by
  let G : SimpleGraph (ℕ × (V → Sp)) := {
    Adj x y := (y.1 = x.1 + 1 ∨ x.1 = y.1 + 1) ∧
      ∃ a, (lay η x.1 a = 1 ∧ lay η y.1 a = 1) ∧ ω (rung (max x.1 y.1) a) = false ∧ comp (lay η x.1) a = x.2 ∧ comp (lay η y.1) a = y.2
    symm.symm _ _ := .imp .symm (.imp fun _ e => ⟨e.1.symm, max_comm (α := ℕ) .. ▸ e.2.1, e.2.2.symm⟩) }
  let A (z v) := lay η z v = 1 ∧ ∃ K, G.Reachable (0, K) (z, comp (lay η z) v)
  obtain ⟨v, -, K, reach⟩ : ∃ v, A h v := by
    contrapose! uncut
    --> uncut : ∀ (v : V), ¬A h v  ⊢ Cuts (close t η) ω
    refine ⟨Fin.cons (close t η 0) fun z v => if A z v then 1 else 0, ⟨funext fun v => (by decide : ∀ a : Sp, a * a = a) _, by ext; simp [uncut]⟩, ?_⟩
    --> ⊢ ∀ b ∈ cut (close t η) (Fin.cons (close t η 0) fun z v => if A (↑z) v then 1 else 0), ω b = true
    simp only [cut, mem_filter_univ]
    --> ⊢ ∀ (b : Fin (h + 1) × (V ⊕ V × Fin 2)), dd (close t η) b = 0 ∧ dd … b ≠ 0 → ω b = true
    rintro ⟨z, v | e⟩ ⟨same, ne⟩ <;> refine by_contra fun free => ne ?_
    --> z : Fin (h + 1);  v : V;  same : dd (close t η) (z, Sum.inl v) = 0
    --> ne : dd (Fin.cons (close t η 0) fun z v => if A (↑z) v then 1 else 0) (z, Sum.inl v) ≠ 0
    --> free : ¬ω (z, Sum.inl v) = true
    --> ⊢ dd (Fin.cons (close t η 0) fun z v => if A (↑z) v then 1 else 0) (z, Sum.inl v) = 0
    · cases z using Fin.cases with
      | zero =>
        --> same : dd (close t η) (0, Sum.inl v) = 0
        --> ne : dd (Fin.cons (close t η 0) fun z v => if A (↑z) v then 1 else 0) (0, Sum.inl v) ≠ 0
        --> free : ¬ω (0, Sum.inl v) = true
        --> ⊢ dd (Fin.cons (close t η 0) fun z v => if A (↑z) v then 1 else 0) (0, Sum.inl v) = 0
        have : A 0 v ↔ η 0 v = 1 := and_iff_left ⟨_, .rfl⟩
        rcases (η 0 v).cases with e | e <;> simpa [this, e, close] using same
      | succ z =>
        --> z : Fin h;  same : dd (close t η) (z.succ, Sum.inl v) = 0
        --> ne : dd (Fin.cons (close t η 0) fun z v => if A (↑z) v then 1 else 0) (z.succ, Sum.inl v) ≠ 0
        --> free : ¬ω (z.succ, Sum.inl v) = true
        --> ⊢ dd (Fin.cons (close t η 0) fun z v => if A (↑z) v then 1 else 0) (z.succ, Sum.inl v) = 0
        have same : lay η z.castSucc v = lay η z.succ v := by simpa only [lay, Fin.ofNat_val_eq_self] using (sp_eq_zero (η z.castSucc v) (η z.succ v)).1 same
        have adj (e : lay η z v = 1) : G.Adj (z, comp (lay η z) v) (z + 1, comp (lay η (z + 1)) v) := ⟨.inl rfl, v, ⟨e, same.symm.trans e⟩, by
          --> e : lay η (↑z) v = 1
          --> ⊢ ω (rung (max (↑z, comp (lay η ↑z) v).1 (↑z + 1, comp (lay η (↑z + 1)) v).1) v) = false
          rw [max_eq_right (Nat.le_succ _)]; exact (congrArg (ω ⟨·, _⟩) (Fin.ofNat_val_eq_self z.succ)).trans (by simpa using free), rfl, rfl⟩
        have : A z v ↔ A (z + 1) v := (and_congr_right fun e => exists_congr fun _ => ⟨(·.trans (adj e).reachable), (·.trans (adj e).symm.reachable)⟩).trans
          (and_congr_left' same.congr_left)
        simp [this]
    --> z : Fin (h + 1);  e : V × Fin 2;  same : dd (close t η) (z, Sum.inr e) = 0
    --> ne : dd (Fin.cons (close t η 0) fun z v => if A (↑z) v then 1 else 0) (z, Sum.inr e) ≠ 0
    --> free : ¬ω (z, Sum.inr e) = true
    --> ⊢ dd (Fin.cons (close t η 0) fun z v => if A (↑z) v then 1 else 0) (z, Sum.inr e) = 0
    · have : comp (η z) e.1 (e.1 + HasE.e e.2) = 1 := by rw [← (nb_axis ..).1, comp_nb (by omega), (nb_axis ..).1]; /-> ⊢ η z (e.1 + HasE.e e.2) = η z e.1 -/ exact ((sp_eq_zero ..).1 same).symm
      simp [grad, A, lay, comp_eq this, comp_spin this]
  obtain ⟨p, path⟩ := reach.exists_isPath
  --> p : G.Walk (0, K) (h, comp (lay η h) v);  path : p.IsPath
  have (i) (hi : i < p.length) : ∃ b, Pivot (lay η) ω (p.getVert i).1 (p.getVert (i + 1)).1 b ∧
      comp (lay η (p.getVert i).1) b = (p.getVert i).2 ∧ comp (lay η (p.getVert (i + 1)).1) b = (p.getVert (i + 1)).2 := by
    obtain ⟨near, a, minus, free, e⟩ := p.adj_getVert_succ hi
    --> near : (p.getVert (i + 1)).1 = (p.getVert i).1 + 1 ∨ (p.getVert i).1 = (p.getVert (i + 1)).1 + 1
    --> a : V;  minus : lay η (p.getVert i).1 a = 1 ∧ lay η (p.getVert (i + 1)).1 a = 1
    --> free : ω (rung (max (p.getVert i).1 (p.getVert (i + 1)).1) a) = false
    --> e : comp (lay η (p.getVert i).1) a = (p.getVert i).2 ∧ comp (lay η (p.getVert (i + 1)).1) a = (p.getVert (i + 1)).2
    exact (exists_pivot (η := lay η) (tame _) near minus free).imp fun b => .imp_right fun hb => by rwa [comp_eq hb.1, comp_eq hb.2]
  choose! pivot step left right using this
  --> pivot : ℕ → V;  step : ∀ i < p.length, Pivot (lay η) ω (p.getVert i).1 (p.getVert (i + 1)).1 (pivot i)
  --> left : ∀ i < p.length, comp (lay η (p.getVert i).1) (pivot i) = (p.getVert i).2
  --> right : ∀ i < p.length, comp (lay η (p.getVert (i + 1)).1) (pivot i) = (p.getVert (i + 1)).2
  refine ⟨⟨_, ω, p.length, fun i => (p.getVert i).1, fun i => (p.getVert i).2, pivot, fun _ => tame _, by simp, by simp, step, left, right, fun i hi j hj e => ?_⟩, rfl, rfl⟩
  --> i : ℕ;  hi : i < p.length;  j : ℕ;  hj : j ≤ i;  e : (p.getVert j).1 = (p.getVert (i + 1)).1
  --> ⊢ Disjoint (broken (p.getVert j).2) (broken (p.getVert (i + 1)).2)
  have lt := hj.trans_lt hi
  --> lt : j < p.length
  rw [← left j lt, ← right i hi, disjoint_left]
  --> ⊢ ∀ ⦃a : V × Fin 2⦄, a ∈ broken (comp (lay η (p.getVert j).1) (pivot j)) → a ∉ broken (comp (lay η (p.getVert (i + 1)).1) (pivot i))
  intro _ old new
  --> a✝ : V × Fin 2;  old : a✝ ∈ broken (comp (lay η (p.getVert j).1) (pivot j))
  --> new : a✝ ∈ broken (comp (lay η (p.getVert (i + 1)).1) (pivot i))  ⊢ False
  have same := comp_disjoint ((e ▸ (step j lt).minus.1).trans (step i hi).minus.2.symm) (e ▸ old) new
  --> same : comp (lay η (p.getVert (i + 1)).1) (pivot j) = comp (lay η (p.getVert (i + 1)).1) (pivot i)
  rw [right i hi, ← e, left j lt] at same
  --> same : (p.getVert j).2 = (p.getVert (i + 1)).2
  exact (Nat.lt_succ_of_le hj).ne (path.getVert_injOn lt.le hi (Prod.ext e same))

def visible (p q : ℕ) (I : Finset ℕ) : Finset ℕ := {j ∈ I | digit q (j % 4) ≠ digit p (j % 4)}

def exposed (a : V) (p q : ℕ) (I : Finset ℕ) : Finset (Facet V) := (visible p q I).image fun j => (digit p (j % 4), j / 4, nb a (j % 4))

namespace Route
variable (c : Route V h) {i j y : ℕ}

def column (j : ℕ) : V := nb (c.pivot (sInf {i | j / 4 < c.layer (i + 1)})) (j % 4)

def window (t : Sp) : Window t h c.η c.column := ofNonempty

def Record (i y : ℕ) : Prop := i < c.length ∧ y < c.layer (i + 1) ∧ ∀ j ≤ i, c.layer j ≤ y

lemma exists_record (hy : y < h) : ∃ i, c.Record i y := by
  obtain ⟨_ | i, le, lt, first⟩ := exists_least (y < c.layer ·) (hy.trans_eq c.stop.symm)
  --> le : 0 ≤ c.length;  lt : y < c.layer 0;  first : ∀ j < 0, ¬y < c.layer j
  exacts [by simp [c.start] at lt, ⟨i, le, lt, by simpa using first⟩]

lemma card_facets (wide : Wide V 65) (I) : #(facets c.η c.column I) = ∑ j ∈ I, if c.η (j / 4 + 1) (c.column j) ≠ c.η (j / 4) (c.column j) then 1 else 0 := by
  rw [facets, card_image_of_injective _ fun i j e => ?_, card_filter]
  --> i j : ℕ
  --> e : (c.η (i / 4) (c.column i), i / 4, c.column i) = (c.η (j / 4) (c.column j), j / 4, c.column j)
  --> ⊢ i = j
  simp only [Prod.mk.injEq, column] at e
  --> e : c.η (i / 4) (nb (c.pivot (sInf {i_1 | i / 4 < c.layer (i_1 + 1)})) (i % 4)) = c.η (j / 4) (nb (c.pivot (sInf {i | j / 4 < c.layer (i + 1)})) (j % 4)) ∧ i / 4 = j / 4 ∧ nb (c.pivot (sInf {i_1 | i / 4 < c.layer (i_1 + 1)})) (i % 4) = nb (c.pivot (sInf {i | j / 4 < c.layer (i + 1)})) (j % 4)
  have := wide.nb_inj (e.2.1 ▸ e.2.2)
  --> this : i % 4 = j % 4
  omega

variable {c}

lemma Record.layers (record : c.Record i y) : c.layer i = y ∧ c.layer (i + 1) = y + 1 := by
  obtain ⟨lt, high, low⟩ := record
  --> lt : i < c.length;  high : y < c.layer (i + 1);  low : ∀ j ≤ i, c.layer j ≤ y
  have := And.intro (c.step i lt).near (low i le_rfl)
  --> this : (c.layer (i + 1) = c.layer i + 1 ∨ c.layer i = c.layer (i + 1) + 1) ∧ c.layer i ≤ y
  omega

lemma Record.slot (record : c.Record i (j / 4)) : c.column j = nb (c.pivot i) (j % 4) ∧
    digit (pat (c.η (c.layer i)) (c.pivot i)) (j % 4) = (c.η (j / 4) (c.column j)).val ∧
    digit (pat (c.η (c.layer (i + 1))) (c.pivot i)) (j % 4) = (c.η (j / 4 + 1) (c.column j)).val := by
  have first : IsLeast {i | j / 4 < c.layer (i + 1)} i := ⟨record.2.1, fun k hk => not_lt.1 fun lt => (record.2.2 _ lt).not_gt hk⟩
  have minus := (c.step i record.1).minus
  --> minus : c.η (c.layer i) (c.pivot i) = 1 ∧ c.η (c.layer (i + 1)) (c.pivot i) = 1
  rw [digit_pat minus.1 (by omega), digit_pat minus.2 (by omega)]
  --> ⊢ c.column j = nb (c.pivot i) (j % 4) ∧ ZMod.val (c.η (c.layer i) (nb (c.pivot i) (j % 4))) = ZMod.val (c.η (j / 4) (c.column j)) ∧ ZMod.val (c.η (c.layer (i + 1)) (nb (c.pivot i) (j % 4))) = …
  simp only [column, first.csInf_eq, record.layers, and_self]

variable {lo t hi : ℕ} (lt : i < c.length) (low : ∀ j ≤ i, 4 * c.layer j ≤ t)
include lt low

lemma record_of (le : t ≤ j) (high : j < 4 * c.layer (i + 1)) : c.Record i (j / 4) := ⟨lt, by omega, fun k hk => by have := low k hk; /-> this : 4 * c.layer k ≤ t  ⊢ c.layer k ≤ j / 4 -/ omega⟩

lemma facets_step (wide : Wide V 65) (first : lo ≤ t) (le : t ≤ hi) (last : hi ≤ max t (4 * c.layer (i + 1))) :
    let p := pat (c.η (c.layer i)) (c.pivot i)
    let q := pat (c.η (c.layer (i + 1))) (c.pivot i)
    facets c.η c.column (Ico lo hi) = facets c.η c.column (Ico lo t) ∪ exposed (c.pivot i) p q (Ico t hi) ∧
      #(facets c.η c.column (Ico lo hi)) = #(facets c.η c.column (Ico lo t)) + #(visible p q (Ico t hi)) := by
  have slot (j) (hj : j ∈ Ico t hi) := (record_of lt low (mem_Ico.1 hj).1 (by rw [mem_Ico] at hj; omega)).slot
  --> slot : ∀ j ∈ Ico t hi, c.column j = nb (c.pivot i) (j % 4) ∧ digit (pat (c.η (c.layer i)) (c.pivot i)) (j % 4) = ZMod.val (c.η (j / 4) (c.column j)) ∧ digit (pat (c.η (c.layer (i + 1))) (c.pivot i)) (j % 4) = ZMod.val (c.η (j / 4 + 1) (c.column j))
  intro p q
  --> p q : ℕ
  --> ⊢ facets c.η c.column (Ico lo hi) = facets c.η c.column (Ico lo t) ∪ exposed (c.pivot i) p q (Ico t hi) ∧ #(facets c.η c.column (Ico lo hi)) = #(facets c.η c.column (Ico lo t)) + #(visible p q (Ico t hi))
  have same : visible p q (Ico t hi) = {j ∈ Ico t hi | c.η (j / 4 + 1) (c.column j) ≠ c.η (j / 4) (c.column j)} :=
    filter_congr fun j hj => by simp only [p, q, (slot j hj).2, (ZMod.val_injective 2).ne_iff]
  refine ⟨?_, by rw [c.card_facets wide, c.card_facets wide, same, card_filter, sum_Ico_consecutive _ first le]⟩
  --> ⊢ facets c.η c.column (Ico lo hi) = facets c.η c.column (Ico lo t) ∪ exposed (c.pivot i) p q (Ico t hi)
  rw [← Ico_union_Ico_eq_Ico first le, facets, filter_union, image_union, exposed, same]
  refine congrArg _ (image_congr fun j hj => ?_)
  --> j : ℕ;  hj : j ∈ ↑({j ∈ Ico t hi | c.η (j / 4 + 1) (c.column j) ≠ c.η (j / 4) (c.column j)})
  --> ⊢ (c.η (j / 4) (c.column j), j / 4, c.column j) = (↑(digit p (j % 4)), j / 4, nb (c.pivot i) (j % 4))
  obtain ⟨column, lower, -⟩ := slot j (mem_filter.1 hj).1
  --> column : c.column j = nb (c.pivot i) (j % 4)
  --> lower : digit (pat (c.η (c.layer i)) (c.pivot i)) (j % 4) = ZMod.val (c.η (j / 4) (c.column j))
  simp only [p, lower, ← column, ZMod.natCast_zmod_val]

end Route

end
end Ising
end

section -- T.Transfer
/-! The weight of the ways to pass through a component, given the values of the patterns at its entrance and its exit. -/
namespace Ising
open Finset Classical NNReal
noncomputable section
set_option maxHeartbeats 200000
set_option autoImplicit false

lemma sum_subsets_le {ι : Type} [DecidableEq ι] (S : Finset ι) {k x y : ι → ℝ} {α β : ℝ} (hk : ∀ i, 0 ≤ k i) (hx : ∀ i, 0 ≤ x i) (hy : ∀ i, 0 ≤ y i) (hα : 0 ≤ α) (hβ : 0 ≤ β) :
    ∑ D ∈ S.powerset, (∏ i ∈ D, k i) * ((α + ∑ i ∈ D, x i) * (β + ∑ i ∈ D, y i)) ≤
      Real.exp (∑ i ∈ S, k i) * ((α + ∑ i ∈ S, k i * x i) * (β + ∑ i ∈ S, k i * y i) + ∑ i ∈ S, k i * (x i * y i)) := by
  lift k to ι → ℝ≥0 using hk; lift x to ι → ℝ≥0 using hx; lift y to ι → ℝ≥0 using hy
  --> k x y : ι → ℝ≥0
  --> ⊢ ∑ D ∈ S.powerset, (∏ i ∈ D, (fun i => ↑(k i)) i) * ((α + ∑ i ∈ D, (fun i => ↑(x i)) i) * (β + ∑ i ∈ D, (fun i => ↑(y i)) i)) ≤ Real.exp (∑ i ∈ S, (fun i => ↑(k i)) i) * ((α + ∑ i ∈ S, (fun i => ↑(k i)) i * (fun i => ↑(x i)) i) * (β + ∑ i ∈ S, (fun i => ↑(k i)) i * (fun i => ↑(y i)) i) + ∑ i ∈ S, (fun i => ↑(k i)) i * ((fun i => ↑(x i)) i * (fun i => ↑(y i)) i))
  induction S using Finset.induction generalizing α β with
  --> ⊢ ∑ D ∈ ∅.powerset, … ≤ Real.exp (∑ i ∈ ∅, (fun i => ↑(k i)) i) * ((α + ∑ i ∈ ∅, …) * (β + ∑ i ∈ ∅, …) + ∑ i ∈ ∅, …)
  | empty => simp
  | insert i S hi ih =>
    --> i : ι;  hi : i ∉ S
    --> ih : ∀ {α β : ℝ}, 0 ≤ α → 0 ≤ β → ∑ D ∈ S.powerset, (∏ i ∈ D, (fun i => ↑(k i)) i) * ((α + ∑ i ∈ D, (fun i => ↑(x i)) i) * (β + ∑ i ∈ D, (fun i => ↑(y i)) i)) ≤ Real.exp (∑ i ∈ S, (fun i => ↑(k i)) i) * ((α + ∑ i ∈ S, (fun i => ↑(k i)) i * (fun i => ↑(x i)) i) * (β + ∑ i ∈ S, (fun i => ↑(k i)) i * (fun i => ↑(y i)) i) + ∑ i ∈ S, (fun i => ↑(k i)) i * ((fun i => ↑(x i)) i * (fun i => ↑(y i)) i))
    --> ⊢ ∑ D ∈ (insert i S).powerset, … ≤ Real.exp (∑ i ∈ insert i S, (fun i => ↑(k i)) i) * ((α + ∑ i ∈ insert i S, …) * (β + ∑ i ∈ insert i S, …) + ∑ i ∈ insert i S, …)
    rw [sum_powerset_insert hi]
    --> ⊢ ∑ t ∈ S.powerset, (∏ i ∈ t, (fun i => ↑(k i)) i) * ((α + ∑ i ∈ t, (fun i => ↑(x i)) i) * (β + ∑ i ∈ t, (fun i => ↑(y i)) i)) + ∑ t ∈ S.powerset, (∏ i ∈ insert i t, (fun i => ↑(k i)) i) * ((α + ∑ i ∈ insert i t, (fun i => ↑(x i)) i) * (β + ∑ i ∈ insert i t, (fun i => ↑(y i)) i)) ≤ …
    refine (add_le_add (ih hα hβ) (le_of_eq_of_le ?_ (mul_le_mul_of_nonneg_left (@ih (α + x i) (β + y i) (by nonneg) (by nonneg)) (k i).coe_nonneg))).trans ?_
    --> ⊢ … = ↑(k i) * ∑ D ∈ S.powerset, (∏ i ∈ D, (fun i => ↑(k i)) i) * ((α + ↑(x i) + ∑ i ∈ D, (fun i => ↑(x i)) i) * (β + ↑(y i) + ∑ i ∈ D, (fun i => ↑(y i)) i))
    · rw [mul_sum]
      --> ⊢ … = ∑ i_1 ∈ S.powerset, ↑(k i) * ((∏ i ∈ i_1, (fun i => ↑(k i)) i) * ((α + ↑(x i) + ∑ i ∈ i_1, (fun i => ↑(x i)) i) * (β + ↑(y i) + ∑ i ∈ i_1, (fun i => ↑(y i)) i)))
      exact sum_congr rfl fun D hD => by simp [notMem_of_mem_powerset_of_notMem hD hi, add_assoc, mul_assoc]
    have key {Z A B C : ℝ} (_ : 0 ≤ Z) (_ : 0 ≤ A) (_ : 0 ≤ B) (_ : 0 ≤ C) (k x y : ℝ≥0) :
        Z * (A * B + C) + k * (Z * ((A + x) * (B + y) + C)) ≤ Real.exp k * Z * ((A + k * x) * (B + k * y) + k * (x * y) + C) := by
      grw [← Real.add_one_le_exp]
      --> ⊢ … ≤ (↑k + 1) * Z * …
      linarith [show 0 ≤ Z * k ^ 2 * (A * y + B * x + (2 + k) * x * y) by nonneg]
    simp only [sum_insert hi, Real.exp_add, ← add_assoc, add_right_comm α _ (S.sum _), add_right_comm β _ (S.sum _)]
    apply key <;> nonneg

/-- The values of the patterns, and the value of leaving a component where it was entered. -/
structure Profile where
  (value price : ℕ → ℝ≥0)
  (stay base slope top : ℝ≥0)
  le_top : ∀ p < 16, p ≠ 0 → (value p : ℝ) ≤ top
  le_price : ∀ p < 16, p ≠ 0 → value p ≤ base + ∑ d ∈ range 4, ind (p / 2 ^ d % 2 ≠ 1) * price d
  le_slope : ∀ i < 2, (price i + price (i + 2) : ℝ) ≤ 2 * slope

variable {V : Type} [AddCommGroup V] [HasE V] [Fintype V] [DecidableEq V] (P : Word → Prop) (v u : Profile) (γ : V → Sp) (a b : V)

def Profile.sharp (s : Sp) (p : ℕ) : ℝ := ind (s = 1) * v.value p
def Profile.blurred (s : Sp) (p : ℕ) : ℝ := ind (s = 1) * (ind (p ≠ 0) * v.value p + v.top * 0.0515)
def Profile.bound (n : ℝ) : ℝ := (v.base + v.top * 0.0515) * (n ^ 2 / 16) + v.slope * n

lemma Profile.blurred_le {w} (hw : Shape w) : total v.blurred (push (0 : V) (3 :: w)) ≤ v.bound (w.length + 1) := by
  grw [bound, ← (hw.size (V := V)).2, ← (hw.size (V := V)).1, ← sum_exits _ 1 (c := (v.price ·)) v.le_slope, mul_sum, ← sum_add_distrib]
  --> ⊢ total v.blurred (push 0 (3 :: w)) ≤ ∑ x, ((↑v.base + ↑v.top * 515e-4) * ind (push 0 (3 :: w) x = 1) + ind (push 0 (3 :: w) x = 1) * ∑ d ∈ range 4, ind (push 0 (3 :: w) (nb x d) ≠ push 0 (3 :: w) x) * ↑(v.price d))
  generalize push (0 : V) _ = γ
  --> γ : V → Sp
  --> ⊢ total v.blurred γ ≤ ∑ x, ((↑v.base + ↑v.top * 515e-4) * ind (γ x = 1) + ind (γ x = 1) * ∑ d ∈ range 4, ind (γ (nb x d) ≠ γ x) * ↑(v.price d))
  refine sum_le_sum fun a _ => ?_
  --> a : V;  x✝ : a ∈ univ
  --> ⊢ v.blurred (γ a) (pat γ a) ≤ (↑v.base + ↑v.top * 515e-4) * ind (γ a = 1) + ind (γ a = 1) * ∑ d ∈ range 4, ind (γ (nb a d) ≠ γ a) * ↑(v.price d)
  suffices ind (pat γ a ≠ 0) * v.value (pat γ a) ≤ v.base + ∑ d ∈ range 4, ind (γ (nb a d) ≠ γ a) * v.price d by grw [blurred, this]; /-> this : ind (pat γ a ≠ 0) * ↑(v.value (pat γ a)) ≤ ↑v.base + ∑ d ∈ range 4, ind (γ (nb a d) ≠ γ a) * ↑(v.price d)  ⊢ ind (γ a = 1) * (↑v.base + … + ↑v.top * 515e-4) ≤ (↑v.base + ↑v.top * 515e-4) * ind (γ a = 1) + ind (γ a = 1) * ∑ d ∈ range 4, ind (γ (nb a d) ≠ γ a) * ↑(v.price d) -/ linarith
  rw [ind_mul]; split_ifs with e
  swap; /-> e : ¬pat γ a ≠ 0  ⊢ 0 ≤ ↑v.base + ∑ d ∈ range 4, ind (γ (nb a d) ≠ γ a) * ↑(v.price d) -/ · nonneg
  --> e : pat γ a ≠ 0
  --> ⊢ ↑(v.value (pat γ a)) ≤ ↑v.base + ∑ d ∈ range 4, ind (γ (nb a d) ≠ γ a) * ↑(v.price d)
  grw [v.le_price (pat γ a) bitsOf_lt e, sum_le_sum fun d hd => by rw [Ne, pat, bitsOf_bit (mem_range.1 hd)]]

def holes : Finset (V → Sp) := {δ ∈ contours V | Hole P δ a ∨ Hole P δ b}

def Fit (D : Finset (V → Sp)) : Prop :=
  γ a = 1 ∧ if Small P γ then D = ∅ else pat (γ + ∑ δ ∈ D, δ) a ≠ 0 ∧ ∀ δ ∈ D, Small P δ → δ a = 0

def fits : Finset (Finset (V → Sp)) :=
  {D ∈ (holes P a b).powerset | kk (grad (γ + ∑ δ ∈ D, δ)) = kk (grad γ) * ∏ δ ∈ D, kk (grad δ) ∧ Fit P γ a D ∧ Fit P γ b D}

@[irreducible] def witnesses : Finset ((V → Sp) × V) :=
  (contours V).biUnion fun γ => univ.biUnion fun b => (fits P γ a b).image fun D => (γ + ∑ δ ∈ D, δ, b)

def passage (x : (V → Sp) × V) : ℝ := kk (grad x.1) * (v.value (pat x.1 a) * (ind (x.2 = a) * u.stay + u.value (pat x.1 x.2)))

def Passes (c : ℝ) : Prop := Split P (fun w => (∑ c ∈ inside (3 :: w), (v.value (planar w c) : ℝ)) * (u.stay + ∑ c ∈ inside (3 :: w), (u.value (planar w c) : ℝ)))
  (fun n => 1.11 * (v.bound n * (u.stay + u.bound n) + v.top * u.top * 0.34 * (n ^ 2 / 16))) c

variable {P v u γ a b}

lemma Fit.value_le {D} (h : Fit P γ a D) (big : ¬Small P γ) :
    v.value (pat (γ + ∑ δ ∈ D, δ) a) ≤ ind (pat γ a ≠ 0) * v.value (pat γ a) + ∑ δ ∈ D, v.top * ind (Hole P δ a) := by
  obtain ⟨nonzero, out⟩ := (if_neg big).mp h.2
  --> nonzero : pat (γ + ∑ δ ∈ D, δ) a ≠ 0;  out : ∀ δ ∈ D, Small P δ → δ a = 0
  by_cases! e : ∀ δ ∈ D, pat δ a = 15
  --> e : ∀ δ ∈ D, pat δ a = 15
  · rw [← pat_add (γ := γ) e, ind_pos nonzero, one_mul, le_add_iff_nonneg_right]; /-> ⊢ 0 ≤ ∑ δ ∈ D, ↑v.top * ind (Hole P δ a) -/ nonneg
  --> e : ∃ δ ∈ D, pat δ a ≠ 15
  grw [← mul_sum, ← ind_le_sum (p := True) D (Hole P · a) fun _ => e.imp fun δ h => ⟨h.1, h.2, out δ h.1⟩, ind_true, mul_one]
  --> ⊢ ↑(v.value (pat (γ + ∑ δ ∈ D, δ) a)) ≤ ind (pat γ a ≠ 0) * ↑(v.value (pat γ a)) + ↑v.top
  exact le_add_of_nonneg_of_le (by nonneg) (v.le_top _ bitsOf_lt nonzero)

lemma sum_fits_small (small : Small P γ) : ∑ b, ∑ D ∈ fits P γ a b, passage v u a (γ + ∑ δ ∈ D, δ, b) =
    kk (grad γ) * (v.sharp (γ a) (pat γ a) * (u.stay + total u.sharp γ)) := by
  have only (b) : fits P γ a b = filter (fun _ => γ a = 1 ∧ γ b = 1) {∅} := by
    ext D; rw [fits, mem_filter, mem_filter]
    --> D : Finset (V → Sp)
    --> ⊢ D ∈ (holes P a b).powerset ∧ kk (grad (γ + ∑ δ ∈ D, δ)) = kk (grad γ) * ∏ δ ∈ D, kk (grad δ) ∧ Fit P γ a D ∧ Fit P γ b D ↔ D ∈ {∅} ∧ γ a = 1 ∧ γ b = 1
    by_cases e : D = ∅ <;> simp [Fit, small, e]
  --> only : ∀ (b : V), fits P γ a b = {x ∈ {∅} | γ a = 1 ∧ γ b = 1}
  simp only [only, sum_filter, sum_singleton, sum_empty, add_zero, passage, ← mul_ite_zero, ← mul_sum]
  --> ⊢ kk (grad γ) * (↑(v.value (pat γ a)) * ∑ i, if γ a = 1 ∧ γ i = 1 then ind (i = a) * ↑u.stay + ↑(u.value (pat γ i)) else 0) = …
  by_cases e : γ a = 1 <;> simp [e, total, Profile.sharp, ind_mul, ← sum_filter, sum_add_distrib, filter_eq']

namespace Census
variable (h : Census P)
include h

lemma sum_fits_le (big : ¬Small P γ) : ∑ D ∈ fits P γ a b, passage v u a (γ + ∑ δ ∈ D, δ, b) ≤ kk (grad γ) * (1.11 *
    (v.blurred (γ a) (pat γ a) * (ind (b = a) * u.stay + u.blurred (γ b) (pat γ b)) +
      v.top * u.top * (∑ δ ∈ contours V, kk (grad δ) * (ind (Hole P δ a) * ind (Hole P δ b))) * ind (γ a = 1))) := by
  unfold Profile.blurred
  --> ⊢ … ≤ kk (grad γ) * (1.11 * (ind (γ a = 1) * (ind (pat γ a ≠ 0) * ↑(v.value (pat γ a)) + ↑v.top * 515e-4) * (ind (b = a) * ↑u.stay + ind (γ b = 1) * (ind (pat γ b ≠ 0) * ↑(u.value (pat γ b)) + ↑u.top * 515e-4)) + …))
  obtain e | ⟨D, hD⟩ := (fits P γ a b).eq_empty_or_nonempty
  --> e : fits P γ a b = ∅
  · rw [e, sum_empty]; /-> ⊢ 0 ≤ kk (grad γ) * (1.11 * (ind (γ a = 1) * (ind (pat γ a ≠ 0) * ↑(v.value (pat γ a)) + ↑v.top * 515e-4) * (ind (b = a) * ↑u.stay + ind (γ b = 1) * (ind (pat γ b ≠ 0) * ↑(u.value (pat γ b)) + ↑u.top * 515e-4)) + (↑v.top * ↑u.top * ∑ δ ∈ contours V, kk (grad δ) * (ind (Hole P δ a) * ind (Hole P δ b))) * ind (γ a = 1))) -/ nonneg
  --> D : Finset (V → Sp);  hD : D ∈ fits P γ a b
  obtain ⟨-, -, ⟨ha, -⟩, hb, -⟩ := mem_filter.1 hD
  --> ha : γ a = 1;  hb : γ b = 1
  have extend {f : (V → Sp) → ℝ} (nn : ∀ δ, 0 ≤ f δ) : ∑ δ ∈ holes P a b, f δ ≤ ∑ δ ∈ contours V, f δ :=
    sum_le_sum_of_subset_of_nonneg (filter_subset ..) fun δ _ _ => nn δ
  have few : Real.exp (∑ δ ∈ holes P a b, kk (grad δ)) ≤ 1.11 := by
    have : ∑ δ ∈ holes P a b, kk (grad δ) ≤ 0.0515 + 0.0515 := by
      grw [← add_le_add (h.sum_holes a).1 (h.sum_holes b).1, ← sum_add_distrib, holes, sum_filter]
      --> ⊢ (∑ a_1 ∈ contours V, if Hole P a_1 a ∨ Hole P a_1 b then kk (grad a_1) else 0) ≤ ∑ x ∈ contours V, (kk (grad x) * ind (Hole P x a) + kk (grad x) * ind (Hole P x b))
      exact sum_le_sum fun δ _ => by by_cases ha : Hole P δ a <;> by_cases hb : Hole P δ b <;> simp [ha, hb]
    grw [this, Real.exp_bound' (n := 3)] <;> norm_num [sum_range_succ, Nat.factorial]
  have mean (a') (t : ℝ≥0) : ∑ δ ∈ holes P a b, kk (grad δ) * (t * ind (Hole P δ a')) ≤ t * 0.0515 := by
    simp only [mul_left_comm (kk _), ← mul_sum]
    --> ⊢ ↑t * ∑ i ∈ holes P a b, kk (grad i) * ind (Hole P i a') ≤ ↑t * 515e-4
    grw [extend fun _ => by nonneg, (h.sum_holes a').1]
  calc _ ≤ kk (grad γ) * ∑ D ∈ (holes P a b).powerset, (∏ δ ∈ D, kk (grad δ)) * ((ind (pat γ a ≠ 0) * v.value (pat γ a) + ∑ δ ∈ D, v.top * ind (Hole P δ a)) *
        (ind (b = a) * u.stay + ind (pat γ b ≠ 0) * u.value (pat γ b) + ∑ δ ∈ D, u.top * ind (Hole P δ b))) := ?_
    _ ≤ _ := ?_
  --> ⊢ … ≤ kk (grad γ) * ∑ D ∈ (holes P a b).powerset, (∏ δ ∈ D, kk (grad δ)) * ((… + ∑ δ ∈ D, ↑v.top * ind (Hole P δ a)) * (ind (b = a) * ↑u.stay + … + ∑ δ ∈ D, ↑u.top * ind (Hole P δ b)))
  · rw [mul_sum]
    --> ⊢ … ≤ ∑ i ∈ (holes P a b).powerset, kk (grad γ) * ((∏ δ ∈ i, kk (grad δ)) * ((… + ∑ δ ∈ i, ↑v.top * ind (Hole P δ a)) * (… + ∑ δ ∈ i, ↑u.top * ind (Hole P δ b))))
    refine le_trans (sum_le_sum fun D hD => ?_) (sum_le_sum_of_subset_of_nonneg (filter_subset ..) fun _ _ _ => by nonneg)
    --> hD✝ : D✝ ∈ fits P γ a b
    --> ⊢ passage v u a (γ + ∑ δ ∈ D, δ, b) ≤ kk (grad γ) * ((∏ δ ∈ D, kk (grad δ)) * ((… + ∑ δ ∈ D, ↑v.top * ind (Hole P δ a)) * (… + ∑ δ ∈ D, ↑u.top * ind (Hole P δ b))))
    obtain ⟨-, e, ha, hb⟩ := mem_filter.1 hD
    --> e : kk (grad (γ + ∑ δ ∈ D, δ)) = kk (grad γ) * ∏ δ ∈ D, kk (grad δ);  ha : Fit P γ a D
    --> hb : Fit P γ b D
    grw [passage, e, ha.value_le big, hb.value_le big, mul_assoc, add_assoc]
  --> ⊢ kk (grad γ) * ∑ D ∈ (holes P a b).powerset, (∏ δ ∈ D, kk (grad δ)) * ((… + ∑ δ ∈ D, ↑v.top * ind (Hole P δ a)) * (ind (b = a) * ↑u.stay + … + ∑ δ ∈ D, ↑u.top * ind (Hole P δ b))) ≤ kk (grad γ) * (1.11 * (ind (γ a = 1) * (ind (pat γ a ≠ 0) * ↑(v.value (pat γ a)) + ↑v.top * 515e-4) * (ind (b = a) * ↑u.stay + ind (γ b = 1) * (ind (pat γ b ≠ 0) * ↑(u.value (pat γ b)) + ↑u.top * 515e-4)) + …))
  · grw [sum_subsets_le, few, mean, mean, extend]
    --> ⊢ kk (grad γ) * (1.11 * (… * (ind (b = a) * ↑u.stay + … + ↑u.top * 515e-4) + ∑ δ ∈ contours V, kk (grad δ) * (↑v.top * ind (Hole P δ a) * (↑u.top * ind (Hole P δ b))))) ≤ kk (grad γ) * (1.11 * (ind (γ a = 1) * (ind (pat γ a ≠ 0) * ↑(v.value (pat γ a)) + ↑v.top * 515e-4) * (ind (b = a) * ↑u.stay + ind (γ b = 1) * (ind (pat γ b ≠ 0) * ↑(u.value (pat γ b)) + ↑u.top * 515e-4)) + …))
    · simp only [ha, hb, ind_true, one_mul, mul_one, mul_sum, mul_mul_mul_comm _ (ind _), mul_left_comm (kk _), add_assoc, le_rfl]
    --> ⊢ ∀ (δ : V → Sp), 0 ≤ kk (grad δ) * (↑v.top * ind (Hole P δ a) * (↑u.top * ind (Hole P δ b)))
    all_goals intros; nonneg

variable (wide : Wide V 65)
include wide

theorem sum_passage {c : ℝ} (passes : Passes P v u c) (a : V) : ∑ x ∈ witnesses P a, passage v u a x ≤ c := by
  have sharp (v : Profile) {w} (p : P w) : total v.sharp (push (0 : V) (3 :: w)) ≤ ∑ c ∈ inside (3 :: w), (v.value (planar w c) : ℝ) :=
    (sum_push _ fun _ => by nonneg).trans (sum_le_sum fun c hc => by rw [← h.pat_push wide p hc 0, zero_add])
  have nn (x) : 0 ≤ passage v u a x := by unfold passage; /-> ⊢ 0 ≤ kk (grad x.1) * (↑(v.value (pat x.1 a)) * (ind (x.2 = a) * ↑u.stay + ↑(u.value (pat x.1 x.2)))) -/ nonneg
  grw [witnesses, sum_biUnion_le _ _ nn]
  --> ⊢ ∑ i ∈ contours V, ∑ j ∈ univ.biUnion fun b => image (fun D => (i + ∑ δ ∈ D, δ, b)) (fits P i a b), passage v u a j ≤ c
  refine le_trans (sum_le_sum fun γ _ => ?_) (passes.sum_le (fun γ a => v.sharp (γ a) (pat γ a) * (u.stay + total u.sharp γ))
    (fun γ a => 1.11 * (v.blurred (γ a) (pat γ a) * (u.stay + total u.blurred γ) + v.top * u.top * 0.34 * ind (γ a = 1)))
    { nn _ _ := by unfold total Profile.sharp; nonneg } { nn _ _ := by unfold total Profile.blurred; nonneg } (fun w _ p => ?_) (fun w hw => ?_) a)
  --> γ : V → Sp;  x✝ : γ ∈ contours V
  --> ⊢ ∑ j ∈ univ.biUnion fun b => image (fun D => (γ + ∑ δ ∈ D, δ, b)) (fits P γ a b), passage v u a j ≤ kk (grad γ) * if Small P γ then v.sharp (γ a) (pat γ a) * (↑u.stay + total u.sharp γ) else 1.11 * (v.blurred (γ a) (pat γ a) * (↑u.stay + total u.blurred γ) + ↑v.top * ↑u.top * 0.34 * ind (γ a = 1))
  · grw [sum_biUnion_le _ _ nn, sum_le_sum fun b _ => sum_image_le_of_nonneg fun x _ => nn x]
    --> ⊢ ∑ i, ∑ u_1 ∈ fits P γ a i, passage v u a (γ + ∑ δ ∈ u_1, δ, i) ≤ …
    split_ifs with small
    --> small : Small P γ  ⊢ … ≤ kk (grad γ) * (v.sharp (γ a) (pat γ a) * (↑u.stay + total u.sharp γ))
    · exact (sum_fits_small small).le
    --> small : ¬Small P γ  ⊢ … ≤ kk (grad γ) * (1.11 * …)
    grw [sum_le_sum fun b _ => h.sum_fits_le small, ← (h.sum_holes a).2]
    --> ⊢ ∑ i, kk (grad γ) * (1.11 * (v.blurred (γ a) (pat γ a) * (ind (i = a) * ↑u.stay + u.blurred (γ i) (pat γ i)) + (↑v.top * ↑u.top * ∑ δ ∈ contours V, kk (grad δ) * (ind (Hole P δ a) * ind (Hole P δ i))) * ind (γ a = 1))) ≤ kk (grad γ) * (1.11 * (… + (↑v.top * ↑u.top * ∑ δ ∈ contours V, kk (grad δ) * (ind (Hole P δ a) * ∑ b, ind (Hole P δ b))) * ind (γ a = 1)))
    simp only [← mul_sum, ← sum_mul, sum_add_distrib, sum_comm (t := contours V), ind_eq (_ = a), Fintype.sum_ite_eq', one_mul, total, le_rfl]
  --> w : Word;  x✝ : Shape w;  p : P w
  --> ⊢ ∑ a, v.sharp (push 0 (3 :: w) a) (pat (push 0 (3 :: w)) a) * (↑u.stay + total u.sharp (push 0 (3 :: w))) ≤ (∑ c ∈ inside (3 :: w), ↑(v.value (planar w c))) * (↑u.stay + ∑ c ∈ inside (3 :: w), ↑(u.value (planar w c)))
  · grw [← sum_mul, ← total, sharp v p, sharp u p]
    --> ⊢ 0 ≤ ↑u.stay + total u.sharp (push 0 (3 :: w))
    unfold total Profile.sharp; /-> ⊢ 0 ≤ ↑u.stay + ∑ a, ind (push 0 (3 :: w) a = 1) * ↑(u.value (pat (push 0 (3 :: w)) a)) -/ nonneg
  --> w : Word;  hw : Shape w
  --> ⊢ ∑ a, 1.11 * (v.blurred (push 0 (3 :: w) a) (pat (push 0 (3 :: w)) a) * (↑u.stay + total u.blurred (push 0 (3 :: w))) + ↑v.top * ↑u.top * 0.34 * ind (push 0 (3 :: w) a = 1)) ≤ 1.11 * (v.bound (↑(List.length w) + 1) * (↑u.stay + u.bound (↑(List.length w) + 1)) + ↑v.top * ↑u.top * 0.34 * ((↑(List.length w) + 1) ^ 2 / 16))
  · simp only [← mul_sum, ← sum_mul, sum_add_distrib]
    --> ⊢ 1.11 * ((∑ i, v.blurred (push 0 (3 :: w) i) (pat (push 0 (3 :: w)) i)) * … + ↑v.top * ↑u.top * 0.34 * ∑ i, ind (push 0 (3 :: w) i = 1)) ≤ …
    grw [← total, v.blurred_le hw, u.blurred_le hw, hw.size.2] <;> simp only [total, Profile.blurred, Profile.bound] <;> nonneg

lemma pat_small {η : V → Sp} (small : Small P γ) (sub : broken γ ⊆ broken (comp η a)) (ha : γ a = 1) : pat γ a = pat η a := by
  have inner {b} (hb : comp η a b = 1) := (comp_one.1 hb γ (sub.trans broken_comp)).trans ha
  --> inner : ∀ {b : V}, comp η a b = 1 → γ b = 1
  refine bitsOf_congr fun d hd => ?_
  --> d : ℕ;  hd : d < 4  ⊢ γ (nb a d) = γ a ↔ η (nb a d) = η a
  rw [← comp_nb (η := η) hd, ha]
  --> ⊢ γ (nb a d) = 1 ↔ comp η a (nb a d) = 1
  refine ⟨fun e => by_contra fun out => h.small_thin wide small e (bitsOf_full.2 fun d' hd' => ?_), inner⟩
  --> e : γ (nb a d) = 1;  out : ¬comp η a (nb a d) = 1;  d' : ℕ;  hd' : d' < 4
  --> ⊢ γ (nb (nb a d) d') = γ (nb a d)
  rcases (comp η a (nb (nb a d) d')).cases with next | next
  --> next : comp η a (nb (nb a d) d') = 0
  exacts [broken_subset.1 sub _ _ hd' (next.trans (Sp.ne_one.1 out).symm), (inner next).trans e.symm]

theorem exists_witness {η : V → Sp} (tame : Tame η) (ha : η a = 1) (hb : comp η a b = 1) :
    ∃ ζ, (ζ, b) ∈ witnesses P a ∧ broken ζ ⊆ broken (comp η a) ∧ pat ζ a = pat η a ∧ pat ζ b = pat η b := by
  obtain ⟨E, dec⟩ := tame.comp ha
  --> E : Finset (V → Sp);  dec : IsDec (comp η a) 0 E
  obtain ⟨γ, hγ, inner, best⟩ : ∃ γ ∈ E, γ a = 1 ∧ ∀ δ ∈ E, δ a = 1 → Small P δ → Small P γ := by
    obtain ⟨γ, hγ⟩ := dec.cover (a := a) (by simp)
    --> γ : V → Sp;  hγ : γ ∈ E ∧ γ a = 1
    by_cases! e : ∃ δ ∈ E, δ a = 1 ∧ Small P δ
    --> e : ∃ δ ∈ E, δ a = 1 ∧ Small P δ
    exacts [e.imp (by tauto), ⟨γ, hγ.1, hγ.2, by simp +contextual [e]⟩]
  let D := {δ ∈ E.erase γ | ¬Small P γ ∧ (Hole P δ a ∨ Hole P δ b)}
  have const {x δ} (hx : comp η a x = 1) (hδ : δ ∈ E) := comp_one.1 hx δ ((dec.uns δ hδ).trans broken_comp)
  --> const : ∀ {x : V} {δ : V → Sp}, comp η a x = 1 → δ ∈ E → δ x = δ a
  have fit (x) (hx : comp η a x = 1) (end_ : x = a ∨ x = b) : Fit P γ x D ∧ pat (γ + ∑ δ ∈ D, δ) x = pat η x := by
    have inner := (const hx hγ).trans inner
    --> inner : γ x = 1
    have sub := comp_eq hx ▸ dec.uns γ hγ
    --> sub : ones (grad γ) ⊆ ones (grad (comp η x))
    by_cases small : Small P γ
    --> small : Small P γ
    · simp [Fit, D, small, inner, h.pat_small wide small sub inner]
    --> small : ¬Small P γ
    have out (δ) (hδ : δ ∈ E) (e : Small P δ) : δ x = 0 := const hx hδ ▸ Sp.ne_one.1 fun one => small (best δ hδ one e)
    have same : pat (γ + ∑ δ ∈ D, δ) x = pat η x := by
      rw [← pat_comp hx, show comp η a = ∑ δ ∈ E, δ by simpa [funext_iff] using dec.eq, ← add_sum_erase _ _ hγ,
        ← sum_sdiff (s₁ := D) (filter_subset ..), add_comm (Finset.sum ..), ← add_assoc, pat_add (D := _ \ _)]
      --> ⊢ ∀ δ ∈ E.erase γ \ D, pat δ x = 15
      clear * - out end_ small
      grind [Hole]
    refine ⟨⟨inner, (if_neg small).mpr ⟨fun zero => small ?_, fun δ hδ => out δ (mem_of_mem_erase (mem_filter.1 hδ).1)⟩⟩, same⟩
    --> zero : pat (γ + ∑ δ ∈ D, δ) x = 0  ⊢ Small P γ
    have := (card_le_card sub).trans (card_isolated (same ▸ zero))
    --> this : #(ones (grad γ)) ≤ 4
    exact (mem_contours.1 (dec.sub hγ)).imp fun _ => .imp fun w e => ⟨h.unit w e.1 (by rw [e.2.2] at this; omega), e⟩
  have part := dec.part (insert_subset (s := D) hγ ((filter_subset ..).trans (erase_subset ..)))
  --> part : broken (∑ γ ∈ insert γ D, γ) ⊆ broken (comp η a) ∧ kk (grad (∑ γ ∈ insert γ D, γ)) = ∏ γ ∈ insert γ D, kk (grad γ)
  rw [sum_insert (by simp [D]), prod_insert (by simp [D])] at part
  --> part : broken (γ + ∑ x ∈ D, x) ⊆ broken (comp η a) ∧ kk (grad (γ + ∑ x ∈ D, x)) = kk (grad γ) * ∏ x ∈ D, kk (grad x)
  have fitA := fit a comp_self (.inl rfl)
  --> fitA : Fit P γ a D ∧ pat (γ + ∑ δ ∈ D, δ) a = pat η a
  have fitB := fit b hb (.inr rfl)
  --> fitB : Fit P γ b D ∧ pat (γ + ∑ δ ∈ D, δ) b = pat η b
  refine ⟨_, ?_, part.1, fitA.2, fitB.2⟩
  --> ⊢ (γ + ∑ x ∈ D, x, b) ∈ witnesses P a
  simp only [witnesses, mem_biUnion, mem_image, fits, mem_filter, mem_powerset]
  --> ⊢ ∃ a_1 ∈ contours V, ∃ a_2 ∈ univ, ∃ a_3, (a_3 ⊆ holes P a a_2 ∧ kk (grad (a_1 + ∑ δ ∈ a_3, δ)) = kk (grad a_1) * ∏ δ ∈ a_3, kk (grad δ) ∧ Fit P a_1 a a_3 ∧ Fit P a_1 a_2 a_3) ∧ (a_1 + ∑ δ ∈ a_3, δ, a_2) = (γ + ∑ δ ∈ D, δ, b)
  exact ⟨γ, dec.sub hγ, b, mem_univ _, D, ⟨fun δ => by simp +contextual [D, holes, @dec.sub δ], part.2, fitA.1, fitB.1⟩, rfl⟩

end Census

end
end Ising
end

section -- T.Harris
/-! The cost of closing bonds so that an event can't happen. By Harris's inequality it is subadditive. -/
namespace Ising
open Finset
noncomputable section
set_option maxHeartbeats 200000
set_option autoImplicit false

variable {Ω B ι : Type} [Fintype Ω] [Fintype B] [DecidableEq B]

lemma harris {p q : (B → Bool) → Prop} (hp : Monotone p) (hq : Monotone q) : (perc B).P p * (perc B).P q ≤ (perc B).P fun ω => p ω ∧ q ω := by
  simpa only [Pr.one, one_mul, Pr.P, Pr.E, ind_and] using fkg (ind <| p ·) (ind <| q ·) _ (perc B).nn (fun _ => ind_nn _) (fun _ => ind_nn _)
    (fun _ _ h => ind_mono (hp h)) (fun _ _ h => ind_mono (hq h)) fun x y => by
      --> x y : B → Bool  ⊢ (perc B).p x * (perc B).p y ≤ (perc B).p (x ⊓ y) * (perc B).p (x ⊔ y)
      simp only [perc, coins, ← prod_mul_distrib, Pi.inf_apply, Pi.sup_apply]
      --> ⊢ (∏ x_1, (if x x_1 = true then X ^ 2 else 1 - X ^ 2) * if y x_1 = true then X ^ 2 else 1 - X ^ 2) ≤ ∏ x_1, (if min (x x_1) (y x_1) = true then X ^ 2 else 1 - X ^ 2) * if max (x x_1) (y x_1) = true then X ^ 2 else 1 - X ^ 2
      refine (prod_congr rfl fun b _ => ?_).le
      --> b : B;  x✝ : b ∈ univ
      --> ⊢ ((if x b = true then X ^ 2 else 1 - X ^ 2) * if y b = true then X ^ 2 else 1 - X ^ 2) = (if min (x b) (y b) = true then X ^ 2 else 1 - X ^ 2) * if max (x b) (y b) = true then X ^ 2 else 1 - X ^ 2
      cases hx : x b <;> cases hy : y b <;> simp [mul_comm]

def Costs (μ : Pr Ω) (E : Ω → (B → Bool) → Prop) (c : ℝ) : Prop :=
  ∃ φ, μ.E φ ≤ c ∧ ∀ η, 0 ≤ φ η ∧ Real.exp (-φ η) ≤ (perc B).P fun ω => ∀ ω' ≥ ω, ¬E η ω'

namespace Costs
variable {μ : Pr Ω} {E F : Ω → (B → Bool) → Prop} {c d : ℝ}

lemma mono (h : Costs μ E c) (imp : ∀ η ω, F η ω → E η ω) (le : c ≤ d) : Costs μ F d :=
  h.imp fun _ h => ⟨h.1.trans le, fun η => (h.2 η).imp_right fun h => h.trans (Pr.P_mono _ fun _ h ω le => mt (imp η ω) (h ω le))⟩

lemma never (h : ∀ η ω, ¬E η ω) (nn : 0 ≤ c) : Costs μ E c := ⟨fun _ => 0, by simpa, by simp [h, Pr.P]⟩

lemma or : Costs μ E c → Costs μ F d → Costs μ (fun η ω => E η ω ∨ F η ω) (c + d) := by
  rintro ⟨φ, h1, h2⟩ ⟨ψ, h3, h4⟩
  --> φ : Ω → ℝ;  h1 : μ.E φ ≤ c
  --> h2 : ∀ (η : Ω), 0 ≤ φ η ∧ Real.exp (-φ η) ≤ (perc B).P fun ω => ∀ ω' ≥ ω, ¬E η ω';  ψ : Ω → ℝ
  --> h3 : μ.E ψ ≤ d;  h4 : ∀ (η : Ω), 0 ≤ ψ η ∧ Real.exp (-ψ η) ≤ (perc B).P fun ω => ∀ ω' ≥ ω, ¬F η ω'
  refine ⟨fun η => φ η + ψ η, by grw [Pr.add, h1, h3], fun η => ⟨add_nonneg (h2 η).1 (h4 η).1, ?_⟩⟩
  --> η : Ω
  --> ⊢ Real.exp (-(fun η => φ η + ψ η) η) ≤ (perc B).P fun ω => ∀ ω' ≥ ω, ¬(fun η ω => E η ω ∨ F η ω) η ω'
  have up (p : (B → Bool) → Prop) : Monotone fun ω => ∀ ω' ≥ ω, p ω' := fun _ _ le h ω hω => h ω (le.trans hω)
  grw [neg_add, Real.exp_add, mul_le_mul (h2 η).2 (h4 η).2 (by positivity) (Pr.P_nn ..), harris (up _) (up _)]
  --> ⊢ ((perc B).P fun ω => (∀ ω' ≥ ω, ¬E η ω') ∧ ∀ ω' ≥ ω, ¬F η ω') ≤ …
  exact Pr.P_mono _ fun _ h ω le => not_or.2 ⟨h.1 ω le, h.2 ω le⟩

lemma union (s : Finset ι) {E : ι → Ω → (B → Bool) → Prop} {c : ι → ℝ} (h : ∀ i ∈ s, Costs μ (E i) (c i)) :
    Costs μ (fun η ω => ∃ i ∈ s, E i η ω) (∑ i ∈ s, c i) := by
  induction s using Finset.cons_induction with
  --> h : ∀ i ∈ ∅, Costs μ (E i) (c i)  ⊢ Costs μ (fun η ω => ∃ i ∈ ∅, E i η ω) (∑ i ∈ ∅, c i)
  | empty => exact never (by simp) le_rfl
  | cons i s _ ih =>
    --> i : ι;  h✝ : i ∉ s
    --> ih : (∀ i ∈ s, Costs μ (E i) (c i)) → Costs μ (fun η ω => ∃ i ∈ s, E i η ω) (∑ i ∈ s, c i)
    --> h : ∀ i_1 ∈ cons i s h✝, Costs μ (E i_1) (c i_1)
    --> ⊢ Costs μ (fun η ω => ∃ i_1 ∈ cons i s h✝, E i_1 η ω) (∑ i ∈ cons i s h✝, c i)
    rw [forall_mem_cons] at h
    --> h : Costs μ (E i) (c i) ∧ ∀ x ∈ s, Costs μ (E x) (c x)
    exact (h.1.or (ih h.2)).mono (by simp) (by simp)

lemma guard (p : Prop) (h : p → Costs μ E c) : Costs μ (fun η ω => p ∧ E η ω) (ind p * c) := by
  by_cases e : p
  --> e : p
  · simpa [e] using h e
  --> e : ¬p
  · exact never (by simp [e]) (by simp [e])

lemma eventually {F : ℕ → Ω → (B → Bool) → Prop} (h : ∀ n, Costs μ (F n) c) (ev : ∀ η ω, E η ω → ∀ᶠ n in Filter.atTop, F n η ω) : Costs μ E c := by
  simp only [← Filter.eventually_all] at ev
  --> ev : ∀ᶠ (x : ℕ) in Filter.atTop, ∀ (i : Ω) (i_1 : B → Bool), E i i_1 → F x i i_1
  obtain ⟨n, hn⟩ := ev.exists
  --> n : ℕ;  hn : ∀ (i : Ω) (i_1 : B → Bool), E i i_1 → F n i i_1
  exact (h n).mono hn le_rfl

lemma exp_le_closed {n : ℕ} (pos : 1 ≤ n) (le : n ≤ 17) : Real.exp (-(2.88 * 0.86 ^ n)) ≤ 1 - (1 - X ^ 2) ^ n := by
  have key : ∀ n ∈ Icc 1 17, (∑ i ∈ range 9, (2.88 * 0.86 ^ n : ℚ) ^ i / i.factorial)⁻¹ ≤ 1 - (1 - 0.3011 ^ 2) ^ n := by decide +kernel
  have := (Rat.cast_le (K := ℝ)).2 (key n (mem_Icc.2 ⟨pos, le⟩))
  --> this : ↑(∑ i ∈ range 9, (2.88 * 0.86 ^ n) ^ i / ↑i.factorial)⁻¹ ≤ ↑(1 - (1 - 0.3011 ^ 2) ^ n)
  push_cast at this
  --> this : (∑ x ∈ range 9, (2.88 * 0.86 ^ n) ^ x / ↑x.factorial)⁻¹ ≤ 1 - (1 - 0.3011 ^ 2) ^ n
  have nn := sub_nonneg.2 X_sq_le
  --> nn : 0 ≤ 1 - X ^ 2
  grw [← X_bounds.1, ← this, Real.exp_neg]
  --> ⊢ (Real.exp (2.88 * 0.86 ^ n))⁻¹ ≤ (∑ x ∈ range 9, (2.88 * 0.86 ^ n) ^ x / ↑x.factorial)⁻¹
  exact inv_anti₀ (by positivity) (Real.sum_le_exp_of_nonneg (by positivity) 9)

lemma base (A : Ω → Prop) {O : Finset B} (pos : 1 ≤ #O) (le : #O ≤ 17) : Costs μ (fun η ω => A η ∧ ∀ b ∈ O, ω b = false) (2.88 * 0.86 ^ #O * μ.P A) := by
  refine ⟨_, (μ.mul _).le, fun η => ⟨mul_nonneg (by positivity) (ind_nn _), ?_⟩⟩
  --> η : Ω  ⊢ Real.exp (-(2.88 * 0.86 ^ #O * ind (A η))) ≤ (perc B).P fun ω => ∀ ω' ≥ ω, ¬… η ω'
  by_cases e : A η
  swap; /-> e : ¬A η -/ · simp [e, Pr.P]
  --> e : A η
  have := perc_all O false
  --> this : ((perc B).P fun ω => ∀ b ∈ O, ω b = false) = (if false = true then X ^ 2 else 1 - X ^ 2) ^ #O
  rw [if_neg (by simp)] at this
  --> this : ((perc B).P fun ω => ∀ b ∈ O, ω b = false) = (1 - X ^ 2) ^ #O
  grw [ind_pos e, mul_one, exp_le_closed pos le, ← this, ← (perc B).const 1, ← Pr.sub]
  --> ⊢ ((perc B).E fun ω => 1 - ind ((fun ω => ∀ b ∈ O, ω b = false) ω)) ≤ …
  refine Pr.mono _ fun ω => ?_
  --> ω : B → Bool  ⊢ … ≤ ind ((fun ω => …) ω)
  by_cases h : ∀ b ∈ O, ω b = false
  --> h : ∀ b ∈ O, ω b = false
  · simp [ind_pos h]
  --> h : ¬∀ b ∈ O, ω b = false
  · rw [ind_neg h, sub_zero, ind_pos]
    --> ⊢ (fun ω => ∀ ω' ≥ ω, ¬(fun η ω => A η ∧ ∀ b ∈ O, ω b = false) η ω') ω
    exact fun ω' le e => h fun b hb => le_bot_iff.1 ((le b).trans_eq (e.2 b hb))

lemma jensen {A : Ω → Prop} {p : ℝ} (h : Costs μ (fun η ω => A η ∧ ¬E η ω) (p * c)) (half : 0.5 ≤ p) (likely : p ≤ μ.P A) :
    Real.exp (-c) * Real.exp (-1) ≤ μ.E fun η => (perc B).P (E η) := by
  obtain ⟨φ, mean, h⟩ := h
  --> φ : Ω → ℝ;  mean : μ.E φ ≤ p * c
  --> h : ∀ (η : Ω), 0 ≤ φ η ∧ Real.exp (-φ η) ≤ (perc B).P fun ω => ∀ ω' ≥ ω, ¬(fun η ω => A η ∧ ¬E η ω) η ω'
  have nn : 0 ≤ c := nonneg_of_mul_nonneg_right ((μ.nonneg (h · |>.1)).trans mean) (by linarith)
  refine le_trans ?_ (μ.mono (f := fun η => Real.exp (-c) * ((1 + c) * ind (A η) - φ η)) fun η => ?_)
  --> ⊢ Real.exp (-c) * Real.exp (-1) ≤ μ.E fun η => Real.exp (-c) * ((1 + c) * ind (A η) - φ η)
  · simp only [Pr.mul, Pr.sub]; gcongr
    --> ⊢ Real.exp (-1) ≤ ((1 + c) * μ.E fun ω => ind (A ω)) - μ.E φ
    nlinarith [Real.exp_neg_one_lt_d9]
  --> η : Ω  ⊢ Real.exp (-c) * ((1 + c) * ind (A η) - φ η) ≤ (perc B).P (E η)
  by_cases e : A η
  --> e : A η
  · refine le_trans ?_ ((h η).2.trans (Pr.P_mono _ fun ω h => by simpa [e] using h ω le_rfl))
    --> ⊢ Real.exp (-c) * ((1 + c) * ind (A η) - φ η) ≤ Real.exp (-φ η)
    grw [← le_div_iff₀' (Real.exp_pos _), ← Real.exp_sub, ← Real.add_one_le_exp, ind_pos e]
    --> ⊢ (1 + c) * 1 - φ η ≤ -φ η - -c + 1
    linarith
  --> e : ¬A η
  · exact (mul_nonpos_of_nonneg_of_nonpos (Real.exp_nonneg _) (by simp [e, h])).trans (Pr.P_nn ..)

end Costs

end
end Ising
end

section -- T.Automaton
/-! The cost of all routes, by induction along them. -/
namespace Ising
open Finset Classical NNReal
noncomputable section
set_option maxHeartbeats 200000
set_option autoImplicit false

/-- A facet costs `r`, and a layer of two pillars costs `g`. -/
structure Rules where
  (h : ℕ) (twist : Sp) (r g : ℝ≥0)

namespace Rules
variable (R : Rules)

def kernel (z t hi p q : ℕ) : ℝ := ind (Apart 2 p q) * (if t < 4 * z ∧ Apart 0 p q then 0.86 else 1) * R.r ^ #(visible p q (Ico t hi))

def stopping (z t p q : ℕ) : ℝ :=
  ∑ hi ∈ Icc t (4 * z), ind (hi = 4 * R.h ∨ R.twist = 1 ∧ hi < 4 * z ∧ digit p (hi % 4) < digit q (hi % 4)) * R.kernel z t hi p q

def leaving (enter : ℕ → ℕ → ℝ≥0) (z fell : ℕ) : ℝ := ∑ y ∈ range (R.h + 1), ind (z < R.h ∧ (y = z + 1 ∨ z = y + 1)) * (enter y (z - y) / R.g ^ min fell (z - y))

lemma kernel_nn (z t hi p q) : 0 ≤ R.kernel z t hi p q := by unfold kernel; /-> ⊢ 0 ≤ (ind (Apart 2 p q) * if t < 4 * z ∧ Apart 0 p q then 0.86 else 1) * ↑R.r ^ #(visible p q (Ico t hi)) -/ nonneg
lemma leaving_nn (enter z t) : 0 ≤ R.leaving enter z t := by unfold leaving; /-> ⊢ 0 ≤ ∑ y ∈ range (R.h + 1), ind (z < R.h ∧ (y = z + 1 ∨ z = y + 1)) * (↑(enter y (z - y)) / ↑R.g ^ min t (z - y)) -/ nonneg

end Rules

def Passage (P : Word → Prop) (v : ℕ → ℝ) (stay : ℕ) (u : ℕ → ℝ) (c : ℝ) : Prop :=
  ∃ v' u' : Profile, (∀ p < 16, v p ≤ v'.value p) ∧ (stay : ℝ) ≤ u'.stay ∧ (∀ p < 16, u p ≤ u'.value p) ∧ Passes P v' u' c

def cleared (z t flag p : ℕ) : ℕ := if t < 4 * z ∧ p = 0 then 0 else flag

/-- `enter z fell t flag p` bounds the rest of a route that enters layer `z` from the pattern `p`, from above if `fell = 1`, with `t` as its next slot.
The flag is set until some bond is known to be open. -/
structure Plan (P : Word → Prop) (R : Rules) (enter : ℕ → ℕ → ℕ → ℕ → ℕ → ℝ≥0) (start : ℕ → ℝ) : Prop where
  step : ∀ z ≤ R.h, ∀ t ≤ 4 * R.h, 4 * z ≤ t + 4 → t ≤ 4 * z ∨ t % 4 = 0 → ∀ fell < 2, ∀ flag < 2, ∀ p < 16, ∃ c c',
    Passage P (R.kernel z t (max t (4 * z)) p) 0 (fun q => R.leaving (enter · · (max t (4 * z)) (cleared z t flag p) q) z fell) c ∧
    Passage P (R.stopping z t p) (1 - cleared z t flag p) (fun _ => cleared z t flag p) c' ∧ c + R.g ^ (R.h - z) * c' ≤ enter z fell t flag p
  start : ∀ lo ≤ 4 * R.h, Passage P (fun p => ind (lo = 0 ∨ R.twist = 1 ∧ digit p ((lo - 1) % 4) = 1) * enter ((lo - 1) / 4 + 1) 0 lo 1 p) 1 (fun _ => 0) (start lo)

variable {V Ω ι : Type} [AddCommGroup V] [HasE V] [Fintype V] [DecidableEq V] [Fintype Ω] {P : Word → Prop} {R : Rules}

variable (V Ω P R) in
structure Priced where
  μ : Pr Ω
  η : Ω → Slab R.h V
  factor : ℝ≥0
  census : Census P
  wide : Wide V 65
  height : 0 < R.h ∧ R.h ≤ 17
  g_pos : 0 < (R.g : ℝ) ∧ (R.g : ℝ) ≤ 1
  base : ∀ (Γ : Finset (ℕ × V × Fin 2)) F m u u', ∀ z ≤ R.h, m ≤ z → (∀ b ∈ Γ, m ≤ b.1 ∧ b.1 ≤ z) →
    μ.P (fun x => (∀ y, Tame (lay (η x) y)) ∧ (∀ b ∈ Γ, b.2 ∈ broken (lay (η x) b.1)) ∧ Shown (lay (η x)) F 0 R.h ∧
      Sealed R.twist R.h (lay (η x)) F 1 (range m) u ∧ Sealed R.twist R.h (lay (η x)) F 0 (Ioc z R.h) u') ≤ factor * X ^ #Γ * R.r ^ #F * R.g ^ (m + (R.h - z))

def Cheap (T : Priced V Ω P R) (Q : Route V R.h → ℕ → Prop) (k : ℝ) : Prop :=
  Costs T.μ (fun x ω => ∃ c : Route V R.h, (c.η = lay (T.η x) ∧ c.ω = ω) ∧ ∃ i, Q c i) k

variable {T : Priced V Ω P R} {Q Q' : Route V R.h → ℕ → Prop} {k l : ℝ}

namespace Cheap

lemma mono (h : Cheap T Q' k) (imp : ∀ c i, Q c i → ∃ j, Q' c j) (le : k ≤ l) : Cheap T Q l :=
  Costs.mono h (fun _ _ => .imp fun c => .imp_right (·.elim (imp c))) le

lemma le (h : Cheap T Q k) (le : k ≤ l) : Cheap T Q l := h.mono (fun _ => .intro) le

lemma assume (nn : 0 ≤ k) (h : ∀ c i, Q c i → Cheap T Q k) : Cheap T Q k :=
  by_contra fun e => e (Costs.never (fun _ _ ⟨c, _, i, q⟩ => e (h c i q)) nn)

lemma of (h : Cheap T Q' k) (nn : 0 ≤ l) (imp : ∀ c i, Q c i → (∃ j, Q' c j) ∧ k ≤ l) : Cheap T Q l :=
  assume nn fun c i q => h.mono (imp · · · |>.1) (imp c i q).2

lemma cases (p : Route V R.h → Prop) (yes : Cheap T (fun c i => Q c i ∧ p c) k) (no : Cheap T (fun c i => Q c i ∧ ¬p c) l) : Cheap T Q (k + l) :=
  (Costs.or yes no).mono (fun _ _ ⟨c, e, i, q⟩ => (_root_.em (p c)).imp (⟨c, e, i, q, ·⟩) (⟨c, e, i, q, ·⟩)) le_rfl

lemma union (s : Finset ι) {Q' : ι → Route V R.h → ℕ → Prop} {w : ι → ℝ} (h : ∀ x ∈ s, Cheap T (Q' x) (w x)) (imp : ∀ c i, Q c i → ∃ x ∈ s, ∃ j, Q' x c j) :
    Cheap T Q (∑ x ∈ s, w x) :=
  (Costs.union s h).mono (fun _ _ ⟨c, e, i, q⟩ => (imp c i q).imp fun _ => .imp_right (⟨c, e, ·⟩)) le_rfl

lemma guard {p : Prop} (imp : ∀ c i, Q c i → p) (h : Cheap T Q k) : Cheap T Q (ind p * k) :=
  (Costs.guard p fun _ => h).mono (fun _ _ ⟨c, e, i, q⟩ => ⟨imp c i q, c, e, i, q⟩) le_rfl

lemma split {s : Finset ι} {p : ι → Prop} {w : ι → ℝ} (f : Route V R.h → ℕ → ι) (imp : ∀ c i, Q c i → f c i ∈ s ∧ p (f c i))
    (h : ∀ x, Cheap T (fun c i => Q c i ∧ f c i = x) (k * w x)) : Cheap T Q (k * ∑ x ∈ s, ind (p x) * w x) :=
  (union s (fun x _ => (h x).guard (p := p x) fun c i (q : Q c i ∧ f c i = x) => q.2 ▸ (imp c i q.1).2) fun c i q => ⟨_, (imp c i q).1, i, q, rfl⟩).le (by simp [mul_sum, mul_left_comm])

lemma pass {v u stay} (bounded : Passage P v stay u l) (nn : ∀ p, 0 ≤ u p) (hk : 0 ≤ k) (z : ℕ) (a : V) (Exit : Route V R.h → ℕ → V → Prop)
    (exit : ∀ c i, Q c i → c.η z a = 1 ∧ ∃ b, comp (c.η z) a b = 1 ∧ Exit c i b)
    (rest : ∀ Γ q b q', Cheap T (fun c i => Q c i ∧ (Γ ⊆ broken (comp (c.η z) a) ∧ pat (c.η z) a = q) ∧ Exit c i b ∧ pat (c.η z) b = q')
      (k * X ^ #Γ * (ind (b = a) * stay + u q') * v q)) : Cheap T Q (k * l) := by
  obtain ⟨v', u', hv, hs, hu, passes⟩ := bounded
  --> v' u' : Profile;  hv : ∀ p < 16, v p ≤ ↑(v'.value p);  hs : ↑stay ≤ ↑u'.stay
  --> hu : ∀ p < 16, u p ≤ ↑(u'.value p);  passes : Passes P v' u' l
  refine (union (witnesses P a) (fun x _ => rest (broken x.1) (pat x.1 a) x.2 (pat x.1 x.2)) fun c i q => ?_).le ?_
  --> c : Route V R.h;  i : ℕ;  q : Q c i
  --> ⊢ ∃ x ∈ witnesses P a, ∃ j, Q c j ∧ (broken x.1 ⊆ broken (comp (c.η z) a) ∧ pat (c.η z) a = pat x.1 a) ∧ Exit c j x.2 ∧ pat (c.η z) x.2 = pat x.1 x.2
  · obtain ⟨ha, b, hb, exit⟩ := exit c i q
    --> ha : c.η z a = 1;  b : V;  hb : comp (c.η z) a b = 1;  exit : Exit c i b
    obtain ⟨ζ, mem, sub, ea, eb⟩ := T.census.exists_witness T.wide (c.tame z) ha hb
    --> ζ : V → Sp;  mem : (ζ, b) ∈ witnesses P a;  sub : broken ζ ⊆ broken (comp (c.η z) a)
    --> ea : pat ζ a = pat (c.η z) a;  eb : pat ζ b = pat (c.η z) b
    exact ⟨_, mem, i, q, ⟨sub, ea.symm⟩, exit, eb.symm⟩
  --> ⊢ ∑ x ∈ witnesses P a, k * X ^ #(broken x.1) * (ind (x.2 = a) * ↑stay + u (pat x.1 x.2)) * v (pat x.1 a) ≤ k * l
  grw [← T.census.sum_passage T.wide passes a, mul_sum]
  --> ⊢ … ≤ ∑ i ∈ witnesses P a, k * passage v' u' a i
  refine sum_le_sum fun x _ => ?_
  --> x : (V → Sp) × V;  x✝ : x ∈ witnesses P a
  --> ⊢ k * X ^ #(broken x.1) * (ind (x.2 = a) * ↑stay + u (pat x.1 x.2)) * v (pat x.1 a) ≤ k * passage v' u' a x
  have := nn (pat x.1 x.2)
  --> this : 0 ≤ u (pat x.1 x.2)
  grw [hv (pat ..) bitsOf_lt, hs, hu (pat ..) bitsOf_lt, passage, kk_eq]
  --> ⊢ k * X ^ #(broken x.1) * (ind (x.2 = a) * ↑u'.stay + ↑(u'.value (pat x.1 x.2))) * ↑(v'.value (pat x.1 a)) ≤ k * (X ^ #(ones (grad x.1)) * (↑(v'.value (pat x.1 a)) * (ind (x.2 = a) * ↑u'.stay + ↑(u'.value (pat x.1 x.2)))))
  linarith

end Cheap

/-- What has been seen of a route: its first pillar, broken bonds, facets and open bonds. -/
structure Past (V : Type) (h : ℕ) where
  pillar : V
  bonds : Finset (ℕ × V × Fin 2)
  facets : Finset (Facet V)
  necks : Finset (Bond h V)

variable (T) (S : Past V R.h) (m t flag z : ℕ) (a : V) (p : ℕ) (c : Route V R.h) (i : ℕ)

def Past.weight : ℝ := 2.88 * 0.86 ^ #S.necks * (T.factor * X ^ #S.bonds * R.r ^ #S.facets * R.g ^ m)

lemma Past.weight_nn : 0 ≤ S.weight T m := by unfold weight; /-> ⊢ 0 ≤ 2.88 * 0.86 ^ #S.necks * (↑T.factor * X ^ #S.bonds * ↑R.r ^ #S.facets * ↑R.g ^ m) -/ nonneg

structure Holds : Prop where
  record : ∀ j ≤ i, 4 * c.layer j ≤ t
  bonds : ∀ b ∈ S.bonds, m ≤ b.1 ∧ b.2 ∈ broken (c.η b.1) ∧ ∃ j ≤ i, c.layer j = b.1 ∧ b.2 ∈ broken (c.part j)
  facets_eq : S.facets = facets c.η c.column (Ico (c.window R.twist).lo (min t (c.window R.twist).hi))
  necks : ∀ b ∈ S.necks, 4 * b.1.val ≤ t ∧ c.ω b = false
  sizes : (c.window R.twist).lo ≤ t ∧ 4 * #S.necks ≤ t ∧ flag < 2 ∧ 1 ≤ flag + #S.necks
  below : Sealed R.twist R.h c.η (facets c.η c.column (Ico (c.window R.twist).lo (c.window R.twist).hi)) 1 (range m) S.pillar

structure Enters : Prop extends Holds S m t flag c i where
  lt : i < c.length
  place : c.layer (i + 1) = z ∧ c.pivot i = a ∧ pat (c.η (c.layer i)) a = p
  bounds : t ≤ (c.window R.twist).hi ∧ z ≤ R.h ∧ m ≤ z ∧ (t ≤ 4 * z ∨ t % 4 = 0)

variable {T S m t flag z a p c i}

lemma Enters.step (h : Enters S m t flag z a p c i) : Pivot c.η c.ω (c.layer i) z a := h.place.1 ▸ h.place.2.1 ▸ c.step i h.lt

lemma Enters.facts (h : Enters S m t flag z a p c i) : (z = c.layer i + 1 ∨ c.layer i = z + 1) ∧ 4 * c.layer i ≤ t ∧ flag < 2 ∧
    (c.window R.twist).hi ≤ 4 * R.h ∧ t ≤ (c.window R.twist).hi ∧ z ≤ R.h ∧ m ≤ z ∧ (t ≤ 4 * z ∨ t % 4 = 0) :=
  ⟨h.step.near, h.record i le_rfl, h.sizes.2.2.1, (c.window _).le.2, h.bounds⟩

namespace Cheap

lemma finish (b : Bond R.h V) (u : V) : Cheap T (fun c i => Holds S m t flag c (i + 1) ∧ (flag = 1 → c.ω b = false) ∧
    (t = 4 * z ∧ z ≤ R.h ∧ m ≤ z ∧ (c.window R.twist).hi ≤ t) ∧ (z < R.h → (c.window R.twist).hi < t ∧ c.column (c.window R.twist).hi = u))
    (S.weight T m * R.g ^ (R.h - z)) := assume (mul_nonneg (S.weight_nn ..) (by nonneg)) fun c i q => by
  --> ⊢ Cheap T (fun c i => Holds S m t flag c (i + 1) ∧ (flag = 1 → c.ω b = false) ∧ (t = 4 * z ∧ z ≤ R.h ∧ m ≤ z ∧ (c.window R.twist).hi ≤ t) ∧ (z < R.h → (c.window R.twist).hi < t ∧ c.column (c.window R.twist).hi = u)) (Past.weight T S m * ↑R.g ^ (R.h - z))
  obtain ⟨holds, -, ⟨rfl, high, low, -⟩, -⟩ := q
  --> holds : Holds S m (4 * z) flag c (i + 1);  high : z ≤ R.h;  low : m ≤ z
  --> ⊢ Cheap T (fun c i => Holds S m (4 * z) flag c (i + 1) ∧ (flag = 1 → c.ω b = false) ∧ (4 * z = 4 * z ∧ z ≤ R.h ∧ m ≤ z ∧ (c.window R.twist).hi ≤ 4 * z) ∧ (z < R.h → (c.window R.twist).hi < 4 * z ∧ c.column (c.window R.twist).hi = u)) …
  obtain ⟨O, pos, ge, le, known⟩ : ∃ O : Finset _, 1 ≤ #O ∧ #S.necks ≤ #O ∧ #O ≤ 17 ∧ ∀ b' ∈ O, b' ∈ S.necks ∨ flag = 1 ∧ b' = b := by
    have := And.intro holds.sizes T.height
    --> this : ((c.window R.twist).lo ≤ 4 * z ∧ 4 * #S.necks ≤ 4 * z ∧ flag < 2 ∧ 1 ≤ flag + #S.necks) ∧ 0 < R.h ∧ R.h ≤ 17
    by_cases e : #S.necks = 0
    --> e : #S.necks = 0
    exacts [⟨{b}, by simp [e]; omega⟩, ⟨_, by omega, le_rfl, by omega, fun _ => .inl⟩]
  --> O : Finset (Bond R.h V);  pos : 1 ≤ #O;  ge : #S.necks ≤ #O;  le : #O ≤ 17
  --> known : ∀ b' ∈ O, b' ∈ S.necks ∨ flag = 1 ∧ b' = b
  have base := T.base S.bonds S.facets m S.pillar u z high low fun b hb => by
    --> known : ∀ b' ∈ O, b' ∈ S.necks ∨ flag = 1 ∧ b' = b✝;  b : ℕ × V × Fin 2;  hb : b ∈ S.bonds
    --> ⊢ m ≤ b.1 ∧ b.1 ≤ z
    obtain ⟨le, -, j, hj, e, -⟩ := holds.bonds b hb
    --> le : m ≤ b.1;  j : ℕ;  hj : j ≤ i + 1;  e : c.layer j = b.1
    have := holds.record j hj
    --> this : 4 * c.layer j ≤ 4 * z
    omega
  --> base : (T.μ.P fun x => (∀ (y : ℕ), Tame (lay (T.η x) y)) ∧ (∀ b ∈ S.bonds, b.2 ∈ broken (lay (T.η x) b.1)) ∧ Shown (lay (T.η x)) S.facets 0 R.h ∧ Sealed R.twist R.h (lay (T.η x)) S.facets 1 (range m) S.pillar ∧ Sealed R.twist R.h (lay (T.η x)) S.facets 0 (Ioc z R.h) u) ≤ ↑T.factor * X ^ #S.bonds * ↑R.r ^ #S.facets * ↑R.g ^ (m + (R.h - z))
  refine (Costs.base _ pos le).mono ?_ ((mul_le_mul_of_nonneg_left base (by nonneg)).trans ?_)
  --> ⊢ ∀ (η : Ω) (ω : Bond R.h V → Bool), (∃ c, (c.η = lay (T.η η) ∧ c.ω = ω) ∧ ∃ i, … c i) → ((∀ (y : ℕ), Tame (lay (T.η η) y)) ∧ (∀ b ∈ S.bonds, b.2 ∈ broken (lay (T.η η) b.1)) ∧ Shown (lay (T.η η)) S.facets 0 R.h ∧ Sealed R.twist R.h (lay (T.η η)) S.facets 1 (range m) S.pillar ∧ Sealed R.twist R.h (lay (T.η η)) S.facets 0 (Ioc z R.h) u) ∧ ∀ b ∈ O, ω b = false
  · rintro x _ ⟨c, ⟨e, rfl⟩, i, q⟩
    --> holds : Holds S m (4 * z) flag c✝ (i✝ + 1);  x : Ω;  e : c.η = lay (T.η x)
    --> q : Holds S m (4 * z) flag c (i + 1) ∧ (flag = 1 → c.ω b = false) ∧ (4 * z = 4 * z ∧ z ≤ R.h ∧ m ≤ z ∧ (c.window R.twist).hi ≤ 4 * z) ∧ (z < R.h → (c.window R.twist).hi < 4 * z ∧ c.column (c.window R.twist).hi = u)
    --> ⊢ ((∀ (y : ℕ), Tame (lay (T.η x) y)) ∧ (∀ b ∈ S.bonds, b.2 ∈ broken (lay (T.η x) b.1)) ∧ Shown (lay (T.η x)) S.facets 0 R.h ∧ Sealed R.twist R.h (lay (T.η x)) S.facets 1 (range m) S.pillar ∧ Sealed R.twist R.h (lay (T.η x)) S.facets 0 (Ioc z R.h) u) ∧ ∀ b ∈ O, c.ω b = false
    obtain ⟨holds, free, ⟨-, -, -, last⟩, stops⟩ := q
    --> holds : Holds S m (4 * z) flag c (i + 1);  free : flag = 1 → c.ω b = false
    --> stops : z < R.h → (c.window R.twist).hi < 4 * z ∧ c.column (c.window R.twist).hi = u
    --> last : (c.window R.twist).hi ≤ 4 * z
    rw [← e, holds.facets_eq, min_eq_right last]
    --> ⊢ ((∀ (y : ℕ), Tame (c.η y)) ∧ (∀ b ∈ S.bonds, b.2 ∈ broken (c.η b.1)) ∧ Shown c.η (facets c.η c.column (Ico (c.window R.twist).lo (c.window R.twist).hi)) 0 R.h ∧ Sealed R.twist R.h c.η (facets c.η c.column (Ico (c.window R.twist).lo (c.window R.twist).hi)) 1 (range m) S.pillar ∧ Sealed R.twist R.h c.η (facets c.η c.column (Ico (c.window R.twist).lo (c.window R.twist).hi)) 0 (Ioc z R.h) u) ∧ ∀ b ∈ O, c.ω b = false
    refine ⟨⟨c.tame, (holds.bonds · · |>.2.1), shown_facets (by simp; omega), holds.below, (c.window _).above.mono fun y hy => ?_⟩,
      fun b hb => (known b hb).elim (holds.necks b · |>.2) fun e => e.2 ▸ free e.1⟩
    --> y : ℕ;  hy : y ∈ Ioc z R.h
    --> ⊢ y ∈ Ioc ((c.window R.twist).hi / 4 + 1) R.h ∧ c.column (c.window R.twist).hi = u
    rw [mem_Ioc] at hy ⊢
    --> hy : z < y ∧ y ≤ R.h
    --> ⊢ ((c.window R.twist).hi / 4 + 1 < y ∧ y ≤ R.h) ∧ c.column (c.window R.twist).hi = u
    exact (stops (by omega)).imp_left (by omega)
  --> ⊢ 2.88 * 0.86 ^ #O * (↑T.factor * X ^ #S.bonds * ↑R.r ^ #S.facets * ↑R.g ^ (m + (R.h - z))) ≤ Past.weight T S m * ↑R.g ^ (R.h - z)
  · grw [pow_le_pow_of_le_one (a := (0.86 : ℝ)) (by norm_num) (by norm_num) ge, Past.weight, pow_add]
    --> ⊢ 2.88 * 0.86 ^ #S.necks * (… * (↑R.g ^ m * ↑R.g ^ (R.h - z))) ≤ 2.88 * 0.86 ^ #S.necks * (↑T.factor * X ^ #S.bonds * ↑R.r ^ #S.facets * ↑R.g ^ m) * ↑R.g ^ (R.h - z)
    linarith

lemma cross {Γ q hi} (hk : 0 ≤ k) (h : ∀ c i, Q c i → Enters S m t flag z a p c i ∧ (Γ ⊆ broken (comp (c.η z) a) ∧ pat (c.η z) a = q) ∧
      min (max t (4 * z)) (c.window R.twist).hi = hi)
    (rest : ∀ S', Cheap T (fun c i => Q c i ∧ Holds S' m (max t (4 * z)) (cleared z t flag p) c (i + 1)) (S'.weight T m * k)) :
    Cheap T Q (S.weight T m * X ^ #Γ * k * R.kernel z t hi p q) := by
  let S' : Past V R.h := ⟨S.pillar, S.bonds ∪ {z} ×ˢ Γ, S.facets ∪ exposed a p q (Ico t hi), if t < 4 * z ∧ Apart 0 p q then insert (rung z a) S.necks else S.necks⟩
  refine (rest S').of (by have := S.weight_nn T m; have := R.kernel_nn z t hi p q; nonneg) fun c i now => ?_
  --> c : Route V R.h;  i : ℕ;  now : Q c i
  --> ⊢ (∃ j, Q c j ∧ Holds S' m (max t (4 * z)) (cleared z t flag p) c (j + 1)) ∧ Past.weight T S' m * k ≤ Past.weight T S m * X ^ #Γ * k * R.kernel z t hi p q
  suffices _ ∧ S'.weight T m = S.weight T m * X ^ #Γ * R.kernel z t hi p q from ⟨⟨i, now, this.1⟩, by rw [this.2, mul_right_comm]⟩
  --> ⊢ Holds S' m (max t (4 * z)) (cleared z t flag p) c (i + 1) ∧ Past.weight T S' m = Past.weight T S m * X ^ #Γ * R.kernel z t hi p q
  obtain ⟨e, ⟨sub, hq⟩, last⟩ := h c i now
  --> e : Enters S m t flag z a p c i;  last : min (max t (4 * z)) (c.window R.twist).hi = hi
  --> sub : Γ ⊆ broken (comp (c.η z) a);  hq : pat (c.η z) a = q
  clear h rest
  obtain ⟨hz, ha, hp⟩ := e.place
  --> hz : c.layer (i + 1) = z;  ha : c.pivot i = a;  hp : pat (c.η (c.layer i)) a = p
  have facts := And.intro e.facts e.sizes
  --> facts : ((z = c.layer i + 1 ∨ c.layer i = z + 1) ∧ 4 * c.layer i ≤ t ∧ flag < 2 ∧ (c.window R.twist).hi ≤ 4 * R.h ∧ t ≤ (c.window R.twist).hi ∧ z ≤ R.h ∧ m ≤ z ∧ (t ≤ 4 * z ∨ t % 4 = 0)) ∧ (c.window R.twist).lo ≤ t ∧ 4 * #S.necks ≤ t ∧ flag < 2 ∧ 1 ≤ flag + #S.necks
  have shown := Route.facets_step (hi := hi) e.lt e.record T.wide e.sizes.1 (by omega) (by omega)
  --> shown : have p := pat (c.η (c.layer i)) (c.pivot i); have q := pat (c.η (c.layer (i + 1))) (c.pivot i); facets c.η c.column (Ico (c.window R.twist).lo hi) = facets c.η c.column (Ico (c.window R.twist).lo t) ∪ exposed (c.pivot i) p q (Ico t hi) ∧ #(facets c.η c.column (Ico (c.window R.twist).lo hi)) = #(facets c.η c.column (Ico (c.window R.twist).lo t)) + #(visible p q (Ico t hi))
  have part := c.right i e.lt
  --> part : comp (c.η (c.layer (i + 1))) (c.pivot i) = c.part (i + 1)
  simp only [hz, ha, hp, hq] at shown part
  --> shown : … = … ∪ exposed a p q (Ico t hi) ∧ …;  part : comp (c.η z) a = c.part (i + 1)
  rw [show facets c.η c.column (Ico _ t) = S.facets by rw [e.facets_eq, min_eq_left e.bounds.1]] at shown
  --> shown : … = S.facets ∪ exposed a p q (Ico t hi) ∧ … = #S.facets + #(visible p q (Ico t hi))
  have level : (rung z a : Bond R.h V).1.val = z := Nat.mod_eq_of_lt (by omega)
  have necks : #S'.necks = #S.necks + if t < 4 * z ∧ Apart 0 p q then 1 else 0 := by
    simp only [S']; split_ifs with new
    --> new : t < 4 * z ∧ Apart 0 p q  ⊢ #(insert (rung z a) S.necks) = #S.necks + 1
    exacts [card_insert_of_notMem fun old => (e.necks _ old).1.not_gt (by omega), rfl]
  refine ⟨⟨fun j hj => ?_, forall_mem_union.2 ⟨fun b hb => ?_, fun b hb => ?_⟩, last ▸ shown.1.symm, ?_, ?_, e.below⟩, ?_⟩
  --> j : ℕ;  hj : j ≤ i + 1  ⊢ 4 * c.layer j ≤ max t (4 * z)
  · rcases Nat.le_add_one_iff.1 hj with hj | rfl
    --> hj : j ≤ i
    exacts [le_max_of_le_left (e.record j hj), by omega]
  --> b : ℕ × V × Fin 2;  hb : b ∈ S.bonds
  --> ⊢ m ≤ b.1 ∧ b.2 ∈ broken (c.η b.1) ∧ ∃ j ≤ i + 1, c.layer j = b.1 ∧ b.2 ∈ broken (c.part j)
  · exact (e.bonds b hb).imp_right (.imp_right (.imp fun _ => .imp_left Nat.le_succ_of_le))
  --> b : ℕ × V × Fin 2;  hb : b ∈ {z} ×ˢ Γ
  --> ⊢ m ≤ b.1 ∧ b.2 ∈ broken (c.η b.1) ∧ ∃ j ≤ i + 1, c.layer j = b.1 ∧ b.2 ∈ broken (c.part j)
  · rw [mem_product, mem_singleton] at hb
    --> hb : b.1 = z ∧ b.2 ∈ Γ
    exact hb.1.symm ▸ ⟨e.bounds.2.2.1, broken_comp (sub hb.2), _, le_rfl, hz, part ▸ sub hb.2⟩
  --> ⊢ ∀ b ∈ S'.necks, 4 * ↑b.1 ≤ max t (4 * z) ∧ c.ω b = false
  · have old (b hb) := (e.necks b hb).imp_left (le_max_of_le_left (c := 4 * z))
    --> old : ∀ b ∈ S.necks, 4 * ↑b.1 ≤ max t (4 * z) ∧ c.ω b = false
    simp only [S']; split_ifs with new
    --> new : t < 4 * z ∧ Apart 0 p q
    --> ⊢ ∀ b ∈ insert (rung z a) S.necks, 4 * ↑b.1 ≤ max t (4 * z) ∧ c.ω b = false
    exacts [(forall_mem_insert ..).2 ⟨⟨by omega, (by omega : max (c.layer i) z = z) ▸ e.step.neck (hp ▸ hq ▸ new.2)⟩, old⟩, old]
  --> ⊢ (c.window R.twist).lo ≤ max t (4 * z) ∧ 4 * #S'.necks ≤ max t (4 * z) ∧ cleared z t flag p < 2 ∧ 1 ≤ cleared z t flag p + #S'.necks
  · have : Apart 0 0 q := fun d _ => by simp [digit]; /-> d : ℕ;  x✝ : d ∈ Ico 0 4  ⊢ q / 2 ^ d % 2 ≤ 1 -/ omega
    rw [necks, cleared]
    --> ⊢ … ∧ 4 * (#S.necks + if t < 4 * z ∧ Apart 0 p q then 1 else 0) ≤ max t (4 * z) ∧ (if t < 4 * z ∧ p = 0 then 0 else flag) < 2 ∧ 1 ≤ (if t < 4 * z ∧ p = 0 then 0 else flag) + (#S.necks + if t < 4 * z ∧ Apart 0 p q then 1 else 0)
    clear * - this facts
    grind
  --> ⊢ Past.weight T S' m = Past.weight T S m * X ^ #Γ * R.kernel z t hi p q
  · have disjoint : Disjoint S.bonds ({z} ×ˢ Γ) := disjoint_left.2 fun b old new => by
      --> b : ℕ × V × Fin 2;  old : b ∈ S.bonds;  new : b ∈ {z} ×ˢ Γ  ⊢ False
      obtain ⟨-, -, j, hj, same, mem⟩ := e.bonds b old
      --> j : ℕ;  hj : j ≤ i;  same : c.layer j = b.1;  mem : b.2 ∈ broken (c.part j)
      rw [mem_product, mem_singleton] at new
      --> new : b.1 = z ∧ b.2 ∈ Γ
      exact disjoint_left.1 (c.fresh i e.lt j hj (by omega)) mem (part ▸ sub new.2)
    rw [Past.weight, necks, card_union_of_disjoint disjoint, show #S'.facets = _ from shown.1 ▸ shown.2, Past.weight, Rules.kernel,
      ind_pos (hp ▸ hq ▸ e.step.corner), card_product, card_singleton]
    --> ⊢ 2.88 * 0.86 ^ (#S.necks + if t < 4 * z ∧ Apart 0 p q then 1 else 0) * (↑T.factor * X ^ (#S.bonds + 1 * #Γ) * ↑R.r ^ (#S.facets + #(visible p q (Ico t hi))) * ↑R.g ^ m) = 2.88 * 0.86 ^ #S.necks * (↑T.factor * X ^ #S.bonds * ↑R.r ^ #S.facets * ↑R.g ^ m) * X ^ #Γ * ((1 * if t < 4 * z ∧ Apart 0 p q then 0.86 else 1) * ↑R.r ^ #(visible p q (Ico t hi)))
    split_ifs <;> ring

variable (enters : ∀ c i, Q c i → Enters S m t flag z a p c i)
include enters

lemma stop (bounded : Passage P (R.stopping z t p) (1 - cleared z t flag p) (fun _ => cleared z t flag p) l) :
    Cheap T (fun c i => Q c i ∧ ¬(z < R.h ∧ 4 * z ≤ (c.window R.twist).hi)) (S.weight T m * R.g ^ (R.h - z) * l) := by
  have nn := S.weight_nn T m
  --> nn : 0 ≤ Past.weight T S m
  generalize next : cleared z t flag p = flag' at bounded
  --> flag' : ℕ;  next : cleared z t flag p = flag'
  --> bounded : Passage P (R.stopping z t p) (1 - flag') (fun x => ↑flag') l
  have lower : flag' ≤ flag := by rw [← next, cleared]; /-> ⊢ (if t < 4 * z ∧ p = 0 then 0 else flag) ≤ flag -/ split <;> omega
  have slot {c : Route V R.h} {i} (q : Q c i) (lt : (c.window R.twist).hi < 4 * z) :=
    have e := enters c i q
    (Route.record_of e.lt e.record e.bounds.1 (e.place.1.symm ▸ lt)).slot
  refine pass bounded (by nonneg) (by nonneg) z a (fun c _ b => (flag' = 0 → b = a) ∧ (flag' = 1 → c.ω (rung z b) = false)) (fun c i q => ?_)
    fun Γ q b _ => split (fun c _ => (c.window R.twist).hi) (fun c i ⟨⟨now, stops⟩, ⟨_, hq⟩, _⟩ => ?_) fun hi =>
      (cross (k := R.g ^ (R.h - z) * (ind (b = a) * (1 - flag' : ℕ) + flag')) (hi := hi) (by nonneg) (fun c i ⟨⟨q, seen, _⟩, e⟩ => ⟨enters c i q.1, seen, by have := (enters c i q.1).facts; omega⟩) fun S' =>
        (finish (S := S') (m := m) (t := max t (4 * z)) (flag := flag') (z := z) (rung z b) (nb a (hi % 4))).of (by have := S'.weight_nn T m; nonneg) ?_).le (by linarith)
  --> c : Route V R.h;  i : ℕ;  q : Q c i ∧ ¬(z < R.h ∧ 4 * z ≤ (c.window R.twist).hi)
  --> ⊢ c.η z a = 1 ∧ ∃ b, comp (c.η z) a b = 1 ∧ (flag' = 0 → b = a) ∧ (flag' = 1 → c.ω (rung z b) = false)
  · have step := (enters c i q.1).step
    --> step : Pivot c.η c.ω (c.layer i) z a
    have := (enters c i q.1).facts
    --> this : (z = c.layer i + 1 ∨ c.layer i = z + 1) ∧ 4 * c.layer i ≤ t ∧ flag < 2 ∧ (c.window R.twist).hi ≤ 4 * R.h ∧ t ≤ (c.window R.twist).hi ∧ z ≤ R.h ∧ m ≤ z ∧ (t ≤ 4 * z ∨ t % 4 = 0)
    refine ⟨step.minus.2, if e : flag' = 0 then ⟨a, by simp [e]⟩ else step.passable.imp fun b => .imp_right fun free => ⟨(absurd · e), fun _ => ?_⟩⟩
    --> e : ¬flag' = 0;  b : V;  free : c.ω (rung (max (c.layer i) z) b) = false;  x✝ : flag' = 1
    --> ⊢ c.ω (rung z b) = false
    rwa [max_eq_right (by omega)] at free
  --> Γ : Finset (V × Fin 2);  q : ℕ;  b : V;  c : Route V R.h;  i : ℕ
  --> x✝ : (Q c i ∧ ¬(z < R.h ∧ 4 * z ≤ (c.window R.twist).hi)) ∧ (Γ ⊆ broken (comp (c.η z) a) ∧ pat (c.η z) a = q) ∧ ((flag' = 0 → b = a) ∧ (flag' = 1 → c.ω (rung z b) = false)) ∧ pat (c.η z) b = x✝¹
  --> now : Q c i;  stops : ¬(z < R.h ∧ 4 * z ≤ (c.window R.twist).hi);  left✝ : Γ ⊆ broken (comp (c.η z) a)
  --> hq : pat (c.η z) a = q
  --> right✝ : ((flag' = 0 → b = a) ∧ (flag' = 1 → c.ω (rung z b) = false)) ∧ pat (c.η z) b = x✝¹
  --> ⊢ (c.window R.twist).hi ∈ Icc t (4 * z) ∧ ((c.window R.twist).hi = 4 * R.h ∨ R.twist = 1 ∧ (c.window R.twist).hi < 4 * z ∧ digit p ((c.window R.twist).hi % 4) < digit q ((c.window R.twist).hi % 4))
  · have := (enters c i now).facts
    --> this : (z = c.layer i + 1 ∨ c.layer i = z + 1) ∧ 4 * c.layer i ≤ t ∧ flag < 2 ∧ (c.window R.twist).hi ≤ 4 * R.h ∧ t ≤ (c.window R.twist).hi ∧ z ≤ R.h ∧ m ≤ z ∧ (t ≤ 4 * z ∨ t % 4 = 0)
    refine ⟨mem_Icc.2 (by omega), or_iff_not_imp_left.2 fun ne => ((c.window _).last.resolve_left ne).imp_right fun flips => ⟨by omega, ?_⟩⟩
    --> ne : ¬(c.window R.twist).hi = 4 * R.h
    --> flips : Flips c.η 0 ((c.window R.twist).hi / 4) (c.column (c.window R.twist).hi)
    --> ⊢ digit p ((c.window R.twist).hi % 4) < digit q ((c.window R.twist).hi % 4)
    have := (slot now (by omega)).2
    --> this : digit (pat (c.η (c.layer i)) (c.pivot i)) ((c.window R.twist).hi % 4) = ZMod.val (c.η ((c.window R.twist).hi / 4) (c.column (c.window R.twist).hi)) ∧ digit (pat (c.η (c.layer (i + 1))) (c.pivot i)) ((c.window R.twist).hi % 4) = ZMod.val (c.η ((c.window R.twist).hi / 4 + 1) (c.column (c.window R.twist).hi))
    simp only [(enters c i now).place, hq, flips.1, Sp.ne_zero.1 flips.2] at this
    --> this : digit p ((c.window R.twist).hi % 4) = ZMod.val 0 ∧ digit q ((c.window R.twist).hi % 4) = ZMod.val 1
    simp +decide [this]
  --> Γ : Finset (V × Fin 2);  q : ℕ;  b : V;  hi : ℕ;  S' : Past V R.h  ⊢ (long)
  · rintro c i ⟨⟨⟨⟨now, stops⟩, -, exit, -⟩, rfl⟩, holds⟩
    --> c : Route V R.h;  i : ℕ;  holds : Holds S' m (max t (4 * z)) (cleared z t flag p) c (i + 1)
    --> now : Q c i;  stops : ¬(z < R.h ∧ 4 * z ≤ (c.window R.twist).hi)
    --> exit : (flag' = 0 → b = a) ∧ (flag' = 1 → c.ω (rung z b) = false)
    --> ⊢ (∃ j, Holds S' m (max t (4 * z)) flag' c (j + 1) ∧ (flag' = 1 → c.ω (rung z b) = false) ∧ (max t (4 * z) = 4 * z ∧ z ≤ R.h ∧ m ≤ z ∧ (c.window R.twist).hi ≤ max t (4 * z)) ∧ (z < R.h → (c.window R.twist).hi < max t (4 * z) ∧ c.column (c.window R.twist).hi = nb a ((c.window R.twist).hi % 4))) ∧ Past.weight T S' m * ↑R.g ^ (R.h - z) ≤ Past.weight T S' m * (↑R.g ^ (R.h - z) * (ind (b = a) * ↑(1 - flag') + ↑flag'))
    have := (enters c i now).facts
    --> this : (z = c.layer i + 1 ∨ c.layer i = z + 1) ∧ 4 * c.layer i ≤ t ∧ flag < 2 ∧ (c.window R.twist).hi ≤ 4 * R.h ∧ t ≤ (c.window R.twist).hi ∧ z ≤ R.h ∧ m ≤ z ∧ (t ≤ 4 * z ∨ t % 4 = 0)
    refine ⟨⟨i, next ▸ holds, exit.2, by omega, fun _ => ⟨by omega, (enters c i now).place.2.1 ▸ (slot now (by omega)).1⟩⟩, ?_⟩
    --> ⊢ Past.weight T S' m * ↑R.g ^ (R.h - z) ≤ Past.weight T S' m * (↑R.g ^ (R.h - z) * (ind (b = a) * ↑(1 - flag') + ↑flag'))
    obtain rfl | rfl : flag' = 0 ∨ flag' = 1 := by omega
    --> ⊢ … ≤ Past.weight T S' m * (↑R.g ^ (R.h - z) * (ind (b = a) * ↑(1 - 0) + ↑0))
    exacts [by simp [exit.1 rfl], by simp]

lemma proceed {enter : ℕ → ℕ → ℕ → ℝ≥0} {n fell} (bounded : Passage P (R.kernel z t (max t (4 * z)) p) 0 (fun q => R.leaving (enter · · q) z fell) l)
    (short : ∀ c i, Q c i → c.length ≤ i + 1 + n ∧ m < z + fell)
    (rest : ∀ S m y b q, Cheap T (fun c i => Enters S m (max t (4 * z)) (cleared z t flag p) y b q c i ∧ c.length ≤ i + n ∧ m < y + (z - y) ∧ z - y < 2) (S.weight T m * enter y (z - y) q)) :
    Cheap T (fun c i => Q c i ∧ z < R.h ∧ 4 * z ≤ (c.window R.twist).hi) (S.weight T m * l) := by
  have more {c : Route V R.h} {i} (q : Q c i) (lt : z < R.h) : i + 1 < c.length :=
    Nat.lt_of_le_of_ne (enters c i q).lt fun e => lt.ne ((enters c i q).place.1.symm.trans (e ▸ c.stop))
  refine pass bounded (fun _ => R.leaving_nn ..) (S.weight_nn ..) z a (fun c i b => c.pivot (i + 1) = b) (fun c i ⟨now, lt, _⟩ => ?_) fun Γ q b q' => ?_
  --> c : Route V R.h;  i : ℕ;  x✝ : Q c i ∧ z < R.h ∧ 4 * z ≤ (c.window R.twist).hi;  now : Q c i
  --> lt : z < R.h;  right✝ : 4 * z ≤ (c.window R.twist).hi
  --> ⊢ c.η z a = 1 ∧ ∃ b, comp (c.η z) a b = 1 ∧ c.pivot (i + 1) = b
  · have e := enters c i now
    --> e : Enters S m t flag z a p c i
    have := (c.right i e.lt).trans (c.left _ (more now lt)).symm
    --> this : comp (c.η (c.layer (i + 1))) (c.pivot i) = comp (c.η (c.layer (i + 1))) (c.pivot (i + 1))
    simp only [e.place] at this
    --> this : comp (c.η z) a = comp (c.η z) (c.pivot (i + 1))
    exact ⟨e.step.minus.2, _, this ▸ comp_self, rfl⟩
  --> Γ : Finset (V × Fin 2);  q : ℕ;  b : V;  q' : ℕ
  --> ⊢ Cheap T (fun c i => (Q c i ∧ …) ∧ (Γ ⊆ broken (comp (c.η z) a) ∧ pat (c.η z) a = q) ∧ c.pivot (i + 1) = b ∧ pat (c.η z) b = q') (Past.weight T S m * X ^ #Γ * (ind (b = a) * ↑0 + R.leaving (fun x1 x2 => enter x1 x2 q') z fell) * R.kernel z t (max t (4 * z)) p q)
  rw [Nat.cast_zero, mul_zero, zero_add]
  --> ⊢ Cheap T … (Past.weight T S m * X ^ #Γ * … * R.kernel z t (max t (4 * z)) p q)
  refine cross (R.leaving_nn ..) (fun c i q => ⟨enters c i q.1.1, q.2.1, min_eq_left (max_le (enters c i q.1.1).bounds.1 q.1.2.2)⟩) fun S' =>
    split (fun c i => c.layer (i + 1 + 1)) ?_ fun y => (rest S' (min m y) y b q').of (mul_nonneg (S'.weight_nn ..) (by nonneg)) ?_
  --> S' : Past V R.h
  --> ⊢ ∀ (c : Route V R.h) (i : ℕ), (… ∧ …) ∧ Holds S' m (max t (4 * z)) (cleared z t flag p) c (i + 1) → c.layer (i + 1 + 1) ∈ range (R.h + 1) ∧ z < R.h ∧ (c.layer (i + 1 + 1) = z + 1 ∨ z = c.layer (i + 1 + 1) + 1)
  · rintro c i ⟨⟨⟨now, lt, -⟩, -⟩, -⟩
    --> c : Route V R.h;  i : ℕ;  now : Q c i;  lt : z < R.h
    have := And.intro (c.step _ (more now lt)).near (enters c i now).place.1
    --> this : (c.layer (i + 1 + 1) = c.layer (i + 1) + 1 ∨ c.layer (i + 1) = c.layer (i + 1 + 1) + 1) ∧ c.layer (i + 1) = z
    rw [mem_range]; /-> ⊢ c.layer (i + 1 + 1) < R.h + 1 ∧ z < R.h ∧ (c.layer (i + 1 + 1) = z + 1 ∨ z = c.layer (i + 1 + 1) + 1) -/ omega
  --> S' : Past V R.h;  y : ℕ
  --> ⊢ ∀ (c : Route V R.h) (i : ℕ), ((… ∧ …) ∧ Holds S' m (max t (4 * z)) (cleared z t flag p) c (i + 1)) ∧ c.layer (i + 1 + 1) = y → (∃ j, Enters S' (min m y) (max t (4 * z)) (cleared z t flag p) y b q' c j ∧ c.length ≤ j + n ∧ min m y < y + (z - y) ∧ z - y < 2) ∧ Past.weight T S' (min m y) * ↑(enter y (z - y) q') ≤ Past.weight T S' m * (↑((fun x1 x2 => enter x1 x2 q') y (z - y)) / ↑R.g ^ min fell (z - y))
  rintro c i ⟨⟨⟨⟨now, lt, le⟩, -, hb, hq⟩, holds⟩, hy⟩
  --> c : Route V R.h;  i : ℕ;  hy : c.layer (i + 1 + 1) = y
  --> holds : Holds S' m (max t (4 * z)) (cleared z t flag p) c (i + 1);  now : Q c i;  lt : z < R.h
  --> le : 4 * z ≤ (c.window R.twist).hi;  hb : c.pivot (i + 1) = b;  hq : pat (c.η z) b = q'
  have hz := (enters c i now).place.1
  --> hz : c.layer (i + 1) = z
  have := short c i now
  --> this : c.length ≤ i + 1 + n ∧ m < z + fell
  have := And.intro (c.step _ (more now lt)).near (enters c i now).bounds
  --> this : (c.layer (i + 1 + 1) = c.layer (i + 1) + 1 ∨ c.layer (i + 1) = c.layer (i + 1 + 1) + 1) ∧ t ≤ (c.window R.twist).hi ∧ z ≤ R.h ∧ m ≤ z ∧ (t ≤ 4 * z ∨ t % 4 = 0)
  refine ⟨⟨i + 1, ⟨{ holds with bonds b hb := (holds.bonds b hb).imp_left min_le_of_left_le, below := holds.below.mono (by simp +contextual) },
    more now lt, ⟨hy, hb, hz.symm ▸ hq⟩, by omega⟩, by omega⟩, ?_⟩
  --> ⊢ Past.weight T S' (min m y) * ↑(enter y (z - y) q') ≤ Past.weight T S' m * (↑((fun x1 x2 => enter x1 x2 q') y (z - y)) / ↑R.g ^ min fell (z - y))
  rw [← mul_div_assoc, le_div_iff₀ (pow_pos T.g_pos.1 _), Past.weight, Past.weight]
  --> ⊢ 2.88 * 0.86 ^ #S'.necks * (↑T.factor * X ^ #S'.bonds * ↑R.r ^ #S'.facets * ↑R.g ^ min m y) * ↑(enter y (z - y) q') * ↑R.g ^ min fell (z - y) ≤ 2.88 * 0.86 ^ #S'.necks * (↑T.factor * X ^ #S'.bonds * ↑R.r ^ #S'.facets * ↑R.g ^ m) * …
  grw [← pow_le_pow_of_le_one R.g.coe_nonneg T.g_pos.2 (show m ≤ min m y + min fell (z - y) by omega), pow_add]
  --> ⊢ … ≤ 2.88 * 0.86 ^ #S'.necks * (… * (↑R.g ^ min m y * ↑R.g ^ min fell (z - y))) * …
  linarith

end Cheap

namespace Plan
variable {enter : ℕ → ℕ → ℕ → ℕ → ℕ → ℝ≥0} {start : ℕ → ℝ} (plan : Plan P R enter start)
include plan

lemma cheap_enters (n S m t flag z a p fell) :
    Cheap T (fun c i => Enters S m t flag z a p c i ∧ c.length ≤ i + n ∧ m < z + fell ∧ fell < 2) (S.weight T m * enter z fell t flag p) := by
  induction n generalizing S m t flag z a p fell with refine .assume (mul_nonneg (S.weight_nn ..) (by nonneg)) fun c i ⟨e, short⟩ => ?_
  --> c : Route V R.h;  i : ℕ
  --> x✝ : Enters S m t flag z a p c i ∧ c.length ≤ i + 0 ∧ m < z + fell ∧ fell < 2
  --> e : Enters S m t flag z a p c i;  short : c.length ≤ i + 0 ∧ m < z + fell ∧ fell < 2
  --> ⊢ Cheap T (fun c i => Enters S m t flag z a p c i ∧ c.length ≤ i + 0 ∧ m < z + fell ∧ fell < 2) …
  | zero => exact (short.1.not_gt e.lt).elim
  | succ n ih =>
    --> ih : ∀ (S : Past V R.h) (m t flag z : ℕ) (a : V) (p fell : ℕ), Cheap T (fun c i => Enters S m t flag z a p c i ∧ c.length ≤ i + n ∧ m < z + fell ∧ fell < 2) (Past.weight T S m * ↑(enter z fell t flag p))
    --> c : Route V R.h;  i : ℕ
    --> x✝ : Enters S m t flag z a p c i ∧ c.length ≤ i + (n + 1) ∧ m < z + fell ∧ fell < 2
    --> e : Enters S m t flag z a p c i;  short : c.length ≤ i + (n + 1) ∧ m < z + fell ∧ fell < 2
    --> ⊢ Cheap T (fun c i => Enters S m t flag z a p c i ∧ c.length ≤ i + (n + 1) ∧ m < z + fell ∧ fell < 2) …
    have := e.facts
    --> this : (z = c.layer i + 1 ∨ c.layer i = z + 1) ∧ 4 * c.layer i ≤ t ∧ flag < 2 ∧ (c.window R.twist).hi ≤ 4 * R.h ∧ t ≤ (c.window R.twist).hi ∧ z ≤ R.h ∧ m ≤ z ∧ (t ≤ 4 * z ∨ t % 4 = 0)
    obtain ⟨k, l, proceeds, stops, le⟩ := plan.step z (by omega) t (by omega) (by omega) (by omega) fell (by omega) flag (by omega) p (e.place.2.2 ▸ bitsOf_lt)
    --> k l : ℝ
    --> proceeds : Passage P (R.kernel z t (max t (4 * z)) p) 0 (fun q => R.leaving (fun x1 x2 => enter x1 x2 (max t (4 * z)) (cleared z t flag p) q) z fell) k
    --> stops : Passage P (R.stopping z t p) (1 - cleared z t flag p) (fun x => ↑(cleared z t flag p)) l
    --> le : k + ↑R.g ^ (R.h - z) * l ≤ ↑(enter z fell t flag p)
    refine (Cheap.cases _ (.proceed (fun _ _ => And.left) proceeds (by omega) fun _ _ _ _ _ => ih ..) (.stop (fun _ _ => And.left) stops)).le ?_
    --> ⊢ Past.weight T S m * k + Past.weight T S m * ↑R.g ^ (R.h - z) * l ≤ Past.weight T S m * ↑(enter z fell t flag p)
    linarith [mul_le_mul_of_nonneg_left le (S.weight_nn T m)]

lemma cheap_start (n a) {lo} (le : lo ≤ 4 * R.h) : Cheap T (fun c i => c.Record i ((lo - 1) / 4) ∧ c.pivot i = a ∧ (c.window R.twist).lo = lo ∧ c.length ≤ n)
    (2.88 * T.factor * R.g ^ ((lo - 1) / 4) * start lo) := by
  refine .pass (plan.start lo le) (by simp) (by nonneg) ((lo - 1) / 4) a (fun _ _ b => b = a)
    (fun c i ⟨record, ha, _⟩ => ⟨record.layers.1 ▸ ha ▸ (c.step i record.1).minus.1, a, comp_self, rfl⟩) fun Γ p b _ =>
    (plan.cheap_enters n ⟨nb a ((lo - 1) % 4), {(lo - 1) / 4} ×ˢ Γ, ∅, ∅⟩ ((lo - 1) / 4) lo 1 ((lo - 1) / 4 + 1) a p 0).of (by nonneg) ?_
  --> Γ : Finset (V × Fin 2);  p : ℕ;  b : V  ⊢ (long)
  rintro c i ⟨⟨record, rfl, rfl, short⟩, ⟨sub, rfl⟩, rfl, -⟩
  --> c : Route V R.h;  i : ℕ;  short : c.length ≤ n;  le : (c.window R.twist).lo ≤ 4 * R.h
  --> record : c.Record i (((c.window R.twist).lo - 1) / 4)
  --> sub : Γ ⊆ broken (comp (c.η (((c.window R.twist).lo - 1) / 4)) (c.pivot i))  ⊢ (long)
  obtain ⟨le, top⟩ := (c.window R.twist).le
  --> le : (c.window R.twist).lo ≤ (c.window R.twist).hi;  top : (c.window R.twist).hi ≤ 4 * R.h  ⊢ (long)
  obtain ⟨lower, upper⟩ := record.layers
  --> lower : c.layer i = ((c.window R.twist).lo - 1) / 4
  --> upper : c.layer (i + 1) = ((c.window R.twist).lo - 1) / 4 + 1  ⊢ (long)
  have := T.height
  --> this : 0 < R.h ∧ R.h ≤ 17  ⊢ (long)
  refine ⟨⟨i, ⟨⟨fun j hj => by have := record.2.2 j hj; omega, fun b hb => ?_, by simp [facets], by simp, by simp, record.slot.1 ▸ (c.window _).below⟩,
    record.1, ⟨upper, rfl, by rw [lower]⟩, by omega⟩, by omega⟩, ?_⟩
  --> b : ℕ × V × Fin 2
  --> hb : b ∈ { pillar := nb (c.pivot i) (((c.window R.twist).lo - 1) % 4), bonds := {((c.window R.twist).lo - 1) / 4} ×ˢ Γ, facets := ∅, necks := ∅ }.bonds
  --> ⊢ ((c.window R.twist).lo - 1) / 4 ≤ b.1 ∧ b.2 ∈ broken (c.η b.1) ∧ ∃ j ≤ i, c.layer j = b.1 ∧ b.2 ∈ broken (c.part j)
  · rw [mem_product, mem_singleton] at hb
    --> hb : b.1 = ((c.window R.twist).lo - 1) / 4 ∧ b.2 ∈ Γ
    exact hb.1.symm ▸ ⟨le_rfl, broken_comp (sub hb.2), i, le_rfl, lower, c.left i record.1 ▸ lower.symm ▸ sub hb.2⟩
  · rw [ind_pos (p := _ ∨ _) ((c.window _).first.imp_right (.imp_right fun flips => by rw [← lower, record.slot.2.1, flips.1]; /-> flips : Flips c.η 1 (((c.window R.twist).lo - 1) / 4) (c.column ((c.window R.twist).lo - 1))  ⊢ ZMod.val 1 = 1 -/ rfl))]
    simp [Past.weight]; /-> ⊢ 2.88 * (↑T.factor * X ^ #Γ * ↑R.g ^ (((c.window R.twist).lo - 1) / 4)) * ↑(enter (((c.window R.twist).lo - 1) / 4 + 1) 0 (c.window R.twist).lo 1 (pat (c.η (((c.window R.twist).lo - 1) / 4)) (c.pivot i))) ≤ 2.88 * ↑T.factor * ↑R.g ^ (((c.window R.twist).lo - 1) / 4) * X ^ #Γ * ↑(enter (((c.window R.twist).lo - 1) / 4 + 1) 0 (c.window R.twist).lo 1 (pat (c.η (((c.window R.twist).lo - 1) / 4)) (c.pivot i))) -/ linarith

variable (T) in
theorem costs {total : ℝ} (le : ∑ lo ∈ range (4 * R.h + 1), R.g ^ ((lo - 1) / 4) * start lo ≤ total) :
    Costs T.μ (fun x ω => (∀ z, Tame (T.η x z)) ∧ ¬Cuts (close R.twist (T.η x)) ω) (2.88 * T.factor * total * Fintype.card V) := by
  have short (n) : Cheap T (fun c _ => c.length ≤ n) (2.88 * T.factor * total * Fintype.card V) := by
    refine (Cheap.union (univ ×ˢ range (4 * R.h + 1)) (fun x hx => plan.cheap_start n x.1 (lo := x.2) (by simpa using hx)) fun c _ short => ?_).le ?_
    --> c : Route V R.h;  short : c.length ≤ n
    --> ⊢ ∃ x ∈ univ ×ˢ range (4 * R.h + 1), ∃ j, c.Record j ((x.2 - 1) / 4) ∧ c.pivot j = x.1 ∧ (c.window R.twist).lo = x.2 ∧ c.length ≤ n
    · have := And.intro (c.window R.twist).le T.height
      --> this : ((c.window R.twist).lo ≤ (c.window R.twist).hi ∧ (c.window R.twist).hi ≤ 4 * R.h) ∧ 0 < R.h ∧ R.h ≤ 17
      obtain ⟨i, record⟩ := c.exists_record (y := ((c.window R.twist).lo - 1) / 4) (by omega)
      --> i : ℕ;  record : c.Record i (((c.window R.twist).lo - 1) / 4)
      exact ⟨(c.pivot i, (c.window R.twist).lo), by simp; omega, i, record, rfl, rfl, short⟩
    --> ⊢ ∑ x ∈ univ ×ˢ range (4 * R.h + 1), 2.88 * ↑T.factor * ↑R.g ^ ((x.2 - 1) / 4) * start x.2 ≤ 2.88 * ↑T.factor * total * ↑(Fintype.card V)
    · grw [← le]
      --> ⊢ … ≤ (2.88 * ↑T.factor * ∑ lo ∈ range (4 * R.h + 1), ↑R.g ^ ((lo - 1) / 4) * start lo) * ↑(Fintype.card V)
      simp [sum_product, mul_assoc, ← mul_sum]; /-> ⊢ 2.88 * (↑T.factor * (↑(Fintype.card V) * ∑ x ∈ range (4 * R.h + 1), ↑R.g ^ ((x - 1) / 4) * start x)) ≤ 2.88 * (↑T.factor * ((∑ lo ∈ range (4 * R.h + 1), ↑R.g ^ ((lo - 1) / 4) * start lo) * ↑(Fintype.card V))) -/ linarith
  --> short : ∀ (n : ℕ), Cheap T (fun c x => c.length ≤ n) (2.88 * ↑T.factor * total * ↑(Fintype.card V))
  refine .eventually short fun x ω e => ?_
  --> x : Ω;  ω : Fin (R.h + 1) × (V ⊕ V × Fin 2) → Bool
  --> e : (∀ (z : Fin (R.h + 1)), Tame (T.η x z)) ∧ ¬Cuts (close R.twist (T.η x)) ω
  --> ⊢ ∀ᶠ (n : ℕ) in Filter.atTop, ∃ c, (c.η = lay (T.η x) ∧ c.ω = ω) ∧ ∃ i, (fun c x => c.length ≤ n) c i
  obtain ⟨c, e⟩ := exists_route e.1 e.2
  --> c : Route V R.h;  e : c.η = lay (T.η x) ∧ c.ω = ω
  exact (Filter.eventually_ge_atTop c.length).mono fun _ le => ⟨c, e, 0, le⟩

end Plan

/-- What the program checks about a ring of `h + 1` layers. -/
structure TubeFacts (h : ℕ) (twist : Sp) (total : ℝ) where
  (P : Word → Prop) (r g : ℝ≥0) (enter : ℕ → ℕ → ℕ → ℕ → ℕ → ℝ≥0) (start : ℕ → ℝ)
  census : Census P
  height : 0 < h ∧ h ≤ 17
  g_pos : 0 < (g : ℝ) ∧ (g : ℝ) ≤ 1
  prices : twist = 0 ∧ (0.3012 : ℝ) ≤ r ∧ (1 : ℝ) ≤ g ∨ twist = 1 ∧ (0.3314 : ℝ) ≤ r
  pairs : ∀ δ ≠ 0, Near 32 δ → Split P (overlap δ) (· ^ 2 / 16) (g - 0.017 ^ 2)
  plan : Plan P ⟨h, twist, r, g⟩ enter start
  le : ∑ lo ∈ range (4 * h + 1), g ^ ((lo - 1) / 4) * start lo ≤ total

end
end Ising
end

section -- P.Tube
/-! The profiles form a plan. -/
namespace Check
open Finset Classical Ising NNReal
noncomputable section
set_option maxHeartbeats 200000
set_option autoImplicit false

variable {shapes : Shapes} {limits : ℕ → ℕ} {given : ℕ → ℕ → ℝ}

namespace Profiles.Ok
variable {it : Profiles} {survey : Survey} {g : ℝ} {i j : ℕ} (h : it.Ok survey given)
include h

lemma field_nn (i k) : 0 ≤ it.field i k := h.field i k ▸ abs_nonneg _

def profile (hi : i < PROFILES) : Profile :=
  let field (k) : ℝ≥0 := .mk _ (h.field_nn i k)
  have priced (p) (_ : p < 16) (_ : p ≠ 0) := le_min_iff.1 (h.priced i hi p (mem_Ico.2 (by omega)))
  { value := field, price d := field (PRICES + d), stay := field STAY, base := field BASE, slope := field SLOPE, top := field PEAK
    le_top := (priced · · · |>.1)
    le_price p lt ne := by simp only [ind_mul]; /-> ⊢ ↑(field p) ≤ ↑(field 17) + ∑ x ∈ range 4, if p / 2 ^ x % 2 ≠ 1 then ↑(field (20 + x)) else 0 -/ exact (priced p lt ne).2.trans_eq (h.price ..)
    le_slope := h.sloped i hi }

theorem passes (ok : survey.Ok shapes limits g) (hi : i < PROFILES) (hj : j < PROFILES) : Passes shapes.Mem (h.profile hi) (h.profile hj) (it.passage i j) := by
  have nn := h.field_nn
  --> nn : ∀ (i k : ℕ), 0 ≤ it.field i k
  have square (i) : 0 ≤ it.square i := by rw [h.square, short_eq]; /-> ⊢ 0 ≤ (it.field i 17 + it.field i 19 * 515e-4) / 16 -/ linarith [nn i BASE, nn i PEAK]
  have weight (n i k) : 0 ≤ ∑ p ∈ range n, it.field i p * survey.cells k p := sum_nonneg fun _ _ => mul_nonneg (nn ..) (by nonneg)
  refine ok.polygons.split (split_listed _ (fun k => mul_nonneg (weight 16 i k) (weight 17 j k)) fun w k shape has => ?_)
    (1.11 * ![0, it.field j STAY * it.field i SLOPE, it.field j STAY * it.square i + it.field j SLOPE * it.field i SLOPE + it.field i PEAK * it.field j PEAK * 0.02125,
      it.field j SLOPE * it.square i + it.square j * it.field i SLOPE, it.square j * it.square i] ·) (fun k => ?_) (fun n => ?_) ?_
  --> w : Word;  k : ℕ;  shape : Shape w;  has : shapes.Has w k
  --> ⊢ (∑ c ∈ inside (3 :: w), ↑((h.profile hi).value (planar w c))) * (↑(h.profile hj).stay + ∑ c ∈ inside (3 :: w), ↑((h.profile hj).value (planar w c))) ≤ (∑ p ∈ range 16, it.field i p * ↑(survey.cells k p)) * ∑ p ∈ range 17, it.field j p * ↑(survey.cells k p)
  · refine mul_le_mul (ok.sum_planar shape has _ (nn i)) ?_ (by nonneg) (weight ..)
    --> ⊢ ↑(h.profile hj).stay + … ≤ …
    grw [sum_range_succ_comm, ← ok.sum_planar shape has _ (nn j)]
    --> ⊢ … ≤ it.field j 16 * ↑(survey.cells k 16) + ∑ c ∈ inside (3 :: w), it.field j (planar w c)
    simp [profile, ok.cells]
  --> k : Fin 5
  --> ⊢ 0 ≤ 1.11 * ![0, it.field j 16 * it.field i 18, it.field j 16 * it.square i + it.field j 18 * it.field i 18 + it.field i 19 * it.field j 19 * 2125e-5, it.field j 18 * it.square i + it.square j * it.field i 18, it.square j * it.square i] k
  · fin_cases k <;> dsimp <;> repeat' with_reducible first | apply nn | apply square | apply mul_nonneg | apply add_nonneg | positivity
  --> n : ℝ
  --> ⊢ 1.11 * ((h.profile hi).bound n * (↑(h.profile hj).stay + (h.profile hj).bound n) + ↑(h.profile hi).top * ↑(h.profile hj).top * 0.34 * (n ^ 2 / 16)) = ∑ k, 1.11 * ![0, it.field j 16 * it.field i 18, it.field j 16 * it.square i + it.field j 18 * it.field i 18 + it.field i 19 * it.field j 19 * 2125e-5, it.field j 18 * it.square i + it.square j * it.field i 18, it.square j * it.square i] k * n ^ ↑k
  · simp [Fin.sum_univ_five, Profile.bound, profile, h.square]; ring
  · rw [h.passage]
    refine add_le_add (le_of_eq ?_) (by simp [Fin.sum_univ_five, h.large]; linarith)
    --> ⊢ ∑ i_1 ∈ range shapes.count, bondPower (edgesOf shapes i_1) * ((∑ p ∈ range 16, it.field i p * ↑(survey.cells i_1 p)) * ∑ p ∈ range 17, it.field j p * ↑(survey.cells i_1 p)) = ∑ q ∈ range 17, it.image i q * it.field j q
    simp only [h.image, ok.gram, smallSum, sum_mul, mul_sum, sum_comm (s := range shapes.count), Nat.cast_mul]
    --> ⊢ ∑ x ∈ range 17, ∑ y ∈ range 16, ∑ x_1 ∈ range shapes.count, bondPower (edgesOf shapes x_1) * (it.field i y * ↑(survey.cells x_1 y) * (it.field j x * ↑(survey.cells x_1 x))) = ∑ x ∈ range 17, ∑ x_1 ∈ range 16, ∑ i_1 ∈ range shapes.count, it.field i x_1 * (bondPower (edgesOf shapes i_1) * (↑(survey.cells i_1 x_1) * ↑(survey.cells i_1 x))) * it.field j x
    congr! 3; /-> a✝² : x✝² ∈ range 17;  a✝¹ : x✝¹ ∈ range 16;  a✝ : x✝ ∈ range shapes.count  ⊢ bondPower (edgesOf shapes x✝) * (it.field i x✝¹ * ↑(survey.cells x✝ x✝¹) * (it.field j x✝² * ↑(survey.cells x✝ x✝²))) = it.field i x✝¹ * (bondPower (edgesOf shapes x✝) * (↑(survey.cells x✝ x✝¹) * ↑(survey.cells x✝ x✝²))) * it.field j x✝² -/ ring

theorem bounded {v u} {stay : ℕ} (ok : survey.Ok shapes limits g) (lt : i < PROFILES ∧ j < PROFILES) (hv : ∀ p < 16, v p ≤ it.field i p)
    (hu : stay ≤ it.field j STAY ∧ ∀ p < 16, u p ≤ it.field j p) : Passage shapes.Mem v stay u (it.passage i j) :=
  ⟨h.profile lt.1, h.profile lt.2, hv, hu.1, hu.2, h.passes ok _ _⟩

end Profiles.Ok

lemma isApart_iff {k p q} : isApart k p q ↔ Apart k p q := by
  simp only [isApart, Apart, sum_eq_zero_iff, mul_eq_zero, bitOf, power, digit]
  --> ⊢ (∀ i ∈ Ico k 4, p / 2 ^ i % 2 = 0 ∨ q / 2 ^ i % 2 = 0) ↔ ∀ d ∈ Ico k 4, p / 2 ^ d % 2 + q / 2 ^ d % 2 < 2
  exact forall₂_congr (by omega)

theorem Tube.Ok.facts {it : Tube} {top} {twist : Sp} {prices} (h : it.Ok top twist.val shapes limits given prices) : Nonempty (TubeFacts top twist prices.total) := by
  obtain ⟨r, g, total⟩ := prices
  --> r g total : ℝ
  --> h : it.Ok top (ZMod.val twist) shapes limits given { facet := r, pillars := g, total := total }
  --> ⊢ Nonempty (TubeFacts top twist { facet := r, pillars := g, total := total }.total)
  have priced := h.priced
  --> priced : ZMod.val twist = 0 ∧ 0.3012 ≤ { facet := r, pillars := g, total := total }.facet ∧ 1 ≤ { facet := r, pillars := g, total := total }.pillars ∨ ZMod.val twist = 1 ∧ 0.3314 ≤ { facet := r, pillars := g, total := total }.facet
  have one : twist.val = 1 ↔ twist = 1 := ZMod.val_eq_one one_lt_two _
  simp only [one, ZMod.val_eq_zero] at priced
  --> priced : twist = 0 ∧ 0.3012 ≤ r ∧ 1 ≤ g ∨ twist = 1 ∧ 0.3314 ≤ r
  lift r to ℝ≥0 using by rcases priced with ⟨-, _, -⟩ | ⟨-, _⟩ <;> linarith
  --> r : ℝ≥0
  --> h : it.Ok top (ZMod.val twist) shapes limits given { facet := ↑r, pillars := g, total := total }
  --> priced : twist = 0 ∧ 0.3012 ≤ ↑r ∧ 1 ≤ g ∨ twist = 1 ∧ 0.3314 ≤ ↑r
  --> ⊢ Nonempty (TubeFacts top twist { facet := ↑r, pillars := g, total := total }.total)
  lift g to ℝ≥0 using h.small.2.1.le
  --> g : ℝ≥0
  --> h : it.Ok top (ZMod.val twist) shapes limits given { facet := ↑r, pillars := ↑g, total := total }
  --> priced : twist = 0 ∧ 0.3012 ≤ ↑r ∧ 1 ≤ ↑g ∨ twist = 1 ∧ 0.3314 ≤ ↑r
  --> ⊢ Nonempty (TubeFacts top twist { facet := ↑r, pillars := ↑g, total := total }.total)
  have bit : bitOf = digit := rfl
  have kernel : Rules.kernel ⟨top, twist, r, g⟩ = it.kernel := by
    ext; /-> ⊢ { h := top, twist := twist, r := r, g := g }.kernel x✝⁴ x✝³ x✝² x✝¹ x✝ = it.kernel x✝⁴ x✝³ x✝² x✝¹ x✝ -/ simp only [h.kernel, Rules.kernel, isApart_iff, ite_zero_mul, ind_mul, visible, card_filter, bit]
  have ends : ∀ flag < 2, (1 - flag : ℕ) ≤ it.profiles.field flag STAY ∧ ∀ p < 16, flag ≤ it.profiles.field flag p
    | 0, _ | 1, _ => by simp +contextual [h.ends, h.profiles.field_nn]
  --> ends : ∀ flag < 2, ↑(1 - flag) ≤ it.profiles.field flag 16 ∧ ∀ p < 16, ↑flag ≤ it.profiles.field flag p
  refine ⟨_, r, g, fun z fell t flag p => .mk (it.enter z fell t flag p) (h.enter .. ▸ abs_nonneg _), _, h.survey.census, h.small.1, h.small.2, priced, h.survey.split_overlap,
    ⟨fun z (hz : z ≤ top) t (ht : t ≤ 4 * top) low whole fell _ flag _ p _ => ?_, fun t (ht : t ≤ 4 * top) => ?_⟩, h.cheap⟩
  --> z : ℕ;  hz : z ≤ top;  t : ℕ;  ht : t ≤ 4 * top;  low : 4 * z ≤ t + 4;  whole : t ≤ 4 * z ∨ t % 4 = 0
  --> fell : ℕ;  x✝² : fell < 2;  flag : ℕ;  x✝¹ : flag < 2;  p : ℕ;  x✝ : p < 16  ⊢ (long)
  · have entrance (q) (hq : q < 16) := (h.entrances z (by omega) t (by omega) (p * 16 + q) (by omega)).neg_resolve_left ⟨low, whole⟩
    --> entrance : ∀ q < 16, it.isEntrance z t ((p * 16 + q) / 16) ((p * 16 + q) % 16)  ⊢ (long)
    simp +contextual only [h.isEntrance, divmod] at entrance
    --> entrance : ∀ q < 16, it.kernel z t (max t (4 * z)) p q ≤ it.profiles.field (it.entrance 0 z t p) q ∧ it.stopping z t p q ≤ it.profiles.field (it.entrance 1 z t p) q
    --> ⊢ (long)
    have lt : cleared z t flag p < 2 := by unfold cleared; /-> ⊢ (if t < 4 * z ∧ p = 0 then 0 else flag) < 2 -/ split <;> omega
    refine ⟨_, _, h.profiles.bounded (i := it.entrance 0 z t p) (j := it.exit z fell (max (t / 4) z) (cleared z t flag p)) h.survey (by rw [h.entrance, h.exit]; /-> ⊢ (128 + 96 * 0 * (1 + z / top) + 16 * min (t + 4 - 4 * z) 5 + p) % 1100 < 1100 ∧ (416 + 2 * (max (t / 4) z * (max (t / 4) z + 1) + 2 * z + fell) + cleared z t flag p) % 1100 < 1100 -/ omega)
      (kernel ▸ fun q hq => (entrance q hq).1) ⟨by simp [h.profiles.field_nn], fun q hq => ?_⟩, h.profiles.bounded h.survey (by rw [h.entrance]; omega) (fun q hq => le_trans ?_ (entrance q hq).2) (ends _ lt), ?_⟩
    --> q : ℕ;  hq : q < 16
    --> ⊢ { h := top, twist := twist, r := r, g := g }.leaving (fun x1 x2 => NNReal.mk (it.enter x1 x2 (max t (4 * z)) (cleared z t flag p) q) ⋯) z fell ≤ it.profiles.field (it.exit z fell (max (t / 4) z) (cleared z t flag p)) q
    · have := h.exits (max (t / 4) z) (by omega) z (by omega) ((fell * 2 + cleared z t flag p) * 16 + q) (by omega)
      --> this : it.isExit z (((fell * 2 + cleared z t flag p) * 16 + q) / 32) (max (t / 4) z) (((fell * 2 + cleared z t flag p) * 16 + q) / 16 % 2) (((fell * 2 + cleared z t flag p) * 16 + q) % 16)
      simp only [h.isExit, ← Nat.div_div_eq_div_mul _ 16 2, divmod hq, divmod lt, show 4 * max (t / 4) z = max t (4 * z) by omega] at this
      --> this : (∑ x ∈ range (top + 1), if z < top ∧ (x = z + 1 ∨ z = x + 1) then it.enter x (z - x) (max t (4 * z)) (cleared z t flag p) q / ↑g ^ min fell (z - x) else 0) ≤ it.profiles.field (it.exit z fell (max (t / 4) z) (cleared z t flag p)) q
      simpa only [Rules.leaving, ind_mul]
    --> q : ℕ;  hq : q < 16
    --> ⊢ { h := top, twist := twist, r := r, g := g }.stopping z t p q ≤ it.stopping z t p q
    · simp only [h.stopping, Rules.stopping, ind_mul, kernel, one, bit]; /-> ⊢ (∑ x ∈ Icc t (4 * z), if x = 4 * top ∨ twist = 1 ∧ x < 4 * z ∧ digit p (x % 4) < digit q (x % 4) then it.kernel z t x p q else 0) ≤ ∑ x ∈ Ico t (4 * z + 1), if x = 4 * top ∨ twist = 1 ∧ x < 4 * z ∧ digit p (x % 4) < digit q (x % 4) then it.kernel z t x p q else 0 -/ rfl
    --> ⊢ it.profiles.passage (it.entrance 0 z t p) (it.exit z fell (max (t / 4) z) (cleared z t flag p)) + ↑{ h := top, twist := twist, r := r, g := g }.g ^ ({ h := top, twist := twist, r := r, g := g }.h - z) * it.profiles.passage (it.entrance 1 z t p) (cleared z t flag p) ≤ ↑(NNReal.mk (it.enter z fell t flag p) ⋯)
    · exact (le_abs_self _).trans (h.enter ..).ge
  --> t : ℕ;  ht : t ≤ 4 * top
  --> ⊢ Passage shapes.Mem (fun p => ind (t = 0 ∨ { h := top, twist := twist, r := r, g := g }.twist = 1 ∧ digit p ((t - 1) % 4) = 1) * ↑(NNReal.mk (it.enter ((t - 1) / 4 + 1) 0 t 1 p) ⋯)) 1 (fun x => 0) (it.profiles.passage (2 + t) 0)
  · refine h.profiles.bounded h.survey (by have := h.small.1; omega) (fun p hp => ?_) (by simpa using ends 0)
    --> p : ℕ;  hp : p < 16  ⊢ … ≤ it.profiles.field (2 + t) p
    rw [← one, ind_mul]
    --> ⊢ (if t = 0 ∨ ZMod.val twist = 1 ∧ digit p ((t - 1) % 4) = 1 then … else 0) ≤ it.profiles.field (2 + t) p
    exact ite_cases (by exact ((h.isStart ..).mp (h.starts t (by omega) p hp)).neg_resolve_left) fun _ => h.profiles.field_nn ..

-- Left out here: 6 repetitive declarations (Ch, mono, atoms, …, segment).
end
end Check
namespace Ising
open Finset
noncomputable section
variable {m n N l : ℕ} [NeZero m] [NeZero n] {ε : ℝ}

lemma zero_mem_clear : 0 ∈ clear (segment m n l) (ring N 0) := by simp [clear, ring]

variable (m n N l) in
def frozen : Pr (Slab N (Tor m n)) :=
  .of (fun σ => ind (σ ∈ clear (segment m n l) (ring N 0)) * kk (dd σ)) (by nonneg) (by simpa [ind_mul, ZZ] using ZZ_pos dd zero_mem_clear 0)

lemma E_frozen (f) : (frozen m n N l).E f = (∑ σ ∈ clear (segment m n l) (ring N 0), kk (dd σ) * f σ) / ZZ dd (clear (segment m n l) (ring N 0)) 0 := by
  rw [frozen, Pr.E_of]; /-> ⊢ (∑ ω, ind (ω ∈ clear (segment m n l) (ring N 0)) * kk (dd ω) * f ω) / ∑ ω, ind (ω ∈ clear (segment m n l) (ring N 0)) * kk (dd ω) = … -/ simp [ind_mul, ZZ]

lemma frozen_mono {f g : Slab N (Tor m n) → ℝ} (h : ∀ σ ∈ clear (segment m n l) (ring N 0), f σ ≤ g σ) : (frozen m n N l).E f ≤ (frozen m n N l).E g := by
  rw [E_frozen, E_frozen]
  --> ⊢ (∑ σ ∈ clear (segment m n l) (ring N 0), kk (dd σ) * f σ) / ZZ dd (clear (segment m n l) (ring N 0)) 0 ≤ (∑ σ ∈ clear (segment m n l) (ring N 0), kk (dd σ) * g σ) / ZZ dd (clear (segment m n l) (ring N 0)) 0
  exact div_le_div_of_nonneg_right (sum_le_sum fun σ hσ => mul_le_mul_of_nonneg_left (h σ hσ) (kk_nn _)) (ZZ_pos _ zero_mem_clear _).le

lemma frozen_broken (B) : (frozen m n N l).P (fun σ => B ⊆ ones (dd σ)) ≤ X ^ #B := by
  grw [Pr.P, E_frozen, div_le_iff₀ (ZZ_pos _ zero_mem_clear _), ← gks1 dd (.clear (S := ring N 0) (by simp +contextual [Closed, ring]) _) (chi B), ZZ, mul_sum]
  --> ⊢ ∑ σ ∈ clear (segment m n l) (ring N 0), kk (dd σ) * ind (B ⊆ ones (dd σ)) ≤ ∑ i ∈ clear (segment m n l) (ring N 0), X ^ #B * kk (dd i + chi B)
  exact sum_le_sum fun σ _ => kk_twist _ _

variable (m n N l) in
lemma frozen_peierls : Peierls (frozen m n N l) fun σ => Fin.tail σ := fun Γ => by
  --> ⊢ ((frozen m n N l).P fun ω => ∀ (z : Fin N), Γ z ⊆ ones (grad ((fun σ => Fin.tail σ) ω z))) ≤ ∏ z, X ^ #(Γ z)
  let B : Finset (Fin N × (Tor m n ⊕ Tor m n × Fin 2)) := {b | b.2 ∈ (Γ b.1).map .inr}
  refine le_trans ?_ ((frozen_broken (l := l) B).trans ?_)
  --> ⊢ … ≤ (frozen m n N l).P fun σ => B ⊆ ones (dd σ)
  · refine Pr.P_mono _ fun σ h ⟨z, b⟩ hb => ?_
    --> σ : Slab N (Tor m n);  h : ∀ (z : Fin N), Γ z ⊆ ones (grad ((fun σ => Fin.tail σ) σ z))
    --> x✝ : Fin N × (Tor m n ⊕ Tor m n × Fin 2);  z : Fin N;  b : Tor m n ⊕ Tor m n × Fin 2;  hb : (z, b) ∈ B
    --> ⊢ (z, b) ∈ ones (dd σ)
    obtain ⟨c, hc, rfl⟩ := mem_map.1 (mem_filter.1 hb).2
    --> c : Tor m n × Fin 2;  hb : (z, Function.Embedding.inr c) ∈ B
    --> hc : c ∈ Γ (z, Function.Embedding.inr c).1  ⊢ (z, Function.Embedding.inr c) ∈ ones (dd σ)
    simpa [Fin.tail] using h z hc
  --> ⊢ X ^ #B ≤ ∏ z, X ^ #(Γ z)
  · rw [← prod_const, prod_finset_product B univ (fun z => (Γ z).map .inr) (by simp [B])]; /-> ⊢ ∏ c, ∏ a ∈ map Function.Embedding.inr (Γ c), X ≤ ∏ z, X ^ #(Γ z) -/ simp

lemma segment_covered {η : Tor m n → Sp} (g : Good η) (hs : sea η = 1) (h : ∀ v ∈ segment m n l, η v = 0) (hl : 0 < l) :
    ∃ γ ∈ dec η, ∀ i : Fin m, i < l → γ (i, 0) = 1 := …  -- left out, as it's much like another proof

lemma sum_segment (F : PolyFacts) (hl : 0 < l) (hm : l ≤ m) :
    ∑ γ ∈ contours (Tor m n), kk (grad γ) * ind (∀ i : Fin m, i < l → γ (i, 0) = 1) ≤ 0.08 / (l ^ 2 / 144) := …  -- left out, as it's much like another proof

lemma frozen_calm (F : PolyFacts) (hV : Large (Tor m n) ε) (hl : 0 < l) (hm : l ≤ m) (N : ℕ) :
    1 ≤ (frozen m n N l).P (Calm <| Fin.tail ·) + N * (ε + 0.08 / (l ^ 2 / 144)) := by
  have P := frozen_peierls m n N l
  --> P : Peierls (frozen m n N l) fun σ => Fin.tail σ
  have := sum_le_card_nsmul univ _ _ fun z _ => add_le_add (P.bad hV z) ((P.E_sum z _ fun _ => ind_nn _).trans (sum_segment F hl hm))
  --> this : ∑ z, (((frozen m n N l).P fun ω => ¬Good (Fin.tail ω z)) + (frozen m n N l).E fun ω => ∑ γ ∈ dec (Fin.tail ω z), ind (∀ (i : Fin m), ↑i < l → γ (i, 0) = 1)) ≤ #univ • (ε + 8e-2 / (↑l ^ 2 / 144))
  simp only [nsmul_eq_mul, card_fin, ← Pr.add, ← Pr.sum] at this
  --> this : ((frozen m n N l).E fun ω => ∑ i, ((ind ¬Good (Fin.tail ω i)) + ∑ γ ∈ dec (Fin.tail ω i), …)) ≤ ↑N * (ε + 8e-2 / (↑l ^ 2 / 144))
  grw [← this, ← Pr.add]
  --> ⊢ 1 ≤ (frozen m n N l).E fun ω => ind ((fun x => Calm (Fin.tail x)) ω) + ∑ i, ((ind ¬Good (Fin.tail ω i)) + ∑ γ ∈ dec (Fin.tail ω i), ind (∀ (i : Fin m), ↑i < l → γ (i, 0) = 1))
  refine (Pr.const ..).ge.trans (frozen_mono fun σ hσ => ?_)
  --> σ : Slab N (Tor m n);  hσ : σ ∈ clear (segment m n l) (ring N 0)
  --> ⊢ 1 ≤ ind ((fun x => Calm (Fin.tail x)) σ) + ∑ i, ((ind ¬Good (Fin.tail σ i)) + ∑ γ ∈ dec (Fin.tail σ i), …)
  grw [← sum_le_sum (f := fun z => ind (¬(Good (Fin.tail σ z) ∧ sea (Fin.tail σ z) = 0))),
    ← ind_le_sum (p := ¬Calm (Fin.tail σ)) _ _ (by simp [Calm])]
  --> ⊢ 1 ≤ ind ((fun x => Calm (Fin.tail x)) σ) + ind ¬Calm (Fin.tail σ)
  · by_cases c : Calm (Fin.tail σ) <;> simp [c]
  --> ⊢ ∀ i ∈ univ, (ind ¬(Good (Fin.tail σ i) ∧ sea (Fin.tail σ i) = 0)) ≤ (ind ¬Good (Fin.tail σ i)) + …
  intro z _
  --> z : Fin N;  a✝ : z ∈ univ
  --> ⊢ (ind ¬(Good (Fin.tail σ z) ∧ sea (Fin.tail σ z) = 0)) ≤ (ind ¬Good (Fin.tail σ z)) + ∑ γ ∈ dec (Fin.tail σ z), …
  by_cases g : Good (Fin.tail σ z)
  --> g : Good (Fin.tail σ z)
  · exact le_add_of_nonneg_of_le (ind_nn _) (ind_le_sum _ _ fun e => segment_covered g (Sp.ne_zero.1 (not_and.1 e g)) ((mem_filter.1 hσ).2 _) hl)
  --> g : ¬Good (Fin.tail σ z)
  · simp [g, sum_ind_nn]

lemma ring_le_frozen {y : ℝ} (hl : 0 < l) (hm : l ≤ m) (h : Real.exp (-y) * Real.exp (-1) ≤ (frozen m n (N + 1) l).E fun σ => (perc _).P (Cuts σ)) :
    ZR (Tor m n) (N + 1) 0 * (TV (Tor m n) ^ (N + 1)) 0 0 ≤ Real.exp (19 * (N + 1) * l + y) * (TV (Tor m n) ^ (N + 1 + (N + 1))) 0 0 := by
  grw [← ring_le_slab (.inl rfl), ← mul_assoc]
  --> ⊢ … ≤ (Real.exp (19 * (↑N + 1) * ↑l + y) * ∑ σ ∈ ring (N + 1) 0, kk (dd σ) * (perc (Fin (N + 1) × (Tor m n ⊕ Tor m n × Fin 2))).P (Cuts σ)) * (TV (Tor m n) ^ (N + 1)) 0 0
  refine mul_le_mul_of_nonneg_right ?_ zz_pos.le
  --> ⊢ ZR (Tor m n) (N + 1) 0 ≤ Real.exp (19 * (↑N + 1) * ↑l + y) * …
  have nn (σ : Slab (N + 1) (Tor m n)) := mul_nonneg (kk_nn (dd σ)) ((perc _).P_nn (Cuts σ))
  --> nn : ∀ (σ : Slab (N + 1) (Tor m n)), 0 ≤ kk (dd σ) * (perc (Fin (N + 1) × (Tor m n ⊕ Tor m n × Fin 2))).P (Cuts σ)
  rw [E_frozen, le_div_comm₀ (by positivity) (ZZ_pos _ zero_mem_clear _)] at h
  --> h : ZZ dd (clear (segment m n l) (ring (N + 1) 0)) 0 ≤ (∑ σ ∈ clear (segment m n l) (ring (N + 1) 0), kk (dd σ) * …) / (Real.exp (-y) * Real.exp (-1))
  have h4 := freeze (segment m n l) (ring (N + 1) 0) (by simp +contextual [ring]) 0
  --> h4 : ZZ dd (ring (N + 1) 0) 0 ≤ Real.exp (9 * (↑(N + 1) + 1) * ↑(#(segment m n l))) * ZZ dd (clear (segment m n l) (ring (N + 1) 0)) 0
  grw [h, clear, sum_le_sum_of_subset_of_nonneg (filter_subset _ _) fun _ _ _ => nn _,
    mul_div_assoc', mul_div_right_comm, ← Real.exp_add, ← Real.exp_sub] at h4
  --> h4 : ZZ dd (ring (N + 1) 0) 0 ≤ Real.exp (9 * (↑(N + 1) + 1) * ↑(#(segment m n l)) - (-y + -1)) * ∑ i ∈ ring (N + 1) 0, kk (dd i) * (perc (Fin (N + 1) × (Tor m n ⊕ Tor m n × Fin 2))).P (Cuts i)
  refine le_trans (by simp [ZZ, sum_ring]) (h4.trans (mul_le_mul_of_nonneg_right (Real.exp_le_exp.2 ?_)
    (sum_nonneg fun _ _ => nn _)))
  --> ⊢ 9 * (↑(N + 1) + 1) * ↑(#(segment m n l)) - (-y + -1) ≤ 19 * (↑N + 1) * ↑l + y
  rw [show #(segment m n l) = l by simp [segment, Fin.card_filter_val_lt, hm]]
  --> ⊢ 9 * (↑(N + 1) + 1) * ↑l - (-y + -1) ≤ 19 * (↑N + 1) * ↑l + y
  push_cast
  --> ⊢ 9 * (↑N + 1 + 1) * ↑l - (-y + -1) ≤ 19 * (↑N + 1) * ↑l + y
  linarith [show (1 : ℝ) ≤ l by exact_mod_cast hl, show (0 : ℝ) ≤ N * l by positivity]

theorem ring_le_bulk (F : PolyFacts) (hV : Large (Tor m n) ε) (hl : 0 < l) (hm : l ≤ m) (h : (N + 1) * (ε + 0.08 / (l ^ 2 / 144)) ≤ 0.5) :
    ZR (Tor m n) (N + 1) 0 * (TV (Tor m n) ^ (N + 1)) 0 0 ≤
      Real.exp (19 * (N + 1) * l + 5 * 0.081 ^ (N + 1) * Fintype.card (Tor m n)) * (TV (Tor m n) ^ (N + 1 + (N + 1))) 0 0 := by
  choose A ends few using exists_cut_chain (V := Tor m n) (N := N)
  --> A : Slab (N + 1) (Tor m n) → Slab (N + 1) (Tor m n)
  --> ends : ∀ (σ : Slab (N + 1) (Tor m n)), A σ 0 * σ 0 = σ 0 ∧ A σ (Fin.last (N + 1)) = 0
  --> few : ∀ (σ : Slab (N + 1) (Tor m n)), ind (Calm (Fin.tail σ)) * ↑(#(cut σ (A σ))) ≤ ∑ v, ind (Ch (Fintype.card (Fin (N + 1) × (Tor m n → Sp))) (atoms (Fin.tail σ)) v (N + 1))
  have calm := frozen_calm F hV hl hm (N + 1)
  --> calm : 1 ≤ ((frozen m n (N + 1) l).P fun x => Calm (Fin.tail x)) + ↑(N + 1) * (ε + 8e-2 / (↑l ^ 2 / 144))
  rw [Nat.cast_succ] at calm
  --> calm : 1 ≤ ((frozen m n (N + 1) l).P fun x => Calm (Fin.tail x)) + (↑N + 1) * (ε + 8e-2 / (↑l ^ 2 / 144))
  refine ring_le_frozen hl hm (Costs.jensen (A := (Calm <| Fin.tail ·))
    ⟨fun σ => 2.4 * (ind (Calm (Fin.tail σ)) * #(cut σ (A σ))), ?_, fun σ => ⟨by nonneg, ?_⟩⟩ le_rfl (by linarith))
  --> ⊢ ((frozen m n (N + 1) l).E fun σ => 2.4 * (ind (Calm (Fin.tail σ)) * ↑(#(cut σ (A σ))))) ≤ 0.5 * (5 * 81e-3 ^ (N + 1) * ↑(Fintype.card (Tor m n)))
  · grw [Pr.mul, Pr.mono _ few, Pr.sum, sum_le_card_nsmul _ _ (0.081 ^ (N + 1)) fun v _ => by simpa using (frozen_peierls m n _ l).chain F _ ∅ v _,
      nsmul_eq_mul', card_univ]
    --> ⊢ 2.4 * (81e-3 ^ (N + 1) * ↑(Fintype.card (Tor m n))) ≤ 0.5 * (5 * 81e-3 ^ (N + 1) * ↑(Fintype.card (Tor m n)))
    linarith [show (0 : ℝ) ≤ 0.081 ^ (N + 1) * Fintype.card (Tor m n) by nonneg]
  --> σ : Slab (N + 1) (Tor m n)
  --> ⊢ Real.exp (-(fun σ => 2.4 * (ind (Calm (Fin.tail σ)) * ↑(#(cut σ (A σ))))) σ) ≤ (perc (Fin (N + 1) × (Tor m n ⊕ Tor m n × Fin 2))).P fun ω => ∀ ω' ≥ ω, ¬(fun η ω => Calm (Fin.tail η) ∧ ¬Cuts η ω) σ ω'
  by_cases c : Calm (Fin.tail σ)
  swap; · simp [c, Pr.P]
  --> c : Calm (Fin.tail σ)
  refine le_trans ?_ ((perc_all _ true).ge.trans (Pr.P_mono _ fun _ h _ le e => e.2 ⟨_, ends σ, fun b hb => le b (h b hb)⟩))
  --> ⊢ … ≤ (if true = true then X ^ 2 else 1 - X ^ 2) ^ #(cut σ (A σ))
  rw [if_pos rfl, ← pow_mul, X_pow]
  --> ⊢ … ≤ Real.exp (-(6 / 5 * ↑(2 * #(cut σ (A σ)))))
  simp [c]; /-> ⊢ 6 / 5 * (2 * ↑(#(cut σ (A σ)))) ≤ 2.4 * ↑(#(cut σ (A σ))) -/ linarith

end
end Ising
end

section -- T.Periodic
/-! The plain slab is almost as heavy as the periodic ring. -/
namespace Ising
open Finset
noncomputable section
set_option maxHeartbeats 200000
set_option autoImplicit false

lemma frozen_facets {m n h l : ℕ} [NeZero m] [NeZero n] (Γ : Finset (ℕ × Tor m n × Fin 2)) (F) (low : ∀ b ∈ Γ, b.1 ≤ h) : (frozen m n (h + 1) l).P
    (fun σ => (∀ b ∈ Γ, b.2 ∈ broken (lay (Fin.tail σ) b.1)) ∧ Shown (lay (Fin.tail σ)) F 0 h) ≤ X ^ #Γ * X ^ #F := by
  by_cases! e : ∃ η, Shown η F 0 h
  swap; /-> e : ∀ (η : ℕ → Tor m n → Sp), ¬Shown η F 0 h -/ · simp only [Pr.P, e, and_false, ind_false, Pr.const]; /-> ⊢ 0 ≤ X ^ #Γ * X ^ #F -/ nonneg
  --> e : ∃ η, Shown η F 0 h
  obtain ⟨η, shown⟩ := e
  --> η : ℕ → Tor m n → Sp;  shown : Shown η F 0 h
  let B : Finset (Bond h (Tor m n)) := (Γ.image fun b => (.ofNat _ b.1, .inr b.2)) ∪ F.image fun x => rung (x.2.1 + 1) x.2.2
  refine le_trans ?_ ((frozen_broken (l := l) B).trans_eq ?_)
  --> ⊢ … ≤ (frozen m n (h + 1) l).P fun σ => B ⊆ ones (dd σ)
  · refine Pr.P_mono _ fun σ e => union_subset (image_subset_iff.2 fun b hb => mem_ones.2 (mem_ones.1 (e.1 b hb) :)) (image_subset_iff.2 fun x hx => ?_)
    --> σ : Slab (h + 1) (Tor m n)
    --> e : (∀ b ∈ Γ, b.2 ∈ broken (lay (Fin.tail σ) b.1)) ∧ Shown (lay (Fin.tail σ)) F 0 h
    --> x : Facet (Tor m n);  hx : x ∈ F  ⊢ rung (x.2.1 + 1) x.2.2 ∈ ones (dd σ)
    obtain ⟨lt, lower, upper⟩ := e.2 x hx
    --> lt : x.2.1 ∈ Ico 0 h;  lower : lay (Fin.tail σ) x.2.1 x.2.2 = x.1
    --> upper : lay (Fin.tail σ) (x.2.1 + 1) x.2.2 ≠ x.1
    obtain ⟨y, hy⟩ : ∃ y : Fin h, y.castSucc.val = x.2.1 := ⟨⟨_, (mem_Ico.1 lt).2⟩, rfl⟩
    simp only [← lower, lay, rung, ← hy, show y.castSucc.val + 1 = y.succ.val from rfl, Fin.ofNat_val_eq_self] at upper ⊢
    --> upper : Fin.tail σ y.succ x.2.2 ≠ Fin.tail σ y.castSucc x.2.2
    --> ⊢ (y.succ, Sum.inl x.2.2) ∈ ones (dd σ)
    exact mem_ones.2 (Sp.ne_zero.1 (mt (sp_eq_zero ..).1 upper.symm))
  --> ⊢ X ^ #B = X ^ #Γ * X ^ #F
  have inj {y z} (hy : y ≤ h) (hz : z ≤ h) : Fin.ofNat (h + 1) y = .ofNat _ z ↔ y = z := by
    rw [Fin.ext_iff, Fin.val_ofNat, Fin.val_ofNat, Nat.mod_eq_of_lt, Nat.mod_eq_of_lt] <;> omega
  --> inj : ∀ {y z : ℕ}, y ≤ h → z ≤ h → (Fin.ofNat (h + 1) y = Fin.ofNat (h + 1) z ↔ y = z)
  rw [card_union_of_disjoint (by simp only [disjoint_iff_ne, forall_mem_image]; simp [rung]), pow_add, card_image_of_injOn, card_image_of_injOn] <;> intro x hx y hy e
  --> x : Facet (Tor m n);  hx : x ∈ ↑F;  y : Facet (Tor m n);  hy : y ∈ ↑F
  --> e : (fun x => rung (x.2.1 + 1) x.2.2) x = (fun x => rung (x.2.1 + 1) x.2.2) y  ⊢ x = y
  · simp only [rung, Prod.mk.injEq, inj (mem_Ico.1 (shown x hx).1).2 (mem_Ico.1 (shown y hy).1).2, Nat.succ_inj, Sum.inl.injEq, ← Prod.ext_iff] at e
    --> e : x.2 = y.2
    exact Prod.ext ((shown x hx).2.1.symm.trans (e ▸ (shown y hy).2.1)) e
  --> x : ℕ × Tor m n × Fin 2;  hx : x ∈ ↑Γ;  y : ℕ × Tor m n × Fin 2;  hy : y ∈ ↑Γ
  --> e : (fun b => (Fin.ofNat (h + 1) b.1, Sum.inr b.2)) x = (fun b => (Fin.ofNat (h + 1) b.1, Sum.inr b.2)) y
  --> ⊢ x = y
  · simpa only [Prod.mk.injEq, inj (low x hx) (low y hy), Sum.inr.injEq, ← Prod.ext_iff] using e

theorem TubeFacts.periodic {h total} (F : TubeFacts h 0 total) : Unrolls h 0 (2.88 / 0.973 * total) := fun ε hε => by
  --> ⊢ ∀ᶠ (n : ℕ) in Filter.atTop, (Real.exp (-(2.88 / 0.973 * total + ε) * ar n) * ZR (Sq n) (h + 1) fun x => 0) * (TV (Sq n) ^ (h + 1)) 0 0 ≤ (TV (Sq n) ^ (h + 1 + (h + 1))) 0 fun x => 0
  have poly := F.census.toPolyFacts
  --> poly : PolyFacts
  obtain ⟨-, hr, hg⟩ := F.prices.resolve_right (by simp)
  --> hr : 0.3012 ≤ ↑F.r;  hg : 1 ≤ ↑F.g
  filter_upwards [ev_nice poly, ev_le 1e6 hε, Filter.eventually_ge_atTop 500] with n nice small large
  --> n : ℕ;  nice : Nice (2 * n + 2) (2 * n + 2);  small : 1e6 ≤ ε * (↑n + 1);  large : 500 ≤ n
  let T : Priced (Sq n) _ F.P ⟨h, 0, F.r, F.g⟩ := { F with
    μ := frozen _ _ (h + 1) 1000, η := Fin.tail, factor := 1, wide := wide_tor (by omega) (by omega)
    base Γ G m u u' z high _ low := (Pr.P_mono _ fun _ e => ⟨e.2.1, e.2.2.1⟩).trans ((frozen_facets Γ G (low · · |>.2.trans high)).trans (by
      --> Γ : Finset (ℕ × Sq n × Fin 2);  G : Finset (Facet (Sq n));  m : ℕ;  u u' : Sq n;  z : ℕ
      --> high : z ≤ { h := h, twist := 0, r := F.r, g := F.g }.h;  x✝ : m ≤ z
      --> low : ∀ b ∈ Γ, m ≤ b.1 ∧ b.1 ≤ z
      --> ⊢ X ^ #Γ * X ^ #G ≤ ↑1 * X ^ #Γ * ↑{ h := h, twist := 0, r := F.r, g := F.g }.r ^ #G * ↑{ h := h, twist := 0, r := F.r, g := F.g }.g ^ (m + ({ h := h, twist := 0, r := F.r, g := F.g }.h - z))
      grw [← hg, ← hr, ← X_le]; simp)) }
  have low : ((h + 1 : ℕ) : ℝ) ≤ 18 := mod_cast Nat.succ_le_succ F.height.2
  have likely := frozen_calm (l := 1000) poly nice.large (by omega) (by omega) (h + 1)
  --> likely : 1 ≤ ((frozen (2 * n + 2) (2 * n + 2) (h + 1) 1000).P fun x => Calm (Fin.tail x)) + ↑(h + 1) * (12e-5 + 8e-2 / (↑1000 ^ 2 / 144))
  unfold Calm at likely
  --> likely : 1 ≤ (… fun x => ∀ (z : Fin (h + 1)), Good (Fin.tail x z) ∧ sea (Fin.tail x z) = 0) + …
  grw [low, (frozen_peierls _ _ _ _).all_tame poly nice.large ((Fintype.card_fin _).trans_le (mod_cast low))] at likely
  --> likely : 1 ≤ (… fun ω => ∀ (z : Fin (h + 1)), Tame (Fin.tail ω z)) + 234e-4 + 18 * (12e-5 + 8e-2 / (↑1000 ^ 2 / 144))
  grw [← Pi.zero_def, mul_assoc, ring_le_frozen (by omega) (by omega) (Costs.jensen (μ := T.μ) (p := 0.973) (c := 2.88 / 0.973 * total * ar n)
    (A := fun σ => σ ∈ ring _ 0 ∧ ∀ z, Tame (Fin.tail σ z)) ((F.plan.costs T F.le).mono ?_ ?_) (by norm_num) ?_), ← mul_assoc, ← Real.exp_add]
  --> ⊢ Real.exp (-(2.88 / 0.973 * total + ε) * ar n + (19 * (↑h + 1) * ↑1000 + 2.88 / 0.973 * total * ar n)) * (TV (Tor (2 * n + 2) (2 * n + 2)) ^ (h + 1 + (h + 1))) 0 0 ≤ (TV (Sq n) ^ (h + 1 + (h + 1))) 0 0
  · refine mul_le_of_le_one_left zz_pos.le (Real.exp_le_one_iff.2 ?_)
    --> ⊢ -(2.88 / 0.973 * total + ε) * ar n + (19 * (↑h + 1) * ↑1000 + 2.88 / 0.973 * total * ar n) ≤ 0
    rw [ar, ← Nat.cast_succ h, Nat.cast_ofNat]
    --> ⊢ -(2.88 / 0.973 * total + ε) * (4 * (↑n + 1) ^ 2) + (19 * ↑h.succ * 1000 + 2.88 / 0.973 * total * (4 * (↑n + 1) ^ 2)) ≤ 0
    nlinarith [n.cast_nonneg (α := ℝ)]
  --> ⊢ ∀ (η : Slab (h + 1) (Tor (2 * n + 2) (2 * n + 2))) (ω : Fin ({ h := h, twist := 0, r := F.r, g := F.g }.h + 1) × (Sq n ⊕ Sq n × Fin 2) → Bool), (η ∈ ring (h + 1) 0 ∧ ∀ (z : Fin (h + 1)), Tame (Fin.tail η z)) ∧ ¬Cuts η ω → (∀ (z : Fin ({ h := h, twist := 0, r := F.r, g := F.g }.h + 1)), Tame (T.η η z)) ∧ ¬Cuts (close { h := h, twist := 0, r := F.r, g := F.g }.twist (T.η η)) ω
  · refine fun σ ω e => ⟨e.1.2, ?_⟩
    --> σ : Slab (h + 1) (Tor (2 * n + 2) (2 * n + 2))
    --> ω : Fin ({ h := h, twist := 0, r := F.r, g := F.g }.h + 1) × (Sq n ⊕ Sq n × Fin 2) → Bool
    --> e : (σ ∈ ring (h + 1) 0 ∧ ∀ (z : Fin (h + 1)), Tame (Fin.tail σ z)) ∧ ¬Cuts σ ω
    --> ⊢ ¬Cuts (close { h := h, twist := 0, r := F.r, g := F.g }.twist (T.η σ)) ω
    rw [show close 0 (T.η σ) = σ from funext (Fin.cases (mem_filter.1 e.1.1).2.symm fun _ => rfl)]
    --> ⊢ ¬Cuts σ ω
    exact e.2
  --> ⊢ 2.88 * ↑T.factor * total * ↑(Fintype.card (Sq n)) ≤ 0.973 * (2.88 / 0.973 * total * ar n)
  · simp only [card_Sq, T, NNReal.coe_one]; /-> ⊢ 2.88 * 1 * total * ar n ≤ 0.973 * (2.88 / 0.973 * total * ar n) -/ linarith
  --> ⊢ 0.973 ≤ T.μ.P fun σ => σ ∈ ring (h + 1) 0 ∧ ∀ (z : Fin (h + 1)), Tame (Fin.tail σ z)
  · exact le_trans (by linarith) (frozen_mono (f := fun σ => ind (∀ z, Tame (Fin.tail σ z))) fun σ hσ => ind_mono (⟨(mem_filter.1 hσ).1, ·⟩))

end
end Ising
end

section -- T.Sea
/-! A tiny field selects the ground state of zeros. -/
namespace Ising
open Finset
noncomputable section
set_option maxHeartbeats 200000
set_option autoImplicit false

variable {ι : Type} [Fintype ι] [DecidableEq ι] {m n : ℕ} [NeZero m] [NeZero n] {w : (ι → Sp) → ℝ} {G : Finset (ι → Sp)}

def wF (w : (ι → Sp) → ℝ) (a : ℝ) (c : ι → Sp) : ℝ := w c * Real.exp (-a * #(ones c))

lemma Weight.field (h : Weight w) (a : ℝ) : Weight (wF w a) := ⟨fun c => mul_pos (h.pos c) (Real.exp_pos _), by simp [wF, h.zero]⟩

lemma Ground.P_near (h : Ground w G) (T : Nice m n) (hι : Fintype.card ι ≤ 20) :
    0.019 ≤ (h.gibbs (Tor m n)).P fun η => ∑ v, (#(ones (col η v)) : ℝ) ≤ 0.5 * Fintype.card (Tor m n) := …  -- left out, as it's much like another proof

theorem Ground.calm (h : Ground w G) (T : Nice m n) (hι : Fintype.card ι ≤ 20) : ∃ a, 0 ≤ a ∧
    Real.exp (-500100) * ZC (Tor m n) w ≤ ZC (Tor m n) (wF w a) ∧ 0.98 ≤ ((h.field a).gibbs (Tor m n)).P Calm := …  -- left out, as it's much like another proof

end
end Ising
end

section -- T.Twisted
/-! The slab with an interface is almost as heavy as the twisted ring. -/
namespace Ising
open Finset Classical NNReal
noncomputable section
set_option maxHeartbeats 200000
set_option autoImplicit false

section
variable {V : Type} [Fintype V] [DecidableEq V] {h : ℕ} {F : Finset (Facet V)} {r : ℝ}

def excess (F : Finset (Facet V)) (s : Sp) : Finset V := {v | counted F (s + 1) v < counted F s v}

def choices (S : Finset V) : Finset (Finset V) := insert ∅ (S.image ({·}))

lemma mem_choices {S E : Finset V} : E ∈ choices S ↔ E ⊆ S ∧ #E ≤ 1 := by
  simp only [choices, Nat.le_one_iff_eq_zero_or_eq_one, card_eq_one]; /-> ⊢ E ∈ insert ∅ (image (fun x => {x}) S) ↔ E ⊆ S ∧ (#E = 0 ∨ ∃ a, E = {a}) -/ aesop

lemma sum_choices (S : Finset V) : ∑ E ∈ choices S, (0.3314 ^ #S / (0.3314 ^ 2) ^ #E : ℝ) ≤ 3.361 := by
  suffices (0.3314 ^ #S + #S * (0.3314 ^ #S / 0.3314 ^ 2) : ℝ) ≤ 3.361 by simpa [choices]
  obtain _ | n := #S; /-> ⊢ 0.3314 ^ 0 + ↑0 * (0.3314 ^ 0 / 0.3314 ^ 2) ≤ 3.361 -/ · norm_num
  --> n : ℕ  ⊢ 0.3314 ^ (n + 1) + ↑(n + 1) * (0.3314 ^ (n + 1) / 0.3314 ^ 2) ≤ 3.361
  induction n with
  --> ⊢ 0.3314 ^ (0 + 1) + ↑(0 + 1) * (0.3314 ^ (0 + 1) / 0.3314 ^ 2) ≤ 3.361
  | zero => norm_num
  | succ n ih =>
    --> ih : 0.3314 ^ (n + 1) + ↑(n + 1) * (0.3314 ^ (n + 1) / 0.3314 ^ 2) ≤ 3.361
    --> ⊢ 0.3314 ^ (n + 1 + 1) + ↑(n + 1 + 1) * (0.3314 ^ (n + 1 + 1) / 0.3314 ^ 2) ≤ 3.361
    rw [pow_succ _ (n + 1), Nat.cast_succ]
    --> ⊢ 0.3314 ^ (n + 1) * 0.3314 + (↑(n + 1) + 1) * (0.3314 ^ (n + 1) * 0.3314 / 0.3314 ^ 2) ≤ 3.361
    have : (0 : ℝ) ≤ 0.3314 ^ (n + 1) := by positivity
    generalize (0.3314 : ℝ) ^ (n + 1) = x at *
    --> x : ℝ;  ih : x + ↑(n + 1) * (x / 0.3314 ^ 2) ≤ 3.361;  this : 0 ≤ x
    --> ⊢ x * 0.3314 + (↑(n + 1) + 1) * (x * 0.3314 / 0.3314 ^ 2) ≤ 3.361
    norm_num at ih ⊢
    --> ih : x + (↑n + 1) * (x / (2745649 / 25000000)) ≤ 3361 / 1000
    --> ⊢ x * (1657 / 5000) + (↑n + 1 + 1) * (x * (1657 / 5000) / (2745649 / 25000000)) ≤ 3361 / 1000
    linarith [mul_nonneg n.cast_nonneg this]

/-- The number of pairs of facets that a column must have. -/
def owed (F : Finset (Facet V)) (E E' : Finset V) (v : V) : ℕ := max (counted F 0 v - if v ∈ E then 1 else 0) (counted F 1 v - if v ∈ E' then 1 else 0)

lemma sum_owed (F : Finset (Facet V)) (E E') : #F + #(excess F 0) + #(excess F 1) ≤ 2 * (∑ v, owed F E E' v + #E + #E') := by
  have card (S : Finset V) : #S = ∑ v, if v ∈ S then 1 else 0 := by simp
  rw [show #F = ∑ v, (counted F 0 v + counted F 1 v) from (card_eq_sum_card_fiberwise (f := fun x => (x.1, x.2.2)) (t := univ) (by simp)).trans
    ((Fintype.sum_prod_type_right _).trans (sum_congr rfl fun _ _ => Fin.sum_univ_two _))]
  --> ⊢ ∑ v, (counted F 0 v + counted F 1 v) + #(excess F 0) + #(excess F 1) ≤ 2 * (∑ v, owed F E E' v + #E + #E')
  simp only [card, ← sum_add_distrib, mul_sum, excess, mem_filter_univ, owed, zero_add, sp_self]
  --> ⊢ ∑ x, ((counted F 0 x + counted F 1 x + if counted F 1 x < counted F 0 x then 1 else 0) + if counted F 0 x < counted F 1 x then 1 else 0) ≤ ∑ i, 2 * ((max (counted F 0 i - if i ∈ E then 1 else 0) (counted F 1 i - if i ∈ E' then 1 else 0) + if i ∈ E then 1 else 0) + if i ∈ E' then 1 else 0)
  exact sum_le_sum fun v _ => by split_ifs <;> omega

lemma Shown.unpaid_subset {η} (shown : Shown η F 0 h) (s) : unpaid 1 h η F s ⊆ excess F s :=
  monotone_filter_right _ fun v _ e => (shown.counted_le _ v).trans_lt e.2

lemma Shown.owed_le {η : Slab h V} (shown : Shown (lay η) F 0 h) (v) : owed F (unpaid 1 h (lay η) F 0) (unpaid 1 h (lay η) F 1) v ≤ #(ones (face 1 (col η v))) / 2 := by
  have : flips (lay η) 0 0 h v + flips (lay η) 1 0 h v ≤ #(ones (face 1 (col η v))) := by
    simp only [flips, ones, card_filter, ← sum_add_distrib, ← range_eq_Ico, sum_range, Fin.sum_univ_succ]
    --> ⊢ ∑ x, ((if Flips (lay η) 0 (↑x) v then 1 else 0) + if Flips (lay η) 1 (↑x) v then 1 else 0) ≤ (if face 1 (col η v) 0 = 1 then 1 else 0) + ∑ i, if face 1 (col η v) i.succ = 1 then 1 else 0
    refine le_add_left (sum_le_sum fun z _ => ?_)
    --> z : Fin h;  x✝ : z ∈ univ
    --> ⊢ ((if Flips (lay η) 0 (↑z) v then 1 else 0) + if Flips (lay η) 1 (↑z) v then 1 else 0) ≤ if face 1 (col η v) z.succ = 1 then 1 else 0
    have (y : Fin (h + 1)) : lay η y = η y := by simp [lay]
    simp only [Flips, show lay η z = _ from this z.castSucc, show lay η (z + 1) = _ from this z.succ, face, col, ← eq_sub_of_add_eq (Fin.coeSucc_eq_succ (a := z))]
    --> ⊢ ((if η z.castSucc v = 0 ∧ η z.succ v ≠ 0 then 1 else 0) + if η z.castSucc v = 1 ∧ η z.succ v ≠ 1 then 1 else 0) ≤ if (η z.castSucc v + η z.succ v + if z.succ = 0 then 1 else 0) = 1 then 1 else 0
    rcases (η z.castSucc v).cases with a | a <;> rcases (η z.succ v).cases with b | b <;> simp [a, b]
  have balance := flips_balance (lay η) 0 v h.zero_le
  --> balance : (flips (lay η) 0 0 h v + if lay η h v = 0 then 1 else 0) = flips (lay η) (0 + 1) 0 h v + if lay η 0 v = 0 then 1 else 0
  have := And.intro (shown.counted_le 0 v) (shown.counted_le 1 v)
  --> this : counted F 0 v ≤ flips (lay η) 0 0 h v ∧ counted F 1 v ≤ flips (lay η) 1 0 h v
  simp only [owed, unpaid, mem_filter_univ, zero_add, sp_self, true_and] at balance ⊢
  --> balance : … = flips (lay η) 1 0 h v + if lay η 0 v = 0 then 1 else 0
  --> ⊢ max (counted F 0 v - if flips (lay η) 1 0 h v < counted F 0 v then 1 else 0) (counted F 1 v - if flips (lay η) 0 0 h v < counted F 1 v then 1 else 0) ≤ #(ones (face 1 (col η v))) / 2
  split_ifs at balance ⊢ <;> omega

lemma TubeFacts.pillars [AddCommGroup V] [HasE V] {total} (F : TubeFacts h 1 total) (wide : Wide V 65) {E : Finset V} (few : #E ≤ 1) (u : V) :
    ∃ W : Finset _, ∑ Γ ∈ W, X ^ #Γ ≤ F.g ∧ ∀ η, Tame η → (∃ v ∈ E, v ≠ u ∧ η v = 1 ∧ η u = 1) → ∃ Γ ∈ W, Γ ⊆ broken η := by
  by_cases e : ∃ v ∈ E, v ≠ u
  swap; /-> e : ¬∃ v ∈ E, v ≠ u -/ · exact ⟨∅, by simp, fun _ _ ⟨v, hv, ne, _⟩ => (e ⟨v, hv, ne⟩).elim⟩
  --> e : ∃ v ∈ E, v ≠ u
  obtain ⟨v, hv, ne⟩ := e
  --> v : V;  hv : v ∈ E;  ne : v ≠ u
  obtain ⟨W, le, cover⟩ := F.census.cover_pair wide F.pairs ne
  --> W : Finset (V → Sp);  le : ∑ ζ ∈ W, kk (grad ζ) ≤ ↑F.g
  --> cover : ∀ (η : V → Sp), Tame η → η v = 1 → η u = 1 → ∃ ζ ∈ W, broken ζ ⊆ broken η
  exact ⟨W.image broken, (sum_image_le_of_nonneg (by nonneg)).trans (by simpa only [kk_eq] using le),
    fun η tame ⟨w, hw, _, e⟩ => exists_mem_image.2 (cover η tame (card_le_one.1 few w hw v hv ▸ e.1) e.2)⟩
end

variable {h m n : ℕ} [NeZero m] [NeZero n] {total : ℝ} {w : (Fin (h + 1) → Sp) → ℝ}

lemma Weight.owing (W : Weight w) (hw : ∀ c, w c ≤ wN h 1 c) (T : Nice m n) (low : h ≤ 17) (k : Tor m n → ℕ) (D : Fin (h + 1) → Finset _) :
    (W.gibbs (Tor m n)).P (fun η => (∀ v, k v ≤ #(ones (face 1 (col η v))) / 2) ∧ ∀ y, ∃ Γ ∈ D y, Γ ⊆ broken (η y)) ≤
      (∏ y, ∑ Γ ∈ D y, X ^ #Γ) * (0.3314 ^ 2) ^ ∑ v, k v := by
  rw [prod_univ_sum, sum_mul, ← prod_pow_eq_pow_sum]
  --> ⊢ … ≤ ∑ i ∈ Fintype.piFinset D, (∏ i_1, X ^ #(i i_1)) * ∏ i, (0.3314 ^ 2) ^ k i
  refine (Pr.union _ _ _ fun η e => ?_).trans (sum_le_sum fun Γ _ => W.master T.em T.en (fun v c => k v ≤ #(ones (face 1 c)) / 2) _ (by nonneg) (fun v => ?_) Γ)
  --> η : Fin (h + 1) → Tor m n → Sp
  --> e : (∀ (v : Tor m n), k v ≤ #(ones (face 1 (col η v))) / 2) ∧ ∀ (y : Fin (h + 1)), ∃ Γ ∈ D y, Γ ⊆ broken (η y)
  --> ⊢ ∃ i ∈ Fintype.piFinset D, … ∧ ∀ (z : Fin (h + 1)), i z ⊆ ones (grad (η z))
  · choose Γ mem sub using e.2
    --> Γ : Fin (h + 1) → Finset (Tor m n × Fin 2);  mem : ∀ (y : Fin (h + 1)), Γ y ∈ D y
    --> sub : ∀ (y : Fin (h + 1)), Γ y ⊆ broken (η y)
    exact ⟨Γ, Fintype.mem_piFinset.2 mem, e.1, sub⟩
  --> Γ : Fin (h + 1) → Finset (Tor m n × Fin 2);  x✝ : Γ ∈ Fintype.piFinset D;  v : Tor m n
  --> ⊢ (ZC (Tor m n) fun s => w s * ind (k v ≤ #(ones (face 1 s)) / 2)) ≤ ((0.3314 ^ 2) ^ k v) ^ (m * n) * ZC (Tor m n) w
  by_cases e : k v = 0; /-> e : k v = 0 -/ · simp [e]
  --> e : ¬k v = 0
  have price : X ^ 2 * Real.exp (0.01061 * (h + 1)) ≤ 0.3314 ^ 2 := by
    grw [X_le, low, Real.exp_bound' (n := 4)] <;> norm_num [sum_range_succ, Nat.factorial]
  grw [← W.one_le, ZC_mono (w' := fun _ => 1 * (X ^ 2) ^ k v) (fun _ => mul_nonneg (W.nn _) (ind_nn _)), ZC_smul,
    free_layers T.em T.en T.poly T.large, ← price, ← mul_pow]
  --> ⊢ (Real.exp (1061e-5 * ↑(Fintype.card (Fin (h + 1)))) * (X ^ 2) ^ k v) ^ Fintype.card (Tor m n) ≤ ((X ^ 2 * Real.exp (1061e-5 * (↑h + 1))) ^ k v) ^ (m * n) * 1
  · simp only [Fintype.card_prod, Fintype.card_fin, mul_one, Nat.cast_succ]
    --> ⊢ (Real.exp (1061e-5 * (↑h + 1)) * (X ^ 2) ^ k v) ^ (m * n) ≤ …
    rw [mul_pow (X ^ 2), mul_comm]; gcongr
    --> ⊢ Real.exp (1061e-5 * (↑h + 1)) ≤ Real.exp (1061e-5 * (↑h + 1)) ^ k v
    exact le_self_pow₀ (Real.one_le_exp (by positivity)) e
  --> ⊢ ∀ (c : Fin (h + 1) → Sp), w c * ind (k v ≤ #(ones (face 1 c)) / 2) ≤ 1 * (X ^ 2) ^ k v
  · intro c; rw [ind]; split_ifs with e
    --> c : Fin (h + 1) → Sp;  e : k v ≤ #(ones (face 1 c)) / 2  ⊢ w c * 1 ≤ 1 * (X ^ 2) ^ k v
    · grw [mul_one, one_mul, hw, wN_eq]; /-> ⊢ (X ^ 2) ^ (#(ones (face 1 c)) / 2) ≤ (X ^ 2) ^ k v -/ exact pow_le_pow_of_le_one (sq_nonneg X) X_sq_le e
    --> c : Fin (h + 1) → Sp;  e : ¬k v ≤ #(ones (face 1 c)) / 2  ⊢ w c * 0 ≤ 1 * (X ^ 2) ^ k v
    · rw [mul_zero]; /-> ⊢ 0 ≤ 1 * (X ^ 2) ^ k v -/ positivity

lemma TubeFacts.base (F : TubeFacts h 1 total) (W : Weight w) (hw : ∀ c, w c ≤ wN h 1 c) (T : Nice m n) (wide : Wide (Tor m n) 65)
    (Γ : Finset (ℕ × Tor m n × Fin 2)) (G lo u u' hi) (top : hi ≤ h) (le : lo ≤ hi) (inner : ∀ b ∈ Γ, lo ≤ b.1 ∧ b.1 ≤ hi) :
    (W.gibbs (Tor m n)).P (fun η => (∀ y, Tame (lay η y)) ∧ (∀ b ∈ Γ, b.2 ∈ broken (lay η b.1)) ∧ Shown (lay η) G 0 h ∧
      Sealed 1 h (lay η) G 1 (range lo) u ∧ Sealed 1 h (lay η) G 0 (Ioc hi h) u') ≤ 11.3 * X ^ #Γ * F.r ^ #G * F.g ^ (lo + (h - hi)) := by
  choose! D light cover using fun E => F.pillars wide (E := E)
  --> D : Finset (Tor m n) → Tor m n → Finset (Finset (Tor m n × Fin 2))
  --> light : ∀ (E : Finset (Tor m n)), #E ≤ 1 → ∀ (u : Tor m n), ∑ Γ ∈ D E u, X ^ #Γ ≤ ↑F.g
  --> cover : ∀ (E : Finset (Tor m n)), #E ≤ 1 → ∀ (u : Tor m n) (η : Tor m n → Sp), Tame η → (∃ v ∈ E, v ≠ u ∧ η v = 1 ∧ η u = 1) → ∃ Γ ∈ D E u, Γ ⊆ broken η
  let slice (y : Fin (h + 1)) : Finset _ := {b | (y.val, b) ∈ Γ}
  let layer (E E') (y : Fin (h + 1)) := if y < lo then D E' u else if hi < y then D E u' else {slice y}
  refine (Pr.union _ (choices (excess G 0) ×ˢ choices (excess G 1)) _ ?_).trans
    ((sum_le_sum fun E hE => (W.owing hw T F.height.2 (owed G E.1 E.2) (layer E.1 E.2)).trans (mul_le_mul (b := X ^ #Γ * F.g ^ (lo + (h - hi)))
      (d := 0.3314 ^ #G * (0.3314 ^ #(excess G 0) / (0.3314 ^ 2) ^ #E.1 * (0.3314 ^ #(excess G 1) / (0.3314 ^ 2) ^ #E.2))) ?_ ?_ (by nonneg) (by nonneg))).trans ?_)
  --> ⊢ ∀ (ω : Fin (h + 1) → Tor m n → Sp), (∀ (y : ℕ), Tame (lay ω y)) ∧ (∀ b ∈ Γ, b.2 ∈ broken (lay ω b.1)) ∧ Shown (lay ω) G 0 h ∧ Sealed 1 h (lay ω) G 1 (range lo) u ∧ Sealed 1 h (lay ω) G 0 (Ioc hi h) u' → ∃ i ∈ choices (excess G 0) ×ˢ choices (excess G 1), (∀ (v : Tor m n), owed G i.1 i.2 v ≤ #(ones (face 1 (col ω v))) / 2) ∧ ∀ (y : Fin (h + 1)), ∃ Γ ∈ layer i.1 i.2 y, Γ ⊆ broken (ω y)
  · rintro η ⟨tame, bonds, shown, below, above⟩
    --> η : Fin (h + 1) → Tor m n → Sp;  tame : ∀ (y : ℕ), Tame (lay η y)
    --> bonds : ∀ b ∈ Γ, b.2 ∈ broken (lay η b.1);  shown : Shown (lay η) G 0 h
    --> below : Sealed 1 h (lay η) G 1 (range lo) u;  above : Sealed 1 h (lay η) G 0 (Ioc hi h) u'
    --> ⊢ ∃ i ∈ …, (∀ (v : Tor m n), owed G i.1 i.2 v ≤ #(ones (face 1 (col η v))) / 2) ∧ ∀ (y : Fin (h + 1)), ∃ Γ ∈ layer i.1 i.2 y, Γ ⊆ broken (η y)
    refine ⟨(_, _), mk_mem_product (mem_choices.2 ⟨shown.unpaid_subset 0, above.1⟩) (mem_choices.2 ⟨shown.unpaid_subset 1, below.1⟩), shown.owed_le, fun y => ?_⟩
    --> y : Fin (h + 1)
    --> ⊢ ∃ Γ ∈ layer (unpaid 1 h (lay η) G 0, unpaid 1 h (lay η) G 1).1 (unpaid 1 h (lay η) G 0, unpaid 1 h (lay η) G 1).2 y, Γ ⊆ broken (η y)
    rw [show η y = lay η y by simp [lay]]
    --> ⊢ ∃ Γ ∈ …, Γ ⊆ broken (lay η ↑y)
    simp only [layer]; split_ifs with low high
    --> low : ↑y < lo  ⊢ ∃ Γ ∈ D (unpaid 1 h (lay η) G 1) u, Γ ⊆ broken (lay η ↑y)
    exacts [cover _ below.1 _ _ (tame _) (below.2 _ (mem_range.2 low)), cover _ above.1 _ _ (tame _) (above.2 _ (mem_Ioc.2 ⟨high, y.is_le⟩)),
      ⟨_, mem_singleton_self _, fun _ hb => bonds _ (mem_filter.1 hb).2⟩]
  --> E : Finset (Tor m n) × Finset (Tor m n);  hE : E ∈ choices (excess G 0) ×ˢ choices (excess G 1)
  --> ⊢ ∏ y, ∑ Γ ∈ layer E.1 E.2 y, X ^ #Γ ≤ X ^ #Γ * ↑F.g ^ (lo + (h - hi))
  · simp only [mem_product, mem_choices] at hE
    --> hE : (E.1 ⊆ excess G 0 ∧ #E.1 ≤ 1) ∧ E.2 ⊆ excess G 1 ∧ #E.2 ≤ 1
    refine (prod_le_prod (g := fun y => X ^ #(slice y) * F.g ^ if y.val ∈ Icc lo hi then 0 else 1) (by nonneg) fun y _ => ?_).trans_eq ?_
    --> y : Fin (h + 1);  x✝ : y ∈ univ
    --> ⊢ ∑ Γ ∈ layer E.1 E.2 y, X ^ #Γ ≤ X ^ #(slice y) * ↑F.g ^ if ↑y ∈ Icc lo hi then 0 else 1
    · split_ifs with e <;> rw [mem_Icc] at e
      --> e : lo ≤ ↑y ∧ ↑y ≤ hi  ⊢ ∑ Γ ∈ layer E.1 E.2 y, X ^ #Γ ≤ X ^ #(slice y) * ↑F.g ^ 0
      · simp [layer, e.1.not_gt, e.2.not_gt]
      --> e : ¬(lo ≤ ↑y ∧ ↑y ≤ hi)  ⊢ ∑ Γ ∈ layer E.1 E.2 y, X ^ #Γ ≤ X ^ #(slice y) * ↑F.g ^ 1
      simp only [layer, show slice y = ∅ from filter_false_of_mem fun _ _ hb => e (inner _ hb)]
      --> ⊢ ∑ x ∈ if ↑y < lo then D E.2 u else if hi < ↑y then D E.1 u' else {∅}, X ^ #x ≤ X ^ #∅ * ↑F.g ^ 1
      split_ifs; /-> h✝ : ↑y < lo  ⊢ ∑ x ∈ D E.2 u, X ^ #x ≤ X ^ #∅ * ↑F.g ^ 1 -/ exacts [by simpa using light _ hE.2.2 u, by simpa using light _ hE.1.2 u', by omega]
    --> ⊢ (∏ i, X ^ #(slice i) * ↑F.g ^ if ↑i ∈ Icc lo hi then 0 else 1) = X ^ #Γ * ↑F.g ^ (lo + (h - hi))
    rw [prod_mul_distrib, prod_pow_eq_pow_sum, prod_pow_eq_pow_sum]
    --> ⊢ ((X ^ ∑ i, #(slice i)) * ↑F.g ^ ∑ i, if ↑i ∈ Icc lo hi then 0 else 1) = X ^ #Γ * ↑F.g ^ (lo + (h - hi))
    congr 2
    --> ⊢ ∑ i, #(slice i) = #Γ
    · rw [card_eq_sum_ones Γ, sum_finset_product Γ (range (h + 1)) (fun y => {b | (y, b) ∈ Γ}) fun b => by simpa using (inner b · |>.2.trans top), sum_range]
      --> ⊢ ∑ i, #(slice i) = ∑ i, ∑ a with (↑i, a) ∈ Γ, 1
      simp [slice]
    --> ⊢ (∑ i, if ↑i ∈ Icc lo hi then 0 else 1) = lo + (h - hi)
    · rw [← sum_range fun y => if y ∈ Icc lo hi then 0 else 1, sum_ite, ← sdiff_eq_filter, ← card_eq_sum_ones, card_sdiff_of_subset (by grind)]
      --> ⊢ ∑ x ∈ range (h + 1) with x ∈ Icc lo hi, 0 + (#(range (h + 1)) - #(Icc lo hi)) = lo + (h - hi)
      simp; /-> ⊢ h + 1 - (hi + 1 - lo) = lo + (h - hi) -/ omega
  --> E : Finset (Tor m n) × Finset (Tor m n);  hE : E ∈ choices (excess G 0) ×ˢ choices (excess G 1)
  --> ⊢ (0.3314 ^ 2) ^ ∑ v, owed G E.1 E.2 v ≤ 0.3314 ^ #G * (0.3314 ^ #(excess G 0) / (0.3314 ^ 2) ^ #E.1 * (0.3314 ^ #(excess G 1) / (0.3314 ^ 2) ^ #E.2))
  · rw [div_mul_div_comm, ← mul_div_assoc, le_div_iff₀ (by positivity)]
    --> ⊢ ((0.3314 ^ 2) ^ ∑ v, owed G E.1 E.2 v) * ((0.3314 ^ 2) ^ #E.1 * (0.3314 ^ 2) ^ #E.2) ≤ 0.3314 ^ #G * (0.3314 ^ #(excess G 0) * 0.3314 ^ #(excess G 1))
    simp only [← pow_mul, ← pow_add]
    --> ⊢ 0.3314 ^ (2 * ∑ v, owed G E.1 E.2 v + (2 * #E.1 + 2 * #E.2)) ≤ 0.3314 ^ (#G + (#(excess G 0) + #(excess G 1)))
    exact pow_le_pow_of_le_one (by norm_num) (by norm_num) (by have := sum_owed G E.1 E.2; /-> this : #G + #(excess G 0) + #(excess G 1) ≤ 2 * (∑ v, owed G E.1 E.2 v + #E.1 + #E.2)  ⊢ #G + (#(excess G 0) + #(excess G 1)) ≤ 2 * ∑ v, owed G E.1 E.2 v + (2 * #E.1 + 2 * #E.2) -/ omega)
  --> ⊢ ∑ i ∈ choices (excess G 0) ×ˢ choices (excess G 1), X ^ #Γ * ↑F.g ^ (lo + (h - hi)) * (0.3314 ^ #G * (0.3314 ^ #(excess G 0) / (0.3314 ^ 2) ^ #i.1 * (0.3314 ^ #(excess G 1) / (0.3314 ^ 2) ^ #i.2))) ≤ …
  · simp only [sum_product, ← mul_sum, ← sum_mul]
    --> ⊢ X ^ #Γ * ↑F.g ^ (lo + (h - hi)) * (0.3314 ^ #G * ((∑ i ∈ choices (excess G 0), 0.3314 ^ #(excess G 0) / (0.3314 ^ 2) ^ #i) * ∑ i ∈ choices (excess G 1), 0.3314 ^ #(excess G 1) / (0.3314 ^ 2) ^ #i)) ≤ …
    grw [sum_choices, sum_choices, (F.prices.resolve_left (by simp)).2]
    --> ⊢ X ^ #Γ * ↑F.g ^ (lo + (h - hi)) * (↑F.r ^ #G * (3.361 * 3.361)) ≤ …
    linarith [show 0 ≤ X ^ #Γ * F.r ^ #G * F.g ^ (lo + (h - hi)) by nonneg]

lemma ring_le_twisted {y} (W : Weight w) (hw : ∀ c, w c ≤ wN h 1 c) (le : y ≤ (W.gibbs (Tor m n)).E fun η => (perc _).P (Cuts (close 1 η))) :
    X ^ Fintype.card (Tor m n) * (y * ZC (Tor m n) w) * (TV (Tor m n) ^ (h + 1)) 0 0 ≤ (TV (Tor m n) ^ (h + 1 + (h + 1))) 0 fun _ => 1 := by
  refine le_trans (mul_le_mul_of_nonneg_right ?_ zz_pos.le) (ring_le_slab (.inr rfl))
  --> ⊢ … ≤ ∑ σ ∈ ring (h + 1) fun x => 1, kk (dd σ) * (perc (Fin (h + 1) × (Tor m n ⊕ Tor m n × Fin 2))).P (Cuts σ)
  rw [Weight.E_eq, le_div_iff₀ W.ZC_pos] at le
  --> le : y * ZC (Tor m n) w ≤ ∑ η, cw (fun x => w) η * …
  grw [le, ← sum_close, mul_sum]
  --> ⊢ ∑ i, X ^ Fintype.card (Tor m n) * (cw (fun x => w) i * … (Cuts (close 1 i))) ≤ ∑ η, kk (dd (close 1 η)) * (perc (Fin (h + 1) × (Tor m n ⊕ Tor m n × Fin 2))).P (Cuts (close 1 η))
  refine sum_le_sum fun η _ => ?_
  --> η : Fin (h + 1) → Tor m n → Sp;  x✝ : η ∈ univ
  --> ⊢ X ^ Fintype.card (Tor m n) * (cw (fun x => w) η * …) ≤ kk (dd (close 1 η)) * (perc (Fin (h + 1) × (Tor m n ⊕ Tor m n × Fin 2))).P (Cuts (close 1 η))
  rw [← mul_assoc, kk_close, cw, cw, ← mul_assoc, ← card_univ, ← prod_const, ← prod_mul_distrib]
  --> ⊢ ((∏ x, X * w (col η x)) * ∏ z, kk (grad (η z))) * … ≤ ((∏ v, wR h 1 (col η v)) * ∏ z, kk (grad (η z))) * …
  gcongr with v
  --> ⊢ 0 ≤ (perc (Fin (h + 1) × (Tor m n ⊕ Tor m n × Fin 2))).P (Cuts (close 1 η))
  exacts [Pr.P_nn .., fun _ _ => mul_nonneg X_nn (W.nn _), (le_div_iff₀' X_pos).1 (hw _)]

theorem TubeFacts.twisted (F : TubeFacts h 1 total) : Unrolls h 1 (2.88 * 11.3 / 0.955 * total) := fun ε hε => by
  --> ⊢ ∀ᶠ (n : ℕ) in Filter.atTop, (Real.exp (-(2.88 * 11.3 / 0.955 * total + ε) * ar n) * ZR (Sq n) (h + 1) fun x => 1) * (TV (Sq n) ^ (h + 1)) 0 0 ≤ (TV (Sq n) ^ (h + 1 + (h + 1))) 0 fun x => 1
  filter_upwards [ev_nice F.census.toPolyFacts, ev_le 1e6 hε, Filter.eventually_ge_atTop 32] with n nice small large
  --> n : ℕ;  nice : Nice (2 * n + 2) (2 * n + 2);  small : 1e6 ≤ ε * (↑n + 1);  large : 32 ≤ n
  have low := F.height.2
  --> low : h ≤ 17
  have G := ground_ring (h := h) 1 (by omega)
  --> G : Ground (wN h 1) (grounds h 1)
  obtain ⟨a, ha, heavy, likely⟩ := G.calm nice (by simp; /-> ⊢ h < 20 -/ omega)
  --> a : ℝ;  ha : 0 ≤ a
  --> heavy : Real.exp (-500100) * ZC (Tor (2 * n + 2) (2 * n + 2)) (wN h 1) ≤ ZC (Tor (2 * n + 2) (2 * n + 2)) (wF (wN h 1) a)
  --> likely : 0.98 ≤ (Weight.gibbs (Tor (2 * n + 2) (2 * n + 2)) ⋯).P Calm
  have hw (c) : wF (wN h 1) a c ≤ wN h 1 c := mul_le_of_le_one_right (G.nn c) (by simp; /-> c : Fin (h + 1) → Sp  ⊢ 0 ≤ a * ↑(#(ones c)) -/ nonneg)
  have wide : Wide (Sq n) 65 := wide_tor (by omega) (by omega)
  let T : Priced (Sq n) _ F.P ⟨h, 1, F.r, F.g⟩ := ⟨_, id, 11.3, F.census, wide, F.height, F.g_pos, F.base (G.field a) hw nice wide⟩
  replace likely := likely.trans (((G.field a).peierls nice.em nice.en).all_tame nice.poly nice.large (by simp; /-> ⊢ h < 18 -/ omega))
  --> likely : 0.98 ≤ ((Weight.gibbs (Tor (2 * n + 2) (2 * n + 2)) ⋯).P fun ω => ∀ (z : Fin (h + 1)), Tame (id ω z)) + 234e-4
  refine le_trans (mul_le_mul_of_nonneg_right ?_ zz_pos.le) (ring_le_twisted (G.field a) hw
    (Costs.jensen (p := 0.955) (c := 2.88 * 11.3 / 0.955 * total * ar n) ((F.plan.costs T F.le).mono (fun _ _ => id) ?_) (by norm_num) (by linarith)))
  --> ⊢ … ≤ X ^ Fintype.card (Tor (2 * n + 2) (2 * n + 2)) * (Real.exp (-(2.88 * 11.3 / 0.955 * total * ar n)) * Real.exp (-1) * ZC (Tor (2 * n + 2) (2 * n + 2)) (wF (wN h 1) a))
  · have := G.ZC_pos (V := Sq n)
    --> this : 0 < ZC (Sq n) (wN h 1)
    grw [← heavy, ZR_eq_wN, bw_one, show -(2.88 * 11.3 / 0.955 * total + ε) * ar n ≤ -(2.88 * 11.3 / 0.955 * total * ar n) + -1 + -500100 by
      rw [ar]; /-> ⊢ -(2.88 * 11.3 / 0.955 * total + ε) * (4 * (↑n + 1) ^ 2) ≤ -(2.88 * 11.3 / 0.955 * total * (4 * (↑n + 1) ^ 2)) + -1 + -500100 -/ nlinarith [n.cast_nonneg (α := ℝ)]]
    --> ⊢ Real.exp (-… + -1 + -500100) * (ZC (Sq n) (wN h 1) * X ^ Fintype.card (Sq n)) ≤ X ^ Fintype.card (Tor (2 * n + 2) (2 * n + 2)) * (Real.exp (-(2.88 * 11.3 / 0.955 * total * ar n)) * Real.exp (-1) * (Real.exp (-500100) * ZC (Tor (2 * n + 2) (2 * n + 2)) (wN h 1)))
    simp only [Real.exp_add, mul_assoc, mul_left_comm (X ^ _), mul_comm (ZC ..), le_rfl]
  --> ⊢ 2.88 * ↑T.factor * total * ↑(Fintype.card (Sq n)) ≤ 0.955 * (2.88 * 11.3 / 0.955 * total * ar n)
  · simp only [card_Sq, T, NNReal.coe_ofScientific]; /-> ⊢ 2.88 * 11.3 * total * ar n ≤ 0.955 * (2.88 * 11.3 / 0.955 * total * ar n) -/ linarith

end
end Ising
end

section -- P.Bracket
/-! The free energies of the two rings differ by at most the claimed amount. -/
namespace Check
open Finset Matrix Ising Classical
noncomputable section
set_option maxHeartbeats 200000
set_option maxRecDepth 512
set_option autoImplicit false

variable {q : Site} {v : View} {metric : Metric} {kappa : ℝ} {r test : ℕ}

lemma Excess.Ok.rates {it : Excess} {bounds residual cylinders} (h : it.Ok bounds residual cylinders) (gap : 0 ≤ bounds.gap ∧ bounds.gap ≤ 0.5) :
    Rates it.n it.width bounds.gap it.rate it.variance (29 * bounds.mass ^ 2) it.spread it.result :=
  have ⟨n, short, width, long⟩ := h.sized
  ⟨⟨Nat.even_iff.2 n, short⟩, ⟨Nat.even_iff.2 width, long⟩, gap, h.small.1, by convert h.small.2.1 <;> norm_num, ⟨by positivity, h.spread.ge, h.gapped⟩, by convert h.pinned <;> norm_num, h.result.ge⟩

lemma Site.Ok.reindex {top twist B C k gap mass e} {d : v.states → ℝ} (h : q.Ok) (height : q.layers.height = top + 1) (twisted : q.twist = ZMod.val twist)
    (candidate : Candidate q.root q.w B C (X ^ distance · 0) k gap mass e d) : ∃ Q, Q * Qᵀ = KK _ ∧ Candidate Q (wN top twist) B C kk k gap mass e d ∧
      ∀ {d k e1 e2}, SmallResiduals q.root q.w B C d k e1 e2 → SmallResiduals Q (wN top twist) B C d k e1 e2 := by
  obtain ⟨e, gram, w, field⟩ := h.ring height
  --> candidate : Candidate q.root q.w B C (fun x => X ^ distance (↑x) 0) k gap mass e✝ d
  --> e : (Fin (top + 1) → Sp) ≃ Fin q.layers.size
  --> gram : q.root.submatrix (⇑e) id * (q.root.submatrix (⇑e) id)ᵀ = KK (Fin (top + 1))
  --> w : q.w ∘ ⇑e = wN top ↑q.twist;  field : (fun r => X ^ distance (↑r) 0) ∘ ⇑e = kk
  --> ⊢ ∃ Q, Q * Qᵀ = KK (Fin (top + 1)) ∧ Candidate Q (wN top twist) B C kk k gap mass e✝ d ∧ …
  rw [twisted, ZMod.natCast_zmod_val] at w
  --> w : q.w ∘ ⇑e = wN top twist
  rw [← w, ← field]
  --> ⊢ ∃ Q, Q * Qᵀ = KK (Fin (top + 1)) ∧ Candidate Q (q.w ∘ ⇑e) B C ((fun r => X ^ distance (↑r) 0) ∘ ⇑e) k gap mass e✝ d ∧ ∀ {d : ↥v.states → ℝ} {k e1 e2 : ℝ}, … → SmallResiduals Q (q.w ∘ ⇑e) B C d k e1 e2
  exact ⟨_, gram, candidate.reindex e, (·.reindex e)⟩

namespace Site.Rotation
variable (it : q.Rotation) (hq : q.Ok)
include hq

lemma back_eq (hr : r < q.layers.size) (column slice : ℕ → ℝ) :
    it.back kappa column slice r = ∑ s ∈ range q.layers.size, (∑ t ∈ range q.layers.size, q.Q t s * (X ^ q.faces t * column t) - kappa * slice s) * it.matrix r s := by
  simp only [back, sub_mul, sum_sub_distrib, sum_mul, smul_eq_mul, mul_comm (it.matrix ..), sub_left_inj, mul_right_comm (q.Q ..)]
  --> ⊢ ∑ x ∈ range q.layers.size, it.root r x * (X ^ q.faces x * column x) = ∑ x ∈ range q.layers.size, ∑ x_1 ∈ range q.layers.size, q.Q x_1 x * it.matrix r x * (X ^ q.faces x_1 * column x_1)
  refine .trans (sum_ext fun t ht => ?_) sum_comm
  --> t : ℕ;  ht : t < q.layers.size
  --> ⊢ it.root r t * (X ^ q.faces t * column t) = ∑ y ∈ range q.layers.size, q.Q t y * it.matrix r y * (X ^ q.faces t * column t)
  have ⟨⟨hi, hj⟩, hl, hk⟩ := And.intro (hq.layers.column_lt hr) (hq.layers.column_lt ht)
  --> hi : r / q.layers.leaves < 256;  hj : r % q.layers.leaves < q.layers.leaves
  --> hl : t / q.layers.leaves < 256;  hk : t % q.layers.leaves < q.layers.leaves
  simp only [← sum_mul, mul_comm (q.Q ..)]
  --> ⊢ … = (∑ i ∈ range q.layers.size, it.matrix r i * q.Q t i) * (X ^ q.faces t * column t)
  rw [Site.Q, hq.layers.product_dot, it.ofNear.rotated _ hl _ hi, it.ofFar.rotated _ hk _ hj, root, Layers.product, (divmod hl _).1, (divmod hl _).2]

lemma sum_squares (d) (column slice : ℕ → Matrix v.states v.states ℝ) : ∑ r ∈ range q.layers.size, sandwich d (it.back kappa column slice r) ^ 2 =
    ∑ s ∈ range q.layers.size, sandwich d (∑ t ∈ range q.layers.size, q.Q t s • X ^ q.faces t • column t - kappa • slice s) ^ 2 := by
  simp only [sandwich_sq, sum_comm (s := range _) (t := univ), mul_pow, ← sum_mul, ← mul_sum]
  --> ⊢ ∑ x, ∑ x_1, (d x ^ 2 * ∑ i ∈ range q.layers.size, it.back kappa column slice i x x_1 ^ 2) * d x_1 ^ 2 = ∑ x, ∑ x_1, (d x ^ 2 * ∑ i ∈ range q.layers.size, (∑ t ∈ range q.layers.size, q.Q t i • X ^ q.faces t • column t - kappa • slice i) x x_1 ^ 2) * d x_1 ^ 2
  congr! 4 with a _ b
  --> a : ↥v.states;  a✝¹ : a ∈ univ;  b : ↥v.states;  a✝ : b ∈ univ
  --> ⊢ ∑ i ∈ range q.layers.size, it.back kappa column slice i a b ^ 2 = ∑ i ∈ range q.layers.size, … a b ^ 2
  have entry (r) : it.back kappa column slice r a b = it.back kappa (column · a b) (slice · a b) r := by simp [back, Matrix.sum_apply]
  rw [sum_ext fun r hr => by rw [entry, it.back_eq hq hr, sq]]
  --> ⊢ ∑ i ∈ range q.layers.size, (∑ s ∈ range q.layers.size, (∑ t ∈ range q.layers.size, q.Q t s * (X ^ q.faces t * column t a b) - kappa * slice s a b) * it.matrix i s) * ∑ s ∈ range q.layers.size, (∑ t ∈ range q.layers.size, q.Q t s * (X ^ q.faces t * column t a b) - kappa * slice s a b) * it.matrix i s = …
  simpa [Matrix.sum_apply, sq] using (hq.layers.orthogonal it.ofNear.orthogonal it.ofFar.orthogonal).transpose.dot ..

end Site.Rotation

theorem Sketch.Ok.small {it : Sketch} {tensor data emphasis tuning limits} (h : it.Ok q tensor metric kappa emphasis tuning limits) (likely : Likely it.result) (hq : q.Ok) (ht : tensor.Ok q.layers data)
    (hc : metric.corner.Ok (viewOf tensor)) (definite : (it.view.C q.layers).PosDef) (pos : 0 < kappa) :
    SmallResiduals q.root q.w (it.view.slices q) (it.view.C q.layers) (it.view.scales metric.level) kappa (limits.bound 0) (limits.bound 1) := by
  have rotation : q.Rotation := ⟨_, _, hq.near.factors.choose_spec, hq.far.factors.choose_spec⟩
  have sound {test} (two : test < 2) := h.sound likely hq two ht hc definite rotation
  --> sound : ∀ {test : ℕ}, test < 2 → (l2 (range q.layers.size ×ˢ range q.layers.size) fun p => stress emphasis test p.1 * sandwich (it.view.scales metric.level) (rotation.residual kappa test (it.view.power q test) p.1 p.2)) ≤ kappa * limits.bound test
  have plain {test} (two : test < 2) : ∑ t ∈ range q.layers.size, ∑ r ∈ range q.layers.size, sandwich (it.view.scales metric.level) (rotation.residual kappa test (it.view.power q test) r t) ^ 2 ≤
      (kappa * limits.bound test) ^ 2 := by
    refine le_trans ?_ (pow_le_pow_left₀ l2_nn (sound two) 2)
    --> ⊢ … ≤ (l2 (range q.layers.size ×ˢ range q.layers.size) fun p => stress emphasis test p.1 * sandwich (it.view.scales metric.level) (rotation.residual kappa test (it.view.power q test) p.1 p.2)) ^ 2
    simp only [l2_sq_real, sum_product_right, mul_pow, stress_sq]
    --> ⊢ … ≤ ∑ x ∈ range q.layers.size, ∑ x_1 ∈ range q.layers.size, cap 0 (if test = 0 then emphasis x_1 else 0) * sandwich (it.view.scales metric.level) (rotation.residual kappa test (it.view.power q test) x_1 x) ^ 2
    exact sum_mono fun _ _ => sum_mono fun _ _ => le_mul_of_one_le_left (sq_nonneg _) (pow_zero (2 : ℝ) ▸ (Lev.two_pow 0).mono.real)
  have root (r s) : q.root r s = q.Q r s := rfl
  have mixed := (h.view ▸ ht.view hq.layers two_pos : it.view.Ok _).mix_eq hq
  --> mixed : ∀ (r : Fin q.layers.size), mix q.root (it.view.slices q) r = it.view.G q ↑r
  simp only [Site.Rotation.residual, rotation.sum_squares hq] at plain
  refine ⟨?_, ?_, nonneg_of_mul_nonneg_right (l2_nn.trans (sound two_pos)) pos, nonneg_of_mul_nonneg_right (l2_nn.trans (sound one_lt_two)) pos⟩
  --> ⊢ ∑ s, sandwich (it.view.scales metric.level) (E1 q.root q.w (it.view.slices q) (it.view.C q.layers) kappa s) ^ 2 ≤ (kappa * limits.bound 0) ^ 2
  · refine (((single_le_sum (by nonneg) (mem_range.2 hq.size_pos)).trans (plain two_pos))).trans_eq' ?_
    --> ⊢ ∑ s ∈ range q.layers.size, sandwich (it.view.scales metric.level) (∑ t ∈ range q.layers.size, q.Q t s • X ^ q.faces t • q.factor 0 t 0 • it.view.power q 0 t - kappa • if 0 = 0 then if 0 = 0 then it.view.C q.layers * it.view.B q.layers s * it.view.C q.layers else 0 else it.view.C q.layers * it.view.B q.layers s * ((it.view.C q.layers)⁻¹ * (it.view.C q.layers)⁻¹) * (it.view.B q.layers 0 * it.view.C q.layers)) ^ 2 = …
    simp [E1, sum_range, mixed, Site.factor, View.power, smul_smul, mul_comm (X ^ _), root]
  --> ⊢ ∑ s, ∑ t, sandwich (it.view.scales metric.level) (E2 q.root q.w (it.view.slices q) (it.view.C q.layers) kappa s t) ^ 2 ≤ (kappa * limits.bound 1) ^ 2
  · refine (plain one_lt_two).trans_eq' (sum_comm.trans ?_)
    simp [E2, sum_range, mixed, Site.factor, View.power, View.slices, smul_smul, ← mul_assoc, mul_comm (X ^ _), root, mul_right_comm _ _ (X ^ _)]

theorem Bracket.Ok.sound {it : Bracket} {side : Sp} {difference} (h : it.Ok side.val difference) (likely : Likely it.result) : ∃ top total f, Nonempty (TubeFacts top (side + 1) total) ∧
    FreeLB (wN top (side + 1)) f ∧ FreeUB (wN top side) (f + difference 0 - heightError (side + 1).val (top + 1) total) := by
  obtain ⟨top, height⟩ : ∃ top, it.layers.height = top + 1 := ⟨7 + it.size 0, by rw [h.layers.height]; /-> ⊢ 8 + it.size 0 = 7 + it.size 0 + 1 -/ omega⟩
  obtain ⟨first, second⟩ : it.twist 0 = side.val ∧ it.twist 1 = (side + 1).val := by simp only [h.twist]; clear h; revert side; /-> ⊢ ∀ {side : Sp}, (ZMod.val side + 0) % 2 = ZMod.val side ∧ (ZMod.val side + 1) % 2 = ZMod.val (side + 1) -/ decide
  have tube := h.tube
  --> tube : it.tube.Ok (it.layers.height - 1) (it.twist 1) { count := it.size 1, entry := it.data.natural 6 } (shifted it.size 4) it.data.profile { facet := it.number 5, pillars := it.number 6, total := it.number 7 }
  rw [second, height] at tube
  --> tube : it.tube.Ok (top + 1 - 1) (ZMod.val (side + 1)) … (shifted it.size 4) it.data.profile …
  obtain ⟨facts⟩ := tube.facts
  --> facts : TubeFacts (top + 1 - 1) (side + 1) { facet := it.number 5, pillars := it.number 6, total := it.number 7 }.total
  have short : top < 20 := facts.height.2.trans_lt (by decide)
  have ⟨certificates, sketch⟩ := h.sites ▸ And.intro h.certificates h.sketch
  --> certificates : it.certificates.Ok (siteOf it.layers it.gates it.twist) (viewOf it.tensor) it.metric (witnessOf it.data)
  --> sketch : it.sketch.Ok (siteOf it.layers it.gates it.twist 0) it.tensor it.metric (it.certificates.kappa 0 1) (fun r => 256 - 128 * (ones r + (siteOf it.layers it.gates it.twist 0).faces r)) it.data.tuning it.limits
  have site {c} := h.gates.site (c := c) h.layers
  --> site : ∀ {c : ℕ}, c < 2 → (siteOf it.layers it.gates it.twist c).Ok
  have passes {d} (hd : it.result d = 0) := add_eq_zero.1 (h.result d ▸ hd)
  --> passes : ∀ {d : Chance.Draw}, it.result d = 0 → it.sketch.result d = 0 ∧ ∑ c ∈ range 2, it.certificates.identities (1 - c) d = 0
  have nn := (abs_nonneg _).trans ((certificates.isNormalised 0).mp (certificates.normalised 0 two_pos)).1.1
  --> nn : 0 ≤ (witnessOf it.data 0).bounds.defect
  have defect {c} (two : c < 2) (test) : 0 ≤ (inflationOf (it.number 4) (witnessOf it.data 0).bounds.defect c).defect test := by simp only [inflationOf]; /-> ⊢ 0 ≤ ↑(1 - c) * (witnessOf it.data 0).bounds.defect / ↑(1 + test) -/ positivity
  have candidate {c} (two : c < 2) := certificates.candidate two (site two) (h.tensor.view h.layers two) h.metric le_rfl (defect two 0) (likely.mono fun _ hd =>
    Nat.sub_sub_self (Nat.le_of_lt_succ two) ▸ sum_eq_zero_iff.1 (passes hd).2 (1 - c) (mem_range.2 (by omega)))
  refine ⟨top, _, Real.log (it.certificates.kappa 1 0) - 3.01 * (witnessOf it.data 1).bounds.defect ^ 2, ⟨facts⟩, ?_, ?_⟩
  --> ⊢ FreeLB (wN top (side + 1)) (Real.log (it.certificates.kappa 1 0) - 3.01 * (witnessOf it.data 1).bounds.defect ^ 2)
  · obtain ⟨k, ⟨pos, low, -⟩, candidate⟩ := candidate one_lt_two
    --> k : ℝ
    --> candidate : Candidate (siteOf it.layers it.gates it.twist 1).root (siteOf it.layers it.gates it.twist 1).w ((viewOf it.tensor 1).slices (siteOf it.layers it.gates it.twist 1)) ((viewOf it.tensor 1).C (siteOf it.layers it.gates it.twist 1).layers) (fun x => X ^ distance (↑x) 0) k (witnessOf it.data 1).bounds.gap (witnessOf it.data 1).bounds.mass (witnessOf it.data 1).bounds.defect (it.metric.first (viewOf it.tensor 1) 1)
    --> pos : 0 < it.certificates.kappa 1 0;  low : it.certificates.kappa 1 0 ≤ k
    obtain ⟨Q, gram, ring, -⟩ := (site one_lt_two).reindex height second candidate
    --> Q : Matrix (Fin (top + 1) → Sp) (Fin (siteOf it.layers it.gates it.twist 1).layers.size) ℝ
    --> gram : Q * Qᵀ = KK (Fin (top + 1))
    --> ring : Candidate Q (wN top (side + 1)) ((viewOf it.tensor 1).slices (siteOf it.layers it.gates it.twist 1)) ((viewOf it.tensor 1).C (siteOf it.layers it.gates it.twist 1).layers) kk k (witnessOf it.data 1).bounds.gap (witnessOf it.data 1).bounds.mass (witnessOf it.data 1).bounds.defect (it.metric.first (viewOf it.tensor 1) 1)
    exact (ring.freeLB gram (ground_ring _ short).toWeight).mono (sub_le_sub_right (Real.log_le_log pos low) _)
  --> ⊢ FreeUB (wN top side) (Real.log (it.certificates.kappa 1 0) - 3.01 * (witnessOf it.data 1).bounds.defect ^ 2 + difference 0 - heightError (ZMod.val (side + 1)) (top + 1) { facet := it.number 5, pillars := it.number 6, total := it.number 7 }.total)
  obtain ⟨k, ⟨pos, low, high⟩, candidate⟩ := candidate two_pos
  --> k : ℝ
  --> candidate : Candidate (siteOf it.layers it.gates it.twist 0).root (siteOf it.layers it.gates it.twist 0).w ((viewOf it.tensor 0).slices (siteOf it.layers it.gates it.twist 0)) ((viewOf it.tensor 0).C (siteOf it.layers it.gates it.twist 0).layers) (fun x => X ^ distance (↑x) 0) k (witnessOf it.data 0).bounds.gap (witnessOf it.data 0).bounds.mass (witnessOf it.data 0).bounds.defect (it.metric.first (viewOf it.tensor 0) 0)
  --> pos : 0 < it.certificates.kappa 0 0;  low : it.certificates.kappa 0 0 ≤ k
  --> high : k ≤ it.certificates.kappa 0 1
  obtain ⟨Q, gram, ring, residuals⟩ := (site two_pos).reindex height first candidate
  --> Q : Matrix (Fin (top + 1) → Sp) (Fin (siteOf it.layers it.gates it.twist 0).layers.size) ℝ
  --> gram : Q * Qᵀ = KK (Fin (top + 1))
  --> ring : Candidate Q (wN top side) ((viewOf it.tensor 0).slices (siteOf it.layers it.gates it.twist 0)) ((viewOf it.tensor 0).C (siteOf it.layers it.gates it.twist 0).layers) kk k (witnessOf it.data 0).bounds.gap (witnessOf it.data 0).bounds.mass (witnessOf it.data 0).bounds.defect (it.metric.first (viewOf it.tensor 0) 0)
  have small := sketch.small (likely.mono fun _ hd => (passes hd).1) (site two_pos) h.tensor h.metric.corner (sketch.view ▸ candidate.pos) (by linarith only [pos, low, high])
  --> small : SmallResiduals (siteOf it.layers it.gates it.twist 0).root (siteOf it.layers it.gates it.twist 0).w (it.sketch.view.slices (siteOf it.layers it.gates it.twist 0)) (it.sketch.view.C (siteOf it.layers it.gates it.twist 0).layers) (it.sketch.view.scales it.metric.level) (it.certificates.kappa 0 1) (it.limits.bound 0) (it.limits.bound 1)
  rw [sketch.view] at small
  --> small : SmallResiduals … … ((viewOf it.tensor 0).slices …) ((viewOf it.tensor 0).C …) ((viewOf it.tensor 0).scales it.metric.level) (it.certificates.kappa 0 1) (it.limits.bound 0) (it.limits.bound 1)
  have dominates (test) {d} := h.metric.dominates (d := d) two_pos (h.tensor.view h.layers two_pos) candidate.pos le_rfl (defect two_pos test)
  --> dominates : ∀ (test : ℕ) {d : ↥(viewOf it.tensor 0).states → ℝ}, (∀ (a : ↥(viewOf it.tensor 0).states), it.metric.needed 0 test (↑a / 2) ≤ d a ^ 2) → Dominates ((viewOf it.tensor 0).C it.layers) ((inflationOf (it.number 4) (witnessOf it.data 0).bounds.defect 0).cross test) ((inflationOf (it.number 4) (witnessOf it.data 0).bounds.defect 0).defect test) (it.metric.first (viewOf it.tensor 0) 0) d
  refine (ring.freeUB gram facts.census.toPolyFacts (ground_ring _ short) (fun σ => wN_eq _ σ ▸ pow_le_one₀ (sq_nonneg X) X_sq_le) (by simpa using Nat.lt_succ_of_le facts.height.2) (residuals small)
    ((dominates 0 fun a => (h.metric.le_first two_pos a).1).mono le_rfl (by simp [inflationOf])) ((dominates 1 fun a => h.metric.le_second (View.state_lt a)).mono le_rfl (by norm_num [inflationOf]))
    ⟨high, by linarith only [h.sharp, low]⟩ ⟨h.excess.variance.ge, h.excess.small.2.2⟩ (h.excess.rates candidate.gap)).mono ?_
  --> ⊢ Real.log (it.certificates.kappa 0 1) + it.excess.result ≤ … - …
  rw [← height, ← second]
  --> ⊢ … ≤ … - heightError (it.twist 1) it.layers.height …
  linarith only [h.close, h.error]

end
end Check
end

section -- T.Lower
/-! The lower bound from the free energies of two rings. -/
namespace Ising
open Finset Filter
noncomputable section
set_option maxHeartbeats 200000
set_option autoImplicit false

lemma ev_bulk (F : PolyFacts) {ε : ℝ} (hε : 0 < ε) : ∀ᶠ n : ℕ in atTop, ∀ N, 0 < N → N ≤ n + 1 →
    ZR (Sq n) N 0 * (TV (Sq n) ^ N) 0 0 ≤ Real.exp (N * (ε * (n + 1)) + 5 * 0.081 ^ N * ar n) * (TV (Sq n) ^ (N + N)) 0 0 := …  -- left out, as it's much like another proof

lemma ring_doubling {n H : ℕ} {l c A b : ℝ} (hH : 0 < H) (hA : 0 ≤ A)
    (h1 : ∀ N, 0 < N → N ≤ n + 1 → ZR (Sq n) N 0 ≤ Real.exp (N * c + 5 * 0.081 ^ N * A + N * l))
    (h2 : ZR (Sq n) H 1 ≤ Real.exp (b + H * (c + l) - 6 * 0.081 ^ H * A)) (j N : ℕ) (e : N = 2 ^ j * H) (hN : N ≤ n + 1) :
    ZR (Sq n) N 1 ≤ Real.exp (b + N * (c + l) - 6 * 0.081 ^ N * A) := …  -- left out, as it's much like another proof

theorem lower_rings {h : ℕ} {fa fp error : ℝ} (F : PolyFacts) (T : Unrolls h 0 error) (ha : FreeUB (wN h 1) fa) (hp : FreeLB (wN h 0) fp) :
    Lower (6 / 5 + fp - fa - 2 * error - 6 * 0.081 ^ (h + 1 + (h + 1))) := …  -- left out, as it's much like another proof

end
end Ising
end

section -- P.Lower
open Check Ising

theorem Check.lower {f : Chance.Draw → ℕ} {P : Chance.Draw → Prop} (linked : ∃ it : Main, it.Ok ∧ it.result = f)
    (likely : 1 / 10 ^ 9 < Chance.law.real {d | P d}) (passes : ∀ d, P d → f d = 0) : Lower (1.18121494022563584319892792245553835594) := by
  obtain ⟨program, ok, rfl⟩ := linked
  --> program : Main;  ok : program.Ok;  passes : ∀ (d : Chance.Draw), P d → program.result d = 0
  obtain ⟨top, total, f, ⟨facts⟩, below, above⟩ := Bracket.Ok.sound (side := 1) ok.bracket <| .of_passes likely fun d h => (ok.result d).symm.trans (passes d h)
  --> top : ℕ;  total f : ℝ;  facts : TubeFacts top (1 + 1) total;  below : FreeLB (wN top (1 + 1)) f
  --> above : FreeUB (wN top 1) (f + 1878505977436415680107207754446164406e-38 - heightError (ZMod.val (1 + 1)) (top + 1) total)
  rw [heightError, if_pos (by decide)] at above
  --> above : FreeUB (wN top 1) (… - (2 * 2.88 / 0.973 * total + 6 * 81e-3 ^ (top + 1 + (top + 1))))
  exact le_trans (by linarith only) (lower_rings facts.census.toPolyFacts facts.periodic above below)
end

section -- T.Upper
/-! The upper bound from the free energies of two rings. -/
namespace Ising
open Finset Filter
noncomputable section
set_option maxHeartbeats 200000
set_option autoImplicit false

theorem upper_rings {h : ℕ} {fa fp error : ℝ} (T : Unrolls h 1 error) (hh : h < 20)
    (ha : FreeLB (wN h 1) fa) (hp : FreeUB (wN h 0) fp) : Upper (6 / 5 + error + fp - fa) := …  -- left out, as it's much like another proof

end
end Ising
end

section -- P.Upper
open Check Ising

theorem Check.upper {f : Chance.Draw → ℕ} {P : Chance.Draw → Prop} (linked : ∃ it : Main, it.Ok ∧ it.result = f)
    (likely : 1 / 10 ^ 9 < Chance.law.real {d | P d}) (passes : ∀ d, P d → f d = 0) : Upper (1.18121494022563584319892799437277322643) := by
  obtain ⟨program, ok, rfl⟩ := linked
  --> program : Main;  ok : program.Ok;  passes : ∀ (d : Chance.Draw), P d → program.result d = 0
  obtain ⟨top, total, f, ⟨facts⟩, below, above⟩ := Bracket.Ok.sound (side := 0) ok.bracket <| .of_passes likely fun d h => (ok.result d).symm.trans (passes d h)
  --> top : ℕ;  total f : ℝ;  facts : TubeFacts top (0 + 1) total;  below : FreeLB (wN top (0 + 1)) f
  --> above : FreeUB (wN top 0) (f + -1878505977436415680107200562722677357e-38 - heightError (ZMod.val (0 + 1)) (top + 1) total)
  rw [heightError, if_neg (by decide)] at above
  --> above : FreeUB (wN top 0) (f + -1878505977436415680107200562722677357e-38 - 2.88 * 11.3 / 0.955 * total)
  exact le_trans (upper_rings facts.twisted (facts.height.2.trans_lt (by decide)) below above) (by linarith only)
end
```
